# Inverse localisation length of a disordered ladder: an upper bound proved in Lean

## Problem

A particle hops with amplitude 1 along the two legs and across the rungs of a ladder. Each site has an independent potential, uniform on [−2, 2]. Let M(n) be the product of the 4 by 4 transfer matrices of n rungs at energy 1/2. The number is the second largest Lyapunov exponent, which is the inverse of the localisation length: the limit of E[log ‖Λ²M(n)‖ − log ‖M(n)‖]/n, where Λ²M is the matrix of 2 by 2 minors of M and the logarithm is natural.

## Result

The exact value is at most 0.147680686587604409. This result is probabilistic: some of the numerical facts use random numbers, and the proof shows that the chance of a false bound passing is at most 10⁻⁹.

## The claim in Lean 4

```lean
import Mathlib

namespace Problem

noncomputable section

/-- The transfer matrix of a rung whose sites have potentials `a` and `b`. -/
def transfer (a b : ℝ) : Matrix (Fin 4) (Fin 4) ℝ :=
  !![1 / 2 - a, -1, -1, 0;
     -1, 1 / 2 - b, 0, -1;
     1, 0, 0, 0;
     0, 1, 0, 0]

/-- The potentials are `4 * u - 2`, where `u` is uniform in the unit cube. -/
def product {n : ℕ} (u : Fin n × Fin 2 → ℝ) : Matrix (Fin 4) (Fin 4) ℝ :=
  (List.ofFn fun k => transfer (4 * u (k, 0) - 2) (4 * u (k, 1) - 2)).prod

def entryNorm (M : Matrix (Fin 4) (Fin 4) ℝ) : ℝ := Real.sqrt (∑ i, ∑ j, M i j ^ 2)

def minorNorm (M : Matrix (Fin 4) (Fin 4) ℝ) : ℝ :=
  Real.sqrt (∑ i, ∑ j, ∑ k, ∑ l, (M i k * M j l - M i l * M j k) ^ 2)

def meanLog (n : ℕ) : ℝ :=
  ∫ u in Set.Icc (0 : Fin n × Fin 2 → ℝ) 1,
    (Real.log (minorNorm (product u)) - Real.log (entryNorm (product u)))

end

end Problem

noncomputable def value : ℝ :=
  Filter.limsup (fun n : ℕ => Problem.meanLog n / (n : ℝ)) Filter.atTop

def Lower (b : ℝ) : Prop := b ≤ value

def Upper (b : ℝ) : Prop := value ≤ b
```

## Numerical facts

The proof assumes some finite numerical facts, as the proposition `Facts`, with their definitions in the namespace `Numerics`. They were checked in ball arithmetic by a generated program, which isn't shown.

Some assertions are random. `Passes d` says that those hold for a draw `d` of independent uniform numbers, whose law is `Chance.law`. Of them, `Facts` says only that they hold with probability above 10⁻⁹.

## Proof

Comments that start with `-->` or `/->` are Lean's own output: what is new in the first goal and its hypotheses before the next tactic, apart from very long entries. In them, … is a subterm that hasn't changed since that goal or hypothesis was last shown.

```lean
section -- C.Tac

open Lean Elab Tactic Meta
def hmRun (s : String) (k : TacticM Bool) (n := 12000) : TacticM Bool := do
  let st ← saveState
  let .ok t := Parser.runParserCategory (← getEnv) `tactic s!"({s})" | return false
  let ok ← tryCatchRuntimeEx (withTheReader Core.Context ({ · with maxHeartbeats := n * 1000, maxRecDepth := 2000 }) <| withCurrHeartbeats do
    try
      let g ← getMainGoal
      Core.resetMessageLog
      Term.withoutErrToSorry <| withoutRecover <| evalTactic t
      return !(← Core.getMessageLog).hasErrors && !(← instantiateMVars (.mvar g)).hasSorry
    catch _ => return false) fun _ => pure false
  if ok then if ← k then return true
  st.restore
  return false
/-- A search, used only during development: e.py replaces each call by its result. -/
elab "hm" ls:(("[" term,* "]")?) : tactic => focus <| withMainContext do
  let r ← getRef
  let log ← Core.getMessageLog
  let xs := ls.raw[1].getSepArgs.toList.map fun t => (t.getSubstring? false false).get!.toString
  let br (xs : List String) := if xs.isEmpty then "" else s!" [{", ".intercalate xs}]"
  let l := br xs
  let fin (s : String) : TacticM Bool := do
    unless (← getUnsolvedGoals).isEmpty do return false
    let mut s := s
    if s == "exact?" then
      for m in (← Core.getMessageLog).toList do s := ((← m.data.toString).splitOn "[apply]").getLast!
    Core.setMessageLog log
    logWarningAt r s!"HAM {r.getPos?.get!.byteIdx} {r.getTailPos?.get!.byteIdx} {s}"
    return true
  let hs ← (← getLocalHyps).toList.reverse.mapM fun h => return toString (← h.fvarId!.getUserName)
  for s in ["omega", "positivity", s!"simp{l}", s!"linarith{l}", "fun_prop", "ring1", s!"grind{l}", s!"norm_num{l}", s!"simp_all{l}", s!"nlinarith{l}", s!"unfold {" ".intercalate xs}; fun_prop", "decide", "rfl", s!"positivity{l}", s!"bound{l}"] ++ (xs ++ hs.take 4).flatMap (fun h => [s!"simpa{br (xs.erase h)} using {h}", s!"apply {h} <;> grind{br (xs.erase h)}", s!"convert {h} using 2 <;> grind{br (xs.erase h)}"]) do
    if ← hmRun s (fin s) then return
  for p in [s!"simp{l}", s!"simp only{l}", s!"norm_num{l} at *", s!"simp_all{l}", s!"simp only{l} at *", "push_cast", "gcongr", "field_simp", "split_ifs", s!"simp only{l} <;> split_ifs", s!"ext <;> simp{l}", "constructor", "norm_cast", "congr! 2", "intros"] do
    if ← hmRun p (["omega", "ring1", "linarith", "positivity", "grind", "fun_prop", "nlinarith", "field_simp", "field_simp <;> ring1", "ring_nf", s!"simp_all{l}", s!"grind{l}", "gcongr <;> grind", "bound", "aesop"].anyM fun s => hmRun s!"all_goals {s}" (fin s!"{p} <;> {s}")) then return
  if ← hmRun "exact?" (fin "exact?") 100000 then return
  logErrorAt r m!"hm {r.getPos?.get!.byteIdx}\n{← getMainGoal}"
  admitGoal (← getMainGoal)

def rtab {α : Type} [OfNat α 0] (d : Nat → Nat) (F : (Nat → α) → Nat → α) (i : Nat) : α :=
  F (fun j => if j < i ∧ d j < d i then rtab d F j else 0) i
theorem rtab_unique (d f : Nat → Nat) (F : (Nat → Nat) → Nat → Nat) (h : ∀ i, f i = F (fun j => if j < i ∧ d j < d i then f j else 0) i) : f = rtab d F := by
  ext i
  --> i : ℕ  ⊢ f i = rtab d F i
  induction i using Nat.strong_induction_on
  --> a✝ : ∀ m < n✝, f m = rtab d F m  ⊢ f n✝ = rtab d F n✝
  rw [h, rtab]; congr; /-> ⊢ (fun j => if j < n✝ ∧ d j < d n✝ then f j else 0) = fun j => if j < n✝ ∧ d j < d n✝ then rtab d F j else 0 -/ grind
/-- Replaces the lifted `let rec`s by `rtab`. The rest holds by definition. -/
elab "bridge" : tactic => withMainContext do
  let some (_, l, _) := (← getMainTarget).eq? | failure
  let mut e := (← getConstInfo l.getAppFn.constName!).value!.beta l.getAppArgs
  let mut pf ← mkEqRefl e
  for c in e.getUsedConstants do
    if c.getString!.startsWith "zr" then
      let q := mkConst (← getUnfoldEqnFor? c true).get!
      let h ← forallTelescope (← inferType q) fun xs b => do
        let .letE n t v b _ := b.appArg! | throwError "{b}"
        let d ← mkLambdaFVars #[xs.back!] (v.bindingBody!.getArg! 1).appArg!.appArg!
        let h := mkApp4 (mkConst ``rtab_unique) d (mkAppN (mkConst c) xs.pop) (← withLocalDeclD n t fun g => mkLambdaFVars #[g, xs.back!] (b.instantiate1 g)) (mkAppN q xs.pop)
        xs.pop.foldrM (fun x h => do mkFunExt (← mkLambdaFVars #[x] h)) h
      let sub (e v : Expr) := e.replace fun x => if x.isConstOf c then some v else none
      let t ← inferType (mkConst c)
      let v := (← inferType h).appArg!
      pf ← mkEqTrans pf (mkApp6 (mkConst ``congrArg [1, 1]) t (mkConst ``Nat) (mkConst c) v (← withLocalDeclD `f t fun f => mkLambdaFVars #[f] (sub e f)) h)
      e := sub e v
  (← getMainGoal).assign pf
macro "sc " x:ident h:ident : tactic => `(tactic| (refine Finset.sum_congr rfl fun $x $h => ?_; try rw [Finset.mem_range] at $h:ident))
macro "Σ' " x:ident " < " n:term ", " b:term:67 : term => `(Finset.sum (Finset.range $n) fun $x => $b)
macro "hide " xs:ident* : command => `(set_option allowUnsafeReducibility true in attribute [irreducible] $xs*)

end

section -- C.Avg

open MeasureTheory Set
noncomputable section
notation "oR" => ENNReal.ofReal
macro "fp" : term => `(by first | (with_reducible apply Measurable.aestronglyMeasurable); fun_prop | fun_prop)
macro "ps" : term => `(by positivity)
macro "gr" : term => `(by grind)
macro "om" : term => `(by omega)
macro "la" : term => `(by linarith)
macro "sp" : term => `(by simp)
macro "nn" : term => `(by norm_num)
def ind (p : Prop) : Real := open Classical in if p then 1 else 0
@[simp] lemma ind_nonneg : 0 ≤ ind p := by grind [ind]
@[simp] lemma ind_le : ind p ≤ 1 := by grind [ind]
grind_pattern ind_nonneg => ind p
grind_pattern ind_le => ind p
@[simp] lemma ind_true : ind True = 1 := by simp [ind]
@[simp] lemma ind_false : ind False = 0 := by simp [ind]
open Qq in
@[positivity ind _] def evalInd : Mathlib.Meta.Positivity.PositivityExt where
  eval _ p e := match p with
  | some _ => return .nonnegative (Lean.mkApp (.const ``ind_nonneg []) e.appArg!)
  | none => return .none
@[fun_prop] lemma meas_ind : Measurable ind := .of_discrete
variable {α β : Type} [MeasurableSpace α] [MeasurableSpace β] {f g : α → Real} {μ : Measure α} {k : Real}
@[fun_prop] lemma meas_ite {p : α → Prop} [DecidablePred p] {f g : α → β} (h : Measurable p) (a : Measurable f) (b : Measurable g) : Measurable fun x => if p x then f x else g x := .ite h.setOf a b
@[fun_prop] lemma meas_int [SFinite μ] {f : β → α → Real} (h : Measurable fun x : _ × _ => f x.1 x.2) : Measurable fun x => ∫ y, f x y ∂μ := h.stronglyMeasurable.integral_prod_right'.measurable
@[implicit_reducible] def Bm (f : α → Real) := Measurable f ∧ ∃ C, ∀ x, |f x| ≤ C
namespace Bm
lemma const (c) : Bm fun _ : α => c := ⟨fp, |c|, sp⟩
lemma ind {p : α → Prop} (h : Measurable p) : Bm fun x => ind (p x) := ⟨fp, 1, gr⟩
lemma comp {g : β → α} (h : Bm f) (m : Measurable g) : Bm fun x => f (g x) := ⟨h.1.comp m, h.2.imp fun _ h _ => h _⟩
lemma op (F : Real → Real → Real) (c : Continuous fun x : _ × _ => F x.1 x.2) : Bm f → Bm g → Bm fun x => F (f x) (g x) := by
  intro ⟨_, A, a⟩ ⟨_, B, b⟩
  --> left✝¹ : Measurable f;  A : ℝ;  a : ∀ (x : α), |f x| ≤ A;  left✝ : Measurable g;  B : ℝ
  --> b : ∀ (x : α), |g x| ≤ B
  have ⟨C, h⟩ := (isCompact_closedBall 0 (max A B)).exists_bound_of_continuousOn c.continuousOn
  --> C : ℝ;  h : ∀ x ∈ Metric.closedBall 0 (max A B), ‖F x.1 x.2‖ ≤ C
  exact ⟨c.measurable.comp (.prodMk ‹_› ‹_›), C, fun x => h (_, _) (by simp; /-> x : α  ⊢ |f x| ≤ A ∧ |g x| ≤ A ∨ |f x| ≤ B ∧ |g x| ≤ B -/ grind)⟩
lemma add : Bm f → Bm g → Bm fun x => f x + g x := op _ fp
lemma sub : Bm f → Bm g → Bm fun x => f x - g x := op _ fp
lemma mul : Bm f → Bm g → Bm fun x => f x * g x := op _ fp
lemma pow (n : Nat) (h : Bm f) : Bm fun x => f x ^ n := op (fun x _ => x^n) fp h h
lemma ite {p : α → Prop} [DecidablePred p] (h : Measurable p) : Bm f → Bm g → Bm fun x => if p x then f x else g x :=
  fun ⟨_, A, a⟩ ⟨_, B, b⟩ => ⟨fp, max A B, gr⟩
lemma sum {ι} (s : Finset ι) {f : ι → α → Real} (h : ∀ i, Bm (f i)) : Bm fun x => ∑ i ∈ s, f i x := by
  induction s using Finset.cons_induction <;> simp [const, add, *]
lemma int [IsFiniteMeasure μ] : Bm f → Integrable f μ := fun ⟨_, A, a⟩ => .of_bound fp A (.of_forall a)
end Bm
macro "bm" : tactic => `(tactic| repeat' with_reducible first | assumption | apply Bm.const | apply Bm.ind | apply Bm.add | apply Bm.sub | apply Bm.mul | apply Bm.pow | apply Bm.ite | (apply Bm.sum; intro) | apply $(Lean.mkIdent `BM.bm) | with_unfolding_all fun_prop)
def U : Measure Real := oR (1/4) • volume.restrict (Icc (-3/2) (5/2))
instance : IsProbabilityMeasure U := ⟨by norm_num [U, ENNReal.ofReal_div_of_pos, ENNReal.inv_mul_cancel]⟩
lemma aeU (c) : ∀ᵐ a ∂U, -3/2 ≤ a ∧ a ≤ 5/2 ∧ a ≠ c := by
  apply Measure.ae_smul_measure
  --> ⊢ ∀ᵐ (x : ℝ) ∂volume.restrict (Icc (-3 / 2) (5 / 2)), -3 / 2 ≤ x ∧ x ≤ 5 / 2 ∧ x ≠ c
  filter_upwards [ae_restrict_mem measurableSet_Icc, Measure.ae_ne _ c]; /-> ⊢ ∀ a ∈ Icc (-3 / 2) (5 / 2), a ≠ c → -3 / 2 ≤ a ∧ a ≤ 5 / 2 ∧ a ≠ c -/ grind
lemma intU {E} [NormedAddCommGroup E] [NormedSpace Real E] (f : Real → E) : ∫ a, f a ∂U = (1/4:Real) • ∫ a in -3/2..5/2, f a := by
  simp [U, intervalIntegral.integral_of_le (nn : (-3/2:Real) ≤ 5/2), integral_Icc_eq_integral_Ioc]
lemma intU_aff (f : Real → Real) (h : k ≠ 0) (b) : ∫ a, f (k*a+b) ∂U = (∫ a in k*(-3/2)+b..k*(5/2)+b, f a) / (4*k) := by
  simp [intU, h]; /-> ⊢ 4⁻¹ * (k⁻¹ * ∫ (x : ℝ) in k * (-3 / 2) + b..k * (5 / 2) + b, f x) = (∫ (x : ℝ) in k * (-3 / 2) + b..k * (5 / 2) + b, f x) / (4 * k) -/ ring
lemma lint_aff (h : k ≠ 0) (b) (f : Real → ENNReal) : ∫⁻ a, f a = ∫⁻ a, oR |k| * f (k*a+b) := by
  have := lintegral_image_eq_lintegral_abs_deriv_mul .univ (fun x _ => ((hasDerivWithinAt_id x _).const_mul k).add_const b) (by simp [InjOn, h]) f
  --> this : ∫⁻ (x : ℝ) in (fun x => k * id x + b) '' univ, f x = ∫⁻ (x : ℝ) in univ, oR |k * 1| * f (k * id x + b)
  rw [image_univ_of_surjective fun x => ⟨(x-b)/k, gr⟩] at this
  --> this : ∫⁻ (x : ℝ) in univ, f x = ∫⁻ (x : ℝ) in univ, oR |k * 1| * f (k * id x + b)
  simpa
lemma lint_inv (h : k ≠ 0) (f : Real → ENNReal) : ∫⁻ a, f a = ∫⁻ a, oR (|k|/a^2) * f (k/a) := by
  have := lintegral_image_eq_lintegral_abs_deriv_mul (.compl (.singleton 0)) (fun x h => (hasDerivWithinAt_inv h _).const_mul k) (by simp [InjOn, h]) f
  --> this : ∫⁻ (x : ℝ) in (fun y => k * y⁻¹) '' {0}ᶜ, f x = ∫⁻ (x : ℝ) in {0}ᶜ, oR |k * -(x ^ 2)⁻¹| * f (k * x⁻¹)
  rw [show _ '' _ = ({0}ᶜ : Set Real) from ext fun x => ⟨gr, fun _ => ⟨k/x, gr⟩⟩] at this
  --> this : ∫⁻ (x : ℝ) in {0}ᶜ, f x = ∫⁻ (x : ℝ) in {0}ᶜ, oR |k * -(x ^ 2)⁻¹| * f (k * x⁻¹)
  simpa [div_eq_mul_inv]
lemma oR_intU {f} (h : Bm f) (p : ∀ a, 0 ≤ f a) : oR (∫ a, f a ∂U) = ∫⁻ a, oR (ind (-3/2 ≤ a ∧ a ≤ 5/2) * f a / 4) := by
  rw [ofReal_integral_eq_lintegral_ofReal h.int (.of_forall p), U, lintegral_smul_measure, smul_eq_mul, ← lintegral_const_mul' _ _ sp, ← lintegral_indicator sp]
  --> ⊢ ∫⁻ (a : ℝ), (Icc (-3 / 2) (5 / 2)).indicator (fun a => oR (1 / 4) * oR (f a)) a ∂volume = …
  congr! 2
  --> x✝ : ℝ
  --> ⊢ (Icc (-3 / 2) (5 / 2)).indicator (fun a => oR (1 / 4) * oR (f a)) x✝ = oR (ind (-3 / 2 ≤ x✝ ∧ x✝ ≤ 5 / 2) * f x✝ / 4)
  simp only [← ENNReal.ofReal_mul' (p _), indicator, ind]; /-> ⊢ (if x✝ ∈ Icc (-3 / 2) (5 / 2) then oR (1 / 4 * f x✝) else 0) = oR ((if -3 / 2 ≤ x✝ ∧ x✝ ≤ 5 / 2 then 1 else 0) * f x✝ / 4) -/ grind [ENNReal.ofReal_zero]
lemma intU_le {f g : Real → Real} (b) (h : k ≠ 0) (i : Integrable g) (p : ∀ a, 0 ≤ g a) (H : ∀ᵐ a ∂U, f a ≤ g (k*a+b)) : ∫ a, f a ∂U ≤ (∫ a, g a) / (4*|k|) := by
  have j := (i.comp_add_right b).comp_mul_left' h
  --> j : Integrable (fun x => g (k * x + b)) volume
  trans ∫ a, g (k*a+b) ∂U
  --> ⊢ ∫ (a : ℝ), f a ∂U ≤ ∫ (a : ℝ), g (k * a + b) ∂U
  · by_cases h : Integrable f U
    --> h : Integrable f U
    · exact integral_mono_ae h (j.restrict.smul_measure sp) H
    --> h : ¬Integrable f U
    · rw [integral_undef h]; /-> ⊢ 0 ≤ ∫ (a : ℝ), g (k * a + b) ∂U -/ exact integral_nonneg fun _ => p _
  --> ⊢ ∫ (a : ℝ), g (k * a + b) ∂U ≤ (∫ (a : ℝ), g a) / (4 * |k|)
  grw [U, integral_smul_measure, setIntegral_le_integral j (.of_forall fun _ => p _), Measure.integral_comp_mul_left (fun a => g (a+b)), integral_add_right_eq_self]
  --> ⊢ (oR (1 / 4)).toReal • |k⁻¹| • ∫ (x : ℝ), g x ≤ (∫ (a : ℝ), g a) / (4 * |k|)
  simp; field_simp; /-> ⊢ ∫ (x : ℝ), g x ≤ ∫ (x : ℝ), g x -/ rfl
lemma intU_const {f} (c) (h : Bm f) (H : ∀ a, -3/2 ≤ a ∧ a ≤ 5/2 ∧ a ≠ c → f a ≤ k) : ∫ a, f a ∂U ≤ k := by
  simpa using integral_mono_ae h.int (integrable_const k) ((aeU c).mono H)
lemma int_ball (h : 0 ≤ k) : Integrable (fun a => ind (|a| < k)) ∧ ∫ a, ind (|a| < k) = 2*k := by
  have e a : ind (|a| < k) = (Metric.ball 0 k).indicator (fun _ => 1) a := by simp [ind, indicator]
  --> e : ∀ (a : ℝ), ind (|a| < k) = (Metric.ball 0 k).indicator (fun x => 1) a
  simp [e, integrable_indicator_iff, Metric.isOpen_ball.measurableSet, integral_indicator, h, ENNReal.mul_lt_top]
lemma intU_ball {e} (b) (h : k ≠ 0) (p : 0 ≤ e) : ∫ a, ind (|k*a+b| < e) ∂U ≤ 2*e / (4*|k|) :=
  (int_ball p).2 ▸ intU_le b h (int_ball p).1 sp sp
lemma cast_tsub (a b : Nat) : (a-b : Nat) = max (a-b : Real) 0 := by rcases le_total a b with h | h <;> simp [h]
macro "rc" l:(Lean.Parser.Tactic.location)? : tactic => `(tactic| simp only [← Nat.cast_le (α := Real), ← Nat.cast_lt (α := Real), ← Nat.cast_inj (R := Real), Nat.cast_add, Nat.cast_mul, Nat.cast_max, Nat.cast_min, Nat.cast_ofNat, Nat.cast_one, Nat.cast_zero, Nat.cast_pow, Nat.cast_ite, cast_tsub] $(l)?)
macro "cr" : tactic => `(tactic| repeat' first | ring1 | with_reducible (apply funext; intro) | fail_if_no_progress with_reducible congr 1)
variable {E : Type} [NormedAddCommGroup E] [NormedSpace Real E]
lemma contU_int {f : Real → E} (h : Continuous f) : Integrable f U := h.integrableOn_Icc.smul_measure sp
lemma contU {f : Real → Real → E} (h : Continuous fun x : _ × _ => f x.1 x.2) : Continuous fun x => ∫ a, f x a ∂U := by
  simp only [U, integral_smul_measure]; /-> ⊢ Continuous fun x => (oR (1 / 4)).toReal • ∫ (a : ℝ) in Icc (-3 / 2) (5 / 2), f x a ∂volume -/ exact (continuous_parametric_integral_of_continuous h isCompact_Icc).const_smul (_:Real)

end
end

section -- N.base

def baseFacts : Prop :=
  True

end

section -- N.grid

def gridFacts : Prop :=
  ((∀ k : ℕ, k < Numerics.gn → (((Numerics.gv k) < (Numerics.gv (k + (1 : ℕ)))) ∧ (((32768 : ℕ) ≤ (Numerics.gv k)) ∨ ((Numerics.gv (k + (1 : ℕ))) ≤ (32768 : ℕ))))) ∧ (((Numerics.gv (0 : ℕ)) = (14336 : ℕ)) ∧ (((Numerics.gv (1 : ℕ)) = (16384 : ℕ)) ∧ (((Numerics.gv (Numerics.gn - (1 : ℕ))) = (49152 : ℕ)) ∧ (((Numerics.gv Numerics.gn) = (51200 : ℕ)) ∧ (((Numerics.gv Numerics.gt0) = (32512 : ℕ)) ∧ (((Numerics.gv (Numerics.gt0 + Numerics.gnt)) = (33024 : ℕ)) ∧ (((Numerics.gt0 + Numerics.gnt) < Numerics.gn) ∧ (((0 : ℕ) < Numerics.gone) ∧ ((Numerics.gmin ≤ (1099511627776 : ℕ)) ∧ ((Numerics.gsum ≤ Numerics.gmass) ∧ (((32 : ℕ) ≤ Numerics.gtau) ∧ (((0 : ℕ) < Numerics.gphi) ∧ ((∀ i : ℕ, i < Numerics.gnt → ((Numerics.gslice i) ≤ Numerics.gmarg)) ∧ (∀ i : ℕ, i < Numerics.gnt → (∀ j : ℕ, j < Numerics.gn → (∀ k : ℕ, k < Numerics.gn → (((Numerics.g5 (0 : ℕ) i j k) ≤ (Numerics.gst (0 : ℕ) i j k)) ∧ (((Numerics.g1 (0 : ℕ) i j k) ≤ (Numerics.gtop (0 : ℕ) i j k)) ∧ (((Numerics.g4 (0 : ℕ) i j k) ≤ (Numerics.gtop (1 : ℕ) i j k)) ∧ (((Numerics.gst (0 : ℕ) i j k) ≤ (Numerics.gtop (2 : ℕ) i j k)) ∧ ((((16 : ℕ) ≤ (max (Numerics.gmn j) (Numerics.gmn k))) ∨ ((Numerics.g4 (0 : ℕ) i j k) ≤ ((64 : ℕ) * Numerics.gnear))) ∧ (((Numerics.gscale (0 : ℕ) (Numerics.gmus i j k) (max (256 : ℕ) (min (16384 : ℕ) (max (Numerics.gmx j) (Numerics.gmx k)))) (256 : ℕ)) ≤ Numerics.gmu) ∧ ((((max (Numerics.gmx j) (Numerics.gmx k)) ≤ (16384 : ℕ)) ∨ ((max (Numerics.gmus i j k) (Numerics.g4 (5 : ℕ) i j k)) ≤ Numerics.gfar)) ∧ (∀ c : ℕ, c < (4 : ℕ) → (((Numerics.g5 (c + (1 : ℕ)) i j k) ≤ (Numerics.gst ((c + (2 : ℕ)) - ((c % (2 : ℕ)) * (2 : ℕ))) i j k)) ∧ (((Numerics.g1 (c + (1 : ℕ)) i j k) ≤ (1099511627776 : ℕ)) ∧ ((Numerics.g4 (c + (1 : ℕ)) i j k) ≤ (1099511627776 : ℕ))))))))))))))))))))))))))))) ∧
  True

end

section -- N.tree

def treeFacts : Prop :=
  True

end

section -- N.rp

def rpPasses (draw : Chance.Draw) : Prop :=
  (((199500 : ℕ) ≤ (Numerics.draws draw (0 : ℕ) (528000000 : ℕ))) ∧ (∀ t : ℕ, t < (1 : ℕ) → ((Numerics.rtrial (Chance.part draw ((2 : ℕ) * t)) (Chance.part draw (((2 : ℕ) * t) + (1 : ℕ)))) = (0 : ℕ)))) ∧
  True
def rpFacts : Prop :=
  (∀ c : ℕ, c < (Numerics.rpar (0 : ℕ)) → (((c = (Numerics.tn c (9 : ℕ))) ∨ ((Numerics.tkid c (Numerics.tn c (8 : ℕ))) = (1 : ℕ))) ∧ (((Numerics.tn c (9 : ℕ)) ≠ (10 : ℕ)) ∨ ((Numerics.live c) = (0 : ℕ))))) ∧
  (((Numerics.jb (0 : ℕ) (15 : ℕ)) = (44 : ℕ)) ∧ (((Numerics.jb Numerics.njob (15 : ℕ)) = Numerics.njob) ∧ ((∀ k : ℕ, k < (44 : ℕ) → (∀ f : ℕ, f < (10 : ℕ) → (((Numerics.jop k) = (Numerics.rootop k)) ∧ ((Numerics.jb k f) = (Numerics.rootbox (Numerics.rootop k) f))))) ∧ (∀ k : ℕ, k < Numerics.njob → (if (((Numerics.jb k (14 : ℕ)) % (8 : ℕ)) < (5 : ℕ)) then (((Numerics.jb (k + (1 : ℕ)) (15 : ℕ)) = ((Numerics.jb k (15 : ℕ)) + (2 : ℕ))) ∧ ((Numerics.jsplit k (Numerics.jb k (15 : ℕ)) ((Numerics.jb k (14 : ℕ)) % (8 : ℕ)) ((Numerics.jb k (14 : ℕ)) / (8 : ℕ))) = (1 : ℕ))) else ((Numerics.jb (k + (1 : ℕ)) (15 : ℕ)) = (Numerics.jb k (15 : ℕ)))))))) ∧
  (∀ c : ℕ, c < (Numerics.rpar (0 : ℕ)) → (((Numerics.tn c (9 : ℕ)) ≠ (11 : ℕ)) ∨ (((Numerics.tn c (10 : ℕ)) < (4 : ℕ)) ∨ ((((288230376151646208 : ℕ) ≤ (min (Numerics.tn c (2 : ℕ)) (Numerics.tn c (6 : ℕ)))) ∧ ((max (Numerics.tn c (3 : ℕ)) (Numerics.tn c (7 : ℕ))) ≤ (288230376151777280 : ℕ))) ∨ (if ((Numerics.live c) = (0 : ℕ)) then (((min (Numerics.tn c (3 : ℕ)) (Numerics.tn c (7 : ℕ))) ≤ (270215977642229760 : ℕ)) ∨ ((306244774661193728 : ℕ) ≤ (max (Numerics.tn c (2 : ℕ)) (Numerics.tn c (6 : ℕ))))) else (((|(((Numerics.ell (Numerics.tn c (14 : ℕ))) - Numerics.rbound) - (Real.log (|(Numerics.kappa (Numerics.tn c (14 : ℕ)))|)))|) ≤ (0.0000000000000000000001 : ℝ)) ∧ ((((|(((Numerics.kappa (Numerics.tn c (14 : ℕ))) * (Numerics.tval c (2 : ℕ))) - (1 : ℝ))|) ≤ ((1 : ℝ) / (32 : ℝ))) ∧ ((|(((Numerics.kappa (Numerics.tn c (14 : ℕ))) * (Numerics.tval c (3 : ℕ))) - (1 : ℝ))|) ≤ ((1 : ℝ) / (32 : ℝ)))) ∨ (((0 : ℝ) < ((Numerics.tval c (6 : ℕ)) * (Numerics.tval c (7 : ℕ)))) ∧ (((|(((Numerics.kappa (Numerics.tn c (14 : ℕ))) / (Numerics.tval c (6 : ℕ))) - (1 : ℝ))|) ≤ ((1 : ℝ) / (32 : ℝ))) ∧ ((|(((Numerics.kappa (Numerics.tn c (14 : ℕ))) / (Numerics.tval c (7 : ℕ))) - (1 : ℝ))|) ≤ ((1 : ℝ) / (32 : ℝ)))))))))))) ∧
  (∀ a : ℕ, a < (11 : ℕ) → (∀ b : ℕ, b < (11 : ℕ) → (((∑ l ∈ Finset.range ((min a b) + (1 : ℕ)), ((((Nat.cast ((Numerics.rhil (((16 : ℕ) * a) + l)) % (9223372036854775808 : ℕ)) : ℝ)) * (Nat.cast ((Numerics.rhil (((16 : ℕ) * b) + l)) % (9223372036854775808 : ℕ)) : ℝ)) * (Nat.cast (((2 : ℕ) * l) + (1 : ℕ)) : ℝ))) * (Nat.cast ((a + b) + (1 : ℕ)) : ℝ)) = (((5342931457063200 : ℝ)) ^ (2 : ℕ))))) ∧
  ((Numerics.rbound ≤ (1 : ℝ)) ∧ (((Numerics.side) < (2 : ℕ)) ∧ ((Numerics.njob < (4294967296 : ℕ)) ∧ (((Numerics.rvalue (0 : ℕ)) ≤ (0 : ℝ)) ∧ ((0 : ℝ) < (Numerics.rvalue (1 : ℕ))))))) ∧
  True
notation "nN" => 10
notation "nn1" => 11
notation "nS" => 286
notation "nD" => 22
notation "nJ" => 21
notation "nW" => 24
notation "nF" => 242
notation "OFF" => 288230376151711744
notation "TOP" => 576460752303423488
notation "SUP" => 18014398509481984

end

section -- C.Br

open Lean Elab Tactic Meta
theorem rtab_u2 (d f : Nat → Nat) (F : (Nat → Nat) → Nat → Nat) (G : Nat → Nat → Nat) (h : ∀ i, f i = F (G i) i) (e : G = fun i j => if j < i ∧ d j < d i then f j else 0) : f = rtab d F :=
  rtab_unique d f F (by subst e; /-> h : ∀ (i : ℕ), f i = F ((fun i j => if j < i ∧ d j < d i then f j else 0) i) i  ⊢ ∀ (i : ℕ), f i = F (fun j => if j < i ∧ d j < d i then f j else 0) i -/ exact h)
def brSub (e : Expr) (xs vs : Array Expr) := e.replace fun x => if x.isConst || x.isFVar then (xs.idxOf? x).map (vs[·]!) else none
def brAbs (e : Expr) (cs : Array Expr) : MetaM Expr := do
  withLocalDeclsDND (← cs.mapM fun c => do pure (`c, ← inferType c)) fun xs => mkLambdaFVars xs (brSub e cs xs)
def brRfl (e : Expr) : MetaM Expr := return mkApp2 (mkConst ``Eq.refl [← getLevel (← inferType e)]) (← inferType e) e
def brCongr (a b : Expr) (us : Array (Expr × Expr × Expr)) : MetaM Expr := do
  let mut t ← inferType a
  let mut (a, b, p) := (a, b, ← brRfl a)
  for (x, c, h) in us do
    p := mkApp8 (mkConst ``congr [← getLevel t.bindingDomain!, ← getLevel t.bindingBody!]) t.bindingDomain! t.bindingBody! a b x c p h
    t := t.bindingBody!; a := a.app x; b := b.app c
  return p
def brTrans (a b c p q : Expr) : MetaM Expr := return mkApp6 (mkConst ``Eq.trans [← getLevel (← inferType c)]) (← inferType c) a b c p q
/-- Unfolds the helpers by explicit steps. -/
partial def brOpen (e : Expr) (top : Name) : MetaM (Expr × Expr) := do
  let env ← getEnv
  let us ← (e.getUsedConstants.filter fun c => c == top || c.components.contains `Cl && (env.find? c).any (·.value!.getUsedConstants.contains ``rtab) || c.getPrefix.components.contains `Re || [`pack, `ln, `zs, `zc, `zc3, `zc4, `zb, `zbig, `zker, `Om.p, `Om.d, `rnd, `Numerics.point].contains c).mapM fun c => do
    let v := (← getConstInfo c).value!
    let (u, p) ← brOpen v .anonymous
    pure (mkConst c, u, ← brTrans (mkConst c) v u (← brRfl v) p)
  let f ← brAbs e (us.map (·.1))
  return (brSub e (us.map (·.1)) (us.map (·.2.1)), ← brCongr f f us)
/-- Proves `a = b` with the arithmetic generalised, so that no kernel tries to evaluate it. -/
def brConv (a b : Expr) (top : Name) : MetaM Expr := do
  let (u, p) ← brOpen a .anonymous
  let (v, q) ← brOpen b top
  let k := v.getUsedConstants.contains ``Nat.rec
  let cs := ((u.app v).getUsedConstants.filter fun c => if [``instAddNat, ``instMulNat, ``instSubNat, ``Nat.decLt, ``Nat.decLe, ``instDecidableEqNat, `Numerics.roff].contains c then !k else
    c.getRoot == `Numerics || c.components.contains `Cl || [``Nat.instMod, ``Nat.instDiv, ``instMinNat, ``Nat.instMax, ``Finset.range, ``rtab].contains c).map (mkConst ·)
  brTrans a v b (← brTrans a u v p (← brCongr (← brAbs u cs) (← brAbs v cs) (← cs.mapM fun c => do pure (c, c, ← brRfl c)))) (mkApp4 (mkConst ``Eq.symm [1]) (← inferType b) b v q)
def brAux (n : Name) (a b p : Expr) : MetaM Expr := do
  let t := mkApp3 (mkConst ``Eq [1]) (← inferType b) a b
  let s := (collectFVars {} (t.app p)).fvarSet
  let xs := (← getLCtx).getFVars.filter (s.contains ·.fvarId!)
  let name ← mkAuxDeclName n
  addDecl (.thmDecl {name, levelParams := [], type := (← getLCtx).mkForall xs t, value := (← getLCtx).mkLambda xs p})
  return mkAppN (mkConst name) xs
def brInst (t b v : Expr) : MetaM Expr := withLocalDeclD `x t fun x => pure (brSub (b.instantiate1 x) #[x] #[v])
/-- Replaces local functions by their global names, one at a time. -/
partial def brGo (look : Name → MetaM (Option Expr)) (env : Array (Expr × Expr × Expr)) (e : Expr) : MetaM (Expr × Expr) := do
  let rec deep : Expr → MetaM Bool
    | .lam _ _ b _ => deep b
    | .letE n _ _ b _ => do if (← look n).isSome then pure true else deep b
    | _ => pure false
  if ← deep e then
    if let .letE n t v b _ := e then
      let (u, p) ← brGo look env v
      let c := (← look n).getD u
      if c == v then return ← brGo look env (← brInst t b v)
      let p ← if c == u then brAux n v c p else brAux n v c (← brTrans v u c p (← brAux (n.appendAfter "c") u c (← brConv u c c.getAppFn.constName!)))
      let q := mkApp3 (mkConst ``Eq [1]) t
      return ← withLocalDeclD n t fun f => withLocalDeclD `h (q f c) fun h => do
        let (r, k) ← brGo look (env.push (f, c, h)) (b.instantiate1 f)
        return (r, .letE n t v (.letE `h (q (.bvar 0) c) p (k.abstract #[f, h]) false) false)
    let .lam n t b i := e | failure
    return ← withLocalDeclD n t fun x => do
      let (r, k) ← brGo look env (b.instantiate1 x)
      let k ← brTrans (b.instantiate1 x) r r k (← brRfl r)
      let l (y : Expr) := Expr.lam n t (y.abstract #[x]) i
      return (l r, mkApp5 (mkConst ``funext [1, 1]) t (l (← inferType r)) e (l r) (l k))
  let s := (collectFVars {} e).fvarSet
  let us := env.filter (s.contains ·.1.fvarId!)
  let f ← mkLambdaFVars (us.map (·.1)) e
  let mut t ← inferType f
  let mut (a, b, p) := (f, f, mkApp2 (mkConst ``Eq.refl [1]) t f)
  for (x, c, h) in us do
    p := mkApp8 (mkConst ``congr [1, 1]) t.bindingDomain! t.bindingBody! a b x c p h
    t := t.bindingBody!; a := a.app x; b := b.app c
  return (brSub e (us.map (·.1)) (us.map (·.2.1)), p)
def brImp (a b : Prop) := a → b
/-- The outer lets keep their de Bruijn indices, so that every copy is exported as the same term. -/
partial def brTop (look : Name → MetaM (Option Expr)) (xs : Array Expr) (env : Array (Expr × Expr × Expr)) (e : Expr) : MetaM (Expr × Expr) := do
  let v := if e.isLet then e.letValue! else e
  let us := env.filter (v.containsFVar ·.1.fvarId!)
  let (c, p) ← withLocalDeclsDND (← us.mapM fun (f, c, _) => do pure (`h, ← mkEq f c)) fun hs => do
    let (u, p) ← brGo look ((us.zip hs).map fun ((f, c, _), h) => (f, c, h)) v
    let c := (← look (if e.isLet then e.letName! else `e)).getD u
    let p ← if c == u then pure p else brAux e.letName! v c (← brTrans v u c p (← brAux (e.letName!.appendAfter "c") u c (← brConv u c c.getAppFn.constName!)))
    let t ← hs.foldrM (fun h t => do pure (mkApp2 (mkConst ``brImp) (← inferType h) t)) (mkApp3 (mkConst ``Eq [1]) (← inferType c) v c)
    let name ← mkAuxDeclName (if e.isLet then e.letName!.appendAfter "top" else `top)
    addDecl (.thmDecl {name, levelParams := [], type := (← getLCtx).mkForall xs t, value := (← getLCtx).mkLambda (xs ++ hs) p})
    pure (c, mkAppN (mkConst name) (xs ++ us.map (·.2.2)))
  let .letE n t v b d := e | return (c, p)
  withLocalDeclD n t fun f => do
    let (r, k) ← brTop look (xs.push f) (env.push (f, c, p)) (b.instantiate1 f)
    return (r, .letE n t v (k.abstract #[f]) false)
partial def brRec (e : Expr) : MetaM (Expr × Expr) := do
  let us ← (e.getUsedConstants.filter (·.getString!.startsWith "zr")).mapM fun c => do
      let q := mkConst (← getUnfoldEqnFor? c true).get!
      let (_, v, h) ← forallTelescope (← inferType q) fun xs b => do
        let .letE n t v b _ := b.appArg! | throwError "{b}"
        let d ← mkLambdaFVars #[xs.back!] (v.bindingBody!.getArg! 1).appArg!.appArg!
        let G ← mkLambdaFVars #[xs.back!] v
        let h := mkApp6 (mkConst ``rtab_u2) d (mkAppN (mkConst c) xs.pop) (← withLocalDeclD n t fun g => mkLambdaFVars #[g, xs.back!] (b.instantiate1 g)) G (mkAppN q xs.pop) (← brRfl G)
        let r := mkApp2 (← inferType h).appArg!.appFn!.appFn! d (h.getArg! 2)
        xs.pop.foldrM (fun x (a, b, h) => do
          let l := (← getLCtx).mkLambda #[x]
          pure (a.appFn!, l b, mkApp5 (mkConst ``funext [1, 1]) (← inferType x) (l (← inferType a)) a.appFn! (l b) (l h))) (h.getArg! 1, r, ← brAux (.mkSimple c.getString!) (h.getArg! 1) r h)
      let (u, p) ← brRec v
      pure (mkConst c, u, ← brTrans (mkConst c) v u h p)
  let f ← brAbs e (us.map (·.1))
  return (brSub e (us.map (·.1)) (us.map (·.2.1)), ← brCongr f f us)
/-- Replaces the lifted `let rec`s by `rtab`. The rest holds by definition. -/
elab "bridge" s:str : tactic => withMainContext do
  let some (_, l, r) := (← getMainTarget).eq? | failure
  let mut e := (← getConstInfo l.getAppFn.constName!).value!.beta l.getAppArgs
  let (u, p) ← brRec e
  let pf ← brAux `step l u (← brTrans l e u (← brRfl e) p)
  e := u
  let ns ← getCurrNamespace
  let w := r.appArg!.bindingBody!.getAppArgs.pop
  let m := (s.getString.splitOn " ").map fun x => let y := x.splitOn ":"; (Name.mkSimple y[0]!, (ns.str "Cl").str y[1]!)
  let (z, p) ← brTop (fun n => (m.lookup n).mapM fun c => do
    let mut f := mkConst c
    for x in (← inferType f).getForallBinderNames do
      if x.hasMacroScopes then f := f.app (← synthInstance (.app (mkConst `Th) ((← inferType w.back!).getArg! 0)))
      else if let some d := (← getLCtx).findFromUserName? x then f := f.app d.toExpr
    return f) #[w.back!] #[] e
  (← getMainGoal).assign (← brTrans l z r (← brTrans l e z pf (← brAux `go e z p)) (← brConv z r .anonymous))

end

section -- C.Rel


open Finset
noncomputable section
/-- A field, and a square root of `-e` in it and modulo each prime that may be drawn. -/
class Ctx (K : Type) [RCLike K] where
  ok : Nat → Prop
  pr : ∀ p, ok p → p.Prime ∧ 2^24 < p ∧ p < 528000000
  e : Nat
  j : K
  J : Nat → Nat
  hj : j * j = -e
  hJ : ∀ p, ok p → (J p * J p : ZMod p) = -e
  nm : ∀ a b : Int, a + b * j ≠ 0 → ∃ m : Nat, 0 < m ∧ m ≤ ‖a + b * j‖ ^ (e+1) ∧ ∀ p, ok p → (a + b * J p : ZMod p) = 0 → p ∣ m
class Th (K : Type) where θ : Nat → K
structure Om (K : Type) [RCLike K] [Ctx K] where
  P : Fin 2 → Nat
  D : Fin 2 → Chance.Draw
  H : ∀ s, Ctx.ok K (P s)
/-- A word holds residues for two primes. This says which we are looking at. -/
class Ln where s : Fin 2
section
variable {K : Type} [RCLike K] [Ctx K] [Ln] (w : Om K)
def Om.p := w.P Ln.s
def Om.d := w.D Ln.s
lemma Om.h : Ctx.ok K w.p := w.H _
end
/-- A denominator and a bound. -/
structure Ht where (d b : Nat)
namespace Ht
def add (x y : Ht) : Ht := ⟨x.d.lcm y.d, x.b + y.b⟩
def mul (x y : Ht) : Ht := ⟨x.d * y.d, x.b * y.b⟩
def pow (x : Ht) (n : Nat) : Ht := ⟨x.d ^ n, (x.b - 1 + 1) ^ n⟩
def nat (n : Nat) : Ht := ⟨1, n⟩
def inv (n : Nat) : Ht := ⟨n, 1⟩
def force (n : Nat) (k : Nat → Ht) : Ht := Nat.casesOn n (k 0) fun n => k (n+1)
def iter (H : Ht → Ht) (n : Nat) : Ht := n.rec (nat 0) fun _ h => h.casesOn fun d b => force d fun d => force b fun b => H ⟨d, b⟩
lemma iter_succ (H n) : iter H (n+1) = H (iter H n) := by
  have this n k : force n k = k n := by cases n <;> rfl
  simp only [iter, this]
end Ht
variable {K : Type} [RCLike K] [C : Ctx K] {h k : Ht} {x y : K} {g : Bool} {a N : Nat}
instance [Ln] (w : Om K) : Fact w.p.Prime := ⟨(C.pr _ w.h).1⟩
def R0 (h : Ht) (x : K) (n : ∀ p, ZMod p) := ‖x‖ ≤ h.b ∧ ∃ a b : Int, h.d * x = a + b * C.j ∧ ∀ p, C.ok p → h.d * n p = a + b * C.J p
namespace R0
variable {n m : ∀ p, ZMod p}
lemma mono (H : R0 h x n) (d : h.d ∣ k.d) (b : h.b ≤ k.b) : R0 k x n := by
  obtain ⟨h1, u, v, h2, h3⟩ := H
  --> h1 : ‖x‖ ≤ ↑h.b;  u v : ℤ;  h2 : ↑h.d * x = ↑u + ↑v * Ctx.j
  --> h3 : ∀ (p : ℕ), Ctx.ok K p → ↑h.d * n p = ↑u + ↑v * ↑(Ctx.J K p)
  obtain ⟨c, e⟩ := d
  --> c : ℕ;  e : k.d = h.d * c
  refine ⟨h1.trans (mod_cast b), c*u, c*v, ?_, fun p hp => ?_⟩ <;> push_cast [e]
  --> ⊢ ↑h.d * ↑c * x = ↑c * ↑u + ↑c * ↑v * Ctx.j
  · linear_combination c * h2
  --> p : ℕ;  hp : Ctx.ok K p  ⊢ ↑h.d * ↑c * n p = ↑c * ↑u + ↑c * ↑v * ↑(Ctx.J K p)
  · linear_combination c * h3 p hp
lemma zero : R0 h (0:K) 0 := ⟨by simp, 0, 0, by simp⟩
lemma add (H : R0 h x n) (G : R0 k y m) : R0 (h.add k) (x+y) (n+m) := by
  obtain ⟨h1, a, b, h2, h3⟩ := H.mono (k := ⟨(h.add k).d, _⟩) (Nat.dvd_lcm_left ..) le_rfl
  --> h1 : ‖x‖ ≤ ↑{ d := (h.add k).d, b := h.2 }.b;  a b : ℤ
  --> h2 : ↑{ d := (h.add k).d, b := h.2 }.d * x = ↑a + ↑b * Ctx.j
  --> h3 : ∀ (p : ℕ), Ctx.ok K p → ↑{ d := (h.add k).d, b := h.2 }.d * n p = ↑a + ↑b * ↑(Ctx.J K p)
  obtain ⟨g1, u, v, g2, g3⟩ := G.mono (k := ⟨(h.add k).d, _⟩) (Nat.dvd_lcm_right ..) le_rfl
  --> g1 : ‖y‖ ≤ ↑{ d := (h.add k).d, b := k.2 }.b;  u v : ℤ
  --> g2 : ↑{ d := (h.add k).d, b := k.2 }.d * y = ↑u + ↑v * Ctx.j
  --> g3 : ∀ (p : ℕ), Ctx.ok K p → ↑{ d := (h.add k).d, b := k.2 }.d * m p = ↑u + ↑v * ↑(Ctx.J K p)
  refine ⟨by grw [norm_add_le, h1, g1]; simp [Ht.add], a+u, b+v, ?_, fun p hp => ?_⟩ <;> push_cast [Pi.add_apply]
  --> ⊢ ↑(h.add k).d * (x + y) = ↑a + ↑u + (↑b + ↑v) * Ctx.j
  · linear_combination h2 + g2
  --> p : ℕ;  hp : Ctx.ok K p  ⊢ ↑(h.add k).d * (n p + m p) = ↑a + ↑u + (↑b + ↑v) * ↑(Ctx.J K p)
  · linear_combination h3 p hp + g3 p hp
lemma mul (H : R0 h x n) (G : R0 k y m) : R0 (h.mul k) (x*y) (n*m) := by
  obtain ⟨h1, a, b, h2, h3⟩ := H
  --> h1 : ‖x‖ ≤ ↑h.b;  a b : ℤ;  h2 : ↑h.d * x = ↑a + ↑b * Ctx.j
  --> h3 : ∀ (p : ℕ), Ctx.ok K p → ↑h.d * n p = ↑a + ↑b * ↑(Ctx.J K p)
  obtain ⟨g1, u, v, g2, g3⟩ := G
  --> g1 : ‖y‖ ≤ ↑k.b;  u v : ℤ;  g2 : ↑k.d * y = ↑u + ↑v * Ctx.j
  --> g3 : ∀ (p : ℕ), Ctx.ok K p → ↑k.d * m p = ↑u + ↑v * ↑(Ctx.J K p)
  refine ⟨by grw [norm_mul, h1, g1]; simp [Ht.mul], a*u-C.e*b*v, a*v+b*u, ?_, fun p hp => ?_⟩ <;> push_cast [Pi.mul_apply, Ht.mul]
  --> ⊢ ↑h.d * ↑k.d * (x * y) = ↑a * ↑u - ↑(Ctx.e K) * ↑b * ↑v + (↑a * ↑v + ↑b * ↑u) * Ctx.j
  · linear_combination congr($h2 * $g2) + b*v*C.hj
  --> p : ℕ;  hp : Ctx.ok K p
  --> ⊢ ↑h.d * ↑k.d * (n p * m p) = ↑a * ↑u - ↑(Ctx.e K) * ↑b * ↑v + (↑a * ↑v + ↑b * ↑u) * ↑(Ctx.J K p)
  · linear_combination congr($(h3 p hp) * $(g3 p hp)) + b*v*C.hJ p hp
lemma nat (H : a ≤ N) : R0 (.nat N) (a:K) a := ⟨by simpa [Ht.nat], a, 0, by simp [Ht.nat]⟩
end R0
variable [T : Th K] [Ln]
def rnd (d : Chance.Draw) (i : Nat) := Chance.randint (Chance.part d (i+1)) 0 1048576
irreducible_def NG : Nat := 1048576
/-- `n` computes `x` modulo the prime, with random values for the generators if `g`. -/
def Rl (g : Bool) (h : Ht) (x : K) (n : Om K → Nat) := ∃ (X : Nat → K) (M : Nat → ∀ p, ZMod p), (∀ i, R0 h (X i) (M i)) ∧
  x = (Σ' i < cond g NG 1, X i * cond g (T.θ i) 1) ∧ ∀ w, n w = Σ' i < cond g NG 1, M i w.p * cond g (rnd w.d i : ZMod w.p) 1
namespace Rl
variable {n m : Om K → Nat}
lemma of {M} (H : R0 h x M) (e : ∀ w, n w = M w.p) : Rl false h x n := ⟨_, _, fun _ => H, by simpa⟩
lemma congr (H : Rl g h x n) (e : x = y) (f : ∀ w, (m w : ZMod w.p) = n w) : Rl g h y m := by simpa only [Rl, f, e] using H
lemma mono (H : Rl g h x n) (d : h.d ∣ k.d) (b : h.b ≤ k.b) : Rl g k x n :=
  let ⟨X, M, a, c⟩ := H; ⟨X, M, fun i => (a i).mono d b, c⟩
lemma zero : Rl g h (0:K) fun _ => 0 := ⟨0, 0, fun _ => .zero, by simp⟩
lemma add (H : Rl g h x n) (G : Rl g k y m) : Rl g (h.add k) (x+y) fun w => n w + m w := by
  obtain ⟨X, M, a, b, c⟩ := H
  --> X : ℕ → K;  M : ℕ → (p : ℕ) → ZMod p;  a : ∀ (i : ℕ), R0 h (X i) (M i)
  --> b : x = ∑ i ∈ range (bif g then NG else 1), X i * bif g then Th.θ i else 1
  --> c : ∀ (w : Om K), ↑(n w) = ∑ i ∈ range (bif g then NG else 1), M i w.p * bif g then ↑(rnd w.d i) else 1
  obtain ⟨Y, N, d, e, f⟩ := G
  --> Y : ℕ → K;  N : ℕ → (p : ℕ) → ZMod p;  d : ∀ (i : ℕ), R0 k (Y i) (N i)
  --> e : y = ∑ i ∈ range (bif g then NG else 1), Y i * bif g then Th.θ i else 1
  --> f : ∀ (w : Om K), ↑(m w) = ∑ i ∈ range (bif g then NG else 1), N i w.p * bif g then ↑(rnd w.d i) else 1
  exact ⟨_, _, fun i => (a i).add (d i), by simp [b, c, e, f, add_mul, sum_add_distrib]⟩
lemma mul (H : Rl false h x n) (G : Rl g k y m) : Rl g (h.mul k) (x*y) fun w => n w * m w := by
  obtain ⟨X, M, a, b, c⟩ := H
  --> X : ℕ → K;  M : ℕ → (p : ℕ) → ZMod p;  a : ∀ (i : ℕ), R0 h (X i) (M i)
  --> b : x = ∑ i ∈ range (bif false then NG else 1), X i * bif false then Th.θ i else 1
  --> c : ∀ (w : Om K), ↑(n w) = ∑ i ∈ range (bif false then NG else 1), M i w.p * bif false then ↑(rnd w.d i) else 1
  obtain ⟨Y, N, d, e, f⟩ := G
  --> Y : ℕ → K;  N : ℕ → (p : ℕ) → ZMod p;  d : ∀ (i : ℕ), R0 k (Y i) (N i)
  --> e : y = ∑ i ∈ range (bif g then NG else 1), Y i * bif g then Th.θ i else 1
  --> f : ∀ (w : Om K), ↑(m w) = ∑ i ∈ range (bif g then NG else 1), N i w.p * bif g then ↑(rnd w.d i) else 1
  exact ⟨_, _, fun i => (a 0).mul (d i), by simp [b, c, e, f, mul_sum, mul_assoc]⟩
lemma mul' (G : Rl g k y m) (H : Rl false h x n) : Rl g (k.mul h) (y*x) fun w => m w * n w := by
  simpa only [Ht.mul, mul_comm] using H.mul G
lemma mod (H : Rl g h x n) : Rl g h x fun w => n w % w.p := H.congr rfl (by simp)
lemma nat (H : a ≤ N) : Rl false (.nat N) (a:K) fun _ => a := of (.nat H) (by simp)
lemma one : Rl false (.nat 1) (1:K) fun _ => 1 := by simpa using nat (K := K) (le_refl 1)
lemma num (a : Nat) [a.AtLeastTwo] : Rl false (.nat (OfNat.ofNat a)) (OfNat.ofNat a : K) fun _ => OfNat.ofNat a := nat le_rfl
lemma neg (H : Rl g h x n) : Rl g h (-x) fun w => (w.p - 1) * n w := by
  have : Rl false (.nat 1) (-1:K) (·.p - 1) := of (M := -1) ⟨by simp [Ht.nat], -1, 0, by simp [Ht.nat]⟩ fun w => by simp [Nat.cast_pred (C.pr _ w.h).1.pos]
  simpa [Ht.mul, Ht.nat] using this.mul H
lemma sub (H : Rl g h x n) (G : Rl g k y m) : Rl g (h.add k) (x-y) fun w => n w + (w.p - 1) * m w := sub_eq_add_neg x y ▸ H.add G.neg
lemma ite {c} [Decidable c] (H : Rl g h x n) (G : Rl g k y m) : Rl g (h.add k) (if c then x else y) fun w => if c then n w else m w := by
  split_ifs
  --> h✝ : c  ⊢ Rl g (h.add k) x fun w => n w
  · simpa using H.add zero
  --> h✝ : ¬c  ⊢ Rl g (h.add k) y fun w => m w
  · simpa using zero.add G
lemma sum {x : Nat → K} {n : Nat → Om K → Nat} (b : a ≤ N) (H : ∀ i, i ≤ N - 1 → Rl g h (x i) (n i)) : Rl g (h.mul (.nat N)) (Σ' i < a, x i) fun w => Σ' i < a, n i w := by
  refine mono (h := ⟨h.d, h.b*a⟩) ?_ (Dvd.intro _ rfl) (Nat.mul_le_mul_left _ b)
  --> ⊢ Rl g { d := h.d, b := h.b * a } (∑ i ∈ range a, x i) fun w => ∑ i ∈ range a, n i w
  induction' a with a ih
  --> b : 0 ≤ N  ⊢ Rl g { d := h.d, b := h.b * 0 } (∑ i ∈ range 0, x i) fun w => ∑ i ∈ range 0, n i w
  · exact zero
  --> ih : a ≤ N → Rl g { d := h.d, b := h.b * a } (∑ i ∈ range a, x i) fun w => ∑ i ∈ range a, n i w
  --> b : a + 1 ≤ N
  --> ⊢ Rl g { d := h.d, b := h.b * (a + 1) } (∑ i ∈ range (a + 1), x i) fun w => ∑ i ∈ range (a + 1), n i w
  · simpa [sum_range_succ, Ht.add, mul_add] using (ih (by omega)).add (H a (by omega))
lemma npow (H : Rl false h x n) (b : a ≤ N) : Rl false (h.pow N) (x^a) fun w => n w ^ a := by
  refine mono (h := ⟨h.d^a, h.b^a⟩) ?_ (pow_dvd_pow _ b) (pow_le_pow (by omega) (by omega) b)
  --> ⊢ Rl false { d := h.d ^ a, b := h.b ^ a } (x ^ a) fun w => n w ^ a
  induction' a with a ih
  --> b : 0 ≤ N  ⊢ Rl false { d := h.d ^ 0, b := h.b ^ 0 } (x ^ 0) fun w => n w ^ 0
  · simp only [pow_zero]; /-> ⊢ Rl false { d := 1, b := 1 } 1 fun w => 1 -/ exact one
  --> ih : a ≤ N → Rl false { d := h.d ^ a, b := h.b ^ a } (x ^ a) fun w => n w ^ a;  b : a + 1 ≤ N
  --> ⊢ Rl false { d := h.d ^ (a + 1), b := h.b ^ (a + 1) } (x ^ (a + 1)) fun w => n w ^ (a + 1)
  · simp only [pow_succ]; /-> ⊢ Rl false { d := h.d ^ a * h.d, b := h.b ^ a * h.b } (x ^ a * x) fun w => n w ^ a * n w -/ exact (ih (by omega)).mul H
lemma gen (b : a ≤ N) (c : N < 1048576 := by decide) : Rl true (.nat 1) (T.θ a) fun w => rnd w.d a := by
  have : a < NG := by rw [NG_def]; /-> ⊢ a < 1048576 -/ omega
  exact ⟨_, _, fun i => .nat (a := if i = a then 1 else 0) (by grind), by simp [this]⟩
lemma inv0 (b : a ∣ N) (c : ∀ p, C.ok p → ¬p ∣ a) (e : ∀ w, (n w : ZMod w.p) = (a : ZMod w.p)⁻¹) : Rl false (.inv N) (a:K)⁻¹ n := by
  by_cases h : a = 0
  --> h : a = 0
  · exact zero.congr (by simp [h]) (by simpa [h] using e)
  --> h : ¬a = 0
  obtain ⟨u, rfl⟩ := b
  --> u : ℕ  ⊢ Rl false (Ht.inv (a * u)) (↑a)⁻¹ n
  refine of (M := fun p => (a : ZMod p)⁻¹) ⟨by simp [Ht.inv, Nat.cast_inv_le_one], u, 0, by (simp [Ht.inv] <;> field_simp), fun p hp => ?_⟩ e
  --> p : ℕ;  hp : Ctx.ok K p  ⊢ ↑(Ht.inv (a * u)).d * (fun p => (↑a)⁻¹) p = ↑↑u + ↑0 * ↑(Ctx.J K p)
  have := Fact.mk (C.pr p hp).1
  --> this : Fact (Nat.Prime p)
  have := mt (ZMod.natCast_eq_zero_iff ..).1 (c p hp)
  --> this : ¬↑a = 0
  (simp [Ht.inv] <;> grind)
end Rl
namespace Ub
variable {a b A B : Nat}
lemma mod (n) (h : 0 < n := by decide) : a % n ≤ n - 1 := Nat.le_pred_of_lt (Nat.mod_lt _ h)
lemma sub (h : a ≤ A) : a - b ≤ A := by omega
lemma min (h : b ≤ A) : min a b ≤ A := by omega
lemma ite {c} [Decidable c] (h : a ≤ A) (g : b ≤ B) : (if c then a else b) ≤ max A B := by grind
end Ub

end
end

section -- C.Prim


open Numerics Finset
noncomputable section
lemma pw_eq (p x k : Nat) : (pw p x k : ZMod p) = x ^ k := by
  induction' k using Nat.strong_induction_on with k ih generalizing x
  --> ih : ∀ m < k, ∀ (x : ℕ), ↑(pw p x m) = ↑x ^ m
  rw [pw]
  --> ⊢ ↑(if k = 0 then 1 else (pw p (x * x % p) (k / 2) * if k % 2 = 1 then x else 1) % p) = ↑x ^ k
  split
  --> h✝ : k = 0  ⊢ ↑1 = ↑x ^ k
  · simp_all
  --> h✝ : ¬k = 0  ⊢ ↑((pw p (x * x % p) (k / 2) * if k % 2 = 1 then x else 1) % p) = ↑x ^ k
  conv_rhs => rw [← Nat.div_add_mod k 2, pow_add, pow_mul]
  --> ⊢ ↑((pw p (x * x % p) (k / 2) * if k % 2 = 1 then x else 1) % p) = (↑x ^ 2) ^ (k / 2) * ↑x ^ (k % 2)
  rcases k.mod_two_eq_zero_or_one with h | h <;> simp [ih (k/2) (by omega), h, sq]
lemma isprime_eq (h : isprime e p = 1) : (p.Prime ∧ 2^24 < p ∧ p < 528000000) ∧ p ∣ e * rooti p * rooti p + e := by
  simp only [isprime, divs, ite_eq_left_iff, zero_ne_one, imp_false, not_not, sum_eq_zero_iff, ite_eq_right_iff, one_ne_zero, mem_range] at h
  --> h : 16777216 < p ∧ p < 528000000 ∧ (∀ i < 64, ¬p % (i + 2) = 0) ∧ pw p 2 (p - 1) = 1 ∧ (e * rooti p * rooti p + e) % p = 0 ∧ ∀ i < 22979, ¬p % (i + 2) = 0
  refine ⟨⟨Nat.prime_def_le_sqrt.2 ⟨by omega, fun m a b c => ?_⟩, h.1, h.2.1⟩, Nat.dvd_of_mod_eq_zero (by tauto)⟩
  --> m : ℕ;  a : 2 ≤ m;  b : m ≤ p.sqrt;  c : m ∣ p  ⊢ False
  obtain ⟨m, rfl⟩ := Nat.exists_eq_add_of_le' a
  --> a : 2 ≤ m + 2;  b : m + 2 ≤ p.sqrt;  c : m + 2 ∣ p
  exact h.2.2.2.2.2 m (by nlinarith [Nat.le_sqrt.1 b]) (Nat.mod_eq_zero_of_dvd c)
instance : Ctx Real := ⟨(isprime 0 · = 1), fun _ h => (isprime_eq h).1, 0, 0, 0, by simp, by simp, fun a b h =>
  ⟨a.natAbs, by simpa using h, by simp, by simp [ZMod.intCast_zmod_eq_zero_iff_dvd, Int.natCast_dvd]⟩⟩
lemma rooti_sq (p) (h : isprime 1 p = 1) : (rooti p * rooti p : ZMod p) = -1 := by
  simpa [← ZMod.natCast_eq_zero_iff, add_eq_zero_iff_eq_neg] using (isprime_eq h).2
instance : Ctx Complex := ⟨(isprime 1 · = 1), fun _ h => (isprime_eq h).1, 1, .I, rooti, by simp, by simpa using rooti_sq, fun a b h => by
  --> ⊢ ∃ m, 0 < m ∧ ↑m ≤ ‖↑a + ↑b * Complex.I‖ ^ (1 + 1) ∧ ∀ (p : ℕ), isprime 1 p = 1 → ↑a + ↑b * ↑(rooti p) = 0 → p ∣ m
  obtain ⟨m, e⟩ := Int.eq_ofNat_of_zero_le (a := a^2+b^2) (by positivity)
  --> m : ℕ;  e : a ^ 2 + b ^ 2 = ↑m
  have : m = ‖a + b * Complex.I‖ ^ 2 := by rw [Complex.sq_norm]; simp [Complex.normSq_apply]; norm_cast; /-> ⊢ ↑m = a * a + b * b -/ linarith
  refine ⟨m, by rify [this]; positivity, this.le, fun p hp g => (ZMod.natCast_eq_zero_iff ..).1 ?_⟩
  --> p : ℕ;  hp : isprime 1 p = 1;  g : ↑a + ↑b * ↑(rooti p) = 0  ⊢ ↑m = 0
  have := congrArg (Int.cast (R := ZMod p)) e
  --> this : ↑(a ^ 2 + b ^ 2) = ↑↑m
  push_cast at this
  --> this : ↑a ^ 2 + ↑b ^ 2 = ↑m
  linear_combination (a - b * rooti p) * g - this + b^2 * rooti_sq p hp⟩
def sv (v : Nat) : Int := if v % 2 = 0 then (v/2 : Nat) else -(v/2 : Nat)
lemma sval_eq : sval v = sv v := by simp only [sval, sv]; /-> ⊢ (if v % 2 = 0 then ↑(v / 2) else -↑(v / 2)) = ↑(if v % 2 = 0 then ↑(v / 2) else -↑(v / 2)) -/ split <;> norm_cast
def Ht.sgn := Ht.nat
def Ht.fact (n : Nat) := nat n.factorial
def Ht.ifact (n : Nat) := inv n.factorial
lemma mfact_eq (p n) : (mfact p n : ZMod p) = n.factorial := by
  induction n <;> rw [mfact] <;> simp [*, Nat.factorial]
variable {K : Type} [RCLike K] [C : Ctx K] [Th K] [L : Ln] {h : Ht} {x : K} {g : Bool} {a N : Nat} {n : Om K → Nat}
lemma minv_eq (w : Om K) : (minv w.p a : ZMod w.p) = (a : ZMod w.p)⁻¹ := by
  have := (C.pr _ w.h).2
  --> this : 2 ^ 24 < w.p ∧ w.p < 528000000
  simp [minv, pw_eq]
  --> ⊢ ↑a ^ (w.p - 2) = (↑a)⁻¹
  by_cases h : (a : ZMod w.p) = 0
  --> h : ↑a = 0
  · (simp [h] <;> omega)
  --> h : ¬↑a = 0
  apply eq_inv_of_mul_eq_one_left
  --> ⊢ ↑a ^ (w.p - 2) * ↑a = 1
  rw [← ZMod.pow_card_sub_one_eq_one h, ← pow_succ]; congr 1; /-> ⊢ w.p - 2 + 1 = w.p - 1 -/ omega
lemma not_dvd_fact (c : N < 1048576) (h : C.ok p) : ¬p ∣ N.factorial := by
  have := C.pr p h
  --> this : Nat.Prime p ∧ 2 ^ 24 < p ∧ p < 528000000
  rw [this.1.dvd_factorial]; /-> ⊢ ¬p ≤ N -/ omega
def ln (x : Nat) := zl L.s x
def pack (w : Om K) (f : Ln → Nat) := f ⟨0⟩ % w.P 0 + 4294967296 * (f ⟨1⟩ % w.P 1)
def zs (n s : Nat) (f : Nat → Nat) (c i z : Nat) := if c+s*i < n then f (c+s*i) + z else 0
def zc (n s f c z) := zs n s f c 0 (zs n s f c 1 (zs n s f c 2 z))
def zc3 (n s f c) := zc n s f c 0
def zc4 (n s f c) := zc n s f c (zs n s f c 3 0)
def zb (w : Om K) (n : Nat) (A B : Nat → Nat) (c : Nat) := pack w fun _ =>
  let e i z := ln (if i < n-c%256 then A (c%256+i) else 0) * ln (if i < n-c%256 then B (c%256+i) else 0) + z
  e 4 (e 3 (e 2 (e 1 (ln (A (c%256+0)) * ln (B (c%256+0)) + 0))))
def zbig (w : Om K) (n a k : Nat) (A : Nat → Nat) (b l : Nat) (B : Nat → Nat) :=
  let f c := pack w fun _ => Σ' j < 7, if j*7+6 < n-c then Σ' i < 7, letI y := ((c+j*7)%256+i); ln (A (min a k + y%256)) * ln (B (min b l + y%256)) else 0
  if n < 246 ∧ a ≤ k ∧ b ≤ l then zc (n/7*7) 49 f 0 (zs (n/7*7) 49 f 0 3 (zs (n/7*7) 49 f 0 4 0)) + pack w fun _ => Σ' i < 6, if n/7*7%256+i < n then letI y := (n/7*7%256+i); ln (A (min a k + y%256)) * ln (B (min b l + y%256)) else 0 else pack w fun _ => Σ' i < n, ln (A (a+i)) * ln (B (b+i))
lemma ln0 : ln 0 = 0 := by simp [ln, zl]
def Pck (w : Om K) (k x v : Nat) := x % 4294967296 ≤ k*528000000 ∧ (ln x : ZMod w.p) = v
lemma Pck.of {w : Om K} {f v} (e : f L = v) : Pck w 1 (pack w f) v := by
  have h s : f ⟨s⟩ % w.P s < 528000000 := let ⟨a, _, b⟩ := C.pr _ (w.H s); (Nat.mod_lt _ a.pos).trans b
  have a := h 0; have b := h 1
  --> a : f { s := 0 } % w.P 0 < 528000000;  b : f { s := 1 } % w.P 1 < 528000000
  use by unfold pack; /-> ⊢ (f { s := 0 } % w.P 0 + 4294967296 * (f { s := 1 } % w.P 1)) % 4294967296 ≤ 1 * 528000000 -/ omega
  --> ⊢ ↑(ln (pack w f)) = ↑v
  rw [← e, ← ZMod.natCast_mod (f L)]; congr 1
  --> ⊢ ln (pack w f) = f L % w.p
  obtain ⟨s⟩ := L; obtain rfl | rfl : s = 0 ∨ s = 1 := by omega
  --> ⊢ ln (pack w f) = f { s := 0 } % w.p
  · show (_ + _) % 4294967296 = f ⟨0⟩ % w.P 0; /-> ⊢ (f { s := 0 } % w.P 0 + 4294967296 * (f { s := 1 } % w.P 1)) % 4294967296 = f { s := 0 } % w.P 0 -/ omega
  --> ⊢ ln (pack w f) = f { s := 1 } % w.p
  · show (_ + _) / 4294967296 = f ⟨1⟩ % w.P 1; /-> ⊢ (f { s := 0 } % w.P 0 + 4294967296 * (f { s := 1 } % w.P 1)) / 4294967296 = f { s := 1 } % w.P 1 -/ omega
lemma Pck.nil {w : Om K} {t : Nat → Nat} (e : a ≤ N) : Pck w 0 0 (∑ j ∈ Ico N a, t j) := by simp [Pck, ln0, e]
lemma Pck.step {w : Om K} {f t : Nat → Nat} {s} (H : ∀ c < a, s ∣ c → Pck w 1 (f c) (Σ' j < s, if j < a-c then t (c+j) else 0)) {k z i}
    (Z : Pck w k z (∑ j ∈ Ico (s*(i+1)) a, t j)) (l : k < 7) : Pck w (k+1) (zs a s f 0 i z) (∑ j ∈ Ico (s*i) a, t j) := by
  rw [zs, zero_add]; rw [mul_add_one] at Z; have := dvd_mul_right s i; generalize s*i = c at *
  --> c : ℕ;  Z : Pck w k z (∑ j ∈ Ico (c + s) a, t j);  this : s ∣ c
  --> ⊢ Pck w (k + 1) (if c < a then f c + z else 0) (∑ j ∈ Ico c a, t j)
  split; swap; /-> h✝ : ¬c < a  ⊢ Pck w (k + 1) 0 (∑ j ∈ Ico c a, t j) -/ simp [Pck, ln0, not_lt.1 ‹_›]
  --> h✝ : c < a  ⊢ Pck w (k + 1) (f c + z) (∑ j ∈ Ico c a, t j)
  obtain ⟨p, q⟩ := H c ‹_› this; obtain ⟨u, v⟩ := Z
  --> p : f c % 4294967296 ≤ 1 * 528000000
  --> q : ↑(ln (f c)) = ↑(∑ j ∈ range s, if j < a - c then t (c + j) else 0)
  --> u : z % 4294967296 ≤ k * 528000000;  v : ↑(ln z) = ↑(∑ j ∈ Ico (c + s) a, t j)
  use by omega
  --> ⊢ ↑(ln (f c + z)) = ↑(∑ j ∈ Ico c a, t j)
  rw [show ln (f c + z) = ln (f c) + ln z by unfold ln zl; split <;> omega, Nat.cast_add, q, v, ← Nat.cast_add, ← sum_filter_add_sum_filter_not (Ico c a) (· < c+s)]; congr 2
  --> ⊢ (∑ j ∈ range s, if j < a - c then t (c + j) else 0) = ∑ x ∈ Ico c a with x < c + s, t x
  · rw [← sum_filter, Ico_filter_lt, sum_Ico_eq_sum_range]; congr 1; ext; simp; /-> ⊢ a✝ < s ∧ a✝ < a - c ↔ a✝ < min a (c + s) - c -/ omega
  --> ⊢ ∑ j ∈ Ico (c + s) a, t j = ∑ x ∈ Ico c a with ¬x < c + s, t x
  · congr 1; ext; /-> ⊢ a✝ ∈ Ico (c + s) a ↔ a✝ ∈ {x ∈ Ico c a | ¬x < c + s} -/ simp
lemma Pck.blk {w : Om K} {A B} (l : a < 256) (c) (m : c < a) (_ : 5 ∣ c) : Pck w 1 (zb w a A B c) (Σ' j < 5, if j < a-c then (fun i => ln (A i) * ln (B i)) (c+j) else 0) := .of <| by
  --> ⊢ (have e := fun i z => ln (if i < a - c % 256 then A (c % 256 + i) else 0) * ln (if i < a - c % 256 then B (c % 256 + i) else 0) + z; e 4 (e 3 (e 2 (e 1 (ln (A (c % 256 + 0)) * ln (B (c % 256 + 0)) + 0))))) = ∑ j ∈ range 5, if j < a - c then (fun i => ln (A i) * ln (B i)) (c + j) else 0
  have (p) [Decidable p] x y : ln (ite p x 0) * ln (ite p y 0) = ite p (ln x * ln y) 0 := by split <;> simp [ln0]
  simp only [this, sum_range_succ, Nat.mod_eq_of_lt (m.trans l), if_pos (Nat.sub_pos_of_lt m)]; ring
namespace Rl
lemma pack {n : Ln → Om K → Nat} (H : Rl g h x fun w => n L w) : Rl g h x fun w => ln (pack w fun L => n L w) := H.congr rfl fun _ => (Pck.of rfl).2
lemma pz : Rl g h (0:K) fun _ => ln 0 := by rw [ln0]; /-> ⊢ Rl g h 0 fun x => 0 -/ exact zero
lemma pite {c k y} {m : Om K → Nat} [Decidable c] (H : Rl g h x fun w => ln (n w)) (G : Rl g k y fun w => ln (m w)) : Rl g (h.add k) (if c then x else y) fun w => ln (if c then n w else m w) := by
  simpa only [apply_ite ln] using H.ite G
section
variable {A B : Om K → Nat → Nat} {y : Nat → K} (b : a ≤ N) (H : ∀ (_ : Ln) i, i ≤ N - 1 → Rl g h (y i) fun w => ln (A w i) * ln (B w i))
lemma big {b k c l} (H : Rl g h x fun w => ln (_root_.pack w fun _ => Σ' i < a, ln (A w (b+i)) * ln (B w (c+i)))) : Rl g h x fun w => ln (zbig w a b k (A w) c l (B w)) := H.congr rfl fun w => by
  --> ⊢ ↑(ln (zbig w a b k (A w) c l (B w))) = ↑(ln (_root_.pack w fun x => ∑ i ∈ range a, ln (A w (b + i)) * ln (B w (c + i))))
  unfold zbig; extract_lets f; split; swap; /-> f : ℕ → ℕ;  h✝ : ¬(a < 246 ∧ b ≤ k ∧ c ≤ l)  ⊢ … = ↑(ln (_root_.pack w fun x => ∑ i ∈ range a, ln (A w (b + i)) * ln (B w (c + i)))) -/ rfl
  --> f : ℕ → ℕ;  h✝ : a < 246 ∧ b ≤ k ∧ c ≤ l
  --> ⊢ ↑(ln (zc (a / 7 * 7) 49 f 0 (zs (a / 7 * 7) 49 f 0 3 (zs (a / 7 * 7) 49 f 0 4 0)) + _root_.pack w fun x => ∑ i ∈ range 6, if a / 7 * 7 % 256 + i < a then ln (A w (min b k + (a / 7 * 7 % 256 + i) % 256)) * ln (B w (min c l + (a / 7 * 7 % 256 + i) % 256)) else 0)) = …
  rename_i p
  --> p : a < 246 ∧ b ≤ k ∧ c ≤ l
  have s {k z i} := Pck.step (w := w) (a := a/7*7) (f := f) (s := 49) (k := k) (z := z) (i := i) (t := fun i => ln (A w (b+i)) * ln (B w (c+i))) fun d m _ => .of <| by
    --> p : a < 246 ∧ b ≤ k✝ ∧ c ≤ l;  z i d : ℕ;  m : d < a / 7 * 7;  x✝ : 49 ∣ d
    --> ⊢ (∑ j ∈ range 7, if j * 7 + 6 < a - d then ∑ i ∈ range 7, ln (A w (min b k✝ + ((d + j * 7) % 256 + i) % 256)) * ln (B w (min c l + ((d + j * 7) % 256 + i) % 256)) else 0) = ∑ j ∈ range 49, if j < a / 7 * 7 - d then ln (A w (b + (d + j))) * ln (B w (c + (d + j))) else 0
    rw [show ∀ F : Nat → Nat, (range 49).sum F = Σ' j < 7, Σ' i < 7, F (j*7+i) by simp only [sum_range_succ]; intro; ring]
    --> ⊢ … = ∑ j ∈ range 7, ∑ i ∈ range 7, if j * 7 + i < a / 7 * 7 - d then ln (A w (b + (d + (j * 7 + i)))) * ln (B w (c + (d + (j * 7 + i)))) else 0
    sc j u; split; swap; /-> j : ℕ;  u : j < 7;  h✝ : ¬j * 7 + 6 < a - d  ⊢ 0 = ∑ i ∈ range 7, if j * 7 + i < a / 7 * 7 - d then ln (A w (b + (d + (j * 7 + i)))) * ln (B w (c + (d + (j * 7 + i)))) else 0 -/ exact (sum_eq_zero fun _ _ => if_neg (by omega)).symm
    --> j : ℕ;  u : j < 7;  h✝ : j * 7 + 6 < a - d
    --> ⊢ ∑ i ∈ range 7, ln (A w (min b k✝ + ((d + j * 7) % 256 + i) % 256)) * ln (B w (min c l + ((d + j * 7) % 256 + i) % 256)) = ∑ i ∈ range 7, if j * 7 + i < a / 7 * 7 - d then ln (A w (b + (d + (j * 7 + i)))) * ln (B w (c + (d + (j * 7 + i)))) else 0
    sc i v; rw [Nat.mod_eq_of_lt (a := d+j*7) (by omega)]
    --> v : i < 7
    --> ⊢ ln (A w (min b k✝ + (d + j * 7 + i) % 256)) * ln (B w (min c l + (d + j * 7 + i) % 256)) = …
    rw [if_pos (by omega), Nat.mod_eq_of_lt (by omega), min_eq_left p.2.1, min_eq_left p.2.2, add_assoc]
  --> s : ∀ {k z i : ℕ}, Pck w k z (∑ j ∈ Ico (49 * (i + 1)) (a / 7 * 7), ln (A w (b + j)) * ln (B w (c + j))) → k < 7 → Pck w (k + 1) (zs (a / 7 * 7) 49 f 0 i z) (∑ j ∈ Ico (49 * i) (a / 7 * 7), ln (A w (b + j)) * ln (B w (c + j)))
  have add {x y u v} (p : Pck w 5 x u) (q : Pck w 1 y v) : (ln (x+y) : ZMod w.p) = (u+v : Nat) := by
    rw [show ln (x+y) = ln x + ln y by have := p.1; have := q.1; unfold ln zl; split <;> omega]; /-> ⊢ ↑(ln x + ln y) = ↑(u + v) -/ simp [p.2, q.2]
  refine (add (s (s (s (s (s (.nil (by omega)) ?_) ?_) ?_) ?_) ?_) (.of rfl)).trans (Pck.of ?_).2.symm <;> try decide
  --> ⊢ … = ∑ j ∈ Ico (49 * 0) (a / 7 * 7), ln (A w (b + j)) * ln (B w (c + j)) + ∑ i ∈ range 6, if a / 7 * 7 % 256 + i < a then ln (A w (min b k + (a / 7 * 7 % 256 + i) % 256)) * ln (B w (min c l + (a / 7 * 7 % 256 + i) % 256)) else 0
  rw [← sum_filter, mul_zero, ← range_eq_Ico, ← sum_range_add_sum_Ico _ (by omega : a/7*7 ≤ a), sum_Ico_eq_sum_range, Nat.mod_eq_of_lt (by omega : a/7*7 < 256)]
  --> ⊢ ∑ k ∈ range (a / 7 * 7), ln (A w (b + k)) * ln (B w (c + k)) + ∑ k ∈ range (a - a / 7 * 7), ln (A w (b + (a / 7 * 7 + k))) * ln (B w (c + (a / 7 * 7 + k))) = ∑ j ∈ range (a / 7 * 7), ln (A w (b + j)) * ln (B w (c + j)) + ∑ a_1 ∈ range 6 with a / 7 * 7 + a_1 < a, ln (A w (min b k + (a / 7 * 7 + a_1) % 256)) * ln (B w (min c l + (a / 7 * 7 + a_1) % 256))
  refine congrArg _ (sum_congr (by ext; simp; omega) fun i m => ?_)
  --> i : ℕ;  m : i ∈ {a_1 ∈ range 6 | a / 7 * 7 + a_1 < a}
  --> ⊢ ln (A w (b + (a / 7 * 7 + i))) * ln (B w (c + (a / 7 * 7 + i))) = ln (A w (min b k + (a / 7 * 7 + i) % 256)) * ln (B w (min c l + (a / 7 * 7 + i) % 256))
  simp at m; /-> m : i < 6 ∧ a / 7 * 7 + i < a -/ rw [Nat.mod_eq_of_lt (by omega), min_eq_left p.2.1, min_eq_left p.2.2]
include b H
lemma c3 (l : N < 16 := by decide) : Rl g (h.mul (.nat N)) (Σ' i < a, y i) fun w => ln (zc3 a 5 (zb w a (A w) (B w)) 0) := (sum b (H L)).congr rfl fun w => by
  --> ⊢ ↑(ln (zc3 a 5 (zb w a (A w) (B w)) 0)) = ↑(∑ i ∈ range a, ln (A w i) * ln (B w i))
  have s {k z i} := Pck.step (w := w) (a := a) (k := k) (z := z) (i := i) (t := fun i => ln (A w i) * ln (B w i)) (Pck.blk (by omega))
  --> s : ∀ {k z i : ℕ}, Pck w k z (∑ j ∈ Ico (5 * (i + 1)) a, ln (A w j) * ln (B w j)) → k < 7 → Pck w (k + 1) (zs a 5 (zb w a (A w) (B w)) 0 i z) (∑ j ∈ Ico (5 * i) a, ln (A w j) * ln (B w j))
  refine (s (s (s (.nil (by omega)) ?_) ?_) ?_).2.trans ?_ <;> simp
lemma c4 (l : N < 21 := by decide) : Rl g (h.mul (.nat N)) (Σ' i < a, y i) fun w => ln (zc4 a 5 (zb w a (A w) (B w)) 0) := …  -- left out, as it's much like another proof
end
lemma pow (H : Rl false h x n) (b : a ≤ N) : Rl false (h.pow N) (x^a) fun w => pw w.p (n w) a := (H.npow b).congr rfl (by simp [pw_eq])
lemma inv (b : a ≤ N) (c : N < 1048576 := by decide) : Rl false (.ifact N) (a:K)⁻¹ fun w => minv w.p a := by
  rcases a.eq_zero_or_pos with rfl | h
  --> b : 0 ≤ N  ⊢ Rl false (Ht.ifact N) (↑0)⁻¹ fun w => minv w.p 0
  · exact zero.congr (by simp) (by simp [minv_eq])
  --> h : a > 0
  have := Nat.dvd_factorial h b
  --> this : a ∣ N.factorial
  exact inv0 this (fun p h d => not_dvd_fact c h (d.trans this)) minv_eq
lemma cinv (a : Nat) [a.AtLeastTwo] (c : Nat.factorial 101 % a = 0 := by decide +kernel) : Rl false (.inv (OfNat.ofNat a)) (OfNat.ofNat a:K)⁻¹ fun w => minv w.p (OfNat.ofNat a) :=
  inv0 dvd_rfl (fun p h d => not_dvd_fact (by omega) h (d.trans (Nat.dvd_of_mod_eq_zero c))) minv_eq
lemma fact (b : a ≤ N) : Rl false (.fact N) (a.factorial:K) fun w => mfact w.p a := (nat (Nat.factorial_le b)).congr rfl (by simp [mfact_eq])
lemma ifact (b : a ≤ N) (c : N < 1048576 := by decide) : Rl false (.ifact N) (a.factorial:K)⁻¹ fun w => mifact w.p a :=
  inv0 (Nat.factorial_dvd_factorial b) (fun p => not_dvd_fact (by omega)) (by simp [mifact, minv_eq, mfact_eq])
lemma sgn (b : a ≤ N) : Rl false (.sgn N) (sv a:K) fun w => msgn w.p a := by
  have := (nat (K := K) (show a/2 ≤ N by omega)).mod
  --> this : Rl false (Ht.nat N) ↑(a / 2) fun w => a / 2 % w.p
  unfold sv msgn
  --> ⊢ Rl false (Ht.sgn N) ↑(if a % 2 = 0 then ↑(a / 2) else -↑(a / 2)) fun w => if a % 2 = 0 then a / 2 % w.p else (w.p - 1) * (a / 2 % w.p) % w.p
  split <;> simp only [Int.cast_neg, Int.cast_natCast]
  --> h✝ : a % 2 = 0  ⊢ Rl false (Ht.sgn N) ↑(a / 2) fun w => a / 2 % w.p
  exacts [this, this.neg.mod]
lemma I [Th Complex] : Rl false (.nat 1) Complex.I fun w => rooti w.p := of (M := (rooti ·)) ⟨by simp [Ht.nat], 0, 1, by simp [Ht.nat, Ctx.j, Ctx.J]⟩ (by simp)
lemma tab {d : Nat → Nat} {F : (Nat → K) → Nat → K} {G : Om K → (Nat → Nat) → Nat → Nat} {H : Ht → Ht} (b : ∀ i, d i ≤ N)
    (s : ∀ (_ : Ln) h f (n : Om K → Nat → Nat), (∀ [Ln] i, Rl g h (f i) fun w => ln (n w i)) → ∀ i, Rl g (H h) (F f i) fun w => ln (G w (n w) i)) (i) :
    Rl g (.iter H (N+1)) (rtab d F i) fun w => ln (rtab d (G w) i) := by
  suffices ∀ N (_ : Ln) i, d i < N → Rl g (.iter H N) (rtab d F i) fun w => ln (rtab d (G w) i) from this _ _ _ (by grind)
  --> ⊢ ∀ (N : ℕ) (x : Ln) (i : ℕ), d i < N → Rl g (Ht.iter H N) (rtab d F i) fun w => ln (rtab d (G w) i)
  intro N
  --> b : ∀ (i : ℕ), d i ≤ N✝
  --> ⊢ ∀ (x : Ln) (i : ℕ), d i < N → Rl g (Ht.iter H N) (rtab d F i) fun w => ln (rtab d (G w) i)
  induction' N with N ih
  --> b : ∀ (i : ℕ), d i ≤ N
  --> ⊢ ∀ (x : Ln) (i : ℕ), d i < 0 → Rl g (Ht.iter H 0) (rtab d F i) fun w => ln (rtab d (G w) i)
  · simp
  --> ih : ∀ (x : Ln) (i : ℕ), d i < N → Rl g (Ht.iter H N) (rtab d F i) fun w => ln (rtab d (G w) i)
  --> ⊢ ∀ (x : Ln) (i : ℕ), d i < N + 1 → Rl g (Ht.iter H (N + 1)) (rtab d F i) fun w => ln (rtab d (G w) i)
  intro L i hi
  --> hi : d i < N + 1
  rw [Ht.iter_succ]
  --> ⊢ Rl g (H (Ht.iter H N)) (rtab d F i) fun w => ln (rtab d (G w) i)
  unfold rtab
  --> ⊢ Rl g (H (Ht.iter H N)) (F (fun j => if j < i ∧ d j < d i then rtab d F j else 0) i) fun w => ln (G w (fun j => if j < i ∧ d j < d i then rtab d (G w) j else 0) i)
  refine s _ _ _ _ (@fun _ j => ?_) i
  --> j : ℕ
  --> ⊢ Rl g (Ht.iter H N) (if j < i ∧ d j < d i then rtab d F j else 0) fun w => ln (if j < i ∧ d j < d i then rtab d (G w) j else 0)
  split
  --> h✝ : j < i ∧ d j < d i  ⊢ Rl g (Ht.iter H N) (rtab d F j) fun w => ln (rtab d (G w) j)
  exacts [ih _ _ (by omega), pz]
end Rl

end
end

section -- C.Ker


open Numerics Finset
noncomputable section
variable [Th Real]
macro "Σr " x:ident " < " n:term ", " z:term ", " y:ident ", " b:term : term => `(@Nat.rec (fun _ => Nat) $z (fun $x $y => $b) $n)
def zker (n : Nat) (X : Nat → Nat → Nat) (w : Om Real) (R : Nat → Nat) (Q M : Nat → Nat → Nat) := pack w fun _ => Σr a < n, 0, z, Σr j < n-a, z, z,
  (Σr l < n, 0, t, (if l < n-a-j then (Σr b < n, 0, y, Σr i < n-b-l, y, y, zl 0 (ln (Q (roff (16*b+i)+l) l)) * zl 0 (ln (M (X a j+b) (j+i))) + y) % w.p * (Σr _i < n-a-j-l, zZ, _y, ln (R (roff (16*a+j)+l))) else 0) + t) % w.p + z
lemma Rl.ker [Ln] {n X h} {x : Real} {R : Om Real → Nat → Nat} {Q M : Om Real → Nat → Nat → Nat} (H : Rl true h x fun w => ln (_root_.pack w fun _ => Σ' a < n, Σ' j < n-a, Σ' l < n-a-j, (Σ' b < n, (Σ' i < n-b-l, ln (Q w (roff (16*b+i)+l) l) * ln (M w (X a j+b) (j+i))) % w.p) * ln (R w (roff (16*a+j)+l)) % w.p))
    (q : ∀ w a b, ∃ f, Q w a b = _root_.pack w f := by with_unfolding_all exact fun _ _ _ => ⟨_, rfl⟩) (m : ∀ w a b, ∃ f, M w a b = _root_.pack w f := by with_unfolding_all exact fun _ _ _ => ⟨_, rfl⟩) : Rl true h x fun w => ln (zker n X w (R w) (Q w) (M w)) := H.congr rfl fun w => by
  --> ⊢ ↑(ln (zker n X w (R w) (Q w) (M w))) = ↑(ln (_root_.pack w fun x => ∑ a ∈ range n, ∑ j ∈ range (n - a), ∑ l ∈ range (n - a - j), (∑ b ∈ range n, (∑ i ∈ range (n - b - l), ln (Q w (roff (16 * b + i) + l) l) * ln (M w (X a j + b) (j + i))) % w.p) * ln (R w (roff (16 * a + j) + l)) % w.p))
  have r n z (f : Nat → Nat) : (Σr i < n, z, y, f i + y) = (Σ' i < n, f i) + z := by induction n <;> simp [sum_range_succ_comm, add_assoc, *]
  have z {x} : (∃ f, x = _root_.pack w f) → zl 0 (ln x) = ln x := by
    rintro ⟨f, rfl⟩
    --> x : ℝ;  H : Rl true h x …;  f : Ln → ℕ  ⊢ zl 0 (ln (_root_.pack w f)) = ln (_root_.pack w f)
    have h s : f ⟨s⟩ % w.P s < 528000000 := let ⟨a, _, b⟩ := Ctx.pr _ (w.H s); (Nat.mod_lt _ a.pos).trans b
    have := h 0; have := h 1
    --> this✝ : f { s := 0 } % w.P 0 < 528000000;  this : f { s := 1 } % w.P 1 < 528000000
    rw [zl, if_pos rfl]; unfold ln zl _root_.pack; /-> ⊢ (if ↑Ln.s = 0 then (f { s := 0 } % w.P 0 + 4294967296 * (f { s := 1 } % w.P 1)) % 4294967296 else (f { s := 0 } % w.P 0 + 4294967296 * (f { s := 1 } % w.P 1)) / 4294967296) % 4294967296 = if ↑Ln.s = 0 then (f { s := 0 } % w.P 0 + 4294967296 * (f { s := 1 } % w.P 1)) % 4294967296 else (f { s := 0 } % w.P 0 + 4294967296 * (f { s := 1 } % w.P 1)) / 4294967296 -/ split <;> omega
  rw [zker, (Pck.of rfl).2, (Pck.of rfl).2]
  --> ⊢ ↑(Nat.rec 0 (fun a z => Nat.rec z (fun j z => Nat.rec 0 (fun l t => (if l < n - a - j then Nat.rec 0 (fun b y => Nat.rec y (fun i y => zl 0 (ln (Q w (roff (16 * b + i) + l) l)) * zl 0 (ln (M w (X a j + b) (j + i))) + y) (n - b - l)) n % w.p * Nat.rec zZ (fun _i _y => ln (R w (roff (16 * a + j) + l))) (n - a - j - l) else 0) + t) n % w.p + z) (n - a)) n) = ↑(∑ a ∈ range n, …)
  have e a j : {l ∈ range n | l < n-a-j} = range (n-a-j) := by ext; simp; /-> ⊢ a✝ < n - a - j → a✝ < n -/ omega
  simp only [r, z (q ..), z (m ..), ← sum_filter, e]; simp
  sc a _a; sc j _j; sc l p; /-> a : ℕ;  _a : a < n;  j : ℕ;  _j : j < n - a;  l : ℕ;  p : l < n - a - j  ⊢ (∑ x ∈ range n, ∑ x_1 ∈ range (n - x - l), ↑(ln (Q w (roff (16 * x + x_1) + l) l)) * ↑(ln (M w (X a j + x) (j + x_1)))) * ↑(Nat.rec zZ … (n - a - j - l)) = (∑ x ∈ range n, ∑ x_1 ∈ range (n - x - l), ↑(ln (Q w (roff (16 * x + x_1) + l) l)) * ↑(ln (M w (X a j + x) (j + x_1)))) * ↑(ln (R w (roff (16 * a + j) + l))) -/ rw [show n-a-j-l = n-a-j-l-1+1 by omega]

end
end

section -- N.rpF



open Numerics
noncomputable section
namespace RP
variable [Th Real]
def Re.P2 (e_295 : Nat) := (if ((256:Nat) ≤ e_295) then ((2:Real) ^ (e_295 % (256:Nat))) else ((2:Real)⁻¹ ^ ((256:Nat) - e_295)))
def Cl.P2 (w : Om Real) (e_295 : Nat) := (pack w fun _ => (if ((256:Nat) ≤ e_295) then (pw w.p (2:Nat) (e_295 % (256:Nat))) else (pw w.p (minv w.p 2) ((256:Nat) - e_295))))
def Ht.P2 : Ht := (Ht.add (Ht.pow (Ht.nat 2) (256-1)) (Ht.pow (Ht.inv 2) 256))
lemma Ok.P2 [Ln] (e_295 : Nat) : Rl false Ht.P2 (Re.P2 e_295) fun w => ln (Cl.P2 w e_295) := by
  delta Cl.P2 Ht.P2; conv => arg 3; fun; delta Re.P2
  --> ⊢ Rl false (((Ht.nat 2).pow (256 - 1)).add ((Ht.inv 2).pow 256)) (if 256 ≤ e_295 then 2 ^ (e_295 % 256) else 2⁻¹ ^ (256 - e_295)) fun w => ln (pack w fun x => if 256 ≤ e_295 then pw w.p 2 (e_295 % 256) else pw w.p (minv w.p 2) (256 - e_295))
  beta_reduce; with_reducible exact (Rl.pack (Rl.ite (Rl.pow (Rl.num 2) (Ub.mod 256)) (Rl.pow (Rl.cinv 2) (Ub.sub (Nat.le_refl 256)))))
def Re.QW (m_297 : Nat) := ((if ((64:Nat) ≤ ((m_297 / (36:Nat)) % (128:Nat))) then ((2:Real) ^ ((m_297 / (36:Nat)) % (64:Nat))) else ((2:Real)⁻¹ ^ ((64:Nat) - ((m_297 / (36:Nat)) % (128:Nat))))) ^ (m_297 % (36:Nat)))
def Cl.QW (w : Om Real) (m_297 : Nat) := (pack w fun _ => (pw w.p (if ((64:Nat) ≤ ((m_297 / (36:Nat)) % (128:Nat))) then (pw w.p (2:Nat) ((m_297 / (36:Nat)) % (64:Nat))) else (pw w.p (minv w.p 2) ((64:Nat) - ((m_297 / (36:Nat)) % (128:Nat))))) (m_297 % (36:Nat))))
def Ht.QW : Ht := (Ht.pow (Ht.add (Ht.pow (Ht.nat 2) (64-1)) (Ht.pow (Ht.inv 2) 64)) (36-1))
lemma Ok.QW [Ln] (m_297 : Nat) : Rl false Ht.QW (Re.QW m_297) fun w => ln (Cl.QW w m_297) := by
  delta Cl.QW Ht.QW; conv => arg 3; fun; delta Re.QW
  --> ⊢ Rl false ((((Ht.nat 2).pow (64 - 1)).add ((Ht.inv 2).pow 64)).pow (36 - 1)) ((if 64 ≤ m_297 / 36 % 128 then 2 ^ (m_297 / 36 % 64) else 2⁻¹ ^ (64 - m_297 / 36 % 128)) ^ (m_297 % 36)) fun w => ln (pack w fun x => pw w.p (if 64 ≤ m_297 / 36 % 128 then pw w.p 2 (m_297 / 36 % 64) else pw w.p (minv w.p 2) (64 - m_297 / 36 % 128)) (m_297 % 36))
  beta_reduce; with_reducible exact (Rl.pack (Rl.pow (Rl.ite (Rl.pow (Rl.num 2) (Ub.mod 64)) (Rl.pow (Rl.cinv 2) (Ub.sub (Nat.le_refl 64)))) (Ub.mod 36)))
def Re.OW (m_299 : Nat) := ((Nat.cast ((m_299 / (36:Nat)) % (65536:Nat)):Real) ^ (m_299 % (36:Nat)))
def Cl.OW (w : Om Real) (m_299 : Nat) := (pack w fun _ => (pw w.p ((m_299 / (36:Nat)) % (65536:Nat)) (m_299 % (36:Nat))))
def Ht.OW : Ht := (Ht.pow (Ht.nat (65536-1)) (36-1))
lemma Ok.OW [Ln] (m_299 : Nat) : Rl false Ht.OW (Re.OW m_299) fun w => ln (Cl.OW w m_299) := by
  delta Cl.OW Ht.OW; conv => arg 3; fun; delta Re.OW
  --> ⊢ Rl false ((Ht.nat (65536 - 1)).pow (36 - 1)) (↑(m_299 / 36 % 65536) ^ (m_299 % 36)) fun w => ln (pack w fun x => pw w.p (m_299 / 36 % 65536) (m_299 % 36))
  beta_reduce; with_reducible exact (Rl.pack (Rl.pow (Rl.nat (Ub.mod 65536)) (Ub.mod 36)))
def Re.IV (k_301 : Nat) := (Nat.cast (k_301 % (41:Nat)):Real)⁻¹
def Cl.IV (w : Om Real) (k_301 : Nat) := (pack w fun _ => (minv w.p (k_301 % (41:Nat))))
def Ht.IV : Ht := (Ht.ifact (41-1))
lemma Ok.IV [Ln] (k_301 : Nat) : Rl false Ht.IV (Re.IV k_301) fun w => ln (Cl.IV w k_301) := by
  delta Cl.IV Ht.IV; conv => arg 3; fun; delta Re.IV
  --> ⊢ Rl false (Ht.ifact (41 - 1)) (↑(k_301 % 41))⁻¹ fun w => ln (pack w fun x => minv w.p (k_301 % 41))
  beta_reduce; with_reducible exact (Rl.pack (Rl.inv (Ub.mod 41)))
def Re.GEN (k_303 : Nat) := (Th.θ (k_303 % (262144:Nat)):Real)
def Cl.GEN (w : Om Real) (k_303 : Nat) := (pack w fun _ => (rnd w.d (k_303 % (262144:Nat))))
def Ht.GEN : Ht := (Ht.nat 1)
lemma Ok.GEN [Ln] (k_303 : Nat) : Rl true Ht.GEN (Re.GEN k_303) fun w => ln (Cl.GEN w k_303) := by
  delta Cl.GEN Ht.GEN; conv => arg 3; fun; delta Re.GEN
  --> ⊢ Rl true (Ht.nat 1) (Th.θ (k_303 % 262144)) fun w => ln (pack w fun x => rnd w.d (k_303 % 262144))
  beta_reduce; with_reducible exact (Rl.pack (Rl.gen (Ub.mod 262144)))
def Re.OP (m_305 : Nat) := (if ((m_305 % (41:Nat)) = (0:Nat)) then (Re.GEN (((2:Nat) * (m_305 / (41:Nat))) + (1:Nat))) else ((((Nat.cast ((m_305 / (41:Nat)) % (65536:Nat)):Real) ^ ((40:Nat) - (m_305 % (41:Nat)))) * (Re.IV (m_305 % (41:Nat)))) * (Re.GEN ((2:Nat) * (m_305 / (41:Nat))))))
def Cl.OP (w : Om Real) (m_305 : Nat) := (if ((m_305 % (41:Nat)) = (0:Nat)) then ((Cl.GEN w) (((2:Nat) * (m_305 / (41:Nat))) + (1:Nat))) else (pack w fun _ => ((((pw w.p ((m_305 / (41:Nat)) % (65536:Nat)) ((40:Nat) - (m_305 % (41:Nat)))) * (ln ((Cl.IV w) (m_305 % (41:Nat))))) % w.p) * (ln ((Cl.GEN w) ((2:Nat) * (m_305 / (41:Nat))))))))
def Ht.OP : Ht := (Ht.add Ht.GEN (Ht.mul (Ht.mul (Ht.pow (Ht.nat (65536-1)) 40) Ht.IV) Ht.GEN))
lemma Ok.OP [Ln] (m_305 : Nat) : Rl true Ht.OP (Re.OP m_305) fun w => ln (Cl.OP w m_305) := by
  delta Cl.OP Ht.OP; conv => arg 3; fun; delta Re.OP
  beta_reduce; with_reducible exact (Rl.pite (Ok.GEN _) (Rl.pack (Rl.mul (Rl.mod (Rl.mul (Rl.pow (Rl.nat (Ub.mod 65536)) (Ub.sub (Nat.le_refl 40))) (Ok.IV _))) (Ok.GEN _))))
def Re.HL (m_310 : Nat) := ((Nat.cast ((Numerics.rhil m_310) % (9223372036854775808:Nat)):Real) * (5342931457063200:Real)⁻¹)
def Cl.HL (w : Om Real) (m_310 : Nat) := (pack w fun _ => ((((Numerics.rhil m_310) % (9223372036854775808:Nat)) % w.p) * (minv w.p 5342931457063200)))
def Ht.HL : Ht := (Ht.mul (Ht.nat (9223372036854775808-1)) (Ht.inv 5342931457063200))
lemma Ok.HL [Ln] (m_310 : Nat) : Rl false Ht.HL (Re.HL m_310) fun w => ln (Cl.HL w m_310) := by
  delta Cl.HL Ht.HL; conv => arg 3; fun; delta Re.HL
  --> ⊢ Rl false ((Ht.nat (9223372036854775808 - 1)).mul (Ht.inv 5342931457063200)) (↑(rhil m_310 % 9223372036854775808) * 5342931457063200⁻¹) fun w => ln (pack w fun x => rhil m_310 % 9223372036854775808 % w.p * minv w.p 5342931457063200)
  beta_reduce; with_reducible exact (Rl.pack (Rl.mul (Rl.mod (Rl.nat (Ub.mod 9223372036854775808))) (Rl.cinv 5342931457063200)))
def Re.BN (m_313 : Nat) := (if ((m_313 % (16:Nat)) ≤ ((m_313 / (16:Nat)) % (16:Nat))) then (((Nat.cast (Nat.factorial ((m_313 / (16:Nat)) % (16:Nat))):Real) * (Nat.cast (Nat.factorial (m_313 % (16:Nat))):Real)⁻¹) * (Nat.cast (Nat.factorial (((m_313 / (16:Nat)) % (16:Nat)) - (m_313 % (16:Nat)))):Real)⁻¹) else (0:Real))
def Cl.BN (w : Om Real) (m_313 : Nat) := (pack w fun _ => (if ((m_313 % (16:Nat)) ≤ ((m_313 / (16:Nat)) % (16:Nat))) then ((((mfact w.p ((m_313 / (16:Nat)) % (16:Nat))) * (mifact w.p (m_313 % (16:Nat)))) % w.p) * (mifact w.p (((m_313 / (16:Nat)) % (16:Nat)) - (m_313 % (16:Nat))))) else (0:Nat)))
def Ht.BN : Ht := (Ht.add (Ht.mul (Ht.mul (Ht.fact (16-1)) (Ht.ifact (16-1))) (Ht.ifact (16-1))) (Ht.nat 0))
lemma Ok.BN [Ln] (m_313 : Nat) : Rl false Ht.BN (Re.BN m_313) fun w => ln (Cl.BN w m_313) := by
  delta Cl.BN Ht.BN; conv => arg 3; fun; delta Re.BN
  beta_reduce; with_reducible exact (Rl.pack (Rl.ite (Rl.mul (Rl.mod (Rl.mul (Rl.fact (Ub.mod 16)) (Rl.ifact (Ub.mod 16)))) (Rl.ifact (Ub.sub (Ub.mod 16)))) (Rl.zero (h := Ht.nat 0))))
def Re.TR (m_315 : Nat) := (∑ l_318 ∈ Finset.range (((m_315 % (10:Nat)) + (1:Nat)) - ((m_315 / (10:Nat)) % (10:Nat))), ((Int.cast (sv ((Numerics.rleg (((m_315 % (200:Nat)) * (10:Nat)) + l_318)) % (1073741824:Nat))):Real) * ((Int.cast (sv ((if ((m_315 / (200:Nat)) < (16384:Nat)) then ((65534:Nat) - ((4:Nat) * (m_315 / (200:Nat)))) else (((4:Nat) * (m_315 / (200:Nat))) - (65533:Nat))) % (65536:Nat))):Real) ^ l_318)))
def Cl.TR (w : Om Real) (m_315 : Nat) := (pack w fun _ => (∑ l_318 ∈ Finset.range (((m_315 % (10:Nat)) + (1:Nat)) - ((m_315 / (10:Nat)) % (10:Nat))), ((msgn w.p ((Numerics.rleg (((m_315 % (200:Nat)) * (10:Nat)) + l_318)) % (1073741824:Nat))) * (pw w.p (msgn w.p ((if ((m_315 / (200:Nat)) < (16384:Nat)) then ((65534:Nat) - ((4:Nat) * (m_315 / (200:Nat)))) else (((4:Nat) * (m_315 / (200:Nat))) - (65533:Nat))) % (65536:Nat))) l_318))))
def Ht.TR : Ht := (Ht.mul (Ht.mul (Ht.sgn (1073741824-1)) (Ht.pow (Ht.sgn (65536-1)) (((10-1)+1)-1))) (Ht.nat ((10-1)+1)))
lemma Ok.TR [Ln] (m_315 : Nat) : Rl false Ht.TR (Re.TR m_315) fun w => ln (Cl.TR w m_315) := by
  delta Cl.TR Ht.TR; conv => arg 3; fun; delta Re.TR
  beta_reduce; with_reducible exact (Rl.pack (Rl.sum (Ub.sub (Nat.add_le_add (Ub.mod 10) (Nat.le_refl 1))) fun l_318 hl_318 => (Rl.mul (Rl.sgn (Ub.mod 1073741824)) (Rl.pow (Rl.sgn (Ub.mod 65536)) hl_318))))
def Re.PX (e_319 : Nat) := (((2:Real)⁻¹ ^ (e_319 % (768:Nat))) * ((2:Real) ^ (95:Nat)))
def Cl.PX (w : Om Real) (e_319 : Nat) := (pack w fun _ => ((pw w.p (minv w.p 2) (e_319 % (768:Nat))) * (pw w.p (2:Nat) (95:Nat))))
def Ht.PX : Ht := (Ht.mul (Ht.pow (Ht.inv 2) (768-1)) (Ht.pow (Ht.nat 2) 95))
lemma Ok.PX [Ln] (e_319 : Nat) : Rl false Ht.PX (Re.PX e_319) fun w => ln (Cl.PX w e_319) := by
  delta Cl.PX Ht.PX; conv => arg 3; fun; delta Re.PX
  --> ⊢ Rl false (((Ht.inv 2).pow (768 - 1)).mul ((Ht.nat 2).pow 95)) (2⁻¹ ^ (e_319 % 768) * 2 ^ 95) fun w => ln (pack w fun x => pw w.p (minv w.p 2) (e_319 % 768) * pw w.p 2 95)
  beta_reduce; with_reducible exact (Rl.pack (Rl.mul (Rl.pow (Rl.cinv 2) (Ub.mod 768)) (Rl.pow (Rl.num 2) (Nat.le_refl 95))))
def Re.zero := (-(2306405959167115264:Real))
def Cl.zero (w : Om Real) := (pack w fun _ => ((w.p - 1) * ((2306405959167115264:Nat) % w.p)))
def Ht.zero : Ht := (Ht.nat 2306405959167115264)
lemma Ok.zero [Ln] : Rl false Ht.zero Re.zero fun w => ln (Cl.zero w) := by
  delta Cl.zero Ht.zero; conv => arg 3; delta Re.zero
  --> ⊢ Rl false (Ht.nat 2306405959167115264) (-2306405959167115264) fun w => ln (pack w fun x => (w.p - 1) * (2306405959167115264 % w.p))
  beta_reduce; with_reducible exact (Rl.pack (Rl.neg (Rl.mod (Rl.num 2306405959167115264))))
def Re.G0 (m_322 : Nat) := ((Nat.cast ((Numerics.CM m_322) % (4611686018427387904:Nat)):Real) + Re.zero)
def Cl.G0 (w : Om Real) (m_322 : Nat) := (pack w fun _ => (((Numerics.CM m_322) % (4611686018427387904:Nat)) + (ln (Cl.zero w))))
def Ht.G0 : Ht := (Ht.add (Ht.nat (4611686018427387904-1)) Ht.zero)
lemma Ok.G0 [Ln] (m_322 : Nat) : Rl false Ht.G0 (Re.G0 m_322) fun w => ln (Cl.G0 w m_322) := by
  delta Cl.G0 Ht.G0; conv => arg 3; fun; delta Re.G0
  --> ⊢ Rl false ((Ht.nat (4611686018427387904 - 1)).add Ht.zero) (↑(CM m_322 % 4611686018427387904) + Re.zero) fun w => ln (pack w fun x => CM m_322 % 4611686018427387904 + ln (Cl.zero w))
  beta_reduce; with_reducible exact (Rl.pack (Rl.add (Rl.nat (Ub.mod 4611686018427387904)) Ok.zero))
def Re.G1 (m_325 : Nat) := (∑ l_335 ∈ Finset.range (min ((Numerics.rline ((((m_325 % (220:Nat)) * (48:Nat)) + (0:Nat)) + (15:Nat))) - (Numerics.rline ((((m_325 % (220:Nat)) * (48:Nat)) + (0:Nat)) + (14:Nat)))) (10:Nat)), ((Re.TR (((Numerics.place (((m_325 / (220:Nat)) * (4:Nat)) + (0:Nat))) + ((Numerics.rline ((((m_325 % (220:Nat)) * (48:Nat)) + (0:Nat)) + (14:Nat))) * (11:Nat))) + l_335)) * (Re.G0 ((m_325 - (m_325 % (220:Nat))) + (Numerics.rline (((((m_325 % (220:Nat)) * (48:Nat)) + (0:Nat)) + (Numerics.rline ((((m_325 % (220:Nat)) * (48:Nat)) + (0:Nat)) + (14:Nat)))) + l_335))))))
def Cl.G1 (w : Om Real) (m_325 : Nat) := (zc3 (min ((Numerics.rline ((((m_325 % (220:Nat)) * (48:Nat)) + (0:Nat)) + (15:Nat))) - (Numerics.rline ((((m_325 % (220:Nat)) * (48:Nat)) + (0:Nat)) + (14:Nat)))) (10:Nat)) 5 (zb w (min ((Numerics.rline ((((m_325 % (220:Nat)) * (48:Nat)) + (0:Nat)) + (15:Nat))) - (Numerics.rline ((((m_325 % (220:Nat)) * (48:Nat)) + (0:Nat)) + (14:Nat)))) (10:Nat)) (fun l_335 => ((Cl.TR w) (((Numerics.place (((m_325 / (220:Nat)) * (4:Nat)) + (0:Nat))) + ((Numerics.rline ((((m_325 % (220:Nat)) * (48:Nat)) + (0:Nat)) + (14:Nat))) * (11:Nat))) + l_335))) fun l_335 => ((Cl.G0 w) ((m_325 - (m_325 % (220:Nat))) + (Numerics.rline (((((m_325 % (220:Nat)) * (48:Nat)) + (0:Nat)) + (Numerics.rline ((((m_325 % (220:Nat)) * (48:Nat)) + (0:Nat)) + (14:Nat)))) + l_335))))) 0)
def Ht.G1 : Ht := (Ht.mul (Ht.mul Ht.TR Ht.G0) (Ht.nat 10))
lemma Ok.G1 [Ln] (m_325 : Nat) : Rl false Ht.G1 (Re.G1 m_325) fun w => ln (Cl.G1 w m_325) := by
  delta Cl.G1 Ht.G1; conv => arg 3; fun; delta Re.G1
  beta_reduce; with_reducible exact (Rl.c3 (Ub.min (Nat.le_refl 10)) fun _ l_335 hl_335 => Rl.mul (Ok.TR _) (Ok.G0 _))
def Re.G2 (m_366 : Nat) := (∑ l_376 ∈ Finset.range (min ((Numerics.rline ((((m_366 % (220:Nat)) * (48:Nat)) + (16:Nat)) + (15:Nat))) - (Numerics.rline ((((m_366 % (220:Nat)) * (48:Nat)) + (16:Nat)) + (14:Nat)))) (10:Nat)), ((Re.TR (((Numerics.place (((m_366 / (220:Nat)) * (4:Nat)) + (1:Nat))) + ((Numerics.rline ((((m_366 % (220:Nat)) * (48:Nat)) + (16:Nat)) + (14:Nat))) * (11:Nat))) + l_376)) * (Re.G1 ((m_366 - (m_366 % (220:Nat))) + (Numerics.rline (((((m_366 % (220:Nat)) * (48:Nat)) + (16:Nat)) + (Numerics.rline ((((m_366 % (220:Nat)) * (48:Nat)) + (16:Nat)) + (14:Nat)))) + l_376))))))
def Cl.G2 (w : Om Real) (m_366 : Nat) := (zc3 (min ((Numerics.rline ((((m_366 % (220:Nat)) * (48:Nat)) + (16:Nat)) + (15:Nat))) - (Numerics.rline ((((m_366 % (220:Nat)) * (48:Nat)) + (16:Nat)) + (14:Nat)))) (10:Nat)) 5 (zb w (min ((Numerics.rline ((((m_366 % (220:Nat)) * (48:Nat)) + (16:Nat)) + (15:Nat))) - (Numerics.rline ((((m_366 % (220:Nat)) * (48:Nat)) + (16:Nat)) + (14:Nat)))) (10:Nat)) (fun l_376 => ((Cl.TR w) (((Numerics.place (((m_366 / (220:Nat)) * (4:Nat)) + (1:Nat))) + ((Numerics.rline ((((m_366 % (220:Nat)) * (48:Nat)) + (16:Nat)) + (14:Nat))) * (11:Nat))) + l_376))) fun l_376 => ((Cl.G1 w) ((m_366 - (m_366 % (220:Nat))) + (Numerics.rline (((((m_366 % (220:Nat)) * (48:Nat)) + (16:Nat)) + (Numerics.rline ((((m_366 % (220:Nat)) * (48:Nat)) + (16:Nat)) + (14:Nat)))) + l_376))))) 0)
def Ht.G2 : Ht := (Ht.mul (Ht.mul Ht.TR Ht.G1) (Ht.nat 10))
lemma Ok.G2 [Ln] (m_366 : Nat) : Rl false Ht.G2 (Re.G2 m_366) fun w => ln (Cl.G2 w m_366) := …  -- left out, as it's much like another proof
def Re.G3 (m_407 : Nat) := ((∑ l_417 ∈ Finset.range (min ((Numerics.rline ((((m_407 % (220:Nat)) * (48:Nat)) + (32:Nat)) + (15:Nat))) - (Numerics.rline ((((m_407 % (220:Nat)) * (48:Nat)) + (32:Nat)) + (14:Nat)))) (10:Nat)), ((Re.TR (((Numerics.place (((m_407 / (220:Nat)) * (4:Nat)) + (2:Nat))) + ((Numerics.rline ((((m_407 % (220:Nat)) * (48:Nat)) + (32:Nat)) + (14:Nat))) * (11:Nat))) + l_417)) * (Re.G2 (m_407 + l_417)))) * (Re.PX (Numerics.scale m_407)))
def Cl.G3 (w : Om Real) (m_407 : Nat) := (pack w fun _ => ((ln (zc3 (min ((Numerics.rline ((((m_407 % (220:Nat)) * (48:Nat)) + (32:Nat)) + (15:Nat))) - (Numerics.rline ((((m_407 % (220:Nat)) * (48:Nat)) + (32:Nat)) + (14:Nat)))) (10:Nat)) 5 (zb w (min ((Numerics.rline ((((m_407 % (220:Nat)) * (48:Nat)) + (32:Nat)) + (15:Nat))) - (Numerics.rline ((((m_407 % (220:Nat)) * (48:Nat)) + (32:Nat)) + (14:Nat)))) (10:Nat)) (fun l_417 => ((Cl.TR w) (((Numerics.place (((m_407 / (220:Nat)) * (4:Nat)) + (2:Nat))) + ((Numerics.rline ((((m_407 % (220:Nat)) * (48:Nat)) + (32:Nat)) + (14:Nat))) * (11:Nat))) + l_417))) fun l_417 => ((Cl.G2 w) (m_407 + l_417))) 0)) * (ln ((Cl.PX w) (Numerics.scale m_407)))))
def Ht.G3 : Ht := (Ht.mul (Ht.mul (Ht.mul Ht.TR Ht.G2) (Ht.nat 10)) Ht.PX)
lemma Ok.G3 [Ln] (m_407 : Nat) : Rl false Ht.G3 (Re.G3 m_407) fun w => ln (Cl.G3 w m_407) := by
  delta Cl.G3 Ht.G3; conv => arg 3; fun; delta Re.G3
  beta_reduce; with_reducible exact (Rl.pack (Rl.mul (Rl.c3 (Ub.min (Nat.le_refl 10)) fun _ l_417 hl_417 => Rl.mul (Ok.TR _) (Ok.G2 _)) (Ok.PX _)))
def Re.PC (c_446 : Nat) (i_447 : Nat) (j_448 : Nat) (l_449 : Nat) := (if ((((i_447 + j_448) + l_449) < (10:Nat)) ∧ ((Numerics.live c_446) ≠ (0:Nat))) then (Re.G3 ((((Numerics.slot c_446) * (220:Nat)) + (Numerics.roff0 (((16:Nat) * i_447) + j_448))) + l_449)) else (0:Real))
def Cl.PC (w : Om Real) (c_446 : Nat) (i_447 : Nat) (j_448 : Nat) (l_449 : Nat) := (if ((((i_447 + j_448) + l_449) < (10:Nat)) ∧ ((Numerics.live c_446) ≠ (0:Nat))) then ((Cl.G3 w) ((((Numerics.slot c_446) * (220:Nat)) + (Numerics.roff0 (((16:Nat) * i_447) + j_448))) + l_449)) else 0)
def Ht.PC : Ht := (Ht.add Ht.G3 (Ht.nat 0))
lemma Ok.PC [Ln] (c_446 : Nat) (i_447 : Nat) (j_448 : Nat) (l_449 : Nat) : Rl false Ht.PC (Re.PC c_446 i_447 j_448 l_449) fun w => ln (Cl.PC w c_446 i_447 j_448 l_449) := by
  delta Cl.PC Ht.PC; conv => arg 3; fun; fun; fun; fun; delta Re.PC
  --> ⊢ Rl false (Ht.G3.add (Ht.nat 0)) (if i_447 + j_448 + l_449 < 10 ∧ live c_446 ≠ 0 then Re.G3 (slot c_446 * 220 + roff0 (16 * i_447 + j_448) + l_449) else 0) fun w => ln (if i_447 + j_448 + l_449 < 10 ∧ live c_446 ≠ 0 then Cl.G3 w (slot c_446 * 220 + roff0 (16 * i_447 + j_448) + l_449) else 0)
  beta_reduce; with_reducible exact (Rl.pite (Ok.G3 _) (Rl.pz (h := Ht.nat 0)))
def Re.LT (m_455 : Nat) := ((((((Int.cast (sv ((Numerics.lam (m_455 % (11:Nat)) (0:Nat)) % (9223372036854775808:Nat))):Real) * (1099511627776:Real)) + (Int.cast (sv ((Numerics.lam (m_455 % (11:Nat)) (1:Nat)) % (9223372036854775808:Nat))):Real)) * (((Int.cast (sv ((Numerics.rlog (m_455 / (11:Nat)) (0:Nat)) % (9223372036854775808:Nat))):Real) * (((2:Real) ^ ((Numerics.rlog (m_455 / (11:Nat)) (1:Nat)) % (128:Nat))) * ((2:Real)⁻¹ ^ (64:Nat)))) ^ (m_455 % (11:Nat)))) + (if ((m_455 % (11:Nat)) = (0:Nat)) then (((Int.cast (sv ((Numerics.rlog (m_455 / (11:Nat)) (2:Nat)) % (9223372036854775808:Nat))):Real) * (1073741824:Real)) + (Int.cast (sv ((Numerics.rlog (m_455 / (11:Nat)) (3:Nat)) % (9223372036854775808:Nat))):Real)) else (0:Real))) * ((2:Real)⁻¹ ^ (80:Nat)))
def Cl.LT (w : Om Real) (m_455 : Nat) := (pack w fun _ => ((((((((msgn w.p ((Numerics.lam (m_455 % (11:Nat)) (0:Nat)) % (9223372036854775808:Nat))) * ((1099511627776:Nat) % w.p)) + (msgn w.p ((Numerics.lam (m_455 % (11:Nat)) (1:Nat)) % (9223372036854775808:Nat)))) % w.p) * (pw w.p (((msgn w.p ((Numerics.rlog (m_455 / (11:Nat)) (0:Nat)) % (9223372036854775808:Nat))) * (((pw w.p (2:Nat) ((Numerics.rlog (m_455 / (11:Nat)) (1:Nat)) % (128:Nat))) * (pw w.p (minv w.p 2) (64:Nat))) % w.p)) % w.p) (m_455 % (11:Nat)))) + (ln (if ((m_455 % (11:Nat)) = (0:Nat)) then (pack w fun _ => (((msgn w.p ((Numerics.rlog (m_455 / (11:Nat)) (2:Nat)) % (9223372036854775808:Nat))) * (1073741824:Nat)) + (msgn w.p ((Numerics.rlog (m_455 / (11:Nat)) (3:Nat)) % (9223372036854775808:Nat))))) else 0))) % w.p) * (pw w.p (minv w.p 2) (80:Nat))))
def Ht.LT : Ht := (Ht.mul (Ht.add (Ht.mul (Ht.add (Ht.mul (Ht.sgn (9223372036854775808-1)) (Ht.nat 1099511627776)) (Ht.sgn (9223372036854775808-1))) (Ht.pow (Ht.mul (Ht.sgn (9223372036854775808-1)) (Ht.mul (Ht.pow (Ht.nat 2) (128-1)) (Ht.pow (Ht.inv 2) 64))) (11-1))) (Ht.add (Ht.add (Ht.mul (Ht.sgn (9223372036854775808-1)) (Ht.nat 1073741824)) (Ht.sgn (9223372036854775808-1))) (Ht.nat 0))) (Ht.pow (Ht.inv 2) 80))
lemma Ok.LT [Ln] (m_455 : Nat) : Rl false Ht.LT (Re.LT m_455) fun w => ln (Cl.LT w m_455) := by
  delta Cl.LT Ht.LT; conv => arg 3; fun; delta Re.LT
  beta_reduce; with_reducible exact (Rl.pack (Rl.mul (Rl.mod (Rl.add (Rl.mul (Rl.mod (Rl.add (Rl.mul (Rl.sgn (Ub.mod 9223372036854775808)) (Rl.mod (Rl.num 1099511627776))) (Rl.sgn (Ub.mod 9223372036854775808)))) (Rl.pow (Rl.mod (Rl.mul (Rl.sgn (Ub.mod 9223372036854775808)) (Rl.mod (Rl.mul (Rl.pow (Rl.num 2) (Ub.mod 128)) (Rl.pow (Rl.cinv 2) (Nat.le_refl 64)))))) (Ub.mod 11))) (Rl.pite (Rl.pack (Rl.add (Rl.mul (Rl.sgn (Ub.mod 9223372036854775808)) (Rl.num 1073741824)) (Rl.sgn (Ub.mod 9223372036854775808)))) (Rl.pz (h := Ht.nat 0))))) (Rl.pow (Rl.cinv 2) (Nat.le_refl 80))))
def Re.LG (c_467 : Nat) (a_468 : Nat) := (if ((Numerics.live c_467) ≠ (0:Nat)) then (Re.LT (((11:Nat) * (Numerics.tn c_467 (14:Nat))) + a_468)) else (0:Real))
def Cl.LG (w : Om Real) (c_467 : Nat) (a_468 : Nat) := (if ((Numerics.live c_467) ≠ (0:Nat)) then ((Cl.LT w) (((11:Nat) * (Numerics.tn c_467 (14:Nat))) + a_468)) else 0)
def Ht.LG : Ht := (Ht.add Ht.LT (Ht.nat 0))
lemma Ok.LG [Ln] (c_467 : Nat) (a_468 : Nat) : Rl false Ht.LG (Re.LG c_467 a_468) fun w => ln (Cl.LG w c_467 a_468) := by
  delta Cl.LG Ht.LG; conv => arg 3; fun; fun; delta Re.LG
  --> ⊢ Rl false (Ht.LT.add (Ht.nat 0)) (if live c_467 ≠ 0 then Re.LT (11 * tn c_467 14 + a_468) else 0) fun w => ln (if live c_467 ≠ 0 then Cl.LT w (11 * tn c_467 14 + a_468) else 0)
  beta_reduce; with_reducible exact (Rl.pite (Ok.LT _) (Rl.pz (h := Ht.nat 0)))
def Re.fourth := (4:Real)⁻¹
def Cl.fourth (w : Om Real) := (pack w fun _ => (minv w.p 4))
def Ht.fourth : Ht := (Ht.inv 4)
lemma Ok.fourth [Ln] : Rl false Ht.fourth Re.fourth fun w => ln (Cl.fourth w) := by
  delta Cl.fourth Ht.fourth; conv => arg 3; delta Re.fourth
  --> ⊢ Rl false (Ht.inv 4) 4⁻¹ fun w => ln (pack w fun x => minv w.p 4)
  beta_reduce; with_reducible exact (Rl.pack (Rl.cinv 4))
def Re.ulp := (65536:Real)⁻¹
def Cl.ulp (w : Om Real) := (pack w fun _ => (minv w.p 65536))
def Ht.ulp : Ht := (Ht.inv 65536)
lemma Ok.ulp [Ln] : Rl false Ht.ulp Re.ulp fun w => ln (Cl.ulp w) := by
  delta Cl.ulp Ht.ulp; conv => arg 3; delta Re.ulp
  --> ⊢ Rl false (Ht.inv 65536) 65536⁻¹ fun w => ln (pack w fun x => minv w.p 65536)
  beta_reduce; with_reducible exact (Rl.pack (Rl.cinv 65536))
def Re.org := (-(288230376151711744:Real))
def Cl.org (w : Om Real) := (pack w fun _ => ((w.p - 1) * ((288230376151711744:Nat) % w.p)))
def Ht.org : Ht := (Ht.nat 288230376151711744)
lemma Ok.org [Ln] : Rl false Ht.org Re.org fun w => ln (Cl.org w) := by
  delta Cl.org Ht.org; conv => arg 3; delta Re.org
  --> ⊢ Rl false (Ht.nat 288230376151711744) (-288230376151711744) fun w => ln (pack w fun x => (w.p - 1) * (288230376151711744 % w.p))
  beta_reduce; with_reducible exact (Rl.pack (Rl.neg (Rl.mod (Rl.num 288230376151711744))))
def Re.val (v_473 : Nat) := (((Nat.cast (v_473 % (1152921504606846977:Nat)):Real) + Re.org) * Re.ulp)
def Cl.val (w : Om Real) (v_473 : Nat) := (pack w fun _ => ((((v_473 % (1152921504606846977:Nat)) + (ln (Cl.org w))) % w.p) * (ln (Cl.ulp w))))
def Ht.val : Ht := (Ht.mul (Ht.add (Ht.nat (1152921504606846977-1)) Ht.org) Ht.ulp)
lemma Ok.val [Ln] (v_473 : Nat) : Rl false Ht.val (Re.val v_473) fun w => ln (Cl.val w v_473) := by
  delta Cl.val Ht.val; conv => arg 3; fun; delta Re.val
  --> ⊢ Rl false (((Ht.nat (1152921504606846977 - 1)).add Ht.org).mul Ht.ulp) ((↑(v_473 % 1152921504606846977) + Re.org) * Re.ulp) fun w => ln (pack w fun x => (v_473 % 1152921504606846977 + ln (Cl.org w)) % w.p * ln (Cl.ulp w))
  beta_reduce; with_reducible exact (Rl.pack (Rl.mul (Rl.mod (Rl.add (Rl.nat (Ub.mod 1152921504606846977)) Ok.org)) Ok.ulp))
def Re.YP (m_475 : Nat) := ((Re.val (Numerics.tn (Numerics.leafat (m_475 / (32:Nat))) (((2:Nat) * (Numerics.leg (Numerics.leafat (m_475 / (32:Nat))))) + ((m_475 / (16:Nat)) % (2:Nat))))) ^ ((m_475 % (16:Nat)) % (11:Nat)))
def Cl.YP (w : Om Real) (m_475 : Nat) := (pack w fun _ => (pw w.p (ln ((Cl.val w) (Numerics.tn (Numerics.leafat (m_475 / (32:Nat))) (((2:Nat) * (Numerics.leg (Numerics.leafat (m_475 / (32:Nat))))) + ((m_475 / (16:Nat)) % (2:Nat)))))) ((m_475 % (16:Nat)) % (11:Nat))))
def Ht.YP : Ht := (Ht.pow Ht.val (11-1))
lemma Ok.YP [Ln] (m_475 : Nat) : Rl false Ht.YP (Re.YP m_475) fun w => ln (Cl.YP w m_475) := by
  delta Cl.YP Ht.YP; conv => arg 3; fun; delta Re.YP
  --> ⊢ Rl false (Ht.val.pow (11 - 1)) (Re.val (tn (leafat (m_475 / 32)) (2 * leg (leafat (m_475 / 32)) + m_475 / 16 % 2)) ^ (m_475 % 16 % 11)) fun w => ln (pack w fun x => pw w.p (ln (Cl.val w (tn (leafat (m_475 / 32)) (2 * leg (leafat (m_475 / 32)) + m_475 / 16 % 2)))) (m_475 % 16 % 11))
  beta_reduce; with_reducible exact (Rl.pack (Rl.pow (Ok.val _) (Ub.mod 11)))
def Re.AN (m_479 : Nat) := (if ((((Numerics.rdec (m_479 % (286:Nat))) / (16:Nat)) % (16:Nat)) = (0:Nat)) then (0:Real) else ((Re.IV (((Numerics.rdec (m_479 % (286:Nat))) / (16:Nat)) % (16:Nat))) * (if ((Numerics.leg (Numerics.leafat (m_479 / (286:Nat)))) = (1:Nat)) then (Re.PC (Numerics.leafat (m_479 / (286:Nat))) ((Numerics.rdec (m_479 % (286:Nat))) / (256:Nat)) ((((Numerics.rdec (m_479 % (286:Nat))) / (16:Nat)) % (16:Nat)) - (1:Nat)) ((Numerics.rdec (m_479 % (286:Nat))) % (16:Nat))) else (Re.PC (Numerics.leafat (m_479 / (286:Nat))) ((Numerics.rdec (m_479 % (286:Nat))) / (256:Nat)) ((Numerics.rdec (m_479 % (286:Nat))) % (16:Nat)) ((((Numerics.rdec (m_479 % (286:Nat))) / (16:Nat)) % (16:Nat)) - (1:Nat))))))
def Cl.AN (w : Om Real) (m_479 : Nat) := (if ((((Numerics.rdec (m_479 % (286:Nat))) / (16:Nat)) % (16:Nat)) = (0:Nat)) then 0 else (pack w fun _ => ((ln ((Cl.IV w) (((Numerics.rdec (m_479 % (286:Nat))) / (16:Nat)) % (16:Nat)))) * (ln (if ((Numerics.leg (Numerics.leafat (m_479 / (286:Nat)))) = (1:Nat)) then ((Cl.PC w) (Numerics.leafat (m_479 / (286:Nat))) ((Numerics.rdec (m_479 % (286:Nat))) / (256:Nat)) ((((Numerics.rdec (m_479 % (286:Nat))) / (16:Nat)) % (16:Nat)) - (1:Nat)) ((Numerics.rdec (m_479 % (286:Nat))) % (16:Nat))) else ((Cl.PC w) (Numerics.leafat (m_479 / (286:Nat))) ((Numerics.rdec (m_479 % (286:Nat))) / (256:Nat)) ((Numerics.rdec (m_479 % (286:Nat))) % (16:Nat)) ((((Numerics.rdec (m_479 % (286:Nat))) / (16:Nat)) % (16:Nat)) - (1:Nat))))))))
def Ht.AN : Ht := (Ht.add (Ht.nat 0) (Ht.mul Ht.IV (Ht.add Ht.PC Ht.PC)))
lemma Ok.AN [Ln] (m_479 : Nat) : Rl false Ht.AN (Re.AN m_479) fun w => ln (Cl.AN w m_479) := by
  delta Cl.AN Ht.AN; conv => arg 3; fun; delta Re.AN
  beta_reduce; with_reducible exact (Rl.pite (Rl.pz (h := Ht.nat 0)) (Rl.pack (Rl.mul (Ok.IV _) (Rl.pite (Ok.PC _ _ _ _) (Ok.PC _ _ _ _)))))
def Re.FC (m_490 : Nat) := (∑ j_494 ∈ Finset.range (((11:Nat) - ((m_490 % (242:Nat)) / (22:Nat))) - (m_490 % (11:Nat))), ((Re.AN (((286:Nat) * (m_490 / (242:Nat))) + ((Numerics.roff (((16:Nat) * ((m_490 % (242:Nat)) / (22:Nat))) + j_494)) + (m_490 % (11:Nat))))) * ((if (((m_490 / (11:Nat)) % (2:Nat)) = (0:Nat)) then (0:Real) else (Re.YP (((32:Nat) * (m_490 / (242:Nat))) + ((16:Nat) + j_494)))) - (Re.YP (((32:Nat) * (m_490 / (242:Nat))) + j_494)))))
def Cl.FC (w : Om Real) (m_490 : Nat) := (zc3 (((11:Nat) - ((m_490 % (242:Nat)) / (22:Nat))) - (m_490 % (11:Nat))) 5 (zb w (((11:Nat) - ((m_490 % (242:Nat)) / (22:Nat))) - (m_490 % (11:Nat))) (fun j_494 => ((Cl.AN w) (((286:Nat) * (m_490 / (242:Nat))) + ((Numerics.roff (((16:Nat) * ((m_490 % (242:Nat)) / (22:Nat))) + j_494)) + (m_490 % (11:Nat)))))) fun j_494 => (pack w fun _ => ((ln (if (((m_490 / (11:Nat)) % (2:Nat)) = (0:Nat)) then 0 else ((Cl.YP w) (((32:Nat) * (m_490 / (242:Nat))) + ((16:Nat) + j_494))))) + (w.p - 1) * (ln ((Cl.YP w) (((32:Nat) * (m_490 / (242:Nat))) + j_494)))))) 0)
def Ht.FC : Ht := (Ht.mul (Ht.mul Ht.AN (Ht.add (Ht.add (Ht.nat 0) Ht.YP) Ht.YP)) (Ht.nat 11))
lemma Ok.FC [Ln] (m_490 : Nat) : Rl false Ht.FC (Re.FC m_490) fun w => ln (Cl.FC w m_490) := by
  delta Cl.FC Ht.FC; conv => arg 3; fun; delta Re.FC
  beta_reduce; with_reducible exact (Rl.c3 (Ub.sub (Ub.sub (Nat.le_refl 11))) fun _ j_494 hj_494 => Rl.mul (Ok.AN _) (Rl.pack (Rl.sub (Rl.pite (Rl.pz (h := Ht.nat 0)) (Ok.YP _)) (Ok.YP _))))
def Re.BC (m_548 : Nat) := (((Re.BN (m_548 % (256:Nat))) * ((if (((m_548 / (512:Nat)) % (2:Nat)) = (m_548 / (1024:Nat))) then ((if (((m_548 / (256:Nat)) % (2:Nat)) = (1:Nat)) then (5:Real) else (-(3:Real))) * (2:Real)⁻¹) else (-(1:Real))) ^ (m_548 % (16:Nat)))) * ((-(1:Real)) ^ (((m_548 / (1024:Nat)) % (2:Nat)) * (((m_548 / (16:Nat)) % (16:Nat)) - (m_548 % (16:Nat))))))
def Cl.BC (w : Om Real) (m_548 : Nat) := (pack w fun _ => ((((ln ((Cl.BN w) (m_548 % (256:Nat)))) * (pw w.p ((if (((m_548 / (512:Nat)) % (2:Nat)) = (m_548 / (1024:Nat))) then ((if (((m_548 / (256:Nat)) % (2:Nat)) = (1:Nat)) then (5:Nat) else ((w.p - 1) * (3:Nat))) * (minv w.p 2)) else ((w.p - 1) * (1:Nat))) % w.p) (m_548 % (16:Nat)))) % w.p) * (pw w.p (((w.p - 1) * (1:Nat)) % w.p) (((m_548 / (1024:Nat)) % (2:Nat)) * (((m_548 / (16:Nat)) % (16:Nat)) - (m_548 % (16:Nat)))))))
def Ht.BC : Ht := (Ht.mul (Ht.mul Ht.BN (Ht.pow (Ht.add (Ht.mul (Ht.add (Ht.nat 5) (Ht.nat 3)) (Ht.inv 2)) (Ht.nat 1)) (16-1))) (Ht.pow (Ht.nat 1) ((2-1)*(16-1))))
lemma Ok.BC [Ln] (m_548 : Nat) : Rl false Ht.BC (Re.BC m_548) fun w => ln (Cl.BC w m_548) := by
  delta Cl.BC Ht.BC; conv => arg 3; fun; delta Re.BC
  beta_reduce; with_reducible exact (Rl.pack (Rl.mul (Rl.mod (Rl.mul (Ok.BN _) (Rl.pow (Rl.mod (Rl.ite (Rl.mul (Rl.ite (Rl.num 5) (Rl.neg (Rl.num 3))) (Rl.cinv 2)) (Rl.neg Rl.one))) (Ub.mod 16)))) (Rl.pow (Rl.mod (Rl.neg Rl.one)) (Nat.mul_le_mul (Ub.mod 2) (Ub.sub (Ub.mod 16))))))
def Re.SA (m_551 : Nat) := ((∑ l_558 ∈ Finset.range ((((11:Nat) - ((Numerics.rdec (m_551 % (286:Nat))) / (256:Nat))) - (((Numerics.rdec (m_551 % (286:Nat))) / (16:Nat)) % (16:Nat))) - ((Numerics.rdec (m_551 % (286:Nat))) % (16:Nat))), ((Re.BC (((256:Nat) * (((2:Nat) * ((Numerics.leg (Numerics.leafat ((m_551 / (286:Nat)) / (2:Nat)))) - (1:Nat))) + ((m_551 / (286:Nat)) % (2:Nat)))) + (((16:Nat) * ((((Numerics.rdec (m_551 % (286:Nat))) / (16:Nat)) % (16:Nat)) + l_558)) + l_558))) * (Re.AN (((286:Nat) * ((m_551 / (286:Nat)) / (2:Nat))) + ((Numerics.roff (((16:Nat) * ((Numerics.rdec (m_551 % (286:Nat))) / (256:Nat))) + ((((Numerics.rdec (m_551 % (286:Nat))) / (16:Nat)) % (16:Nat)) + l_558))) + ((Numerics.rdec (m_551 % (286:Nat))) % (16:Nat))))))) + (if ((((Numerics.rdec (m_551 % (286:Nat))) / (16:Nat)) % (16:Nat)) = (0:Nat)) then (Re.FC (((242:Nat) * ((m_551 / (286:Nat)) / (2:Nat))) + (((11:Nat) * ((2:Nat) * ((Numerics.rdec (m_551 % (286:Nat))) / (256:Nat)))) + ((Numerics.rdec (m_551 % (286:Nat))) % (16:Nat))))) else (0:Real)))
def Cl.SA (w : Om Real) (m_551 : Nat) := (pack w fun _ => ((ln (zc3 ((((11:Nat) - ((Numerics.rdec (m_551 % (286:Nat))) / (256:Nat))) - (((Numerics.rdec (m_551 % (286:Nat))) / (16:Nat)) % (16:Nat))) - ((Numerics.rdec (m_551 % (286:Nat))) % (16:Nat))) 5 (zb w ((((11:Nat) - ((Numerics.rdec (m_551 % (286:Nat))) / (256:Nat))) - (((Numerics.rdec (m_551 % (286:Nat))) / (16:Nat)) % (16:Nat))) - ((Numerics.rdec (m_551 % (286:Nat))) % (16:Nat))) (fun l_558 => ((Cl.BC w) (((256:Nat) * (((2:Nat) * ((Numerics.leg (Numerics.leafat ((m_551 / (286:Nat)) / (2:Nat)))) - (1:Nat))) + ((m_551 / (286:Nat)) % (2:Nat)))) + (((16:Nat) * ((((Numerics.rdec (m_551 % (286:Nat))) / (16:Nat)) % (16:Nat)) + l_558)) + l_558)))) fun l_558 => ((Cl.AN w) (((286:Nat) * ((m_551 / (286:Nat)) / (2:Nat))) + ((Numerics.roff (((16:Nat) * ((Numerics.rdec (m_551 % (286:Nat))) / (256:Nat))) + ((((Numerics.rdec (m_551 % (286:Nat))) / (16:Nat)) % (16:Nat)) + l_558))) + ((Numerics.rdec (m_551 % (286:Nat))) % (16:Nat)))))) 0)) + (ln (if ((((Numerics.rdec (m_551 % (286:Nat))) / (16:Nat)) % (16:Nat)) = (0:Nat)) then ((Cl.FC w) (((242:Nat) * ((m_551 / (286:Nat)) / (2:Nat))) + (((11:Nat) * ((2:Nat) * ((Numerics.rdec (m_551 % (286:Nat))) / (256:Nat)))) + ((Numerics.rdec (m_551 % (286:Nat))) % (16:Nat))))) else 0))))
def Ht.SA : Ht := (Ht.add (Ht.mul (Ht.mul Ht.BC Ht.AN) (Ht.nat 11)) (Ht.add Ht.FC (Ht.nat 0)))
lemma Ok.SA [Ln] (m_551 : Nat) : Rl false Ht.SA (Re.SA m_551) fun w => ln (Cl.SA w m_551) := by
  delta Cl.SA Ht.SA; conv => arg 3; fun; delta Re.SA
  beta_reduce; with_reducible exact (Rl.pack (Rl.add (Rl.c3 (Ub.sub (Ub.sub (Ub.sub (Nat.le_refl 11)))) fun _ l_558 hl_558 => Rl.mul (Ok.BC _) (Ok.AN _)) (Rl.pite (Ok.FC _) (Rl.pz (h := Ht.nat 0)))))
def Re.SH (m_592 : Nat) := (∑ l_599 ∈ Finset.range ((((Numerics.rdec (m_592 % (286:Nat))) / (256:Nat)) % (14:Nat)) + (1:Nat)), ((Re.BC (((256:Nat) * (((2:Nat) * ((Numerics.leg (Numerics.leafat ((m_592 / (286:Nat)) / (2:Nat)))) + (1:Nat))) + ((m_592 / (286:Nat)) % (2:Nat)))) + (((16:Nat) * ((((Numerics.rdec (m_592 % (286:Nat))) / (16:Nat)) % (16:Nat)) + l_599)) + l_599))) * (Re.SA (((286:Nat) * (m_592 / (286:Nat))) + ((Numerics.roff (((16:Nat) * (((Numerics.rdec (m_592 % (286:Nat))) / (256:Nat)) - l_599)) + ((((Numerics.rdec (m_592 % (286:Nat))) / (16:Nat)) % (16:Nat)) + l_599))) + ((Numerics.rdec (m_592 % (286:Nat))) % (16:Nat)))))))
def Cl.SH (w : Om Real) (m_592 : Nat) := (zc3 ((((Numerics.rdec (m_592 % (286:Nat))) / (256:Nat)) % (14:Nat)) + (1:Nat)) 5 (zb w ((((Numerics.rdec (m_592 % (286:Nat))) / (256:Nat)) % (14:Nat)) + (1:Nat)) (fun l_599 => ((Cl.BC w) (((256:Nat) * (((2:Nat) * ((Numerics.leg (Numerics.leafat ((m_592 / (286:Nat)) / (2:Nat)))) + (1:Nat))) + ((m_592 / (286:Nat)) % (2:Nat)))) + (((16:Nat) * ((((Numerics.rdec (m_592 % (286:Nat))) / (16:Nat)) % (16:Nat)) + l_599)) + l_599)))) fun l_599 => ((Cl.SA w) (((286:Nat) * (m_592 / (286:Nat))) + ((Numerics.roff (((16:Nat) * (((Numerics.rdec (m_592 % (286:Nat))) / (256:Nat)) - l_599)) + ((((Numerics.rdec (m_592 % (286:Nat))) / (16:Nat)) % (16:Nat)) + l_599))) + ((Numerics.rdec (m_592 % (286:Nat))) % (16:Nat)))))) 0)
def Ht.SH : Ht := (Ht.mul (Ht.mul Ht.BC Ht.SA) (Ht.nat ((14-1)+1)))
lemma Ok.SH [Ln] (m_592 : Nat) : Rl false Ht.SH (Re.SH m_592) fun w => ln (Cl.SH w m_592) := by
  delta Cl.SH Ht.SH; conv => arg 3; fun; delta Re.SH
  beta_reduce; with_reducible exact (Rl.c3 (Nat.add_le_add (Ub.mod 14) (Nat.le_refl 1)) fun _ l_599 hl_599 => Rl.mul (Ok.BC _) (Ok.SA _))
def Re.poison (k_630 : Nat) := (Re.GEN ((131072:Nat) + (min ((Numerics.jop k_630) / (32:Nat)) (1:Nat))))
def Cl.poison (w : Om Real) (k_630 : Nat) := ((Cl.GEN w) ((131072:Nat) + (min ((Numerics.jop k_630) / (32:Nat)) (1:Nat))))
def Ht.poison : Ht := Ht.GEN
lemma Ok.poison [Ln] (k_630 : Nat) : Rl true Ht.poison (Re.poison k_630) fun w => ln (Cl.poison w k_630) := by
  delta Cl.poison Ht.poison; conv => arg 3; fun; delta Re.poison
  --> ⊢ Rl true Ht.GEN (Re.GEN (131072 + min (jop k_630 / 32) 1)) fun w => ln (Cl.GEN w (131072 + min (jop k_630 / 32) 1))
  beta_reduce; with_reducible exact (Ok.GEN _)
def Re.lim (k_632 : Nat) (e_648 : Nat) (sel_649 : Nat) := (Numerics.limit (Numerics.jop k_632) e_648 sel_649 (Numerics.jb k_632 (0:Nat)) (Numerics.jb k_632 (1:Nat)) (Numerics.jb k_632 (8:Nat)) (Numerics.jb k_632 (9:Nat)) (Numerics.jc k_632 (0:Nat)) (Numerics.js k_632 (0:Nat)) (Numerics.jc k_632 (1:Nat)) (Numerics.js k_632 (1:Nat)) (Numerics.jc k_632 (2:Nat)) (Numerics.js k_632 (2:Nat)) (Numerics.jc k_632 (3:Nat)) (Numerics.js k_632 (3:Nat)) (Numerics.jc k_632 (4:Nat)) (Numerics.js k_632 (4:Nat)) (Numerics.jc k_632 (5:Nat)) (Numerics.js k_632 (5:Nat)))
def Re.AC (k_632 : Nat) (e_651 : Nat) := (Re.lim k_632 e_651 (2:Nat))
def Re.XL (k_632 : Nat) (q_654 : Nat) := (if (((q_654 % (4:Nat)) = (2:Nat)) ∨ ((Re.AC k_632 (q_654 / (4:Nat))) = (0:Nat))) then (Re.AC k_632 (q_654 / (4:Nat))) else (Re.lim k_632 (q_654 / (4:Nat)) (q_654 % (4:Nat))))
def Re.nc (k_632 : Nat) := ((if (((Numerics.kind (Numerics.jop k_632)) + (1:Nat)) < (3:Nat)) then (Numerics.walk (4000:Nat) (Numerics.jb k_632 (12:Nat)) (Numerics.jb k_632 (13:Nat)) ((Numerics.kind (Numerics.jop k_632)) + (1:Nat)) (Numerics.jb k_632 (0:Nat)) (Numerics.jb k_632 (1:Nat)) (Numerics.jb k_632 (4:Nat)) (Numerics.jb k_632 (5:Nat))) else (0:Nat)) % (4096:Nat))
def Re.CH (k_632 : Nat) := (rtab (fun t_662 => t_662) fun (zg_664 : Nat → Nat) t_662 => (if (t_662 = (0:Nat)) then (Numerics.jb k_632 (12:Nat)) else (Numerics.above (999:Nat) (Numerics.rope (zg_664 (t_662 - (1:Nat)))) ((Numerics.kind (Numerics.jop k_632)) + (1:Nat)) (Numerics.tn (zg_664 (t_662 - (1:Nat))) (((2:Nat) * ((Numerics.kind (Numerics.jop k_632)) + (1:Nat))) + (1:Nat))) (Numerics.jb k_632 (0:Nat)) (Numerics.jb k_632 (1:Nat)) (Numerics.jb k_632 (4:Nat)) (Numerics.jb k_632 (5:Nat)))))
def Re.TZ (k_632 : Nat) (q_665 : Nat) := ((Numerics.zeros (64:Nat) (Re.XL k_632 q_665)) % (64:Nat))
def Re.OD (k_632 : Nat) (q_667 : Nat) := (((Re.XL k_632 q_667) / ((2:Nat) ^ (Re.TZ k_632 q_667))) % (65536:Nat))
def Re.quarter (k_632 : Nat) := (Re.fourth * (if ((((Numerics.kind (Numerics.jop k_632)) * (Numerics.jop k_632)) % (2:Nat)) = (0:Nat)) then (1:Real) else (-(1:Real))))
def Cl.quarter (w : Om Real) (k_632 : Nat) := (pack w fun _ => ((ln (Cl.fourth w)) * (if ((((Numerics.kind (Numerics.jop k_632)) * (Numerics.jop k_632)) % (2:Nat)) = (0:Nat)) then (1:Nat) else ((w.p - 1) * (1:Nat)))))
def Ht.quarter : Ht := (Ht.mul Ht.fourth (Ht.add (Ht.nat 1) (Ht.nat 1)))
lemma Ok.quarter [Ln] (k_632 : Nat) : Rl false Ht.quarter (Re.quarter k_632) fun w => ln (Cl.quarter w k_632) := by
  delta Cl.quarter Ht.quarter; conv => arg 3; fun; delta Re.quarter
  --> ⊢ Rl false (Ht.fourth.mul ((Ht.nat 1).add (Ht.nat 1))) (Re.fourth * if kind (jop k_632) * jop k_632 % 2 = 0 then 1 else -1) fun w => ln (pack w fun x => ln (Cl.fourth w) * if kind (jop k_632) * jop k_632 % 2 = 0 then 1 else (w.p - 1) * 1)
  beta_reduce; with_reducible exact (Rl.pack (Rl.mul Ok.fourth (Rl.ite Rl.one (Rl.neg Rl.one))))
def Re.cf (c_671 : Nat) (q_672 : Nat) (a_673 : Nat) (j_674 : Nat) (l_675 : Nat) := (if (q_672 = (0:Nat)) then (Re.PC c_671 a_673 j_674 l_675) else (if (q_672 = (1:Nat)) then (if (a_673 = (0:Nat)) then (0:Real) else (Re.PC c_671 (a_673 - (1:Nat)) l_675 j_674)) else (if (q_672 = (2:Nat)) then (Re.PC c_671 l_675 a_673 j_674) else (Re.PC c_671 l_675 j_674 a_673))))
def Cl.cf (w : Om Real) (c_671 : Nat) (q_672 : Nat) (a_673 : Nat) (j_674 : Nat) (l_675 : Nat) := (if (q_672 = (0:Nat)) then ((Cl.PC w) c_671 a_673 j_674 l_675) else (if (q_672 = (1:Nat)) then (if (a_673 = (0:Nat)) then 0 else ((Cl.PC w) c_671 (a_673 - (1:Nat)) l_675 j_674)) else (if (q_672 = (2:Nat)) then ((Cl.PC w) c_671 l_675 a_673 j_674) else ((Cl.PC w) c_671 l_675 j_674 a_673))))
def Ht.cf : Ht := (Ht.add Ht.PC (Ht.add (Ht.add (Ht.nat 0) Ht.PC) (Ht.add Ht.PC Ht.PC)))
lemma Ok.cf [Ln] (c_671 : Nat) (q_672 : Nat) (a_673 : Nat) (j_674 : Nat) (l_675 : Nat) : Rl false Ht.cf (Re.cf c_671 q_672 a_673 j_674 l_675) fun w => ln (Cl.cf w c_671 q_672 a_673 j_674 l_675) := by
  delta Cl.cf Ht.cf; conv => arg 3; fun; fun; fun; fun; fun; delta Re.cf
  beta_reduce; with_reducible exact (Rl.pite (Ok.PC _ _ _ _) (Rl.pite (Rl.pite (Rl.pz (h := Ht.nat 0)) (Ok.PC _ _ _ _)) (Rl.pite (Ok.PC _ _ _ _) (Ok.PC _ _ _ _))))
def Re.CF (k_632 : Nat) (t_681 : Nat) := ((242:Nat) * (Numerics.tn (Re.CH k_632 t_681) (12:Nat)))
def Re.links (k_632 : Nat) (x_684 : Nat) (s_685 : Nat) := ((((((((if ((s_685 + (0:Nat)) < ((Re.nc k_632) % (4096:Nat))) then (Re.FC ((Re.CF k_632 (s_685 + (0:Nat))) + x_684)) else (0:Real)) + (if ((s_685 + (1:Nat)) < ((Re.nc k_632) % (4096:Nat))) then (Re.FC ((Re.CF k_632 (s_685 + (1:Nat))) + x_684)) else (0:Real))) + (if ((s_685 + (2:Nat)) < ((Re.nc k_632) % (4096:Nat))) then (Re.FC ((Re.CF k_632 (s_685 + (2:Nat))) + x_684)) else (0:Real))) + (if ((s_685 + (3:Nat)) < ((Re.nc k_632) % (4096:Nat))) then (Re.FC ((Re.CF k_632 (s_685 + (3:Nat))) + x_684)) else (0:Real))) + (if ((s_685 + (4:Nat)) < ((Re.nc k_632) % (4096:Nat))) then (Re.FC ((Re.CF k_632 (s_685 + (4:Nat))) + x_684)) else (0:Real))) + (if ((s_685 + (5:Nat)) < ((Re.nc k_632) % (4096:Nat))) then (Re.FC ((Re.CF k_632 (s_685 + (5:Nat))) + x_684)) else (0:Real))) + (if ((s_685 + (6:Nat)) < ((Re.nc k_632) % (4096:Nat))) then (Re.FC ((Re.CF k_632 (s_685 + (6:Nat))) + x_684)) else (0:Real))) + (if ((s_685 + (7:Nat)) < ((Re.nc k_632) % (4096:Nat))) then (Re.FC ((Re.CF k_632 (s_685 + (7:Nat))) + x_684)) else (0:Real)))
def Cl.links (w : Om Real) (k_632 : Nat) (x_684 : Nat) (s_685 : Nat) := (pack w fun _ => ((((((((ln (if ((s_685 + (0:Nat)) < ((Re.nc k_632) % (4096:Nat))) then ((Cl.FC w) ((Re.CF k_632 (s_685 + (0:Nat))) + x_684)) else 0)) + (ln (if ((s_685 + (1:Nat)) < ((Re.nc k_632) % (4096:Nat))) then ((Cl.FC w) ((Re.CF k_632 (s_685 + (1:Nat))) + x_684)) else 0))) + (ln (if ((s_685 + (2:Nat)) < ((Re.nc k_632) % (4096:Nat))) then ((Cl.FC w) ((Re.CF k_632 (s_685 + (2:Nat))) + x_684)) else 0))) + (ln (if ((s_685 + (3:Nat)) < ((Re.nc k_632) % (4096:Nat))) then ((Cl.FC w) ((Re.CF k_632 (s_685 + (3:Nat))) + x_684)) else 0))) + (ln (if ((s_685 + (4:Nat)) < ((Re.nc k_632) % (4096:Nat))) then ((Cl.FC w) ((Re.CF k_632 (s_685 + (4:Nat))) + x_684)) else 0))) + (ln (if ((s_685 + (5:Nat)) < ((Re.nc k_632) % (4096:Nat))) then ((Cl.FC w) ((Re.CF k_632 (s_685 + (5:Nat))) + x_684)) else 0))) + (ln (if ((s_685 + (6:Nat)) < ((Re.nc k_632) % (4096:Nat))) then ((Cl.FC w) ((Re.CF k_632 (s_685 + (6:Nat))) + x_684)) else 0))) + (ln (if ((s_685 + (7:Nat)) < ((Re.nc k_632) % (4096:Nat))) then ((Cl.FC w) ((Re.CF k_632 (s_685 + (7:Nat))) + x_684)) else 0))))
def Ht.links : Ht := (Ht.add (Ht.add (Ht.add (Ht.add (Ht.add (Ht.add (Ht.add (Ht.add Ht.FC (Ht.nat 0)) (Ht.add Ht.FC (Ht.nat 0))) (Ht.add Ht.FC (Ht.nat 0))) (Ht.add Ht.FC (Ht.nat 0))) (Ht.add Ht.FC (Ht.nat 0))) (Ht.add Ht.FC (Ht.nat 0))) (Ht.add Ht.FC (Ht.nat 0))) (Ht.add Ht.FC (Ht.nat 0)))
lemma Ok.links [Ln] (k_632 : Nat) (x_684 : Nat) (s_685 : Nat) : Rl false Ht.links (Re.links k_632 x_684 s_685) fun w => ln (Cl.links w k_632 x_684 s_685) := by
  delta Cl.links Ht.links; conv => arg 3; fun; fun; fun; delta Re.links
  beta_reduce; with_reducible exact (Rl.pack (Rl.add (Rl.add (Rl.add (Rl.add (Rl.add (Rl.add (Rl.add (Rl.pite (Ok.FC _) (Rl.pz (h := Ht.nat 0))) (Rl.pite (Ok.FC _) (Rl.pz (h := Ht.nat 0)))) (Rl.pite (Ok.FC _) (Rl.pz (h := Ht.nat 0)))) (Rl.pite (Ok.FC _) (Rl.pz (h := Ht.nat 0)))) (Rl.pite (Ok.FC _) (Rl.pz (h := Ht.nat 0)))) (Rl.pite (Ok.FC _) (Rl.pz (h := Ht.nat 0)))) (Rl.pite (Ok.FC _) (Rl.pz (h := Ht.nat 0)))) (Rl.pite (Ok.FC _) (Rl.pz (h := Ht.nat 0)))))
def Re.chain (k_632 : Nat) (x_711 : Nat) := (((((((((((((if ((0:Nat) < ((Re.nc k_632) % (4096:Nat))) then (Re.links k_632 x_711 (0:Nat)) else (0:Real)) + (if ((8:Nat) < ((Re.nc k_632) % (4096:Nat))) then (Re.links k_632 x_711 (8:Nat)) else (0:Real))) + (if ((16:Nat) < ((Re.nc k_632) % (4096:Nat))) then (Re.links k_632 x_711 (16:Nat)) else (0:Real))) + (if ((24:Nat) < ((Re.nc k_632) % (4096:Nat))) then (Re.links k_632 x_711 (24:Nat)) else (0:Real))) + (if ((32:Nat) < ((Re.nc k_632) % (4096:Nat))) then (Re.links k_632 x_711 (32:Nat)) else (0:Real))) + (if ((40:Nat) < ((Re.nc k_632) % (4096:Nat))) then (Re.links k_632 x_711 (40:Nat)) else (0:Real))) + (if ((48:Nat) < ((Re.nc k_632) % (4096:Nat))) then (Re.links k_632 x_711 (48:Nat)) else (0:Real))) + (if ((56:Nat) < ((Re.nc k_632) % (4096:Nat))) then (Re.links k_632 x_711 (56:Nat)) else (0:Real))) + (if ((64:Nat) < ((Re.nc k_632) % (4096:Nat))) then (Re.links k_632 x_711 (64:Nat)) else (0:Real))) + (if ((72:Nat) < ((Re.nc k_632) % (4096:Nat))) then (Re.links k_632 x_711 (72:Nat)) else (0:Real))) + (if ((80:Nat) < ((Re.nc k_632) % (4096:Nat))) then (Re.links k_632 x_711 (80:Nat)) else (0:Real))) + (if ((88:Nat) < ((Re.nc k_632) % (4096:Nat))) then (Re.links k_632 x_711 (88:Nat)) else (0:Real))) + (∑ t_713 ∈ Finset.range (((Re.nc k_632) % (4096:Nat)) - (96:Nat)), (Re.FC ((Re.CF k_632 ((96:Nat) + t_713)) + x_711))))
def Cl.chain (w : Om Real) (k_632 : Nat) (x_711 : Nat) := (pack w fun _ => (((((((((((((ln (if ((0:Nat) < ((Re.nc k_632) % (4096:Nat))) then ((Cl.links w) k_632 x_711 (0:Nat)) else 0)) + (ln (if ((8:Nat) < ((Re.nc k_632) % (4096:Nat))) then ((Cl.links w) k_632 x_711 (8:Nat)) else 0))) + (ln (if ((16:Nat) < ((Re.nc k_632) % (4096:Nat))) then ((Cl.links w) k_632 x_711 (16:Nat)) else 0))) + (ln (if ((24:Nat) < ((Re.nc k_632) % (4096:Nat))) then ((Cl.links w) k_632 x_711 (24:Nat)) else 0))) + (ln (if ((32:Nat) < ((Re.nc k_632) % (4096:Nat))) then ((Cl.links w) k_632 x_711 (32:Nat)) else 0))) + (ln (if ((40:Nat) < ((Re.nc k_632) % (4096:Nat))) then ((Cl.links w) k_632 x_711 (40:Nat)) else 0))) + (ln (if ((48:Nat) < ((Re.nc k_632) % (4096:Nat))) then ((Cl.links w) k_632 x_711 (48:Nat)) else 0))) + (ln (if ((56:Nat) < ((Re.nc k_632) % (4096:Nat))) then ((Cl.links w) k_632 x_711 (56:Nat)) else 0))) + (ln (if ((64:Nat) < ((Re.nc k_632) % (4096:Nat))) then ((Cl.links w) k_632 x_711 (64:Nat)) else 0))) + (ln (if ((72:Nat) < ((Re.nc k_632) % (4096:Nat))) then ((Cl.links w) k_632 x_711 (72:Nat)) else 0))) + (ln (if ((80:Nat) < ((Re.nc k_632) % (4096:Nat))) then ((Cl.links w) k_632 x_711 (80:Nat)) else 0))) + (ln (if ((88:Nat) < ((Re.nc k_632) % (4096:Nat))) then ((Cl.links w) k_632 x_711 (88:Nat)) else 0))) + (∑ t_713 ∈ Finset.range (((Re.nc k_632) % (4096:Nat)) - (96:Nat)), (ln ((Cl.FC w) ((Re.CF k_632 ((96:Nat) + t_713)) + x_711))))))
def Ht.chain : Ht := (Ht.add (Ht.add (Ht.add (Ht.add (Ht.add (Ht.add (Ht.add (Ht.add (Ht.add (Ht.add (Ht.add (Ht.add (Ht.add Ht.links (Ht.nat 0)) (Ht.add Ht.links (Ht.nat 0))) (Ht.add Ht.links (Ht.nat 0))) (Ht.add Ht.links (Ht.nat 0))) (Ht.add Ht.links (Ht.nat 0))) (Ht.add Ht.links (Ht.nat 0))) (Ht.add Ht.links (Ht.nat 0))) (Ht.add Ht.links (Ht.nat 0))) (Ht.add Ht.links (Ht.nat 0))) (Ht.add Ht.links (Ht.nat 0))) (Ht.add Ht.links (Ht.nat 0))) (Ht.add Ht.links (Ht.nat 0))) (Ht.mul Ht.FC (Ht.nat (4096-1))))
lemma Ok.chain [Ln] (k_632 : Nat) (x_711 : Nat) : Rl false Ht.chain (Re.chain k_632 x_711) fun w => ln (Cl.chain w k_632 x_711) := by
  delta Cl.chain Ht.chain; conv => arg 3; fun; fun; delta Re.chain
  beta_reduce; with_reducible exact (Rl.pack (Rl.add (Rl.add (Rl.add (Rl.add (Rl.add (Rl.add (Rl.add (Rl.add (Rl.add (Rl.add (Rl.add (Rl.add (Rl.pite (Ok.links _ _ _) (Rl.pz (h := Ht.nat 0))) (Rl.pite (Ok.links _ _ _) (Rl.pz (h := Ht.nat 0)))) (Rl.pite (Ok.links _ _ _) (Rl.pz (h := Ht.nat 0)))) (Rl.pite (Ok.links _ _ _) (Rl.pz (h := Ht.nat 0)))) (Rl.pite (Ok.links _ _ _) (Rl.pz (h := Ht.nat 0)))) (Rl.pite (Ok.links _ _ _) (Rl.pz (h := Ht.nat 0)))) (Rl.pite (Ok.links _ _ _) (Rl.pz (h := Ht.nat 0)))) (Rl.pite (Ok.links _ _ _) (Rl.pz (h := Ht.nat 0)))) (Rl.pite (Ok.links _ _ _) (Rl.pz (h := Ht.nat 0)))) (Rl.pite (Ok.links _ _ _) (Rl.pz (h := Ht.nat 0)))) (Rl.pite (Ok.links _ _ _) (Rl.pz (h := Ht.nat 0)))) (Rl.pite (Ok.links _ _ _) (Rl.pz (h := Ht.nat 0)))) (Rl.sum (Ub.sub (Ub.mod 4096)) fun t_713 ht_713 => (Ok.FC _))))
def Re.rpoly (k_632 : Nat) (s_726 : Nat) (i_727 : Nat) (j_728 : Nat) (l_729 : Nat) := (if (s_726 = (0:Nat)) then ((if ((1:Nat) < (Numerics.kind (Numerics.jop k_632))) then (0:Real) else ((if (((i_727 + j_728) + l_729) = (0:Nat)) then ((Nat.cast (((Numerics.jop k_632) / (32:Nat)) % (32:Nat)):Real) * Re.fourth) else (0:Real)) + ((((Re.SH (((286:Nat) * (((2:Nat) * (Numerics.tn (Numerics.jb k_632 (13:Nat)) (12:Nat))) + ((1:Nat) - (((Numerics.kind (Numerics.jop k_632)) * (Numerics.jop k_632)) % (2:Nat))))) + ((Numerics.roff (((16:Nat) * i_727) + j_728)) + l_729))) - (Re.SH (((286:Nat) * (((2:Nat) * (Numerics.tn (Numerics.jb k_632 (12:Nat)) (12:Nat))) + (((Numerics.kind (Numerics.jop k_632)) * (Numerics.jop k_632)) % (2:Nat)))) + ((Numerics.roff (((16:Nat) * i_727) + j_728)) + l_729)))) + (if (j_728 = (0:Nat)) then (Re.chain k_632 (((11:Nat) * (((2:Nat) * i_727) + (1:Nat))) + l_729)) else (0:Real))) * (Re.quarter k_632)))) - (Re.cf (Numerics.jb k_632 (10:Nat)) (Numerics.perm (Numerics.jop k_632)) i_727 j_728 l_729)) else (if (s_726 = (1:Nat)) then (if ((((Numerics.side + ((Numerics.kind (Numerics.jop k_632)) / (3:Nat))) % (2:Nat)) = (1:Nat)) ∨ ((32:Nat) ≤ (Numerics.jop k_632))) then (Re.cf (Numerics.jb k_632 (11:Nat)) (Numerics.perm (Numerics.jop k_632)) i_727 j_728 l_729) else (-(Re.cf (Numerics.jb k_632 (11:Nat)) (Numerics.perm (Numerics.jop k_632)) i_727 j_728 l_729))) else (if ((Numerics.kind (Numerics.jop k_632)) = (2:Nat)) then (Re.PC (Numerics.jb k_632 (12:Nat)) l_729 i_727 j_728) else ((Re.PC (Numerics.jb k_632 (12:Nat)) j_728 i_727 l_729) + (if (((Numerics.jop k_632) < (16:Nat)) ∧ ((j_728 + l_729) = (0:Nat))) then (Re.LG (Numerics.jb k_632 (13:Nat)) i_727) else (0:Real))))))
def Cl.rpoly (w : Om Real) (k_632 : Nat) (s_726 : Nat) (i_727 : Nat) (j_728 : Nat) (l_729 : Nat) := (if (s_726 = (0:Nat)) then (pack w fun _ => ((ln (if ((1:Nat) < (Numerics.kind (Numerics.jop k_632))) then 0 else (pack w fun _ => ((if (((i_727 + j_728) + l_729) = (0:Nat)) then ((((Numerics.jop k_632) / (32:Nat)) % (32:Nat)) * (ln (Cl.fourth w))) else (0:Nat)) + (((((ln ((Cl.SH w) (((286:Nat) * (((2:Nat) * (Numerics.tn (Numerics.jb k_632 (13:Nat)) (12:Nat))) + ((1:Nat) - (((Numerics.kind (Numerics.jop k_632)) * (Numerics.jop k_632)) % (2:Nat))))) + ((Numerics.roff (((16:Nat) * i_727) + j_728)) + l_729)))) + (w.p - 1) * ((ln ((Cl.SH w) (((286:Nat) * (((2:Nat) * (Numerics.tn (Numerics.jb k_632 (12:Nat)) (12:Nat))) + (((Numerics.kind (Numerics.jop k_632)) * (Numerics.jop k_632)) % (2:Nat)))) + ((Numerics.roff (((16:Nat) * i_727) + j_728)) + l_729)))) % w.p)) + (ln (if (j_728 = (0:Nat)) then ((Cl.chain w) k_632 (((11:Nat) * (((2:Nat) * i_727) + (1:Nat))) + l_729)) else 0))) % w.p) * (ln ((Cl.quarter w) k_632))))))) + (w.p - 1) * (ln ((Cl.cf w) (Numerics.jb k_632 (10:Nat)) (Numerics.perm (Numerics.jop k_632)) i_727 j_728 l_729)))) else (if (s_726 = (1:Nat)) then (if ((((Numerics.side + ((Numerics.kind (Numerics.jop k_632)) / (3:Nat))) % (2:Nat)) = (1:Nat)) ∨ ((32:Nat) ≤ (Numerics.jop k_632))) then ((Cl.cf w) (Numerics.jb k_632 (11:Nat)) (Numerics.perm (Numerics.jop k_632)) i_727 j_728 l_729) else (pack w fun _ => ((w.p - 1) * (ln ((Cl.cf w) (Numerics.jb k_632 (11:Nat)) (Numerics.perm (Numerics.jop k_632)) i_727 j_728 l_729))))) else (if ((Numerics.kind (Numerics.jop k_632)) = (2:Nat)) then ((Cl.PC w) (Numerics.jb k_632 (12:Nat)) l_729 i_727 j_728) else (pack w fun _ => ((ln ((Cl.PC w) (Numerics.jb k_632 (12:Nat)) j_728 i_727 l_729)) + (ln (if (((Numerics.jop k_632) < (16:Nat)) ∧ ((j_728 + l_729) = (0:Nat))) then ((Cl.LG w) (Numerics.jb k_632 (13:Nat)) i_727) else 0)))))))
def Ht.rpoly : Ht := (Ht.add (Ht.add (Ht.add (Ht.nat 0) (Ht.add (Ht.add (Ht.mul (Ht.nat (32-1)) Ht.fourth) (Ht.nat 0)) (Ht.mul (Ht.add (Ht.add Ht.SH Ht.SH) (Ht.add Ht.chain (Ht.nat 0))) Ht.quarter))) Ht.cf) (Ht.add (Ht.add Ht.cf Ht.cf) (Ht.add Ht.PC (Ht.add Ht.PC (Ht.add Ht.LG (Ht.nat 0))))))
lemma Ok.rpoly [Ln] (k_632 : Nat) (s_726 : Nat) (i_727 : Nat) (j_728 : Nat) (l_729 : Nat) : Rl false Ht.rpoly (Re.rpoly k_632 s_726 i_727 j_728 l_729) fun w => ln (Cl.rpoly w k_632 s_726 i_727 j_728 l_729) := by
  delta Cl.rpoly Ht.rpoly; conv => arg 3; fun; fun; fun; fun; fun; delta Re.rpoly
  beta_reduce; with_reducible exact (Rl.pite (Rl.pack (Rl.sub (Rl.pite (Rl.pz (h := Ht.nat 0)) (Rl.pack (Rl.add (Rl.ite (Rl.mul (Rl.nat (Ub.mod 32)) Ok.fourth) (Rl.zero (h := Ht.nat 0))) (Rl.mul (Rl.mod (Rl.add (Rl.sub (Ok.SH _) (Rl.mod (Ok.SH _))) (Rl.pite (Ok.chain _ _) (Rl.pz (h := Ht.nat 0))))) (Ok.quarter _))))) (Ok.cf _ _ _ _ _))) (Rl.pite (Rl.pite (Ok.cf _ _ _ _ _) (Rl.pack (Rl.neg (Ok.cf _ _ _ _ _)))) (Rl.pite (Ok.PC _ _ _ _) (Rl.pack (Rl.add (Ok.PC _ _ _ _) (Rl.pite (Ok.LG _ _) (Rl.pz (h := Ht.nat 0))))))))
def Re.room (k_632 : Nat) (m_748 : Nat) (v_749 : Nat) := (if (((m_748 / (286:Nat)) = (1:Nat)) ∧ ((if (((Numerics.live (Numerics.jb k_632 (11:Nat))) = (0:Nat)) ∧ ((Numerics.kind (Numerics.jop k_632)) < (4:Nat))) then (1:Nat) else (3:Nat)) = (1:Nat))) then (0:Nat) else (((((11:Nat) - (v_749 / (256:Nat))) - ((v_749 / (16:Nat)) % (16:Nat))) - (v_749 % (16:Nat))) - (min ((Numerics.kind (Numerics.jop k_632)) / (2:Nat)) (1:Nat))))
def Re.PO (k_632 : Nat) (m_751 : Nat) := (if ((Re.room k_632 m_751 (Numerics.rdec (m_751 % (286:Nat)))) = (0:Nat)) then (0:Real) else (Re.rpoly k_632 (m_751 / (286:Nat)) ((Numerics.rdec (m_751 % (286:Nat))) / (256:Nat)) (((Numerics.rdec (m_751 % (286:Nat))) / (16:Nat)) % (16:Nat)) ((Numerics.rdec (m_751 % (286:Nat))) % (16:Nat))))
def Cl.PO (w : Om Real) (k_632 : Nat) (m_751 : Nat) := (if ((Re.room k_632 m_751 (Numerics.rdec (m_751 % (286:Nat)))) = (0:Nat)) then 0 else ((Cl.rpoly w) k_632 (m_751 / (286:Nat)) ((Numerics.rdec (m_751 % (286:Nat))) / (256:Nat)) (((Numerics.rdec (m_751 % (286:Nat))) / (16:Nat)) % (16:Nat)) ((Numerics.rdec (m_751 % (286:Nat))) % (16:Nat))))
def Ht.PO : Ht := (Ht.add (Ht.nat 0) Ht.rpoly)
lemma Ok.PO [Ln] (k_632 : Nat) (m_751 : Nat) : Rl false Ht.PO (Re.PO k_632 m_751) fun w => ln (Cl.PO w k_632 m_751) := by
  delta Cl.PO Ht.PO; conv => arg 3; fun; fun; delta Re.PO
  --> ⊢ Rl false ((Ht.nat 0).add Ht.rpoly) (if Re.room k_632 m_751 (rdec (m_751 % 286)) = 0 then 0 else Re.rpoly k_632 (m_751 / 286) (rdec (m_751 % 286) / 256) (rdec (m_751 % 286) / 16 % 16) (rdec (m_751 % 286) % 16)) fun w => ln (if Re.room k_632 m_751 (rdec (m_751 % 286)) = 0 then 0 else Cl.rpoly w k_632 (m_751 / 286) (rdec (m_751 % 286) / 256) (rdec (m_751 % 286) / 16 % 16) (rdec (m_751 % 286) % 16))
  beta_reduce; with_reducible exact (Rl.pite (Rl.pz (h := Ht.nat 0)) (Ok.rpoly _ _ _ _ _))
def Re.we (k_632 : Nat) := (if ((Numerics.jop k_632) < (32:Nat)) then (Numerics.weight ((Numerics.jop k_632) / (4:Nat)) (Numerics.jb k_632 (((2:Nat) * (Numerics.dim (Numerics.jop k_632) (0:Nat) (0:Nat))) + (0:Nat))) (Numerics.jb k_632 (((2:Nat) * (Numerics.dim (Numerics.jop k_632) (0:Nat) (0:Nat))) + (1:Nat))) (Numerics.jb k_632 (((2:Nat) * (Numerics.dim (Numerics.jop k_632) (0:Nat) (1:Nat))) + (0:Nat))) (Numerics.jb k_632 (((2:Nat) * (Numerics.dim (Numerics.jop k_632) (0:Nat) (1:Nat))) + (1:Nat))) (Numerics.jb k_632 (((2:Nat) * (Numerics.dim (Numerics.jop k_632) (0:Nat) (2:Nat))) + (0:Nat))) (Numerics.jb k_632 (((2:Nat) * (Numerics.dim (Numerics.jop k_632) (0:Nat) (2:Nat))) + (1:Nat)))) else (0:Nat))
def Re.wt (k_632 : Nat) := (if ((Numerics.jop k_632) < (32:Nat)) then (Re.P2 (Re.we k_632)) else (0:Real))
def Cl.wt (w : Om Real) (k_632 : Nat) := (if ((Numerics.jop k_632) < (32:Nat)) then ((Cl.P2 w) (Re.we k_632)) else 0)
def Ht.wt : Ht := (Ht.add Ht.P2 (Ht.nat 0))
lemma Ok.wt [Ln] (k_632 : Nat) : Rl false Ht.wt (Re.wt k_632) fun w => ln (Cl.wt w k_632) := by
  delta Cl.wt Ht.wt; conv => arg 3; fun; delta Re.wt
  --> ⊢ Rl false (Ht.P2.add (Ht.nat 0)) (if jop k_632 < 32 then Re.P2 (Re.we k_632) else 0) fun w => ln (if jop k_632 < 32 then Cl.P2 w (Re.we k_632) else 0)
  beta_reduce; with_reducible exact (Rl.pite (Ok.P2 _) (Rl.pz (h := Ht.nat 0)))
def Re.half (k_632 : Nat) := (if ((Numerics.kind (Numerics.jop k_632)) < (2:Nat)) then (Numerics.kind (Numerics.jop k_632)) else (if (((Numerics.jop k_632) / (4:Nat)) = (7:Nat)) then (14:Nat) else (10:Nat)))
def Re.slope (k_632 : Nat) (e_759 : Nat) := ((Re.val (Numerics.js k_632 e_759)) * (if (((Numerics.jop k_632) % (2:Nat)) = (0:Nat)) then (1:Real) else (-(1:Real))))
def Cl.slope (w : Om Real) (k_632 : Nat) (e_759 : Nat) := (pack w fun _ => ((ln ((Cl.val w) (Numerics.js k_632 e_759))) * (if (((Numerics.jop k_632) % (2:Nat)) = (0:Nat)) then (1:Nat) else ((w.p - 1) * (1:Nat)))))
def Ht.slope : Ht := (Ht.mul Ht.val (Ht.add (Ht.nat 1) (Ht.nat 1)))
lemma Ok.slope [Ln] (k_632 : Nat) (e_759 : Nat) : Rl false Ht.slope (Re.slope k_632 e_759) fun w => ln (Cl.slope w k_632 e_759) := by
  delta Cl.slope Ht.slope; conv => arg 3; fun; fun; delta Re.slope
  --> ⊢ Rl false (Ht.val.mul ((Ht.nat 1).add (Ht.nat 1))) (Re.val (js k_632 e_759) * if jop k_632 % 2 = 0 then 1 else -1) fun w => ln (pack w fun x => ln (Cl.val w (js k_632 e_759)) * if jop k_632 % 2 = 0 then 1 else (w.p - 1) * 1)
  beta_reduce; with_reducible exact (Rl.pack (Rl.mul (Ok.val _) (Rl.ite Rl.one (Rl.neg Rl.one))))
def Re.BX (k_632 : Nat) (q_762 : Nat) := ((36:Nat) * (((64:Nat) + (Re.TZ k_632 q_762)) - (Re.TZ k_632 ((q_762 + (1:Nat)) - ((q_762 % (2:Nat)) * (2:Nat))))))
def Re.BS (k_632 : Nat) (q_764 : Nat) := (if (q_764 < (6:Nat)) then (if ((q_764 % (3:Nat)) = (1:Nat)) then (Re.slope k_632 q_764) else (Re.val (Numerics.jc k_632 q_764))) else (if (q_764 = (6:Nat)) then (Re.val (Numerics.jb k_632 (4:Nat))) else ((Re.val (Numerics.jb k_632 (5:Nat))) - (Re.val (Numerics.jb k_632 (4:Nat))))))
def Cl.BS (w : Om Real) (k_632 : Nat) (q_764 : Nat) := (if (q_764 < (6:Nat)) then (if ((q_764 % (3:Nat)) = (1:Nat)) then ((Cl.slope w) k_632 q_764) else ((Cl.val w) (Numerics.jc k_632 q_764))) else (if (q_764 = (6:Nat)) then ((Cl.val w) (Numerics.jb k_632 (4:Nat))) else (pack w fun _ => ((ln ((Cl.val w) (Numerics.jb k_632 (5:Nat)))) + (w.p - 1) * (ln ((Cl.val w) (Numerics.jb k_632 (4:Nat))))))))
def Ht.BS : Ht := (Ht.add (Ht.add Ht.slope Ht.val) (Ht.add Ht.val (Ht.add Ht.val Ht.val)))
lemma Ok.BS [Ln] (k_632 : Nat) (q_764 : Nat) : Rl false Ht.BS (Re.BS k_632 q_764) fun w => ln (Cl.BS w k_632 q_764) := by
  delta Cl.BS Ht.BS; conv => arg 3; fun; fun; delta Re.BS
  beta_reduce; with_reducible exact (Rl.pite (Rl.pite (Ok.slope _ _) (Ok.val _)) (Rl.pite (Ok.val _) (Rl.pack (Rl.sub (Ok.val _) (Ok.val _)))))
def Re.PW (k_632 : Nat) := (rtab (fun m_769 => (m_769 % (22:Nat))) fun (zg_771 : Nat → Real) m_769 => (if ((m_769 % (22:Nat)) = (0:Nat)) then (1:Real) else ((zg_771 (m_769 - (1:Nat))) * (Re.BS k_632 (m_769 / (22:Nat))))))
def Cl.PW (w : Om Real) (k_632 : Nat) := (rtab (fun m_769 => (m_769 % (22:Nat))) fun (zg_771 : Nat → Nat) m_769 => (if ((m_769 % (22:Nat)) = (0:Nat)) then (pack w fun _ => (1:Nat)) else (pack w fun _ => ((ln (zg_771 (m_769 - (1:Nat)))) * (ln ((Cl.BS w) k_632 (m_769 / (22:Nat))))))))
def Ht.PW : Ht := (Ht.iter (fun H => (Ht.add (Ht.nat 1) (Ht.mul H Ht.BS))) ((22-1)+1))
lemma Ok.PW [Ln] (k_632 : Nat) (i_776 : Nat) : Rl false Ht.PW (Re.PW k_632 i_776) fun w => ln (Cl.PW w k_632 i_776) := by
  delta Cl.PW Ht.PW; conv => arg 3; fun; fun; delta Re.PW
  --> ⊢ Rl false (Ht.iter (fun H => (Ht.nat 1).add (H.mul Ht.BS)) (22 - 1 + 1)) (rtab (fun m_769 => m_769 % 22) (fun zg_771 m_769 => if m_769 % 22 = 0 then 1 else zg_771 (m_769 - 1) * Re.BS k_632 (m_769 / 22)) i_776) fun w => ln (rtab (fun m_769 => m_769 % 22) (fun zg_771 m_769 => if m_769 % 22 = 0 then pack w fun x => 1 else pack w fun x => ln (zg_771 (m_769 - 1)) * ln (Cl.BS w k_632 (m_769 / 22))) i_776)
  beta_reduce; with_reducible exact Rl.tab (fun _ => (Ub.mod 22)) (fun _ H _ _ hz _ => (Rl.pite (Rl.pack Rl.one) (Rl.pack (Rl.mul (hz _) (Ok.BS _ _))))) _
def Re.mono (k_632 : Nat) (q_777 : Nat) (i_778 : Nat) (r_779 : Nat) := (((Re.OW (((36:Nat) * (Re.OD k_632 q_777)) + i_778)) * (Re.QW ((Re.BX k_632 q_777) + i_778))) * (Re.OP (((41:Nat) * (Re.OD k_632 ((((2:Nat) * r_779) + (1:Nat)) - q_777))) + i_778)))
def Cl.mono (w : Om Real) (k_632 : Nat) (q_777 : Nat) (i_778 : Nat) (r_779 : Nat) := (pack w fun _ => ((((ln ((Cl.OW w) (((36:Nat) * (Re.OD k_632 q_777)) + i_778))) * (ln ((Cl.QW w) ((Re.BX k_632 q_777) + i_778)))) % w.p) * (ln ((Cl.OP w) (((41:Nat) * (Re.OD k_632 ((((2:Nat) * r_779) + (1:Nat)) - q_777))) + i_778)))))
def Ht.mono : Ht := (Ht.mul (Ht.mul Ht.OW Ht.QW) Ht.OP)
lemma Ok.mono [Ln] (k_632 : Nat) (q_777 : Nat) (i_778 : Nat) (r_779 : Nat) : Rl true Ht.mono (Re.mono k_632 q_777 i_778 r_779) fun w => ln (Cl.mono w k_632 q_777 i_778 r_779) := by
  delta Cl.mono Ht.mono; conv => arg 3; fun; fun; fun; fun; delta Re.mono
  --> ⊢ Rl true ((Ht.OW.mul Ht.QW).mul Ht.OP) (Re.OW (36 * Re.OD k_632 q_777 + i_778) * Re.QW (Re.BX k_632 q_777 + i_778) * Re.OP (41 * Re.OD k_632 (2 * r_779 + 1 - q_777) + i_778)) fun w => ln (pack w fun x => ln (Cl.OW w (36 * Re.OD k_632 q_777 + i_778)) * ln (Cl.QW w (Re.BX k_632 q_777 + i_778)) % w.p * ln (Cl.OP w (41 * Re.OD k_632 (2 * r_779 + 1 - q_777) + i_778)))
  beta_reduce; with_reducible exact (Rl.pack (Rl.mul (Rl.mod (Rl.mul (Ok.OW _) (Ok.QW _))) (Ok.OP _)))
def Re.anti (k_632 : Nat) (q_790 : Nat) (i_791 : Nat) := (if ((Re.OD k_632 q_790) = (0:Nat)) then (0:Real) else (if ((if (((2:Nat) * (Re.half k_632)) ≤ i_791) then ((i_791 + (1:Nat)) - ((2:Nat) * (Re.half k_632))) else (((2:Nat) * (Re.half k_632)) - (i_791 + (1:Nat)))) = (0:Nat)) then (((Re.OP ((41:Nat) * (Re.OD k_632 q_790))) + (((Nat.cast ((Re.TZ k_632 q_790) % (64:Nat)):Real) - (Nat.cast ((Re.TZ k_632 (q_790 + (1:Nat))) % (64:Nat)):Real)) * (Re.OP (82:Nat)))) - (Re.OP ((41:Nat) * (Re.OD k_632 (q_790 + (1:Nat)))))) else (Re.mono k_632 (if (((2:Nat) * (Re.half k_632)) ≤ i_791) then q_790 else (q_790 + (1:Nat))) (if (((2:Nat) * (Re.half k_632)) ≤ i_791) then ((i_791 + (1:Nat)) - ((2:Nat) * (Re.half k_632))) else (((2:Nat) * (Re.half k_632)) - (i_791 + (1:Nat)))) q_790)))
def Cl.anti (w : Om Real) (k_632 : Nat) (q_790 : Nat) (i_791 : Nat) := (if ((Re.OD k_632 q_790) = (0:Nat)) then 0 else (if ((if (((2:Nat) * (Re.half k_632)) ≤ i_791) then ((i_791 + (1:Nat)) - ((2:Nat) * (Re.half k_632))) else (((2:Nat) * (Re.half k_632)) - (i_791 + (1:Nat)))) = (0:Nat)) then (pack w fun _ => (((ln ((Cl.OP w) ((41:Nat) * (Re.OD k_632 q_790)))) + ((((Re.TZ k_632 q_790) % (64:Nat)) + (w.p - 1) * ((Re.TZ k_632 (q_790 + (1:Nat))) % (64:Nat))) * (ln ((Cl.OP w) (82:Nat))))) + (w.p - 1) * (ln ((Cl.OP w) ((41:Nat) * (Re.OD k_632 (q_790 + (1:Nat)))))))) else ((Cl.mono w) k_632 (if (((2:Nat) * (Re.half k_632)) ≤ i_791) then q_790 else (q_790 + (1:Nat))) (if (((2:Nat) * (Re.half k_632)) ≤ i_791) then ((i_791 + (1:Nat)) - ((2:Nat) * (Re.half k_632))) else (((2:Nat) * (Re.half k_632)) - (i_791 + (1:Nat)))) q_790)))
def Ht.anti : Ht := (Ht.add (Ht.nat 0) (Ht.add (Ht.add (Ht.add Ht.OP (Ht.mul (Ht.add (Ht.nat (64-1)) (Ht.nat (64-1))) Ht.OP)) Ht.OP) Ht.mono))
lemma Ok.anti [Ln] (k_632 : Nat) (q_790 : Nat) (i_791 : Nat) : Rl true Ht.anti (Re.anti k_632 q_790 i_791) fun w => ln (Cl.anti w k_632 q_790 i_791) := by
  delta Cl.anti Ht.anti; conv => arg 3; fun; fun; fun; delta Re.anti
  beta_reduce; with_reducible exact (Rl.pite (Rl.pz (h := Ht.nat 0)) (Rl.pite (Rl.pack (Rl.sub (Rl.add (Ok.OP _) (Rl.mul (Rl.sub (Rl.nat (Ub.mod 64)) (Rl.nat (Ub.mod 64))) (Ok.OP _))) (Ok.OP _))) (Ok.mono _ _ _ _)))
def Re.XI (k_632 : Nat) (m_810 : Nat) := (if (((m_810 % (64:Nat)) < (((2:Nat) * (Re.half k_632)) + (22:Nat))) ∧ ((Re.OD k_632 (((m_810 / (64:Nat)) * (4:Nat)) + (2:Nat))) ≠ (0:Nat))) then (((Re.anti k_632 (((m_810 / (64:Nat)) * (4:Nat)) + (2:Nat)) (m_810 % (64:Nat))) - (Re.anti k_632 ((m_810 / (64:Nat)) * (4:Nat)) (m_810 % (64:Nat)))) * (if (((((m_810 / (192:Nat)) + ((Numerics.jop k_632) * (m_810 % (64:Nat)))) + (if (((m_810 % (64:Nat)) + (1:Nat)) < ((2:Nat) * (Re.half k_632))) then (1:Nat) else (0:Nat))) % (2:Nat)) = (1:Nat)) then (1:Real) else (-(1:Real)))) else (0:Real))
def Cl.XI (w : Om Real) (k_632 : Nat) (m_810 : Nat) := (if (((m_810 % (64:Nat)) < (((2:Nat) * (Re.half k_632)) + (22:Nat))) ∧ ((Re.OD k_632 (((m_810 / (64:Nat)) * (4:Nat)) + (2:Nat))) ≠ (0:Nat))) then (pack w fun _ => ((((ln ((Cl.anti w) k_632 (((m_810 / (64:Nat)) * (4:Nat)) + (2:Nat)) (m_810 % (64:Nat)))) + (w.p - 1) * (ln ((Cl.anti w) k_632 ((m_810 / (64:Nat)) * (4:Nat)) (m_810 % (64:Nat))))) % w.p) * (if (((((m_810 / (192:Nat)) + ((Numerics.jop k_632) * (m_810 % (64:Nat)))) + (if (((m_810 % (64:Nat)) + (1:Nat)) < ((2:Nat) * (Re.half k_632))) then (1:Nat) else (0:Nat))) % (2:Nat)) = (1:Nat)) then (1:Nat) else ((w.p - 1) * (1:Nat))))) else 0)
def Ht.XI : Ht := (Ht.add (Ht.mul (Ht.add Ht.anti Ht.anti) (Ht.add (Ht.nat 1) (Ht.nat 1))) (Ht.nat 0))
lemma Ok.XI [Ln] (k_632 : Nat) (m_810 : Nat) : Rl true Ht.XI (Re.XI k_632 m_810) fun w => ln (Cl.XI w k_632 m_810) := by
  delta Cl.XI Ht.XI; conv => arg 3; fun; fun; delta Re.XI
  beta_reduce; with_reducible exact (Rl.pite (Rl.pack (Rl.mul' (Rl.mod (Rl.sub (Ok.anti _ _ _) (Ok.anti _ _ _))) (Rl.ite Rl.one (Rl.neg Rl.one)))) (Rl.pz (h := Ht.nat 0)))
def Re.ec1 (k_632 : Nat) := (Re.val (Numerics.jc k_632 (1:Nat)))
def Cl.ec1 (w : Om Real) (k_632 : Nat) := ((Cl.val w) (Numerics.jc k_632 (1:Nat)))
def Ht.ec1 : Ht := Ht.val
lemma Ok.ec1 [Ln] (k_632 : Nat) : Rl false Ht.ec1 (Re.ec1 k_632) fun w => ln (Cl.ec1 w k_632) := by
  delta Cl.ec1 Ht.ec1; conv => arg 3; fun; delta Re.ec1
  --> ⊢ Rl false Ht.val (Re.val (jc k_632 1)) fun w => ln (Cl.val w (jc k_632 1))
  beta_reduce; with_reducible exact (Ok.val _)
def Re.es1 (k_632 : Nat) := (Re.slope k_632 (1:Nat))
def Cl.es1 (w : Om Real) (k_632 : Nat) := ((Cl.slope w) k_632 (1:Nat))
def Ht.es1 : Ht := Ht.slope
lemma Ok.es1 [Ln] (k_632 : Nat) : Rl false Ht.es1 (Re.es1 k_632) fun w => ln (Cl.es1 w k_632) := by
  delta Cl.es1 Ht.es1; conv => arg 3; fun; delta Re.es1
  --> ⊢ Rl false Ht.slope (Re.slope k_632 1) fun w => ln (Cl.slope w k_632 1)
  beta_reduce; with_reducible exact (Ok.slope _ _)
def Re.E1 (k_632 : Nat) := (rtab (fun m_819 => ((m_819 / (24:Nat)) % (22:Nat))) fun (zg_821 : Nat → Real) m_819 => (if (m_819 < (24:Nat)) then (Re.XI k_632 ((64:Nat) + m_819)) else (if ((24:Nat) ≤ ((m_819 / (24:Nat)) + (m_819 % (24:Nat)))) then (0:Real) else (((Re.ec1 k_632) * (zg_821 (m_819 - (24:Nat)))) + ((Re.es1 k_632) * (zg_821 (m_819 - (23:Nat))))))))
def Cl.E1 (w : Om Real) (k_632 : Nat) := (rtab (fun m_819 => ((m_819 / (24:Nat)) % (22:Nat))) fun (zg_821 : Nat → Nat) m_819 => (if (m_819 < (24:Nat)) then ((Cl.XI w) k_632 ((64:Nat) + m_819)) else (if ((24:Nat) ≤ ((m_819 / (24:Nat)) + (m_819 % (24:Nat)))) then 0 else (pack w fun _ => (((ln ((Cl.ec1 w) k_632)) * (ln (zg_821 (m_819 - (24:Nat))))) + ((ln ((Cl.es1 w) k_632)) * (ln (zg_821 (m_819 - (23:Nat))))))))))
def Ht.E1 : Ht := (Ht.iter (fun H => (Ht.add Ht.XI (Ht.add (Ht.nat 0) (Ht.add (Ht.mul Ht.ec1 H) (Ht.mul Ht.es1 H))))) ((22-1)+1))
lemma Ok.E1 [Ln] (k_632 : Nat) (i_826 : Nat) : Rl true Ht.E1 (Re.E1 k_632 i_826) fun w => ln (Cl.E1 w k_632 i_826) := by
  delta Cl.E1 Ht.E1; conv => arg 3; fun; fun; delta Re.E1
  beta_reduce; with_reducible exact Rl.tab (fun _ => (Ub.mod 22)) (fun _ H _ _ hz _ => (Rl.pite (Ok.XI _ _) (Rl.pite (Rl.pz (h := Ht.nat 0)) (Rl.pack (Rl.add (Rl.mul (Ok.ec1 _) (hz _)) (Rl.mul (Ok.es1 _) (hz _))))))) _

-- Left out here: 36 repetitive declarations (ec2, ec2, ec2, …, E5).
def Re.PV (k_632 : Nat) (m_860 : Nat) := ((Re.PW k_632 m_860) * (Re.IV (m_860 % (22:Nat))))
def Cl.PV (w : Om Real) (k_632 : Nat) (m_860 : Nat) := (pack w fun _ => ((ln ((Cl.PW w) k_632 m_860)) * (ln ((Cl.IV w) (m_860 % (22:Nat))))))
def Ht.PV : Ht := (Ht.mul Ht.PW Ht.IV)
lemma Ok.PV [Ln] (k_632 : Nat) (m_860 : Nat) : Rl false Ht.PV (Re.PV k_632 m_860) fun w => ln (Cl.PV w k_632 m_860) := by
  delta Cl.PV Ht.PV; conv => arg 3; fun; fun; delta Re.PV
  --> ⊢ Rl false (Ht.PW.mul Ht.IV) (Re.PW k_632 m_860 * Re.IV (m_860 % 22)) fun w => ln (pack w fun x => ln (Cl.PW w k_632 m_860) * ln (Cl.IV w (m_860 % 22)))
  beta_reduce; with_reducible exact (Rl.pack (Rl.mul (Ok.PW _ _) (Ok.IV _)))
def Re.MO (k_632 : Nat) (i_866 : Nat) (j_867 : Nat) := (if ((Numerics.kind (Numerics.jop k_632)) < (2:Nat)) then ((((Re.PV k_632 j_867) * (Re.XI k_632 i_866)) + ((Re.PV k_632 ((66:Nat) + j_867)) * (Re.XI k_632 ((192:Nat) + i_866)))) + (((((if ((Re.OD k_632 (6:Nat)) = (0:Nat)) then (0:Real) else (Re.E1 k_632 (((24:Nat) * j_867) + i_866))) + (if ((Re.OD k_632 (10:Nat)) = (0:Nat)) then (0:Real) else (Re.E2 k_632 (((24:Nat) * j_867) + i_866)))) + (if ((Re.OD k_632 (18:Nat)) = (0:Nat)) then (0:Real) else (Re.E4 k_632 (((24:Nat) * j_867) + i_866)))) + (if ((Re.OD k_632 (22:Nat)) = (0:Nat)) then (0:Real) else (Re.E5 k_632 (((24:Nat) * j_867) + i_866)))) * (Re.IV j_867))) else (((((Re.PV k_632 j_867) * (Re.XI k_632 i_866)) + ((Re.PV k_632 ((66:Nat) + j_867)) * (Re.XI k_632 ((192:Nat) + i_866)))) + ((Re.PV k_632 ((22:Nat) + j_867)) * (Re.XI k_632 ((64:Nat) + (i_866 + j_867))))) + ((Re.PV k_632 ((88:Nat) + j_867)) * (Re.XI k_632 ((256:Nat) + (i_866 + j_867))))))
def Cl.MO (w : Om Real) (k_632 : Nat) (i_866 : Nat) (j_867 : Nat) := (if ((Numerics.kind (Numerics.jop k_632)) < (2:Nat)) then (pack w fun _ => ((((ln ((Cl.PV w) k_632 j_867)) * (ln ((Cl.XI w) k_632 i_866))) + ((ln ((Cl.PV w) k_632 ((66:Nat) + j_867))) * (ln ((Cl.XI w) k_632 ((192:Nat) + i_866))))) + (((((ln (if ((Re.OD k_632 (6:Nat)) = (0:Nat)) then 0 else ((Cl.E1 w) k_632 (((24:Nat) * j_867) + i_866)))) + (ln (if ((Re.OD k_632 (10:Nat)) = (0:Nat)) then 0 else ((Cl.E2 w) k_632 (((24:Nat) * j_867) + i_866))))) + (ln (if ((Re.OD k_632 (18:Nat)) = (0:Nat)) then 0 else ((Cl.E4 w) k_632 (((24:Nat) * j_867) + i_866))))) + (ln (if ((Re.OD k_632 (22:Nat)) = (0:Nat)) then 0 else ((Cl.E5 w) k_632 (((24:Nat) * j_867) + i_866))))) * (ln ((Cl.IV w) j_867))))) else (pack w fun _ => (((((ln ((Cl.PV w) k_632 j_867)) * (ln ((Cl.XI w) k_632 i_866))) + ((ln ((Cl.PV w) k_632 ((66:Nat) + j_867))) * (ln ((Cl.XI w) k_632 ((192:Nat) + i_866))))) + ((ln ((Cl.PV w) k_632 ((22:Nat) + j_867))) * (ln ((Cl.XI w) k_632 ((64:Nat) + (i_866 + j_867)))))) + ((ln ((Cl.PV w) k_632 ((88:Nat) + j_867))) * (ln ((Cl.XI w) k_632 ((256:Nat) + (i_866 + j_867))))))))
def Ht.MO : Ht := (Ht.add (Ht.add (Ht.add (Ht.mul Ht.PV Ht.XI) (Ht.mul Ht.PV Ht.XI)) (Ht.mul (Ht.add (Ht.add (Ht.add (Ht.add (Ht.nat 0) Ht.E1) (Ht.add (Ht.nat 0) Ht.E2)) (Ht.add (Ht.nat 0) Ht.E4)) (Ht.add (Ht.nat 0) Ht.E5)) Ht.IV)) (Ht.add (Ht.add (Ht.add (Ht.mul Ht.PV Ht.XI) (Ht.mul Ht.PV Ht.XI)) (Ht.mul Ht.PV Ht.XI)) (Ht.mul Ht.PV Ht.XI)))
lemma Ok.MO [Ln] (k_632 : Nat) (i_866 : Nat) (j_867 : Nat) : Rl true Ht.MO (Re.MO k_632 i_866 j_867) fun w => ln (Cl.MO w k_632 i_866 j_867) := by
  delta Cl.MO Ht.MO; conv => arg 3; fun; fun; fun; delta Re.MO
  beta_reduce; with_reducible exact (Rl.pite (Rl.pack (Rl.add (Rl.add (Rl.mul (Ok.PV _ _) (Ok.XI _ _)) (Rl.mul (Ok.PV _ _) (Ok.XI _ _))) (Rl.mul' (Rl.add (Rl.add (Rl.add (Rl.pite (Rl.pz (h := Ht.nat 0)) (Ok.E1 _ _)) (Rl.pite (Rl.pz (h := Ht.nat 0)) (Ok.E2 _ _))) (Rl.pite (Rl.pz (h := Ht.nat 0)) (Ok.E4 _ _))) (Rl.pite (Rl.pz (h := Ht.nat 0)) (Ok.E5 _ _))) (Ok.IV _)))) (Rl.pack (Rl.add (Rl.add (Rl.add (Rl.mul (Ok.PV _ _) (Ok.XI _ _)) (Rl.mul (Ok.PV _ _) (Ok.XI _ _))) (Rl.mul (Ok.PV _ _) (Ok.XI _ _))) (Rl.mul (Ok.PV _ _) (Ok.XI _ _)))))
def Re.ZP (k_632 : Nat) (m_905 : Nat) := ((Re.BS k_632 ((6:Nat) + (m_905 / (11:Nat)))) ^ (m_905 % (11:Nat)))
def Cl.ZP (w : Om Real) (k_632 : Nat) (m_905 : Nat) := (pack w fun _ => (pw w.p (ln ((Cl.BS w) k_632 ((6:Nat) + (m_905 / (11:Nat))))) (m_905 % (11:Nat))))
def Ht.ZP : Ht := (Ht.pow Ht.BS (11-1))
lemma Ok.ZP [Ln] (k_632 : Nat) (m_905 : Nat) : Rl false Ht.ZP (Re.ZP k_632 m_905) fun w => ln (Cl.ZP w k_632 m_905) := by
  delta Cl.ZP Ht.ZP; conv => arg 3; fun; fun; delta Re.ZP
  --> ⊢ Rl false (Ht.BS.pow (11 - 1)) (Re.BS k_632 (6 + m_905 / 11) ^ (m_905 % 11)) fun w => ln (pack w fun x => pw w.p (ln (Cl.BS w k_632 (6 + m_905 / 11))) (m_905 % 11))
  beta_reduce; with_reducible exact (Rl.pack (Rl.pow (Ok.BS _ _) (Ub.mod 11)))
def Re.ZB (k_632 : Nat) (m_908 : Nat) := (if ((m_908 % (11:Nat)) ≤ (m_908 / (11:Nat))) then (((Re.BN (((16:Nat) * (m_908 / (11:Nat))) + (m_908 % (11:Nat)))) * (Re.ZP k_632 ((m_908 / (11:Nat)) - (m_908 % (11:Nat))))) * (Re.ZP k_632 ((11:Nat) + (m_908 % (11:Nat))))) else (0:Real))
def Cl.ZB (w : Om Real) (k_632 : Nat) (m_908 : Nat) := (if ((m_908 % (11:Nat)) ≤ (m_908 / (11:Nat))) then (pack w fun _ => ((((ln ((Cl.BN w) (((16:Nat) * (m_908 / (11:Nat))) + (m_908 % (11:Nat))))) * (ln ((Cl.ZP w) k_632 ((m_908 / (11:Nat)) - (m_908 % (11:Nat)))))) % w.p) * (ln ((Cl.ZP w) k_632 ((11:Nat) + (m_908 % (11:Nat))))))) else 0)
def Ht.ZB : Ht := (Ht.add (Ht.mul (Ht.mul Ht.BN Ht.ZP) Ht.ZP) (Ht.nat 0))
lemma Ok.ZB [Ln] (k_632 : Nat) (m_908 : Nat) : Rl false Ht.ZB (Re.ZB k_632 m_908) fun w => ln (Cl.ZB w k_632 m_908) := by
  delta Cl.ZB Ht.ZB; conv => arg 3; fun; fun; delta Re.ZB
  --> ⊢ Rl false (((Ht.BN.mul Ht.ZP).mul Ht.ZP).add (Ht.nat 0)) (if m_908 % 11 ≤ m_908 / 11 then Re.BN (16 * (m_908 / 11) + m_908 % 11) * Re.ZP k_632 (m_908 / 11 - m_908 % 11) * Re.ZP k_632 (11 + m_908 % 11) else 0) fun w => ln (if m_908 % 11 ≤ m_908 / 11 then pack w fun x => ln (Cl.BN w (16 * (m_908 / 11) + m_908 % 11)) * ln (Cl.ZP w k_632 (m_908 / 11 - m_908 % 11)) % w.p * ln (Cl.ZP w k_632 (11 + m_908 % 11)) else 0)
  beta_reduce; with_reducible exact (Rl.pite (Rl.pack (Rl.mul (Rl.mod (Rl.mul (Ok.BN _) (Ok.ZP _ _))) (Ok.ZP _ _))) (Rl.pz (h := Ht.nat 0)))
def Re.ZL (k_632 : Nat) (m_917 : Nat) := (∑ l_919 ∈ Finset.range (((m_917 % (11:Nat)) + (1:Nat)) - (m_917 / (11:Nat))), ((Re.ZB k_632 (((11:Nat) * (m_917 % (11:Nat))) + ((m_917 / (11:Nat)) + l_919))) * (Re.HL (((16:Nat) * ((m_917 / (11:Nat)) + l_919)) + (m_917 / (11:Nat))))))
def Cl.ZL (w : Om Real) (k_632 : Nat) (m_917 : Nat) := (zc3 (((m_917 % (11:Nat)) + (1:Nat)) - (m_917 / (11:Nat))) 5 (zb w (((m_917 % (11:Nat)) + (1:Nat)) - (m_917 / (11:Nat))) (fun l_919 => ((Cl.ZB w) k_632 (((11:Nat) * (m_917 % (11:Nat))) + ((m_917 / (11:Nat)) + l_919)))) fun l_919 => ((Cl.HL w) (((16:Nat) * ((m_917 / (11:Nat)) + l_919)) + (m_917 / (11:Nat))))) 0)
def Ht.ZL : Ht := (Ht.mul (Ht.mul Ht.ZB Ht.HL) (Ht.nat ((11-1)+1)))
lemma Ok.ZL [Ln] (k_632 : Nat) (m_917 : Nat) : Rl false Ht.ZL (Re.ZL k_632 m_917) fun w => ln (Cl.ZL w k_632 m_917) := by
  delta Cl.ZL Ht.ZL; conv => arg 3; fun; fun; delta Re.ZL
  beta_reduce; with_reducible exact (Rl.c3 (Ub.sub (Nat.add_le_add (Ub.mod 11) (Nat.le_refl 1))) fun _ l_919 hl_919 => Rl.mul (Ok.ZB _ _) (Ok.HL _))
def Re.ZT (k_632 : Nat) (m_945 : Nat) := (if ((Re.room k_632 m_945 (Numerics.rdec (m_945 % (286:Nat)))) = (0:Nat)) then (0:Real) else (∑ l_949 ∈ Finset.range (((((11:Nat) - ((Numerics.rdec (m_945 % (286:Nat))) / (256:Nat))) - (((Numerics.rdec (m_945 % (286:Nat))) / (16:Nat)) % (16:Nat))) - ((Numerics.rdec (m_945 % (286:Nat))) % (16:Nat))) - (min ((Numerics.kind (Numerics.jop k_632)) / (2:Nat)) (1:Nat))), ((Re.ZL k_632 (((11:Nat) * ((Numerics.rdec (m_945 % (286:Nat))) % (16:Nat))) + (((Numerics.rdec (m_945 % (286:Nat))) % (16:Nat)) + l_949))) * (Re.PO k_632 (m_945 + l_949)))))
def Cl.ZT (w : Om Real) (k_632 : Nat) (m_945 : Nat) := (if ((Re.room k_632 m_945 (Numerics.rdec (m_945 % (286:Nat)))) = (0:Nat)) then 0 else (zc3 (((((11:Nat) - ((Numerics.rdec (m_945 % (286:Nat))) / (256:Nat))) - (((Numerics.rdec (m_945 % (286:Nat))) / (16:Nat)) % (16:Nat))) - ((Numerics.rdec (m_945 % (286:Nat))) % (16:Nat))) - (min ((Numerics.kind (Numerics.jop k_632)) / (2:Nat)) (1:Nat))) 5 (zb w (((((11:Nat) - ((Numerics.rdec (m_945 % (286:Nat))) / (256:Nat))) - (((Numerics.rdec (m_945 % (286:Nat))) / (16:Nat)) % (16:Nat))) - ((Numerics.rdec (m_945 % (286:Nat))) % (16:Nat))) - (min ((Numerics.kind (Numerics.jop k_632)) / (2:Nat)) (1:Nat))) (fun l_949 => ((Cl.ZL w) k_632 (((11:Nat) * ((Numerics.rdec (m_945 % (286:Nat))) % (16:Nat))) + (((Numerics.rdec (m_945 % (286:Nat))) % (16:Nat)) + l_949)))) fun l_949 => ((Cl.PO w) k_632 (m_945 + l_949))) 0))
def Ht.ZT : Ht := (Ht.add (Ht.nat 0) (Ht.mul (Ht.mul Ht.ZL Ht.PO) (Ht.nat 11)))
lemma Ok.ZT [Ln] (k_632 : Nat) (m_945 : Nat) : Rl false Ht.ZT (Re.ZT k_632 m_945) fun w => ln (Cl.ZT w k_632 m_945) := by
  delta Cl.ZT Ht.ZT; conv => arg 3; fun; fun; delta Re.ZT
  beta_reduce; with_reducible exact (Rl.pite (Rl.pz (h := Ht.nat 0)) (Rl.c3 (Ub.sub (Ub.sub (Ub.sub (Ub.sub (Nat.le_refl 11))))) fun _ l_949 hl_949 => Rl.mul (Ok.ZL _ _) (Ok.PO _ _)))
def Re.xdeg (k_632 : Nat) (s_975 : Nat) (a_976 : Nat) (j_977 : Nat) := (if (s_975 = (0:Nat)) then (a_976 + (if ((Numerics.kind (Numerics.jop k_632)) < (2:Nat)) then (0:Nat) else (Re.half k_632))) else (if ((Numerics.kind (Numerics.jop k_632)) = (2:Nat)) then (((Re.half k_632) + a_976) - j_977) else (((10:Nat) - a_976) - j_977)))
def Re.TA (k_632 : Nat) (t_979 : Nat) (m_981 : Nat) := (Re.ZT k_632 (((286:Nat) * (if (t_979 = (0:Nat)) then (0:Nat) else (2:Nat))) + m_981))
def Cl.TA (w : Om Real) (k_632 : Nat) (t_979 : Nat) (m_981 : Nat) := ((Cl.ZT w) k_632 (((286:Nat) * (if (t_979 = (0:Nat)) then (0:Nat) else (2:Nat))) + m_981))
def Ht.TA : Ht := Ht.ZT
lemma Ok.TA [Ln] (k_632 : Nat) (t_979 : Nat) (m_981 : Nat) : Rl false Ht.TA (Re.TA k_632 t_979 m_981) fun w => ln (Cl.TA w k_632 t_979 m_981) := by
  delta Cl.TA Ht.TA; conv => arg 3; fun; fun; fun; delta Re.TA
  --> ⊢ Rl false Ht.ZT (Re.ZT k_632 ((286 * if t_979 = 0 then 0 else 2) + m_981)) fun w => ln (Cl.ZT w k_632 ((286 * if t_979 = 0 then 0 else 2) + m_981))
  beta_reduce; with_reducible exact (Ok.ZT _ _)
def Re.tw (k_632 : Nat) (t_979 : Nat) := ((Nat.cast ((t_979 % (2:Nat)) + (1:Nat)):Real) * (Re.wt k_632))
def Cl.tw (w : Om Real) (k_632 : Nat) (t_979 : Nat) := (pack w fun _ => (((t_979 % (2:Nat)) + (1:Nat)) * (ln ((Cl.wt w) k_632))))
def Ht.tw : Ht := (Ht.mul (Ht.nat ((2-1)+1)) Ht.wt)
lemma Ok.tw [Ln] (k_632 : Nat) (t_979 : Nat) : Rl false Ht.tw (Re.tw k_632 t_979) fun w => ln (Cl.tw w k_632 t_979) := by
  delta Cl.tw Ht.tw; conv => arg 3; fun; fun; delta Re.tw
  --> ⊢ Rl false ((Ht.nat (2 - 1 + 1)).mul Ht.wt) (↑(t_979 % 2 + 1) * Re.wt k_632) fun w => ln (pack w fun x => (t_979 % 2 + 1) * ln (Cl.wt w k_632))
  beta_reduce; with_reducible exact (Rl.pack (Rl.mul (Rl.nat (Nat.add_le_add (Ub.mod 2) (Nat.le_refl 1))) (Ok.wt _)))
def Re.TB (k_632 : Nat) (t_979 : Nat) (m_984 : Nat) (l_985 : Nat) := ((Nat.cast (((2:Nat) * (min l_985 (10:Nat))) + (1:Nat)):Real) * ((if (t_979 < (2:Nat)) then (Re.ZT k_632 (((286:Nat) * (1:Nat)) + m_984)) else (0:Real)) + ((Re.tw k_632 t_979) * (Re.ZT k_632 (((286:Nat) * ((t_979 / (2:Nat)) * (2:Nat))) + m_984)))))
def Cl.TB (w : Om Real) (k_632 : Nat) (t_979 : Nat) (m_984 : Nat) (l_985 : Nat) := (pack w fun _ => ((((2:Nat) * (min l_985 (10:Nat))) + (1:Nat)) * ((ln (if (t_979 < (2:Nat)) then ((Cl.ZT w) k_632 (((286:Nat) * (1:Nat)) + m_984)) else 0)) + ((ln ((Cl.tw w) k_632 t_979)) * (ln ((Cl.ZT w) k_632 (((286:Nat) * ((t_979 / (2:Nat)) * (2:Nat))) + m_984)))))))
def Ht.TB : Ht := (Ht.mul (Ht.nat ((2*10)+1)) (Ht.add (Ht.add Ht.ZT (Ht.nat 0)) (Ht.mul Ht.tw Ht.ZT)))
lemma Ok.TB [Ln] (k_632 : Nat) (t_979 : Nat) (m_984 : Nat) (l_985 : Nat) : Rl false Ht.TB (Re.TB k_632 t_979 m_984 l_985) fun w => ln (Cl.TB w k_632 t_979 m_984 l_985) := by
  delta Cl.TB Ht.TB; conv => arg 3; fun; fun; fun; fun; delta Re.TB
  beta_reduce; with_reducible exact (Rl.pack (Rl.mul (Rl.nat (Nat.add_le_add (Nat.mul_le_mul (Nat.le_refl 2) (Ub.min (Nat.le_refl 10))) (Nat.le_refl 1))) (Rl.add (Rl.pite (Ok.ZT _ _) (Rl.pz (h := Ht.nat 0))) (Rl.mul (Ok.tw _ _) (Ok.ZT _ _)))))
def Re.TM (k_632 : Nat) (t_979 : Nat) (a_992 : Nat) (j_993 : Nat) := (Re.MO k_632 (if (t_979 = (0:Nat)) then (if ((Numerics.kind (Numerics.jop k_632)) < (2:Nat)) then a_992 else (((2:Nat) * (Re.half k_632)) + a_992)) else (if (t_979 = (1:Nat)) then (if ((Numerics.kind (Numerics.jop k_632)) = (2:Nat)) then ((((2:Nat) * (Re.half k_632)) + a_992) - (10:Nat)) else ((Re.half k_632) + a_992)) else (if ((Numerics.kind (Numerics.jop k_632)) = (2:Nat)) then ((((2:Nat) * (Re.half k_632)) + a_992) - j_993) else (((20:Nat) - a_992) - j_993)))) (j_993 + (1:Nat)))
def Cl.TM (w : Om Real) (k_632 : Nat) (t_979 : Nat) (a_992 : Nat) (j_993 : Nat) := ((Cl.MO w) k_632 (if (t_979 = (0:Nat)) then (if ((Numerics.kind (Numerics.jop k_632)) < (2:Nat)) then a_992 else (((2:Nat) * (Re.half k_632)) + a_992)) else (if (t_979 = (1:Nat)) then (if ((Numerics.kind (Numerics.jop k_632)) = (2:Nat)) then ((((2:Nat) * (Re.half k_632)) + a_992) - (10:Nat)) else ((Re.half k_632) + a_992)) else (if ((Numerics.kind (Numerics.jop k_632)) = (2:Nat)) then ((((2:Nat) * (Re.half k_632)) + a_992) - j_993) else (((20:Nat) - a_992) - j_993)))) (j_993 + (1:Nat)))
def Ht.TM : Ht := Ht.MO
lemma Ok.TM [Ln] (k_632 : Nat) (t_979 : Nat) (a_992 : Nat) (j_993 : Nat) : Rl true Ht.TM (Re.TM k_632 t_979 a_992 j_993) fun w => ln (Cl.TM w k_632 t_979 a_992 j_993) := by
  delta Cl.TM Ht.TM; conv => arg 3; fun; fun; fun; fun; delta Re.TM
  beta_reduce; with_reducible exact (Ok.MO _ _ _)
def Re.rker0 (R_995 : Nat → Real) (Q_996 : Nat → Nat → Real) (M_997 : Nat → Nat → Real) := (∑ a_999 ∈ Finset.range (11:Nat), (∑ j_1000 ∈ Finset.range ((11:Nat) - a_999), (∑ l_1001 ∈ Finset.range (((11:Nat) - a_999) - j_1000), ((∑ b_1002 ∈ Finset.range (11:Nat), (∑ i_1003 ∈ Finset.range (((11:Nat) - b_1002) - l_1001), ((Q_996 ((Numerics.roff (((16:Nat) * b_1002) + i_1003)) + l_1001) l_1001) * (M_997 (a_999 + b_1002) (j_1000 + i_1003))))) * (R_995 ((Numerics.roff (((16:Nat) * a_999) + j_1000)) + l_1001))))))
def Cl.rker0 (w : Om Real) (k_632 : Nat) (t_979 : Nat) := (pack w fun _ => (∑ a_999 ∈ Finset.range (11:Nat), (∑ j_1000 ∈ Finset.range ((11:Nat) - a_999), (∑ l_1001 ∈ Finset.range (((11:Nat) - a_999) - j_1000), (((∑ b_1002 ∈ Finset.range (11:Nat), ((∑ i_1003 ∈ Finset.range (((11:Nat) - b_1002) - l_1001), ((ln ((Cl.TB w) k_632 t_979 ((Numerics.roff (((16:Nat) * b_1002) + i_1003)) + l_1001) l_1001)) * (ln ((Cl.TM w) k_632 t_979 (a_999 + b_1002) (j_1000 + i_1003))))) % w.p)) * (ln ((Cl.TA w) k_632 t_979 ((Numerics.roff (((16:Nat) * a_999) + j_1000)) + l_1001)))) % w.p)))))
def Ht.rker0 : Ht := (Ht.mul (Ht.mul (Ht.mul (Ht.mul (Ht.mul (Ht.mul (Ht.mul Ht.TB Ht.TM) (Ht.nat 11)) (Ht.nat 11)) Ht.TA) (Ht.nat 11)) (Ht.nat 11)) (Ht.nat 11))
lemma Ok.rker0 [Ln] (k_632 : Nat) (t_979 : Nat) : Rl true Ht.rker0 (Re.rker0 (Re.TA k_632 t_979) (Re.TB k_632 t_979) (Re.TM k_632 t_979)) fun w => ln (Cl.rker0 w k_632 t_979) := by
  delta Cl.rker0 Ht.rker0; conv => arg 3; fun; fun; fun; delta Re.rker0
  beta_reduce; with_reducible exact (Rl.pack (Rl.sum (Nat.le_refl 11) fun a_999 ha_999 => (Rl.sum (Ub.sub (Nat.le_refl 11)) fun j_1000 hj_1000 => (Rl.sum (Ub.sub (Ub.sub (Nat.le_refl 11))) fun l_1001 hl_1001 => (Rl.mod (Rl.mul' (Rl.sum (Nat.le_refl 11) fun b_1002 hb_1002 => (Rl.mod (Rl.sum (Ub.sub (Ub.sub (Nat.le_refl 11))) fun i_1003 hi_1003 => (Rl.mul (Ok.TB _ _ _ _) (Ok.TM _ _ _ _))))) (Ok.TA _ _ _)))))))
def Re.rker1 (R_1004 : Nat → Real) (Q_1005 : Nat → Nat → Real) (M_1006 : Nat → Nat → Real) := (∑ a_1008 ∈ Finset.range (10:Nat), (∑ j_1009 ∈ Finset.range ((10:Nat) - a_1008), (∑ l_1010 ∈ Finset.range (((10:Nat) - a_1008) - j_1009), ((∑ b_1011 ∈ Finset.range (10:Nat), (∑ i_1012 ∈ Finset.range (((10:Nat) - b_1011) - l_1010), ((Q_1005 ((Numerics.roff (((16:Nat) * b_1011) + i_1012)) + l_1010) l_1010) * (M_1006 (a_1008 + b_1011) (j_1009 + i_1012))))) * (R_1004 ((Numerics.roff (((16:Nat) * a_1008) + j_1009)) + l_1010))))))
def Cl.rker1 (w : Om Real) (k_632 : Nat) (t_979 : Nat) := (pack w fun _ => (∑ a_1008 ∈ Finset.range (10:Nat), (∑ j_1009 ∈ Finset.range ((10:Nat) - a_1008), (∑ l_1010 ∈ Finset.range (((10:Nat) - a_1008) - j_1009), (((∑ b_1011 ∈ Finset.range (10:Nat), ((∑ i_1012 ∈ Finset.range (((10:Nat) - b_1011) - l_1010), ((ln ((Cl.TB w) k_632 t_979 ((Numerics.roff (((16:Nat) * b_1011) + i_1012)) + l_1010) l_1010)) * (ln ((Cl.TM w) k_632 t_979 (a_1008 + b_1011) (j_1009 + i_1012))))) % w.p)) * (ln ((Cl.TA w) k_632 t_979 ((Numerics.roff (((16:Nat) * a_1008) + j_1009)) + l_1010)))) % w.p)))))
def Ht.rker1 : Ht := (Ht.mul (Ht.mul (Ht.mul (Ht.mul (Ht.mul (Ht.mul (Ht.mul Ht.TB Ht.TM) (Ht.nat 10)) (Ht.nat 10)) Ht.TA) (Ht.nat 10)) (Ht.nat 10)) (Ht.nat 10))
lemma Ok.rker1 [Ln] (k_632 : Nat) (t_979 : Nat) : Rl true Ht.rker1 (Re.rker1 (Re.TA k_632 t_979) (Re.TB k_632 t_979) (Re.TM k_632 t_979)) fun w => ln (Cl.rker1 w k_632 t_979) := …  -- left out, as it's much like another proof
def Re.rker2 (R_1013 : Nat → Real) (Q_1014 : Nat → Nat → Real) (M_1015 : Nat → Nat → Real) := (∑ a_1017 ∈ Finset.range (10:Nat), (∑ j_1018 ∈ Finset.range ((10:Nat) - a_1017), (∑ l_1019 ∈ Finset.range (((10:Nat) - a_1017) - j_1018), ((∑ b_1020 ∈ Finset.range (10:Nat), (∑ i_1021 ∈ Finset.range (((10:Nat) - b_1020) - l_1019), ((Q_1014 ((Numerics.roff (((16:Nat) * b_1020) + i_1021)) + l_1019) l_1019) * (M_1015 ((((10:Nat) + a_1017) - j_1018) + b_1020) (j_1018 + i_1021))))) * (R_1013 ((Numerics.roff (((16:Nat) * a_1017) + j_1018)) + l_1019))))))

-- Left out here: 7 repetitive declarations (rker2, rker2, rker2, …, rker3).
def Re.term (k_632 : Nat) (t_979 : Nat) := (if ((Numerics.kind (Numerics.jop k_632)) < (2:Nat)) then (Re.rker0 (Re.TA k_632 t_979) (Re.TB k_632 t_979) (Re.TM k_632 t_979)) else (if (t_979 ≠ (1:Nat)) then (Re.rker1 (Re.TA k_632 t_979) (Re.TB k_632 t_979) (Re.TM k_632 t_979)) else (if ((Numerics.kind (Numerics.jop k_632)) = (2:Nat)) then (Re.rker2 (Re.TA k_632 t_979) (Re.TB k_632 t_979) (Re.TM k_632 t_979)) else (Re.rker3 (Re.TA k_632 t_979) (Re.TB k_632 t_979) (Re.TM k_632 t_979)))))
def Cl.term (w : Om Real) (k_632 : Nat) (t_979 : Nat) := (if ((Numerics.kind (Numerics.jop k_632)) < (2:Nat)) then (zker 11 (fun a j => a) w ((Cl.TA w) k_632 t_979) ((Cl.TB w) k_632 t_979) ((Cl.TM w) k_632 t_979)) else (if (t_979 ≠ (1:Nat)) then (zker 10 (fun a j => a) w ((Cl.TA w) k_632 t_979) ((Cl.TB w) k_632 t_979) ((Cl.TM w) k_632 t_979)) else (if ((Numerics.kind (Numerics.jop k_632)) = (2:Nat)) then (zker 10 (fun a j => 10+a-j) w ((Cl.TA w) k_632 t_979) ((Cl.TB w) k_632 t_979) ((Cl.TM w) k_632 t_979)) else (zker 10 (fun a j => 10-a-j) w ((Cl.TA w) k_632 t_979) ((Cl.TB w) k_632 t_979) ((Cl.TM w) k_632 t_979)))))
def Ht.term : Ht := (Ht.add Ht.rker0 (Ht.add Ht.rker1 (Ht.add Ht.rker2 Ht.rker3)))
lemma Ok.term [Ln] (k_632 : Nat) (t_979 : Nat) : Rl true Ht.term (Re.term k_632 t_979) fun w => ln (Cl.term w k_632 t_979) := by
  delta Cl.term Ht.term; conv => arg 3; fun; fun; delta Re.term
  beta_reduce; with_reducible exact (Rl.pite (Rl.ker (by with_unfolding_all exact (Ok.rker0 _ _)) (m := by delta Cl.TM Cl.MO; exact fun w _ _ => ⟨_, (apply_ite (pack w) ..).symm⟩)) (Rl.pite (Rl.ker (by with_unfolding_all exact (Ok.rker1 _ _)) (m := by delta Cl.TM Cl.MO; exact fun w _ _ => ⟨_, (apply_ite (pack w) ..).symm⟩)) (Rl.pite (Rl.ker (by with_unfolding_all exact (Ok.rker2 _ _)) (m := by delta Cl.TM Cl.MO; exact fun w _ _ => ⟨_, (apply_ite (pack w) ..).symm⟩)) (Rl.ker (by with_unfolding_all exact (Ok.rker3 _ _)) (m := by delta Cl.TM Cl.MO; exact fun w _ _ => ⟨_, (apply_ite (pack w) ..).symm⟩)))))
def Re.fine (k_632 : Nat) := (if (((Re.we k_632) < (512:Nat)) ∧ (((∑ r_1032 ∈ Finset.range (4:Nat), (Numerics.holds k_632 r_1032 (Numerics.jb k_632 ((10:Nat) + r_1032)) (4:Nat))) = (0:Nat)) ∧ (((∑ q_1033 ∈ Finset.range (24:Nat), (if (((Re.OD k_632 q_1033) * ((2:Nat) ^ (Re.TZ k_632 q_1033))) = (Re.XL k_632 q_1033)) then (0:Nat) else (1:Nat))) = (0:Nat)) ∧ (if (((Numerics.kind (Numerics.jop k_632)) + (1:Nat)) < (3:Nat)) then (((Re.CH k_632 (0:Nat)) = (Numerics.jb k_632 (12:Nat))) ∧ (((Re.CH k_632 (Re.nc k_632)) = (Numerics.jb k_632 (13:Nat))) ∧ ((∑ t_1034 ∈ Finset.range ((Re.nc k_632) + (1:Nat)), (((Numerics.holds k_632 (2:Nat) (Re.CH k_632 t_1034) ((Numerics.kind (Numerics.jop k_632)) + (1:Nat))) + ((Numerics.tn (Re.CH k_632 t_1034) ((2:Nat) * ((Numerics.kind (Numerics.jop k_632)) + (1:Nat)))) - (Numerics.tn (Re.CH k_632 t_1034) (((2:Nat) * ((Numerics.kind (Numerics.jop k_632)) + (1:Nat))) + (1:Nat))))) + (if (((Numerics.leafat (Numerics.tn (Re.CH k_632 t_1034) (12:Nat))) = (Re.CH k_632 t_1034)) ∧ ((t_1034 = (Re.nc k_632)) ∨ ((Numerics.tn (Re.CH k_632 t_1034) (((2:Nat) * ((Numerics.kind (Numerics.jop k_632)) + (1:Nat))) + (1:Nat))) = (Numerics.tn (Re.CH k_632 (t_1034 + (1:Nat))) ((2:Nat) * ((Numerics.kind (Numerics.jop k_632)) + (1:Nat))))))) then (0:Nat) else (1:Nat)))) = (0:Nat)))) else (((Re.XL k_632 (10:Nat)) = (0:Nat)) ∧ ((Re.XL k_632 (22:Nat)) = (0:Nat))))))) then (1:Nat) else (0:Nat))
def Re.go (k_632 : Nat) := (if ((Re.fine k_632) = (1:Nat)) then ((∑ t_1035 ∈ Finset.range (if ((Numerics.kind (Numerics.jop k_632)) < (2:Nat)) then (1:Nat) else (3:Nat)), (Re.term k_632 t_1035)) * (Re.BS k_632 (7:Nat))) else (Re.poison k_632))
def Cl.go (w : Om Real) (k_632 : Nat) := (if ((Re.fine k_632) = (1:Nat)) then (pack w fun _ => ((∑ t_1035 ∈ Finset.range (if ((Numerics.kind (Numerics.jop k_632)) < (2:Nat)) then (1:Nat) else (3:Nat)), (ln ((Cl.term w) k_632 t_1035))) * (ln ((Cl.BS w) k_632 (7:Nat))))) else ((Cl.poison w) k_632))
def Ht.go : Ht := (Ht.add (Ht.mul (Ht.mul Ht.term (Ht.nat (max 1 3))) Ht.BS) Ht.poison)
lemma Ok.go [Ln] (k_632 : Nat) : Rl true Ht.go (Re.go k_632) fun w => ln (Cl.go w k_632) := by
  delta Cl.go Ht.go; conv => arg 3; fun; delta Re.go
  --> ⊢ Rl true (((Ht.term.mul (Ht.nat (max 1 3))).mul Ht.BS).add Ht.poison) (if Re.fine k_632 = 1 then (∑ t_1035 ∈ Finset.range (if kind (jop k_632) < 2 then 1 else 3), Re.term k_632 t_1035) * Re.BS k_632 7 else Re.poison k_632) fun w => ln (if Re.fine k_632 = 1 then pack w fun x => (∑ t_1035 ∈ Finset.range (if kind (jop k_632) < 2 then 1 else 3), ln (Cl.term w k_632 t_1035)) * ln (Cl.BS w k_632 7) else Cl.poison w k_632)
  beta_reduce; with_reducible exact (Rl.pite (Rl.pack (Rl.mul' (Rl.sum (Ub.ite (Nat.le_refl 1) (Nat.le_refl 3)) fun t_1035 ht_1035 => (Ok.term _ _)) (Ok.BS _ _))) (Ok.poison _))
def Re.rleaf (k_632 : Nat) := (if ((Numerics.sane k_632) ≠ (0:Nat)) then (Re.poison k_632) else (if ((∑ e_1038 ∈ Finset.range (6:Nat), (Re.AC k_632 e_1038)) = (0:Nat)) then (0:Real) else (Re.go k_632)))
def Cl.rleaf (w : Om Real) (k_632 : Nat) := (if ((Numerics.sane k_632) ≠ (0:Nat)) then ((Cl.poison w) k_632) else (if ((∑ e_1038 ∈ Finset.range (6:Nat), (Re.AC k_632 e_1038)) = (0:Nat)) then 0 else ((Cl.go w) k_632)))
def Ht.rleaf : Ht := (Ht.add Ht.poison (Ht.add (Ht.nat 0) Ht.go))
lemma Ok.rleaf [Ln] (k_632 : Nat) : Rl true Ht.rleaf (Re.rleaf k_632) fun w => ln (Cl.rleaf w k_632) := by
  delta Cl.rleaf Ht.rleaf; conv => arg 3; fun; delta Re.rleaf
  --> ⊢ Rl true (Ht.poison.add ((Ht.nat 0).add Ht.go)) (if sane k_632 ≠ 0 then Re.poison k_632 else if ∑ e_1038 ∈ Finset.range 6, Re.AC k_632 e_1038 = 0 then 0 else Re.go k_632) fun w => ln (if sane k_632 ≠ 0 then Cl.poison w k_632 else if ∑ e_1038 ∈ Finset.range 6, Re.AC k_632 e_1038 = 0 then 0 else Cl.go w k_632)
  beta_reduce; with_reducible exact (Rl.pite (Ok.poison _) (Rl.pite (Rl.pz (h := Ht.nat 0)) (Ok.go _)))
def Re.rclaimed (w_1039 : Nat) := (∑ k_1041 ∈ Finset.range ((Numerics.rpar ((6:Nat) + w_1039)) % (131072:Nat)), ((((Int.cast (sv (((Numerics.rclaim w_1039 k_1041 (2:Nat)) % (2:Nat)) + (2:Nat))):Real) * (∑ i_1042 ∈ Finset.range ((Numerics.rclaim w_1039 k_1041 (4:Nat)) % (128:Nat)), ((Nat.cast ((Numerics.limb ((Numerics.rclaim w_1039 k_1041 (3:Nat)) + i_1042)) % (4294967296:Nat)):Real) * ((4294967296:Real) ^ i_1042)))) * ((2:Real) ^ ((Numerics.rclaim w_1039 k_1041 (1:Nat)) % (4096:Nat)))) * (Th.θ ((Numerics.rclaim w_1039 k_1041 (0:Nat)) % (131072:Nat)):Real)))
def Cl.rclaimed (w : Om Real) (w_1039 : Nat) := (pack w fun _ => (∑ k_1041 ∈ Finset.range ((Numerics.rpar ((6:Nat) + w_1039)) % (131072:Nat)), (((((((msgn w.p (((Numerics.rclaim w_1039 k_1041 (2:Nat)) % (2:Nat)) + (2:Nat))) * ((∑ i_1042 ∈ Finset.range ((Numerics.rclaim w_1039 k_1041 (4:Nat)) % (128:Nat)), ((((Numerics.limb ((Numerics.rclaim w_1039 k_1041 (3:Nat)) + i_1042)) % (4294967296:Nat)) * (pw w.p ((4294967296:Nat) % w.p) i_1042)) % w.p)) % w.p)) % w.p) * (pw w.p (2:Nat) ((Numerics.rclaim w_1039 k_1041 (1:Nat)) % (4096:Nat)))) % w.p) * (rnd w.d ((Numerics.rclaim w_1039 k_1041 (0:Nat)) % (131072:Nat)))) % w.p)))
def Ht.rclaimed : Ht := (Ht.mul (Ht.mul (Ht.mul (Ht.mul (Ht.sgn ((2-1)+2)) (Ht.mul (Ht.mul (Ht.nat (4294967296-1)) (Ht.pow (Ht.nat 4294967296) ((128-1)-1))) (Ht.nat (128-1)))) (Ht.pow (Ht.nat 2) (4096-1))) (Ht.nat 1)) (Ht.nat (131072-1)))
lemma Ok.rclaimed [Ln] (w_1039 : Nat) : Rl true Ht.rclaimed (Re.rclaimed w_1039) fun w => ln (Cl.rclaimed w w_1039) := by
  delta Cl.rclaimed Ht.rclaimed; conv => arg 3; fun; delta Re.rclaimed
  beta_reduce; with_reducible exact (Rl.pack (Rl.sum (Ub.mod 131072) fun k_1041 hk_1041 => (Rl.mod (Rl.mul (Rl.mod (Rl.mul (Rl.mod (Rl.mul (Rl.sgn (Nat.add_le_add (Ub.mod 2) (Nat.le_refl 2))) (Rl.mod (Rl.sum (Ub.mod 128) fun i_1042 hi_1042 => (Rl.mod (Rl.mul (Rl.nat (Ub.mod 4294967296)) (Rl.pow (Rl.mod (Rl.num 4294967296)) hi_1042))))))) (Rl.pow (Rl.num 2) (Ub.mod 4096)))) (Rl.gen (Ub.mod 131072))))))
def Re.rmain (w_1044 : Nat) := ((∑ k_1046 ∈ Finset.range (Numerics.njob % (4294967296:Nat)), (if (((4:Nat) < ((Numerics.jb k_1046 (14:Nat)) % (8:Nat))) ∧ ((min ((Numerics.jop k_1046) / (32:Nat)) (1:Nat)) = w_1044)) then (Re.rleaf k_1046) else (0:Real))) - ((Re.rclaimed w_1044) * (((166966608033225:Real)⁻¹ ^ (4:Nat)) * ((2:Real)⁻¹ ^ (1400:Nat)))))
def Cl.rmain (w : Om Real) (w_1044 : Nat) := (pack w fun _ => ((∑ k_1046 ∈ Finset.range (Numerics.njob % (4294967296:Nat)), (ln (if (((4:Nat) < ((Numerics.jb k_1046 (14:Nat)) % (8:Nat))) ∧ ((min ((Numerics.jop k_1046) / (32:Nat)) (1:Nat)) = w_1044)) then ((Cl.rleaf w) k_1046) else 0))) + (w.p - 1) * (((ln ((Cl.rclaimed w) w_1044)) * (((pw w.p (minv w.p 166966608033225) (4:Nat)) * (pw w.p (minv w.p 2) (1400:Nat))) % w.p)) % w.p)))
def Ht.rmain : Ht := (Ht.add (Ht.mul (Ht.add Ht.rleaf (Ht.nat 0)) (Ht.nat (4294967296-1))) (Ht.mul Ht.rclaimed (Ht.mul (Ht.pow (Ht.inv 166966608033225) 4) (Ht.pow (Ht.inv 2) 1400))))
lemma Ok.rmain [Ln] (w_1044 : Nat) : Rl true Ht.rmain (Re.rmain w_1044) fun w => ln (Cl.rmain w w_1044) := by
  delta Cl.rmain Ht.rmain; conv => arg 3; fun; delta Re.rmain
  beta_reduce; with_reducible exact (Rl.pack (Rl.sub (Rl.sum (Ub.mod 4294967296) fun k_1046 hk_1046 => (Rl.pite (Ok.rleaf _) (Rl.pz (h := Ht.nat 0)))) (Rl.mod (Rl.mul' (Ok.rclaimed _) (Rl.mod (Rl.mul (Rl.pow (Rl.cinv 166966608033225) (Nat.le_refl 4)) (Rl.pow (Rl.cinv 2) (Nat.le_refl 1400))))))))
lemma rmain_eq (w : Om Real) : rmain (w.P 0) (w.P 1) (w.D 0) (w.D 1) = ∑ zi ∈ Finset.range (2:Nat), ((Cl.rmain w) zi) := by bridge "… (882 characters of data)"

end RP
end
end

section -- R.Poly


open Finset Numerics
noncomputable section
namespace RP
open Re
hide tn jb jop jc js lc ls live tkid rootbox limit holds weight cell need roff rdec sane jsplit PC LG kind perm role dim leg leafat njob
def vl (v : Nat) : Real := (v - OFF) / 65536
@[simp] lemma vl_le : vl a ≤ vl b ↔ a ≤ b := by simp [vl, div_le_div_iff_of_pos_right]
lemma val_eq (h : v ≤ 2*TOP) : Re.val v = vl v := by rw [Re.val, Nat.mod_eq_of_lt om, vl, org, ulp]; /-> ⊢ (↑v + -288230376151711744) * 65536⁻¹ = (↑v - 288230376151711744) / 65536 -/ ring
lemma P2_eq (h : e < 512) : P2 e = 2^e / 2^256 := by rw [P2]; /-> ⊢ (if 256 ≤ e then 2 ^ (e % 256) else 2⁻¹ ^ (256 - e)) = 2 ^ e / 2 ^ 256 -/ split <;> [rw [(om : e%256 = e-256), pow_sub₀ _ nn om]; rw [inv_pow, pow_sub₀ _ nn om]] <;> field_simp
lemma IV_eq (h : e < 41) : IV e = (e:Real)⁻¹ := by rw [IV, Nat.mod_eq_of_lt h]
lemma dm_div {a b n : Nat} (h : b < n) : (n*a+b)/n = a := by rw [Nat.mul_add_div om, Nat.div_eq_of_lt h]; /-> ⊢ a + 0 = a -/ rfl
lemma dm_mod {a b n : Nat} (h : b < n) : (n*a+b)%n = b := by simp [Nat.mod_eq_of_lt h]
lemma QW_eq (h : i < 36) : QW (36*e+i) = (2^(e%128) / 2^64)^i := by
  rw [QW, dm_div h, dm_mod h]; congr 1; split
  --> h✝ : 64 ≤ e % 128  ⊢ 2 ^ (e % 64) = 2 ^ (e % 128) / 2 ^ 64
  · rw [(om : e%64 = e%128-64), pow_sub₀ _ nn om]; /-> ⊢ 2 ^ (e % 128) * (2 ^ 64)⁻¹ = 2 ^ (e % 128) / 2 ^ 64 -/ ring
  --> h✝ : ¬64 ≤ e % 128  ⊢ 2⁻¹ ^ (64 - e % 128) = 2 ^ (e % 128) / 2 ^ 64
  · rw [inv_pow, pow_sub₀ _ nn om]; /-> ⊢ (2 ^ 64 * (2 ^ (e % 128))⁻¹)⁻¹ = 2 ^ (e % 128) / 2 ^ 64 -/ field_simp
lemma BN_eq (h : b ≤ a) (g : a < 16) : BN (16*a+b) = a.choose b := by
  rw [BN, dm_div om, dm_mod om, Nat.mod_eq_of_lt g, if_pos h, Nat.cast_choose _ h]; /-> ⊢ ↑a.factorial * (↑b.factorial)⁻¹ * (↑(a - b).factorial)⁻¹ = ↑a.factorial / (↑b.factorial * ↑(a - b).factorial) -/ ring
abbrev F3 := Nat → Nat → Nat → Real
def S3 (f : F3) := Σ' i < nn1, Σ' j < nn1-i, Σ' l < nn1-i-j, f i j l
def P3 (f : F3) (x y z : Real) := S3 fun i j l => f i j l * (x^i * y^j * z^l)
variable {f g : F3} {x y z : Real}
lemma S3_congr (h : ∀ i j l, i+j+l < nn1 → f i j l = g i j l) : S3 f = S3 g := by
  sc i a; sc j b; sc l c; /-> i : ℕ;  a : i < 11;  j : ℕ;  b : j < 11 - i;  l : ℕ;  c : l < 11 - i - j  ⊢ f i j l = g i j l -/ exact h _ _ _ om
lemma tri_swap (n) (f : Nat → Nat → Real) : (Σ' i < n, Σ' j < n-i, f i j) = Σ' j < n, Σ' i < n-j, f i j := sum_comm' (by simp; /-> ⊢ ∀ (x y : ℕ), x < n ∧ y < n - x ↔ x < n - y ∧ y < n -/ omega)
lemma tri_diag (n) (f : Nat → Nat → Real) : (Σ' i < n, Σ' j < i+1, f i j) = Σ' j < n, Σ' l < n-j, f (j+l) j := by
  rw [← sum_range_diag_flip]; sc i a; sc j b; congr; /-> i : ℕ;  a : i < n;  j : ℕ;  b : j < i + 1  ⊢ i = j + (i - j) -/ omega
lemma S3_12 (f) : S3 f = S3 fun i j l => f j i l := by rw [S3, tri_swap, S3]; /-> ⊢ ∑ j ∈ range 11, ∑ i ∈ range (11 - j), ∑ l ∈ range (11 - i - j), f i j l = ∑ i ∈ range 11, ∑ j ∈ range (11 - i), ∑ l ∈ range (11 - i - j), f j i l -/ simp only [Nat.sub_right_comm]
lemma S3_23 (f) : S3 f = S3 fun i j l => f i l j := by sc i a; /-> i : ℕ;  a : i < 11  ⊢ ∑ j ∈ range (11 - i), ∑ l ∈ range (11 - i - j), f i j l = ∑ j ∈ range (11 - i), ∑ l ∈ range (11 - i - j), (fun i j l => f i l j) i j l -/ exact tri_swap ..
lemma P3_12 : P3 (fun i j l => f j i l) x y z = P3 f y x z := (S3_12 _).trans (S3_congr gr)
lemma P3_23 : P3 (fun i j l => f i l j) x y z = P3 f x z y := (S3_23 _).trans (S3_congr gr)
lemma S3_add : S3 f + S3 g = S3 fun i j l => f i j l + g i j l := by simp only [S3, sum_add_distrib]
lemma S3_sub : S3 f - S3 g = S3 fun i j l => f i j l - g i j l := by simp only [S3, sum_sub_distrib]
lemma S3_mul : x * S3 f = S3 fun i j l => x * f i j l := by simp only [S3, mul_sum]
lemma S3_sum {f : Nat → F3} : (Σ' t < n, S3 (f t)) = S3 fun i j l => Σ' t < n, f t i j l := by simp only [S3, sum_comm (s := range n)]
lemma S3_mid (h : ∀ i l, i+l < nn1 → (Σ' j < nn1-i-l, f i j l) = Σ' j < nn1-i-l, g i j l) : S3 f = S3 g := by
  rw [S3_23 f, S3_23 g]; sc i a; sc l b; /-> i : ℕ;  a : i < 11;  l : ℕ;  b : l < 11 - i  ⊢ ∑ l_1 ∈ range (11 - i - l), (fun i j l => f i l j) i l l_1 = ∑ l_1 ∈ range (11 - i - l), (fun i j l => g i l j) i l l_1 -/ exact h _ _ om
lemma rdec_eq (h : i+j+l < nn1) : letI p := roff (16*i+j) + l; (∀ c, (nS*c+p)/nS = c ∧ (nS*c+p)%nS = p) ∧ rdec p / 256 = i ∧ rdec p / 16 % 16 = j ∧ rdec p % 16 = l := by
  have : ∀ i < nn1, ∀ j < nn1-i, ∀ l < nn1-i-j, roff (16*i+j) + l < nS ∧ rdec (roff (16*i+j) + l) = 256*i+16*j+l := by decide +kernel
  have := this i om j om l om
  --> this : roff (16 * i + j) + l < 286 ∧ rdec (roff (16 * i + j) + l) = 256 * i + 16 * j + l
  exact ⟨om, om⟩
def row (T : Nat → Real) (c : Nat) : F3 := fun i j l => T (nS*c + (roff (16*i+j) + l))
lemma PC_zero (h : nN ≤ i+j+l ∨ live c = 0) : PC c i j l = 0 := by rw [PC, if_neg om]
def LP (c : Nat) : F3 := fun i j l => if leg c = 1 then PC c i j l else PC c i l j
lemma AN_deriv (c) : HasDerivAt (P3 (row AN c) x · z) (P3 (LP (leafat c)) x y z) y := by
  conv => arg 1; unfold P3 S3
  --> ⊢ HasDerivAt (fun x_1 => ∑ i ∈ range 11, ∑ j ∈ range (11 - i), ∑ l ∈ range (11 - i - j), (fun i j l => row AN c i j l * (x ^ i * x_1 ^ j * z ^ l)) i j l) (P3 (LP (leafat c)) x y z) y
  beta_reduce; refine (HasDerivAt.fun_sum fun i _ => .fun_sum fun j _ => .fun_sum fun l _ => (((hasDerivAt_pow j y).const_mul _).mul_const _).const_mul _).congr_deriv (S3_mid fun i l h => ?_)
  --> i l : ℕ;  h : i + l < 11
  --> ⊢ ∑ j ∈ range (11 - i - l), row AN c i j l * (x ^ i * (↑j * y ^ (j - 1)) * z ^ l) = ∑ j ∈ range (11 - i - l), LP (leafat c) i j l * (x ^ i * y ^ j * z ^ l)
  rw [(om : nn1-i-l = nN-i-l+1), sum_range_succ', sum_range_succ, LP, PC_zero om, PC_zero om]
  --> ⊢ ∑ k ∈ range (10 - i - l), row AN c i (k + 1) l * (x ^ i * (↑(k + 1) * y ^ (k + 1 - 1)) * z ^ l) + row AN c i 0 l * (x ^ i * (↑0 * y ^ (0 - 1)) * z ^ l) = ∑ x_1 ∈ range (10 - i - l), LP (leafat c) i x_1 l * (x ^ i * y ^ x_1 * z ^ l) + (if leg (leafat c) = 1 then 0 else 0) * (x ^ i * y ^ (10 - i - l) * z ^ l)
  congr 1; swap; /-> ⊢ row AN c i 0 l * (x ^ i * (↑0 * y ^ (0 - 1)) * z ^ l) = (if leg (leafat c) = 1 then 0 else 0) * (x ^ i * y ^ (10 - i - l) * z ^ l) -/ simp
  --> ⊢ ∑ k ∈ range (10 - i - l), row AN c i (k + 1) l * (x ^ i * (↑(k + 1) * y ^ (k + 1 - 1)) * z ^ l) = ∑ x_1 ∈ range (10 - i - l), LP (leafat c) i x_1 l * (x ^ i * y ^ x_1 * z ^ l)
  sc j b
  --> j : ℕ;  b : j < 10 - i - l
  --> ⊢ row AN c i (j + 1) l * (x ^ i * (↑(j + 1) * y ^ (j + 1 - 1)) * z ^ l) = LP (leafat c) i j l * (x ^ i * y ^ j * z ^ l)
  simp only [row, AN, @rdec_eq i (j+1) l om, LP, @IV_eq (j+1) om, Nat.succ_ne_zero, if_false, Nat.add_sub_cancel]; /-> ⊢ ((↑(j + 1))⁻¹ * if leg (leafat c) = 1 then PC (leafat c) i j l else PC (leafat c) i l j) * (x ^ i * (↑(j + 1) * y ^ j) * z ^ l) = (if leg (leafat c) = 1 then PC (leafat c) i j l else PC (leafat c) i l j) * (x ^ i * y ^ j * z ^ l) -/ field_simp
lemma FC_eq (c e) (h : e < 2) : S3 (fun i j l => if j = 0 then FC (nF*c + (nn1*(2*i+e)+l)) * (x^i*z^l) else 0) =
    e * P3 (row AN c) x (val (tn (leafat c) (2 * leg (leafat c) + 1))) z - P3 (row AN c) x (val (tn (leafat c) (2 * leg (leafat c)))) z := by
  simp only [P3, S3_mul, S3_sub]
  --> ⊢ … = S3 fun i j l => ↑e * (row AN c i j l * (x ^ i * Re.val … ^ j * z ^ l)) - row AN c i j l * (x ^ i * Re.val … ^ j * z ^ l)
  refine S3_mid fun i l b => ?_
  --> i l : ℕ;  b : i + l < 11  ⊢ (∑ j ∈ range (11 - i - l), …) = ∑ j ∈ range (11 - i - l), (… - …)
  rw [sum_ite_eq', if_pos gr, FC]
  generalize q : nF*c + _ = m
  --> m : ℕ;  q : 242 * c + (11 * (2 * i + e) + l) = m
  --> ⊢ (∑ j_494 ∈ range (11 - m % 242 / 22 - m % 11), AN (286 * (m / 242) + (roff (16 * (m % 242 / 22) + j_494) + m % 11)) * ((if m / 11 % 2 = 0 then 0 else YP (32 * (m / 242) + (16 + j_494))) - YP (32 * (m / 242) + j_494))) * (x ^ i * z ^ l) = …
  simp only [(om : m/nF = c ∧ m%nF/nD = i ∧ m%nn1 = l ∧ m/nn1%2 = e), sum_mul]
  --> ⊢ ∑ i_1 ∈ range (11 - i - l), AN (286 * c + (roff (16 * i + i_1) + l)) * ((if e = 0 then 0 else YP (32 * c + (16 + i_1))) - YP (32 * c + i_1)) * (x ^ i * z ^ l) = …
  sc j a
  --> j : ℕ;  a : j < 11 - i - l
  --> ⊢ AN (286 * c + (roff (16 * i + j) + l)) * ((if e = 0 then 0 else YP (32 * c + (16 + j))) - YP (32 * c + j)) * (x ^ i * z ^ l) = … - …
  simp only [YP, row, (om : (32*c+j)/32 = c ∧ (32*c+j)/16%2 = 0 ∧ (32*c+j)%16 = j), (om : (32*c+(16+j))/32 = c ∧ (32*c+(16+j))/16%2 = 1 ∧ (32*c+(16+j))%16 = j)]
  --> ⊢ … * ((if e = 0 then 0 else … ^ (j % 11)) - Re.val (tn (leafat c) (2 * leg (leafat c) + 0)) ^ (j % 11)) * (x ^ i * z ^ l) = ↑e * (AN (286 * c + (roff (16 * i + j) + l)) * (x ^ i * Re.val (tn (leafat c) (2 * leg (leafat c) + 1)) ^ j * z ^ l)) - AN (286 * c + (roff (16 * i + j) + l)) * …
  interval_cases e <;> simp <;> ring <;> grind
def bcv (b : Nat) : Real := if b/2%2 = b/4 then (if b%2 = 1 then 5 else -3) * 2⁻¹ else -1
lemma BC_eq (b) (h : j+l < 16) : BC (256*b + (16*(j+l)+l)) = (j+l).choose j * bcv b ^ l * ((-1)^(b/4%2))^j := by
  rw [BC, dm_mod om, BN_eq om h, Nat.choose_symm_add, bcv]
  generalize q : 256*b + _ = m
  --> m : ℕ;  q : 256 * b + (16 * (j + l) + l) = m
  --> ⊢ ↑((j + l).choose l) * (if m / 512 % 2 = m / 1024 then (if m / 256 % 2 = 1 then 5 else -3) * 2⁻¹ else -1) ^ (m % 16) * (-1) ^ (m / 1024 % 2 * (m / 16 % 16 - m % 16)) = ↑((j + l).choose l) * (if b / 2 % 2 = b / 4 then (if b % 2 = 1 then 5 else -3) * 2⁻¹ else -1) ^ l * ((-1) ^ (b / 4 % 2)) ^ j
  simp only [(om : m/512 = b/2), (om : m/1024 = b/4), (om : m/256 = b), (om : m%16 = l), (om : m/16 = 16*b+(j+l)), dm_mod h, Nat.add_sub_cancel, pow_mul]
lemma SH_eq (c e) (h : e < 2) : letI b := leg (leafat c); P3 (row SH (2*c+e)) x y z = P3 (row AN c) x (bcv (2*(b+1)+e) * x - y + bcv (2*(b-1)+e)) z - P3 (row AN c) x (val (tn (leafat c) (2*b))) z := by
  have k := @FC_eq x z c 0 om
  --> k : (S3 fun i j l => if j = 0 then FC (242 * c + (11 * (2 * i + 0) + l)) * (x ^ i * z ^ l) else 0) = ↑0 * P3 (row AN c) x (Re.val (tn (leafat c) (2 * leg (leafat c) + 1))) z - P3 (row AN c) x (Re.val (tn (leafat c) (2 * leg (leafat c)))) z
  rw [Nat.cast_zero, zero_mul, zero_sub] at k
  --> k : (S3 fun i j l => if j = 0 then FC (242 * c + (11 * (2 * i + 0) + l)) * (x ^ i * z ^ l) else 0) = -P3 (row AN c) x (Re.val (tn (leafat c) (2 * leg (leafat c)))) z
  rw [sub_eq_add_neg (P3 ..), ← k]
  --> ⊢ P3 (row SH (2 * c + e)) x y z = … + S3 fun i j l => if j = 0 then FC (242 * c + (11 * (2 * i + 0) + l)) * (x ^ i * z ^ l) else 0
  have : leg (leafat c) = 1 ∨ leg (leafat c) = 2 := by unfold leg; /-> ⊢ (if tn (leafat c) 9 = 4 ∨ tn (leafat c) 9 = 8 then 2 else 1) = 1 ∨ (if tn (leafat c) 9 = 4 ∨ tn (leafat c) 9 = 8 then 2 else 1) = 2 -/ grind
  generalize q : leg (leafat c) = b at *
  --> b : ℕ;  q : leg (leafat c) = b;  k : … = -P3 (row AN c) x (Re.val (tn (leafat c) (2 * b))) z
  --> this : b = 1 ∨ b = 2
  --> ⊢ P3 (row SH (2 * c + e)) x y z = P3 (row AN c) x (bcv (2 * (b + 1) + e) * x - y + bcv (2 * (b - 1) + e)) z + …
  have n : (2*c+e)/2 = c ∧ (2*c+e)%2 = e ∧ (2*(b+1)+e)/4%2 = 1 ∧ (2*(b-1)+e)/4%2 = 0 := om
  trans P3 (row SA (2*c+e)) x (bcv (2*(b+1)+e) * x - y) z
  --> ⊢ P3 (row SH (2 * c + e)) x y z = P3 (row SA (2 * c + e)) x (bcv (2 * (b + 1) + e) * x - y) z
  · have s f : S3 f = S3 fun l i j => f i j l := by rw [S3_23, S3_12]
    rw [P3, s, eq_comm, P3, s]
    --> ⊢ (S3 fun l i j => row SA (2 * c + e) i j l * (x ^ i * (bcv (2 * (b + 1) + e) * x - y) ^ j * z ^ l)) = S3 fun l i j => row SH (2 * c + e) i j l * (x ^ i * y ^ j * z ^ l)
    refine .trans ?_ (S3_congr fun l i j h => by simp only [row, SH, @rdec_eq i j l om, n, q, (om : i%16 = i), sum_mul]; /-> l i j : ℕ;  h : l + i + j < 11  ⊢ ?m.310 l i j = ∑ i_1 ∈ range (i % 14 + 1), BC (256 * (2 * (b + 1) + e) + (16 * (j + i_1) + i_1)) * SA (286 * (2 * c + e) + (roff (16 * (i - i_1) + (j + i_1)) + l)) * (x ^ i * y ^ j * z ^ l) -/ rfl)
    --> ⊢ … = S3 fun l i j => ∑ i_1 ∈ range (i % 14 + 1), BC (256 * (2 * (b + 1) + e) + (16 * (j + i_1) + i_1)) * SA (286 * (2 * c + e) + (roff (16 * (i - i_1) + (j + i_1)) + l)) * (x ^ i * y ^ j * z ^ l)
    simp only [sub_eq_add_neg, add_pow, mul_sum, sum_mul]
    --> ⊢ (S3 fun l i j => ∑ i_1 ∈ range (j + 1), row SA (2 * c + e) i j l * (x ^ i * ((bcv (2 * (b + 1) + e) * x) ^ i_1 * (-y) ^ (j - i_1) * ↑(j.choose i_1)) * z ^ l)) = …
    sc l a
    --> l : ℕ;  a : l < 11
    --> ⊢ ∑ j ∈ range (11 - l), ∑ l_1 ∈ range (11 - l - j), (fun l i j => …) l j l_1 = ∑ j ∈ range (11 - l), ∑ l_1 ∈ range (11 - l - j), (fun l i j => …) l j l_1
    simp only [sum_sigma']
    refine sum_nbij' (fun ⟨i, j, k⟩ => ⟨i+k, j-k, k⟩) (fun ⟨i, j, k⟩ => ⟨i-k, j+k, k⟩) ?_ ?_ ?_ ?_ ?_ <;> intro ⟨i, j, k⟩ <;> simp <;> try omega
    --> i j k : ℕ
    --> ⊢ i < 11 - l → j < 11 - l - i → k ≤ j → row SA (2 * c + e) i j l * (x ^ i * ((bcv (2 * (b + 1) + e) * x) ^ k * (-y) ^ (j - k) * ↑(j.choose k)) * z ^ l) = BC (256 * (2 * (b + 1) + e) + (16 * (j - k + k) + k)) * SA (286 * (2 * c + e) + (roff (16 * i + (j - k + k)) + l)) * (x ^ (i + k) * y ^ (j - k) * z ^ l)
    intro _ _ h
    --> a✝¹ : i < 11 - l;  a✝ : j < 11 - l - i;  h : k ≤ j
    obtain ⟨j, rfl⟩ := Nat.exists_eq_add_of_le' h
    --> a✝ : j + k < 11 - l - i;  h : k ≤ j + k
    --> ⊢ row SA (2 * c + e) i (j + k) l * (x ^ i * ((bcv (2 * (b + 1) + e) * x) ^ k * (-y) ^ (j + k - k) * ↑((j + k).choose k)) * z ^ l) = BC (256 * (2 * (b + 1) + e) + (16 * (j + k - k + k) + k)) * SA (286 * (2 * c + e) + (roff (16 * i + (j + k - k + k)) + l)) * (x ^ (i + k) * y ^ (j + k - k) * z ^ l)
    rw [BC_eq _ om]; simp only [n, row, Nat.add_sub_cancel, Nat.choose_symm_add]; /-> ⊢ SA (286 * (2 * c + e) + (roff (16 * i + (j + k)) + l)) * (x ^ i * ((bcv (2 * (b + 1) + e) * x) ^ k * (-y) ^ j * ↑((j + k).choose k)) * z ^ l) = ↑((j + k).choose k) * bcv (2 * (b + 1) + e) ^ k * ((-1) ^ 1) ^ j * SA (286 * (2 * c + e) + (roff (16 * i + (j + k)) + l)) * (x ^ (i + k) * y ^ j * z ^ l) -/ ring
  --> ⊢ P3 (row SA (2 * c + e)) x (bcv (2 * (b + 1) + e) * x - y) z = …
  rw [P3, P3, S3_add]
  --> ⊢ (S3 fun i j l => row SA (2 * c + e) i j l * (x ^ i * (bcv (2 * (b + 1) + e) * x - y) ^ j * z ^ l)) = S3 fun i j l => row AN c i j l * (x ^ i * … ^ j * z ^ l) + …
  refine (S3_congr fun i j l h => by simp only [row, SA, rdec_eq h, n, q, add_mul, sum_mul]; rfl).trans (S3_mid fun i l h => ?_)
  --> i l : ℕ;  h : i + l < 11
  --> ⊢ ∑ j ∈ range (11 - i - l), (∑ i_1 ∈ range (11 - i - j - l), BC (256 * (2 * (b - 1) + e) + (16 * (j + i_1) + i_1)) * AN (286 * c + (roff (16 * i + (j + i_1)) + l)) * … + (if j = 0 then FC (242 * c + (11 * (2 * i) + l)) else 0) * (x ^ i * (bcv (2 * (b + 1) + e) * x - y) ^ j * z ^ l)) = ∑ j ∈ range (11 - i - l), (… + …)
  rw [sum_add_distrib, sum_add_distrib]; congr 1
  --> ⊢ ∑ x_1 ∈ range (11 - i - l), ∑ i_1 ∈ range (11 - i - x_1 - l), BC (256 * (2 * (b - 1) + e) + (16 * (x_1 + i_1) + i_1)) * AN (286 * c + (roff (16 * i + (x_1 + i_1)) + l)) * (x ^ i * (bcv (2 * (b + 1) + e) * x - y) ^ x_1 * z ^ l) = ∑ x_1 ∈ range (11 - i - l), row AN c i x_1 l * (x ^ i * … ^ x_1 * z ^ l)
  · simp only [add_pow, mul_sum, sum_mul, tri_diag, Nat.sub_right_comm (nn1-i) _ l]
    --> ⊢ ∑ x_1 ∈ range (11 - i - l), ∑ x_2 ∈ range (11 - i - l - x_1), BC (256 * (2 * (b - 1) + e) + (16 * (x_1 + x_2) + x_2)) * AN (286 * c + (roff (16 * i + (x_1 + x_2)) + l)) * … = ∑ j ∈ range (11 - i - l), ∑ l_1 ∈ range (11 - i - l - j), row AN c i (j + l_1) l * (x ^ i * ((bcv (2 * (b + 1) + e) * x - y) ^ j * bcv (2 * (b - 1) + e) ^ (j + l_1 - j) * ↑((j + l_1).choose j)) * z ^ l)
    sc j a; sc k b
    --> q : leg (leafat c) = b✝
    --> k✝ : (S3 fun i j l => if j = 0 then FC (242 * c + (11 * (2 * i + 0) + l)) * (x ^ i * z ^ l) else 0) = -P3 (row AN c) x (Re.val (tn (leafat c) (2 * b✝))) z
    --> this : b✝ = 1 ∨ b✝ = 2
    --> n : (2 * c + e) / 2 = c ∧ (2 * c + e) % 2 = e ∧ (2 * (b✝ + 1) + e) / 4 % 2 = 1 ∧ (2 * (b✝ - 1) + e) / 4 % 2 = 0
    --> j : ℕ;  a : j < 11 - i - l;  k : ℕ;  b : k < 11 - i - l - j
    --> ⊢ BC (256 * (2 * (b✝ - 1) + e) + (16 * (j + k) + k)) * AN (286 * c + (roff (16 * i + (j + k)) + l)) * (x ^ i * (bcv (2 * (b✝ + 1) + e) * x - y) ^ j * z ^ l) = row AN c i (j + k) l * (x ^ i * ((bcv (2 * (b✝ + 1) + e) * x - y) ^ j * bcv (2 * (b✝ - 1) + e) ^ (j + k - j) * ↑((j + k).choose j)) * z ^ l)
    rw [BC_eq _ om]; simp [n, row]; /-> ⊢ ↑((j + k).choose j) * bcv (2 * (b✝ - 1) + e) ^ k * … * … = AN (286 * c + (roff (16 * i + (j + k)) + l)) * (x ^ i * (… * bcv (2 * (b✝ - 1) + e) ^ k * ↑((j + k).choose j)) * z ^ l) -/ ring
  --> ⊢ ∑ x_1 ∈ range (11 - i - l), (if x_1 = 0 then FC (242 * c + (11 * (2 * i) + l)) else 0) * (x ^ i * (bcv (2 * (b + 1) + e) * x - y) ^ x_1 * z ^ l) = ∑ x_1 ∈ range (11 - i - l), if x_1 = 0 then … else 0
  · sc j a; /-> j : ℕ;  a : j < 11 - i - l  ⊢ (if j = 0 then FC (242 * c + (11 * (2 * i) + l)) else 0) * (x ^ i * (bcv (2 * (b + 1) + e) * x - y) ^ j * z ^ l) = if j = 0 then … else 0 -/ split <;> simp [*]

open MeasureTheory Set
def prim (n : Int) (b : Real) := if n = -1 then Real.log b else b^(n+1)/(n+1)
def cutp (n : Int) (b u : Real) := (Iic b).indicator (·^n) u
lemma sing_zero (N) (c : Nat → Real) (h : IntegrableOn (fun u : Real => Σ' n < N, c n * u^(-n-1 : Int)) (Ioc 0 1)) : ∀ n < N, c n = 0 := by
  induction' N with N ih generalizing c
  --> h : IntegrableOn (fun u => ∑ n ∈ Finset.range 0, c n * u ^ (-↑n - 1)) (Set.Ioc 0 1) volume
  --> ⊢ ∀ n < 0, c n = 0
  · simp
  --> ih : ∀ (c : ℕ → ℝ), IntegrableOn (fun u => ∑ n ∈ Finset.range N, c n * u ^ (-↑n - 1)) (Set.Ioc 0 1) volume → ∀ n < N, c n = 0
  --> h : IntegrableOn (fun u => ∑ n ∈ Finset.range (N + 1), c n * u ^ (-↑n - 1)) (Set.Ioc 0 1) volume
  --> ⊢ ∀ n < N + 1, c n = 0
  have k := ih (c <| ·+1) (IntegrableOn.congr_fun ((h.mul_continuousOn_of_subset continuousOn_id sp isCompact_Icc Ioc_subset_Icc_self).sub (integrable_const (c 0))) (fun u m => by
    --> u : ℝ;  m : u ∈ Set.Ioc 0 1
    --> ⊢ ((fun x => (∑ n ∈ Finset.range (N + 1), c n * x ^ (-↑n - 1)) * id x) - fun x => c 0) u = ∑ n ∈ Finset.range N, c (n + 1) * u ^ (-↑n - 1)
    simp [sum_range_succ', add_mul, sum_mul, mul_assoc, ← zpow_add_one₀ m.1.ne', m.1.ne']; cr) sp)
  --> k : ∀ n < N, c (n + 1) = 0
  refine Nat.forall_lt_succ_left.2 ⟨by_contra fun z => ?_, k⟩
  --> z : ¬c 0 = 0  ⊢ False
  simp +contextual [sum_range_succ', fun n h => k n (Finset.mem_range.1 h), IntegrableOn, integrable_const_mul_iff (Ne.isUnit z)] at h
  --> h : Integrable Inv.inv (volume.restrict (Set.Ioc 0 1))
  simpa using (intervalIntegrable_iff_integrableOn_Ioc_of_le nn).2 h
lemma exists_Fp : ∃ L : (Real → Real) →ₗ[Real] Real, (∀ f, IntegrableOn f (Ioi 0) → L f = ∫ u in Ioi 0, f u) ∧ ∀ n : Nat, L (cutp (-n-1) 1) = prim (-n-1) 1 := by
  let G : Submodule Real ((Real → Real) × Real) := ⟨⟨⟨{p | IntegrableOn p.1 (Ioi 0) volume ∧ ∫ u in Ioi 0, p.1 u = p.2}, fun a b => ⟨a.1.add b.1, by simp [integral_add a.1 b.1, a.2, b.2]⟩⟩, integrable_zero .., sp⟩, fun c _ a => ⟨a.1.smul c, by simp [integral_const_mul, a.2]⟩⟩
  let H := G ⊔ .span Real (.range fun n : Nat => (cutp (-n-1) 1, prim (-n-1) 1))
  have ⟨L, h⟩ := H.toLinearPMap.toFun.exists_extend
  --> L : (ℝ → ℝ) →ₗ[ℝ] ℝ;  h : L ∘ₗ H.toLinearPMap.domain.subtype = H.toLinearPMap.toFun
  suffices e : ∀ f v, (f, v) ∈ H → L f = v from ⟨L, fun f i => e _ _ (Submodule.mem_sup_left ⟨i, rfl⟩), fun n => e _ _ (Submodule.mem_sup_right (Submodule.subset_span ⟨n, rfl⟩))⟩
  --> ⊢ ∀ (f : ℝ → ℝ) (v : ℝ), (f, v) ∈ H → L f = v
  rw [← H.toLinearPMap_graph_eq]
  --> ⊢ ∀ (f : ℝ → ℝ) (v : ℝ), (f, v) ∈ H.toLinearPMap.graph → L f = v
  · simp only [LinearPMap.mem_graph_iff]; rintro _ _ ⟨f, rfl, rfl⟩; /-> f : ↥H.toLinearPMap.domain  ⊢ L ↑f = ↑H.toLinearPMap f -/ exact congr($h f)
  --> ⊢ ∀ x ∈ H, x.1 = 0 → x.2 = 0
  simp only [H, Submodule.mem_sup, Finsupp.mem_span_range_iff_exists_finsupp]
  --> ⊢ ∀ (x : (ℝ → ℝ) × ℝ), (∃ y ∈ G, ∃ z, (∃ c, (c.sum fun i a => a • (cutp (-↑i - 1) 1, prim (-↑i - 1) 1)) = z) ∧ y + z = x) → x.1 = 0 → x.2 = 0
  rintro _ ⟨⟨f, v⟩, ⟨i, e⟩, _, ⟨c, rfl⟩, rfl⟩
  --> f : ℝ → ℝ;  v : ℝ;  i : IntegrableOn (f, v).1 (Set.Ioi 0) volume
  --> e : ∫ (u : ℝ) in Set.Ioi 0, (f, v).1 u = (f, v).2;  c : ℕ →₀ ℝ
  --> ⊢ ((f, v) + c.sum …).1 = 0 → ((f, v) + c.sum fun i a => a • (cutp (-↑i - 1) 1, prim (-↑i - 1) 1)).2 = 0
  have ⟨N, s⟩ := c.support.exists_nat_subset_range
  --> N : ℕ;  s : c.support ⊆ Finset.range N
  rw [c.sum_of_support_subset s _ sp, Prod.fst_add, add_eq_zero_iff_eq_neg]
  --> ⊢ (f, v).1 = -(∑ x ∈ Finset.range N, c x • (cutp (-↑x - 1) 1, prim (-↑x - 1) 1)).1 → ((f, v) + ∑ x ∈ Finset.range N, c x • (cutp (-↑x - 1) 1, prim (-↑x - 1) 1)).2 = 0
  rintro (rfl : f = _)
  --> i : IntegrableOn (-(∑ x ∈ Finset.range N, c x • (cutp (-↑x - 1) 1, prim (-↑x - 1) 1)).1, v).1 (Set.Ioi 0) volume
  --> e : ∫ (u : ℝ) in Set.Ioi 0, (-(∑ x ∈ Finset.range N, c x • (cutp (-↑x - 1) 1, prim (-↑x - 1) 1)).1, v).1 u = (-(∑ x ∈ Finset.range N, c x • (cutp (-↑x - 1) 1, prim (-↑x - 1) 1)).1, v).2
  --> ⊢ ((…, v) + …).2 = 0
  have := sing_zero N c ((i.neg.mono_set Ioc_subset_Ioi_self).congr_fun (fun u m => by simp [Prod.fst_sum, cutp, m.2]) sp)
  --> this : ∀ n < N, c n = 0
  rw [sum_eq_zero fun n m => by simp [this n (Finset.mem_range.1 m)]] at e ⊢
  --> e : ∫ (u : ℝ) in Set.Ioi 0, (-0.1, v).1 u = (-0.1, v).2  ⊢ ((-0.1, v) + 0).2 = 0
  simpa using e.symm
def Fp := exists_Fp.choose
lemma Fp_int {f} : IntegrableOn f (Ioi 0) → Fp f = ∫ u in Ioi 0, f u := exists_Fp.choose_spec.1 f
lemma Fp_congr {f g} (h : ∀ u, 0 < u → Irrational u → f u = g u) : Fp f = Fp g := by
  have : f - g =ᵐ[volume.restrict (Ioi 0)] 0 := by
    filter_upwards [ae_restrict_mem measurableSet_Ioi, (countable_range Rat.cast).ae_notMem _] with u a b using sub_eq_zero.2 (h u a b)
  rw [← sub_eq_zero, ← map_sub, Fp_int ((integrable_zero ..).congr this.symm), integral_eq_zero_of_ae this]
lemma Fp_cutp (n) (h : 0 ≤ x) : Fp (cutp n x) = prim n x := by
  have e a b (h : 0 ≤ a) (l : a ≤ b) (p : 0 ≤ n ∨ 0 < a) : Fp (cutp n b) - Fp (cutp n a) = prim n b - prim n a := by
    have p : 0 ≤ n ∨ 0 ∉ Set.uIcc a b := by simp [l]; /-> ⊢ 0 ≤ n ∨ (a ≤ 0 → b < 0) -/ grind
    rw [← map_sub, show cutp n b - cutp n a = (Set.Ioc a b).indicator (·^n) by ext; simp [cutp, indicator]; grind, Fp_int ((intervalIntegral.intervalIntegrable_zpow p).1.integrable_indicator sp).integrableOn, setIntegral_indicator sp, Set.inter_eq_right.2 gr, ← intervalIntegral.integral_of_le l, prim, prim]
    --> ⊢ ∫ (x : ℝ) in a..b, x ^ n = (if n = -1 then Real.log b else b ^ (n + 1) / (↑n + 1)) - if n = -1 then Real.log a else a ^ (n + 1) / (↑n + 1)
    split
    --> h✝ : n = -1  ⊢ ∫ (x : ℝ) in a..b, x ^ n = Real.log b - Real.log a
    · subst n; simp at p; simp [p]; /-> p✝ : 0 ≤ -1 ∨ 0 < a;  p : 0 ∉ Set.uIcc a b  ⊢ Real.log (b / a) = Real.log b - Real.log a -/ rw [Real.log_div] <;> grind [Set.mem_uIcc]
    --> h✝ : ¬n = -1  ⊢ ∫ (x : ℝ) in a..b, x ^ n = b ^ (n + 1) / (↑n + 1) - a ^ (n + 1) / (↑n + 1)
    · rw [integral_zpow gr, sub_div]
  have z : Fp (cutp n 0) = prim n 0 := by
    rw [Fp_congr (g := 0) (by simp +contextual [cutp]), prim]; /-> ⊢ Fp 0 = if n = -1 then Real.log 0 else 0 ^ (n + 1) / (↑n + 1) -/ split <;> simp [zero_zpow_eq, add_eq_zero_iff_eq_neg, *]
  have o : Fp (cutp n 1) = prim n 1 := by
    by_cases p : 0 ≤ n
    --> p : 0 ≤ n
    · linarith [e 0 1 nn nn (.inl p)]
    --> p : ¬0 ≤ n
    rw [(om : n = -(-n-1).toNat-1)]; /-> ⊢ Fp (cutp (-↑(-n - 1).toNat - 1) 1) = prim (-↑(-n - 1).toNat - 1) 1 -/ exact exists_Fp.choose_spec.2 _
  have := e x 1; have := e 1 x; /-> this✝ : 0 ≤ x → x ≤ 1 → 0 ≤ n ∨ 0 < x → Fp (cutp n 1) - Fp (cutp n x) = prim n 1 - prim n x;  this : 0 ≤ 1 → 1 ≤ x → 0 ≤ n ∨ 0 < 1 → Fp (cutp n x) - Fp (cutp n 1) = prim n x - prim n 1 -/ grind only

end RP
end
end

section -- R.Op

open MeasureTheory Set
noncomputable section
namespace RP
abbrev X := Real × Real × Real
abbrev Dom (x : X) := |x.1| ≤ 1
def alg : Subalgebra Real (X → Real) where
  carrier := {f | Bm f}
  add_mem' := Bm.add
  mul_mem' := Bm.mul
  algebraMap_mem' := Bm.const
def BM : Type := alg deriving CommRing, Algebra Real
instance : FunLike BM X Real := ⟨Subtype.val, Subtype.val_injective⟩
def mk (f : X → Real) (h : Bm f := by bm) : BM := ⟨f, h⟩
variable {f g : BM} {x : X} {c : Real} {l : Nat} {m : X → Real}
@[simp] lemma bm_apply {h} : mk m h x = m x := rfl
@[simp] lemma bm_ops : (f+g) x = f x + g x ∧ (f-g) x = f x - g x ∧ (f*g) x = f x * g x := ⟨rfl, rfl, rfl⟩
@[simp] lemma bm_one : (1:BM) x = 1 ∧ (0:BM) x = 0 := ⟨rfl, rfl⟩
@[simp] lemma bm_smul : (c • f) x = c * f x := rfl
@[simp] lemma bm_neg : (-f) x = -f x := rfl
@[ext] lemma bm_ext : (∀ x, f x = g x) → f = g := DFunLike.ext _ _
@[fun_prop] lemma bm_meas : Measurable f := f.2.1
lemma _root_.BM.bm {α} [MeasurableSpace α] (f : BM) {u : α → X} (h : Measurable u) : Bm fun a => f (u a) := Bm.comp f.2 h
lemma BM.b (f : BM) : Bm f := f.2
instance : Preorder BM where
  le f g := ∀ x, Dom x → f x ≤ g x
  le_refl := sp
  le_trans := gr
lemma le_def : f ≤ g ↔ ∀ x, Dom x → f x ≤ g x := .rfl
instance : IsOrderedAddMonoid BM where add_le_add_left := by simp [le_def]
instance : PosSMulMono Real BM := ⟨fun _ c _ _ h x d => mul_le_mul_of_nonneg_left (h x d) c⟩
def stp (l : Nat) (a : Real) (x : X) : X := if l = 1 then (x.1, a - x.1 - x.2.1, x.2.2) else (x.1, x.2.1, x.1 * a - 1 - x.2.2)
def nv (x : X) := max |x.2.1| |x.2.2|
def Sm (x : X) : X := if |x.2.2| ≤ |x.2.1| then (x.2.2/x.2.1, 1/x.2.1, x.1/x.2.1) else (x.2.1/x.2.2, x.1/x.2.2, 1/x.2.2)
@[fun_prop] lemma stp_meas : Measurable fun z : _ × _ => stp l z.1 z.2 := by (unfold stp; /-> ⊢ Measurable fun z => if l = 1 then (z.2.1, z.1 - z.2.1 - z.2.2.1, z.2.2.2) else (z.2.1, z.2.2.1, z.2.1 * z.1 - 1 - z.2.2.2) -/ fun_prop)
@[fun_prop] lemma nv_meas : Measurable nv := by (unfold nv; /-> ⊢ Measurable fun x => max |x.2.1| |x.2.2| -/ fun_prop)
@[fun_prop] lemma Sm_meas : Measurable Sm := by (unfold Sm; /-> ⊢ Measurable fun x => if |x.2.2| ≤ |x.2.1| then (x.2.2 / x.2.1, 1 / x.2.1, x.1 / x.2.1) else (x.2.1 / x.2.2, x.1 / x.2.2, 1 / x.2.2) -/ fun_prop)
@[simp] lemma stp_fst : (stp l c x).1 = x.1 := by grind [stp]
lemma nv_nn (x) : 0 ≤ nv x := by simp [nv]
@[simp] lemma Sm_dom (x) : Dom (Sm x) := by
  unfold Sm; /-> ⊢ Dom (if |x.2.2| ≤ |x.2.1| then (x.2.2 / x.2.1, 1 / x.2.1, x.1 / x.2.1) else (x.2.1 / x.2.2, x.1 / x.2.2, 1 / x.2.2)) -/ split <;> simp only [Dom, abs_div] <;> exact div_le_one_of_le₀ la ps
def av (l) (f : X → Real) (x) := ∫ a, f (stp l a x) ∂U
lemma av_bm : Bm m → Bm (av l m) := fun ⟨_, C, h⟩ => ⟨by (unfold av; fun_prop), C, fun x => by
  --> ⊢ |av l m x| ≤ C
  simpa [av] using norm_integral_le_of_norm_le_const (μ := U) (f := fun a => m (stp l a x)) (.of_forall fun _ => h _)⟩
def B (l : Nat) : Module.End Real BM where
  toFun f := mk _ (av_bm (l := l) f.b)
  map_add' f g := bm_ext fun x => integral_add (BM.bm f fp).int (BM.bm g fp).int
  map_smul' c f := by ext; /-> ⊢ (mk (av l ⇑(c • f)) ⋯) x✝ = ((RingHom.id ℝ) c • mk (av l ⇑f) ⋯) x✝ -/ simp [av, integral_const_mul]
def S : Module.End Real BM := ⟨⟨fun f => mk fun x => f (Sm x), fun _ _ => rfl⟩, fun _ _ => rfl⟩
lemma B_ap : B l f x = ∫ a, f (stp l a x) ∂U := rfl
@[simp] lemma S_ap : S f x = f (Sm x) := rfl
@[simp] lemma S_one : S 1 = 1 := rfl
@[simp] lemma B_one : B l 1 = 1 := by ext; /-> x✝ : X  ⊢ ((B l) 1) x✝ = 1 x✝ -/ simp [B_ap]
lemma B_le (c) (h : ∀ a, -3/2 ≤ a ∧ a ≤ 5/2 ∧ a ≠ c → f (stp l a x) ≤ g (stp l a x)) : B l f x ≤ B l g x :=
  integral_mono_ae (BM.bm f fp).int (BM.bm g fp).int ((aeU c).mono h)
@[gcongr] lemma B_mono (h : f ≤ g) : B l f ≤ B l g := fun x d => B_le 0 fun _ _ => h _ (by simpa [Dom])
lemma B1_mono (h : ∀ x, Dom x → x.2.1 ≠ 0 → f x ≤ g x) : B 1 f ≤ B 1 g := fun x d => B_le (x.1 + x.2.1) fun _ _ => h _ d (by grind [stp])
@[gcongr] lemma S_mono (h : f ≤ g) : S f ≤ S g := fun x _ => h _ sp
lemma B_nn (h : 0 ≤ f) : 0 ≤ B l f := by simpa using B_mono h
lemma S_nn (h : 0 ≤ f) : 0 ≤ S f := S_mono h
abbrev vt : Measure Real := volume.restrict (Ioo (-1) 1)
abbrev vol : Measure X := vt.prod volume
def Gen (x : X) := |x.1| < 1 ∧ x.1 ≠ 0 ∧ x.2.1 ≠ 0 ∧ x.2.2 ≠ 0 ∧ |x.2.1| ≠ |x.2.2|
lemma ae3 {μ : Measure Real} {p : X → Prop} (m : Measurable p) (h : ∀ᵐ a ∂μ, ∀ᵐ b, ∀ᵐ c, p (a, b, c)) : ∀ᵐ x ∂μ.prod volume, p x :=
  (Measure.ae_prod_iff_ae_ae m.setOf).2 (h.mono fun _ => (Measure.ae_prod_iff_ae_ae (p := fun x => p (_, x)) (Measurable.setOf fp)).2)
lemma aeGen : ∀ᵐ x ∂vol, Gen x := by
  refine ae3 (by (unfold Gen; fun_prop)) ?_
  --> ⊢ ∀ᵐ (a : ℝ) ∂vt, ∀ᵐ (b : ℝ) (c : ℝ), Gen (a, b, c)
  filter_upwards [ae_restrict_mem measurableSet_Ioo, vt.ae_ne 0] with a _ _
  --> a : ℝ;  a✝¹ : a ∈ Ioo (-1) 1;  a✝ : a ≠ 0
  filter_upwards [volume.ae_ne 0] with b _
  --> b : ℝ;  a✝ : b ≠ 0  ⊢ ∀ᵐ (c : ℝ), Gen (a, b, c)
  filter_upwards [volume.ae_ne 0, volume.ae_ne b, volume.ae_ne (-b)]; /-> ⊢ ∀ (a_1 : ℝ), a_1 ≠ 0 → a_1 ≠ b → a_1 ≠ -b → Gen (a, b, a_1) -/ grind [Gen]
lemma stp_mp (l) : MeasurePreserving (fun z => (z.1, stp l z.1 z.2)) (U.prod vol) (U.prod vol) := by
  refine .skew_product (.id _) fp (.of_forall fun a => MeasurePreserving.map_eq ?_)
  --> a : ℝ  ⊢ MeasurePreserving (stp l a) vol vol
  have h (c : Real) := volume.measurePreserving_sub_left c
  --> h : ∀ (c : ℝ), MeasurePreserving (fun t => c - t) volume volume
  unfold stp; split
  --> h✝ : l = 1  ⊢ MeasurePreserving (fun x => (x.1, a - x.1 - x.2.1, x.2.2)) vol vol
  · exact .skew_product (g := fun t (v : _ × _) => (a - t - v.1, v.2)) (.id _) fp (.of_forall fun _ => ((h _).prod (.id _)).2)
  --> h✝ : ¬l = 1  ⊢ MeasurePreserving (fun x => (x.1, x.2.1, x.1 * a - 1 - x.2.2)) vol vol
  · exact .skew_product (g := fun t (v : _ × _) => (v.1, t * a - 1 - v.2)) (.id _) fp (.of_forall fun _ => (MeasurePreserving.prod (.id _) (h _)).2)
@[implicit_reducible] def L1 (m : X → Real) := Measurable m ∧ Integrable m vol
lemma L1.mul {f} (h : L1 m) : Bm f → L1 fun x => m x * f x := fun ⟨a, _, b⟩ => ⟨h.1.mul a, h.2.mul_bdd fp (.of_forall b)⟩
lemma L1.add {f} (h : L1 m) (g : L1 f) : L1 fun x => m x + f x := ⟨h.1.add g.1, h.2.add g.2⟩
lemma L1.sub {f} (h : L1 m) (g : L1 f) : L1 fun x => m x - f x := ⟨h.1.sub g.1, h.2.sub g.2⟩
def L1.ip (h : L1 m) : BM →ₗ[Real] Real where
  toFun f := ∫ x, m x * f x ∂vol
  map_add' f g := by simp [mul_add, integral_add (h.mul f.b).2 (h.mul g.b).2]
  map_smul' c f := by simp [mul_left_comm _ c, integral_const_mul]
lemma L1.stp (h : L1 m) (l) : Integrable (fun z => m (stp l z.1 z.2)) (U.prod vol) := (stp_mp l).integrable_comp_of_integrable (h.2.comp_snd U)
lemma L1.B (h : L1 m) (l) : L1 (av l m) := ⟨meas_int (h.1.comp fp), (h.stp l).integral_prod_right⟩
lemma ip_B (h : L1 m) : h.ip (B l f) = (h.B l).ip f := by
  have ⟨C, b⟩ := f.b.2
  --> C : ℝ;  b : ∀ (x : X), |f x| ≤ C
  have := h.1
  --> this : Measurable m
  simp [L1.ip, B_ap, av, ← integral_const_mul, ← integral_mul_const]
  --> ⊢ ∫ (x : X), ∫ (a : ℝ), m x * f (stp l a x) ∂U ∂vol = ∫ (x : X), ∫ (a : ℝ), m (stp l a x) * f x ∂U ∂vol
  rw [← integral_prod_symm _ ((h.stp l).mul_bdd (g := (f ·.2)) fp (.of_forall fun _ => b _)), ← integral_prod_symm _ ((h.2.comp_snd U).mul_bdd (g := fun z => f (stp l z.1 z.2)) fp (.of_forall fun _ => b _))]
  --> ⊢ ∫ (z : ℝ × X), m z.2 * f (stp l z.1 z.2) ∂U.prod vol = ∫ (z : ℝ × X), m (stp l z.1 z.2) * f z.2 ∂U.prod vol
  nth_rw 1 [← (stp_mp l).2, integral_map fp fp]
  --> ⊢ ∫ (x : ℝ × X), m (x.1, stp l x.1 x.2).2 * f (stp l (x.1, stp l x.1 x.2).1 (x.1, stp l x.1 x.2).2) ∂U.prod vol = …
  have e a x : stp l a (stp l a x) = x := by grind [stp]
  simp [e]
lemma Sm_Sm (h : Gen x) : Sm (Sm x) = x := by
  obtain ⟨t, a, b⟩ := x
  --> t a b : ℝ;  h : Gen (t, a, b)  ⊢ Sm (Sm (t, a, b)) = (t, a, b)
  obtain ⟨h, -, p, q, -⟩ := h
  --> h : |(t, a, b).1| < 1;  p : (t, a, b).2.1 ≠ 0;  q : (t, a, b).2.2 ≠ 0
  simp at *
  --> h : |t| < 1;  p : ¬a = 0;  q : ¬b = 0
  by_cases g : |b| ≤ |a| <;> simp [Sm, g, abs_div, -one_div, div_le_div_iff_of_pos_right, p, q, h.le, h.not_ge] <;> grind
lemma nv_Sm (h : Dom x) : nv (Sm x) = (nv x)⁻¹ := by
  have := div_le_div_of_nonneg_right h (nv_nn x)
  --> this : |x.1| / nv x ≤ 1 / nv x
  rcases le_or_gt |x.2.2| |x.2.1| with g | g
  --> g : |x.2.2| ≤ |x.2.1|
  · simpa [nv, Sm, g, abs_div] using this
  --> g : |x.2.1| < |x.2.2|
  · simpa [nv, Sm, g.le, g.not_ge, abs_div] using this
def sheet (F : X → ENNReal) := ∫⁻ (x) (z) (y), oR (ind (|y/x| < 1 ∧ |z| < 1)) * F (z, x, y)
lemma sheets {F} (h : Measurable F) : ∫⁻ x, F x ∂vol = sheet F + sheet fun x => F (x.1, x.2.swap) := by
  have e F (h : Measurable F) : sheet F = ∫⁻ x, oR (ind (|x.2.2/x.2.1| < 1)) * F x ∂vol := by
    rw [sheet, lintegral_lintegral_swap fp, lintegral_prod _ fp, ← lintegral_indicator sp]
    --> ⊢ ∫⁻ (y : ℝ) (x : ℝ) (y_1 : ℝ), oR (ind (|y_1 / x| < 1 ∧ |y| < 1)) * F (y, x, y_1) = ∫⁻ (a : ℝ), (Ioo (-1) 1).indicator (fun x => ∫⁻ (y : ℝ × ℝ), oR (ind (|(x, y).2.2 / (x, y).2.1| < 1)) * F (x, y) ∂volume) a ∂volume
    refine lintegral_congr fun z => ?_
    --> z : ℝ
    --> ⊢ ∫⁻ (x : ℝ) (y : ℝ), oR (ind (|y / x| < 1 ∧ |z| < 1)) * F (z, x, y) = (Ioo (-1) 1).indicator … z
    by_cases g : |z| < 1 <;> simp [← abs_lt, g]
    --> g : |z| < 1
    --> ⊢ ∫⁻ (x : ℝ) (y : ℝ), oR (ind (|y / x| < 1)) * F (z, x, y) = ∫⁻ (y : ℝ × ℝ), oR (ind (|y.2 / y.1| < 1)) * F (z, y) ∂volume
    erw [lintegral_prod _ fp]
  rw [e _ h, e _ fp]
  --> ⊢ ∫⁻ (x : X), F x ∂vol = ∫⁻ (x : X), oR (ind (|x.2.2 / x.2.1| < 1)) * F x ∂vol + ∫⁻ (x : X), oR (ind (|x.2.2 / x.2.1| < 1)) * F (x.1, x.2.swap) ∂vol
  conv => enter [2, 2]; erw [← ((MeasurePreserving.id vt).prod Measure.measurePreserving_swap).lintegral_comp fp]
  --> ⊢ ∫⁻ (x : X), F x ∂vol = … + ∫⁻ (a : ℝ × ℝ × ℝ), oR (ind (|(Prod.map id Prod.swap a).2.2 / (Prod.map id Prod.swap a).2.1| < 1)) * F ((Prod.map id Prod.swap a).1, (Prod.map id Prod.swap a).2.swap) ∂vt.prod (volume.prod volume)
  erw [← lintegral_add_left fp]
  --> ⊢ ∫⁻ (x : X), F x ∂vol = ∫⁻ (a : X), oR (ind (|a.2.2 / a.2.1| < 1)) * F a + … ∂vol
  refine lintegral_congr_ae (aeGen.mono fun (t, a, b) ⟨_, _, p, q, r⟩ => ?_)
  --> x✝¹ : X;  t a b : ℝ;  x✝ : Gen (t, a, b);  left✝¹ : |(t, a, b).1| < 1;  left✝ : (t, a, b).1 ≠ 0
  --> p : (t, a, b).2.1 ≠ 0;  q : (t, a, b).2.2 ≠ 0;  r : |(t, a, b).2.1| ≠ |(t, a, b).2.2|
  --> ⊢ F (t, a, b) = (fun a => …) (t, a, b)
  simp at *
  --> left✝¹ : |t| < 1;  left✝ : ¬t = 0;  p : ¬a = 0;  q : ¬b = 0;  r : ¬|a| = |b|
  --> ⊢ F (t, a, b) = oR (ind (|b / a| < 1)) * F (t, a, b) + oR (ind (|a / b| < 1)) * F (t, a, b)
  rcases lt_or_gt_of_ne r with r | r <;> simp [abs_div, div_lt_one, p, q, r, r.not_gt]
lemma sheet_S {F G : X → ENNReal} (m : Measurable F) (h : ∀ z x y, |y| < |x| → G (z, x, y) = oR (x^4)⁻¹ * F (y/x, 1/x, z/x)) : sheet F = sheet G := by
  rw [sheet, lint_inv one_ne_zero]
  --> ⊢ ∫⁻ (a : ℝ), oR (|1| / a ^ 2) * ∫⁻ (z : ℝ) (y : ℝ), oR (ind (|y / (1 / a)| < 1 ∧ |z| < 1)) * F (z, 1 / a, y) = sheet G
  refine lintegral_congr_ae ((volume.ae_ne 0).mono fun x n => ?_)
  --> x : ℝ;  n : x ≠ 0
  --> ⊢ (fun a => …) x = (fun x => ∫⁻ (z : ℝ) (y : ℝ), oR (ind (|y / x| < 1 ∧ |z| < 1)) * G (z, x, y)) x
  have i := inv_ne_zero n
  --> i : x⁻¹ ≠ 0
  dsimp
  --> ⊢ oR (|1| / x ^ 2) * ∫⁻ (z : ℝ) (y : ℝ), oR (ind (|y / (1 / x)| < 1 ∧ |z| < 1)) * F (z, 1 / x, y) = …
  rw [lintegral_lintegral_swap fp, ← lintegral_const_mul' _ _ sp, lint_aff i 0]
  --> ⊢ ∫⁻ (a : ℝ), oR |x⁻¹| * (oR (|1| / x ^ 2) * ∫⁻ (x_1 : ℝ), oR (ind (|(x⁻¹ * a + 0) / (1 / x)| < 1 ∧ |x_1| < 1)) * F (x_1, 1 / x, x⁻¹ * a + 0)) = …
  congr! 2 with z
  --> z : ℝ
  --> ⊢ oR |x⁻¹| * (oR (|1| / x ^ 2) * ∫⁻ (x_1 : ℝ), oR (ind (|(x⁻¹ * z + 0) / (1 / x)| < 1 ∧ |x_1| < 1)) * F (x_1, 1 / x, x⁻¹ * z + 0)) = ∫⁻ (y : ℝ), …
  rw [← mul_assoc, ← lintegral_const_mul' _ _ (by finiteness), lint_aff i 0]
  --> ⊢ ∫⁻ (a : ℝ), oR |x⁻¹| * (oR |x⁻¹| * oR (|1| / x ^ 2) * (oR (ind (|(x⁻¹ * z + 0) / (1 / x)| < 1 ∧ |x⁻¹ * a + 0| < 1)) * F (x⁻¹ * a + 0, 1 / x, x⁻¹ * z + 0))) = …
  congr! 2 with y
  --> y : ℝ
  --> ⊢ oR |x⁻¹| * (oR |x⁻¹| * oR (|1| / x ^ 2) * (oR (ind (|(x⁻¹ * z + 0) / (1 / x)| < 1 ∧ |x⁻¹ * y + 0| < 1)) * F (x⁻¹ * y + 0, 1 / x, x⁻¹ * z + 0))) = …
  simp only [add_zero, inv_mul_eq_div, div_div_div_cancel_right₀ n, div_one, abs_div, div_lt_one (abs_pos.2 n)]
  --> ⊢ oR |x⁻¹| * (oR |x⁻¹| * oR (|1| / x ^ 2) * (oR (ind (|z| < 1 ∧ |y| < |x|)) * F (y / x, 1 / x, z / x))) = oR (ind (|y| < |x| ∧ |z| < 1)) * G (z, x, y)
  by_cases g : |y| < |x|
  --> g : |y| < |x|
  · simp (disch := positivity) only [h _ _ _ g, ← mul_assoc, ← ENNReal.ofReal_mul, and_comm]
    --> ⊢ oR (|x⁻¹| * |x⁻¹| * (|1| / x ^ 2) * ind (|y| < |x| ∧ |z| < 1)) * F (y / x, 1 / x, z / x) = oR (ind (|y| < |x| ∧ |z| < 1) * (x ^ 4)⁻¹) * F (y / x, 1 / x, z / x)
    congr 2; rw [abs_inv]; field_simp; /-> ⊢ |1| * x ^ 2 * ind (|y| < |x| ∧ |z| < 1) = |x| ^ 2 * ind (|y| < |x| ∧ |z| < 1) -/ simp
  --> g : ¬|y| < |x|
  · simp [g]
lemma Sm_mp : MeasurePreserving Sm (vol.withDensity fun x => ((nv x^4)⁻¹).toNNReal) vol := by
  refine ⟨fp, Measure.ext_of_lintegral _ fun F h => ?_⟩
  --> F : X → ENNReal;  h : Measurable F
  --> ⊢ ∫⁻ (a : X), F a ∂Measure.map Sm (vol.withDensity fun x => ↑(nv x ^ 4)⁻¹.toNNReal) = ∫⁻ (a : X), F a ∂vol
  rw [lintegral_map h fp, lintegral_withDensity_eq_lintegral_mul _ fp fp, sheets h, sheets fp, eq_comm]
  --> ⊢ (sheet F + sheet fun x => F (x.1, x.2.swap)) = sheet ((fun x => ↑(nv x ^ 4)⁻¹.toNNReal) * fun a => F (Sm a)) + sheet fun x => ((fun x => ↑(nv x ^ 4)⁻¹.toNNReal) * fun a => F (Sm a)) (x.1, x.2.swap)
  congr 1 <;> exact sheet_S fp fun z x y h => by simp [nv, Sm, h.le, h.not_ge, Even.pow_abs (gr : Even 4), ENNReal.ofReal]
def St (m : X → Real) (x) := (nv x^4)⁻¹ * m (Sm x)
lemma nv4 : 0 ≤ nv x ^ 4 := ps
lemma L1.S (h : L1 m) : L1 (St m) := ⟨.mul fp (h.1.comp fp), by
  --> ⊢ Integrable (St m) vol
  unfold St; /-> ⊢ Integrable (fun x => (nv x ^ 4)⁻¹ * m (Sm x)) vol -/ simpa [NNReal.smul_def, nv4] using (integrable_withDensity_iff_integrable_smul fp).1 (Sm_mp.integrable_comp_of_integrable h.2)⟩
lemma int_St (h : Measurable m) : ∫ x, m x ∂vol = ∫ x, St m x ∂vol := by
  nth_rw 1 [← Sm_mp.2, integral_map fp fp, integral_withDensity_eq_integral_smul fp]
  --> ⊢ ∫ (x : X), (nv x ^ 4)⁻¹.toNNReal • m (Sm x) ∂vol = ∫ (x : X), St m x ∂vol
  simp [NNReal.smul_def, nv4, St]
lemma ip_S (h : L1 m) : h.ip (S f) = h.S.ip f :=
  (int_St (h.mul (S f).b).1).trans (integral_congr_ae (aeGen.mono fun x g => by simp [St, Sm_Sm g, mul_assoc]))
variable {n : X → Real}
lemma ip_le {h : L1 m} {k : L1 n} (H : ∀ x, Gen x → m x * f x ≤ n x * g x) : h.ip f ≤ k.ip g :=
  integral_mono_ae (h.mul f.b).2 (k.mul g.b).2 (aeGen.mono H)
lemma ip_eq {h : L1 m} {k : L1 n} (H : ∀ x, Gen x → m x * f x = n x * g x) : h.ip f = k.ip g := integral_congr_ae (aeGen.mono H)
lemma ip_add (h : L1 m) (k : L1 n) : h.ip f + k.ip f = (h.add k).ip f := by
  simp [L1.ip, add_mul, integral_add (h.mul f.b).2 (k.mul f.b).2]
lemma ip_sub (h : L1 m) (k : L1 n) : (h.sub k).ip f = h.ip f - k.ip f := by
  simp [L1.ip, sub_mul, integral_sub (h.mul f.b).2 (k.mul f.b).2]
lemma nv_stp (d : Dom x) (h : -3/2 ≤ a ∧ a ≤ 5/2) (l) : |nv (stp l a x) - nv x| ≤ 7/2 := by
  have : |x.1*a| ≤ 1*(5/2) := by rw [abs_mul]; gcongr; /-> ⊢ |a| ≤ 5 / 2 -/ grind
  refine (abs_max_sub_max_le_max ..).trans (max_le ?_ ?_) <;> unfold stp <;> split <;> simp only <;> grind

end RP
end
end

section -- R.Geo


open Finset Numerics MeasureTheory
noncomputable section
namespace RP
lemma flt_eq (a b c d) : flt a b c d = if a*d < c*b then 1 else 0 := by
  have k a b c d (p : 0 < b) (q : 0 < d) : (if a/b < c/d then 1 else if c/d < a/b then 0 else if a%b*d < c%d*b then 1 else 0) = if a*d < c*b then 1 else 0 := by
    have e a b c d (p : 0 < b) (q : 0 < d) (h : a/b < c/d) : a*d < c*b := by
      nlinarith [(Nat.div_lt_iff_lt_mul p).1 h, Nat.div_mul_le_self c d]
    rcases lt_trichotomy (a/b) (c/d) with h | h | h
    --> h : a / b < c / d
    · simp [h, e _ _ _ _ p q h]
    --> h : a / b = c / d
    · simp only [h, lt_irrefl, if_false]; congr! 1
      --> ⊢ a % b * d < c % d * b ↔ a * d < c * b
      have u := congr($(a.div_add_mod b) * d); have v := congr($(c.div_add_mod d) * b); rw [h] at u
      --> u : (b * (c / d) + a % b) * d = a * d;  v : (d * (c / d) + c % d) * b = c * b
      constructor <;> intro <;> linarith
    --> h : c / d < a / b
    · simp [h, h.not_gt, (e _ _ _ _ q p h).le]
  rw [flt]; split; /-> h✝ : max (max a b) (max c d) < 4294967296  ⊢ (if a * d < c * b then 1 else 0) = if a * d < c * b then 1 else 0 -/ rfl
  --> h✝ : ¬max (max a b) (max c d) < 4294967296
  --> ⊢ (if b = 0 ∨ c = 0 then 0 else if a = 0 ∨ d = 0 then 1 else if a < b then if d ≤ c then 1 else if d / c < b / a then 1 else if b / a < d / c then 0 else if d % c * a < b % a * c then 1 else 0 else if a / b < c / d then 1 else if c / d < a / b then 0 else if a % b * d < c % d * b then 1 else 0) = if a * d < c * b then 1 else 0
  split; /-> h✝ : b = 0 ∨ c = 0  ⊢ 0 = if a * d < c * b then 1 else 0 -/ grind
  --> h✝ : ¬(b = 0 ∨ c = 0)  ⊢ (if a = 0 ∨ d = 0 then 1 else …) = if a * d < c * b then 1 else 0
  split; /-> h✝ : a = 0 ∨ d = 0  ⊢ 1 = if a * d < c * b then 1 else 0 -/ rw [if_pos (by rcases ‹a = 0 ∨ _› with h | h <;> simp [h] <;> omega)]
  --> h✝ : ¬(a = 0 ∨ d = 0)  ⊢ (if a < b then … else …) = if a * d < c * b then 1 else 0
  rw [k _ _ _ _ om om, k _ _ _ _ om om, mul_comm d, mul_comm b]
  --> ⊢ (if a < b then if d ≤ c then 1 else if a * d < c * b then 1 else 0 else if a * d < c * b then 1 else 0) = if a * d < c * b then 1 else 0
  have := @Nat.mul_lt_mul_of_lt_of_le a b d c; /-> this : a < b → d ≤ c → 0 < c → a * d < b * c -/ grind only
def JJ (a b c d : Nat) (u : Real) := a < b*u ∧ d*u < c
def Below (a s b t : Nat) (tie : Prop) (u : Real) := if s = t then a < b ∨ tie ∧ a = b else a + s*u < b + t*u
lemma clip_gen {a s b t : Nat → Nat} {tie : Nat → Prop} [DecidablePred tie] (F : Nat → Nat → Nat → Nat → Nat → Nat → Nat)
    (h : ∀ k m d n e q, F k m d n e q = letI lo := (if s k < t k then flt m d (a k - b k) (t k - s k) else 0) = 0; letI hi := (if t k < s k then flt (b k - a k) (s k - t k) n e else 0) = 0
      if flt m d n e = 0 then 0 else if k = 0 then if q = 0 then m else if q = 1 then d else if q = 2 then n else e else if s k = t k ∧ b k + (if tie k then 1 else 0) ≤ a k then 0
      else F (k-1) (if lo then m else a k - b k) (if lo then d else t k - s k) (if hi then n else b k - a k) (if hi then e else s k - t k) q) (k m d n e) (e0 : 0 < e) :
    letI r := F k m d n e; (r 0 = 0 ∧ r 2 = 0 ∨ 0 < r 3 ∧ r 0 * r 3 < r 2 * r 1) ∧ ∀ u, 0 < u → (JJ (r 0) (r 1) (r 2) (r 3) u ↔ JJ m d n e u ∧ ∀ j < k, Below (a (j+1)) (s (j+1)) (b (j+1)) (t (j+1)) (tie (j+1)) u) := by
  simp only [flt_eq, ite_eq_right_iff, one_ne_zero, imp_false] at h
  --> h : ∀ (k m d n e q : ℕ), F k m d n e q = if ¬m * e < n * d then 0 else if k = 0 then … else if … then 0 else F (k - 1) (if s k < t k → ¬m * (t k - s k) < (a k - b k) * d then m else a k - b k) (if s k < t k → ¬m * (t k - s k) < (a k - b k) * d then d else t k - s k) (if t k < s k → ¬(b k - a k) * e < n * (s k - t k) then n else b k - a k) (if t k < s k → ¬(b k - a k) * e < n * (s k - t k) then e else s k - t k) q
  have z m d n e (h : ¬m*e < n*d) u (p : 0 < u) : ¬JJ m d n e u := fun ⟨a, b⟩ => h (by rify; /-> e0 : 0 < e✝;  h : ¬m * e < n * d;  u : ℝ;  p : 0 < u;  x✝ : JJ m d n e u;  a : ↑m < ↑d * u;  b : ↑e * u < ↑n  ⊢ ↑m * ↑e < ↑n * ↑d -/ nlinarith [mul_lt_mul'' a b ps ps])
  have z0 := z 0 0 0 0 om
  --> z0 : ∀ (u : ℝ), 0 < u → ¬JJ 0 0 0 0 u
  induction' k with k ih generalizing m d n e <;> rw [h, h _ m, h _ m d n e 3, h _ m d n e 1] <;> clear h <;> by_cases c : m*e < n*d
  any_goals have z := z _ _ _ _ c; simp +contextual [c, z0, z]
  --> c : m * e < n * d  ⊢ (long)
  · simp [c, e0]
  --> ih : ∀ (m d n e : ℕ), 0 < e → (F k m d n e 0 = 0 ∧ F k m d n e 2 = 0 ∨ 0 < F k m d n e 3 ∧ F k m d n e 0 * F k m d n e 3 < F k m d n e 2 * F k m d n e 1) ∧ ∀ (u : ℝ), 0 < u → (JJ (F k m d n e 0) (F k m d n e 1) (F k m d n e 2) (F k m d n e 3) u ↔ JJ m d n e u ∧ ∀ j < k, Below (a (j + 1)) (s (j + 1)) (b (j + 1)) (t (j + 1)) (tie (j + 1)) u)
  --> c : m * e < n * d  ⊢ (long)
  simp only [c, not_true, if_false, Nat.succ_ne_zero, Nat.forall_lt_succ_right, Nat.add_sub_cancel]
  by_cases w : s (k+1) = t (k+1) ∧ b (k+1) + (if tie (k+1) then 1 else 0) ≤ a (k+1)
  --> w : s (k + 1) = t (k + 1) ∧ (b (k + 1) + if tie (k + 1) then 1 else 0) ≤ a (k + 1)  ⊢ (long)
  · simp only [if_pos w]; refine ⟨sp, fun u p => iff_of_false (z0 u p) fun ⟨_, _, h⟩ => ?_⟩; clear * - h w; /-> u : ℝ;  h : Below (a (k + 1)) (s (k + 1)) (b (k + 1)) (t (k + 1)) (tie (k + 1)) u  ⊢ False -/ grind [Below]
  --> w : ¬(s (k + 1) = t (k + 1) ∧ (b (k + 1) + if tie (k + 1) then 1 else 0) ≤ a (k + 1))  ⊢ (long)
  simp only [if_neg w]
  refine (ih _ _ _ _ (by split <;> omega)).imp id fun H u p => ?_
  --> u : ℝ;  p : 0 < u  ⊢ (long)
  rw [H u p, and_comm (b := Below ..), ← and_assoc]
  refine and_congr_left fun _ => ?_
  --> x✝ : ∀ j < k, Below (a (j + 1)) (s (j + 1)) (b (j + 1)) (t (j + 1)) (tie (j + 1)) u  ⊢ (long)
  generalize a (k+1) = a, b (k+1) = b, s (k+1) = s, t (k+1) = t at w ⊢
  --> ih : ∀ (m d n e : ℕ), 0 < e → … ∧ ∀ (u : ℝ), 0 < u → (… ↔ JJ m d n e u ∧ ∀ j < k, Below (a✝ (j + 1)) (s✝ (j + 1)) (b✝ (j + 1)) (t✝ (j + 1)) (tie (j + 1)) u)
  --> x✝ : ∀ j < k, Below (a✝ (j + 1)) (s✝ (j + 1)) (b✝ (j + 1)) (t✝ (j + 1)) (tie (j + 1)) u;  a b s t : ℕ
  --> w : ¬(s = t ∧ (b + if tie (k + 1) then 1 else 0) ≤ a)
  --> ⊢ JJ (if s < t → ¬m * (t - s) < (a - b) * d then m else a - b) (if s < t → ¬m * (t - s) < (a - b) * d then d else t - s) (if t < s → ¬(b - a) * e < n * (s - t) then n else b - a) (if t < s → ¬(b - a) * e < n * (s - t) then e else s - t) u ↔ JJ m d n e u ∧ Below a s b t (tie (k + 1)) u
  clear * - w c p e0
  have d0 : 0 < d := by grind
  have f (m d n e : Nat) (d0 : 0 < d) (e0 : 0 < e) (h : m*e ≤ n*d) : (n < e*u → m < d*u) ∧ (d*u < m → e*u < n) := by rify at d0 e0 h; /-> d0 : 0 < ↑d;  e0 : 0 < ↑e;  h : ↑m * ↑e ≤ ↑n * ↑d -/ constructor <;> intro <;> nlinarith
  have g (s t : Nat) (h : s < t) : ((a-b : Nat) < (t-s : Nat)*u ↔ a+s*u < b+t*u) ∧ ((t-s : Nat)*u < (b-a : Nat) ↔ a+t*u < b+s*u) := by
    have : s*u < t*u := by gcongr
    rw [Nat.cast_sub h.le, cast_tsub, cast_tsub]; clear * - this; /-> ⊢ (max (↑a - ↑b) 0 < (↑t - ↑s) * u ↔ ↑a + ↑s * u < ↑b + ↑t * u) ∧ ((↑t - ↑s) * u < max (↑b - ↑a) 0 ↔ ↑a + ↑t * u < ↑b + ↑s * u) -/ grind
  unfold JJ Below
  --> ⊢ ↑… < ↑… * u ∧ ↑… * u < ↑(if t < s → ¬(b - a) * e < n * (s - t) then n else b - a) ↔ (↑m < ↑d * u ∧ ↑e * u < ↑n) ∧ if s = t then a < b ∨ tie (k + 1) ∧ a = b else ↑a + ↑s * u < ↑b + ↑t * u
  rcases lt_trichotomy s t with h | h | h
  --> h : s < t
  · have := f m d (a-b) (t-s) om om; have := f (a-b) (t-s) m d om om
    --> this✝ : m * (t - s) ≤ (a - b) * d → (↑(a - b) < ↑(t - s) * u → ↑m < ↑d * u) ∧ (↑d * u < ↑m → ↑(t - s) * u < ↑(a - b))
    --> this : (a - b) * d ≤ m * (t - s) → (↑m < ↑d * u → ↑(a - b) < ↑(t - s) * u) ∧ (↑(t - s) * u < ↑(a - b) → ↑d * u < ↑m)
    rw [← (g _ _ h).1]; clear f g; /-> ⊢ … ↔ (↑m < ↑d * u ∧ ↑e * u < ↑n) ∧ if s = t then a < b ∨ tie (k + 1) ∧ a = b else ↑(a - b) < ↑(t - s) * u -/ grind
  --> h : s = t
  · clear f g; grind
  --> h : t < s
  · have := f n e (b-a) (s-t) om om; have := f (b-a) (s-t) n e om om
    --> this✝ : n * (s - t) ≤ (b - a) * e → (↑(b - a) < ↑(s - t) * u → ↑n < ↑e * u) ∧ (↑e * u < ↑n → ↑(s - t) * u < ↑(b - a))
    --> this : (b - a) * e ≤ n * (s - t) → (↑n < ↑e * u → ↑(b - a) < ↑(s - t) * u) ∧ (↑(s - t) * u < ↑(b - a) → ↑e * u < ↑n)
    rw [← (g _ _ h).2]; clear f g; /-> ⊢ … ↔ (↑m < ↑d * u ∧ ↑e * u < ↑n) ∧ if s = t then a < b ∨ tie (k + 1) ∧ a = b else ↑(s - t) * u < ↑(b - a) -/ grind
def sg (o : Nat) : Real := if o % 2 = 0 then 1 else -1
def rcp (x : Real) := max (vl 0) (min x⁻¹ (2^42 - 1/2^17))
def co (o : Nat) (w : X) : Nat → Real
  | 0 => w.1 | 1 => w.2.1 | 2 => w.2.2
  | 3 => if kind o = 0 then -3/2-w.1-w.2.1 else if kind o = 1 then (1/2-2*sg o)*w.1-1-w.2.1 else w.2.1/w.1
  | _ => if kind o = 0 then 5/2-w.1-w.2.1 else if kind o = 1 then (1/2+2*sg o)*w.1-1-w.2.1 else rcp w.1
def Box (n : Nat) (b : Nat → Nat) (q : Nat → Real) := ∀ d < n, vl (b (2*d)) ≤ q d ∧ q d < vl (b (2*d+1))
def YY (k e : Nat) (u) := vl (jc k e) + vl (js k e) * u
def Act (k e : Nat) := JJ (Re.XL k (4*e)) (Re.XL k (4*e+1)) (Re.XL k (4*e+2)) (Re.XL k (4*e+3))
def Xok (k : Nat) (x) := (vl (jb k 0) < x ∧ x < vl (jb k 1)) ∧ (kind (jop k) < 2 ∨ (jb k 8 = 0 ∨ vl (jb k 8) < x⁻¹) ∧ (TOP ≤ jb k 9 ∨ x⁻¹ < vl (jb k 9)))
variable {k e : Nat} {u x y z : Real}
lemma vl_ne (h : Irrational x) (a) : vl a ≠ x := fun e => h ⟨(a-OFF)/65536, by simp [← e, vl]⟩
lemma below_iff (h : Irrational u) : Below a s b t T u ↔ vl a + vl s * u < vl b + vl t * u ∨ T ∧ vl a + vl s * u ≤ vl b + vl t * u := by
  unfold Below vl; split
  --> h✝ : s = t
  --> ⊢ a < b ∨ T ∧ a = b ↔ (↑a - 288230376151711744) / 65536 + (↑s - 288230376151711744) / 65536 * u < (↑b - 288230376151711744) / 65536 + (↑t - 288230376151711744) / 65536 * u ∨ T ∧ (↑a - 288230376151711744) / 65536 + (↑s - 288230376151711744) / 65536 * u ≤ (↑b - 288230376151711744) / 65536 + (↑t - 288230376151711744) / 65536 * u
  · subst s; rify; /-> ⊢ ↑a < ↑b ∨ T ∧ ↑a = ↑b ↔ (↑a - 288230376151711744) / 65536 + … < … ∨ T ∧ (↑a - 288230376151711744) / 65536 + (↑t - 288230376151711744) / 65536 * u ≤ (↑b - 288230376151711744) / 65536 + (↑t - 288230376151711744) / 65536 * u -/ grind
  --> h✝ : ¬s = t
  --> ⊢ ↑a + ↑s * u < ↑b + ↑t * u ↔ (↑a - 288230376151711744) / 65536 + (↑s - 288230376151711744) / 65536 * u < (↑b - 288230376151711744) / 65536 + (↑t - 288230376151711744) / 65536 * u ∨ T ∧ (↑a - 288230376151711744) / 65536 + (↑s - 288230376151711744) / 65536 * u ≤ (↑b - 288230376151711744) / 65536 + (↑t - 288230376151711744) / 65536 * u
  have := h.ne_rat ((a-b)/(t-s))
  --> this : u ≠ ↑((↑a - ↑b) / (↑t - ↑s))
  have : a + s*u ≠ b + t*u := by rify at *; /-> h✝ : ¬↑s = ↑t;  this : u ≠ (↑a - ↑b) / (↑t - ↑s) -/ grind
  clear * - this; grind
lemma lim_spec (k e) (l : e < 6) : letI r := Re.lim k e; (r 0 = 0 ∧ r 2 = 0 ∨ 0 < r 3 ∧ r 0 * r 3 < r 2 * r 1) ∧ ∀ u, 0 < u → Irrational u → (JJ (r 0) (r 1) (r 2) (r 3) u ↔ Xok k (sg (jop k) * u) ∧
    ∀ j < 6, letI a := YY k (if j < 3 then j else e) u; letI b := YY k (if j < 3 then e else j) u; u < 2^42 ∧ (a < b ∨ (e ≤ j ∧ j/3 = e/3) ∧ a ≤ b)) := by
  have p (f : Nat → Nat) : (if e = 0 then f 0 else if e = 1 then f 1 else if e = 2 then f 2 else if e = 3 then f 3 else if e = 4 then f 4 else f 5) = f e := gr
  simp -dsimp -implicitDefEqProofs only [Re.lim, limit, p]
  refine (clip_gen (fun k m d n e q => clip k m d n e q ..) (fun _ _ _ _ _ _ => clip.eq_def ..) _ _ _ _ _ one_pos).imp id fun H u p i => (H u p).trans ?_
  --> u : ℝ;  p : 0 < u;  i : Irrational u  ⊢ (long)
  clear * - p i l
  have o : vl (288230376151777280 - jop k % 2 * 131072) = sg (jop k) := by rcases (jop k).mod_two_eq_zero_or_one with h | h <;> norm_num [vl, sg, h]
  have z : vl OFF = 0 ∧ vl 0 < 0 ∧ 0 < vl TOP := by norm_num [vl]
  have v : (sg (jop k) * u)⁻¹ = sg (jop k) / u := by unfold sg; /-> ⊢ ((if jop k % 2 = 0 then 1 else -1) * u)⁻¹ = (if jop k % 2 = 0 then 1 else -1) / u -/ grind
  simp -dsimp -implicitDefEqProofs only [below_iff i, Nat.forall_lt_succ_right, Xok, v, lt_div_iff₀ p, div_lt_iff₀ p]
  generalize 288230376151777280 - jop k % 2 * 131072 = w at *
  --> w : ℕ;  o : vl w = sg (jop k)  ⊢ (long)
  norm_num -dsimp -implicitDefEqProofs [YY, o, z, JJ, p, apply_ite vl]
  clear * - p z l; have : vl 0 < sg (jop k) := (by unfold vl sg; split <;> norm_num); generalize sg (jop k) = s at *
  --> s : ℝ;  this : vl 0 < s  ⊢ (long)
  have := mul_pos z.2.2 p; have := mul_neg_of_neg_of_pos z.2.1 p
  --> this✝ : 0 < vl 576460752303423488 * u;  this : vl 0 * u < 0  ⊢ (long)
  have (h : TOP ≤ jb k 9) := mul_pos (z.2.2.trans_le (vl_le.2 h)) p
  --> this : 576460752303423488 ≤ jb k 9 → 0 < vl (jb k 9) * u  ⊢ (long)
  grind (splits := 100)
lemma kind_lt (o) : kind o < 4 := by unfold kind; /-> ⊢ o / 4 % 4 < 4 -/ omega
lemma sane_spec (h : sane k = 0) : letI o := jop k; letI b := jb k; (o < 576 ∧ b 8 < TOP ∧ 0 < b 9 ∧ (o < 32 ∨ o%32 < 2)) ∧ (∀ d < 5, b (2*d) ≤ b (2*d+1) ∧ b (2*d+1) ≤ TOP ∧ (kind o < 2 → b (2*d+1) ≤ OFF+4*SUP)) ∧
    (o%2 = 0 → OFF ≤ b 0) ∧ (o%2 = 1 → b 1 ≤ OFF) ∧ OFF-65536 ≤ b (2*dim o 0 0) ∧ b (2*dim o 0 0+1) ≤ OFF+65536 := by
  simp only [sane, ite_eq_left_iff, one_ne_zero, imp_false, not_not, sum_eq_zero_iff, mem_range] at h
  --> h : jop k < 576 ∧ jb k 8 < 576460752303423488 ∧ 0 < jb k 9 ∧ (jop k < 32 ∨ jop k % 32 < 2) ∧ ∀ i < 5, rootbox (jop k % 32) (2 * i) - jb k (2 * i) + (jb k (2 * i) - jb k (2 * i + 1)) + (jb k (2 * i + 1) - rootbox (jop k % 32) (2 * i + 1)) = 0
  have ⟨a, b, c, d, e⟩ := h
  --> a : jop k < 576;  b : jb k 8 < 576460752303423488;  c : 0 < jb k 9;  d : jop k < 32 ∨ jop k % 32 < 2
  --> e : ∀ i < 5, rootbox (jop k % 32) (2 * i) - jb k (2 * i) + (jb k (2 * i) - jb k (2 * i + 1)) + (jb k (2 * i + 1) - rootbox (jop k % 32) (2 * i + 1)) = 0
  have r : ∀ o < 32, letI b := rootbox o; (∀ d < 5, b (2*d+1) ≤ TOP ∧ (kind o < 2 → b (2*d+1) ≤ OFF+4*SUP)) ∧ b (o%2) = OFF ∧ dim o 0 0 < 5 ∧ OFF-65536 ≤ b (2*dim o 0 0) ∧ b (2*dim o 0 0+1) ≤ OFF+65536 := by  decide +kernel
  have r := r (jop k % 32) om
  --> r : (∀ d < 5, rootbox (jop k % 32) (2 * d + 1) ≤ 576460752303423488 ∧ (kind (jop k % 32) < 2 → rootbox (jop k % 32) (2 * d + 1) ≤ …)) ∧ rootbox (jop k % 32) (jop k % 32 % 2) = 288230376151711744 ∧ dim (jop k % 32) 0 0 < 5 ∧ 288230376151711744 - 65536 ≤ rootbox (jop k % 32) (2 * dim (jop k % 32) 0 0) ∧ rootbox (jop k % 32) (2 * dim (jop k % 32) 0 0 + 1) ≤ 288230376151711744 + 65536
  simp only [show kind (jop k % 32) = kind (jop k) by unfold kind; omega, show dim (jop k % 32) 0 0 = dim (jop k) 0 0 by simp [dim]] at r
  --> r : (∀ d < 5, … ∧ (kind (jop k) < 2 → …)) ∧ … ∧ dim (jop k) 0 0 < 5 ∧ 288230376151711744 - 65536 ≤ rootbox (jop k % 32) (2 * dim (jop k) 0 0) ∧ rootbox (jop k % 32) (2 * dim (jop k) 0 0 + 1) ≤ 288230376151711744 + 65536
  refine ⟨⟨a, b, c, d⟩, fun d l => by have := e d l; have := r.1 d l; omega, ?_⟩
  --> ⊢ (jop k % 2 = 0 → 288230376151711744 ≤ jb k 0) ∧ (jop k % 2 = 1 → jb k 1 ≤ 288230376151711744) ∧ 288230376151711744 - 65536 ≤ jb k (2 * dim (jop k) 0 0) ∧ jb k (2 * dim (jop k) 0 0 + 1) ≤ 288230376151711744 + 65536
  have := e 0 om; have := e _ r.2.2.1
  --> this✝ : rootbox (jop k % 32) (2 * 0) - jb k (2 * 0) + (jb k (2 * 0) - jb k (2 * 0 + 1)) + (jb k (2 * 0 + 1) - rootbox (jop k % 32) (2 * 0 + 1)) = 0
  --> this : rootbox (jop k % 32) (2 * dim (jop k) 0 0) - jb k (2 * dim (jop k) 0 0) + (jb k (2 * dim (jop k) 0 0) - jb k (2 * dim (jop k) 0 0 + 1)) + (jb k (2 * dim (jop k) 0 0 + 1) - rootbox (jop k % 32) (2 * dim (jop k) 0 0 + 1)) = 0
  clear h e; grind only
def LL (k u) := max (YY k 0 u) (max (YY k 1 u) (YY k 2 u))
def HH (k u) := min (YY k 3 u) (min (YY k 4 u) (YY k 5 u))
lemma XL_eq (q) (h : q < 4) : Re.XL k (4*e+q) = if Re.lim k e 2 = 0 then 0 else Re.lim k e q := by
  simp only [Re.XL, dm_div h, dm_mod h, Re.AC]; /-> ⊢ (if q = 2 ∨ Re.lim k e 2 = 0 then Re.lim k e 2 else Re.lim k e q) = … -/ grind only
lemma act_iff (p : 0 < u) : Act k e u ↔ JJ (Re.lim k e 0) (Re.lim k e 1) (Re.lim k e 2) (Re.lim k e 3) u := by
  rw [Act, XL_eq 1 om, XL_eq 2 om, XL_eq 3 om, ← add_zero (4*e), XL_eq 0 om]; /-> ⊢ JJ (if Re.lim k e 2 = 0 then 0 else Re.lim k e 0) (if Re.lim k e 2 = 0 then 0 else Re.lim k e 1) (if Re.lim k e 2 = 0 then 0 else Re.lim k e 2) (if Re.lim k e 2 = 0 then 0 else Re.lim k e 3) u ↔ … -/ split <;> simp [JJ, *]
lemma edges (h : sane k = 0) (p : 0 < u) (i : Irrational u) (F : Real → Real) :
    ind (Xok k (sg (jop k) * u) ∧ LL k u < HH k u) * (F (HH k u) - F (LL k u)) = Σ' e < 6, -(-1)^(e/3) * ind (Act k e u) * F (YY k e u) := by
  rw [sum_congr rfl fun e m => by rw [act_iff p, (lim_spec k e (mem_range.1 m)).2 u p i]]
  --> ⊢ … = ∑ e ∈ range 6, -(-1) ^ (e / 3) * ind (Xok k (sg (jop k) * u) ∧ ∀ j < 6, u < 2 ^ 42 ∧ (YY k (if j < 3 then j else e) u < YY k (if j < 3 then e else j) u ∨ (e ≤ j ∧ j / 3 = e / 3) ∧ YY k (if j < 3 then j else e) u ≤ YY k (if j < 3 then e else j) u)) * F (YY k e u)
  by_cases x : Xok k (sg (jop k) * u); swap; /-> x : ¬Xok k (sg (jop k) * u) -/ simp [x]
  --> x : Xok k (sg (jop k) * u)
  have : u < 2^42 := by
    have := And.intro (And.intro (vl_le.2 ((sane_spec h).2.1 0 om).2.1) (vl_le.2 (jb k 0).zero_le)) x.1
    --> this : (vl (jb k (2 * 0 + 1)) ≤ vl 576460752303423488 ∧ vl 0 ≤ vl (jb k 0)) ∧ vl (jb k 0) < sg (jop k) * u ∧ sg (jop k) * u < vl (jb k 1)
    clear * - this; norm_num [vl, sg] at this ⊢; /-> this : ((↑(jb k 1) - 288230376151711744) / 65536 ≤ 4398046511104 ∧ -4398046511104 ≤ (↑(jb k 0) - 288230376151711744) / 65536) ∧ ((↑(jb k 0) - 288230376151711744) / 65536 < if jop k % 2 = 0 then u else -u) ∧ (if jop k % 2 = 0 then u else -u) < (↑(jb k 1) - 288230376151711744) / 65536  ⊢ u < 4398046511104 -/ grind
  simp only [Nat.forall_lt_succ_right]; simp [x, this, sum_range_succ, Nat.forall_lt_succ_right, LL, HH, ← le_iff_lt_or_eq, or_iff_right_of_imp le_of_lt]
  clear * -; grind (splits := 100) [ind]
lemma box_iff (h : sane k = 0) (p : 0 < u) (i : Irrational u) (n : ∀ e, y ≠ YY k e u) :
    Box 5 (jb k) (co (jop k) (sg (jop k) * u, y, z)) ↔ Xok k (sg (jop k) * u) ∧ y ∈ Set.Ioo (LL k u) (HH k u) ∧ z ∈ Set.Ico (vl (jb k 4)) (vl (jb k 5)) := by
  obtain ⟨s, b, -⟩ := sane_spec h
  --> s : jop k < 576 ∧ jb k 8 < 576460752303423488 ∧ 0 < jb k 9 ∧ (jop k < 32 ∨ jop k % 32 < 2)
  --> b : ∀ d < 5, jb k (2 * d) ≤ jb k (2 * d + 1) ∧ jb k (2 * d + 1) ≤ 576460752303423488 ∧ (kind (jop k) < 2 → jb k (2 * d + 1) ≤ 288230376151711744 + 4 * 18014398509481984)
  have b := And.intro (b 3 om) (b 4 om)
  --> b : (jb k (2 * 3) ≤ jb k (2 * 3 + 1) ∧ jb k (2 * 3 + 1) ≤ 576460752303423488 ∧ (kind (jop k) < 2 → jb k (2 * 3 + 1) ≤ …)) ∧ jb k (2 * 4) ≤ jb k (2 * 4 + 1) ∧ jb k (2 * 4 + 1) ≤ 576460752303423488 ∧ (kind (jop k) < 2 → jb k (2 * 4 + 1) ≤ 288230376151711744 + 4 * 18014398509481984)
  have j : Irrational (sg (jop k) * u) := by unfold sg; /-> ⊢ Irrational ((if jop k % 2 = 0 then 1 else -1) * u) -/ split <;> simpa
  have r x (j : Irrational x) : vl (jb k 8) ≤ rcp x ∧ rcp x < vl (jb k 9) ↔ (jb k 8 = 0 ∨ vl (jb k 8) < x⁻¹) ∧ (TOP ≤ jb k 9 ∨ x⁻¹ < vl (jb k 9)) := by
    have a := vl_ne j.inv (jb k 8)
    --> a : vl (jb k 8) ≠ x⁻¹
    have : jb k 8 + 1 ≤ TOP ∧ 0 < jb k 9 ∧ 0 ≤ jb k 8 ∧ (TOP ≤ jb k 9 ∨ jb k 9 + 1 ≤ TOP) := om
    clear * - a this; unfold rcp vl at *; generalize x⁻¹ = y at *; rc at *; grind
  simp only [Box, Nat.forall_lt_succ_right, Xok, LL, HH, Set.mem_Ioo, max_lt_iff, lt_min_iff]
  have n := And.intro (And.intro (vl_ne j (jb k 0)) (n 0)) (And.intro (n 1) (And.intro (n 2) (And.intro (n 4) (n 5))))
  --> n : (vl (jb k 0) ≠ sg (jop k) * u ∧ y ≠ YY k 0 u) ∧ y ≠ YY k 1 u ∧ y ≠ YY k 2 u ∧ y ≠ YY k 4 u ∧ y ≠ YY k 5 u
  --> ⊢ (long)
  simp only [Nat.reduceMul, Nat.reduceAdd] at b
  --> b : (jb k 6 ≤ jb k 7 ∧ jb k 7 ≤ 576460752303423488 ∧ (kind (jop k) < 2 → jb k 7 ≤ 360287970189639680)) ∧ jb k 8 ≤ jb k 9 ∧ jb k 9 ≤ 576460752303423488 ∧ (kind (jop k) < 2 → jb k 9 ≤ 360287970189639680)
  --> ⊢ (long)
  have d a : (a ≤ y/u ↔ a*u ≤ y) ∧ (y/u < a ↔ y < a*u) ∧ (a ≤ y / -u ↔ a*u ≤ -y) ∧ (y / -u < a ↔ -y < a*u) := by field_simp; /-> ⊢ True ∧ True ∧ True ∧ True -/ simp
  clear * - b r n d i
  rcases (om : kind (jop k) = 0 ∨ kind (jop k) = 1 ∨ 1 < kind (jop k) ∧ kind (jop k) ≠ 0 ∧ kind (jop k) ≠ 1 ∧ ¬kind (jop k) ≤ 1) with q | q | q <;> rcases (jop k).mod_two_eq_zero_or_one with o | o <;>
    simp -dsimp -implicitDefEqProofs [co, YY, jc, js, lc, ls, sg, q, o, r, d, (‹_› : Irrational u)] at n ⊢ <;> simp (disch := omega) only [vl, Nat.cast_sub] at n ⊢ <;> clear * - n <;> push_cast at n ⊢ <;> grind (splits := 50)

end RP
end
end

section -- R.Grid


open MeasureTheory Finset Numerics
noncomputable section
namespace RP
hide gmn gmx gix gwin gquo gsec gsheet gavg gend gst gatom gline gscale gg gA gsum gslice
def cu (x : Real) := 256*x+32768
def pv (j : Nat) : Real := (gv j - 32768)/256
def ix (x) := gix ⌊cu x⌋₊
def it (t) := min (ix t - gt0) (gnt - 1)
@[fun_prop] lemma ix_meas : Measurable ix := measurable_from_nat.comp (Measurable.nat_floor (by unfold cu; /-> ⊢ Measurable fun x => 256 * x + 32768 -/ fun_prop))
@[fun_prop] lemma it_meas : Measurable it := by unfold it; /-> ⊢ Measurable fun t => min (ix t - gt0) (gnt - 1) -/ fun_prop
lemma gix_mono (h : a ≤ b) : gix a ≤ gix b := by unfold gix; /-> ⊢ (∑ k ∈ range (gn - 1), if gv (k + 1) ≤ a then 1 else 0) ≤ ∑ k ∈ range (gn - 1), if gv (k + 1) ≤ b then 1 else 0 -/ exact sum_le_sum gr
lemma ix_mono (h : a ≤ b) : ix a ≤ ix b := gix_mono (by unfold cu; /-> ⊢ ⌊256 * a + 32768⌋₊ ≤ ⌊256 * b + 32768⌋₊ -/ gcongr)
lemma gix_le (u) : gix u ≤ gn - 1 := by unfold gix; /-> ⊢ (∑ k ∈ range (gn - 1), if gv (k + 1) ≤ u then 1 else 0) ≤ gn - 1 -/ exact (sum_le_card_nsmul _ _ 1 (by intros; split <;> simp)).trans sp
lemma ix_bm (L : Nat → Real) : Bm fun x => L (ix x) := ⟨fp, Σ' j < gn-1+1, |L j|, fun x => single_le_sum (f := (|L ·|)) sp (mem_range_succ_iff.2 (gix_le _))⟩
abbrev Tb := Nat → Nat → Nat → Nat
abbrev cel (T : Tb) (x : X) := T (it x.1) (ix x.2.1) (ix x.2.2)
def tab (T : Tb) := mk (fun x => cel T x) ⟨(Measurable.of_discrete (f := fun x : _ × _ × _ => (T x.1 x.2.1 x.2.2 : Real))).comp (f := fun x : X => (it x.1, ix x.2.1, ix x.2.2)) fp,
  ((Set.finite_Iic (gnt-1, gn-1, gn-1)).image fun x => |(T x.1 x.2.1 x.2.2 : Real)|).bddAbove.imp fun _ h _ => h ⟨(_, _, _), ⟨min_le_right .., gix_le _, gix_le _⟩, rfl⟩⟩
@[simp] lemma tab_ap : tab T x = cel T x := rfl
lemma half_up (a : Nat) : ((a-1)/2 : Real) ≤ (a/2 : Nat) := by have : a ≤ a/2*2+1 := om; rc at this; /-> this : ↑a ≤ ↑(a / 2) * 2 + 1 -/ linarith
lemma div_up (a b : Nat) : (a/b : Real) ≤ (a/b : Nat) + 1 := Nat.floor_div_eq_div (K := Real) a b ▸ (Nat.lt_floor_add_one _).le
lemma box_max (T : Tb) (M : Nat → Nat → Nat) {a b c p q r i j k} (h : ∀ m n, M m n = if n < 2 then T (a+m/r/q) (b+m/r%q) (c+m%r) else max (M m (n/2)) (M (m+n/2) (n-n/2)))
    (H : a ≤ i ∧ b ≤ j ∧ c ≤ k ∧ i < a+p ∧ j < b+q ∧ k < c+r) : T i j k ≤ M 0 (p*q*r) := by
  have e x n m (l : m ≤ x ∧ x < m+n) : T (a+x/r/q) (b+x/r%q) (c+x%r) ≤ M m n := by
    induction' n using Nat.strong_induction_on with n ih generalizing m
    --> ih : ∀ m < n, ∀ (m_1 : ℕ), m_1 ≤ x ∧ x < m_1 + m → T (a + x / r / q) (b + x / r % q) (c + x % r) ≤ M m_1 m
    rw [h]; split
    --> h✝ : n < 2
    --> ⊢ T (a + x / r / q) (b + x / r % q) (c + x % r) ≤ T (a + m / r / q) (b + m / r % q) (c + m % r)
    · rw [(om : x = m)]
    --> h✝ : ¬n < 2
    --> ⊢ T (a + x / r / q) (b + x / r % q) (c + x % r) ≤ max (M m (n / 2)) (M (m + n / 2) (n - n / 2))
    exact le_max_iff.2 ((lt_or_ge x (m+n/2)).imp (fun _ => ih _ om _ om) fun _ => ih _ om _ om)
  simp only [le_iff_exists_add] at H
  --> H : (∃ c, i = a + c) ∧ (∃ c, j = b + c) ∧ (∃ c_1, k = c + c_1) ∧ i < a + p ∧ j < b + q ∧ k < c + r
  obtain ⟨⟨i, rfl⟩, ⟨j, rfl⟩, ⟨k, rfl⟩, H⟩ := H
  --> H : a + i < a + p ∧ b + j < b + q ∧ c + k < c + r  ⊢ T (a + i) (b + j) (c + k) ≤ M 0 (p * q * r)
  simp at H
  --> H : i < p ∧ j < q ∧ k < r
  have : j+q*i < p*q := by nlinarith
  simpa [Nat.add_mul_div_left, (om : 0 < r), (om : 0 < q), Nat.div_eq_of_lt, Nat.mod_eq_of_lt, H] using e (k+r*(j+q*i)) (p*q*r) 0 ⟨om, by nlinarith⟩
def Up (a : Nat) (y) := cu y ≤ a ∨ 49152 < a
def Rg (a b y) := Up (65536-a) (-y) ∧ Up b y
def Ab (a b : Nat) (x : Real) := a ≤ 256*x ∧ (256*x ≤ b ∨ 16384 < b)
lemma Up.quo (h : Up a y) (g : Ab p q x) (z : 0 < x) : Up (gquo a p q) (y/x) := by
  have ⟨g, k⟩ := g
  --> g : ↑p ≤ 256 * x;  k : 256 * x ≤ ↑q ∨ 16384 < q
  unfold gquo Up cu at *
  --> h : 256 * y + 32768 ≤ ↑a ∨ 49152 < a
  --> ⊢ 256 * (y / x) + 32768 ≤ ↑(if 32768 < a then if p = 0 ∨ 49152 < a then 65535 else min 65535 (32769 + (a - 32768) * 256 / p) else if 16384 < q then 32768 else max 1 (32768 - (32768 - a) * 256 / q)) ∨ 49152 < if 32768 < a then if p = 0 ∨ 49152 < a then 65535 else min 65535 (32769 + (a - 32768) * 256 / p) else if 16384 < q then 32768 else max 1 (32768 - (32768 - a) * 256 / q)
  split_ifs with u v v
  --> u : 32768 < a;  v : p = 0 ∨ 49152 < a  ⊢ 256 * (y / x) + 32768 ≤ ↑65535 ∨ 49152 < 65535
  · simp
  --> u : 32768 < a;  v : ¬(p = 0 ∨ 49152 < a)
  --> ⊢ 256 * (y / x) + 32768 ≤ ↑(min 65535 (32769 + (a - 32768) * 256 / p)) ∨ 49152 < …
  · rw [min_def]; split; /-> h✝ : 65535 ≤ 32769 + (a - 32768) * 256 / p  ⊢ 256 * (y / x) + 32768 ≤ ↑65535 ∨ 49152 < 65535 -/ simp
    --> h✝ : ¬65535 ≤ 32769 + (a - 32768) * 256 / p
    --> ⊢ 256 * (y / x) + 32768 ≤ ↑(32769 + (a - 32768) * 256 / p) ∨ 49152 < 32769 + (a - 32768) * 256 / p
    have : 0 < p := om
    have d := div_up ((a-32768)*256) p
    --> d : ↑((a - 32768) * 256) / ↑p ≤ ↑((a - 32768) * 256 / p) + 1
    have : y/x*256 ≤ ((a-32768)*256 : Nat)/p := by grw [g]; push_cast [u.le]; field_simp; /-> ⊢ y * 256 ≤ ↑a - 32768 -/ grind
    left; push_cast; /-> ⊢ 256 * (y / x) + 32768 ≤ 32769 + ↑((a - 32768) * 256 / p) -/ linarith
  --> u : ¬32768 < a;  v : 16384 < q  ⊢ 256 * (y / x) + 32768 ≤ ↑32768 ∨ 49152 < 32768
  all_goals left; replace h := h.resolve_right om; have e : y ≤ 0 := by rify at u; linarith
  --> h : 256 * y + 32768 ≤ ↑a;  e : y ≤ 0  ⊢ 256 * (y / x) + 32768 ≤ ↑32768
  · grw [e]; /-> ⊢ 256 * (0 / x) + 32768 ≤ ↑32768 -/ simp
  --> v : ¬16384 < q;  h : 256 * y + 32768 ≤ ↑a;  e : y ≤ 0
  --> ⊢ 256 * (y / x) + 32768 ≤ ↑(max 1 (32768 - (32768 - a) * 256 / q))
  replace k := k.resolve_right v
  --> k : 256 * x ≤ ↑q
  grw [Nat.cast_max, ← le_max_right, cast_tsub, ← le_max_left, Nat.cast_div_le, ← k]
  --> ⊢ 256 * (y / x) + 32768 ≤ ↑32768 - ↑((32768 - a) * 256) / (256 * x)
  push_cast [not_lt.1 u]; field_simp; /-> ⊢ 256 * y + x * 32768 ≤ x * 32768 - (32768 - ↑a) -/ linarith
variable [G : Fact gridFacts] {i j k u : Nat} {x y t : Real}
lemma gv0 : gv 0 = 14336 ∧ gv 1 = 16384 ∧ gv (gn-1) = 49152 ∧ gv gn = 51200 ∧ gv gt0 = 32512 ∧ gv (gt0+gnt) = 33024 ∧ gt0+gnt < gn ∧ 0 < gt0 ∧ 0 < gnt := by
  obtain ⟨-, _, _, _, _, _, _, _, -⟩ := G.1.1; /-> left✝⁶ : gv 0 = 14336;  left✝⁵ : gv 1 = 16384;  left✝⁴ : gv (gn - 1) = 49152;  left✝³ : gv gn = 51200;  left✝² : gv gt0 = 32512;  left✝¹ : gv (gt0 + gnt) = 33024;  left✝ : gt0 + gnt < gn -/ grind
lemma gv_mono (h : i ≤ j) (l : j ≤ gn) : gv i ≤ gv j := by
  induction' h with j _ ih
  --> l : i ≤ gn  ⊢ gv i ≤ gv i
  exacts [le_rfl, (ih om).trans (G.1.1.1 j l).1.le]
lemma gix_lt (u) : gix u < gn := by have := gv0; have := gix_le u; /-> this✝ : gv 0 = 14336 ∧ gv 1 = 16384 ∧ gv (gn - 1) = 49152 ∧ gv gn = 51200 ∧ gv gt0 = 32512 ∧ gv (gt0 + gnt) = 33024 ∧ gt0 + gnt < gn ∧ 0 < gt0 ∧ 0 < gnt;  this : gix u ≤ gn - 1 -/ omega
lemma le_gix (p : 0 < j) (l : j < gn) : j ≤ gix u ↔ gv j ≤ u := by
  rw [gix, ← card_filter]; nth_rw 1 [← card_range j]
  --> ⊢ #(range j) ≤ #({i ∈ range (gn - 1) | gv (i + 1) ≤ u}) ↔ gv j ≤ u
  refine ⟨fun h => by_contra fun n => (h.trans (card_le_card (t := range (j-1)) fun k => ?_)).not_gt (by simpa), fun h => card_le_card fun k => ?_⟩
  --> h : #(range j) ≤ #({i ∈ range (gn - 1) | gv (i + 1) ≤ u});  n : ¬gv j ≤ u;  k : ℕ
  --> ⊢ k ∈ {i ∈ range (gn - 1) | gv (i + 1) ≤ u} → k ∈ range (j - 1)
  · have := @gv_mono _ j (k+1); simp; /-> this : j ≤ k + 1 → k + 1 ≤ gn → gv j ≤ gv (k + 1)  ⊢ k < gn - 1 → gv (k + 1) ≤ u → k < j - 1 -/ omega
  --> h : gv j ≤ u;  k : ℕ  ⊢ k ∈ range j → k ∈ {i ∈ range (gn - 1) | gv (i + 1) ≤ u}
  · have := @gv_mono _ (k+1) j; simp; /-> this : k + 1 ≤ j → j ≤ gn → gv (k + 1) ≤ gv j  ⊢ k < j → k < gn - 1 ∧ gv (k + 1) ≤ u -/ omega
lemma le_ix (p : 0 < j) (l : j < gn) : j ≤ ix x ↔ gv j ≤ cu x := by
  have := gv0; have := gv_mono p.le l.le
  --> this✝ : gv 0 = 14336 ∧ gv 1 = 16384 ∧ gv (gn - 1) = 49152 ∧ gv gn = 51200 ∧ gv gt0 = 32512 ∧ gv (gt0 + gnt) = 33024 ∧ gt0 + gnt < gn ∧ 0 < gt0 ∧ 0 < gnt
  --> this : gv 0 ≤ gv j
  rw [ix, le_gix p l, Nat.le_floor_iff' om]
lemma ix_le (h : cu y ≤ u ∨ 49152 ≤ u) : ix y ≤ gix u := by
  by_contra n
  --> n : ¬ix y ≤ gix u  ⊢ False
  have l : ix y < gn := gix_lt _
  have := (le_ix om l).1 le_rfl
  --> this : ↑(gv (ix y)) ≤ cu y
  have := gv0; have := @gv_mono _ (ix y) (gn-1) om om
  --> this✝ : gv 0 = 14336 ∧ gv 1 = 16384 ∧ gv (gn - 1) = 49152 ∧ gv gn = 51200 ∧ gv gt0 = 32512 ∧ gv (gt0 + gnt) = 33024 ∧ gt0 + gnt < gn ∧ 0 < gt0 ∧ 0 < gnt
  --> this : gv (ix y) ≤ gv (gn - 1)
  exact n ((le_gix om l).2 (h.elim (fun _ => by rify; linarith) om))
lemma ix_ge (h : u ≤ cu y ∨ u < 16384) : gix u ≤ ix y := by
  by_contra n
  --> n : ¬gix u ≤ ix y  ⊢ False
  have l := gix_lt u
  --> l : gix u < gn
  have a := (le_gix om l).1 le_rfl
  --> a : gv (gix u) ≤ u
  have := gv0; have := @gv_mono _ 1 _ om l.le
  --> this✝ : gv 0 = 14336 ∧ gv 1 = 16384 ∧ gv (gn - 1) = 49152 ∧ gv gn = 51200 ∧ gv gt0 = 32512 ∧ gv (gt0 + gnt) = 33024 ∧ gt0 + gnt < gn ∧ 0 < gt0 ∧ 0 < gnt
  --> this : gv 1 ≤ gv (gix u)
  exact n ((le_ix om l).2 (by grw [a, h.resolve_right om]))
lemma Rg.ix (h : Rg i j y) (g : Ab p q x) (z : 0 < x) : gix (65536 - gquo (65536-i) p q) ≤ ix (y/x) ∧ ix (y/x) ≤ gix (gquo j p q) := by
  refine ⟨ix_ge (or_iff_not_imp_right.2 fun n => ?_), ix_le ((h.2.quo g z).imp id le_of_lt)⟩
  --> n : ¬65536 - gquo (65536 - i) p q < 16384  ⊢ ↑(65536 - gquo (65536 - i) p q) ≤ cu (y / x)
  have := (h.1.quo g z).resolve_right om
  --> this : cu (-y / x) ≤ ↑(gquo (65536 - i) p q)
  rw [Nat.cast_sub om]; /-> ⊢ ↑65536 - ↑(gquo (65536 - i) p q) ≤ cu (y / x) -/ grind [cu]
lemma ix_in (x) : (ix x = 0 ∨ gv (ix x) ≤ cu x) ∧ (ix x + 1 = gn ∨ cu x < gv (ix x + 1)) := by
  have l : ix x < gn := gix_lt _
  constructor <;> refine or_iff_not_imp_left.2 fun n => ?_
  --> n : ¬ix x = 0  ⊢ ↑(gv (ix x)) ≤ cu x
  · rw [← le_ix om l]
  --> n : ¬ix x + 1 = gn  ⊢ cu x < ↑(gv (ix x + 1))
  · rw [← not_le, ← le_ix om om]; /-> ⊢ ¬ix x + 1 ≤ ix x -/ omega
lemma ix_in' (x) : (gv (ix x) = 14336 ∨ gv (ix x) ≤ cu x) ∧ (gv (ix x + 1) = 51200 ∨ cu x < gv (ix x + 1)) :=
  (ix_in x).imp (.imp (by simp +contextual [gv0]) id) (.imp (by simp +contextual [gv0]) id)
lemma ix_rg (x) : Rg (gv (ix x)) (gv (ix x + 1)) x ∧ Rg (65536 - gv (ix x + 1)) (65536 - gv (ix x)) (-x) ∧ Ab (gmn (ix x)) (gmx (ix x)) |x| := by
  have := ix_in' x
  --> this : (gv (ix x) = 14336 ∨ ↑(gv (ix x)) ≤ cu x) ∧ (gv (ix x + 1) = 51200 ∨ cu x < ↑(gv (ix x + 1)))
  simp only [Rg, Up, Ab, gmn, gmx, cu] at *; rify [cast_tsub] at *
  --> this : (↑(gv (ix x)) = 14336 ∨ ↑(gv (ix x)) ≤ 256 * x + 32768) ∧ (↑(gv (ix x + 1)) = 51200 ∨ 256 * x + 32768 < ↑(gv (ix x + 1)))
  --> ⊢ (long)
  and_intros <;> grind (splits := 30)
lemma ix_sign (x) : 32768 ≤ gv (ix x) ↔ 0 ≤ x := by
  have := And.intro (ix_in' x) (G.1.1.1 (ix x) (gix_lt _))
  --> this : ((gv (ix x) = 14336 ∨ ↑(gv (ix x)) ≤ cu x) ∧ (gv (ix x + 1) = 51200 ∨ cu x < ↑(gv (ix x + 1)))) ∧ gv (ix x) < gv (ix x + 1) ∧ (32768 ≤ gv (ix x) ∨ gv (ix x + 1) ≤ 32768)
  rify at *; /-> this : ((↑(gv (ix x)) = 14336 ∨ ↑(gv (ix x)) ≤ cu x) ∧ (↑(gv (ix x + 1)) = 51200 ∨ cu x < ↑(gv (ix x + 1)))) ∧ ↑(gv (ix x)) < ↑(gv (ix x + 1)) ∧ (32768 ≤ ↑(gv (ix x)) ∨ ↑(gv (ix x + 1)) ≤ 32768)  ⊢ 32768 ≤ ↑(gv (ix x)) ↔ 0 ≤ x -/ grind [cu]
lemma it_lt (t) : it t < gnt := by have := gv0; /-> this : gv 0 = 14336 ∧ gv 1 = 16384 ∧ gv (gn - 1) = 49152 ∧ gv gn = 51200 ∧ gv gt0 = 32512 ∧ gv (gt0 + gnt) = 33024 ∧ gt0 + gnt < gn ∧ 0 < gt0 ∧ 0 < gnt -/ grind [it]
lemma it_in (d : |t| ≤ 1) : 32512 ≤ gv (gt0 + it t) ∧ gv (gt0 + it t + 1) ≤ 33024 ∧ gv (gt0 + it t) ≤ cu t ∧ (cu t < gv (gt0 + it t + 1) ∨ t = 1 ∧ gv (gt0 + it t + 1) = 33024) := by
  have g := gv0; have := it_lt t
  --> g : gv 0 = 14336 ∧ gv 1 = 16384 ∧ gv (gn - 1) = 49152 ∧ gv gn = 51200 ∧ gv gt0 = 32512 ∧ gv (gt0 + gnt) = 33024 ∧ gt0 + gnt < gn ∧ 0 < gt0 ∧ 0 < gnt
  --> this : it t < gnt
  have a := (le_ix (j := gt0) (x := t) om om).2 (by simp [g, cu]; /-> ⊢ 32512 ≤ 256 * t + 32768 -/ grind)
  --> a : gt0 ≤ ix t
  have b := le_ix (j := gt0+gnt) (x := t) om om
  --> b : gt0 + gnt ≤ ix t ↔ ↑(gv (gt0 + gnt)) ≤ cu t
  refine ⟨le_trans om (@gv_mono _ gt0 _ om om), le_trans (@gv_mono _ _ (gt0+gnt) om om) om, (le_ix om om).1 (by grind [it]), ?_⟩
  --> ⊢ cu t < ↑(gv (gt0 + it t + 1)) ∨ t = 1 ∧ gv (gt0 + it t + 1) = 33024
  by_cases h : gt0+gnt ≤ ix t
  --> h : gt0 + gnt ≤ ix t
  · rw [show gt0 + it t + 1 = gt0+gnt by grind [it]]; simp [g, cu] at b; /-> b : gt0 + gnt ≤ ix t ↔ 33024 ≤ 256 * t + 32768  ⊢ cu t < ↑(gv (gt0 + gnt)) ∨ t = 1 ∧ gv (gt0 + gnt) = 33024 -/ grind
  --> h : ¬gt0 + gnt ≤ ix t
  · left; rw [← not_le, ← le_ix om om]; /-> ⊢ ¬gt0 + it t + 1 ≤ ix t -/ grind [it]
lemma it_ab (d : |t| ≤ 1) : gmn (gt0 + it t) ≤ 256*|t| ∧ 256*|t| ≤ gmx (gt0 + it t) := by
  have := it_in d
  --> this : 32512 ≤ gv (gt0 + it t) ∧ gv (gt0 + it t + 1) ≤ 33024 ∧ ↑(gv (gt0 + it t)) ≤ cu t ∧ (cu t < ↑(gv (gt0 + it t + 1)) ∨ t = 1 ∧ gv (gt0 + it t + 1) = 33024)
  simp only [gmn, gmx, cu] at *; rify [cast_tsub] at *; /-> this : 32512 ≤ ↑(gv (gt0 + it t)) ∧ ↑(gv (gt0 + it t + 1)) ≤ 33024 ∧ ↑(gv (gt0 + it t)) ≤ 256 * t + 32768 ∧ (256 * t + 32768 < ↑(gv (gt0 + it t + 1)) ∨ t = 1 ∧ ↑(gv (gt0 + it t + 1)) = 33024)  ⊢ max (max (↑(gv (gt0 + it t)) - 32768) 0) (max (32768 - ↑(gv (gt0 + it t + 1))) 0) ≤ 256 * |t| ∧ 256 * |t| ≤ max (max (32768 - ↑(gv (gt0 + it t))) 0) (max (↑(gv (gt0 + it t + 1)) - 32768) 0) -/ grind (splits := 30)
lemma gsec_le (g : Ab p q x) (n : 0 < x) (a : Rg o o s) (b : Rg y0 y1 y) (d : Rg z0 z1 t) (c) :
    cel (g2 c) (y/x, s/x, t/x) ≤ gsec c 0 p q o y0 y1 z0 z1 ∧ cel (g2 c) (y/x, t/x, s/x) ≤ gsec c 1 p q o y0 y1 z0 z1 := by
  have := a.ix g n; have := b.ix g n; have := d.ix g n
  --> this✝¹ : gix (65536 - gquo (65536 - o) p q) ≤ ix (s / x) ∧ ix (s / x) ≤ gix (gquo o p q)
  --> this✝ : gix (65536 - gquo (65536 - y0) p q) ≤ ix (y / x) ∧ ix (y / x) ≤ gix (gquo y1 p q)
  --> this : gix (65536 - gquo (65536 - z0) p q) ≤ ix (t / x) ∧ ix (t / x) ≤ gix (gquo z1 p q)
  simp only [gsec, if_true, one_ne_zero, if_false, cel, it]
  have r {M : Nat → Nat → Nat} {L : Nat → Nat} (h : ∀ i n, M i n = max (L i) (if 1 < n then M (i+1) (n-1) else 0)) {i n x} (l : i ≤ x ∧ x < i+n) : L x ≤ M i n := by
    clear * - h l; induction' n with n ih generalizing i; /-> l : i ≤ x ∧ x < i + 0  ⊢ L x ≤ M i 0 -/ omega
    --> ih : ∀ {i : ℕ}, i ≤ x ∧ x < i + n → L x ≤ M i n;  l : i ≤ x ∧ x < i + (n + 1)  ⊢ L x ≤ M i (n + 1)
    rw [h]; by_cases e : x = i; /-> e : x = i  ⊢ L x ≤ max (L i) (if 1 < n + 1 then M (i + 1) (n + 1 - 1) else 0) -/ simp [e]
    --> e : ¬x = i  ⊢ L x ≤ max (L i) (if 1 < n + 1 then M (i + 1) (n + 1 - 1) else 0)
    rw [if_pos om]; /-> ⊢ L x ≤ max (L i) (M (i + 1) (n + 1 - 1)) -/ exact le_max_of_le_right (ih om)
  constructor <;> exact (r (gm1.eq_def _ _ _) om).trans ((r (gm2.eq_def _ _ _ _) om).trans (r (gm3.eq_def _ _ _ _ _) om))
lemma gsheet_le (d : |t| ≤ 1) (l : |y| ≤ |x|) (n : x ≠ 0) (c) :
    cel (g2 c) (y/x, 1/x, t/x) ≤ gsheet c 0 (gt0 + it t) (ix x) (ix y) ∧ cel (g2 c) (y/x, t/x, 1/x) ≤ gsheet c 1 (gt0 + it t) (ix x) (ix y) := by
  have ⟨_, _, a, b⟩ := ix_rg x
  --> left✝¹ : Rg (gv (ix x)) (gv (ix x + 1)) x
  --> left✝ : Rg (65536 - gv (ix x + 1)) (65536 - gv (ix x)) (-x);  a : ↑(gmn (ix x)) ≤ 256 * |x|
  --> b : 256 * |x| ≤ ↑(gmx (ix x)) ∨ 16384 < gmx (ix x)
  have ⟨p, q, e, _⟩ := ix_rg y
  --> p : Rg (gv (ix y)) (gv (ix y + 1)) y;  q : Rg (65536 - gv (ix y + 1)) (65536 - gv (ix y)) (-y)
  --> e : ↑(gmn (ix y)) ≤ 256 * |y|;  right✝ : 256 * |y| ≤ ↑(gmx (ix y)) ∨ 16384 < gmx (ix y)
  have g : Ab (max (gmn (ix x)) (gmn (ix y))) _ _ := ⟨by push_cast; exact max_le a la, b⟩
  --> g : Ab (max (gmn (ix x)) (gmn (ix y))) (gmx (ix x)) |x|
  have : ¬gmx (ix x) < gmn (ix y) := by
    refine b.elim (fun _ => by rify; linarith) ?_
    --> ⊢ 16384 < gmx (ix x) → ¬gmx (ix x) < gmn (ix y)
    have : ix y < gn := gix_lt _
    have := gv0; have := @gv_mono _ 1 (ix y + 1) om om; have := @gv_mono _ (ix y) (gn-1) om om
    --> this✝¹ : gv 0 = 14336 ∧ gv 1 = 16384 ∧ gv (gn - 1) = 49152 ∧ gv gn = 51200 ∧ gv gt0 = 32512 ∧ gv (gt0 + gnt) = 33024 ∧ gt0 + gnt < gn ∧ 0 < gt0 ∧ 0 < gnt
    --> this✝ : gv 1 ≤ gv (ix y + 1);  this : gv (ix y) ≤ gv (gn - 1)
    unfold gmn; /-> ⊢ 16384 < gmx (ix x) → ¬gmx (ix x) < max (gv (ix y) - 32768) (32768 - gv (ix y + 1)) -/ omega
  simp only [gsheet, this, if_false, ix_sign]
  have k := it_in d
  --> k : 32512 ≤ gv (gt0 + it t) ∧ gv (gt0 + it t + 1) ≤ 33024 ∧ ↑(gv (gt0 + it t)) ≤ cu t ∧ (cu t < ↑(gv (gt0 + it t + 1)) ∨ t = 1 ∧ gv (gt0 + it t + 1) = 33024)
  --> ⊢ (long)
  split
  --> h✝ : 0 ≤ x
  --> ⊢ cel (g2 c) (y / x, 1 / x, t / x) ≤ gsec c 0 (max (gmn (ix x)) (gmn (ix y))) (gmx (ix x)) 33024 (gv (ix y)) (gv (ix y + 1)) (gv (gt0 + it t)) (gv (gt0 + it t + 1)) ∧ cel (g2 c) (y / x, t / x, 1 / x) ≤ gsec c 1 (max (gmn (ix x)) (gmn (ix y))) (gmx (ix x)) 33024 (gv (ix y)) (gv (ix y + 1)) (gv (gt0 + it t)) (gv (gt0 + it t + 1))
  on_goal 1 => refine gsec_le (g.imp (·.trans gr) gr) ps ?_ p ?_ c
  on_goal 3 => simp only [← neg_div_neg_eq _ x]; refine gsec_le (g.imp (·.trans gr) gr) la ?_ q ?_ c
  --> ⊢ Rg 33024 33024 1
  all_goals clear * - k; simp only [Rg, Up, cu] at *; rify [cast_tsub] at *; grind (splits := 30)
lemma gS_le {x : X} (d : Dom x) (n : x.2.1 ≠ 0) (c) : cel (g2 c) (Sm x) ≤ cel (fun i j k => max (gsheet c 0 (gt0+i) j k) (gsheet c 1 (gt0+i) k j)) x := by
  unfold Sm; split
  --> h✝ : |x.2.2| ≤ |x.2.1|  ⊢ cel (g2 c) (x.2.2 / x.2.1, 1 / x.2.1, x.1 / x.2.1) ≤ …
  exacts [le_max_of_le_left (gsheet_le d ‹_› n c).1, le_max_of_le_right (gsheet_le d la gr c).2]
def slo (l : Nat) (t : Real) := if l = 1 then 1 else t
def cen (l : Nat) (t : Real) := if l = 1 then -t else -1
def wend (l : Nat) (t y : Real) (h : Nat) := slo l t * (if (h = 0 ↔ 0 ≤ slo l t) then -3/2 else 5/2) + (cen l t - y)
lemma gwin_le (d : |t| ≤ 1) (l y) (h) (b : h < 2) : gwin l (it t) (ix y) h 0 ≤ ix (wend l t y h) ∧ ix (wend l t y h) ≤ gwin l (it t) (ix y) h 1 := by
  have ⟨t1, t2, t3⟩ := it_in d
  --> t1 : 32512 ≤ gv (gt0 + it t);  t2 : gv (gt0 + it t + 1) ≤ 33024
  --> t3 : ↑(gv (gt0 + it t)) ≤ cu t ∧ (cu t < ↑(gv (gt0 + it t + 1)) ∨ t = 1 ∧ gv (gt0 + it t + 1) = 33024)
  have s := G.1.1.1 (gt0 + it t) (by have := gv0; have := it_lt t; /-> this✝ : gv 0 = 14336 ∧ gv 1 = 16384 ∧ gv (gn - 1) = 49152 ∧ gv gn = 51200 ∧ gv gt0 = 32512 ∧ gv (gt0 + gnt) = 33024 ∧ gt0 + gnt < gn ∧ 0 < gt0 ∧ 0 < gnt;  this : it t < gnt  ⊢ gt0 + it t < gn -/ omega)
  --> s : gv (gt0 + it t) < gv (gt0 + it t + 1) ∧ (32768 ≤ gv (gt0 + it t) ∨ gv (gt0 + it t + 1) ≤ 32768)
  have e : l = 1 ∨ 32768 ≤ gv (gt0 + it t) ↔ 0 ≤ slo l t := by unfold slo; split <;> simp [*]; rify at *; /-> b : ↑h < 2;  t1 : 32512 ≤ ↑(gv (gt0 + it t));  t2 : ↑(gv (gt0 + it t + 1)) ≤ 33024;  t3 : ↑(gv (gt0 + it t)) ≤ cu t ∧ (cu t < ↑(gv (gt0 + it t + 1)) ∨ t = 1 ∧ ↑(gv (gt0 + it t + 1)) = 33024);  s : ↑(gv (gt0 + it t)) < ↑(gv (gt0 + it t + 1)) ∧ (32768 ≤ ↑(gv (gt0 + it t)) ∨ ↑(gv (gt0 + it t + 1)) ≤ 32768);  h✝ : ¬↑l = 1  ⊢ 32768 ≤ ↑(gv (gt0 + it t)) ↔ 0 ≤ t -/ grind [cu]
  have k e (a : Nat) (h : 32512 ≤ a ∧ a ≤ 33024) : letI v := 65536 + 256 * (slo l ((a-32768)/256) * (if e = 0 then -3/2 else 5/2) + cen l ((a-32768)/256)); e < 2 → gend l e a 0 ≤ v ∧ v ≤ gend l e a 1 := by
    intro b
    --> b : e < 2
    interval_cases e <;> by_cases q : l = 1 <;> simp only [gend, slo, cen, q, if_true, if_false, one_ne_zero] <;>  constructor <;> norm_num only <;> (try grw [Nat.cast_div_le (n := 2)]) <;> (try grw [← half_up]) <;> (simp (disch := omega) only [Nat.cast_sub]; push_cast; linarith)
  simp only [gwin, wend, e, if_true, if_false, one_ne_zero, show (h = 0 ↔ 0 ≤ slo l t) ↔ (if 0 ≤ slo l t then h else 1-h) = 0 from gr]
  generalize q : ite (0 ≤ slo l t) h _ = e
  --> e : ℕ;  q : (if 0 ≤ slo l t then h else 1 - h) = e
  --> ⊢ gix (min (gend l e (gv (gt0 + it t)) 0) (gend l e (gv (gt0 + it t + 1)) 0) - gv (ix y + 1)) ≤ ix ((slo l t * if e = 0 then -3 / 2 else 5 / 2) + (cen l t - y)) ∧ ix ((slo l t * if e = 0 then -3 / 2 else 5 / 2) + (cen l t - y)) ≤ gix (max (gend l e (gv (gt0 + it t)) 1) (gend l e (gv (gt0 + it t + 1)) 1) - gv (ix y))
  have k := And.intro (And.intro (k e (gv (gt0 + it t)) om gr) (k e (gv (gt0 + it t + 1)) om gr)) (ix_in' y)
  clear * - k t1 t2 t3
  refine ⟨ix_ge ?_, ix_le ?_⟩ <;> by_cases p : l = 1 <;> by_cases q : e = 0 <;> simp only [cu, slo, cen, p, q, if_true, if_false] at * <;> rify [cast_tsub] at * <;> grind (splits := 30)
lemma ix_ii (L : Nat → Real) (a b) : IntervalIntegrable (fun x => L (ix x)) volume a b := ⟨(ix_bm L).int, (ix_bm L).int⟩
lemma le_ix' (p : 0 < j) (l : j < gn) : j ≤ ix x ↔ pv j ≤ x := by rw [le_ix p l]; /-> ⊢ ↑(gv j) ≤ cu x ↔ pv j ≤ x -/ grind [pv, cu]
lemma int_ix (L : Nat → Real) (h : i + j ≤ gn) : ∫ x in pv i..pv (i+j), L (ix x) = (Σ' k < j, L (i+k) * (gv (i+k+1) - gv (i+k) : Nat)) / 256 := by
  erw [← intervalIntegral.sum_integral_adjacent_intervals (a := fun k => pv (i+k)) fun _ _ => ix_ii .., sum_div]
  --> ⊢ ∑ k ∈ range j, ∫ (x : ℝ) in pv (i + k)..pv (i + (k + 1)), L (ix x) = ∑ i_1 ∈ range j, L (i + i_1) * ↑(gv (i + i_1 + 1) - gv (i + i_1)) / 256
  sc k b
  --> k : ℕ;  b : k < j
  --> ⊢ ∫ (x : ℝ) in pv (i + k)..pv (i + (k + 1)), L (ix x) = L (i + k) * ↑(gv (i + k + 1) - gv (i + k)) / 256
  have m := @gv_mono _ (i+k) (i+k+1) om om
  --> m : gv (i + k) ≤ gv (i + k + 1)
  have l : pv (i+k) ≤ pv (i+k+1) := by unfold pv; /-> ⊢ (↑(gv (i + k)) - 32768) / 256 ≤ (↑(gv (i + k + 1)) - 32768) / 256 -/ gcongr
  rw [← add_assoc, intervalIntegral.integral_of_le l, ← restrict_Ico_eq_restrict_Ioc, setIntegral_congr_fun (g := fun _ => L (i+k)) sp fun x hx => congrArg L ?_]
  --> ⊢ ∫ (x : ℝ) in Set.Ico (pv (i + k)) (pv (i + k + 1)), L (i + k) ∂volume = …
  · simp [l, m]; unfold pv; /-> ⊢ ((↑(gv (i + k + 1)) - 32768) / 256 - (↑(gv (i + k)) - 32768) / 256) * L (i + k) = L (i + k) * (↑(gv (i + k + 1)) - ↑(gv (i + k))) / 256 -/ ring
  --> x : ℝ;  hx : x ∈ Set.Ico (pv (i + k)) (pv (i + k + 1))  ⊢ ix x = i + k
  have := @le_ix' _ (i+k) x; have := @le_ix' _ (i+k+1) x; have : ix x < gn := gix_lt _
  grind
omit G in lemma gavg_le {a b n s m : Nat} (p : 0 < a) (l : a ≤ x) (u : x ≤ b) : (s + (x-n)*m) / x ≤ gavg a b n s m := by
  have e (a : Nat) : (s + (a-n)*m) / a ≤ ((s + (a-n)*m) / a : Nat) + (1:Real) := by
    grw [← div_up]; push_cast [cast_tsub]; gcongr; /-> ⊢ ↑a - ↑n ≤ max (↑a - ↑n) 0 -/ simp
  rify at p
  --> p : 0 < ↑a
  have : 0 < x := la
  have : (0:Real) < b := la
  grw [gavg, Nat.cast_succ, Nat.cast_max, ← max_add_add_right, ← e, ← e, le_max_iff]
  --> ⊢ (↑s + (x - ↑n) * ↑m) / x ≤ (↑s + (↑a - ↑n) * ↑m) / ↑a ∨ (↑s + (x - ↑n) * ↑m) / x ≤ (↑s + (↑b - ↑n) * ↑m) / ↑b
  refine (le_total (s:Real) (n*m)).symm.imp ?_ ?_ <;> intro <;> field_simp <;> nlinarith
lemma gb_le (d : |t| ≤ 1) (l y) (L P : Nat → Nat) (M : Nat → Nat → Nat) (hP : ∀ y, P y = if y = 0 then 0 else P (y-1) + L (y-1) * (gv y - gv (y-1)))
    (hM : ∀ a b, M a b = max (L b) (if a < b then M a (b-1) else 0)) : let w := gwin l (it t) (ix y); let g := glen l (it t)
    ∫ a, (L (ix (slo l t * a + (cen l t - y))) : Real) ∂U ≤ (if w 0 1 < w 1 0 ∧ 0 < g 0 then gavg (g 0) (g 1) (gv (w 1 0) - gv (w 0 1 + 1)) (P (w 1 0) - P (w 0 1 + 1)) (max (M (w 0 0) (w 0 1)) (M (w 1 0) (w 1 1))) else M (w 0 0) (w 1 1) : Nat) := by
  intro w g
  --> w : ℕ → ℕ → ℕ;  g : ℕ → ℕ
  --> ⊢ ∫ (a : ℝ), ↑(L (ix (slo l t * a + (cen l t - y)))) ∂U ≤ ↑(if w 0 1 < w 1 0 ∧ 0 < g 0 then gavg (g 0) (g 1) (gv (w 1 0) - gv (w 0 1 + 1)) (P (w 1 0) - P (w 0 1 + 1)) (max (M (w 0 0) (w 0 1)) (M (w 1 0) (w 1 1))) else M (w 0 0) (w 1 1))
  have m {a b j} (h : a ≤ j) (k : j ≤ b) : (L j : Real) ≤ M a b := by
    norm_cast; clear hP; /-> ⊢ L j ≤ M a b -/ induction k <;> rw [hM] <;> clear hM <;> grind
  have ⟨a0, a1⟩ := gwin_le d l y 0 om
  --> a0 : gwin l (it t) (ix y) 0 0 ≤ ix (wend l t y 0);  a1 : ix (wend l t y 0) ≤ gwin l (it t) (ix y) 0 1
  have ⟨b0, b1⟩ := gwin_le d l y 1 om
  --> b0 : gwin l (it t) (ix y) 1 0 ≤ ix (wend l t y 1);  b1 : ix (wend l t y 1) ≤ gwin l (it t) (ix y) 1 1
  split_ifs with h; swap
  --> h : ¬(w 0 1 < w 1 0 ∧ 0 < g 0)
  --> ⊢ ∫ (a : ℝ), ↑(L (ix (slo l t * a + (cen l t - y)))) ∂U ≤ ↑(M (w 0 0) (w 1 1))
  · refine intU_const 0 ((ix_bm (L ·)).comp fp) fun a ⟨_, _, _⟩ => m (a0.trans (ix_mono ?_)) ((ix_mono ?_).trans b1) <;> simp [wend] <;> split <;> nlinarith
  --> h : w 0 1 < w 1 0 ∧ 0 < g 0
  --> ⊢ … ≤ ↑(gavg (g 0) (g 1) (gv (w 1 0) - gv (w 0 1 + 1)) (P (w 1 0) - P (w 0 1 + 1)) …)
  have e : g 0 ≤ 1024*|slo l t| ∧ 1024*|slo l t| ≤ g 1 := by have := it_ab d; simp [g, glen, slo]; /-> this : ↑(gmn (gt0 + it t)) ≤ 256 * |t| ∧ 256 * |t| ≤ ↑(gmx (gt0 + it t))  ⊢ (if l = 1 then 1024 else 4 * ↑(gmn (gt0 + it t))) ≤ 1024 * |if l = 1 then 1 else t| ∧ 1024 * |if l = 1 then 1 else t| ≤ if l = 1 then 1024 else 4 * ↑(gmx (gt0 + it t)) -/ grind
  have z : slo l t ≠ 0 := by rify at h; /-> h : ↑(w 0 1) < ↑(w 1 0) ∧ 0 < ↑(g 0) -/ grind
  have b : w 1 0 < gn := by simp only [w, gwin, gix_lt]
  have p j (h : j ≤ gn) : ∫ x in pv 0..pv j, (L (ix x) : Real) = P j / 256 := by
    rw [← zero_add j, int_ix (L ·) om]; norm_cast; simp only [zero_add]; congr
    --> ⊢ ∑ x ∈ range j, L x * (gv (x + 1) - gv x) = P j
    clear h; /-> h : w 0 1 < w 1 0 ∧ 0 < g 0 -/ induction j <;> rw [hP] <;> clear hP <;> simp [sum_range_succ, *]
  have u := le_of_not_ge (mt (le_ix' (j := w 0 1 + 1) om om).2 a1.not_gt)
  --> u : wend l t y 0 ≤ pv (w 0 1 + 1)
  have v := (le_ix' om b).1 b0
  --> v : pv (w 1 0) ≤ wend l t y 1
  have i := ix_ii (L ·)
  --> i : ∀ (a b : ℝ), IntervalIntegrable (fun x => ↑(L (ix x))) volume a b
  have i1 := intervalIntegral.integral_mono_on_of_le_Ioo u (i ..) intervalIntegrable_const fun x k => (m (a0.trans (ix_mono k.1.le)) (le_of_not_gt (mt (le_ix' (j := w 0 1 + 1) om om).1 k.2.not_ge))).trans (le_max_left _ (M (w 1 0) (w 1 1) : Real))
  --> i1 : ∫ (u : ℝ) in wend l t y 0..pv (w 0 1 + 1), ↑(L (ix u)) ≤ ∫ (u : ℝ) in wend l t y 0..pv (w 0 1 + 1), max ↑(M (gwin l (it t) (ix y) 0 0) (w 0 1)) ↑(M (w 1 0) (w 1 1))
  have i2 := intervalIntegral.integral_mono_on v (i ..) intervalIntegrable_const fun x k => (m ((le_ix' om b).2 k.1) ((ix_mono k.2).trans b1)).trans (le_max_right (M (w 0 0) (w 0 1) : Real) _)
  --> i2 : ∫ (u : ℝ) in pv (w 1 0)..wend l t y 1, ↑(L (ix u)) ≤ ∫ (u : ℝ) in pv (w 1 0)..wend l t y 1, max ↑(M (w 0 0) (w 0 1)) ↑(M (w 1 0) (gwin l (it t) (ix y) 1 1))
  have s a b := (intervalIntegral.integral_interval_sub_left (i (pv 0) a) (i _ b)).symm
  --> s : ∀ (a b : ℝ), ∫ (x : ℝ) in b..a, ↑(L (ix x)) = (∫ (x : ℝ) in pv 0..a, ↑(L (ix x))) - ∫ (x : ℝ) in pv 0..b, ↑(L (ix x))
  rw [s, p _ om] at i1 i2
  --> i1 : ↑(P (w 0 1 + 1)) / 256 - ∫ (x : ℝ) in pv 0..wend l t y 0, ↑(L (ix x)) ≤ …
  --> i2 : (∫ (x : ℝ) in pv 0..wend l t y 1, ↑(L (ix x))) - ↑(P (w 1 0)) / 256 ≤ …
  grw [← gavg_le h.2 e.1 e.2, intU_aff (fun x => L (ix x)) z, s, Nat.cast_sub (gv_mono h.1 b.le), cast_tsub, ← le_max_left _ (0:Real)]
  --> ⊢ ((∫ (x : ℝ) in pv 0..slo l t * (5 / 2) + (cen l t - y), ↑(L (ix x))) - ∫ (x : ℝ) in pv 0..slo l t * (-3 / 2) + (cen l t - y), ↑(L (ix x))) / (4 * slo l t) ≤ (↑(P (w 1 0)) - ↑(P (w 0 1 + 1)) + (1024 * |slo l t| - (↑(gv (w 1 0)) - ↑(gv (w 0 1).succ))) * ↑…) / (1024 * |slo l t|)
  clear * - i1 i2 z
  rcases lt_or_gt_of_ne z with z | z <;> simp [wend, z.le, z.not_ge, abs_of_pos, abs_of_neg, z, pv, w] at i1 i2 ⊢
  --> z : slo l t < 0
  --> i1 : ↑(P (gwin l (it t) (ix y) 0 1 + 1)) / 256 ≤ ((↑(gv (gwin l (it t) (ix y) 0 1 + 1)) - 32768) / 256 - (slo l t * (5 / 2) + (cen l t - y))) * max ↑(M (gwin l (it t) (ix y) 0 0) (gwin l (it t) (ix y) 0 1)) ↑(M (gwin l (it t) (ix y) 1 0) (gwin l (it t) (ix y) 1 1)) + ∫ (x : ℝ) in (↑(gv 0) - 32768) / 256..slo l t * (5 / 2) + (cen l t - y), ↑(L (ix x))
  --> i2 : ∫ (x : ℝ) in (↑(gv 0) - 32768) / 256..slo l t * (-3 / 2) + (cen l t - y), ↑(L (ix x)) ≤ (slo l t * (-3 / 2) + (cen l t - y) - (↑(gv (gwin l (it t) (ix y) 1 0)) - 32768) / 256) * max ↑(M (gwin l (it t) (ix y) 0 0) (gwin l (it t) (ix y) 0 1)) ↑(M (gwin l (it t) (ix y) 1 0) (gwin l (it t) (ix y) 1 1)) + ↑(P (gwin l (it t) (ix y) 1 0)) / 256
  --> ⊢ (long)
  on_goal 1 => rw [← neg_div_neg_eq]
  all_goals rw [div_le_div_iff₀ la la]; nlinarith
lemma gB_eq (T : Nat → Tb) (c) : B l (tab (T c)) v = ∫ a, (let y := ix (slo l v.1 * a + (cen l v.1 - if l = 1 then v.2.1 else v.2.2)); if l = 1 then T c (it v.1) y (ix v.2.2) else T c (it v.1) (ix v.2.1) y : Real) ∂U := by
  rw [B_ap]; /-> ⊢ ∫ (a : ℝ), (tab (T c)) (stp l a v) ∂U = … -/ by_cases h : l = 1 <;> simp [h, stp, slo, cen, cel] <;> ring_nf <;> grind
lemma gB0 (d : Dom v) (c) : B (if c = 0 then 1 else 2) (tab (g0 c)) v ≤ if c = 0 then gb0 c 1 (it v.1) (ix v.2.2) (ix v.2.1) else cel (gb0 c 2) v := by
  have k y z := gb_le d (if c = 0 then 1 else 2) y _ _ _ (gp0.eq_def c (it v.1) z) (gm0.eq_def _ _ _ _)
  split_ifs at * <;> simpa only [gB_eq, gb0, gl0, if_true, if_false, OfNat.ofNat_ne_one] using k _ _
lemma gB4 (d : Dom v) (c) : B (if c = 0 then 2 else 1) (tab (g4 c)) v ≤ if c = 0 then cel (gb4 c 2) v else gb4 c 1 (it v.1) (ix v.2.2) (ix v.2.1) := by
  have k y z := gb_le d (if c = 0 then 2 else 1) y _ _ _ (gp4.eq_def c (it v.1) z) (gm4.eq_def _ _ _ _)
  split_ifs at * <;> simpa only [gB_eq, gb4, gl4, if_true, if_false, OfNat.ofNat_ne_one] using k _ _

end RP
end
end

section -- R.Mino

open MeasureTheory Set ENNReal
noncomputable section
namespace RP
variable {f : BM} {x : X} {k t : Real}
lemma oR_B (p : 0 ≤ f) (d : Dom x) : oR (B l f x) = ∫⁻ a, oR (ind (-3/2 ≤ a ∧ a ≤ 5/2) * f (stp l a x) / 4) :=
  oR_intU (by bm) fun _ => p _ (by simpa [Dom])
lemma le_B {P : Real → Prop} {G : Real → ENNReal} (p : 0 ≤ f) (d : Dom x) (k b) (n : c ≤ 1/(4*|k|))
    (h : ∀ a, P (k*a+b) → (-3/2 ≤ a ∧ a ≤ 5/2 ∨ k = 0) ∧ G (k*a+b) ≤ oR (f (stp l a x))) : ∫⁻ y, oR (ind (P y) * c) * G y ≤ oR (B l f x) := by
  by_cases z : k = 0
  --> z : k = 0
  · grw [n]; /-> ⊢ ∫⁻ (y : ℝ), oR (ind (P y) * (1 / (4 * |k|))) * G y ≤ oR (((B l) f) x) -/ simp [z]
  --> z : ¬k = 0
  rw [oR_B p d, lint_aff z b]
  --> ⊢ ∫⁻ (a : ℝ), oR |k| * (oR (ind (P (k * a + b)) * c) * G (k * a + b)) ≤ ∫⁻ (a : ℝ), oR (ind (-3 / 2 ≤ a ∧ a ≤ 5 / 2) * f (stp l a x) / 4)
  gcongr with a
  --> a : ℝ
  --> ⊢ oR |k| * (oR (ind (P (k * a + b)) * c) * G (k * a + b)) ≤ oR (ind (-3 / 2 ≤ a ∧ a ≤ 5 / 2) * f (stp l a x) / 4)
  by_cases q : P (k*a+b) <;> simp [q]
  --> q : P (k * a + b)
  --> ⊢ oR |k| * (oR c * G (k * a + b)) ≤ oR (ind (-3 / 2 ≤ a ∧ a ≤ 5 / 2) * f (stp l a x) / 4)
  grw [n, (h a q).2, ← ofReal_mul ps, ← ofReal_mul ps]
  --> ⊢ oR (|k| * (1 / (4 * |k|) * f (stp l a x))) ≤ oR (ind (-3 / 2 ≤ a ∧ a ≤ 5 / 2) * f (stp l a x) / 4)
  gcongr; simp [(h a q).1.resolve_right z]; field_simp; /-> ⊢ f (stp l a x) ≤ f (stp l a x) -/ rfl
def k1 (t w : Real) := ind (w ∈ Ioo (-1-t) (2-t)) * (1/4)
def k2 (t w : Real) := ind (w ∈ Ioo (t/2-2*|t|) (t/2+2*|t|-5/9)) * (1/(4*|t|))
def regen (x : X) := ind (x.1 < 1/2) * k2 x.1 x.2.2 * k1 x.1 x.2.1
@[fun_prop] lemma regen_meas : Measurable regen := by unfold regen k1 k2; simp only [mem_Ioo]; /-> ⊢ Measurable fun x => ind (x.1 < 1 / 2) * (ind (x.1 / 2 - 2 * |x.1| < x.2.2 ∧ x.2.2 < x.1 / 2 + 2 * |x.1| - 5 / 9) * (1 / (4 * |x.1|))) * (ind (-1 - x.1 < x.2.1 ∧ x.2.1 < 2 - x.1) * (1 / 4)) -/ fun_prop
lemma regen_nn (x) : 0 ≤ regen x := by unfold regen k1 k2; /-> ⊢ 0 ≤ ind (x.1 < 1 / 2) * (ind (x.2.2 ∈ Ioo (x.1 / 2 - 2 * |x.1|) (x.1 / 2 + 2 * |x.1| - 5 / 9)) * (1 / (4 * |x.1|))) * (ind (x.2.1 ∈ Ioo (-1 - x.1) (2 - x.1)) * (1 / 4)) -/ positivity
lemma lint_regen {F} (m : Measurable F) : ∫⁻ x, oR (regen x) * F x ∂vol = ∫⁻ t, oR (ind (t ∈ Ioo (-1) (1/2))) * ∫⁻ w, oR (k2 t w) * ∫⁻ v, oR (k1 t v) * F (t, v, w) := by
  rw [lintegral_prod _ fp, ← lintegral_indicator sp]
  --> ⊢ ∫⁻ (a : ℝ), (Ioo (-1) 1).indicator (fun x => ∫⁻ (y : ℝ × ℝ), oR (regen (x, y)) * F (x, y) ∂volume) a ∂volume = …
  refine lintegral_congr fun t => ?_
  --> t : ℝ  ⊢ (Ioo (-1) 1).indicator … t = …
  erw [indicator, lintegral_prod_symm _ fp]
  --> ⊢ (if t ∈ Ioo (-1) 1 then ∫⁻ (y : ℝ) (x : ℝ), oR (regen (t, x, y)) * F (t, x, y) else 0) = …
  have this w : 0 ≤ k2 t w := by unfold k2; /-> ⊢ 0 ≤ ind (w ∈ Ioo (t / 2 - 2 * |t|) (t / 2 + 2 * |t| - 5 / 9)) * (1 / (4 * |t|)) -/ positivity
  by_cases a : -1 < t <;> by_cases b : t < 2⁻¹ <;> simp [a, b, regen]
  --> a : -1 < t;  b : t < 2⁻¹
  --> ⊢ (if t < 1 then ∫⁻ (y : ℝ) (x : ℝ), oR (k2 t y * k1 t x) * F (t, x, y) else 0) = …
  simp [(la : t < 1), ofReal_mul, this, mul_assoc, lintegral_const_mul']
lemma lint_Ioo (a b) (f : Real → Real) : ∫⁻ w, oR (ind (w ∈ Ioo a b) * f w) = ∫⁻ w in Ioo a b, oR (f w) := by
  rw [← lintegral_indicator sp]; congr! 2; /-> ⊢ oR (ind (x✝ ∈ Ioo a b) * f x✝) = (Ioo a b).indicator (fun w => oR (f w)) x✝ -/ simp [ind, indicator, apply_ite oR]
lemma regen_mass : oR (4/7) ≤ ∫⁻ x, oR (regen x) ∂vol ∧ ∫⁻ x, oR (regen x) ∂vol < ⊤ := by
  have := lint_regen (F := fun _ => 1) fp
  --> this : ∫⁻ (x : X), oR (regen x) * 1 ∂vol = ∫⁻ (t : ℝ), oR (ind (t ∈ Ioo (-1) (1 / 2))) * ∫⁻ (w : ℝ), oR (k2 t w) * ∫⁻ (v : ℝ), oR (k1 t v) * 1
  have e (t : Real) : oR (1/(4*|t|)) * oR (t/2+2*|t|-5/9-(t/2-2*|t|)) * (oR (1/4) * oR (2-t-(-1-t))) = oR ((3/4*|t|-5/48)/|t|) := by
    rw [← ofReal_mul ps, ← ofReal_mul (p := 1/4) ps, ← ofReal_mul' la]; /-> ⊢ oR (1 / (4 * |t|) * … * (1 / 4 * (2 - t - (-1 - t)))) = oR ((3 / 4 * |t| - 5 / 48) / |t|) -/ ring_nf
  simp only [mul_one, k1, k2, lint_Ioo, setLIntegral_const, Real.volume_Ioo, lintegral_mul_const' _ _ (mul_ne_top ofReal_ne_top ofReal_ne_top), e, ← ofReal_mul ind_nonneg] at this
  --> this : ∫⁻ (x : X), oR (regen x) ∂vol = ∫⁻ (w : ℝ) in Ioo (-1) (1 / 2), oR ((3 / 4 * |w| - 5 / 48) / |w|)
  rw [this]
  --> ⊢ oR (4 / 7) ≤ ∫⁻ (w : ℝ) in Ioo (-1) (1 / 2), oR ((3 / 4 * |w| - 5 / 48) / |w|) ∧ ∫⁻ (w : ℝ) in Ioo (-1) (1 / 2), oR ((3 / 4 * |w| - 5 / 48) / |w|) < ∞
  constructor
  --> ⊢ oR (4 / 7) ≤ ∫⁻ (w : ℝ) in Ioo (-1) (1 / 2), oR ((3 / 4 * |w| - 5 / 48) / |w|)
  · have i b (h : 5/36 < b) : ∫⁻ t in Ioo (5/36) b, oR ((3/4*|t|-5/48)/|t|) = oR (3/4*(b-5/36) - 5/48 * Real.log (b/(5/36))) := by
      have j : IntervalIntegrable (fun t : Real => 5/48*t⁻¹) volume (5/36) b := .const_mul (by simp [h.le]) _
      rw [setLIntegral_congr_fun (g := fun t => oR (3/4-5/48*t⁻¹)) sp fun t h => congrArg _ gr, restrict_Ioo_eq_restrict_Ioc, ← ofReal_integral_eq_lintegral_ofReal (intervalIntegrable_const.sub j).1, ← intervalIntegral.integral_of_le h.le, intervalIntegral.integral_sub sp j, intervalIntegral.integral_const_mul, integral_inv_of_pos ps la]
      --> ⊢ oR ((∫ (x : ℝ) in 5 / 36..b, 3 / 4) - 5 / 48 * Real.log (b / (5 / 36))) = …
      · simp; /-> ⊢ oR ((b - 5 / 36) * 3 / 4 - 5 / 48 * Real.log (b / (5 / 36))) = … -/ ring_nf
      --> ⊢ 0 ≤ᵐ[volume.restrict (Ioc (5 / 36) b)] fun x => 3 / 4 - 5 / 48 * x⁻¹
      · exact ae_restrict_of_forall_mem sp fun t h => by dsimp; grw [← h.1]; /-> t : ℝ;  h : t ∈ Ioc (5 / 36) b  ⊢ 0 ≤ 3 / 4 - 5 / 48 * (5 / 36)⁻¹ -/ norm_num
    grw [← lintegral_mono_set (show Neg.neg ⁻¹' Ioo (5/36) 1 ∪ Ioo (5/36) (1/2) ⊆ Ioo (-1:Real) (1/2) from gr), lintegral_union sp gr, i _ nn]
    --> ⊢ oR (4 / 7) ≤ (∫⁻ (a : ℝ) in Neg.neg ⁻¹' Ioo (5 / 36) 1, oR ((3 / 4 * |a| - 5 / 48) / |a|)) + oR (3 / 4 * (1 / 2 - 5 / 36) - 5 / 48 * Real.log (1 / 2 / (5 / 36)))
    have := (Measure.measurePreserving_neg volume).setLIntegral_comp_preimage (s := Ioo (5/36) 1) (f := fun t => oR ((3/4*|t|-5/48)/|t|)) sp fp
    --> this : ∫⁻ (a : ℝ) in Neg.neg ⁻¹' Ioo (5 / 36) 1, oR ((3 / 4 * |(-a)| - 5 / 48) / |(-a)|) = ∫⁻ (b : ℝ) in Ioo (5 / 36) 1, oR ((3 / 4 * |b| - 5 / 48) / |b|)
    simp only [abs_neg] at this
    --> this : ∫⁻ (a : ℝ) in Neg.neg ⁻¹' Ioo (5 / 36) 1, oR ((3 / 4 * |a| - 5 / 48) / |a|) = ∫⁻ (a : ℝ) in Ioo (5 / 36) 1, oR ((3 / 4 * |a| - 5 / 48) / |a|)
    grw [this, i _ nn, ← ofReal_add_le]
    --> ⊢ oR (4 / 7) ≤ oR (3 / 4 * (1 - 5 / 36) - 5 / 48 * Real.log (1 / (5 / 36)) + …)
    have : Real.log (1/(5/36) * (1/2/(5/36))) = Real.log (2^5 * 0.81) := nn
    rw [Real.log_mul nn nn, Real.log_mul nn nn, Real.log_pow] at this
    --> this : Real.log (1 / (5 / 36)) + Real.log (1 / 2 / (5 / 36)) = ↑5 * Real.log 2 + Real.log 0.81
    gcongr; push_cast at this; /-> this : Real.log (1 / (5 / 36)) + Real.log (1 / 2 / (5 / 36)) = 5 * Real.log 2 + Real.log 0.81  ⊢ 4 / 7 ≤ 3 / 4 * (1 - 5 / 36) - 5 / 48 * Real.log (1 / (5 / 36)) + (3 / 4 * (1 / 2 - 5 / 36) - 5 / 48 * Real.log (1 / 2 / (5 / 36))) -/ linarith [Real.log_two_lt_d9, Real.log_le_sub_one_of_pos (x := 0.81) nn]
  --> ⊢ ∫⁻ (w : ℝ) in Ioo (-1) (1 / 2), oR ((3 / 4 * |w| - 5 / 48) / |w|) < ∞
  · exact (lintegral_mono (g := fun _ => oR 1) fun t => ofReal_le_ofReal (div_le_one_of_le₀ gr ps)).trans_lt sp
lemma regen_L1 : L1 regen := ⟨fp, fp, (hasFiniteIntegral_iff_ofReal (.of_forall regen_nn)).2 regen_mass.2⟩
lemma oR_regen (p : 0 ≤ f) : 0 ≤ regen_L1.ip f ∧ oR (regen_L1.ip f) = ∫⁻ x, oR (regen x) * oR (f x) ∂vol := by
  have := aeGen.mono fun x g => mul_nonneg (regen_nn x) (p x g.1.le)
  --> this : ∀ᵐ (x : X) ∂vol, 0 ≤ regen x * f x
  exact ⟨integral_nonneg_of_ae this, (ofReal_integral_eq_lintegral_ofReal (regen_L1.mul f.b).2 this).trans (by simp [ofReal_mul, regen_nn])⟩
lemma regen_one : 4/7 ≤ regen_L1.ip 1 := by
  have ⟨a, b⟩ := oR_regen (f := 1) (by simp [le_def])
  --> a : 0 ≤ regen_L1.ip 1;  b : oR (regen_L1.ip 1) = ∫⁻ (x : X), oR (regen x) * oR (1 x) ∂vol
  simp [← ofReal_le_ofReal_iff a, b, regen_mass]
def At (k : Real) (x : X) := -k/16 ≤ x.1 ∧ (x.1 < k/16 ∨ 16 ≤ k) ∧ -(k+1)/8 ≤ x.2.2 ∧ x.2.2 < -k/8 ∧ (k-23)/16 < x.1+x.2.1 ∧ x.1+x.2.1 ≤ (19-k)/8
lemma mino1 (p : 0 ≤ f) (d : Dom x) (k8 : 8 ≤ k ∧ k ≤ 17) (h : At k x) : k/32 * regen_L1.ip f ≤ B 1 (S (B 2 (B 1 f))) x := by
  have q : 0 ≤ S (B 2 (B 1 f)) := S_nn (B_nn (B_nn p))
  rw [← ofReal_le_ofReal_iff (B_nn q x d), ofReal_mul la, (oR_regen p).2, lint_regen fp, ← lintegral_const_mul' _ _ sp]
  --> ⊢ ∫⁻ (a : ℝ), oR (k / 32) * (oR (ind (a ∈ Ioo (-1) (1 / 2))) * ∫⁻ (w : ℝ), oR (k2 a w) * ∫⁻ (v : ℝ), oR (k1 a v) * oR (f (a, v, w))) ≤ oR (((B 1) (S ((B 2) ((B 1) f)))) x)
  simp only [← mul_assoc, mul_comm (oR (k/32)) (oR _), ← ofReal_mul ind_nonneg]
  --> ⊢ ∫⁻ (a : ℝ), oR (ind (a ∈ Ioo (-1) (1 / 2)) * (k / 32)) * … ≤ …
  obtain ⟨t, v, w⟩ := x
  --> t v w : ℝ;  d : Dom (t, v, w);  h : At k (t, v, w)
  --> ⊢ … ≤ oR (((B 1) (S ((B 2) ((B 1) f)))) (t, v, w))
  obtain ⟨l, rfl⟩ := neg_surjective w
  --> l : ℝ;  d : Dom (t, v, -l);  h : At k (t, v, -l)  ⊢ … ≤ oR (((B 1) (S ((B 2) ((B 1) f)))) (t, v, -l))
  simp only [At, Dom] at h d
  --> d : |t| ≤ 1
  --> h : -k / 16 ≤ t ∧ (t < k / 16 ∨ 16 ≤ k) ∧ -(k + 1) / 8 ≤ -l ∧ -l < -k / 8 ∧ (k - 23) / 16 < t + v ∧ t + v ≤ (19 - k) / 8
  have l1 : 1 < l := la
  have l0 : 0 < l := la
  refine le_B (x := (t, v, -l)) q d (-1/l) ((t+v)/l) (by simp [abs_div, abs_of_pos l0]; linarith) fun a => ?_
  --> a : ℝ
  --> ⊢ -1 / l * a + (t + v) / l ∈ Ioo (-1) (1 / 2) → (-3 / 2 ≤ a ∧ a ≤ 5 / 2 ∨ -1 / l = 0) ∧ ∫⁻ (w : ℝ), oR (k2 (-1 / l * a + (t + v) / l) w) * ∫⁻ (v_1 : ℝ), oR (k1 (-1 / l * a + (t + v) / l) v_1) * oR (f (-1 / l * a + (t + v) / l, v_1, w)) ≤ oR ((S ((B 2) ((B 1) f))) (stp 1 a (t, v, -l)))
  rw [show -1/l*a+(t+v)/l = (a-t-v) / -l by ring]
  --> ⊢ (a - t - v) / -l ∈ Ioo (-1) (1 / 2) → … ∧ ∫⁻ (w : ℝ), oR (k2 ((a - t - v) / -l) w) * ∫⁻ (v_1 : ℝ), oR (k1 ((a - t - v) / -l) v_1) * oR (f ((a - t - v) / -l, v_1, w)) ≤ …
  intro m
  --> m : (a - t - v) / -l ∈ Ioo (-1) (1 / 2)
  have n : -l < 2*(a-t-v) ∧ a-t-v < l := by simp at m; field_simp at m; /-> m : -l < -(a - t - v) ∧ -((a - t - v) * 2) < l -/ grind
  have e : ¬|l| ≤ |a-t-v| := gr
  have d' : |(a-t-v) / -l| ≤ 1 := abs_le.2 ⟨m.1.le, by linarith [m.2]⟩
  have : -1/2 ≤ t / -l ∧ t / -l ≤ 1/2 ∧ 4/9 ≤ l⁻¹ ∧ l⁻¹ ≤ 1 := by field_simp; /-> ⊢ -l ≤ -(2 * t) ∧ -(2 * t) ≤ l ∧ l * 4 ≤ 9 ∧ 1 ≤ l -/ grind
  refine ⟨.inl ⟨la, la⟩, ?_⟩
  --> ⊢ ∫⁻ (w : ℝ), oR (k2 ((a - t - v) / -l) w) * ∫⁻ (v_1 : ℝ), oR (k1 ((a - t - v) / -l) v_1) * oR (f ((a - t - v) / -l, v_1, w)) ≤ oR ((S ((B 2) ((B 1) f))) (stp 1 a (t, v, -l)))
  simp [stp, Sm, e]
  --> ⊢ … ≤ oR (((B 2) ((B 1) f)) ((a - t - v) / -l, t / -l, -l⁻¹))
  generalize (a-t-v) / -l = s at *
  --> s : ℝ;  m : s ∈ Ioo (-1) (1 / 2);  d' : |s| ≤ 1
  --> ⊢ ∫⁻ (w : ℝ), oR (k2 s w) * ∫⁻ (v : ℝ), oR (k1 s v) * oR (f (s, v, w)) ≤ oR (((B 2) ((B 1) f)) (s, t / -l, -l⁻¹))
  refine le_B (B_nn p) d' s (l⁻¹-1) le_rfl fun b ⟨b1, b2⟩ => ⟨?_, le_B p d' 1 (-s-t / -l) sp fun c ⟨c1, c2⟩ => ⟨.inl ⟨la, la⟩, by simp [stp]; ring_nf; /-> b : ℝ;  x✝¹ : s * b + (l⁻¹ - 1) ∈ Ioo (s / 2 - 2 * |s|) (s / 2 + 2 * |s| - 5 / 9);  b1 : s / 2 - 2 * |s| < s * b + (l⁻¹ - 1);  b2 : s * b + (l⁻¹ - 1) < s / 2 + 2 * |s| - 5 / 9;  c : ℝ;  x✝ : 1 * c + (-s - t / -l) ∈ Ioo (-1 - s) (2 - s);  c1 : -1 - s < 1 * c + (-s - t / -l);  c2 : 1 * c + (-s - t / -l) < 2 - s  ⊢ oR (f (s, c - s + t * l⁻¹, -1 + s * b + l⁻¹)) ≤ oR (f (s, c - s + t * l⁻¹, -1 + s * b + l⁻¹)) -/ rfl⟩⟩
  --> b : ℝ;  x✝ : s * b + (l⁻¹ - 1) ∈ Ioo (s / 2 - 2 * |s|) (s / 2 + 2 * |s| - 5 / 9)
  --> b1 : s / 2 - 2 * |s| < s * b + (l⁻¹ - 1);  b2 : s * b + (l⁻¹ - 1) < s / 2 + 2 * |s| - 5 / 9
  --> ⊢ -3 / 2 ≤ b ∧ b ≤ 5 / 2 ∨ s = 0
  refine or_iff_not_imp_right.2 fun z => ?_
  --> z : ¬s = 0  ⊢ -3 / 2 ≤ b ∧ b ≤ 5 / 2
  have : |s*(b-1/2)| ≤ |s| * 2 := abs_le.2 ⟨la, la⟩
  simp [z, abs_le] at this
  --> this : 2⁻¹ ≤ b + 2 ∧ b ≤ 2 + 2⁻¹
  exact ⟨la, la⟩
def atom := mk (fun x => Σ' k < 10, (k+8)/32 * ind (At (k+8) x)) (by unfold At; /-> ⊢ Bm fun x => ∑ k ∈ Finset.range 10, (↑k + 8) / 32 * ind (-(↑k + 8) / 16 ≤ x.1 ∧ (x.1 < (↑k + 8) / 16 ∨ 16 ≤ ↑k + 8) ∧ -(↑k + 8 + 1) / 8 ≤ x.2.2 ∧ x.2.2 < -(↑k + 8) / 8 ∧ (↑k + 8 - 23) / 16 < x.1 + x.2.1 ∧ x.1 + x.2.1 ≤ (19 - (↑k + 8)) / 8) -/ bm)
lemma atom_nn : 0 ≤ atom x := by simp [atom]; /-> ⊢ 0 ≤ ∑ k ∈ Finset.range 10, (↑k + 8) / 32 * ind (At (↑k + 8) x) -/ positivity
lemma atom_eq {k : Nat} (l : k < 10) (h : At (k+8) x) : atom x = (k+8)/32 := by
  rw [atom, bm_apply]; refine (Finset.sum_eq_single_of_mem k gr fun j _ n => ?_).trans (by simp [h])
  --> j : ℕ;  x✝ : j ∈ Finset.range 10;  n : j ≠ k  ⊢ (↑j + 8) / 32 * ind (At (↑j + 8) x) = 0
  have : ¬At (j+8) x := fun g => by
    --> g : At (↑j + 8) x  ⊢ False
    have : j+1 ≤ k ∨ k+1 ≤ j := om
    rify at this; /-> this : ↑j + 1 ≤ ↑k ∨ ↑k + 1 ≤ ↑j -/ grind only [At]
  simp [this]
theorem mino (p : 0 ≤ f) : regen_L1.ip f • atom ≤ B 1 (S (B 2 (B 1 f))) := fun x d => by
  --> ⊢ (regen_L1.ip f • atom) x ≤ ((B 1) (S ((B 2) ((B 1) f)))) x
  by_cases! h : ∃ k : Nat, k < 10 ∧ At (k+8) x
  --> h : ∃ k < 10, At (↑k + 8) x
  · have ⟨k, l, h⟩ := h
    --> k : ℕ;  l : k < 10;  h : At (↑k + 8) x
    grw [← mino1 p d (by norm_cast; omega) h]; /-> ⊢ (regen_L1.ip f • atom) x ≤ (↑k + 8) / 32 * regen_L1.ip f -/ simp [atom_eq l h, mul_comm]
  --> h : ∀ k < 10, ¬At (↑k + 8) x
  · have : atom x = 0 := by rw [atom, bm_apply]; /-> ⊢ ∑ k ∈ Finset.range 10, (↑k + 8) / 32 * ind (At (↑k + 8) x) = 0 -/ exact Finset.sum_eq_zero (by simp +contextual [h])
    simpa [this] using B_nn (S_nn (B_nn (B_nn p))) x d

lemma B_lint (p : 0 ≤ f) (d : Dom x) (b) (n : k ≠ 0) (G : Real → ENNReal) (h : ∀ a, -3/2 ≤ a ∧ a ≤ 5/2 → oR (f (stp l a x)) ≤ G (k*a+b)) : oR (B l f x) ≤ oR (4*|k|)⁻¹ * ∫⁻ y, G y := by
  rw [lint_aff n b, oR_B p d, ← lintegral_const_mul' _ _ ofReal_ne_top]
  --> ⊢ ∫⁻ (a : ℝ), oR (ind (-3 / 2 ≤ a ∧ a ≤ 5 / 2) * f (stp l a x) / 4) ≤ ∫⁻ (a : ℝ), oR (4 * |k|)⁻¹ * (oR |k| * G (k * a + b))
  gcongr with a
  --> a : ℝ
  --> ⊢ oR (ind (-3 / 2 ≤ a ∧ a ≤ 5 / 2) * f (stp l a x) / 4) ≤ oR (4 * |k|)⁻¹ * (oR |k| * G (k * a + b))
  unfold ind; split
  --> h✝ : -3 / 2 ≤ a ∧ a ≤ 5 / 2  ⊢ oR (1 * f (stp l a x) / 4) ≤ oR (4 * |k|)⁻¹ * (oR |k| * G (k * a + b))
  · grw [← h a ‹_›, ← ofReal_mul ps, ← ofReal_mul ps]; field_simp; /-> ⊢ oR (f (stp l a x) / 4) ≤ oR (f (stp l a x) / 4) -/ rfl
  --> h✝ : ¬(-3 / 2 ≤ a ∧ a ≤ 5 / 2)
  --> ⊢ oR (0 * f (stp l a x) / 4) ≤ oR (4 * |k|)⁻¹ * (oR |k| * G (k * a + b))
  · simp
lemma BB_le (p : ∀ x, 0 ≤ f x) (d : Dom x) (n : x.1 ≠ 0) (i : Integrable (f ⟨x.1, ·⟩)) : B 2 (B 1 f) x ≤ (∫ v, f (x.1, v)) / (16*|x.1|) := by
  have q : 0 ≤ f := fun x _ => p x
  rw [← ofReal_le_ofReal_iff (div_nonneg (integral_nonneg fun _ => p _) ps), show ∀ a, a / (16*|x.1|) = (4*|x.1|)⁻¹ * ((4*|1|)⁻¹ * a) by intro; norm_num; ring, ofReal_mul ps, ofReal_mul ps, ofReal_integral_eq_lintegral_ofReal i (.of_forall fun _ => p _)]
  --> ⊢ oR (((B 2) ((B 1) f)) x) ≤ oR (4 * |x.1|)⁻¹ * (oR (4 * |1|)⁻¹ * ∫⁻ (x_1 : ℝ × ℝ), oR (f (x.1, x_1)))
  erw [lintegral_prod_symm _ fp, ← lintegral_const_mul' _ _ ofReal_ne_top]
  --> ⊢ oR (((B 2) ((B 1) f)) x) ≤ oR (4 * |x.1|)⁻¹ * ∫⁻ (a : ℝ), oR (4 * |1|)⁻¹ * ∫⁻ (x_1 : ℝ), oR (f (x.1, x_1, a))
  exact B_lint (B_nn q) d (-1-x.2.2) n _ fun a _ => by refine B_lint (x := stp 2 a x) q d (-x.1-x.2.1) one_ne_zero _ fun b _ => by simp [stp]; ring_nf; /-> a : ℝ;  x✝¹ : -3 / 2 ≤ a ∧ a ≤ 5 / 2;  b : ℝ;  x✝ : -3 / 2 ≤ b ∧ b ≤ 5 / 2  ⊢ oR (f (x.1, b - x.1 - x.2.1, -1 + x.1 * a - x.2.2)) ≤ oR (f (x.1, b - x.1 - x.2.1, -1 + x.1 * a - x.2.2)) -/ rfl
lemma BS_le {F w : Real → Real} {G τ} (p : 0 ≤ f) (d : Dom x) (m : Measurable F) (F0 : F 0 = 0) (q : ∀ t, 0 ≤ F t ∧ 0 ≤ w t) (G0 : 0 ≤ G) (z : ∀ t, ¬(τ ≤ |t| ∧ |t| ≤ 1) → F t = 0) (i : Integrable fun t => F t * w t)
    (h : ∀ x, Dom x → f x ≤ F x.1 * ind (1/16 ≤ nv x))
    (H : ∀ t, τ ≤ |t| ∧ |t| ≤ 1 → |x.2.2| * ind (|x.2.2| ≤ 16) + |x.2.2|/t^2 * ind (|x.2.2/t| ≤ min 16 (2+|x.1+x.2.1-1/2|)) ≤ 4 * G * w t) : B 1 (S f) x ≤ (∫ t, F t * w t) * G := by
  have r t := mul_nonneg (q t).1 (q t).2
  --> r : ∀ (t : ℝ), 0 ≤ F t * w t
  rw [← ofReal_le_ofReal_iff (mul_nonneg (integral_nonneg r) G0), ofReal_mul' G0, ofReal_integral_eq_lintegral_ofReal i (.of_forall r)]
  --> ⊢ oR (((B 1) (S f)) x) ≤ (∫⁻ (x : ℝ), oR (F x * w x)) * oR G
  refine (B_lint (S_nn p) d (-x.1-x.2.1) one_ne_zero (fun y => oR (F (y/x.2.2) * ind (|x.2.2| ≤ 16)) + oR (F (x.2.2/y) * ind (|y| ≤ min 16 (2+|x.1+x.2.1-1/2|)))) fun a c => ?_).trans ?_
  --> a : ℝ;  c : -3 / 2 ≤ a ∧ a ≤ 5 / 2
  --> ⊢ oR ((S f) (stp 1 a x)) ≤ oR (F ((1 * a + (-x.1 - x.2.1)) / x.2.2) * ind (|x.2.2| ≤ 16)) + oR (F (x.2.2 / (1 * a + (-x.1 - x.2.1))) * ind (|1 * a + (-x.1 - x.2.1)| ≤ min 16 (2 + |x.1 + x.2.1 - 1 / 2|)))
  · grw [← ofReal_add_le, S_ap, h _ sp, nv_Sm (by exact d), show 1*a+(-x.1-x.2.1) = a-x.1-x.2.1 by ring]
    --> ⊢ oR (F (Sm (stp 1 a x)).1 * ind (1 / 16 ≤ (nv (stp 1 a x))⁻¹)) ≤ oR (F ((a - x.1 - x.2.1) / x.2.2) * ind (|x.2.2| ≤ 16) + F (x.2.2 / (a - x.1 - x.2.1)) * ind (|a - x.1 - x.2.1| ≤ min 16 (2 + |x.1 + x.2.1 - 1 / 2|)))
    have u t P := mul_nonneg (q t).1 (@ind_nonneg P)
    --> u : ∀ (t : ℝ) (P : Prop), 0 ≤ F t * ind P
    gcongr
    --> ⊢ F (Sm (stp 1 a x)).1 * ind (1 / 16 ≤ (nv (stp 1 a x))⁻¹) ≤ … + …
    rw [ind]; split_ifs with s
    --> s : 1 / 16 ≤ (nv (stp 1 a x))⁻¹  ⊢ F (Sm (stp 1 a x)).1 * 1 ≤ …
    · replace s := le_inv_of_le_inv₀ nn s
      --> s : nv (stp 1 a x) ≤ (1 / 16)⁻¹
      simp [nv, stp] at s
      --> s : |a - x.1 - x.2.1| ≤ 16 ∧ |x.2.2| ≤ 16
      have : |a-x.1-x.2.1| ≤ 2+|x.1+x.2.1-2⁻¹| := by clear * - c; grind
      simp [Sm, stp, s, this]; /-> ⊢ F (if |x.2.2| ≤ |a - x.1 - x.2.1| then (x.2.2 / (a - x.1 - x.2.1), (a - x.1 - x.2.1)⁻¹, x.1 / (a - x.1 - x.2.1)) else ((a - x.1 - x.2.1) / x.2.2, x.1 / x.2.2, x.2.2⁻¹)).1 ≤ F ((a - x.1 - x.2.1) / x.2.2) + F (x.2.2 / (a - x.1 - x.2.1)) -/ split <;> simp [q]
    --> s : ¬1 / 16 ≤ (nv (stp 1 a x))⁻¹  ⊢ F (Sm (stp 1 a x)).1 * 0 ≤ …
    · simpa using add_nonneg (u ..) (u ..)
  --> ⊢ oR (4 * |1|)⁻¹ * ∫⁻ (y : ℝ), oR (F (y / x.2.2) * ind (|x.2.2| ≤ 16)) + oR (F (x.2.2 / y) * ind (|y| ≤ min 16 (2 + |x.1 + x.2.1 - 1 / 2|))) ≤ (∫⁻ (x : ℝ), oR (F x * w x)) * oR G
  by_cases n : x.2.2 = 0
  --> n : x.2.2 = 0
  · simp [n, F0]
  --> n : ¬x.2.2 = 0
  rw [lintegral_add_left fp, lint_aff n 0, lint_inv n (fun y => oR (F (_ / y) * ind (|y| ≤ _))), ← lintegral_add_left fp, ← lintegral_const_mul' _ _ ofReal_ne_top, ← lintegral_mul_const' _ _ ofReal_ne_top]
  --> ⊢ ∫⁻ (a : ℝ), oR (4 * |1|)⁻¹ * (oR |x.2.2| * oR (F ((x.2.2 * a + 0) / x.2.2) * ind (|x.2.2| ≤ 16)) + oR (|x.2.2| / a ^ 2) * oR (F (x.2.2 / (x.2.2 / a)) * ind (|x.2.2 / a| ≤ min 16 (2 + |x.1 + x.2.1 - 1 / 2|)))) ≤ ∫⁻ (a : ℝ), oR (F a * w a) * oR G
  refine lintegral_mono fun t => ?_
  --> t : ℝ
  --> ⊢ oR (4 * |1|)⁻¹ * (oR |x.2.2| * oR (F ((x.2.2 * t + 0) / x.2.2) * ind (|x.2.2| ≤ 16)) + oR (|x.2.2| / t ^ 2) * oR (F (x.2.2 / (x.2.2 / t)) * ind (|x.2.2 / t| ≤ min 16 (2 + |x.1 + x.2.1 - 1 / 2|)))) ≤ oR (F t * w t) * oR G
  simp only [add_zero, div_div_cancel₀ n, mul_div_cancel_left₀ _ n]
  --> ⊢ oR (4 * |1|)⁻¹ * (oR |x.2.2| * oR (F t * ind (|x.2.2| ≤ 16)) + oR (|x.2.2| / t ^ 2) * oR (F t * …)) ≤ oR (F t * w t) * oR G
  have ⟨a, b⟩ := q t
  --> a : 0 ≤ F t;  b : 0 ≤ w t
  simp (disch := positivity) only [← ofReal_mul, ← ofReal_add]
  --> ⊢ oR ((4 * |1|)⁻¹ * (|x.2.2| * (F t * ind (|x.2.2| ≤ 16)) + |x.2.2| / t ^ 2 * …)) ≤ oR (F t * w t * G)
  gcongr oR ?_
  --> ⊢ (4 * |1|)⁻¹ * … ≤ F t * w t * G
  by_cases c : τ ≤ |t| ∧ |t| ≤ 1; swap
  --> c : ¬(τ ≤ |t| ∧ |t| ≤ 1)
  · simp [z t c]
  --> c : τ ≤ |t| ∧ |t| ≤ 1
  rw [abs_one]; /-> ⊢ (4 * 1)⁻¹ * … ≤ F t * w t * G -/ linear_combination F t / 4 * H t c

end RP
end
end

section -- R.Doeb

open Finset Filter
noncomputable section
namespace RP
abbrev Op := Module.End Real BM
abbrev Fn := BM →ₗ[Real] Real
def ev (x : X) : Fn := ⟨⟨(· x), sp⟩, sp⟩
@[simp] lemma ev_ap : ev x f = f x := rfl
lemma ev_mono (d : Dom x) : Monotone (ev x) := fun _ _ h => h x d
lemma mono_of {E} [AddCommGroup E] [Preorder E] [IsOrderedAddMonoid E] [Module Real E] (L : BM →ₗ[Real] E) (h : ∀ f, 0 ≤ f → 0 ≤ L f) : Monotone L :=
  fun f g l => by simpa using h (g-f) (by simpa)
lemma neumann (Z : Op) (m : Monotone Z) (V) (p : 0 ≤ V) (h : Z V + 1 ≤ V) : ∃ R : Op, ∀ L : Fn, Monotone L → ∀ f, HasSum (fun j : Nat => L ((Z^j) f)) (L (R f)) := by
  have mj (j : Nat) : Monotone (Z^j) := Z.coe_pow j ▸ m.iterate j
  obtain ⟨q, q0, q1, s⟩ : ∃ q : Real, 0 ≤ q ∧ q < 1 ∧ Z V ≤ q • V := by
    have ⟨C, b⟩ := V.b.2
    --> C : ℝ;  b : ∀ (x : X), |V x| ≤ C
    have : 0 ≤ C := (abs_nonneg _).trans (b 0)
    refine ⟨C/(C+1), ps, by field_simp; simp, fun x d => ?_⟩
    --> x : X;  d : Dom x  ⊢ (Z V) x ≤ ((C / (C + 1)) • V) x
    have := h x d
    --> this : (Z V + 1) x ≤ V x
    simp at this ⊢; field_simp; /-> this : (Z V) x + 1 ≤ V x  ⊢ (Z V) x * (C + 1) ≤ C * V x -/ nlinarith [abs_le.1 (b x)]
  have s (j : Nat) : (Z^j) V ≤ q^j • V := by
    induction' j with j ih
    --> ⊢ (Z ^ 0) V ≤ q ^ 0 • V
    · simp
    --> ih : (Z ^ j) V ≤ q ^ j • V  ⊢ (Z ^ (j + 1)) V ≤ q ^ (j + 1) • V
    grw [pow_succ', Z.mul_apply, m ih, map_smul, s, smul_smul, pow_succ]
  have b (f : BM) : ∃ C, ∀ (j : Nat) x, Dom x → ‖(Z^j) f x‖ ≤ C * q^j := by
    have ⟨C, b⟩ := V.b.2
    --> C : ℝ;  b : ∀ (x : X), |V x| ≤ C
    have ⟨D, c⟩ := f.b.2
    --> D : ℝ;  c : ∀ (x : X), |f x| ≤ D
    have : 0 ≤ D := (abs_nonneg _).trans (c 0)
    refine ⟨D*C, fun j x d => ?_⟩
    --> j : ℕ;  x : X;  d : Dom x  ⊢ ‖((Z ^ j) f) x‖ ≤ D * C * q ^ j
    have e g (l : g ≤ D • 1) : (Z^j) g x ≤ D * (q^j * C) := by
      grw [show 1 ≤ V by grw [← h, ← m p]; simp] at l
      --> l : g ≤ D • V
      grw [mj j l x d, map_smul, bm_smul, s j x d, bm_smul, (abs_le.1 (b x)).2]
    have := e f (by simp [le_def]; /-> ⊢ ∀ (a a_1 b : ℝ), |a| ≤ 1 → f (a, a_1, b) ≤ D -/ grind)
    --> this : ((Z ^ j) f) x ≤ D * (q ^ j * C)
    have := e (-f) (by simp [le_def]; /-> ⊢ ∀ (a a_1 b : ℝ), |a| ≤ 1 → -f (a, a_1, b) ≤ D -/ grind)
    --> this : ((Z ^ j) (-f)) x ≤ D * (q ^ j * C)
    simp at this ⊢; /-> this : -((Z ^ j) f) x ≤ D * (q ^ j * C)  ⊢ |((Z ^ j) f) x| ≤ D * C * q ^ j -/ grind
  choose C b using b
  --> C : BM → ℝ;  b : ∀ (f : BM) (j : ℕ) (x : X), Dom x → ‖((Z ^ j) f) x‖ ≤ C f * q ^ j
  have G (c : Real) := (hasSum_geometric_of_lt_one q0 q1).mul_left c
  --> G : ∀ (c : ℝ), HasSum (fun i => c * q ^ i) (c * (1 - q)⁻¹)
  let u f x (j : Nat) := if Dom x then (Z^j) f x else 0
  have ub f x j : ‖u f x j‖ ≤ C f * q^j := by
    unfold u; split
    --> h✝ : Dom x  ⊢ ‖((Z ^ j) f) x‖ ≤ C f * q ^ j
    exacts [b _ _ _ ‹_›, le_trans sp (b f j 0 (by simp [Dom]))]
  have su f x := (G _).summable.of_norm_bounded (ub f x)
  --> su : ∀ (f : BM) (x : X), Summable (u f x)
  let R f := mk (fun x => tsum (u f x)) ⟨measurable_of_tendsto_metrizable fp (tendsto_pi_nhds.2 fun x => (su f x).hasSum.tendsto_sum_nat), _, fun x => tsum_of_norm_bounded (G _) (ub f x)⟩
  refine ⟨⟨⟨R, fun f g => ?_⟩, fun c f => ?_⟩, fun L l f => ?_⟩
  --> f g : BM  ⊢ R (f + g) = R f + R g
  · ext x; refine .trans ?_ ((su f x).tsum_add (su g x)); /-> x : X  ⊢ (R (f + g)) x = ∑' (b : ℕ), (u f x b + if Dom x then ((Z ^ b) g) x else 0) -/ simp [R, u, ite_add_ite]
  --> c : ℝ;  f : BM
  --> ⊢ { toFun := R, map_add' := ⋯ }.toFun (c • f) = (RingHom.id ℝ) c • { toFun := R, map_add' := ⋯ }.toFun f
  · ext x; /-> x : X  ⊢ ({ toFun := R, map_add' := ⋯ }.toFun (c • f)) x = ((RingHom.id ℝ) c • { toFun := R, map_add' := ⋯ }.toFun f) x -/ simp [R, u, ← tsum_mul_left]
  --> L : Fn;  l : Monotone ⇑L;  f : BM
  --> ⊢ HasSum (fun j => L ((Z ^ j) f)) (L ({ toFun := R, map_add' := ⋯, map_smul' := ⋯ } f))
  have e (g : BM) c (h : ∀ x, Dom x → ‖g x‖ ≤ c) : ‖L g‖ ≤ L 1 * c := by
    have := @l g (c • 1) (by simp_all [le_def, abs_le])
    --> this : L g ≤ L (c • 1)
    have := @l (-c • 1) g (by simp_all [le_def, abs_le])
    --> this : L (-c • 1) ≤ L g
    simp at *; /-> b : ∀ (f : BM) (j : ℕ) (a a_1 b : ℝ), |a| ≤ 1 → |((Z ^ j) f) (a, a_1, b)| ≤ C f * q ^ j;  h : ∀ (a a_1 b : ℝ), |a| ≤ 1 → |g (a, a_1, b)| ≤ c;  this✝ : L g ≤ c * L 1;  this : -(c * L 1) ≤ L g  ⊢ |L g| ≤ L 1 * c -/ grind
  rw [Summable.hasSum_iff_tendsto_nat (((G _).summable.mul_left _).of_norm_bounded fun j => e _ _ (b f j)), tendsto_iff_norm_sub_tendsto_zero]
  --> ⊢ Tendsto (fun e => ‖∑ i ∈ range e, L ((Z ^ i) f) - L …‖) atTop (nhds 0)
  simp only [← map_sum, ← map_sub]
  --> ⊢ Tendsto (fun e => ‖L (∑ x ∈ range e, (Z ^ x) f - … f)‖) atTop (nhds 0)
  refine squeeze_zero sp (fun n => e _ _ fun x d => ?_) (((G (C f)).summable.div_const (1-q)).mul_left _).tendsto_atTop_zero
  --> n : ℕ;  x : X;  d : Dom x
  --> ⊢ ‖(∑ x ∈ range n, (Z ^ x) f - { toFun := R, map_add' := ⋯, map_smul' := ⋯ } f) x‖ ≤ C f * q ^ n / (1 - q)
  refine le_of_eq_of_le ?_ (norm_sub_le_of_geometric_bound_of_hasSum q1 (ub f x) (su f x).hasSum n)
  --> ⊢ … = ‖∑ x_1 ∈ range n, u f x x_1 - ∑' (b : ℕ), u f x b‖
  exact congrArg (‖· - R f x‖) ((map_sum (ev x) ..).trans (sum_congr rfl (by simp [u, d, ev] <;> bound)))
variable (P : Op) (a : BM) (β : Fn)
structure Res (K : Op) : Prop where
  mono : Monotone K
  eq f : ∃ k, ∀ x, Dom x → K f x + k * a x = P (K f) x + f x
  le g V W : 0 ≤ W → P W + g ≤ V → P V + g ≤ W + β W • a → K g ≤ (1/2:Real) • (V + W)
  ind (μ : Fn) (G : Fn → Prop) : Monotone μ → G 0 → (∀ L N : Fn, G L → (∀ f, 0 ≤ f → N f ≤ L (P f) + μ f ∧ N f ≤ μ (K f)) → G N) → ∀ f c, (∀ L, G L → L f ≤ c) → μ (K f) ≤ c
lemma doeblin (m : Monotone P) (h : ∀ f, 0 ≤ f → 0 ≤ β f • a ∧ β f • a ≤ P (P f)) (g V W) (g1 : 1 ≤ g) (w0 : 0 ≤ W) (w1 : P W + g ≤ V) (w2 : P V + g ≤ W + β W • a) : ∃ K, Res P a β K := by
  let Z : Op := P*P - β.smulRight a
  have z : Monotone Z := mono_of Z fun f p => sub_nonneg.2 (h f p).2
  have zj (j : Nat) : Monotone (Z^j) := Z.coe_pow j ▸ z.iterate j
  have dr {g V W} (w1 : P W + g ≤ V) (w2 : P V + g ≤ W + β W • a) : Z W + (g + P g) ≤ W := fun x d => by
    --> g1 : 1 ≤ g✝;  w0 : 0 ≤ W✝;  w1✝ : P W✝ + g✝ ≤ V✝;  w2✝ : P V✝ + g✝ ≤ W✝ + β W✝ • a;  x : X;  d : Dom x
    --> ⊢ (Z W + (g + P g)) x ≤ W x
    have := m w1 x d; have := w2 x d; simp [Z] at *; /-> z : Monotone ⇑(P * P - LinearMap.smulRight β a);  zj : ∀ (j : ℕ), Monotone ⇑((P * P - LinearMap.smulRight β a) ^ j);  d : |x.1| ≤ 1;  this✝ : (P (P W)) x + (P g) x ≤ (P V) x;  this : (P V) x + g x ≤ W x + β W * a x  ⊢ (P (P W)) x - β W * a x + (g x + (P g) x) ≤ W x -/ linarith
  obtain ⟨R, r⟩ := neumann Z z W w0 (le_trans (by grw [← @m 0 g (le_trans (by simp [le_def]) g1), g1]; simp) (dr w1 w2))
  --> R : Op;  r : ∀ (L : Fn), Monotone ⇑L → ∀ (f : BM), HasSum (fun j => L ((Z ^ j) f)) (L (R f))
  have q : Monotone (1+P : Op) := monotone_id.add m
  have rm : Monotone R := fun f g l x d => hasSum_le (fun j => zj j l x d) (r _ (ev_mono d) f) (r _ (ev_mono d) g)
  refine ⟨(1/2:Real) • ((1+P)*R*(1+P)+1), fun f g l => smul_le_smul_of_nonneg_left (a := (1/2:Real)) (add_le_add (q (rm (q l))) l) nn, fun f => ⟨β (R (f + P f)) / 2, fun x d => ?_⟩, fun g V W w0 w1 w2 => ?_, fun μ G u g0 s f c l => ?_⟩
  --> f : BM;  x : X;  d : Dom x
  --> ⊢ (((1 / 2) • ((1 + P) * R * (1 + P) + 1)) f) x + β (R (f + P f)) / 2 * a x = (P (((1 / 2) • ((1 + P) * R * (1 + P) + 1)) f)) x + f x
  · have := (r _ (ev_mono d) (f + P f)).unique (.zero_add (by simp only [pow_succ']; /-> ⊢ HasSum (fun n => (ev x) ((Z * Z ^ n) (f + P f))) ?m.526 -/ exact r (ev x ∘ₗ Z) ((ev_mono d).comp z) _))
    --> this : (ev x) (R (f + P f)) = (ev x) ((Z ^ 0) (f + P f)) + (ev x ∘ₗ Z) (R (f + P f))
    simp [ Z] at this ⊢; /-> this : (R f) x + (R (P f)) x = f x + (P f) x + ((P (P (R f))) x + (P (P (R (P f)))) x - (β (R f) + β (R (P f))) * a x)  ⊢ 2⁻¹ * (R f) x + 2⁻¹ * (R (P f)) x + (2⁻¹ * (P (R f)) x + 2⁻¹ * (P (R (P f))) x) + 2⁻¹ * f x + (β (R f) + β (R (P f))) / 2 * a x = 2⁻¹ * (P (R f)) x + 2⁻¹ * (P (R (P f))) x + (2⁻¹ * (P (P (R f))) x + 2⁻¹ * (P (P (R (P f)))) x) + 2⁻¹ * (P f) x + f x -/ linarith
  --> g1 : 1 ≤ g✝;  w0✝ : 0 ≤ W✝;  w1✝ : P W✝ + g✝ ≤ V✝;  w2✝ : P V✝ + g✝ ≤ W✝ + β W✝ • a
  --> ⊢ ((1 / 2) • ((1 + P) * R * (1 + P) + 1)) g ≤ (1 / 2) • (V + W)
  · have l : R (g + P g) ≤ W := fun x d => le_of_tendsto' (r _ (ev_mono d) _).tendsto_sum_nat fun n => by
      --> x : X;  d : Dom x;  n : ℕ  ⊢ ∑ i ∈ range n, (ev x) ((Z ^ i) (g + P g)) ≤ W x
      refine le_trans (sum_le_sum fun j _ => ?_) ((sum_range_sub' (fun j => (Z^j) W x) n).trans_le (by simpa using zj n w0 x d))
      --> j : ℕ;  x✝ : j ∈ range n  ⊢ (ev x) ((Z ^ j) (g + P g)) ≤ ((Z ^ j) W) x - ((Z ^ (j + 1)) W) x
      simpa [pow_succ, le_sub_iff_add_le'] using zj j (dr w1 w2) x d
    intro x d
    --> x : X;  d : Dom x  ⊢ (((1 / 2) • ((1 + P) * R * (1 + P) + 1)) g) x ≤ ((1 / 2) • (V + W)) x
    have := q l x d; have := w1 x d; simp at *; /-> l : R g + R (P g) ≤ W;  d : |x.1| ≤ 1;  this✝ : (R g) x + (R (P g)) x + ((P (R g)) x + (P (R (P g))) x) ≤ W x + (P W) x;  this : (P W) x + g x ≤ V x  ⊢ 2⁻¹ * (R g) x + 2⁻¹ * (R (P g)) x + (2⁻¹ * (P (R g)) x + 2⁻¹ * (P (R (P g))) x) + 2⁻¹ * g x ≤ 2⁻¹ * V x + 2⁻¹ * W x -/ linarith
  --> μ : Fn;  G : Fn → Prop;  u : Monotone ⇑μ;  g0 : G 0
  --> s : ∀ (L N : Fn), G L → (∀ (f : BM), 0 ≤ f → N f ≤ L (P f) + μ f ∧ N f ≤ μ (((1 / 2) • ((1 + P) * R * (1 + P) + 1)) f)) → G N
  --> f : BM;  c : ℝ;  l : ∀ (L : Fn), G L → L f ≤ c  ⊢ μ (((1 / 2) • ((1 + P) * R * (1 + P) + 1)) f) ≤ c
  let ν : Fn := μ ∘ₗ (1+P)
  have v : Monotone ν := u.comp q
  let A n : Fn := Σ' j < n, ν ∘ₗ (Z^j)
  have k n f (p : 0 ≤ f) : A n f ≤ ν (R f) ∧ A (n+1) f ≤ A n (P (P f)) + ν f := by
    simp [A, sum_range_succ', pow_succ]
    --> ⊢ ∑ x ∈ range n, ν ((Z ^ x) f) ≤ ν (R f) ∧ ∑ x ∈ range n, ν ((Z ^ x) (Z f)) ≤ ∑ x ∈ range n, ν ((Z ^ x) (P (P f)))
    exact ⟨sum_le_hasSum _ (fun j _ => by simpa using v (zj j p)) (r ν v f), sum_le_sum fun j _ => v (zj j (sub_le_self _ (h f p).1))⟩
  have E n : G ((1/2:Real) • (A n + A n ∘ₗ P + μ)) := by
    have pp {f} (p : 0 ≤ f) : 0 ≤ P f := by simpa using m p
    induction' n with n ih
    --> ⊢ G ((1 / 2) • (A 0 + A 0 ∘ₗ P + μ))
    · refine s _ _ g0 fun f p => ?_
      --> l : ∀ (L : Fn), G L → L f✝ ≤ c;  p : 0 ≤ f
      --> ⊢ ((1 / 2) • (A 0 + A 0 ∘ₗ P + μ)) f ≤ 0 (P f) + μ f ∧ ((1 / 2) • (A 0 + A 0 ∘ₗ P + μ)) f ≤ μ (((1 / 2) • ((1 + P) * R * (1 + P) + 1)) f)
      have := And.intro (k 0 f p) (And.intro (k 0 _ (pp p)) (u p))
      --> this : ((A 0) f ≤ ν (R f) ∧ (A (0 + 1)) f ≤ (A 0) (P (P f)) + ν f) ∧ ((A 0) (P f) ≤ ν (R (P f)) ∧ (A (0 + 1)) (P f) ≤ (A 0) (P (P (P f))) + ν (P f)) ∧ μ 0 ≤ μ f
      simp [A, ν] at this ⊢; /-> this : 0 ≤ μ (R f) + μ (P (R f)) ∧ 0 ≤ μ (R (P f)) + μ (P (R (P f))) ∧ 0 ≤ μ f  ⊢ 2⁻¹ * μ f ≤ μ f ∧ 0 ≤ 2⁻¹ * μ (R f) + 2⁻¹ * μ (R (P f)) + (2⁻¹ * μ (P (R f)) + 2⁻¹ * μ (P (R (P f)))) -/ grind only
    --> ih : G ((1 / 2) • (A n + A n ∘ₗ P + μ))  ⊢ G ((1 / 2) • (A (n + 1) + A (n + 1) ∘ₗ P + μ))
    refine s _ _ (s _ ((1/2:Real) • (A (n+1) + A n ∘ₗ P + μ)) ih ?_) ?_
    --> ⊢ ∀ (f : BM), 0 ≤ f → ((1 / 2) • (A (n + 1) + A n ∘ₗ P + μ)) f ≤ ((1 / 2) • (A n + A n ∘ₗ P + μ)) (P f) + μ f ∧ ((1 / 2) • (A (n + 1) + A n ∘ₗ P + μ)) f ≤ μ (((1 / 2) • ((1 + P) * R * (1 + P) + 1)) f)
    all_goals
      intro f p
      have k n := And.intro (k n f p) (k n _ (pp p))
      simp [ν] at k ⊢; constructor <;> linarith [k n, k (n+1)]
  have t f := (r ν v f).tendsto_sum_nat
  --> t : ∀ (f : BM), Tendsto (fun n => ∑ i ∈ range n, ν ((Z ^ i) f)) atTop (nhds (ν (R f)))
  have := le_of_tendsto' ((((t f).add (t (P f))).add_const (μ f)).const_mul (1/2)) fun n => by simpa [A, mul_add] using l _ (E n)
  --> this : 1 / 2 * (ν (R f) + ν (R (P f)) + μ f) ≤ c
  simp [ν] at this ⊢; /-> this : 2⁻¹ * (μ (R f) + μ (P (R f)) + (μ (R (P f)) + μ (P (R (P f)))) + μ f) ≤ c  ⊢ 2⁻¹ * μ (R f) + 2⁻¹ * μ (R (P f)) + (2⁻¹ * μ (P (R f)) + 2⁻¹ * μ (P (R (P f)))) + 2⁻¹ * μ f ≤ c -/ linarith
/-- Sources enter at four places of the cycle, and are read at four. -/
def st0 (r : Nat → BM) (h) := B 2 h + r 1 + r 3
def cyc (r : Nat → BM) (h) := B 1 (S (st0 r h) + r 2) + r 0
def rd (r : Nat → BM) (h : BM) : Nat → BM | 0 => S (st0 r h) + r 2 | 1 => h | 2 => st0 r h | _ => S (st0 r h)
def PP : Op := B 1 * S * B 2
lemma cyc_eq (r h) : PP h + cyc r 0 = cyc r h := by simp [cyc, st0, PP]; /-> ⊢ (B 1) (S ((B 2) h)) + ((B 1) (S (r 1)) + (B 1) (S (r 3)) + (B 1) (r 2) + r 0) = (B 1) (S ((B 2) h)) + (B 1) (S (r 1)) + (B 1) (S (r 3)) + (B 1) (r 2) + r 0 -/ ring
def Small (g V) := ∀ c < 3, ∀ x, Dom x ∧ (x.2.1 ≠ 0 ∨ c ≠ 0) → rd g V c x ≤ 2^40
def Drift (g) := ∃ V W, 0 ≤ W ∧ cyc g W ≤ V ∧ cyc g V ≤ W + β W • a ∧ Small g V ∧ Small g W
variable {a β} {r s : Nat → BM}
lemma rd_mono (l : ∀ c, r c ≤ s c) (m : f ≤ g) (c) : rd r f c ≤ rd s g c := by
  unfold rd st0; /-> ⊢ (match c with | 0 => S ((B 2) f + r 1 + r 3) + r 2 | 1 => f | 2 => (B 2) f + r 1 + r 3 | x => S ((B 2) f + r 1 + r 3)) ≤ match c with | 0 => S ((B 2) g + s 1 + s 3) + s 2 | 1 => g | 2 => (B 2) g + s 1 + s 3 | x => S ((B 2) g + s 1 + s 3) -/ split <;> grw [m] <;> gcongr <;> apply l
lemma cyc_mono (l : ∀ c, r c ≤ s c) : cyc r 0 ≤ cyc s 0 := add_le_add (B_mono (rd_mono l le_rfl 0)) (l 0)
lemma Res.small (k : Res PP a β K) (d : Drift a β r) : Small r (K (cyc r 0)) := by
  intro c l x g
  --> c : ℕ;  l : c < 3;  x : X;  g : Dom x ∧ (x.2.1 ≠ 0 ∨ c ≠ 0)  ⊢ (rd r (K (cyc r 0)) c) x ≤ 2 ^ 40
  obtain ⟨V, W, p, u, v, s, t⟩ := d
  --> V W : BM;  p : 0 ≤ W;  u : cyc r W ≤ V;  v : cyc r V ≤ W + β W • a;  s : Small r V;  t : Small r W
  rw [← cyc_eq] at u v
  --> u : PP W + cyc r 0 ≤ V;  v : PP V + cyc r 0 ≤ W + β W • a
  grw [rd_mono (fun _ => le_rfl) (k.le _ _ _ p u v) c x g.1]
  --> ⊢ (rd r ((1 / 2) • (V + W)) c) x ≤ 2 ^ 40
  have := And.intro (s c l x g) (t c l x g)
  --> this : (rd r V c) x ≤ 2 ^ 40 ∧ (rd r W c) x ≤ 2 ^ 40
  interval_cases c <;> simp [rd, st0] at this ⊢ <;> linarith
lemma Res.dens (k : Res PP a β K) (μ0 μ3 μ2 M0 M3 M2 : Fn) (g : BM) (A : Real) (m0 : Monotone μ0) (m3 : Monotone μ3) (m2 : Monotone μ2)
    (hA : μ2 (K g) + μ0 (B 2 (K g)) + μ3 (S (B 2 (K g))) ≤ A)
    (H : ∀ f, 0 ≤ f → 0 ≤ M2 f ∧ μ3 f ≤ M3 f ∧ M3 (S f) + μ0 f ≤ M0 f ∧ M0 (B 2 f) + μ2 f ≤ M2 f)
    (cap : ∀ f, 0 ≤ f → ∃ e u c, 0 ≤ e ∧ 0 ≤ f - e ∧ 0 ≤ u ∧ 0 ≤ B 2 (B 1 e) - u ∧ (0:Real) ≤ c ∧ B 1 (S u) ≤ c • g ∧
      M2 (B 1 (f - e)) + μ2 (B 1 e) + M0 (B 2 (B 1 e) - u) + μ3 (S u) + μ0 u + c * A + μ3 f ≤ M3 f) (p : ∀ c, 0 ≤ r c) :
    μ3 (rd r (K (cyc r 0)) 0) + μ2 (K (cyc r 0)) + μ0 (st0 r (K (cyc r 0))) ≤ M2 (r 0) + M0 (r 1) + M3 (r 2) + M0 (r 3) := by
  let μ := μ2 + μ0 ∘ₗ B 2 + μ3 ∘ₗ S ∘ₗ B 2
  have m : Monotone μ := (m2.add fun _ _ h => m0 (B_mono h)).add fun _ _ h => m3 (S_mono (B_mono h))
  have I := k.ind μ (fun L => ∀ f, 0 ≤ f → L f ≤ M2 f ∧ L (B 1 f) ≤ M3 f - μ3 f ∧ L f ≤ μ (K f)) m (fun f p => by simpa [H f p] using m (k.mono p)) fun L N l n => by
    --> L N : Fn;  l : ∀ (f : BM), 0 ≤ f → L f ≤ M2 f ∧ L ((B 1) f) ≤ M3 f - μ3 f ∧ L f ≤ μ (K f)
    --> n : ∀ (f : BM), 0 ≤ f → N f ≤ L (PP f) + μ f ∧ N f ≤ μ (K f)
    --> ⊢ ∀ (f : BM), 0 ≤ f → N f ≤ M2 f ∧ N ((B 1) f) ≤ M3 f - μ3 f ∧ N f ≤ μ (K f)
    have l0 f (p : 0 ≤ f) : L (B 1 (S f)) + μ3 (S f) + μ0 f ≤ M0 f := by linarith [H f p, l _ (S_nn p)]
    have n0 f p := (n f p).1
    --> n0 : ∀ (f : BM), 0 ≤ f → N f ≤ L (PP f) + μ f
    simp [PP, μ] at n0
    --> n0 : ∀ (f : BM), 0 ≤ f → N f ≤ L ((B 1) (S ((B 2) f))) + (μ2 f + μ0 ((B 2) f) + μ3 (S ((B 2) f)))
    have n2 f (p : 0 ≤ f) : N f ≤ M2 f := by linarith [H f p, n0 f p, l0 (B 2 f) (B_nn p)]
    refine fun f p => ⟨n2 f p, ?_, (n f p).2⟩
    --> f : BM;  p : 0 ≤ f  ⊢ N ((B 1) f) ≤ M3 f - μ3 f
    obtain ⟨e, u, c, e0, e1, u0, u1, c0, c1, c2⟩ := cap f p
    --> e u : BM;  c : ℝ;  e0 : 0 ≤ e;  e1 : 0 ≤ f - e;  u0 : 0 ≤ u;  u1 : 0 ≤ (B 2) ((B 1) e) - u
    --> c0 : 0 ≤ c;  c1 : (B 1) (S u) ≤ c • g
    --> c2 : M2 ((B 1) (f - e)) + μ2 ((B 1) e) + M0 ((B 2) ((B 1) e) - u) + μ3 (S u) + μ0 u + c * A + μ3 f ≤ M3 f
    have := And.intro ((l _ (B_nn (S_nn u0))).2.2.trans (m (k.mono c1))) (And.intro (n2 (B 1 _) (B_nn e1)) (l0 _ u1))
    --> this : L ((B 1) (S u)) ≤ μ (K (c • g)) ∧ N ((B 1) (f - e)) ≤ M2 ((B 1) (f - e)) ∧ L ((B 1) (S ((B 2) ((B 1) e) - u))) + μ3 (S ((B 2) ((B 1) e) - u)) + μ0 ((B 2) ((B 1) e) - u) ≤ M0 ((B 2) ((B 1) e) - u)
    simp [μ] at this c2
    --> this : L ((B 1) (S u)) ≤ c * (μ2 (K g) + μ0 ((B 2) (K g)) + μ3 (S ((B 2) (K g)))) ∧ N ((B 1) f) ≤ M2 ((B 1) f) - M2 ((B 1) e) + N ((B 1) e) ∧ L ((B 1) (S ((B 2) ((B 1) e)))) - L ((B 1) (S u)) + (μ3 (S ((B 2) ((B 1) e))) - μ3 (S u)) + (μ0 ((B 2) ((B 1) e)) - μ0 u) ≤ M0 ((B 2) ((B 1) e)) - M0 u
    --> c2 : M2 ((B 1) f) - M2 ((B 1) e) + μ2 ((B 1) e) + (M0 ((B 2) ((B 1) e)) - M0 u) + μ3 (S u) + μ0 u + c * A + μ3 f ≤ M3 f
    linarith [n0 (B 1 e) (B_nn e0), mul_le_mul_of_nonneg_left hA c0]
  --> I : ∀ (f : BM) (c : ℝ), (∀ (L : Fn), (∀ (f : BM), 0 ≤ f → L f ≤ M2 f ∧ L ((B 1) f) ≤ M3 f - μ3 f ∧ L f ≤ μ (K f)) → L f ≤ c) → μ (K f) ≤ c
  have q := add_nonneg (p 1) (p 3)
  --> q : 0 ≤ r 1 + r 3
  have := And.intro (I _ _ fun L h => (h _ (p 0)).1) (And.intro (I _ _ fun L h => (h _ (add_nonneg (S_nn q) (p 2))).2.1) (H _ q))
  --> this : μ (K (r 0)) ≤ M2 (r 0) ∧ μ (K ((B 1) (S (r 1 + r 3) + r 2))) ≤ M3 (S (r 1 + r 3) + r 2) - μ3 (S (r 1 + r 3) + r 2) ∧ 0 ≤ M2 (r 1 + r 3) ∧ μ3 (r 1 + r 3) ≤ M3 (r 1 + r 3) ∧ M3 (S (r 1 + r 3)) + μ0 (r 1 + r 3) ≤ M0 (r 1 + r 3) ∧ M0 ((B 2) (r 1 + r 3)) + μ2 (r 1 + r 3) ≤ M2 (r 1 + r 3)
  simp [μ, rd, cyc, st0] at this ⊢; linarith
lemma Res.cs (k : Res PP a β K) {g q : Nat → BM} (h : ∀ c x, 0 < g c x ∧ q c x = r c x ^ 2 / g c x) (d : Dom x) (c) (u : Real) :
    2 * u * rd r (K (cyc r 0)) c x ≤ u^2 * rd g (K (cyc g 0)) c x + rd q (K (cyc q 0)) c x := by
  have l c : (2*u) • r c ≤ u^2 • g c + q c := fun x _ => by
    --> d : Dom x✝¹  ⊢ ((2 * u) • r c) x ≤ (u ^ 2 • g c + q c) x
    have ⟨p, e⟩ := h c x
    --> p : 0 < (g c) x;  e : (q c) x = (r c) x ^ 2 / (g c) x
    simp [e]; field_simp; /-> ⊢ 2 * u * (r c) x * (g c) x ≤ u ^ 2 * (g c) x ^ 2 + (r c) x ^ 2 -/ linarith [sq_nonneg (u * g c x - r c x)]
  have := rd_mono l (k.mono (cyc_mono l)) c x d
  --> this : (rd (fun c => (2 * u) • r c) (K (cyc (fun c => (2 * u) • r c) 0)) c) x ≤ (rd (fun c => u ^ 2 • g c + q c) (K (cyc (fun c => u ^ 2 • g c + q c) 0)) c) x
  rcases c with _|_|_|c <;> simp [rd, cyc, st0] at this ⊢ <;> linarith

end RP
end
end

section -- R.Sup



open MeasureTheory Finset Numerics
noncomputable section
namespace RP
def dl := mk (fun x => (64 / max 64 (nv x))^4) ⟨fp, 1, fun x => by rw [abs_of_nonneg ps]; /-> ⊢ (fun x => (64 / max 64 (nv x)) ^ 4) x ≤ 1 -/ exact pow_le_one₀ ps (div_le_one_of_le₀ sp ps)⟩
lemma dl_pos (x) : 0 < dl x := by simp only [dl, bm_apply]; /-> ⊢ 0 < (64 / max 64 (nv x)) ^ 4 -/ (field_simp <;> simp_all)
lemma dl_one (h : nv x ≤ 64) : dl x = 1 := by simp [dl, h] <;> (field_simp <;> simp_all)
lemma dl_le (x) : dl x ≤ 1 := by rw [dl, bm_apply]; /-> ⊢ (64 / max 64 (nv x)) ^ 4 ≤ 1 -/ exact pow_le_one₀ ps (div_le_one_of_le₀ sp ps)
def cau (x : Real) := 2 * (1 + (x/64)^2)⁻¹
lemma dl_cau (x) : dl x ≤ cau x.2.1 * cau x.2.2 := by
  have e y (h : |y| ≤ nv x) : (64 / max 64 (nv x))^2 ≤ cau y := by
    have := le_max_left 64 (nv x)
    --> this : 64 ≤ max 64 (nv x)
    have := abs_le.1 (le_max_of_le_right (b := 64) h)
    --> this : -max 64 (nv x) ≤ y ∧ y ≤ max 64 (nv x)
    unfold cau; field_simp; /-> ⊢ 64 ^ 2 + y ^ 2 ≤ max 64 (nv x) ^ 2 * 2 -/ nlinarith
  exact le_trans (by simp [dl, ← pow_add] <;> rfl) (mul_le_mul_of_nonneg (e _ (le_max_left ..)) (e _ (le_max_right ..)) ps (by unfold cau; /-> ⊢ 0 ≤ 2 * (1 + (x.2.2 / 64) ^ 2)⁻¹ -/ positivity))
lemma cau_int : Integrable fun v : _ × _ => cau v.1 * cau v.2 := let h := (integrable_inv_one_add_sq.comp_div (R := 64) nn).const_mul 2; h.mul_prod h
lemma dl_L1 : L1 dl := ⟨fp, (cau_int.comp_snd vt).mono' fp (.of_forall fun x => (abs_of_pos (dl_pos x)).trans_le (dl_cau x))⟩
def DD (T : Tb) : Fn := (dl_L1.mul (tab T).b).ip
lemma DD_mono (T) : Monotone (DD T) := fun _ _ l => ip_le fun x g => by have := dl_pos x; simp only [tab_ap]; gcongr; /-> this : 0 < dl x  ⊢ x✝¹ x ≤ x✝ x -/ exact l x g.1.le
lemma DD_add (T V) : DD (T + V) f = DD T f + DD V f := by rw [DD, DD, DD, ip_add]; /-> ⊢ ⋯.ip f = ⋯.ip f -/ exact ip_eq (by simp [cel, mul_add])
abbrev clp (r : Real) := max 256 (min 16384 (256*r))
lemma dl_Sm (g : Gen x) : (nv x^4)⁻¹ * dl (Sm x) = dl x * (clp (nv (Sm x)) / 256)^4 * (256 / clp (nv x))^4 := by
  have p : 0 < nv x := by grind [Gen, nv]
  simp only [dl, bm_apply, nv_Sm g.1.le, ← inv_pow, ← mul_pow, clp]
  --> ⊢ ((nv x)⁻¹ * (64 / max 64 (nv x)⁻¹)) ^ 4 = (64 / max 64 (nv x) * (max 256 (min 16384 (256 * (nv x)⁻¹)) / 256) * (256 / max 256 (min 16384 (256 * nv x)))) ^ 4
  congr 1
  --> ⊢ (nv x)⁻¹ * (64 / max 64 (nv x)⁻¹) = … * …
  have : ((nv x)⁻¹ ≤ 64 ↔ 1 ≤ 64 * nv x) ∧ ((nv x)⁻¹ ≤ 1 ↔ 1 ≤ nv x) := by field_simp; /-> ⊢ True ∧ True -/ simp
  simp only [max_def, min_def]; /-> ⊢ (nv x)⁻¹ * (64 / if 64 ≤ (nv x)⁻¹ then (nv x)⁻¹ else 64) = (64 / if 64 ≤ nv x then nv x else 64) * ((if 256 ≤ if 16384 ≤ 256 * (nv x)⁻¹ then 16384 else 256 * (nv x)⁻¹ then if 16384 ≤ 256 * (nv x)⁻¹ then 16384 else 256 * (nv x)⁻¹ else 256) / 256) * (256 / if 256 ≤ if 16384 ≤ 256 * nv x then 16384 else 256 * nv x then if 16384 ≤ 256 * nv x then 16384 else 256 * nv x else 256) -/ split_ifs <;> (first | (grind; done) | (linarith; done) | (norm_num at * <;> grind; done) | (ring1; done) | (simp; done))
lemma le_gscale (h : c % 5 = 0) (v a b : Nat) : v * (a/b : Real)^4 ≤ gscale c v a b := by
  have e (v : Nat) : v * (a/b : Real) ≤ (v*a/b+1 : Nat) := by grw [Nat.cast_succ, ← div_up]; /-> ⊢ ↑v * (↑a / ↑b) ≤ ↑(v * a) / ↑b -/ simp [mul_div]
  grw [gscale, if_pos h, ← e, ← e, ← e, ← e]; /-> ⊢ ↑v * (↑a / ↑b) ^ 4 ≤ ↑v * (↑a / ↑b) * (↑a / ↑b) * (↑a / ↑b) * (↑a / ↑b) -/ linarith
def mu (c : Nat) : Tb := fun i j k => 2 ^ gw c i j k
variable [G : Fact gridFacts] {x : X} {f : BM}
def gF (x : X) := G.1.1.2.2.2.2.2.2.2.2.2.2.2.2.2.2 _ (it_lt x.1) (ix x.2.1) (gix_lt _) (ix x.2.2) (gix_lt _)
def gH := G.1.1.2.2.2.2.2.2.2.2
lemma nv_ab (x : X) : Ab (max (gmn (ix x.2.1)) (gmn (ix x.2.2))) (max (gmx (ix x.2.1)) (gmx (ix x.2.2))) (nv x) := by
  have := And.intro (ix_rg x.2.1).2.2 (ix_rg x.2.2).2.2
  --> this : Ab (gmn (ix x.2.1)) (gmx (ix x.2.1)) |x.2.1| ∧ Ab (gmn (ix x.2.2)) (gmx (ix x.2.2)) |x.2.2|
  simp only [Ab, nv] at *; rify at *; /-> this : (↑(gmn (ix x.2.1)) ≤ 256 * |x.2.1| ∧ (256 * |x.2.1| ≤ ↑(gmx (ix x.2.1)) ∨ 16384 < ↑(gmx (ix x.2.1)))) ∧ ↑(gmn (ix x.2.2)) ≤ 256 * |x.2.2| ∧ (256 * |x.2.2| ≤ ↑(gmx (ix x.2.2)) ∨ 16384 < ↑(gmx (ix x.2.2)))  ⊢ max ↑(gmn (ix x.2.1)) ↑(gmn (ix x.2.2)) ≤ 256 * max |x.2.1| |x.2.2| ∧ (256 * max |x.2.1| |x.2.2| ≤ max ↑(gmx (ix x.2.1)) ↑(gmx (ix x.2.2)) ∨ 16384 < max ↑(gmx (ix x.2.1)) ↑(gmx (ix x.2.2))) -/ grind (splits := 30)
lemma nv_near (h : max (gmx (ix x.2.1)) (gmx (ix x.2.2)) ≤ 16384) : nv x ≤ 64 := by
  have := (nv_ab x).2.resolve_right om
  --> this : 256 * nv x ≤ ↑(max (gmx (ix x.2.1)) (gmx (ix x.2.2)))
  grw [h] at this; norm_num at this; /-> this : 256 * nv x ≤ 16384 -/ linarith
lemma av_dl (d : Dom x) (l T) : av l (fun x => dl x * tab T x) x ≤ dl x * (gkap 0 (ix x.2.1) (ix x.2.2) * B l (tab T) x) := by
  refine (B_le (f := dl * tab T) (g := (dl x * gkap 0 (ix x.2.1) (ix x.2.2)) • tab T) 0 fun a h => mul_le_mul_of_nonneg_right (b := dl _) ?_ (Nat.cast_nonneg _)).trans (by simp [mul_assoc])
  --> a : ℝ;  h : -3 / 2 ≤ a ∧ a ≤ 5 / 2 ∧ a ≠ 0  ⊢ dl (stp l a x) ≤ dl x * ↑(gkap 0 (ix x.2.1) (ix x.2.2))
  unfold gkap; split
  --> h✝ : 0 = 0 ∧ 16384 < max (gmx (ix x.2.1)) (gmx (ix x.2.2))  ⊢ dl (stp l a x) ≤ dl x * ↑2
  · have := nv_stp d ⟨h.1, h.2.1⟩ l
    --> this : |nv (stp l a x) - nv x| ≤ 7 / 2
    have : 0.9 * max 64 (nv x) ≤ max 64 (nv (stp l a x)) := by clear * - this; norm_num only; /-> ⊢ 9 / 10 * max 64 (nv x) ≤ max 64 (nv (stp l a x)) -/ grind
    simp only [dl, bm_apply]; grw [← this]; field_simp; /-> ⊢ 1 ≤ 0.9 ^ 4 * ↑2 -/ norm_num
  --> h✝ : ¬(0 = 0 ∧ 16384 < max (gmx (ix x.2.1)) (gmx (ix x.2.2)))  ⊢ dl (stp l a x) ≤ dl x * ↑1
  · simp [dl_one (@nv_near _ x om), dl_le]
lemma DD_S {c : Nat} {T} (h : c % 5 = 0) (e : ∀ i j k, (if c = 5 then 2 ^ gw 4 i j k + 2 ^ gw 7 i j k else g1 c i j k) = T i j k) (p : 0 ≤ f) : DD T (S f) + DD (mu 6) f ≤ DD (g4 c) f := by
  rw [DD, ip_S, DD, ip_add]
  --> ⊢ ⋯.ip f ≤ (DD (g4 c)) f
  refine ip_le fun x g => mul_le_mul_of_nonneg_right ?_ (p x g.1.le)
  --> x : X;  g : Gen x  ⊢ St (fun x => dl x * (tab T) x) x + dl x * (tab (mu 6)) x ≤ dl x * (tab (g4 c)) x
  have := dl_pos x
  --> this : 0 < dl x
  have k x : (max 256 (min 16384 (max (gmn (ix x.2.1)) (gmn (ix x.2.2)))) : Nat) ≤ clp (nv x) ∧ clp (nv x) ≤ (max 256 (min 16384 (max (gmx (ix x.2.1)) (gmx (ix x.2.2)))) : Nat) := by
    have := nv_ab x
    --> this : Ab (max (gmn (ix x.2.1)) (gmn (ix x.2.2))) (max (gmx (ix x.2.1)) (gmx (ix x.2.2))) (nv x)
    clear * - this; generalize max (gmn _) _ = a, max (gmx _) _ = b at *
    --> a b : ℕ;  this : Ab a b (nv x)
    --> ⊢ ↑(max 256 (min 16384 a)) ≤ clp (nv x) ∧ clp (nv x) ≤ ↑(max 256 (min 16384 b))
    unfold Ab clp at *; rify at *; /-> this : ↑a ≤ 256 * nv x ∧ (256 * nv x ≤ ↑b ∨ 16384 < ↑b)  ⊢ max 256 (min 16384 ↑a) ≤ max 256 (min 16384 (256 * nv x)) ∧ max 256 (min 16384 (256 * nv x)) ≤ max 256 (min 16384 ↑b) -/ grind
  simp only [St, ← mul_assoc, dl_Sm g, tab_ap, cel, g4, h, if_true, mu, Nat.cast_add]
  --> ⊢ dl x * (clp (nv (Sm x)) / 256) ^ 4 * (256 / clp (nv x)) ^ 4 * ↑(T (it (Sm x).1) (ix (Sm x).2.1) (ix (Sm x).2.2)) + dl x * ↑(2 ^ gw 6 (it x.1) (ix x.2.1) (ix x.2.2)) ≤ dl x * (↑(gscale c (max (gsheet c 0 (gt0 + it x.1) (ix x.2.1) (ix x.2.2)) (gsheet c 1 (gt0 + it x.1) (ix x.2.2) (ix x.2.1))) 256 (max 256 (min 16384 (max (gmn (ix x.2.1)) (gmn (ix x.2.2)))))) + ↑(2 ^ gw 6 (it x.1) (ix x.2.1) (ix x.2.2)))
  have s := gS_le g.1.le g.2.2.1 c
  --> s : cel (g2 c) (Sm x) ≤ cel (fun i j k => max (gsheet c 0 (gt0 + i) j k) (gsheet c 1 (gt0 + i) k j)) x
  simp only [cel, g2, e] at s
  --> s : gscale c (T (it (Sm x).1) (ix (Sm x).2.1) (ix (Sm x).2.2)) (max 256 (min 16384 (max (gmx (ix (Sm x).2.1)) (gmx (ix (Sm x).2.2))))) 256 ≤ max (gsheet c 0 (gt0 + it x.1) (ix x.2.1) (ix x.2.2)) (gsheet c 1 (gt0 + it x.1) (ix x.2.2) (ix x.2.1))
  grw [← le_gscale h, ← s, ← le_gscale h, ← (k _).2, (k x).1]
  --> ⊢ … ≤ dl x * (↑(T (it (Sm x).1) (ix (Sm x).2.1) (ix (Sm x).2.2)) * (clp (nv (Sm x)) / ↑256) ^ 4 * (↑256 / clp (nv x)) ^ 4 + …)
  push_cast; /-> ⊢ … + dl x * 2 ^ gw 6 (it x.1) (ix x.2.1) (ix x.2.2) ≤ dl x * (… * (clp (nv (Sm x)) / 256) ^ 4 * (256 / clp (nv x)) ^ 4 + 2 ^ gw 6 (it x.1) (ix x.2.1) (ix x.2.2)) -/ linarith
lemma DD_B (p : 0 ≤ f) : DD (g4 0) (B 2 f) + DD (mu 5) f ≤ DD (gst 0) f := by
  rw [DD, ip_B, DD, ip_add]
  --> ⊢ ⋯.ip f ≤ (DD (gst 0)) f
  refine ip_le fun x g => mul_le_mul_of_nonneg_right ?_ (p x g.1.le)
  --> x : X;  g : Gen x
  --> ⊢ av 2 (fun x => dl x * (tab (g4 0)) x) x + dl x * (tab (mu 5)) x ≤ dl x * (tab (gst 0)) x
  have := dl_pos x
  --> this : 0 < dl x
  have s := gB4 g.1.le 0
  --> s : ((B (if 0 = 0 then 2 else 1)) (tab (g4 0))) x ≤ ↑(if 0 = 0 then cel (gb4 0 2) x else gb4 0 1 (it x.1) (ix x.2.2) (ix x.2.1))
  simp only [if_true] at s
  --> s : ((B 2) (tab (g4 0))) x ≤ ↑(cel (gb4 0 2) x)
  grw [av_dl g.1.le, s]; simp only [tab_ap, cel]; grw [← (gF x).1]; /-> ⊢ dl x * (↑(gkap 0 (ix x.2.1) (ix x.2.2)) * ↑(gb4 0 2 (it x.1) (ix x.2.1) (ix x.2.2))) + dl x * ↑(mu 5 (it x.1) (ix x.2.1) (ix x.2.2)) ≤ dl x * ↑(g5 0 (it x.1) (ix x.2.1) (ix x.2.2)) -/ simp [g5, mu, mul_add]
lemma int_ind (L : Nat → Real) (h : i + j ≤ gn) : let F := (Set.Ioc (pv i) (pv (i+j))).indicator fun x => L (ix x); Integrable F ∧ ∫ x, F x = (Σ' k < j, L (i+k) * (gv (i+k+1) - gv (i+k) : Nat)) / 256 := by
  have := @gv_mono _ i _ om h
  --> this : gv i ≤ gv (i + j)
  exact ⟨(ix_ii ..).1.integrable_indicator sp, by rw [integral_indicator sp, ← int_ix L h, intervalIntegral.integral_of_le (by unfold pv; /-> ⊢ (↑(gv i) - 32768) / 256 ≤ (↑(gv (i + j)) - 32768) / 256 -/ gcongr)]⟩
lemma slice_le (T : Tb) (h : ∀ x : X, max (gmx (ix x.2.1)) (gmx (ix x.2.2)) ≤ 16384 ∨ cel T x ≤ gfar) (t) :
    ∫ v, dl (t, v) * tab T (t, v) ≤ (Σ' j < gn, Σ' k < gn, T (it t) j k * (gv (j+1) - gv j) * (gv (k+1) - gv k) : Nat) / (65536:Nat) + 163840 * gfar := by
  have i L := int_ind L (zero_add _).le
  --> i : ∀ (L : ℕ → ℝ), have F := (Set.Ioc (pv 0) (pv (0 + gn))).indicator fun x => L (ix x); Integrable F volume ∧ ∫ (x : ℝ), F x = (∑ k ∈ range gn, L (0 + k) * ↑(gv (0 + k + 1) - gv (0 + k))) / 256
  norm_num [pv, gv0] at i
  --> i : ∀ (L : ℕ → ℝ), Integrable ((Set.Ioc (-72) 72).indicator fun x => L (ix x)) volume ∧ ∫ (x : ℝ), (Set.Ioc (-72) 72).indicator (fun x => L (ix x)) x = (∑ x ∈ range gn, L x * ↑(gv (x + 1) - gv x)) / 256
  have a j := (i fun k => if k = j then 1 else 0).1.mul_prod (i (T (it t) j ·)).1
  --> a : ∀ (j : ℕ), Integrable (fun z => (Set.Ioc (-72) 72).indicator (fun x => if ix x = j then 1 else 0) z.1 * (Set.Ioc (-72) 72).indicator (fun x => ↑(T (it t) j (ix x))) z.2) (volume.prod volume)
  have b := integrable_finset_sum (range gn) fun j _ => a j
  --> b : Integrable (fun a => ∑ i ∈ range gn, (Set.Ioc (-72) 72).indicator (fun x => if ix x = i then 1 else 0) a.1 * (Set.Ioc (-72) 72).indicator (fun x => ↑(T (it t) i (ix x))) a.2) (volume.prod volume)
  refine (integral_mono_of_nonneg (.of_forall fun _ => mul_nonneg (dl_pos _).le (Nat.cast_nonneg _)) (b.add (cau_int.mul_const gfar)) (.of_forall fun v => ?_)).trans ?_
  --> v : ℝ × ℝ
  --> ⊢ (fun x => dl (t, x) * ↑(cel T (t, x))) v ≤ ((fun a => ∑ i ∈ range gn, (Set.Ioc (-72) 72).indicator (fun x => if ix x = i then 1 else 0) a.1 * (Set.Ioc (-72) 72).indicator (fun x => ↑(T (it t) i (ix x))) a.2) + fun x => cau x.1 * cau x.2 * ↑gfar) v
  · have c := dl_cau (t, v); have p := dl_pos (t, v)
    --> c : dl (t, v) ≤ cau (t, v).2.1 * cau (t, v).2.2;  p : 0 < dl (t, v)
    show dl _ * (cel T _ : Real) ≤ _ + _
    --> ⊢ dl (t, v) * ↑(cel T (t, v)) ≤ … v + (fun x => cau x.1 * cau x.2 * ↑gfar) v
    rcases h (t, v) with h | h
    --> h : max (gmx (ix (t, v).2.1)) (gmx (ix (t, v).2.2)) ≤ 16384
    · have n := nv_near h
      --> n : nv (t, v) ≤ 64
      refine le_add_of_le_of_nonneg ?_ (mul_nonneg la ps)
      --> ⊢ dl (t, v) * ↑(cel T (t, v)) ≤ …
      have : v.1 ∈ Set.Ioc (-72) 72 ∧ v.2 ∈ Set.Ioc (-72) 72 ∧ ix v.1 < gn := by clear * - n; simp [nv, abs_le, ix, gix_lt] at *; /-> n : (-64 ≤ v.1 ∧ v.1 ≤ 64) ∧ -64 ≤ v.2 ∧ v.2 ≤ 64  ⊢ (-72 < v.1 ∧ v.1 ≤ 72) ∧ -72 < v.2 ∧ v.2 ≤ 72 -/ grind
      simp [dl_one n, Set.indicator_of_mem, this, -Set.mem_Ioc]
    --> h : cel T (t, v) ≤ gfar
    · grw [h, c]; /-> ⊢ cau (t, v).2.1 * cau (t, v).2.2 * ↑gfar ≤ … -/ exact le_add_of_nonneg_left (sum_nonneg fun _ _ => by unfold Set.indicator; /-> x✝¹ : ℕ;  x✝ : x✝¹ ∈ range gn  ⊢ 0 ≤ (if v.1 ∈ Set.Ioc (-72) 72 then (fun x => if ix x = x✝¹ then 1 else 0) v.1 else 0) * if v.2 ∈ Set.Ioc (-72) 72 then (fun x => ↑(T (it t) x✝¹ (ix x))) v.2 else 0 -/ positivity)
  --> ⊢ ∫ (a : ℝ × ℝ), ((fun a => ∑ i ∈ range gn, (Set.Ioc (-72) 72).indicator (fun x => if ix x = i then 1 else 0) a.1 * (Set.Ioc (-72) 72).indicator (fun x => ↑(T (it t) i (ix x))) a.2) + fun x => cau x.1 * cau x.2 * ↑gfar) a ∂volume.prod volume ≤ …
  have c : ∫ x, cau x = 128 * Real.pi := by simp [cau, integral_const_mul, Measure.integral_comp_div fun x => (1+x^2)⁻¹]; /-> ⊢ 2 * (64 * Real.pi) = 128 * Real.pi -/ ring
  erw [integral_add' b (cau_int.mul_const _), integral_finset_sum _ fun j _ => a j, integral_mul_const]
  --> ⊢ ∑ i ∈ range gn, ∫ (a : ℝ × ℝ), … ∂volume.prod volume + (∫ (a : ℝ × ℝ), cau a.1 * cau a.2 ∂volume.prod volume) * ↑gfar ≤ …
  simp only [integral_prod_mul, c, fun j => (i fun k => if k = j then 1 else 0).2, fun j => (i (T (it t) j ·)).2]
  --> ⊢ ∑ x ∈ range gn, (∑ x_1 ∈ range gn, (if x_1 = x then 1 else 0) * ↑(gv (x_1 + 1) - gv x_1)) / 256 * ((∑ x_1 ∈ range gn, ↑(T (it t) x x_1) * ↑(gv (x_1 + 1) - gv x_1)) / 256) + 128 * Real.pi * (128 * Real.pi) * ↑gfar ≤ …
  gcongr
  --> ⊢ ∑ x ∈ range gn, (∑ x_1 ∈ range gn, (if x_1 = x then 1 else 0) * ↑(gv (x_1 + 1) - gv x_1)) / 256 * ((∑ x_1 ∈ range gn, ↑(T (it t) x x_1) * ↑(gv (x_1 + 1) - gv x_1)) / 256) ≤ ↑(∑ j ∈ range gn, ∑ k ∈ range gn, T (it t) j k * (gv (j + 1) - gv j) * (gv (k + 1) - gv k)) / ↑65536
  · push_cast; simp +contextual [sum_div (range gn) _ (65536:Real), ← mem_range, div_mul_div_comm, mul_sum]; /-> ⊢ ∑ x ∈ range gn, (∑ i ∈ range gn, ↑(gv (x + 1) - gv x) * (↑(T (it t) x i) * ↑(gv (i + 1) - gv i))) / (256 * 256) ≤ ∑ x ∈ range gn, ∑ i ∈ range gn, ↑(T (it t) x i) * ↑(gv (x + 1) - gv x) * ↑(gv (i + 1) - gv i) / 65536 -/ norm_num [sum_div, mul_assoc, mul_left_comm]
  --> ⊢ 128 * Real.pi * (128 * Real.pi) ≤ 163840
  · nlinarith [Real.pi_lt_d2, Real.pi_pos]
lemma mass_le : DD gmus 1 ≤ gmass := by
  have g := gv0
  --> g : gv 0 = 14336 ∧ gv 1 = 16384 ∧ gv (gn - 1) = 49152 ∧ gv gn = 51200 ∧ gv gt0 = 32512 ∧ gv (gt0 + gnt) = 33024 ∧ gt0 + gnt < gn ∧ 0 < gt0 ∧ 0 < gnt
  obtain ⟨L, e, l⟩ : ∃ L : Nat → Real, L = (fun i => (Σ' j < gn, Σ' k < gn, gmus i j k * (gv (j+1) - gv j) * (gv (k+1) - gv k) : Nat) / (65536:Nat) + (163840:Real) * gfar) ∧ ∀ t, ∫ v, dl (t, v) * tab gmus (t, v) ≤ L (it t) :=
    ⟨_, rfl, slice_le _ fun x => (gF x).2.2.2.2.2.2.1.imp id le_of_max_le_left⟩
  have i := int_ix (i := gt0) (j := gnt) (fun j => L (min (j-gt0) (gnt-1))) om
  --> i : ∫ (x : ℝ) in pv gt0..pv (gt0 + gnt), L (min (ix x - gt0) (gnt - 1)) = (∑ k ∈ range gnt, L (min (gt0 + k - gt0) (gnt - 1)) * ↑(gv (gt0 + k + 1) - gv (gt0 + k))) / 256
  norm_num [pv, g, intervalIntegral.integral_of_le, integral_Ioc_eq_integral_Ioo] at i
  --> i : ∫ (x : ℝ) in Set.Ioo (-1) 1, L (min (ix x - gt0) (gnt - 1)) ∂volume = (∑ x ∈ range gnt, L (min x (gnt - 1)) * ↑(gv (gt0 + x + 1) - gv (gt0 + x))) / 256
  simp only [DD, L1.ip, LinearMap.coe_mk, AddHom.coe_mk, bm_one, mul_one]
  --> ⊢ ∫ (x : X), dl x * (tab gmus) x ∂vol ≤ ↑gmass
  rw [integral_prod _ (dl_L1.mul (tab _).b).2]
  --> ⊢ ∫ (x : ℝ), ∫ (y : ℝ × ℝ), dl (x, y) * (tab gmus) (x, y) ∂volume ∂vt ≤ ↑gmass
  refine le_trans (integral_mono (dl_L1.mul (tab _).b).2.integral_prod_left (ix_bm fun j => L (min (j-gt0) (gnt-1))).int l) (i.trans_le ?_)
  --> ⊢ (∑ x ∈ range gnt, L (min x (gnt - 1)) * ↑(gv (gt0 + x + 1) - gv (gt0 + x))) / 256 ≤ ↑gmass
  have s : ((Σ' k < gnt, (gv (gt0+k+1) - gv (gt0+k) : Nat)) : Real) = 512 := by
    have := int_ix (i := gt0) (j := gnt) 1 om; norm_num [pv, g] at this; /-> this : 2 = (∑ x ∈ range gnt, ↑(gv (gt0 + x + 1) - gv (gt0 + x))) / 256 -/ linarith
  grw [← gH.2.2.1, gsum, Nat.cast_add, Nat.cast_succ, ← div_up, sum_congr rfl fun k h => by rw [min_eq_left (Nat.le_sub_one_of_lt (mem_range.1 h))]]
  --> ⊢ (∑ k ∈ range gnt, L k * ↑(gv (gt0 + k + 1) - gv (gt0 + k))) / 256 ≤ ↑(∑ i ∈ range gnt, ∑ j ∈ range gn, ∑ k ∈ range gn, gmus i j k * (gv (gt0 + i + 1) - gv (gt0 + i)) * (gv (j + 1) - gv j) * (gv (k + 1) - gv k)) / ↑16777216 + ↑(327680 * gfar)
  simp only [e, add_mul, sum_add_distrib, ← mul_sum, s, add_div]; push_cast [sum_div, sum_mul]
  --> ⊢ ∑ x ∈ range gnt, ∑ x_1 ∈ range gn, ∑ i ∈ range gn, ↑(gmus x x_1 i) * ↑(gv (x_1 + 1) - gv x_1) * ↑(gv (i + 1) - gv i) / 65536 * ↑(gv (gt0 + x + 1) - gv (gt0 + x)) / 256 + 163840 * ↑gfar * 512 / 256 ≤ ∑ x ∈ range gnt, ∑ x_1 ∈ range gn, ∑ i ∈ range gn, ↑(gmus x x_1 i) * ↑(gv (gt0 + x + 1) - gv (gt0 + x)) * ↑(gv (x_1 + 1) - gv x_1) * ↑(gv (i + 1) - gv i) / 16777216 + 327680 * ↑gfar
  refine add_le_add (le_of_eq ?_) la
  --> ⊢ ∑ x ∈ range gnt, ∑ x_1 ∈ range gn, ∑ i ∈ range gn, ↑(gmus x x_1 i) * ↑(gv (x_1 + 1) - gv x_1) * ↑(gv (i + 1) - gv i) / 65536 * ↑(gv (gt0 + x + 1) - gv (gt0 + x)) / 256 = ∑ x ∈ range gnt, ∑ x_1 ∈ range gn, ∑ i ∈ range gn, ↑(gmus x x_1 i) * ↑(gv (gt0 + x + 1) - gv (gt0 + x)) * ↑(gv (x_1 + 1) - gv x_1) * ↑(gv (i + 1) - gv i) / 16777216
  congr! 3; /-> x✝² : ℕ;  a✝² : x✝² ∈ range gnt;  x✝¹ : ℕ;  a✝¹ : x✝¹ ∈ range gn;  x✝ : ℕ;  a✝ : x✝ ∈ range gn  ⊢ ↑(gmus x✝² x✝¹ x✝) * ↑(gv (x✝¹ + 1) - gv x✝¹) * ↑(gv (x✝ + 1) - gv x✝) / 65536 * ↑(gv (gt0 + x✝² + 1) - gv (gt0 + x✝²)) / 256 = ↑(gmus x✝² x✝¹ x✝) * ↑(gv (gt0 + x✝² + 1) - gv (gt0 + x✝²)) * ↑(gv (x✝¹ + 1) - gv x✝¹) * ↑(gv (x✝ + 1) - gv x✝) / 16777216 -/ ring
lemma DD_slice {F : Real → Real} {C} {e : BM} (b : Bm F) (p : ∀ t, 0 ≤ F t) (h : ∀ x, Gen x → f x ≤ e x * F x.1) (s : ∀ t, ∫ v, dl (t, v) * tab T (t, v) * e (t, v) ≤ C) : DD T f ≤ ∫ t, F t * C ∂vt := by
  have i := ((dl_L1.mul (tab T).b).mul e.b).mul (b.comp measurable_fst)
  --> i : L1 fun x => dl x * (tab T) x * e x * F x.1
  refine (integral_mono_ae (L1.mul (dl_L1.mul (tab T).b) f.b).2 i.2 (aeGen.mono fun x g => ?_)).trans ?_
  --> x : X;  g : Gen x
  --> ⊢ (fun x => dl x * (tab T) x * f x) x ≤ (fun x => dl x * (tab T) x * e x * F x.1) x
  · have := dl_pos x; simp only [tab_ap]; grw [h x g]; /-> this : 0 < dl x  ⊢ dl x * ↑(cel T x) * (e x * F x.1) ≤ dl x * ↑(cel T x) * e x * F x.1 -/ linarith
  --> ⊢ ∫ (x : X), dl x * (tab T) x * e x * F x.1 ∂vol ≤ ∫ (t : ℝ), F t * C ∂vt
  rw [integral_prod _ i.2]
  --> ⊢ ∫ (x : ℝ), ∫ (y : ℝ × ℝ), dl (x, y) * (tab T) (x, y) * e (x, y) * F (x, y).1 ∂volume ∂vt ≤ ∫ (t : ℝ), F t * C ∂vt
  refine integral_mono i.2.integral_prod_left (b.int.mul_const _) fun t => ?_
  --> t : ℝ  ⊢ ∫ (y : ℝ × ℝ), dl (t, y) * (tab T) (t, y) * e (t, y) * F (t, y).1 ∂volume ≤ F t * C
  simp only [integral_mul_const]; /-> ⊢ (∫ (a : ℝ × ℝ), dl (t, a) * (tab T) (t, a) * e (t, a) ∂volume) * F t ≤ F t * C -/ nlinarith [s t, p t]
lemma gatom_le (d : Dom x) : cel gatom x ≤ 32 * atom x := by
  simp only [cel, gatom]; split_ifs with h; swap; /-> h : ¬(8 ≤ (32768 - gv (ix x.2.2 + 1)) / 32 ∧ (32768 - gv (ix x.2.2)) / 32 < 18 ∧ gmx (gt0 + it x.1) ≤ 16 * ((32768 - gv (ix x.2.2 + 1)) / 32) ∧ 65168 + 16 * ((32768 - gv (ix x.2.2)) / 32) < gv (gt0 + it x.1) + gv (ix x.2.1) ∧ gv (gt0 + it x.1 + 1) + gv (ix x.2.1 + 1) + 32 * ((32768 - gv (ix x.2.2)) / 32) ≤ 66144)  ⊢ ↑0 ≤ 32 * atom x -/ simp [atom_nn]
  --> h : 8 ≤ (32768 - gv (ix x.2.2 + 1)) / 32 ∧ (32768 - gv (ix x.2.2)) / 32 < 18 ∧ gmx (gt0 + it x.1) ≤ 16 * ((32768 - gv (ix x.2.2 + 1)) / 32) ∧ 65168 + 16 * ((32768 - gv (ix x.2.2)) / 32) < gv (gt0 + it x.1) + gv (ix x.2.1) ∧ gv (gt0 + it x.1 + 1) + gv (ix x.2.1 + 1) + 32 * ((32768 - gv (ix x.2.2)) / 32) ≤ 66144
  --> ⊢ ↑((32768 - gv (ix x.2.2 + 1)) / 32) ≤ 32 * atom x
  obtain ⟨k, l, u⟩ : ∃ k : Int, k < -8*x.2.2 ∧ -8*x.2.2 ≤ k+1 := ⟨⌈-8*x.2.2⌉-1, by simpa using Int.ceil_eq_iff.1 rfl⟩
  have a := (ix_in' x.2.2).1.resolve_left om
  --> a : ↑(gv (ix x.2.2)) ≤ cu x.2.2
  have b := (ix_in' x.2.2).2.resolve_left om
  --> b : cu x.2.2 < ↑(gv (ix x.2.2 + 1))
  unfold cu at a b
  --> a : ↑(gv (ix x.2.2)) ≤ 256 * x.2.2 + 32768;  b : 256 * x.2.2 + 32768 < ↑(gv (ix x.2.2 + 1))
  have a : 32*k < 32768 - gv (ix x.2.2) := by rify; /-> ⊢ 32 * ↑k < 32768 - ↑(gv (ix x.2.2)) -/ linarith
  have b : 32768 - gv (ix x.2.2 + 1) < 32*(k+1) := by rify; /-> ⊢ 32768 - ↑(gv (ix x.2.2 + 1)) < 32 * (↑k + 1) -/ linarith
  obtain ⟨k, rfl⟩ : ∃ j : Nat, k = j+8 := ⟨(k-8).toNat, om⟩
  have ⟨t1, t2, t3, t4⟩ := it_in d
  --> t1 : 32512 ≤ gv (gt0 + it x.1);  t2 : gv (gt0 + it x.1 + 1) ≤ 33024
  --> t3 : ↑(gv (gt0 + it x.1)) ≤ cu x.1
  --> t4 : cu x.1 < ↑(gv (gt0 + it x.1 + 1)) ∨ x.1 = 1 ∧ gv (gt0 + it x.1 + 1) = 33024
  have := G.1.1.1 (gt0 + it x.1) (by have := gv0; have := it_lt x.1; /-> this✝ : gv 0 = 14336 ∧ gv 1 = 16384 ∧ gv (gn - 1) = 49152 ∧ gv gn = 51200 ∧ gv gt0 = 32512 ∧ gv (gt0 + gnt) = 33024 ∧ gt0 + gnt < gn ∧ 0 < gt0 ∧ 0 < gnt;  this : it x.1 < gnt  ⊢ gt0 + it x.1 < gn -/ omega)
  --> this : gv (gt0 + it x.1) < gv (gt0 + it x.1 + 1) ∧ (32768 ≤ gv (gt0 + it x.1) ∨ gv (gt0 + it x.1 + 1) ≤ 32768)
  have p := (ix_in' x.2.1).1.resolve_left om
  --> p : ↑(gv (ix x.2.1)) ≤ cu x.2.1
  have q := (ix_in' x.2.1).2.resolve_left om
  --> q : cu x.2.1 < ↑(gv (ix x.2.1 + 1))
  rw [atom_eq (k := k) om]
  --> ⊢ ↑((32768 - gv (ix x.2.2 + 1)) / 32) ≤ 32 * ((↑k + 8) / 32)
  · field_simp; norm_cast; /-> ⊢ (32768 - gv (ix x.2.2 + 1)) / 32 ≤ k + 8 -/ omega
  --> ⊢ At (↑k + 8) x
  unfold gmx at h
  --> h : … ∧ (32768 - gv (ix x.2.2)) / 32 < 18 ∧ max (32768 - gv (gt0 + it x.1)) (gv (gt0 + it x.1 + 1) - 32768) ≤ … ∧ …
  have : 32640 ≤ gv (gt0 + it x.1) + 16*k ∧ gv (gt0 + it x.1 + 1) ≤ 32896 + 16*k ∧ 65296 + 16*k < gv (gt0 + it x.1) + gv (ix x.2.1) ∧ gv (gt0 + it x.1 + 1) + gv (ix x.2.1 + 1) + 32*k ≤ 65888 := om
  clear * - this t3 t4 p q l u; unfold cu At at *; rify at *; grind
lemma drift_of {g : Nat → BM} (c) (h : c = 1 ∨ c = 3) (e0 : g 0 = tab (if c = 1 then gg 2 0 else gline))
    (e : ∀ k, g (k+1) = if c = 1 then tab (gg ((k+1) % 2) (k+1)) else 0) : Drift atom (regen_L1.ip ∘ₗ S ∘ₗ B 2) g := by
  have k b (l : b = c ∨ b = c+1) : cyc g (tab (g0 b)) ≤ tab (gst (2*c+1-b)) ∧ Small g (tab (g0 b)) := by
    have n : b ≠ 0 ∧ b ≠ 5 ∧ b % 5 ≠ 0 ∧ (b < 3 ↔ c = 1) ∧ b-1+1 = b ∧ b-1+2-(b-1)%2*2 = 2*c+1-b := om
    have F x := (gF x).2.2.2.2.2.2.2 (b-1) om
    --> F : ∀ (x : X), g5 (b - 1 + 1) (it x.1) (ix x.2.1) (ix x.2.2) ≤ gst (b - 1 + 2 - (b - 1) % 2 * 2) (it x.1) (ix x.2.1) (ix x.2.2) ∧ g1 (b - 1 + 1) (it x.1) (ix x.2.1) (ix x.2.2) ≤ 1099511627776 ∧ g4 (b - 1 + 1) (it x.1) (ix x.2.1) (ix x.2.2) ≤ 1099511627776
    simp only [n] at F
    --> F : ∀ (x : X), g5 b (it x.1) (ix x.2.1) (ix x.2.2) ≤ gst (2 * c + 1 - b) (it x.1) (ix x.2.1) (ix x.2.2) ∧ g1 b (it x.1) (ix x.2.1) (ix x.2.2) ≤ 1099511627776 ∧ g4 b (it x.1) (ix x.2.1) (ix x.2.2) ≤ 1099511627776
    have u : st0 g (tab (g0 b)) ≤ tab (g1 b) := fun x d => by
      --> x : X;  d : Dom x  ⊢ (st0 g (tab (g0 b))) x ≤ (tab (g1 b)) x
      have := gB0 d b
      --> this : ((B (if b = 0 then 1 else 2)) (tab (g0 b))) x ≤ ↑(if b = 0 then gb0 b 1 (it x.1) (ix x.2.2) (ix x.2.1) else cel (gb0 b 2) x)
      simp [st0, e, cel, g1, n, gkap] at this ⊢; /-> this : ((B 2) (tab (g0 b))) x ≤ ↑(gb0 b 2 (it x.1) (ix x.2.1) (ix x.2.2))  ⊢ ((B 2) (tab (g0 b))) x + (if c = 1 then tab (gg 1 1) else 0) x + (if c = 1 then tab (gg 1 3) else 0) x ≤ if c = 1 then ↑(gb0 b 2 (it x.1) (ix x.2.1) (ix x.2.2)) + ↑(gg 1 1 (it x.1) (ix x.2.1) (ix x.2.2)) + ↑(gg 1 3 (it x.1) (ix x.2.1) (ix x.2.2)) else ↑(gb0 b 2 (it x.1) (ix x.2.1) (ix x.2.2)) -/ split <;> simpa
    have v x (d : Dom x) (z : x.2.1 ≠ 0) : rd g (tab (g0 b)) 0 x ≤ tab (g4 b) x := by
      have := gS_le d z b
      --> this : cel (g2 b) (Sm x) ≤ cel (fun i j k => max (gsheet b 0 (gt0 + i) j k) (gsheet b 1 (gt0 + i) k j)) x
      simp only [cel, g2, gscale, n, if_false] at this
      --> this : g1 b (it (Sm x).1) (ix (Sm x).2.1) (ix (Sm x).2.2) ≤ max (gsheet b 0 (gt0 + it x.1) (ix x.2.1) (ix x.2.2)) (gsheet b 1 (gt0 + it x.1) (ix x.2.2) (ix x.2.1))
      grw [rd, bm_ops.1, S_ap, u _ sp, tab_ap, cel, this]
      --> ⊢ ↑(max (gsheet b 0 (gt0 + it x.1) (ix x.2.1) (ix x.2.2)) (gsheet b 1 (gt0 + it x.1) (ix x.2.2) (ix x.2.1))) + (g 2) x ≤ (tab (g4 b)) x
      simp [e, cel, g4, n, gscale]; /-> ⊢ (if c = 1 then tab (gg 0 2) else 0) x ≤ if c = 1 then ↑(gg 0 2 (it x.1) (ix x.2.1) (ix x.2.2)) else 0 -/ split <;> simp
    refine ⟨(B1_mono v |> (add_le_add_left · _)).trans fun x d => ?_, fun j l x d => ?_⟩
    --> x : X;  d : Dom x  ⊢ ((B 1) (tab (g4 b)) + g 0) x ≤ (tab (gst (2 * c + 1 - b))) x
    · have := gB4 d b
      --> this : ((B (if b = 0 then 2 else 1)) (tab (g4 b))) x ≤ ↑(if b = 0 then cel (gb4 b 2) x else gb4 b 1 (it x.1) (ix x.2.2) (ix x.2.1))
      grw [tab_ap, cel, ← (F x).1]
      --> ⊢ ((B 1) (tab (g4 b)) + g 0) x ≤ ↑(g5 b (it x.1) (ix x.2.1) (ix x.2.2))
      simp [e0, cel, g5, n, gkap] at this ⊢; /-> this : ((B 1) (tab (g4 b))) x ≤ ↑(gb4 b 1 (it x.1) (ix x.2.2) (ix x.2.1))  ⊢ ((B 1) (tab (g4 b))) x + ↑((if c = 1 then gg 2 0 else gline) (it x.1) (ix x.2.1) (ix x.2.2)) ≤ ↑(gb4 b 1 (it x.1) (ix x.2.2) (ix x.2.1)) + if c = 1 then ↑(gg 2 0 (it x.1) (ix x.2.1) (ix x.2.2)) else ↑(gline (it x.1) (ix x.2.1) (ix x.2.2)) -/ split <;> simpa
    --> j : ℕ;  l : j < 3;  x : X;  d : Dom x ∧ (x.2.1 ≠ 0 ∨ j ≠ 0)  ⊢ (rd g (tab (g0 b)) j) x ≤ 2 ^ 40
    interval_cases j
    --> l : 0 < 3;  d : Dom x ∧ (x.2.1 ≠ 0 ∨ 0 ≠ 0)  ⊢ (rd g (tab (g0 b)) 0) x ≤ 2 ^ 40
    · grw [v x d.1 (by simpa using d.2), tab_ap, cel, (F x).2.2]; /-> ⊢ ↑1099511627776 ≤ 2 ^ 40 -/ norm_num
    --> l : 1 < 3;  d : Dom x ∧ (x.2.1 ≠ 0 ∨ 1 ≠ 0)  ⊢ (rd g (tab (g0 b)) 1) x ≤ 2 ^ 40
    · have := gH.2.1
      --> this : gmin ≤ 1099511627776
      simp only [rd, tab_ap, cel, g0, gst, n, if_false]; norm_cast; /-> ⊢ (if b = 2 ∨ b = 4 then max (1099511627776 - gsto b (gds (it x.1)) (gds (ix x.2.1)) (gds (ix x.2.2)) * 1073741824 - gmin / 56 * gatom (it x.1) (ix x.2.1) (ix x.2.2)) gmin else 1099511627776 - gsto b (gds (it x.1)) (gds (ix x.2.1)) (gds (ix x.2.2)) * 1073741824) ≤ 2 ^ 40 -/ split <;> omega
    --> l : 2 < 3;  d : Dom x ∧ (x.2.1 ≠ 0 ∨ 2 ≠ 0)  ⊢ (rd g (tab (g0 b)) 2) x ≤ 2 ^ 40
    · grw [rd, u x d.1, tab_ap, cel, (F x).2.1]; norm_num
  have ⟨a, b⟩ := k c sp
  --> a : cyc g (tab (g0 c)) ≤ tab (gst (2 * c + 1 - c));  b : Small g (tab (g0 c))
  have ⟨p, q⟩ := k (c+1) sp
  --> p : cyc g (tab (g0 (c + 1))) ≤ tab (gst (2 * c + 1 - (c + 1)));  q : Small g (tab (g0 (c + 1)))
  have n : 2*c+1-c = c+1 ∧ 2*c+1-(c+1) = c ∧ ¬(c = 2 ∨ c = 4) ∧ (c+1 = 2 ∨ c+1 = 4) := om
  refine ⟨_, _, by simp [le_def], p.trans (by simp only [le_def, tab_ap, cel, g0, n]; simp), a.trans fun x d => ?_, b, q⟩
  --> x : X;  d : Dom x
  --> ⊢ (tab (gst (2 * c + 1 - c))) x ≤ (tab (g0 (c + 1)) + (regen_L1.ip ∘ₗ S ∘ₗ B 2) (tab (g0 (c + 1))) • atom) x
  have l : (gmin:Real) • 1 ≤ tab (g0 (c+1)) := by simp only [le_def, tab_ap, cel, g0, n]; /-> ⊢ ∀ (x : X), Dom x → (↑gmin • 1) x ≤ ↑(if True then max (gst (c + 1) (it x.1) (ix x.2.1) (ix x.2.2) - gmin / 56 * gatom (it x.1) (ix x.2.1) (ix x.2.2)) gmin else gst (c + 1) (it x.1) (ix x.2.1) (ix x.2.2)) -/ simp
  have l := mono_of regen_L1.ip (fun _ p => (oR_regen p).1) (S_mono (B_mono (l := 2) l))
  --> l : regen_L1.ip (S ((B 2) (↑gmin • 1))) ≤ regen_L1.ip (S ((B 2) (tab (g0 (c + 1)))))
  have := @atom_nn x
  --> this : 0 ≤ atom x
  simp only [bm_ops, bm_smul, tab_ap, cel, g0, n, if_true, LinearMap.comp_apply, map_smul, B_one, S_one, smul_eq_mul] at l ⊢
  --> l : ↑gmin * regen_L1.ip 1 ≤ regen_L1.ip (S ((B 2) (tab (g0 (c + 1)))))
  --> ⊢ ↑(gst (c + 1) (it x.1) (ix x.2.1) (ix x.2.2)) ≤ ↑(max (gst (c + 1) (it x.1) (ix x.2.1) (ix x.2.2) - gmin / 56 * gatom (it x.1) (ix x.2.1) (ix x.2.2)) gmin) + regen_L1.ip (S ((B 2) (tab (g0 (c + 1))))) * atom x
  grw [← l, ← regen_one, ← le_max_left, cast_tsub, ← le_max_left, Nat.cast_mul, Nat.cast_div_le, gatom_le d]
  --> ⊢ … ≤ ↑(gst (c + 1) (it x.1) (ix x.2.1) (ix x.2.2)) - ↑gmin / ↑56 * (32 * atom x) + ↑gmin * (4 / 7) * atom x
  push_cast; /-> ⊢ … ≤ … - ↑gmin / 56 * (32 * atom x) + ↑gmin * (4 / 7) * atom x -/ linarith
lemma le_gline {t : Real} (d : Dom x) (h : gtau/256 ≤ |t|) (t1 : |t| ≤ 1) : |x.2.2| * ind (|x.2.2| ≤ 16) + |x.2.2|/t^2 * ind (|x.2.2/t| ≤ min 16 (2+|x.1+x.2.1-1/2|)) ≤ 4 * (tab gline x / gone) * (max (256*|t|) gphi / gphi) := by
  obtain ⟨o, -, -, a, b, -⟩ := gH
  --> o : 0 < gone;  a : 32 ≤ gtau;  b : 0 < gphi
  have p : 0 < |t| := lt_of_lt_of_le ps h
  have ⟨m, M⟩ := (ix_rg x.2.2).2.2
  --> m : ↑(gmn (ix x.2.2)) ≤ 256 * |x.2.2|;  M : 256 * |x.2.2| ≤ ↑(gmx (ix x.2.2)) ∨ 16384 < gmx (ix x.2.2)
  replace M (h : |x.2.2| ≤ 64) : 256*|x.2.2| ≤ gmx (ix x.2.2) := M.elim id fun k => by rify at k; /-> h : |x.2.2| ≤ 64;  k : 16384 < ↑(gmx (ix x.2.2))  ⊢ 256 * |x.2.2| ≤ ↑(gmx (ix x.2.2)) -/ linarith
  rw [tab_ap, cel]; unfold gline; extract_lets l s
  --> l s : ℕ
  --> ⊢ … ≤ 4 * (↑((gone / 1024 + 1) * ((if 4096 < gmn (ix x.2.2) then 0 else gmx (ix x.2.2)) + if l < gmn (ix x.2.2) then 0 else min (gmx (ix x.2.2) * 256) (l * s) * 256 * gphi / (s * s * max s gphi) + 1)) / ↑gone) * (max (256 * |t|) ↑gphi / ↑gphi)
  have : gone/1024 ≤ ((gone/1024+1 : Nat) : Real) := by simpa using div_up gone 1024
  grw [Nat.cast_mul, ← this, Nat.cast_add, show ∀ a b c : Real, 4 * (gone/1024 * (a+b) / gone) * c = a*c/256 + b*c/256 by intros; field_simp; /-> ⊢ 4 * (a✝ + b✝) * c✝ * 256 = 1024 * (a✝ + b✝) * c✝ -/ ring]
  --> ⊢ … ≤ ↑… * (max (256 * |t|) ↑gphi / ↑gphi) / 256 + ↑(if l < gmn (ix x.2.2) then 0 else …) * (max (256 * |t|) ↑gphi / ↑gphi) / 256
  refine add_le_add ?_ ?_ <;> rw [ind] <;> split <;> rename_i k
  any_goals rw [mul_zero]; positivity
  --> k : |x.2.2| ≤ 16
  --> ⊢ |x.2.2| * 1 ≤ ↑(if 4096 < gmn (ix x.2.2) then 0 else gmx (ix x.2.2)) * (max (256 * |t|) ↑gphi / ↑gphi) / 256
  · grw [if_neg (by rify; linarith), ← M la, ← le_max_right]; field_simp; /-> ⊢ |x.2.2| ≤ |x.2.2| -/ rfl
  --> k : |x.2.2 / t| ≤ min 16 (2 + |x.1 + x.2.1 - 1 / 2|)  ⊢ |x.2.2| / t ^ 2 * 1 ≤ …
  have L : 256*|x.2.2/t| ≤ l := by
    have := And.intro (it_in d) (ix_in' x.2.1)
    --> this : (32512 ≤ gv (gt0 + it x.1) ∧ gv (gt0 + it x.1 + 1) ≤ 33024 ∧ ↑(gv (gt0 + it x.1)) ≤ cu x.1 ∧ (cu x.1 < ↑(gv (gt0 + it x.1 + 1)) ∨ x.1 = 1 ∧ gv (gt0 + it x.1 + 1) = 33024)) ∧ (gv (ix x.2.1) = 14336 ∨ ↑(gv (ix x.2.1)) ≤ cu x.2.1) ∧ (gv (ix x.2.1 + 1) = 51200 ∨ cu x.2.1 < ↑(gv (ix x.2.1 + 1)))
    generalize |x.2.2/t| = y at *
    --> y : ℝ;  k : y ≤ min 16 (2 + |x.1 + x.2.1 - 1 / 2|)  ⊢ 256 * y ≤ ↑l
    simp only [l, cu] at *; clear * - this k; rify [cast_tsub] at *; grind (splits := 50)
  rw [abs_div, mul_div, div_le_iff₀ p] at L
  --> L : 256 * |x.2.2| ≤ ↑l * |t|
  have S : s ≤ 256*|t| := by grw [Nat.cast_max, Nat.cast_div_le, Nat.cast_mul]; /-> ⊢ max (↑gtau) (↑(gmn (ix x.2.2)) * ↑256 / ↑l) ≤ 256 * |t| -/ exact max_le la (div_le_of_le_mul₀ (by simp) ps (by push_cast; /-> ⊢ ↑(gmn (ix x.2.2)) * 256 ≤ 256 * |t| * ↑l -/ linarith))
  have : 0 < s := om
  have : l ≤ 4096 := om
  clear_value l s
  have : (l:Real) ≤ 4096 := by norm_cast
  have : l * |t| ≤ l * 1 := by gcongr
  grw [if_neg (by rify; linarith), Nat.cast_succ, ← div_up]; push_cast
  --> ⊢ |x.2.2| / t ^ 2 * 1 ≤ min (↑(gmx (ix x.2.2)) * 256) (↑l * ↑s) * 256 * ↑gphi / (↑s * ↑s * max ↑s ↑gphi) * (max (256 * |t|) ↑gphi / ↑gphi) / 256
  grw [← M la, ← show 256*|x.2.2|/|t| * s ≤ min (256*|x.2.2| * 256) (l*s) from le_min (by grw [S]; field_simp; rfl) (by grw [L]; field_simp; rfl), ← max_le_max_right _ S, ← sq_abs]
  --> ⊢ |x.2.2| / |t| ^ 2 * 1 ≤ 256 * |x.2.2| / |t| * ↑s * 256 * ↑gphi / (↑s * ↑s * max ↑s ↑gphi) * (max ↑s ↑gphi / ↑gphi) / 256
  field_simp; /-> ⊢ |x.2.2| * ↑s ≤ |x.2.2| * |t| * 256 -/ nlinarith [abs_nonneg x.2.2]

end RP
end
end

section -- R.Corr

open MeasureTheory Finset Numerics
noncomputable section
namespace RP
variable [G : Fact gridFacts] {f : BM}
lemma cap_le (p : 0 ≤ f) : ∃ e u c, 0 ≤ e ∧ 0 ≤ f - e ∧ 0 ≤ u ∧ 0 ≤ B 2 (B 1 e) - u ∧ (0:Real) ≤ c ∧ B 1 (S u) ≤ c • tab gline ∧
    DD (gst 0) (B 1 (f - e)) + DD (mu 5) (B 1 e) + DD (g4 0) (B 2 (B 1 e) - u) + DD (mu 4 + mu 7) (S u) + DD (mu 6) u + c * (gone * gA) + DD (mu 4 + mu 7) f ≤ DD (g1 0) f := by
  obtain ⟨o, -, -, ta, ph, sl, -⟩ := gH
  --> o : 0 < gone;  ta : 32 ≤ gtau;  ph : 0 < gphi;  sl : ∀ i < gnt, gslice i ≤ gmarg
  let V : Tb := fun i j k => gkap 0 j k * gb0 0 1 i k j
  let W i := (gA / min (gmn (gt0+i)) gphi + (gnear+gmarg) / gmn (gt0+i) + 2) * 16
  let C : Tb := fun i j k => if gmn (gt0+i) < gtau ∨ 16384 < max (gmx j) (gmx k) ∨ V i j k < W i + gmu then 0 else 1
  obtain ⟨e, E⟩ : ∃ e : BM, ∀ x, e x = 0 ∧ (Gen x → cel V x + cel (mu 4 + mu 7) x = cel (g1 0) x) ∨ e x = f x ∧ |x.1| < 1 ∧ gtau ≤ gmn (gt0 + it x.1) ∧ nv x ≤ 64 ∧ W (it x.1) + gmu + cel (mu 4 + mu 7) x = cel (g1 0) x := by
    refine ⟨mk fun x => if |x.1| < 1 ∧ 0 < tab C x then f x else 0, fun x => ?_⟩
    --> x : X
    --> ⊢ (mk (fun x => if |x.1| < 1 ∧ 0 < (tab C) x then f x else 0) ⋯) x = 0 ∧ … ∨ (mk (fun x => if |x.1| < 1 ∧ 0 < (tab C) x then f x else 0) ⋯) x = f x ∧ …
    have := @nv_near _ x
    --> this : max (gmx (ix x.2.1)) (gmx (ix x.2.2)) ≤ 16384 → nv x ≤ 64
    simp only [bm_apply, tab_ap, Nat.cast_pos, cel, g1, C, V, W, if_true, mu, Pi.add_apply, Gen]; clear * - this; grind
  have e0 x : 0 ≤ e x := (E x).elim (·.1.ge) fun h => h.1 ▸ p x h.2.1.le
  have e1 : 0 ≤ f - e := fun x d => by have := p x d; rcases E x with h | h <;> simp [h.1]; /-> x : X;  d : Dom x;  this : 0 x ≤ f x;  h : e x = 0 ∧ (Gen x → cel V x + cel (mu 4 + mu 7) x = cel (g1 0) x)  ⊢ 0 ≤ f x -/ exact this
  have b0 : 0 ≤ B 2 (B 1 e) := B_nn (B_nn fun x _ => e0 x)
  have ⟨K, k⟩ := e.b.2
  --> K : ℝ;  k : ∀ (x : X), |e x| ≤ K
  have K0 : 0 ≤ K := le_trans sp (k 0)
  have de x : dl x * e x = e x := by rcases E x with h | h <;> simp [h, dl_one]
  have ec t v : ‖e (t, v)‖ ≤ cau v.1 * cau v.2 * K := by
    have := dl_pos (t, v); grw [← dl_cau (t, v), ← k (t, v), ← abs_of_pos this, ← abs_mul, de]; /-> this : 0 < dl (t, v)  ⊢ ‖e (t, v)‖ ≤ |e (t, v)| -/ rfl
  have bm : Bm fun t => ∫ v, e (t, v) := ⟨meas_int e.b.1, _, fun t => norm_integral_le_of_norm_le (cau_int.mul_const K) (.of_forall (ec t))⟩
  have z t : ∫ v, e (t, v) = 0 ∨ |t| < 1 ∧ gtau ≤ gmn (gt0 + it t) ∧ gmn (gt0 + it t) ≤ 256*|t| := or_iff_not_imp_right.2 fun n => by
    --> t : ℝ;  n : ¬(|t| < 1 ∧ gtau ≤ gmn (gt0 + it t) ∧ ↑(gmn (gt0 + it t)) ≤ 256 * |t|)
    --> ⊢ ∫ (v : ℝ × ℝ), e (t, v) = 0
    simp [fun v => ((E (t, v)).resolve_right fun h => n ⟨h.2.1, h.2.2.1, (it_ab h.2.1.le).1⟩).1]
  let F t := (∫ v, e (t, v)) / (16*|t|)
  have I0 t : 0 ≤ ∫ v, e (t, v) := integral_nonneg fun _ => e0 _
  have F0 t : 0 ≤ F t := div_nonneg (I0 t) ps
  have Fb : Bm F := by
    convert bm.mul (g := fun t => (max 1 (16*|t|))⁻¹) ⟨fp, 1, fun t => by rw [abs_of_pos ps]; exact inv_le_one_of_one_le₀ sp⟩ using 2 with t
    --> t : ℝ  ⊢ F t = (∫ (v : ℝ × ℝ), e (t, v)) * (max 1 (16 * |t|))⁻¹
    rcases z t with h | h
    --> h : ∫ (v : ℝ × ℝ), e (t, v) = 0
    · simp [F, h]
    --> h : |t| < 1 ∧ gtau ≤ gmn (gt0 + it t) ∧ ↑(gmn (gt0 + it t)) ≤ 256 * |t|
    rify at h ta; rw [max_eq_right la]; /-> h : |t| < 1 ∧ ↑gtau ≤ ↑(gmn (gt0 + it t)) ∧ ↑(gmn (gt0 + it t)) ≤ 256 * |t|;  ta : 32 ≤ ↑gtau  ⊢ F t = (∫ (v : ℝ × ℝ), e (t, v)) * (16 * |t|)⁻¹ -/ rfl
  let w (t : Real) : Real := max (256*|t|) gphi / gphi
  have wi : Integrable (fun t => F t * w t) vt := (IntegrableOn.mul_continuousOn Fb.int fp isCompact_Icc).mono_set Set.Ioo_subset_Icc_self
  have wz t (h : t ∉ Set.Ioo (-1) 1) : F t * w t = 0 := by simp [F, (z t).resolve_right fun k => h (abs_lt.1 k.1)]
  let u := mk fun x => B 2 (B 1 e) x * ind (1/16 ≤ nv x)
  have bb x (d : Dom x) : B 2 (B 1 e) x ≤ F x.1 := by
    by_cases n : x.1 = 0
    --> n : x.1 = 0
    · refine le_trans ?_ (F0 _)
      --> ⊢ ((B 2) ((B 1) e)) x ≤ 0
      have this v : e (0, v) = 0 := ((E _).resolve_right fun ⟨_, a, b, _⟩ => by have := it_ab a.le; rify at b ta; simp only [abs_zero] at this; linarith).1
      simp [B_ap, stp, n, this]
    --> n : ¬x.1 = 0
    exact BB_le e0 d n ((cau_int.mul_const K).mono' fp (.of_forall (ec _)))
  refine ⟨e, u, (∫ t, F t * w t) / gone, fun x _ => e0 x, e1, fun x d => mul_nonneg (b0 x d) ind_nonneg, fun x d => sub_nonneg.2 (mul_le_of_le_one_right (b0 x d) ind_le), div_nonneg (integral_nonneg fun t => mul_nonneg (F0 t) ps) ps, fun x d => ?_, ?_⟩
  --> x : X;  d : Dom x  ⊢ ((B 1) (S u)) x ≤ (((∫ (t : ℝ), F t * w t) / ↑gone) • tab gline) x
  · refine (BS_le (f := u) (w := w) (fun x d => mul_nonneg (b0 x d) ind_nonneg) d Fb.1 (by simp [F]) (fun t => ⟨F0 t, ps⟩) (by rw [tab_ap]; positivity) (fun t n => ?_) (IntegrableOn.integrable_of_forall_notMem_eq_zero wi wz) (fun x d => mul_le_mul_of_nonneg_right (bb x d) ind_nonneg) fun t h => le_gline d h.1 h.2).trans_eq (by rw [bm_smul]; /-> ⊢ (∫ (t : ℝ), F t * w t) * ((tab gline) x / ↑gone) = (∫ (t : ℝ), F t * w t) / ↑gone * (tab gline) x -/ ring)
    --> t : ℝ;  n : ¬(↑gtau / 256 ≤ |t| ∧ |t| ≤ 1)  ⊢ F t = 0
    simp [F, (z t).resolve_right fun h => n (by rify at h; /-> h : |t| < 1 ∧ ↑gtau ≤ ↑(gmn (gt0 + it t)) ∧ ↑(gmn (gt0 + it t)) ≤ 256 * |t|  ⊢ ↑gtau / 256 ≤ |t| ∧ |t| ≤ 1 -/ exact ⟨la, la⟩)]
  --> ⊢ … + (∫ (t : ℝ), F t * w t) / ↑gone * (↑gone * ↑gA) + (DD (mu 4 + mu 7)) f ≤ (DD (g1 0)) f
  have h1 : DD (gst 0) (B 1 (f - e)) ≤ DD V (f - e) := (ip_B _).trans_le <| ip_le fun x g => mul_le_mul_of_nonneg_right (by
    --> x : X;  g : Gen x  ⊢ av 1 (fun x => dl x * (tab (gst 0)) x) x ≤ dl x * (tab V) x
    have := dl_pos x; have s := gB0 g.1.le 0
    --> this : 0 < dl x
    --> s : ((B (if 0 = 0 then 1 else 2)) (tab (g0 0))) x ≤ ↑(if 0 = 0 then gb0 0 1 (it x.1) (ix x.2.2) (ix x.2.1) else cel (gb0 0 2) x)
    simp only [if_true] at s; rw [show g0 0 = gst 0 by ext; simp [g0]] at s; grw [av_dl g.1.le, s]; simp [V, cel]) (e1 x g.1.le)
  have h2 : DD (mu 5) (B 1 e) ≤ DD gmu e := (ip_B _).trans_le <| ip_le fun x g => by
    --> x : X;  g : Gen x  ⊢ av 1 (fun x => dl x * (tab (mu 5)) x) x * e x ≤ dl x * (tab ↑gmu) x * e x
    rw [mul_right_comm, de]
    --> ⊢ av 1 (fun x => dl x * (tab (mu 5)) x) x * e x ≤ e x * (tab ↑gmu) x
    rw [mul_comm (e x)]; refine mul_le_mul_of_nonneg_right ?_ (e0 x); refine intU_const 0 (by bm) fun a _ => ?_
    --> a : ℝ;  x✝ : -3 / 2 ≤ a ∧ a ≤ 5 / 2 ∧ a ≠ 0
    --> ⊢ (fun x => dl x * (tab (mu 5)) x) (stp 1 a x) ≤ (tab ↑gmu) x
    generalize stp 1 a x = y
    --> y : X  ⊢ (fun x => dl x * (tab (mu 5)) x) y ≤ (tab ↑gmu) x
    show dl y * _ ≤ (gmu:Real)
    --> ⊢ dl y * (tab (mu 5)) y ≤ ↑gmu
    grw [← (gF y).2.2.2.2.2.1, ← le_gscale rfl, ← le_max_left, tab_ap, dl_le]; simp [gmus, mu, cel]; norm_cast; /-> ⊢ 2 ^ gw 5 (it y.1) (ix y.2.1) (ix y.2.2) ≤ 2 ^ gw 4 (it y.1) (ix y.2.1) (ix y.2.2) + 2 ^ gw 5 (it y.1) (ix y.2.1) (ix y.2.2) + 2 ^ gw 6 (it y.1) (ix y.2.1) (ix y.2.2) + 2 ^ gw 7 (it y.1) (ix y.2.1) (ix y.2.2) -/ grind
  have h3 := DD_slice (f := B 2 (B 1 e) - u) (T := g4 0) (C := gnear) (e := mk fun x => ind (nv x < 1/16)) Fb F0 (fun x g => by have := bb x g.1.le; simp [u, ind]; clear * - this; grind) fun t => by
    --> t : ℝ
    --> ⊢ ∫ (v : ℝ × ℝ), dl (t, v) * (tab (g4 0)) (t, v) * (mk (fun x => ind (nv x < 1 / 16)) ⋯) (t, v) ≤ ↑gnear
    have ⟨a, b⟩ := @int_ball (1/16) nn
    --> a : Integrable (fun a => ind (|a| < 1 / 16)) volume;  b : ∫ (a : ℝ), ind (|a| < 1 / 16) = 2 * (1 / 16)
    refine (integral_mono_of_nonneg (.of_forall fun v => mul_nonneg (mul_nonneg (dl_pos _).le (Nat.cast_nonneg _)) ind_nonneg) ((a.mul_prod a).mul_const (64*gnear)) (.of_forall fun v => ?_)).trans ?_
    --> v : ℝ × ℝ
    --> ⊢ (fun v => dl (t, v) * ↑(cel (g4 0) (t, v)) * ind (nv (t, v) < 1 / 16)) v ≤ (fun x => ind (|x.1| < 1 / 16) * ind (|x.2| < 1 / 16) * (64 * ↑gnear)) v
    · by_cases h : nv (t, v) < 1/16 <;> simp only [h, ind_false, mul_zero]; swap; /-> h : ¬nv (t, v) < 1 / 16  ⊢ 0 ≤ ind (|v.1| < 1 / 16) * ind (|v.2| < 1 / 16) * (64 * ↑gnear) -/ positivity
      --> h : nv (t, v) < 1 / 16
      --> ⊢ dl (t, v) * ↑(cel (g4 0) (t, v)) * ind True ≤ ind (|v.1| < 1 / 16) * ind (|v.2| < 1 / 16) * (64 * ↑gnear)
      have := (gF (t, v)).2.2.2.2.1.resolve_left fun k => by have := (nv_ab (t, v)).1; grw [← k] at this; norm_num at this; /-> k : 16 ≤ max (gmn (ix (t, v).2.1)) (gmn (ix (t, v).2.2));  this : 16 ≤ 256 * nv (t, v)  ⊢ False -/ linarith
      --> this : g4 0 (it (t, v).1) (ix (t, v).2.1) (ix (t, v).2.2) ≤ 64 * gnear
      simp only [dl_one (h.le.trans nn), max_lt_iff.1 h]; simp; /-> ⊢ ↑(cel (g4 0) (t, v)) ≤ 64 * ↑gnear -/ exact_mod_cast this
    --> ⊢ ∫ (a : ℝ × ℝ), ind (|a.1| < 1 / 16) * ind (|a.2| < 1 / 16) * (64 * ↑gnear) ∂volume.prod volume ≤ ↑gnear
    erw [integral_mul_const, integral_prod_mul (ind <| |·| < 1/16) (ind <| |·| < 1/16), b]; /-> ⊢ 2 * (1 / 16) * (2 * (1 / 16)) * (64 * ↑gnear) ≤ ↑gnear -/ linarith
  --> h3 : (DD (g4 0)) ((B 2) ((B 1) e) - u) ≤ ∫ (t : ℝ), F t * ↑gnear ∂vt
  have h4 := DD_slice (f := u) (T := g4 5) (C := gmarg) (e := 1) Fb F0 (fun x g => by grw [← bb x g.1.le, bm_one.1, one_mul]; exact mul_le_of_le_one_right (b0 x g.1.le) ind_le; simp) fun t => by
    --> t : ℝ  ⊢ ∫ (v : ℝ × ℝ), dl (t, v) * (tab (g4 5)) (t, v) * 1 (t, v) ≤ ↑gmarg
    simp only [bm_one, mul_one]
    --> ⊢ ∫ (v : ℝ × ℝ), dl (t, v) * (tab (g4 5)) (t, v) ≤ ↑gmarg
    grw [slice_le _ fun x => (gF x).2.2.2.2.2.2.1.imp id le_of_max_le_right, ← sl _ (it_lt t), gslice, div_up]; /-> ⊢ ↑((∑ j ∈ range gn, ∑ k ∈ range gn, g4 5 (it t) j k * (gv (j + 1) - gv j) * (gv (k + 1) - gv k)) / 65536) + 1 + 163840 * ↑gfar ≤ ↑((∑ j ∈ range gn, ∑ k ∈ range gn, g4 5 (it t) j k * (gv (j + 1) - gv j) * (gv (k + 1) - gv k)) / 65536 + 1 + 163840 * gfar) -/ simp
  --> h4 : (DD (g4 5)) u ≤ ∫ (t : ℝ), F t * ↑gmarg ∂vt
  have h5 := DD_S (c := 5) (T := mu 4 + mu 7) (f := u) rfl (by simp [mu]) fun x d => mul_nonneg (b0 x d) ind_nonneg
  --> h5 : (DD (mu 4 + mu 7)) (S u) + (DD (mu 6)) u ≤ (DD (g4 5)) u
  have h6 : ∫ t, F t * gnear + F t * gmarg + F t * w t * gA ∂vt ≤ DD (fun i _ _ => W i) e := by
    have i := ((dl_L1.mul (tab fun i _ _ => W i).b).mul e.b).2
    --> i : Integrable (fun x => dl x * (tab fun i x x_1 => W i) x * e x) vol
    refine le_trans (integral_mono (((Fb.int.mul_const _).add (Fb.int.mul_const _)).add (wi.mul_const _)) i.integral_prod_left fun t => ?_) (integral_prod _ i).ge
    --> t : ℝ  ⊢ … ≤ ∫ (y : ℝ × ℝ), dl (t, y) * (tab fun i x x_1 => W i) (t, y) * e (t, y) ∂volume
    simp only [mul_right_comm (dl _) (Nat.cast _), de, tab_ap, cel, integral_mul_const, F, w, W]
    --> ⊢ (∫ (v : ℝ × ℝ), e (t, v)) / (16 * |t|) * ↑gnear + (∫ (v : ℝ × ℝ), e (t, v)) / (16 * |t|) * ↑gmarg + (∫ (v : ℝ × ℝ), e (t, v)) / (16 * |t|) * (max (256 * |t|) ↑gphi / ↑gphi) * ↑gA ≤ (∫ (a : ℝ × ℝ), e (t, a) ∂volume) * ↑((gA / min (gmn (gt0 + it t)) gphi + (gnear + gmarg) / gmn (gt0 + it t) + 2) * 16)
    rcases z t with h | ⟨-, a, b⟩
    --> h : ∫ (v : ℝ × ℝ), e (t, v) = 0
    · simp [h]
    --> a : gtau ≤ gmn (gt0 + it t);  b : ↑(gmn (gt0 + it t)) ≤ 256 * |t|
    have := I0 t; have : 0 < gmn (gt0 + it t) := om
    have : 0 < |t| := by rify at this; /-> this : 0 < ↑(gmn (gt0 + it t)) -/ linarith
    grw [show ∀ a b : Nat, ((a+b+2)*16 : Nat) = ((a+1)+(b+1))*(16:Real) by intros; push_cast; ring, ← div_up, ← div_up, Nat.cast_min, b]
    --> ⊢ … ≤ (∫ (a : ℝ × ℝ), e (t, a) ∂volume) * ((↑gA / min (256 * |t|) ↑gphi + ↑(gnear + gmarg) / (256 * |t|)) * 16)
    rcases le_total (256*|t|) gphi with h | h <;> simp [h] <;> field_simp <;> linarith
  --> h6 : ∫ (t : ℝ), F t * ↑gnear + F t * ↑gmarg + F t * w t * ↑gA ∂vt ≤ (DD fun i x x_1 => W i) e
  have h7 : DD V (f - e) + DD gmu e + DD (fun i _ _ => W i) e + DD (mu 4 + mu 7) f = DD (g1 0) f := by
    have k T f : DD T f = dl_L1.ip (tab T * f) := ip_eq fun _ _ => mul_assoc ..
    simp only [k, ← map_add]
    --> ⊢ dl_L1.ip (tab V * (f - e) + tab ↑gmu * e + (tab fun i x x_1 => W i) * e + tab (mu 4 + mu 7) * f) = dl_L1.ip (tab (g1 0) * f)
    refine ip_eq fun x g => congrArg _ ?_
    --> x : X;  g : Gen x
    --> ⊢ (tab V * (f - e) + tab ↑gmu * e + (tab fun i x x_1 => W i) * e + tab (mu 4 + mu 7) * f) x = (tab (g1 0) * f) x
    rcases E x with ⟨a, b⟩ | ⟨a, -, -, -, b⟩
    --> a : e x = 0;  b : Gen x → cel V x + cel (mu 4 + mu 7) x = cel (g1 0) x
    · simp [a, ← b g]; /-> ⊢ ↑(cel V x) * f x + ↑(cel (mu 4 + mu 7) x) * f x = (↑(cel V x) + ↑(cel (mu 4 + mu 7) x)) * f x -/ ring
    --> a : e x = f x;  b : W (it x.1) + gmu + cel (mu 4 + mu 7) x = cel (g1 0) x
    · simp [a, ← b]; simp [cel]; /-> ⊢ ↑gmu * f x + ↑(W (it x.1)) * f x + (↑(mu 4 (it x.1) (ix x.2.1) (ix x.2.2)) + ↑(mu 7 (it x.1) (ix x.2.1) (ix x.2.2))) * f x = (↑(W (it x.1)) + ↑gmu + (↑(mu 4 (it x.1) (ix x.2.1) (ix x.2.2)) + ↑(mu 7 (it x.1) (ix x.2.1) (ix x.2.2)))) * f x -/ ring
  --> h7 : (DD V) (f - e) + (DD ↑gmu) e + (DD fun i x x_1 => W i) e + (DD (mu 4 + mu 7)) f = (DD (g1 0)) f
  rw [integral_add (Bm.int (by bm)) (wi.mul_const _), integral_add (Fb.int.mul_const _) (Fb.int.mul_const _), integral_mul_const (gA:Real), setIntegral_eq_integral_of_forall_compl_eq_zero wz] at h6
  --> h6 : ∫ (a : ℝ), F a * ↑gnear ∂vt + ∫ (a : ℝ), F a * ↑gmarg ∂vt + (∫ (x : ℝ), F x * w x ∂volume) * ↑gA ≤ (DD fun i x x_1 => W i) e
  rw [← mul_assoc, div_mul_cancel₀ _ ps]; /-> ⊢ … + (∫ (t : ℝ), F t * w t) * ↑gA + (DD (mu 4 + mu 7)) f ≤ (DD (g1 0)) f -/ linarith
def sres (ρ : Nat → X → Real) (c : Nat) (x : X) := match c with
  | 0 => av 1 (ρ 9) x - ρ 5 x | 1 => av 2 (ρ 8) x - ρ 9 x | 2 => ρ 6 x - ρ 8 x | _ => ρ 5 x - St (ρ 6) x
theorem corr (r : Nat → BM) (ρ : Nat → X → Real) (l : ∀ c, L1 (ρ c)) {y : Real} (y0 : 0 < y) (A : 0 < (l 9).ip atom) :
    letI s c x := 2^40 / (y * (dl x * tab (mu (c+4)) x)) * sres ρ c x ^ 2
    (∀ c < 4, Integrable (s c) vol) → (Σ' c < 4, (y/2^34 * DD (mu c) (r c * r c) + ∫ x, s c x ∂vol - (l (if c = 0 then 9 else if c = 2 then 5 else 8)).ip (r c))) ≤ 0 → ∃ h, h ≤ cyc r h := by
  intro I H
  --> I : ∀ c < 4, Integrable ((fun c x => 2 ^ 40 / (y * (dl x * (tab (mu (c + 4))) x)) * sres ρ c x ^ 2) c) vol
  --> H : ∑ c ∈ range 4, (y / 2 ^ 34 * (DD (mu c)) (r c * r c) + ∫ (x : X), (fun c x => 2 ^ 40 / (y * (dl x * (tab (mu (c + 4))) x)) * sres ρ c x ^ 2) c x ∂vol - ⋯.ip (r c)) ≤ 0
  let g c := tab (gg (if c = 0 then 2 else c%2) c)
  have g1 c : ∀ x, 1 ≤ g c x := fun x => Nat.one_le_cast.2 (show 0 < _ by unfold cel gg; /-> ⊢ 0 < (gtop (if c = 0 then 2 else c % 2) (it x.1) (ix x.2.1) (ix x.2.2) / 2 ^ (gw c (it x.1) (ix x.2.1) (ix x.2.2) - 32) + 1) * 2 ^ (32 - gw c (it x.1) (ix x.2.1) (ix x.2.2)) -/ positivity)
  have D := drift_of (g := g) 1 sp rfl fun _ => rfl
  --> D : Drift atom (regen_L1.ip ∘ₗ S ∘ₗ B 2) g
  have ⟨V, W, w0, w1, w2, _⟩ := D
  --> V W : BM;  w0 : 0 ≤ W;  w1 : cyc g W ≤ V;  w2 : cyc g V ≤ W + (regen_L1.ip ∘ₗ S ∘ₗ B 2) W • atom
  --> right✝ : Small g V ∧ Small g W
  rw [← cyc_eq] at w1 w2
  --> w1 : PP W + cyc g 0 ≤ V;  w2 : PP V + cyc g 0 ≤ W + (regen_L1.ip ∘ₗ S ∘ₗ B 2) W • atom
  obtain ⟨K, k⟩ := doeblin PP _ _ (fun _ _ h => B_mono (S_mono (B_mono h))) (fun f p => ⟨fun x _ => mul_nonneg (oR_regen (S_nn (B_nn p))).1 atom_nn, mino (S_nn (B_nn p))⟩) _ _ _ (le_add_of_nonneg_of_le (B_nn (le_trans (by simp [rd, st0]) (rd_mono (r := 0) (fun c x _ => zero_le_one.trans (g1 c x)) le_rfl 0))) fun x _ => g1 0 x) w0 w1 w2
  --> K : Op;  k : Res PP atom (regen_L1.ip ∘ₗ S ∘ₗ B 2) K
  have g0 c x := one_pos.trans_le (g1 c x)
  --> g0 : ∀ (c : ℕ) (x : X), 0 < (g c) x
  let q c := mk (fun x => r c x ^ 2 / g c x) (id <| .mul (by bm) ⟨fp, 1, fun x => by simpa using inv_le_one_of_one_le₀ ((g1 c x).trans (le_abs_self _))⟩)
  have M := k.dens (r := q) _ _ _ _ _ _ _ _ (DD_mono _) (DD_mono _) (DD_mono _) ?_ (fun f p => ⟨by simpa using DD_mono (gst 0) p, ?_, DD_S rfl (by simp) p, DD_B p⟩) (fun _ => cap_le) fun c x _ => div_nonneg ps (g0 c x).le
  rotate_left
  --> ⊢ (DD (mu 5)) (K (tab gline)) + (DD (mu 6)) ((B 2) (K (tab gline))) + (DD (mu 4 + mu 7)) (S ((B 2) (K (tab gline)))) ≤ ↑gone * ↑gA
  · have s : K (tab gline) ≤ (2^40:Real) • 1 := fun x d => by
      --> x : X;  d : Dom x  ⊢ (K (tab gline)) x ≤ (2 ^ 40 • 1) x
      simpa [rd, cyc, st0] using k.small (drift_of (g := fun c => if c = 0 then tab gline else 0) 3 sp rfl fun _ => rfl) 1 om x ⟨d, sp⟩
    have := gH.1
    --> this : 0 < gone
    grw [DD_mono _ s, DD_mono _ (B_mono s), DD_mono _ (S_mono (B_mono s)), gA, Nat.cast_mul, ← mass_le, Nat.cast_succ, ← div_up, show gmus = mu 4 + mu 5 + mu 6 + mu 7 from rfl]
    --> ⊢ (DD (mu 5)) (2 ^ 40 • 1) + (DD (mu 6)) ((B 2) (2 ^ 40 • 1)) + (DD (mu 4 + mu 7)) (S ((B 2) (2 ^ 40 • 1))) ≤ ↑gone * (↑1099511627776 / ↑gone * (DD (mu 4 + mu 5 + mu 6 + mu 7)) 1)
    · simp [DD_add]; field_simp; /-> ⊢ 2 ^ 40 * ((DD (mu 5)) 1 + (DD (mu 6)) 1 + ((DD (mu 4)) 1 + (DD (mu 7)) 1)) ≤ 1099511627776 * ((DD (mu 4)) 1 + (DD (mu 5)) 1 + (DD (mu 6)) 1 + (DD (mu 7)) 1) -/ linarith
    --> ⊢ 0 ≤ (DD gmus) 1
    simpa using @DD_mono gmus 0 1 (by simp [le_def])
  --> f : BM;  p : 0 ≤ f  ⊢ (DD (mu 4 + mu 7)) f ≤ (DD (Numerics.g1 0)) f
  · refine ip_le fun x g => mul_le_mul_of_nonneg_right ?_ (p x g.1.le)
    --> g1 : ∀ (c : ℕ) (x : X), 1 ≤ (g✝ c) x;  D : Drift atom (regen_L1.ip ∘ₗ S ∘ₗ B 2) g✝
    --> w1 : PP W + cyc g✝ 0 ≤ V;  w2 : PP V + cyc g✝ 0 ≤ W + (regen_L1.ip ∘ₗ S ∘ₗ B 2) W • atom
    --> right✝ : Small g✝ V ∧ Small g✝ W;  g0 : ∀ (c : ℕ) (x : X), 0 < (g✝ c) x;  x : X;  g : Gen x
    --> ⊢ dl x * (tab (mu 4 + mu 7)) x ≤ dl x * (tab (Numerics.g1 0)) x
    simp only [tab_ap, mul_le_mul_iff_right₀ (dl_pos x), Nat.cast_le]; /-> ⊢ cel (mu 4 + mu 7) x ≤ cel (Numerics.g1 0) x -/ simp [cel, Numerics.g1, mu]
  --> M : (DD (mu 4 + mu 7)) (rd q (K (cyc q 0)) 0) + (DD (mu 5)) (K (cyc q 0)) + (DD (mu 6)) (st0 q (K (cyc q 0))) ≤ (DD (gst 0)) (q 0) + (DD (g4 0)) (q 1) + (DD (Numerics.g1 0)) (q 2) + (DD (g4 0)) (q 3)
  have Q c T (h : ∀ x, cel T x ≤ cel (gtop (if c = 0 then 2 else c%2)) x) : DD T (q c) ≤ DD (mu c) ((1/2^32:Real) • (r c * r c)) := ip_le fun x _ => by
    --> c : ℕ;  T : Tb;  h : ∀ (x : X), cel T x ≤ cel (gtop (if c = 0 then 2 else c % 2)) x;  x : X
    --> x✝ : Gen x  ⊢ dl x * (tab T) x * (q c) x ≤ dl x * (tab (mu c)) x * ((1 / 2 ^ 32) • (r c * r c)) x
    have e (t w : Nat) : t * 2^32 ≤ (t/2^(w-32)+1) * 2^(32-w) * 2^w := by
      rw [mul_assoc, ← pow_add, (om : 32-w+w = w-32+32)]; generalize w-32 = v; generalize 32 = k
      --> v k : ℕ  ⊢ t * 2 ^ k ≤ (t / 2 ^ v + 1) * 2 ^ (v + k)
      nth_grw 1 [Nat.lt_mul_div_succ t v.two_pow_pos]; apply le_of_eq; /-> ⊢ 2 ^ v * (t / 2 ^ v + 1) * 2 ^ k = (t / 2 ^ v + 1) * 2 ^ (v + k) -/ ring
    have e : tab T x * 2^32 ≤ g c x * tab (mu c) x := by simp only [g, tab_ap]; grw [h]; unfold cel gg mu; /-> ⊢ ↑(gtop (if c = 0 then 2 else c % 2) (it x.1) (ix x.2.1) (ix x.2.2)) * 2 ^ 32 ≤ ↑((gtop (if c = 0 then 2 else c % 2) (it x.1) (ix x.2.1) (ix x.2.2) / 2 ^ (gw c (it x.1) (ix x.2.1) (ix x.2.2) - 32) + 1) * 2 ^ (32 - gw c (it x.1) (ix x.2.1) (ix x.2.2))) * ↑(2 ^ gw c (it x.1) (ix x.2.1) (ix x.2.2)) -/ exact_mod_cast e ..
    have := g0 c x; have := dl_pos x
    --> this✝ : 0 < (g c) x;  this : 0 < dl x
    simp only [q, bm_apply, bm_smul, bm_ops]; field_simp; /-> ⊢ (tab T) x * (r c) x ^ 2 * 2 ^ 32 ≤ (r c) x ^ 2 * (g c) x * (tab (mu c)) x -/ nlinarith [sq_nonneg (r c x)]
  have T c (b : c < 4) (j : L1 (sres ρ c)) := integral_mono_ae (j.mul (rd r (K (cyc r 0)) c).b).2.neg ((I c b).add (((dl_L1.mul (tab (mu (c+4))).b).mul (rd q (K (cyc q 0)) (c%3)).b).2.const_mul (y/4))) <| aeGen.mono fun x d => by
    --> c : ℕ;  b : c < 4;  j : L1 (sres ρ c);  x : X;  d : Gen x
    --> ⊢ (-fun x => sres ρ c x * (rd r (K (cyc r 0)) c) x) x ≤ ((fun c x => 2 ^ 40 / (y * (dl x * (tab (mu (c + 4))) x)) * sres ρ c x ^ 2) c + fun x => y / 4 * (dl x * (tab (mu (c + 4))) x * (rd q (K (cyc q 0)) (c % 3)) x)) x
    have m : 0 < dl x * tab (mu (c+4)) x := by simp [mu, cel, dl_pos]
    have e (g : Nat → BM) h (p : 0 ≤ g 2 x) : rd g h c x ≤ rd g h (c%3) x := by interval_cases c <;> simp [rd, p]
    simp only [Pi.neg_apply, Pi.add_apply]
    --> ⊢ -(sres ρ c x * (rd r (K (cyc r 0)) c) x) ≤ … + …
    generalize dl x * _ = μ, sres ρ c x = s at m ⊢
    --> μ s : ℝ;  m : 0 < μ
    --> ⊢ -(s * (rd r (K (cyc r 0)) c) x) ≤ 2 ^ 40 / (y * μ) * s ^ 2 + y / 4 * (μ * (rd q (K (cyc q 0)) (c % 3)) x)
    have := k.cs (r := r) (q := q) (fun c x => ⟨g0 c x, rfl⟩) d.1.le c (-2*s/(y*μ))
    --> this : 2 * (-2 * s / (y * μ)) * (rd r (K (cyc r 0)) c) x ≤ (-2 * s / (y * μ)) ^ 2 * (rd g (K (cyc g 0)) c) x + (rd q (K (cyc q 0)) c) x
    grw [e g _ (g0 ..).le, e q _ (div_nonneg ps (g0 ..).le), k.small D _ om x ⟨d.1.le, .inl d.2.2.1⟩] at this
    --> this : … ≤ (-2 * s / (y * μ)) ^ 2 * 2 ^ 40 + (rd q (K (cyc q 0)) (c % 3)) x
    linear_combination (norm := (field_simp; nlinarith)) y*μ/4 * this
  --> T : ∀ c < 4, L1 (sres ρ c) → ∫ (x : X), (-fun x => sres ρ c x * (rd r (K (cyc r 0)) c) x) x ∂vol ≤ ∫ (x : X), ((fun c x => 2 ^ 40 / (y * (dl x * (tab (mu (c + 4))) x)) * sres ρ c x ^ 2) c + fun x => y / 4 * (dl x * (tab (mu (c + 4))) x * (rd q (K (cyc q 0)) (c % 3)) x)) x ∂vol
  have ⟨κ, e⟩ := k.eq (cyc r 0)
  --> κ : ℝ;  e : ∀ (x : X), Dom x → (K (cyc r 0)) x + κ * atom x = (PP (K (cyc r 0))) x + (cyc r 0) x
  generalize K (cyc r 0) = h at *
  --> h : BM;  T : ∀ c < 4, L1 (sres ρ c) → ∫ (x : X), (-fun x => sres ρ c x * (rd r h c) x) x ∂vol ≤ …
  --> e : ∀ (x : X), Dom x → h x + κ * atom x = (PP h) x + (cyc r 0) x
  replace e x (d : Dom x) : (h + κ • atom) x = cyc r h x := cyc_eq r h ▸ e x d
  suffices 0 ≤ κ from ⟨h, fun x d => e x d ▸ le_add_of_nonneg_right (mul_nonneg this atom_nn)⟩
  refine nonneg_of_mul_nonneg_left ?_ A
  --> ⊢ 0 ≤ κ * ⋯.ip atom
  have E : (l 9).ip (h + κ • atom) = (l 9).ip (cyc r h) := ip_eq fun x g => by rw [e x g.1.le]
  have T' (c) (b : c < 4) {m n : X → Real} (i : L1 m) (j : L1 n) (e : sres ρ c = fun x => m x - n x) : -(i.sub j).ip (rd r h c) ≤ (∫ x, 2^40 / (y * (dl x * tab (mu (c+4)) x)) * sres ρ c x ^ 2 ∂vol) + y/4 * DD (mu (c+4)) (rd q (K (cyc q 0)) (c%3)) := by
    have := T c b (e ▸ i.sub j)
    --> this : ∫ (x : X), (-fun x => sres ρ c x * (rd r h c) x) x ∂vol ≤ ∫ (x : X), ((fun c x => 2 ^ 40 / (y * (dl x * (tab (mu (c + 4))) x)) * sres ρ c x ^ 2) c + fun x => y / 4 * (dl x * (tab (mu (c + 4))) x * (rd q (K (cyc q 0)) (c % 3)) x)) x ∂vol
    rw [integral_neg', integral_add' (I c b) (((dl_L1.mul (BM.b _)).mul (BM.b _)).2.const_mul _), integral_const_mul] at this
    --> this : -∫ (a : X), sres ρ c a * (rd r h c) a ∂vol ≤ ∫ (a : X), … c a ∂vol + y / 4 * ∫ (a : X), dl a * (tab (mu (c + 4))) a * (rd q (K (cyc q 0)) (c % 3)) a ∂vol
    simp only [e] at this ⊢; /-> this : -∫ (a : X), (m a - n a) * (rd r h c) a ∂vol ≤ ∫ (a : X), 2 ^ 40 / (y * (dl a * (tab (mu (c + 4))) a)) * (m a - n a) ^ 2 ∂vol + …  ⊢ -⋯.ip (rd r h c) ≤ ∫ (x : X), … * (m x - n x) ^ 2 ∂vol + … -/ exact this
  have T := And.intro (And.intro (T' 0 om ((l 9).B 1) (l 5) rfl) (T' 1 om ((l 8).B 2) (l 9) rfl)) (And.intro (T' 2 om (l 6) (l 8) rfl) (T' 3 om (l 5) (l 6).S rfl))
  have ss f : (l 6).ip (S (S f)) = (l 6).ip f := ip_eq fun x g => by simp [Sm_Sm g]
  rw [ip_sub ((l 9).B 1) (l 5), ip_sub ((l 8).B 2) (l 9), ip_sub (l 6) (l 8), ip_sub (l 5) (l 6).S, ← ip_B (l 9), ← ip_B (l 8), ← ip_S (l 6)] at T
  grw [Q 0 _ fun x => (gF x).2.2.2.1, Q 1 _ fun x => (gF x).2.2.1, Q 2 _ fun x => (gF x).2.1, Q 3 _ fun x => (gF x).2.2.1] at M
  --> M : … ≤ (DD (mu 0)) ((1 / 2 ^ 32) • (r 0 * r 0)) + (DD (mu 1)) ((1 / 2 ^ 32) • (r 1 * r 1)) + (DD (mu 2)) ((1 / 2 ^ 32) • (r 2 * r 2)) + (DD (mu 3)) ((1 / 2 ^ 32) • (r 3 * r 3))
  replace M := mul_le_mul_of_nonneg_left M y0.le
  --> M : y * (… + (DD (mu 6)) (st0 q (K (cyc q 0)))) ≤ y * (… + …)
  simp [sum_range_succ, rd, cyc, st0, ss, DD_add] at T M H E
  --> E : ⋯.ip h + κ * ⋯.ip atom = ⋯.ip ((B 1) (S ((B 2) h))) + ⋯.ip ((B 1) (S (r 1))) + ⋯.ip ((B 1) (S (r 3))) + ⋯.ip ((B 1) (r 2)) + ⋯.ip (r 0)
  linarith

end RP
end
end

section -- C.Prod


open MeasureTheory Set Problem
noncomputable section
abbrev M4 := Matrix (Fin 4) (Fin 4) Real
def TT (a b : Real) : M4 := !![a, -1, -1, 0; -1, b, 0, -1; 1, 0, 0, 0; 0, 1, 0, 0]
def Ex (n : Nat) (f : M4 → Real) := ∫ u in Icc (0 : Fin n × Fin 2 → Real) 1, f (product u)
@[fun_prop] lemma TT_cont : Continuous fun x : _ × _ => TT x.1 x.2 := by unfold TT; refine continuous_matrix fun i j => ?_; /-> i j : Fin 4  ⊢ Continuous fun a => !![a.1, -1, -1, 0; -1, a.2, 0, -1; 1, 0, 0, 0; 0, 1, 0, 0] i j -/ fin_cases i <;> fin_cases j <;> simp <;> fun_prop
lemma product_eq (u : Fin n × _ → _) : product u = (List.ofFn fun k => TT (5/2-4*u (k, 0)) (5/2-4*u (k, 1))).prod := by
  unfold product transfer TT; /-> ⊢ (List.ofFn fun k => !![1 / 2 - (4 * u (k, 0) - 2), -1, -1, 0; -1, 1 / 2 - (4 * u (k, 1) - 2), 0, -1; 1, 0, 0, 0; 0, 1, 0, 0]).prod = (List.ofFn fun k => !![5 / 2 - 4 * u (k, 0), -1, -1, 0; -1, 5 / 2 - 4 * u (k, 1), 0, -1; 1, 0, 0, 0; 0, 1, 0, 0]).prod -/ ring_nf
@[fun_prop] lemma product_cont : Continuous (@product n) := by
  simp only [funext product_eq, List.ofFn_eq_map]; /-> ⊢ Continuous fun x => (List.map (fun k => TT (5 / 2 - 4 * x (k, 0)) (5 / 2 - 4 * x (k, 1))) (List.finRange n)).prod -/ exact continuous_list_prod _ fp
lemma TT_unit (a b) : IsUnit (TT a b) := .of_mul_eq_one !![0, 0, 1, 0; 0, 0, 0, 1; -1, 0, a, -1; 0, -1, -1, b] (by ext i j; /-> i j : Fin 4  ⊢ (TT a b * !![0, 0, 1, 0; 0, 0, 0, 1; -1, 0, a, -1; 0, -1, -1, b]) i j = 1 i j -/ fin_cases i <;> fin_cases j <;> simp [TT])
lemma product_unit (u : Fin n × _ → _) : IsUnit (product u) := product_eq u ▸ List.prod_isUnit (by simp [TT_unit])
lemma cube_eq {ι} [Fintype ι] (a b : ι → Real) : volume.restrict (Icc a b) = .pi fun i => volume.restrict (Icc (a i) (b i)) := by
  rw [← pi_univ_Icc, volume_pi, Measure.restrict_pi_pi]
instance {ι} [Fintype ι] : IsProbabilityMeasure (volume.restrict (Icc (0 : ι → Real) 1)) := ⟨by simp [Real.volume_Icc_pi]⟩
@[simp] lemma Ex_const : Ex n (fun _ => c) = c := by rw [Ex, integral_const, probReal_univ, one_smul]
@[simp] lemma Ex_zero : Ex 0 f = f 1 := by exact @Ex_const 0 (f 1)
lemma Ex_succ {f : M4 → Real} (c : Continuous fun u => f (@product (n+1) u)) : Ex (n+1) f = ∫ b, ∫ a, Ex n (fun M => f (M * TT a b)) ∂U ∂U := by
  let μ := volume.restrict (Icc (0:Real) 1)
  let e (z : Real × Real × (Fin n × Fin 2 → Real)) (k : Fin (n+1) × Fin 2) : Real := k.1.lastCases (if k.2 = 0 then z.2.1 else z.1) fun i => z.2.2 (i, k.2)
  have m : Measurable e := measurable_pi_iff.2 fun (k, i) => by cases k using Fin.lastCases <;> simp [e] <;> fun_prop
  have p : MeasurePreserving e (μ.prod (μ.prod (volume.restrict (Icc 0 1)))) (volume.restrict (Icc 0 1)) := by
    rw [cube_eq, cube_eq]
    --> ⊢ MeasurePreserving e (μ.prod (μ.prod (Measure.pi fun i => volume.restrict (Icc (0 i) (1 i))))) (Measure.pi fun i => volume.restrict (Icc (0 i) (1 i)))
    refine ⟨m, .symm (Measure.pi_eq fun s h => ?_)⟩
    --> s : Fin (n + 1) × Fin 2 → Set ℝ;  h : ∀ (i : Fin (n + 1) × Fin 2), MeasurableSet (s i)
    --> ⊢ (Measure.map e …) (univ.pi s) = ∏ i, (volume.restrict (Icc (0 i) (1 i))) (s i)
    rw [Measure.map_apply m (.univ_pi h), show e ⁻¹' _ = s (.last n, 1) ×ˢ s (.last n, 0) ×ˢ univ.pi fun k => s (k.1.castSucc, k.2) by ext; simp [e, Fin.forall_fin_succ' (n := n)]; /-> x✝ : ℝ × ℝ × (Fin n × Fin 2 → ℝ)  ⊢ (∀ (i : Fin n), x✝.2.2 (i, 0) ∈ s (i.castSucc, 0) ∧ x✝.2.2 (i, 1) ∈ s (i.castSucc, 1)) ∧ x✝.2.1 ∈ s (Fin.last n, 0) ∧ x✝.1 ∈ s (Fin.last n, 1) ↔ x✝.1 ∈ s (Fin.last n, 1) ∧ x✝.2.1 ∈ s (Fin.last n, 0) ∧ ∀ (i : Fin n), x✝.2.2 (i, 0) ∈ s (i.castSucc, 0) ∧ x✝.2.2 (i, 1) ∈ s (i.castSucc, 1) -/ tauto]
    --> ⊢ … (s (Fin.last n, 1) ×ˢ s (Fin.last n, 0) ×ˢ univ.pi fun k => s (k.1.castSucc, k.2)) = …
    simp [Fintype.prod_prod_type, Fin.prod_univ_castSucc (n := n), μ]; /-> ⊢ volume (s (Fin.last n, 1) ∩ Icc 0 1) * (volume (s (Fin.last n, 0) ∩ Icc 0 1) * ∏ x, volume (s (x.castSucc, 0) ∩ Icc 0 1) * volume (s (x.castSucc, 1) ∩ Icc 0 1)) = (∏ x, volume (s (x.castSucc, 0) ∩ Icc 0 1) * volume (s (x.castSucc, 1) ∩ Icc 0 1)) * (volume (s (Fin.last n, 0) ∩ Icc 0 1) * volume (s (Fin.last n, 1) ∩ Icc 0 1)) -/ ring
  have i := p.integrable_comp_of_integrable c.integrableOn_Icc
  --> i : Integrable ((fun u => f (product u)) ∘ e) (μ.prod (μ.prod (volume.restrict (Icc 0 1))))
  have s (g : Real → Real) : ∫ a, g a ∂U = ∫ a, g (5/2-4*a) ∂μ := by
    rw [intU, integral_Icc_eq_integral_Ioc, ← intervalIntegral.integral_of_le nn]; /-> ⊢ (1 / 4) • ∫ (a : ℝ) in -3 / 2..5 / 2, g a = ∫ (x : ℝ) in 0..1, g (5 / 2 - 4 * x) -/ norm_num
  rw [Ex, ← p.2, integral_map fp c.aestronglyMeasurable]; erw [integral_prod _ i]; simp only [s]
  --> ⊢ ∫ (x : ℝ), ∫ (y : ℝ × (Fin n × Fin 2 → ℝ)), ((fun u => f (product u)) ∘ e) (x, y) ∂μ.prod (volume.restrict (Icc 0 1)) ∂μ = ∫ (a : ℝ), ∫ (a_1 : ℝ), Ex n fun M => f (M * TT (5 / 2 - 4 * a_1) (5 / 2 - 4 * a)) ∂μ ∂μ
  refine integral_congr_ae (i.prod_right_ae.mono fun b h => (integral_prod _ h).trans ?_)
  --> b : ℝ
  --> h : Integrable (fun y => ((fun u => f (product u)) ∘ e) (b, y)) (μ.prod (volume.restrict (Icc 0 1)))
  --> ⊢ ∫ (x : ℝ), ∫ (y : Fin n × Fin 2 → ℝ) in Icc 0 1, ((fun u => f (product u)) ∘ e) (b, x, y) ∂μ = (fun a => …) b
  simp only [Ex, Function.comp, product_eq, List.ofFn_succ']; simp [e]
lemma le_entryNorm (M : M4) (i j) : |M i j| ≤ entryNorm M :=
  Real.abs_le_sqrt (by grw [← Finset.single_le_sum (fun _ _ => ps) (Finset.mem_univ i), ← Finset.single_le_sum (fun _ _ => ps) (Finset.mem_univ j)])
lemma entryNorm_le (M : M4) : ∃ i j, entryNorm M ≤ 4 * |M i j| := by
  have ⟨(i, j), h⟩ := Finite.exists_max fun k : _ × _ => M k.1 k.2 ^ 2
  --> i j : Fin 4;  h : ∀ (x : Fin 4 × Fin 4), M x.1 x.2 ^ 2 ≤ M (i, j).1 (i, j).2 ^ 2
  refine ⟨i, j, Real.sqrt_le_iff.2 ⟨ps, (Finset.sum_le_sum fun a _ => Finset.sum_le_sum fun b _ => h (a, b)).trans (by simp [mul_pow]; /-> ⊢ 4 * (4 * M i j ^ 2) ≤ 4 ^ 2 * M i j ^ 2 -/ linarith)⟩⟩
lemma entryNorm_pos (h : IsUnit M) : 0 < entryNorm M := by
  by_contra! n
  --> n : entryNorm M ≤ 0  ⊢ False
  exact h.ne_zero (by ext i j; /-> i j : Fin 4  ⊢ M i j = 0 i j -/ simpa using (le_entryNorm M i j).trans n)
@[fun_prop] lemma logE_cont : Continuous fun u => Real.log (entryNorm (@product n u)) :=
  .log (by unfold entryNorm; fun_prop) fun u => (entryNorm_pos (product_unit u)).ne'
/-- `s * f` grows at least at rate `c`. -/
def Rate (f : M4 → Real) (s c : Real) := ∃ C, ∀ n : Nat, n * c - C ≤ s * Ex n fun M => Real.log (f M)

end
end

section -- R.Lyap


open MeasureTheory Set Problem Real Matrix
noncomputable section
namespace RP
def Q := B 2 * B 1
@[gcongr] lemma Q_mono (h : f ≤ g) : Q f ≤ Q g := B_mono (B_mono h)
@[simp] lemma Q_one : Q 1 = 1 := by simp [Q]
lemma B_ball {e} (p : 0 ≤ e) (k : Real) : B 1 (mk fun x => ind (|x.2.1+k*x.1| < e)) ≤ (e/2) • 1 := fun x _ => by
  --> ⊢ ((B 1) (mk (fun x => ind (|x.2.1 + k * x.1| < e)) ⋯)) x ≤ ((e / 2) • 1) x
  have := intU_ball (k*x.1-x.1-x.2.1) one_ne_zero p
  --> this : ∫ (a : ℝ), ind (|1 * a + (k * x.1 - x.1 - x.2.1)| < e) ∂U ≤ 2 * e / (4 * |1|)
  simp [B_ap, stp] at this ⊢; /-> this : ∫ (a : ℝ), ind (|a + (k * x.1 - x.1 - x.2.1)| < e) ∂U ≤ 2 * e / 4  ⊢ ∫ (a : ℝ), ind (|a - x.1 - x.2.1 + k * x.1| < e) ∂U ≤ e / 2 -/ convert this using 1 <;> cr
def tiny := mk fun x => ind (nv x < 1/2^37)
lemma tiny_le : Q (S (Q tiny)) ≤ (7/2^58 : Real) • 1 := by
  have a : B 1 tiny ≤ (1/2^38 : Real) • mk fun x => ind (|x.2.2| < 1/2^37) := fun x d => by
    --> x : X;  d : Dom x  ⊢ ((B 1) tiny) x ≤ ((1 / 2 ^ 38) • mk (fun x => ind (|x.2.2| < 1 / 2 ^ 37)) ⋯) x
    have := @B_ball (1/2^37) ps 0 x d
    --> this : ((B 1) (mk (fun x => ind (|x.2.1 + 0 * x.1| < 1 / 2 ^ 37)) ⋯)) x ≤ ((1 / 2 ^ 37 / 2) • 1) x
    by_cases h : |x.2.2| < 1/2^37 <;> norm_num at h <;> norm_num [B_ap, tiny, stp, nv, h, not_lt_of_ge] at this ⊢
    --> h : |x.2.2| < 1 / 137438953472
    --> this : ∫ (a : ℝ), ind (|a - x.1 - x.2.1| < 1 / 137438953472) ∂U ≤ 1 / 274877906944
    --> ⊢ ∫ (a : ℝ), ind (|a - x.1 - x.2.1| < 1 / 137438953472) ∂U ≤ 1 / 274877906944
    exact this
  let N := mk fun x => ind (|x.1| < 1/2^20 ∧ |1+x.2.2| < 3/2^20)
  have b : B 2 (mk fun x => ind (|x.2.2| < 1/2^37)) ≤ (1/2^18 : Real) • 1 + N := fun x _ => by
    --> x : X;  x✝ : Dom x
    --> ⊢ ((B 2) (mk (fun x => ind (|x.2.2| < 1 / 2 ^ 37)) ⋯)) x ≤ ((1 / 2 ^ 18) • 1 + N) x
    by_cases! h : |x.1| < 1/2^20
    --> h : |x.1| < 1 / 2 ^ 20
    · refine intU_const 0 (by bm) fun a k => ?_
      --> a : ℝ;  k : -3 / 2 ≤ a ∧ a ≤ 5 / 2 ∧ a ≠ 0
      --> ⊢ (mk (fun x => ind (|x.2.2| < 1 / 2 ^ 37)) ⋯) (stp 2 a x) ≤ ((1 / 2 ^ 18) • 1 + N) x
      have : |x.1*a| ≤ 1/2^20*(5/2) := by rw [abs_mul]; gcongr; grind
      simp [N, stp, ind]; clear * - this h; /-> ⊢ (if |x.1 * a - 1 - x.2.2| < (2 ^ 37)⁻¹ then 1 else 0) ≤ (2 ^ 18)⁻¹ + if |x.1| < (2 ^ 20)⁻¹ ∧ |1 + x.2.2| < 3 / 2 ^ 20 then 1 else 0 -/ grind
    --> h : 1 / 2 ^ 20 ≤ |x.1|
    have := intU_ball (k := x.1) (e := 1/2^37) (-1-x.2.2) (abs_pos.1 la) ps
    --> this : ∫ (a : ℝ), ind (|x.1 * a + (-1 - x.2.2)| < 1 / 2 ^ 37) ∂U ≤ 2 * (1 / 2 ^ 37) / (4 * |x.1|)
    grw [← h] at this
    --> this : ∫ (a : ℝ), ind (|x.1 * a + (-1 - x.2.2)| < 1 / 2 ^ 37) ∂U ≤ 2 * (1 / 2 ^ 37) / (4 * (1 / 2 ^ 20))
    rw [bm_ops.1]; /-> ⊢ ((B 2) (mk (fun x => ind (|x.2.2| < 1 / 2 ^ 37)) ⋯)) x ≤ ((1 / 2 ^ 18) • 1) x + N x -/ exact le_add_of_le_of_nonneg (le_trans (by simp [B_ap, stp]; ring_nf; rfl) (this.trans nn)) ind_nonneg
  have c : S N ≤ (mk fun x => ind (|x.2.1+1*x.1| < 4/2^20)) + mk fun x => ind (|x.2.1+0*x.1| < 2/2^20) := fun (t, v, w) d => by
    --> x✝ : X;  t v w : ℝ;  d : Dom (t, v, w)
    --> ⊢ (S N) (t, v, w) ≤ (mk (fun x => ind (|x.2.1 + 1 * x.1| < 4 / 2 ^ 20)) ⋯ + mk (fun x => ind (|x.2.1 + 0 * x.1| < 2 / 2 ^ 20)) ⋯) (t, v, w)
    simp only [N, S_ap, bm_apply, bm_ops]; rw [ind]; split_ifs with h; swap; /-> h : ¬(|(Sm (t, v, w)).1| < 1 / 2 ^ 20 ∧ |1 + (Sm (t, v, w)).2.2| < 3 / 2 ^ 20)  ⊢ 0 ≤ ind (|v + 1 * t| < 4 / 2 ^ 20) + ind (|v + 0 * t| < 2 / 2 ^ 20) -/ positivity
    --> h : |(Sm (t, v, w)).1| < 1 / 2 ^ 20 ∧ |1 + (Sm (t, v, w)).2.2| < 3 / 2 ^ 20
    --> ⊢ 1 ≤ ind (|v + 1 * t| < 4 / 2 ^ 20) + ind (|v + 0 * t| < 2 / 2 ^ 20)
    suffices |v+1*t| < 4/2^20 ∨ |v+0*t| < 2/2^20 by rcases this with h | h <;> simp only [h] <;> simp
    have e (t v : Real) (d : |t| ≤ 1) (h : |1+t/v| < 3/2^20) : |v+1*t| < 4/2^20 := by
      have n : v ≠ 0 := by rintro rfl; /-> d✝ : Dom (t✝, v, w);  h✝ : |(Sm (t✝, v, w)).1| < 1 / 2 ^ 20 ∧ |1 + (Sm (t✝, v, w)).2.2| < 3 / 2 ^ 20;  h : |1 + t / 0| < 3 / 2 ^ 20  ⊢ False -/ norm_num at h
      rw [one_add_div n, abs_div, div_lt_iff₀ ps] at h; clear * - h d; /-> h : |v + t| < 3 / 2 ^ 20 * |v| -/ grind
    unfold Sm at h; split at h
    --> h✝ : |(t, v, w).2.2| ≤ |(t, v, w).2.1|
    --> h : |((t, v, w).2.2 / (t, v, w).2.1, 1 / (t, v, w).2.1, (t, v, w).1 / (t, v, w).2.1).1| < 1 / 2 ^ 20 ∧ |1 + ((t, v, w).2.2 / (t, v, w).2.1, 1 / (t, v, w).2.1, (t, v, w).1 / (t, v, w).2.1).2.2| < 3 / 2 ^ 20
    · exact .inl (e _ _ d h.2)
    --> h✝ : ¬|(t, v, w).2.2| ≤ |(t, v, w).2.1|
    --> h : |((t, v, w).2.1 / (t, v, w).2.2, (t, v, w).1 / (t, v, w).2.2, 1 / (t, v, w).2.2).1| < 1 / 2 ^ 20 ∧ |1 + ((t, v, w).2.1 / (t, v, w).2.2, (t, v, w).1 / (t, v, w).2.2, 1 / (t, v, w).2.2).2.2| < 3 / 2 ^ 20
    have := e 1 w sp h.2
    --> this : |w + 1 * 1| < 4 / 2 ^ 20
    have h : |v/w| < _ := h.1
    --> h : |v / w| < 1 / 2 ^ 20
    clear * - h this; rw [abs_div, div_lt_iff₀ gr] at h; right; /-> h : |v| < 1 / 2 ^ 20 * |w|  ⊢ |v + 0 * t| < 2 / 2 ^ 20 -/ grind
  simp only [Q, Module.End.mul_apply]
  --> ⊢ (B 2) ((B 1) (S ((B 2) ((B 1) tiny)))) ≤ (7 / 2 ^ 58) • 1
  grw [a, map_smul, b]; simp only [map_smul, map_add]
  --> ⊢ (1 / 2 ^ 38) • ((1 / 2 ^ 18) • (B 2) ((B 1) (S 1)) + (B 2) ((B 1) (S N))) ≤ (7 / 2 ^ 58) • 1
  grw [c, map_add, B_ball ps, B_ball ps]; /-> ⊢ (1 / 2 ^ 38) • ((1 / 2 ^ 18) • (B 2) ((B 1) (S 1)) + (B 2) ((4 / 2 ^ 20 / 2) • 1 + (2 / 2 ^ 20 / 2) • 1)) ≤ (7 / 2 ^ 58) • 1 -/ norm_num [le_def]
def tail := tiny + mk fun x => ind (2^38-7 ≤ nv x)
lemma Q_le {F : X → Real} (c : Continuous F) (d : Dom x) (h : ∀ w, w.1 = x.1 → w.2.1 ≠ 0 → |nv w - nv x| ≤ 7 → f w ≤ F w) :
    Q (f : BM) x ≤ ∫ b, ∫ a, F (x.1, a-x.1-x.2.1, x.1*b-1-x.2.2) ∂U ∂U := by
  refine integral_mono_ae (Bm.int (by bm)) (contU_int (contU fp)) ((aeU 0).mono fun b p => integral_mono_ae (Bm.int (by bm)) (contU_int fp) ((aeU (x.1+x.2.1)).mono fun a q => ?_))
  --> b : ℝ;  p : -3 / 2 ≤ b ∧ b ≤ 5 / 2 ∧ b ≠ 0;  a : ℝ;  q : -3 / 2 ≤ a ∧ a ≤ 5 / 2 ∧ a ≠ x.1 + x.2.1
  --> ⊢ (fun a => f (stp 1 a (stp 2 b x))) a ≤ (fun a => F (x.1, a - x.1 - x.2.1, x.1 * b - 1 - x.2.2)) a
  refine h (stp 1 a (stp 2 b x)) rfl (by grind [stp]) ?_
  --> ⊢ |nv (stp 1 a (stp 2 b x)) - nv x| ≤ 7
  grw [abs_sub_le _ (nv (stp 2 b x)), nv_stp (by exact d) gr, nv_stp d gr]; /-> ⊢ 7 / 2 + 7 / 2 ≤ 7 -/ norm_num
lemma tail_le : ∃ J, Q (tail + S J) ≤ J + (14/2^58 : Real) • 1 := by
  have : S (Q (mk fun x => ind (2^38-7 ≤ nv x))) ≤ tiny := fun x d => by
    --> x : X;  d : Dom x  ⊢ (S (Q (mk (fun x => ind (2 ^ 38 - 7 ≤ nv x)) ⋯))) x ≤ tiny x
    refine (Q_le (F := fun _ => tiny x) fp sp fun w _ _ h => ?_).trans sp
    --> w : X;  x✝¹ : w.1 = (Sm x).1;  x✝ : w.2.1 ≠ 0;  h : |nv w - nv (Sm x)| ≤ 7
    --> ⊢ (mk (fun x => ind (2 ^ 38 - 7 ≤ nv x)) ⋯) w ≤ tiny x
    rw [nv_Sm d, abs_le] at h
    --> h : -7 ≤ nv w - (nv x)⁻¹ ∧ nv w - (nv x)⁻¹ ≤ 7
    have := inv_lt_of_inv_lt₀ (a := 1/2^37) (b := (nv x)⁻¹) ps
    --> this : (1 / 2 ^ 37)⁻¹ < (nv x)⁻¹ → (nv x)⁻¹⁻¹ < 1 / 2 ^ 37
    simp [tiny, ind] at this ⊢; /-> this : 2 ^ 37 < (nv x)⁻¹ → nv x < (2 ^ 37)⁻¹  ⊢ (if 2 ^ 38 ≤ nv w + 7 then 1 else 0) ≤ if nv x < (2 ^ 37)⁻¹ then 1 else 0 -/ grind
  have : Q (S (Q (S (Q tail)))) ≤ (14/2^58 : Real) • 1 := by
    simp only [tail, map_add]; grw [this, tiny_le]; /-> ⊢ Q (S ((7 / 2 ^ 58) • 1)) + (7 / 2 ^ 58) • 1 ≤ (14 / 2 ^ 58) • 1 -/ norm_num [le_def]
  exact ⟨Q (tail + S (Q tail)), by grw [← this]; /-> ⊢ Q (tail + S (Q (tail + S (Q tail)))) ≤ Q (tail + S (Q tail)) + Q (S (Q (S (Q tail)))) -/ simp [add_assoc]⟩
lemma mulVec_ne (u) {y} (h : y ≠ 0) : @product n u *ᵥ y ≠ 0 := by
  simpa using (mulVec_injective_of_isUnit (product_unit u)).ne h
def FF (n y) := Ex n fun M => log ‖M *ᵥ y‖
lemma FF_int (h : y ≠ 0) : IntegrableOn (fun u => log ‖@product n u *ᵥ y‖) (Icc 0 1) :=
  (Continuous.log fp fun u => by simp [mulVec_ne u h]).integrableOn_Icc
lemma FF_smul {k : Real} (h : y ≠ 0) (z : k ≠ 0) : FF n (k • y) = log |k| + FF n y := by
  simp [FF, Ex, mulVec_smul, norm_smul, log_mul, z, mulVec_ne _ h, integral_add (integrable_const _) (FF_int h), -measureReal_restrict_apply]
lemma FF_succ (h : y ≠ 0) : FF (n+1) y = ∫ b, ∫ a, FF n ![y 0*a-y 1-y 2, y 1*b-y 0-y 3, y 0, y 1] ∂U ∂U := by
  rw [FF, Ex_succ (.log fp fun u => by simp [mulVec_ne u h])]
  --> ⊢ ∫ (b : ℝ), ∫ (a : ℝ), Ex n fun M => log ‖(M * TT a b) *ᵥ y‖ ∂U ∂U = …
  simp only [← mulVec_mulVec, FF]; congr! 9
  --> x✝² x✝¹ : ℝ;  x✝ : M4  ⊢ TT x✝¹ x✝² *ᵥ y = ![y 0 * x✝¹ - y 1 - y 2, y 1 * x✝² - y 0 - y 3, y 0, y 1]
  simp [TT, vecHead, vecTail]; /-> ⊢ x✝¹ * y 0 + (-y 1 + -y 2) = y 0 * x✝¹ - y 1 - y 2 ∧ -y 0 + (x✝² * y 1 + -y 3) = y 1 * x✝² - y 0 - y 3 -/ constructor <;> ring
lemma FF_swap (y) : FF n ![y 1, y 0, y 3, y 2] = FF n y := by
  let s : Equiv.Perm (Fin 4) := ⟨![1, 0, 3, 2], ![1, 0, 3, 2], by decide, by decide⟩
  have e (y : Fin 4 → Real) : ![y 1, y 0, y 3, y 2] = y ∘ s := by ext i; /-> i : Fin (Nat.succ 0).succ.succ.succ  ⊢ ![y 1, y 0, y 3, y 2] i = (y ∘ ⇑s) i -/ fin_cases i <;> rfl
  simp only [FF, Ex, cube_eq, Pi.zero_apply, Pi.one_apply, e]
  --> ⊢ (∫ (u : Fin n × Fin 2 → ℝ), log ‖product u *ᵥ y ∘ ⇑s‖ ∂Measure.pi fun i => volume.restrict (Icc 0 1)) = ∫ (u : Fin n × Fin 2 → ℝ), log ‖product u *ᵥ y‖ ∂Measure.pi fun i => volume.restrict (Icc 0 1)
  rw [← (measurePreserving_arrowCongr' _ _ (.prodCongr (.refl _) (.swap 0 1)) (.refl _) fun _ => .id _).integral_comp']
  --> ⊢ (∫ (x : Fin n × Fin 2 → ℝ), log ‖product ((MeasurableEquiv.arrowCongr' ((Equiv.refl (Fin n)).prodCongr (Equiv.swap 0 1)) (MeasurableEquiv.refl ℝ)) x) *ᵥ y ∘ ⇑s‖ ∂…) = …
  refine integral_congr_ae (.of_forall fun u => congrArg log (.trans (congrArg _ ?_) (s.surjective.pi_norm_comp _)))
  --> u : Fin n × Fin 2 → ℝ  ⊢ product (… u) *ᵥ y ∘ ⇑s = (product u *ᵥ y) ∘ ⇑s
  simp only [product_eq, List.ofFn_eq_map]
  --> ⊢ (List.map (fun k => TT (5 / 2 - 4 * … u (k, 0)) (5 / 2 - 4 * (MeasurableEquiv.arrowCongr' ((Equiv.refl (Fin n)).prodCongr (Equiv.swap 0 1)) (MeasurableEquiv.refl ℝ)) u (k, 1))) (List.finRange n)).prod *ᵥ y ∘ ⇑s = ((List.map (fun k => TT (5 / 2 - 4 * u (k, 0)) (5 / 2 - 4 * u (k, 1))) (List.finRange n)).prod *ᵥ y) ∘ ⇑s
  induction List.finRange n
  --> ⊢ (List.map … []).prod *ᵥ y ∘ ⇑s = ((List.map … []).prod *ᵥ y) ∘ ⇑s
  · simp
  --> head✝ : Fin n;  tail✝ : List (Fin n)
  --> tail_ih✝ : (List.map (fun k => TT (5 / 2 - 4 * (MeasurableEquiv.arrowCongr' ((Equiv.refl (Fin n)).prodCongr (Equiv.swap 0 1)) (MeasurableEquiv.refl ℝ)) u (k, 0)) (5 / 2 - 4 * (MeasurableEquiv.arrowCongr' ((Equiv.refl (Fin n)).prodCongr (Equiv.swap 0 1)) (MeasurableEquiv.refl ℝ)) u (k, 1))) tail✝).prod *ᵥ y ∘ ⇑s = ((List.map (fun k => TT (5 / 2 - 4 * u (k, 0)) (5 / 2 - 4 * u (k, 1))) tail✝).prod *ᵥ y) ∘ ⇑s
  --> ⊢ (List.map … (head✝ :: tail✝)).prod *ᵥ y ∘ ⇑s = ((List.map … (head✝ :: tail✝)).prod *ᵥ y) ∘ ⇑s
  simp only [List.map_cons, List.prod_cons, ← mulVec_mulVec, *]
  --> ⊢ TT (5 / 2 - 4 * … u (head✝, 0)) (5 / 2 - 4 * … u (head✝, 1)) *ᵥ ((List.map … tail✝).prod *ᵥ y) ∘ ⇑s = (TT (5 / 2 - 4 * u (head✝, 0)) (5 / 2 - 4 * u (head✝, 1)) *ᵥ (List.map (fun k => TT (5 / 2 - 4 * u (k, 0)) (5 / 2 - 4 * u (k, 1))) tail✝).prod *ᵥ y) ∘ ⇑s
  generalize _ *ᵥ y = z; ext i; /-> z : Fin 4 → ℝ;  i : Fin 4  ⊢ (… *ᵥ z ∘ ⇑s) i = ((… *ᵥ z) ∘ ⇑s) i -/ fin_cases i <;> simp [s, TT, mulVec, dotProduct, Fin.sum_univ_succ, MeasurableEquiv.arrowCongr', Equiv.arrowCongr'] <;> ring
def vec (x : X) := ![1, x.1, x.2.1, x.2.2]
lemma vec_ne (x) : vec x ≠ 0 := by simp [vec]
lemma FF_Sm {w : X} (z : w.2.1 ≠ 0) : FF n ![w.2.1, w.2.2, 1, w.1] = log (nv w) + FF n (vec (Sm w)) := by
  unfold Sm nv; split
  --> h✝ : |w.2.2| ≤ |w.2.1|
  --> ⊢ FF n ![w.2.1, w.2.2, 1, w.1] = log (max |w.2.1| |w.2.2|) + FF n (vec (w.2.2 / w.2.1, 1 / w.2.1, w.1 / w.2.1))
  · rw [max_eq_left ‹_›, ← FF_smul (vec_ne _) z]; /-> ⊢ FF n ![w.2.1, w.2.2, 1, w.1] = FF n (w.2.1 • vec (w.2.2 / w.2.1, 1 / w.2.1, w.1 / w.2.1)) -/ simp [vec, z, mul_div_cancel₀]
  --> h✝ : ¬|w.2.2| ≤ |w.2.1|
  --> ⊢ FF n ![w.2.1, w.2.2, 1, w.1] = log (max |w.2.1| |w.2.2|) + FF n (vec (w.2.1 / w.2.2, w.1 / w.2.2, 1 / w.2.2))
  have z : w.2.2 ≠ 0 := gr
  rw [max_eq_right la, ← FF_smul (vec_ne _) z, ← FF_swap]; /-> ⊢ FF n ![![w.2.1, w.2.2, 1, w.1] 1, ![w.2.1, w.2.2, 1, w.1] 0, ![w.2.1, w.2.2, 1, w.1] 3, ![w.2.1, w.2.2, 1, w.1] 2] = FF n (w.2.2 • vec …) -/ simp [vec, z, mul_div_cancel₀]
def IsLog (c : Real) (v r) := |v - c + log r| ≤ 1e-15 ∧ 1/2^38 ≤ r ∧ r ≤ 2^38 ∨ v = 0 ∧ (r ≤ 1/2^38 ∨ 2^38 ≤ r)
def lp (r : Real) := log (max (2^38) r)
lemma lp_le (h : |a - b| ≤ 7) : |lp a - lp b| ≤ ind (2^38-7 ≤ a) := by
  have e a b (h : a - b ≤ 7) : lp a - lp b ≤ 1 := by
    grw [lp, lp, ← log_div ps ps, log_le_sub_one_of_pos ps]; field_simp; /-> ⊢ max (2 ^ 38) a - max (2 ^ 38) b ≤ max (2 ^ 38) b -/ (norm_num at * <;> grind)
  rw [abs_sub_le_iff] at *
  --> h : a - b ≤ 7 ∧ b - a ≤ 7  ⊢ lp a - lp b ≤ ind (2 ^ 38 - 7 ≤ a) ∧ lp b - lp a ≤ ind (2 ^ 38 - 7 ≤ a)
  unfold ind; split
  --> h✝ : 2 ^ 38 - 7 ≤ a  ⊢ lp a - lp b ≤ 1 ∧ lp b - lp a ≤ 1
  · exact h.imp (e _ _) (e _ _)
  --> h✝ : ¬2 ^ 38 - 7 ≤ a  ⊢ lp a - lp b ≤ 0 ∧ lp b - lp a ≤ 0
  rw [lp, lp, max_eq_left la, max_eq_left la]; /-> ⊢ log (2 ^ 38) - log (2 ^ 38) ≤ 0 ∧ log (2 ^ 38) - log (2 ^ 38) ≤ 0 -/ simp
lemma IsLog.le (h : IsLog c v r) (k : |c| ≤ 1) (p : 0 < r) : |v - c + log r + lp r⁻¹ - lp r| ≤ 1e-15 + 28 * (ind (r < 1/2^37) + ind (2^38-7 ≤ r)) := by
  have : 0 ≤ log (2^38) ∧ log (2^38) ≤ 27 := ⟨log_nonneg nn, by grw [log_pow, log_two_lt_d9]; /-> ⊢ ↑38 * 0.6931471808 ≤ 27 -/ norm_num⟩
  unfold lp
  --> ⊢ |v - c + log r + log (max (2 ^ 38) r⁻¹) - log (max (2 ^ 38) r)| ≤ …
  rcases h with ⟨h, a, b⟩ | ⟨rfl, h | h⟩
  --> h : |v - c + log r| ≤ 1e-15;  a : 1 / 2 ^ 38 ≤ r;  b : r ≤ 2 ^ 38
  · grw [max_eq_left b, max_eq_left (by field_simp; linarith), add_sub_cancel_right, h]; simp; /-> ⊢ 0 ≤ ind (r < (2 ^ 37)⁻¹) + ind (2 ^ 38 ≤ r + 7) -/ positivity
  --> h : r ≤ 1 / 2 ^ 38  ⊢ |0 - c + log r + log (max (2 ^ 38) r⁻¹) - log (max (2 ^ 38) r)| ≤ …
  · rw [max_eq_right (by field_simp; linarith), max_eq_left la, log_inv, ind, if_pos la]; /-> ⊢ |0 - c + log r + -log r - log (2 ^ 38)| ≤ 1e-15 + 28 * (1 + ind (2 ^ 38 - 7 ≤ r)) -/ grind
  --> h : 2 ^ 38 ≤ r  ⊢ |0 - c + log r + log (max (2 ^ 38) r⁻¹) - log (max (2 ^ 38) r)| ≤ …
  · rw [max_eq_right h, max_eq_left (by field_simp; linarith), ind, ind, if_neg la, if_pos la]; /-> ⊢ |0 - c + log r + log (2 ^ 38) - log r| ≤ 1e-15 + 28 * (0 + 1) -/ grind
lemma FF_ge {s c : Real} {L H : BM} (s1 : |s| = 1) (k : |c| ≤ 1) (l : ∀ x, IsLog c (L x) (nv x)) (h : H ≤ Q (S H - s • L)) :
    ∃ C, ∀ (n : Nat) x, Dom x → n * (s*c - 3e-15) - C + s * lp (nv x) ≤ s * FF n (vec x) := by
  have ⟨J, j⟩ := tail_le
  --> J : BM;  j : Q (tail + S J) ≤ J + (14 / 2 ^ 58) • 1
  have ⟨C, b⟩ := (H - (29:Real) • J).b.2
  --> C : ℝ;  b : ∀ (x : X), |(H - 29 • J) x| ≤ C
  rw [abs_eq sp] at s1
  --> s1 : s = 1 ∨ s = -1
  suffices ∀ (n : Nat) x, Dom x → (H - (29:Real) • J) x + n * (s*c - 3e-15) - C - log (2^38) + s * lp (nv x) ≤ s * FF n (vec x) from
    ⟨2*C + log (2^38), fun n x d => by linarith [this n x d, abs_le.1 (b x)]⟩
  intro n
  --> n : ℕ
  --> ⊢ ∀ (x : X), Dom x → (H - 29 • J) x + ↑n * (s * c - 3e-15) - C - log (2 ^ 38) + s * lp (nv x) ≤ s * FF n (vec x)
  induction' n with n ih <;> intro x d
  --> x : X;  d : Dom x
  --> ⊢ (H - 29 • J) x + ↑0 * (s * c - 3e-15) - C - log (2 ^ 38) + s * lp (nv x) ≤ s * FF 0 (vec x)
  · have e : ‖vec x‖ = max 1 (nv x) := eq_of_forall_ge_iff fun _ => by simp [pi_norm_le_iff_of_nonempty, Fin.forall_fin_succ, vec, nv]; /-> ⊢ 1 ≤ x✝ → |x.2.1| ≤ x✝ → |x.2.2| ≤ x✝ → |x.1| ≤ x✝ -/ grind
    have p : log (max 1 (nv x)) ≤ lp (nv x) := log_le_log ps (by bound)
    have q : lp (nv x) ≤ log (2^38 * max 1 (nv x)) := log_le_log ps (by (simp <;> grind))
    rw [log_mul ps ps] at q
    --> q : lp (nv x) ≤ log (2 ^ 38) + log (max 1 (nv x))
    simp only [FF, Ex_zero, one_mulVec, e, Nat.cast_zero]
    --> ⊢ (H - 29 • J) x + 0 * (s * c - 3e-15) - C - log (2 ^ 38) + s * lp (nv x) ≤ s * log (max 1 (nv x))
    rcases s1 with rfl | rfl <;> grind [abs_le.1 (b x)]
  --> ih : ∀ (x : X), Dom x → (H - 29 • J) x + ↑n * (s * c - 3e-15) - C - log (2 ^ 38) + s * lp (nv x) ≤ s * FF n (vec x)
  --> x : X;  d : Dom x
  --> ⊢ (H - 29 • J) x + ↑(n + 1) * (s * c - 3e-15) - C - log (2 ^ 38) + s * lp (nv x) ≤ s * FF (n + 1) (vec x)
  simp only [FF_succ (vec_ne x), ← integral_const_mul]
  --> ⊢ … ≤ ∫ (a : ℝ), ∫ (a_1 : ℝ), s * FF n ![vec x 0 * a_1 - vec x 1 - vec x 2, vec x 1 * a - vec x 0 - vec x 3, vec x 0, vec x 1] ∂U ∂U
  refine le_trans ?_ ((Q_le (F := fun w => s * FF n ![w.2.1, w.2.2, 1, w.1]) (f := S H - s • L - (29:Real) • (tail + S J) + (n * (s*c - 3e-15) - C - log (2^38) + s * (lp (nv x) + c) - 1e-15) • 1) ?_ d fun w e z m => ?_).trans (by simp [vec]))
  --> ⊢ … ≤ (Q (S H - s • L - 29 • (tail + S J) + (↑n * (s * c - 3e-15) - C - log (2 ^ 38) + s * (lp (nv x) + c) - 1e-15) • 1)) x
  · have := And.intro (h x d) (j x d); simp at this ⊢; /-> this : H x ≤ (Q (S H)) x - s * (Q L) x ∧ (Q tail) x + (Q (S J)) x ≤ J x + 14 / 2 ^ 58  ⊢ H x - 29 * J x + (↑n + 1) * (s * c - 3e-15) - C - 38 * log 2 + s * lp (nv x) ≤ (Q (S H)) x - s * (Q L) x - (29 * (Q tail) x + 29 * (Q (S J)) x) + (↑n * (s * c - 3e-15) - C - 38 * log 2 + s * (lp (nv x) + c) - 1e-15) -/ linarith
  --> ⊢ Continuous fun w => s * FF n ![w.2.1, w.2.2, 1, w.1]
  · exact .mul fp (continuous_parametric_integral_of_continuous (.log fp fun _ => norm_ne_zero_iff.2 (mulVec_ne _ sp)) isCompact_Icc)
  --> w : X;  e : w.1 = x.1;  z : w.2.1 ≠ 0;  m : |nv w - nv x| ≤ 7
  --> ⊢ (S H - s • L - 29 • (tail + S J) + (↑n * (s * c - 3e-15) - C - log (2 ^ 38) + s * (lp (nv x) + c) - 1e-15) • 1) w ≤ s * FF n ![w.2.1, w.2.2, 1, w.1]
  have i := ih (Sm w) sp
  --> i : (H - 29 • J) (Sm w) + ↑n * (s * c - 3e-15) - C - log (2 ^ 38) + s * lp (nv (Sm w)) ≤ s * FF n (vec (Sm w))
  rw [nv_Sm (by rwa [Dom, e])] at i
  --> i : (H - 29 • J) (Sm w) + ↑n * (s * c - 3e-15) - C - log (2 ^ 38) + s * lp (nv w)⁻¹ ≤ s * FF n (vec (Sm w))
  have a := abs_le.1 ((l w).le k (lt_max_of_lt_left ps))
  --> a : -(1e-15 + 28 * (ind (nv w < 1 / 2 ^ 37) + ind (2 ^ 38 - 7 ≤ nv w))) ≤ L w - c + log (nv w) + lp (nv w)⁻¹ - lp (nv w) ∧ L w - c + log (nv w) + lp (nv w)⁻¹ - lp (nv w) ≤ 1e-15 + 28 * (ind (nv w < 1 / 2 ^ 37) + ind (2 ^ 38 - 7 ≤ nv w))
  simp only [FF_Sm z, bm_ops, bm_smul, S_ap, tail, tiny, bm_apply, bm_one] at i ⊢
  --> i : H (Sm w) - 29 * J (Sm w) + ↑n * (s * c - 3e-15) - C - log (2 ^ 38) + s * lp (nv w)⁻¹ ≤ s * FF n (vec (Sm w))
  --> ⊢ H (Sm w) - s * L w - 29 * (ind (nv w < 1 / 2 ^ 37) + ind (2 ^ 38 - 7 ≤ nv w) + J (Sm w)) + … * 1 ≤ s * (log (nv w) + FF n (vec (Sm w)))
  rcases s1 with rfl | rfl <;> grind [abs_le.1 (lp_le m), @ind_nonneg (nv w < 1/2^37)]
lemma avg_log : ∃ C < ⊤, ∀ M : M4, IsUnit M → ∫⁻ y in Icc ![1,0,0,0] (![1,0,0,0]+1), oR (log (entryNorm M) - log 4 - log ‖M *ᵥ y‖) ≤ C := by
  refine ⟨∫⁻ s, oR (-log s), ?_, fun M u => ?_⟩
  --> ⊢ ∫⁻ (s : ℝ), oR (-log s) < ⊤
  · rw [← setLIntegral_eq_of_support_subset (s := Ioc (-1) 1) fun s h => ?_]
    --> ⊢ ∫⁻ (x : ℝ) in Ioc (-1) 1, oR (-log x) < ⊤
    · exact intervalIntegral.intervalIntegrable_log'.1.neg.lintegral_lt_top
    --> s : ℝ;  h : s ∈ Function.support fun s => oR (-log s)  ⊢ s ∈ Ioc (-1) 1
    have := @log_nonneg |s|; simp at *; /-> h : log s < 0;  this : 1 ≤ |s| → 0 ≤ log s  ⊢ -1 < s ∧ s ≤ 1 -/ grind
  --> M : M4;  u : IsUnit M  ⊢ … ≤ ∫⁻ (s : ℝ), oR (-log s)
  have ⟨i, j, h⟩ := entryNorm_le M
  --> i j : Fin 4;  h : entryNorm M ≤ 4 * |M i j|
  have p := entryNorm_pos u
  --> p : 0 < entryNorm M
  have z : M i j ≠ 0 := gr
  rw [cube_eq]
  --> ⊢ (∫⁻ (y : Fin (Nat.succ 0).succ.succ.succ → ℝ), … ∂Measure.pi fun i => volume.restrict (Icc (![1, 0, 0, 0] i) ((![1, 0, 0, 0] + 1) i))) ≤ ∫⁻ (s : ℝ), oR (-log s)
  refine (lintegral_le_of_lmarginal_le {j} (g := fun _ => ∫⁻ s, oR (-log s)) fp fp fun y => ?_).trans (by simp [Measure.pi_univ, -cons_add])
  --> y : Fin 4 → ℝ
  --> ⊢ (∫⋯∫⁻_{j}, fun y => … ∂…) y ≤ (∫⋯∫⁻_{j}, fun x => ∫⁻ (s : ℝ), oR (-log s) ∂fun i => volume.restrict (Icc (![1, 0, 0, 0] i) ((![1, 0, 0, 0] + 1) i))) y
  simp [-cons_add, lmarginal_singleton]
  --> ⊢ ∫⁻ (xᵢ : ℝ) in Icc (![1, 0, 0, 0] j) (![1, 0, 0, 0] j + 1), oR (log (entryNorm M) - log 4 - log ‖M *ᵥ Function.update y j xᵢ‖) ≤ ∫⁻ (s : ℝ), oR (-log s)
  rw [← lintegral_sub_right_eq_self (oR <| -log ·) (y j - (M *ᵥ y) i / M i j)]
  --> ⊢ … ≤ ∫⁻ (x : ℝ), oR (-log (x - (y j - (M *ᵥ y) i / M i j))) ∂volume
  refine (setLIntegral_le_lintegral ..).trans (lintegral_mono_ae ((volume.ae_ne (y j - (M *ᵥ y) i / M i j)).mono fun s n => ?_))
  --> s : ℝ;  n : s ≠ y j - (M *ᵥ y) i / M i j
  --> ⊢ oR (log (entryNorm M) - log 4 - log ‖M *ᵥ Function.update y j s‖) ≤ oR (-log (s - (y j - (M *ᵥ y) i / M i j)))
  replace n := sub_ne_zero.2 n
  --> n : s - (y j - (M *ᵥ y) i / M i j) ≠ 0
  have : |M i j * (s - (y j - (M *ᵥ y) i / M i j))| ≤ ‖M *ᵥ Function.update y j s‖ := le_trans (by
    --> ⊢ |M i j * (s - (y j - (M *ᵥ y) i / M i j))| ≤ ‖(M *ᵥ Function.update y j s) i‖
    simp only [Pi.update_eq_sub_add_single, mulVec_add, mulVec_sub]; apply le_of_eq; congr 1; simp; grind) (norm_le_pi_norm _ i)
  grw [h, ← this]; /-> ⊢ oR (log (4 * |M i j|) - log 4 - log |M i j * (s - (y j - (M *ᵥ y) i / M i j))|) ≤ … -/ simp [log_mul, z, n]
theorem rate_of {s c C : Real} (s1 : |s| = 1) (h : ∀ (n : Nat) x, Dom x → n * c - C + s * lp (nv x) ≤ s * FF n (vec x)) : Rate entryNorm s c := by
  obtain rfl | rfl := (abs_eq sp).1 s1
  --> s1 : |1| = 1;  h : ∀ (n : ℕ) (x : X), Dom x → ↑n * c - C + 1 * lp (nv x) ≤ 1 * FF n (vec x)
  --> ⊢ Rate entryNorm 1 c
  · refine ⟨C - lp (nv 0), fun n => le_trans la ((h n 0 (by simp [Dom])).trans ?_)⟩
    --> n : ℕ  ⊢ 1 * FF n (vec 0) ≤ 1 * Ex n fun M => log (entryNorm M)
    simp only [one_mul]
    --> ⊢ FF n (vec 0) ≤ Ex n fun M => log (entryNorm M)
    refine integral_mono (FF_int (vec_ne 0)) logE_cont.integrableOn_Icc fun u => log_le_log (by simp [mulVec_ne, vec_ne]) ?_
    --> u : Fin n × Fin 2 → ℝ  ⊢ ‖product u *ᵥ vec 0‖ ≤ entryNorm (product u)
    simp [pi_norm_le_iff_of_nonempty, vec, mulVec, dotProduct, Fin.sum_univ_succ, le_entryNorm]
  --> s1 : |(-1)| = 1;  h : ∀ (n : ℕ) (x : X), Dom x → ↑n * c - C + -1 * lp (nv x) ≤ -1 * FF n (vec x)
  --> ⊢ Rate entryNorm (-1) c
  have ⟨K, k, a⟩ := avg_log
  --> K : ENNReal;  k : K < ⊤
  --> a : ∀ (M : M4), IsUnit M → ∫⁻ (y : Fin (Nat.succ 0).succ.succ.succ → ℝ) in Icc ![1, 0, 0, 0] (![1, 0, 0, 0] + 1), oR (log (entryNorm M) - log 4 - log ‖M *ᵥ y‖) ≤ K
  refine ⟨C + log (2^38) + log 4 + 1 + K.toReal, fun n => ?_⟩
  --> n : ℕ  ⊢ ↑n * c - (C + log (2 ^ 38) + log 4 + 1 + K.toReal) ≤ -1 * Ex n fun M => log (entryNorm M)
  suffices oR (Ex n (fun M => log (entryNorm M)) + n*c - C - log (2^38) - log 4 - 1) ≤ K by rw [ENNReal.ofReal_le_iff_le_toReal k.ne] at this; /-> this : (Ex n fun M => log (entryNorm M)) + ↑n * c - C - log (2 ^ 38) - log 4 - 1 ≤ K.toReal -/ linarith
  have := lintegral_mono (μ := volume.restrict (Icc 0 1)) fun u => a _ (@product_unit n u)
  --> this : ∫⁻ (a : Fin n × Fin 2 → ℝ) in Icc 0 1, ∫⁻ (y : Fin (Nat.succ 0).succ.succ.succ → ℝ) in Icc ![1, 0, 0, 0] (![1, 0, 0, 0] + 1), oR (log (entryNorm (product a)) - log 4 - log ‖product a *ᵥ y‖) ≤ ∫⁻ (a : Fin n × Fin 2 → ℝ) in Icc 0 1, K
  rw [lintegral_lintegral_swap (Measurable.aemeasurable (.ennreal_ofReal (.sub ((logE_cont.measurable.comp measurable_fst).sub_const _) (.log (Continuous.measurable fp))))), lintegral_const, measure_univ, mul_one] at this
  --> this : ∫⁻ (y : Fin (Nat.succ 0).succ.succ.succ → ℝ) in …, ∫⁻ (x : Fin n × Fin 2 → ℝ) in Icc 0 1, oR (log (entryNorm (product x)) - log 4 - log ‖product x *ᵥ y‖) ≤ K
  refine le_trans (.trans (by simp [volume_Icc_pi, -cons_add]) (setLIntegral_mono' (f := fun _ => oR (Ex n (fun M => log (entryNorm M)) + n*c - C - log (2^38) - log 4 - 1)) sp fun y m => ?_)) this
  --> y : Fin (Nat.succ 0).succ.succ.succ → ℝ;  m : y ∈ Icc ![1, 0, 0, 0] (![1, 0, 0, 0] + 1)
  --> ⊢ … ≤ ∫⁻ (x : Fin n × Fin 2 → ℝ) in Icc 0 1, oR (log (entryNorm (product x)) - log 4 - log ‖product x *ᵥ y‖)
  simp [Pi.le_def, -cons_add, Fin.forall_fin_succ] at m
  --> m : (1 ≤ y 0 ∧ 0 ≤ y 1 ∧ 0 ≤ y 2 ∧ 0 ≤ y 3) ∧ y 0 ≤ 1 + 1 ∧ y 1 ≤ 1 ∧ y 2 ≤ 1 ∧ y 3 ≤ 1
  have p : 0 < y 0 := gr
  have e i : |y i / y 0| ≤ 1 := by rw [abs_le]; field_simp; /-> ⊢ -y 0 ≤ y i ∧ y i ≤ y 0 -/ fin_cases i <;> simp <;> grind
  have z : y ≠ 0 := by rintro rfl; /-> m : (1 ≤ 0 0 ∧ 0 ≤ 0 1 ∧ 0 ≤ 0 2 ∧ 0 ≤ 0 3) ∧ 0 0 ≤ 1 + 1 ∧ 0 1 ≤ 1 ∧ 0 2 ≤ 1 ∧ 0 3 ≤ 1;  p : 0 < 0 0;  e : ∀ (i : Fin (Nat.succ 0).succ.succ.succ), |0 i / 0 0| ≤ 1  ⊢ False -/ simp at p
  have f := h n (y 1 / y 0, y 2 / y 0, y 3 / y 0) (e 1)
  --> f : ↑n * c - C + -1 * lp (nv (y 1 / y 0, y 2 / y 0, y 3 / y 0)) ≤ -1 * FF n (vec (y 1 / y 0, y 2 / y 0, y 3 / y 0))
  rw [lp, max_eq_left (by exact (max_le (e 2) (e 3)).trans nn), show vec _ = (y 0)⁻¹ • y by ext i; fin_cases i <;> simp [vec] <;> field_simp, FF_smul z ps, log_abs, log_inv, FF, Ex] at f
  --> f : ↑n * c - C + -1 * log (2 ^ 38) ≤ -1 * (-log (y 0) + ∫ (u : Fin n × Fin 2 → ℝ) in Icc 0 1, log ‖product u *ᵥ y‖)
  have i := (@logE_cont n).integrableOn_Icc (μ := volume) (a := 0) (b := 1)
  --> i : IntegrableOn (fun u => log (entryNorm (product u))) (Icc 0 1) volume
  have j : IntegrableOn (fun u => log (entryNorm (product u)) - log 4) _ := Integrable.sub i (integrable_const (log 4))
  --> j : IntegrableOn (fun u => log (entryNorm (product u)) - log 4) (Icc 0 1) volume
  refine ENNReal.ofReal_le_of_le_toReal (le_trans ?_ ((integral_eq_lintegral_pos_part_sub_lintegral_neg_part (j.sub (FF_int z))).trans_le sp))
  --> ⊢ … - 1 ≤ ∫ (a : Fin n × Fin 2 → ℝ) in Icc 0 1, ((fun u => log (entryNorm (product u)) - log 4) - fun u => log ‖product u *ᵥ y‖) a
  rw [integral_sub' j (FF_int z), integral_sub i sp, integral_const, probReal_univ, one_smul, Ex]
  --> ⊢ (∫ (u : Fin n × Fin 2 → ℝ) in Icc 0 1, log (entryNorm (product u))) + ↑n * c - C - log (2 ^ 38) - log 4 - 1 ≤ (∫ (a : Fin n × Fin 2 → ℝ) in Icc 0 1, log (entryNorm (product a))) - log 4 - ∫ (a : Fin n × Fin 2 → ℝ) in Icc 0 1, log ‖product a *ᵥ y‖
  linarith [log_le_sub_one_of_pos p, m.2.1]

end RP
end
end

section -- R.Tree



open Finset Numerics MeasureTheory
noncomputable section
namespace RP
open Re
variable {q : Nat → Real} {x y z : Real} {p : X} {c T : Nat}
def Lf (T c : Nat) (q) := (c < rpar 0 ∧ tn c 9 = T ∧ 3 < tn c 10) ∧ Box 4 (tn c) q
def Q4 (a b c d : Real) : Nat → Real | 0 => a | 1 => b | 2 => c | _ => d
@[fun_prop] lemma Q4_meas : Measurable fun x : _ × X => Q4 x.1 x.2.1 x.2.2.1 x.2.2.2 := measurable_pi_iff.2 fun i => by rcases i with _|_|_|_ <;> simp only [Q4] <;> fun_prop
@[fun_prop] lemma Box_meas : Measurable (Box n b) := .forall fp
lemma box4 : Box 4 b q ↔ ∀ d, d = 0 ∨ d = 1 ∨ d = 2 ∨ d = 3 → vl (b (2*d)) ≤ q d ∧ q d < vl (b (2*d+1)) := forall_congr' fun _ => imp_congr_left om
def tf (T q) := Σ' c < rpar 0, ind (Lf T c q) * P3 (PC c) (q 0) (q 1) (q 2)
lemma live_spec (h : live c ≠ 0) (d) (l : d < 4) : OFF-SUP ≤ tn c (2*d) ∧ tn c (2*d+1) ≤ OFF+SUP := by
  rw [live, prod_ne_zero_iff] at h; have := h d gr; /-> h : ∀ a ∈ range 4, (if 270215977642229760 ≤ tn c (2 * a) ∧ tn c (2 * a + 1) ≤ 306244774661193728 then 1 else 0) ≠ 0;  this : (if 270215977642229760 ≤ tn c (2 * d) ∧ tn c (2 * d + 1) ≤ 306244774661193728 then 1 else 0) ≠ 0 -/ grind
lemma live_box (h : live c ≠ 0) (b : Box 4 (tn c) q) (d) (l : d < 4) : |q d| ≤ 2^38 := by
  have ⟨u, v⟩ := live_spec h d l
  --> u : 288230376151711744 - 18014398509481984 ≤ tn c (2 * d)
  --> v : tn c (2 * d + 1) ≤ 288230376151711744 + 18014398509481984
  have := b d l
  --> this : vl (tn c (2 * d)) ≤ q d ∧ q d < vl (tn c (2 * d + 1))
  rw [← vl_le] at u v; /-> u : vl (288230376151711744 - 18014398509481984) ≤ vl (tn c (2 * d));  v : vl (tn c (2 * d + 1)) ≤ vl (288230376151711744 + 18014398509481984) -/ exact abs_le.2 ⟨le_trans (by norm_num [vl]) (u.trans this.1), (this.2.le.trans v).trans (by norm_num [vl])⟩
lemma P3_dead (h : live c = 0) : P3 (PC c) x y z = 0 := by simp [P3, S3, PC_zero (.inr h)]
lemma tf_bm (T) : Bm (tf T) := .sum _ fun c => ⟨by unfold Lf P3 S3; fun_prop, by
  --> ⊢ ∃ C, ∀ (x : ℕ → ℝ), |(fun x => ind (Lf T c x) * P3 (PC c) (x 0) (x 1) (x 2)) x| ≤ C
  have ⟨C, h⟩ := (isCompact_closedBall (0:X) (2^38)).exists_bound_of_continuousOn (f := fun w => P3 (PC c) w.1 w.2.1 w.2.2) (by unfold P3 S3; /-> ⊢ ContinuousOn (fun w => ∑ i ∈ range 11, ∑ j ∈ range (11 - i), ∑ l ∈ range (11 - i - j), (fun i j l => PC c i j l * (w.1 ^ i * w.2.1 ^ j * w.2.2 ^ l)) i j l) (Metric.closedBall 0 (2 ^ 38)) -/ fun_prop)
  --> C : ℝ;  h : ∀ x ∈ Metric.closedBall 0 (2 ^ 38), ‖P3 (PC c) x.1 x.2.1 x.2.2‖ ≤ C
  refine ⟨max C 0, fun q => ?_⟩
  --> q : ℕ → ℝ  ⊢ |(fun x => ind (Lf T c x) * P3 (PC c) (x 0) (x 1) (x 2)) q| ≤ max C 0
  by_cases a : live c = 0; /-> a : live c = 0 -/ simp [P3_dead a]
  --> a : ¬live c = 0
  by_cases b : Lf T c q <;> simp [b]
  --> b : Lf T c q  ⊢ |P3 (PC c) (q 0) (q 1) (q 2)| ≤ C ∨ P3 (PC c) (q 0) (q 1) (q 2) = 0
  exact .inl (h (_, _, _) (by simp [live_box a b.2]))⟩
lemma tf_zero (d) (l : d < 4) (h : 2^38 < |q d|) : tf T q = 0 := sum_eq_zero fun c _ => by
  --> ⊢ ind (Lf T c q) * P3 (PC c) (q 0) (q 1) (q 2) = 0
  by_cases a : live c = 0; simp [P3_dead a]
  --> a : ¬live c = 0
  simp [show ¬Lf T c q from fun b => h.not_ge (live_box a b.2 d l)]
def pol (x y z : Real) := Q4 z x (y/x) (rcp x)
def TF (T : Nat) := mk (fun p => if T%5 = 1 then if |p.2.2| ≤ |p.2.1| then tf T (pol p.2.1 p.2.2 p.1) else tf (T+1) (pol p.2.2 p.2.1 p.1) else tf T (Q4 p.1 p.2.1 p.2.2 p.1)) (by
  --> ⊢ Bm fun p => if T % 5 = 1 then if |p.2.2| ≤ |p.2.1| then tf T (pol p.2.1 p.2.2 p.1) else tf (T + 1) (pol p.2.2 p.2.1 p.1) else tf T (Q4 p.1 p.2.1 p.2.2 p.1)
  unfold pol rcp; /-> ⊢ Bm fun p => if T % 5 = 1 then if |p.2.2| ≤ |p.2.1| then tf T (Q4 p.1 p.2.1 (p.2.2 / p.2.1) (max (vl 0) (min p.2.1⁻¹ (2 ^ 42 - 1 / 2 ^ 17)))) else tf (T + 1) (Q4 p.1 p.2.2 (p.2.1 / p.2.2) (max (vl 0) (min p.2.2⁻¹ (2 ^ 42 - 1 / 2 ^ 17)))) else tf T (Q4 p.1 p.2.1 p.2.2 p.1) -/ bm <;> exact (tf_bm _).comp fp)
lemma TF_zero (h : 2^38 < nv p) : TF T p = 0 := by
  rw [TF, bm_apply]; unfold nv at h; split_ifs
  --> h : 2 ^ 38 < max |p.2.1| |p.2.2|;  h✝¹ : T % 5 = 1;  h✝ : |p.2.2| ≤ |p.2.1|
  --> ⊢ tf T (pol p.2.1 p.2.2 p.1) = 0
  iterate 2 exact tf_zero 1 om (by simp only [pol, Q4]; grind)
  --> h : 2 ^ 38 < max |p.2.1| |p.2.2|;  h✝ : ¬T % 5 = 1  ⊢ tf T (Q4 p.1 p.2.1 p.2.2 p.1) = 0
  rcases lt_max_iff.1 h with h | h; /-> h : 2 ^ 38 < |p.2.1| -/ exacts [tf_zero 1 om h, tf_zero 2 om h]
lemma rcp_eq (x) : rcp x = x⁻¹ ∨ 2^38 < |rcp x| ∧ 2^38 < |x⁻¹| := by
  unfold rcp vl; generalize x⁻¹ = y; norm_num only; /-> y : ℝ  ⊢ max (-4398046511104) (min y (576460752303423487 / 131072)) = y ∨ 274877906944 < |max (-4398046511104) (min y (576460752303423487 / 131072))| ∧ 274877906944 < |y| -/ grind
lemma TF_small (e : T%5 = 1) (h : 2^38 < (nv p)⁻¹) : TF T p = 0 := by
  have e T x y (h : 2^38 < |x|⁻¹) : tf T (pol x y p.1) = 0 := tf_zero 3 om ((rcp_eq x).elim (fun e => by simpa [pol, Q4, e]) (·.1))
  rw [TF, bm_apply, if_pos ‹_›]; split <;> apply e
  --> h✝ : |p.2.2| ≤ |p.2.1|  ⊢ 2 ^ 38 < |p.2.1|⁻¹
  · rwa [nv, max_eq_left la] at h
  --> h✝ : ¬|p.2.2| ≤ |p.2.1|  ⊢ 2 ^ 38 < |p.2.2|⁻¹
  · rwa [nv, max_eq_right la] at h
def qs (x y z : Real) := Q4 (y/x) (rcp x) z x
lemma tf_qs (h : x ≠ 0) : tf T (pol (1/x) (z/x) (y/x)) = tf T (qs x y z) := by
  rw [pol, div_div_div_cancel_right₀ h, div_one, one_div, qs]
  --> ⊢ tf T (Q4 (y / x) x⁻¹ z (rcp x⁻¹)) = tf T (Q4 (y / x) (rcp x) z x)
  have b := rcp_eq x⁻¹; rw [inv_inv] at b
  --> b : rcp x⁻¹ = x ∨ 2 ^ 38 < |rcp x⁻¹| ∧ 2 ^ 38 < |x|
  rcases rcp_eq x with a | a; rcases b with b | b
  --> a : rcp x = x⁻¹;  b : rcp x⁻¹ = x
  · rw [a, b]
  --> a : rcp x = x⁻¹;  b : 2 ^ 38 < |rcp x⁻¹| ∧ 2 ^ 38 < |x|
  · rw [tf_zero 3 om b.1, tf_zero 3 om b.2]
  --> a : 2 ^ 38 < |rcp x| ∧ 2 ^ 38 < |x⁻¹|
  · rw [tf_zero 1 om a.2, tf_zero 1 om a.1]
def rawL (x y z : Real) := Σ' c < rpar 0, ind (Lf 11 c (qs x y z)) * Σ' a < nn1, LG c a * x⁻¹^a
lemma exists_Lg : ∃ L : BM, (∀ p, IsLog rbound (L p) (nv p)) ∧ ∀ p, Gen p → ∀ v, (if |p.2.2| ≤ |p.2.1| then rawL p.2.1 p.2.2 p.1 else rawL p.2.2 p.2.1 p.1) = v → IsLog rbound v (nv p)⁻¹ → L (Sm p) = v := by
  let r (p : X) := if |p.2.2| ≤ |p.2.1| then rawL p.2.1 p.2.2 p.1 else rawL p.2.2 p.2.1 p.1
  let L p := open Classical in if IsLog rbound (r (Sm p)) (nv p) then r (Sm p) else if 1/2^38 ≤ nv p ∧ nv p ≤ 2^38 then rbound - Real.log (nv p) else 0
  have h p : IsLog rbound (L p) (nv p) := by
    unfold L; split_ifs with a b
    --> a : IsLog rbound (r (Sm p)) (nv p)  ⊢ IsLog rbound (r (Sm p)) (nv p)
    exacts [a, .inl ⟨nn, b⟩, .inr ⟨rfl, by clear a; /-> b : ¬(1 / 2 ^ 38 ≤ nv p ∧ nv p ≤ 2 ^ 38)  ⊢ nv p ≤ 1 / 2 ^ 38 ∨ 2 ^ 38 ≤ nv p -/ grind⟩]
  refine ⟨mk L ⟨by unfold L r IsLog rawL Lf qs rcp; fun_prop, |rbound| + 1 + |Real.log (2^38)|, fun p => ?_⟩, h, fun p g v e i => ?_⟩
  --> p : X  ⊢ |L p| ≤ |rbound| + 1 + |Real.log (2 ^ 38)|
  · rcases h p with ⟨a, b, c⟩ | ⟨a, _⟩
    --> a : |L p - rbound + Real.log (nv p)| ≤ 1e-15;  b : 1 / 2 ^ 38 ≤ nv p;  c : nv p ≤ 2 ^ 38
    · have := And.intro (Real.log_le_log ps b) (Real.log_le_log la c)
      --> this : Real.log (1 / 2 ^ 38) ≤ Real.log (nv p) ∧ Real.log (nv p) ≤ Real.log (2 ^ 38)
      rw [one_div, Real.log_inv] at this; have a := a.trans (nn : _ ≤ (1:Real)); clear * - this a; /-> this : -Real.log (2 ^ 38) ≤ Real.log (nv p) ∧ Real.log (nv p) ≤ Real.log (2 ^ 38);  a : |L p - rbound + Real.log (nv p)| ≤ 1 -/ grind
    --> a : L p = 0;  right✝ : nv p ≤ 1 / 2 ^ 38 ∨ 2 ^ 38 ≤ nv p
    · rw [a, abs_zero]; /-> ⊢ 0 ≤ |rbound| + 1 + |Real.log (2 ^ 38)| -/ positivity
  --> p : X;  g : Gen p;  v : ℝ
  --> e : (if |p.2.2| ≤ |p.2.1| then rawL p.2.1 p.2.2 p.1 else rawL p.2.2 p.2.1 p.1) = v
  --> i : IsLog rbound v (nv p)⁻¹  ⊢ (mk L ⋯) (Sm p) = v
  subst e; rw [bm_apply]; unfold L; rw [Sm_Sm g, nv_Sm g.1.le]; /-> i : IsLog rbound (if |p.2.2| ≤ |p.2.1| then rawL p.2.1 p.2.2 p.1 else rawL p.2.2 p.2.1 p.1) (nv p)⁻¹  ⊢ (if IsLog rbound (r p) (nv p)⁻¹ then r p else if 1 / 2 ^ 38 ≤ (nv p)⁻¹ ∧ (nv p)⁻¹ ≤ 2 ^ 38 then rbound - Real.log (nv p)⁻¹ else 0) = if |p.2.2| ≤ |p.2.1| then rawL p.2.1 p.2.2 p.1 else rawL p.2.2 p.2.1 p.1 -/ exact if_pos i
def Lg := exists_Lg.choose
lemma lam_log (h : |x - 1| ≤ 1/32) : |(Σ' a < nn1, (sv (lam a 0 % 2^63) * 2^40 + sv (lam a 1 % 2^63)) / 2^80 * x^a) + Real.log x| ≤ 9e-16 := by
  obtain ⟨s, rfl⟩ : ∃ s, x = 1 - s/32 := ⟨32*(1-x), by ring⟩
  --> ⊢ |∑ a ∈ range 11, … * (1 - s / 32) ^ a + Real.log (1 - s / 32)| ≤ 9e-16
  have h : |s| ≤ 1 := gr
  have l : |s/32| ≤ 1/32 := gr
  have a := Real.abs_log_sub_add_sum_range_le (l.trans_lt nn) 12
  --> a : |∑ i ∈ range 12, (s / 32) ^ (i + 1) / (↑i + 1) + Real.log (1 - s / 32)| ≤ |s / 32| ^ (12 + 1) / (1 - |s / 32|)
  grw [l, l] at a; swap; /-> ⊢ 0 ≤ 1 - |s / 32| -/ linarith
  --> a : |∑ i ∈ range 12, (s / 32) ^ (i + 1) / (↑i + 1) + Real.log (1 - s / 32)| ≤ (1 / 32) ^ (12 + 1) / (1 - 1 / 32)
  have b (n : Nat) := abs_le.1 (abs_pow s n ▸ pow_le_one₀ ps h)
  --> b : ∀ (n : ℕ), -1 ≤ s ^ n ∧ s ^ n ≤ 1
  norm_num -dsimp [sum_range_succ, lam, sv, abs_le] at a ⊢
  constructor <;> linarith [b 1, b 2, b 3, b 4, b 5, b 6, b 7, b 8, b 9, b 10, b 11, b 12]
variable [R : Fact rpFacts]
lemma Lf_unique (a : Lf T c q) (b : Lf T d q) : c = d := by
  let r u c := tn u 10 < 4 ∧ c = tn u 12 + if q (tn u 10) < vl (tn u 11) then 0 else 1
  have k c (l : c < rpar 0) (b : Box 4 (tn c) q) : Relation.ReflTransGen r (tn c 9) c := by
    induction' c using Nat.strong_induction_on with c ih
    --> ih : ∀ m < c, m < rpar 0 → Box 4 (tn m) q → Relation.ReflTransGen r (tn m 9) m
    rcases (R.1.1 c l).1 with h | h
    --> h : c = tn c 9
    · rw [← h]
    --> h : tkid c (tn c 8) = 1
    simp only [tkid, ite_eq_left_iff, zero_ne_one, imp_false, not_not, sum_eq_zero_iff, mem_range] at h
    --> h : tn c 8 < c ∧ tn (tn c 8) 9 = tn c 9 ∧ tn (tn c 8) 10 < 4 ∧ (c = tn (tn c 8) 12 ∧ tn c (2 * tn (tn c 8) 10 + 1) ≤ tn (tn c 8) 11 ∨ c = tn (tn c 8) 12 + 1 ∧ tn (tn c 8) 11 ≤ tn c (2 * tn (tn c 8) 10)) ∧ ∀ i < 4, tn (tn c 8) (2 * i) - tn c (2 * i) + (tn c (2 * i + 1) - tn (tn c 8) (2 * i + 1)) = 0
    obtain ⟨u, e, d, s, h⟩ := h
    --> b✝ : Lf T d✝ q;  u : tn c 8 < c;  e : tn (tn c 8) 9 = tn c 9;  d : tn (tn c 8) 10 < 4
    --> s : c = tn (tn c 8) 12 ∧ tn c (2 * tn (tn c 8) 10 + 1) ≤ tn (tn c 8) 11 ∨ c = tn (tn c 8) 12 + 1 ∧ tn (tn c 8) 11 ≤ tn c (2 * tn (tn c 8) 10)
    --> h : ∀ i < 4, tn (tn c 8) (2 * i) - tn c (2 * i) + (tn c (2 * i + 1) - tn (tn c 8) (2 * i + 1)) = 0
    refine (e ▸ ih _ u om fun d l => ?_).tail ⟨d, ?_⟩
    --> b✝ : Lf T d✝¹ q;  d : ℕ;  l : d < 4
    --> ⊢ vl (tn (tn c 8) (2 * d)) ≤ q d ∧ q d < vl (tn (tn c 8) (2 * d + 1))
    · have := h d l; /-> this : tn (tn c 8) (2 * d) - tn c (2 * d) + (tn c (2 * d + 1) - tn (tn c 8) (2 * d + 1)) = 0 -/ exact ⟨(vl_le.2 om).trans (b d l).1, (b d l).2.trans_le (vl_le.2 om)⟩
    --> ⊢ c = tn (tn c 8) 12 + if q (tn (tn c 8) 10) < vl (tn (tn c 8) 11) then 0 else 1
    have := b _ d; simp only [← vl_le] at s; clear * - this s; /-> this : vl (tn c (2 * tn (tn c 8) 10)) ≤ q (tn (tn c 8) 10) ∧ q (tn (tn c 8) 10) < vl (tn c (2 * tn (tn c 8) 10 + 1));  s : c = tn (tn c 8) 12 ∧ vl (tn c (2 * tn (tn c 8) 10 + 1)) ≤ vl (tn (tn c 8) 11) ∨ c = tn (tn c 8) 12 + 1 ∧ vl (tn (tn c 8) 11) ≤ vl (tn c (2 * tn (tn c 8) 10)) -/ grind
  have := (a.1.2.1 ▸ k c a.1.1 a.2).total_of_right_unique (by exact fun _ _ _ a b => a.2.trans b.2.symm) (b.1.2.1 ▸ k d b.1.1 b.2)
  --> this : Relation.ReflTransGen r c d ∨ Relation.ReflTransGen r d c
  have a := a.1; have b := b.1
  --> a : c < rpar 0 ∧ tn c 9 = T ∧ 3 < tn c 10;  b : d < rpar 0 ∧ tn d 9 = T ∧ 3 < tn d 10
  rcases this with h | h <;> rcases h.cases_head with h | ⟨_, ⟨h, -⟩, -⟩ <;> omega
lemma Lf.sum (h : Lf T c q) (F : Nat → Real) : (Σ' c < rpar 0, ind (Lf T c q) * F c) = F c := by
  rw [sum_eq_single_of_mem c (mem_range.2 h.1.1) fun d _ n => by simp [mt (Lf_unique · h) n]]; /-> ⊢ ind (Lf T c q) * F c = F c -/ simp [h]
lemma TF_ten : TF 10 = 0 := by
  ext p; rw [TF, bm_apply, if_neg om, tf, bm_one.2]
  --> p : X
  --> ⊢ ∑ c ∈ range (rpar 0), ind (Lf 10 c (Q4 p.1 p.2.1 p.2.2 p.1)) * P3 (PC c) (Q4 p.1 p.2.1 p.2.2 p.1 0) (Q4 p.1 p.2.1 p.2.2 p.1 1) (Q4 p.1 p.2.1 p.2.2 p.1 2) = 0
  refine sum_eq_zero fun c m => ?_
  --> c : ℕ;  m : c ∈ range (rpar 0)
  rcases (R.1.1 c gr).2 with h | h <;> simp [Lf, h, P3_dead]
lemma Lf.log (h : Lf 11 c (qs x y z)) (i : Irrational x) : IsLog rbound (Σ' a < nn1, LG c a * x⁻¹^a) |x|⁻¹ := by
  have ⟨l, e, d⟩ := h.1
  --> l : c < rpar 0;  e : tn c 9 = 11;  d : 3 < tn c 10
  have a := h.2 1 om; have b := h.2 3 om
  --> a : vl (tn c (2 * 1)) ≤ qs x y z 1 ∧ qs x y z 1 < vl (tn c (2 * 1 + 1))
  --> b : vl (tn c (2 * 3)) ≤ qs x y z 3 ∧ qs x y z 3 < vl (tn c (2 * 3 + 1))
  simp only [qs, Q4, Nat.reduceMul, Nat.reduceAdd] at a b
  --> a : vl (tn c 2) ≤ rcp x ∧ rcp x < vl (tn c 3);  b : vl (tn c 6) ≤ x ∧ x < vl (tn c 7)
  have r := rcp_eq x
  --> r : rcp x = x⁻¹ ∨ 2 ^ 38 < |rcp x| ∧ 2 ^ 38 < |x⁻¹|
  have n := i.ne_zero
  --> n : x ≠ 0
  rcases ((R.1.2.2.1 c l).resolve_left om).resolve_left om with f | f
  --> f : 288230376151646208 ≤ min (tn c 2) (tn c 6) ∧ max (tn c 3) (tn c 7) ≤ 288230376151777280
  · have : |x| ≤ 1 ∧ |x⁻¹| ≤ 1 := by clear * - a b f r; generalize x⁻¹ = y at *; unfold vl at *; rc at f; /-> a : (↑(tn c 2) - 288230376151711744) / 65536 ≤ rcp x ∧ rcp x < (↑(tn c 3) - 288230376151711744) / 65536;  b : (↑(tn c 6) - 288230376151711744) / 65536 ≤ x ∧ x < (↑(tn c 7) - 288230376151711744) / 65536;  r : rcp x = y ∨ 2 ^ 38 < |rcp x| ∧ 2 ^ 38 < |y|;  f : 288230376151646208 ≤ min ↑(tn c 2) ↑(tn c 6) ∧ max ↑(tn c 3) ↑(tn c 7) ≤ 288230376151777280  ⊢ |x| ≤ 1 ∧ |y| ≤ 1 -/ grind
    rw [abs_inv, inv_le_one₀ ps] at this
    --> this : |x| ≤ 1 ∧ 1 ≤ |x|
    have := i.ne_one; have := i.neg.ne_one; /-> this✝ : x ≠ 1;  this : -x ≠ 1 -/ grind
  --> f : if live c = 0 then min (tn c 3) (tn c 7) ≤ 270215977642229760 ∨ 306244774661193728 ≤ max (tn c 2) (tn c 6) else |ell (tn c 14) - rbound - Real.log |kappa (tn c 14)|| ≤ 1e-22 ∧ (|kappa (tn c 14) * tval c 2 - 1| ≤ 1 / 32 ∧ |kappa (tn c 14) * tval c 3 - 1| ≤ 1 / 32 ∨ 0 < tval c 6 * tval c 7 ∧ |kappa (tn c 14) / tval c 6 - 1| ≤ 1 / 32 ∧ |kappa (tn c 14) / tval c 7 - 1| ≤ 1 / 32)
  split at f
  --> h✝ : live c = 0
  --> f : min (tn c 3) (tn c 7) ≤ 270215977642229760 ∨ 306244774661193728 ≤ max (tn c 2) (tn c 6)
  · refine .inr ⟨by simp [LG, ‹live c = 0›], ?_⟩
    --> ⊢ |x|⁻¹ ≤ 1 / 2 ^ 38 ∨ 2 ^ 38 ≤ |x|⁻¹
    rw [one_div, inv_le_inv₀ ps ps, ← abs_inv]; clear * - a b f r; generalize x⁻¹ = y at *; unfold vl at *; rc at f; /-> a : (↑(tn c 2) - 288230376151711744) / 65536 ≤ rcp x ∧ rcp x < (↑(tn c 3) - 288230376151711744) / 65536;  b : (↑(tn c 6) - 288230376151711744) / 65536 ≤ x ∧ x < (↑(tn c 7) - 288230376151711744) / 65536;  r : rcp x = y ∨ 2 ^ 38 < |rcp x| ∧ 2 ^ 38 < |y|;  f : min ↑(tn c 3) ↑(tn c 7) ≤ 270215977642229760 ∨ 306244774661193728 ≤ max ↑(tn c 2) ↑(tn c 6)  ⊢ 2 ^ 38 ≤ |x| ∨ 2 ^ 38 ≤ |y| -/ grind
  --> h✝ : ¬live c = 0
  --> f : |ell (tn c 14) - rbound - Real.log |kappa (tn c 14)|| ≤ 1e-22 ∧ (|kappa (tn c 14) * tval c 2 - 1| ≤ 1 / 32 ∧ |kappa (tn c 14) * tval c 3 - 1| ≤ 1 / 32 ∨ 0 < tval c 6 * tval c 7 ∧ |kappa (tn c 14) / tval c 6 - 1| ≤ 1 / 32 ∧ |kappa (tn c 14) / tval c 7 - 1| ≤ 1 / 32)
  rename_i v
  --> v : ¬live c = 0
  have u : |rcp x| ≤ _ := live_box v h.2 1 om
  --> u : |rcp x| ≤ 2 ^ 38
  rw [r.resolve_right (u.not_gt ·.1)] at a u
  --> a : vl (tn c 2) ≤ x⁻¹ ∧ x⁻¹ < vl (tn c 3);  u : |x⁻¹| ≤ 2 ^ 38
  refine .inl ⟨?_, by rw [one_div]; gcongr; exact live_box v h.2 3 om, by rwa [← abs_inv]⟩
  --> ⊢ |∑ a ∈ range 11, LG c a * x⁻¹ ^ a - rbound + Real.log |x|⁻¹| ≤ 1e-15
  simp only [show ∀ f, tval c f = vl (tn c f) from fun _ => rfl] at f
  --> f : … ∧ (|kappa (tn c 14) * vl (tn c 2) - 1| ≤ 1 / 32 ∧ |kappa (tn c 14) * vl (tn c 3) - 1| ≤ 1 / 32 ∨ 0 < vl (tn c 6) * vl (tn c 7) ∧ |kappa (tn c 14) / vl (tn c 6) - 1| ≤ 1 / 32 ∧ |kappa (tn c 14) / vl (tn c 7) - 1| ≤ 1 / 32)
  have k : |kappa (tn c 14) * x⁻¹ - 1| ≤ 1/32 := by
    have m {k a b x : Real} (u : a ≤ x) (v : x ≤ b) (p : |k*a-1| ≤ 1/32) (q : |k*b-1| ≤ 1/32) : |k*x-1| ≤ 1/32 := by
      clear * - u v p q; rw [abs_le] at *; /-> p : -(1 / 32) ≤ k * a - 1 ∧ k * a - 1 ≤ 1 / 32;  q : -(1 / 32) ≤ k * b - 1 ∧ k * b - 1 ≤ 1 / 32  ⊢ -(1 / 32) ≤ k * x - 1 ∧ k * x - 1 ≤ 1 / 32 -/ rcases le_total k 0 with h | h <;> constructor <;> nlinarith
    rcases f.2 with f | ⟨s, f⟩
    --> f : |kappa (tn c 14) * vl (tn c 2) - 1| ≤ 1 / 32 ∧ |kappa (tn c 14) * vl (tn c 3) - 1| ≤ 1 / 32
    · exact m a.1 a.2.le f.1 f.2
    --> s : 0 < vl (tn c 6) * vl (tn c 7)
    --> f : |kappa (tn c 14) / vl (tn c 6) - 1| ≤ 1 / 32 ∧ |kappa (tn c 14) / vl (tn c 7) - 1| ≤ 1 / 32
    refine m ?_ ?_ f.2 f.1 <;> rcases mul_pos_iff.1 s with s | s <;> first | exact inv_anti₀ la la | exact (inv_le_inv_of_neg la la).2 la
  have := (abs_add_le ..).trans (add_le_add (lam_log k) f.1)
  --> this : |∑ a ∈ range 11, (↑(sv (lam a 0 % 2 ^ 63)) * 2 ^ 40 + ↑(sv (lam a 1 % 2 ^ 63))) / 2 ^ 80 * (kappa (tn c 14) * x⁻¹) ^ a + Real.log (kappa (tn c 14) * x⁻¹) + (ell (tn c 14) - rbound - Real.log |kappa (tn c 14)|)| ≤ 9e-16 + 1e-22
  rw [Real.log_mul (by intro h; norm_num [h] at k) ps] at this
  --> this : |… + (Real.log (kappa (tn c 14)) + Real.log x⁻¹) + …| ≤ 9e-16 + 1e-22
  refine le_trans (congrArg abs ?_).le (this.trans nn)
  --> ⊢ … = ∑ a ∈ range 11, (↑(sv (lam a 0 % 2 ^ 63)) * 2 ^ 40 + ↑(sv (lam a 1 % 2 ^ 63))) / 2 ^ 80 * (kappa (tn c 14) * x⁻¹) ^ a + (Real.log (kappa (tn c 14)) + Real.log x⁻¹) + (ell (tn c 14) - rbound - Real.log |kappa (tn c 14)|)
  rw [sum_congr rfl fun a m => by rw [LG, if_pos v, Re.LT, dm_div (mem_range.1 m), dm_mod (mem_range.1 m)]]
  --> ⊢ ∑ a ∈ range 11, ((↑(sv (lam a 0 % 9223372036854775808)) * 1099511627776 + ↑(sv (lam a 1 % 9223372036854775808))) * (↑(sv (rlog (tn c 14) 0 % 9223372036854775808)) * (2 ^ (rlog (tn c 14) 1 % 128) * 2⁻¹ ^ 64)) ^ a + if a = 0 then ↑(sv (rlog (tn c 14) 2 % 9223372036854775808)) * 1073741824 + ↑(sv (rlog (tn c 14) 3 % 9223372036854775808)) else 0) * 2⁻¹ ^ 80 * x⁻¹ ^ a - rbound + Real.log |x|⁻¹ = …
  simp only [Real.log_inv, Real.log_abs]
  --> ⊢ … + -Real.log x = … + (Real.log (kappa (tn c 14)) + -Real.log x) + (ell (tn c 14) - rbound - Real.log (kappa (tn c 14)))
  generalize Real.log (kappa _) = L
  --> L : ℝ  ⊢ … = … + (L + -Real.log x) + (ell (tn c 14) - rbound - L)
  simp only [sum_range_succ, kappa, ell, sval_eq, P2]; norm_num -dsimp; ring
omit R
def wg (c : Nat) (p : X) := if c < 4 then 2^rpar 2 / 2^34 * (dl p * tab (mu c) p) else 2^40 / (2^rpar 2 * (dl p * tab (mu c) p))
lemma width_spec (v) : v < 2^width v ∧ 2^width v ≤ max 1 (2*v) := by
  induction' v using Nat.strong_induction_on with v ih
  --> ih : ∀ m < v, m < 2 ^ width m ∧ 2 ^ width m ≤ max 1 (2 * m)
  rw [width]; split; /-> h✝ : v = 0  ⊢ v < 2 ^ 0 ∧ 2 ^ 0 ≤ max 1 (2 * v) -/ omega
  --> h✝ : ¬v = 0
  --> ⊢ (v < 2 ^ if 64 ≤ v then 6 + width (v / 64) else 1 + width (v / 2)) ∧ (2 ^ if 64 ≤ v then 6 + width (v / 64) else 1 + width (v / 2)) ≤ max 1 (2 * v)
  have := ih (v/2) om; have := ih (v/64) om; /-> this✝ : v / 2 < 2 ^ width (v / 2) ∧ 2 ^ width (v / 2) ≤ max 1 (2 * (v / 2));  this : v / 64 < 2 ^ width (v / 64) ∧ 2 ^ width (v / 64) ≤ max 1 (2 * (v / 64)) -/ split <;> rw [pow_add] <;> omega
lemma wg_le [Fact gridFacts] {b} (h : Box 3 b (Q4 p.1 p.2.1 p.2.2 p.1)) (t : p.1 < 1) : wg c p ≤ 2^weight c (b 0) (b 1) (b 2) (b 3) (b 4) (b 5) / 2^256 := by
  have k {a b x} o (h : vl a ≤ x ∧ x < vl b) : cell a o ≤ (ix x - o) / gpar 9 ∧ (ix x - o) / gpar 9 ≤ cell (b-1) o := by
    unfold cell; unfold vl at h; constructor <;> refine Nat.div_le_div_right (Nat.sub_le_sub_right ?_ _) <;> generalize e : min _ 65535 = u
    --> h : (↑a - 288230376151711744) / 65536 ≤ x ∧ x < (↑b - 288230376151711744) / 65536;  u : ℕ
    --> e : min ((a - 288230376143323136) / 256) 65535 = u  ⊢ gix u ≤ ix x
    · refine ix_ge ((om : 256*u+OFF ≤ a+2^23 ∨ u < 16384).imp_left fun g => ?_); rc at g; unfold cu; /-> g : 256 * ↑u + 288230376151711744 ≤ ↑a + 2 ^ 23  ⊢ ↑u ≤ 256 * x + 32768 -/ linarith
    --> h : (↑a - 288230376151711744) / 65536 ≤ x ∧ x < (↑b - 288230376151711744) / 65536;  u : ℕ
    --> e : min ((b - 1 - 288230376143323136) / 256) 65535 = u  ⊢ ix x ≤ gix u
    refine (om : 49152 ≤ u ∨ b+2^23 ≤ 256*(u+1)+OFF).elim (ix_le <| .inr ·) fun g => gix_mono (Nat.le_of_lt_succ ((Nat.floor_lt' om).2 ?_))
    --> g : b + 2 ^ 23 ≤ 256 * (u + 1) + 288230376151711744  ⊢ cu x < ↑u.succ
    rc at g; unfold cu; push_cast; /-> g : ↑b + 2 ^ 23 ≤ 256 * (↑u + 1) + 288230376151711744  ⊢ 256 * x + 32768 < ↑u + 1 -/ linarith
  have a := h 1 om; have d := h 2 om
  --> a : vl (b (2 * 1)) ≤ Q4 p.1 p.2.1 p.2.2 p.1 1 ∧ Q4 p.1 p.2.1 p.2.2 p.1 1 < vl (b (2 * 1 + 1))
  --> d : vl (b (2 * 2)) ≤ Q4 p.1 p.2.1 p.2.2 p.1 2 ∧ Q4 p.1 p.2.1 p.2.2 p.1 2 < vl (b (2 * 2 + 1))
  have := And.intro (k gt0 (h 0 om)) (And.intro (k 0 a) (k 0 d))
  simp only [Q4, Nat.reduceMul, Nat.reduceAdd] at a d this
  --> a : vl (b 2) ≤ p.2.1 ∧ p.2.1 < vl (b 3);  d : vl (b 4) ≤ p.2.2 ∧ p.2.2 < vl (b 5)
  --> this : (cell (b 0) gt0 ≤ (ix p.1 - gt0) / gpar 9 ∧ (ix p.1 - gt0) / gpar 9 ≤ cell (b 1 - 1) gt0) ∧ (cell (b 2) 0 ≤ (ix p.2.1 - 0) / gpar 9 ∧ (ix p.2.1 - 0) / gpar 9 ≤ cell (b 3 - 1) 0) ∧ cell (b 4) 0 ≤ (ix p.2.2 - 0) / gpar 9 ∧ (ix p.2.2 - 0) / gpar 9 ≤ cell (b 5 - 1) 0
  have i : it p.1 = ix p.1 - gt0 := by
    have g := gv0; have := mt (le_ix (j := gt0+gnt) (x := p.1) om om).1 (by simp [g, cu]; linarith); unfold it; /-> g : gv 0 = 14336 ∧ gv 1 = 16384 ∧ gv (gn - 1) = 49152 ∧ gv gn = 51200 ∧ gv gt0 = 32512 ∧ gv (gt0 + gnt) = 33024 ∧ gt0 + gnt < gn ∧ 0 < gt0 ∧ 0 < gnt;  this : ¬gt0 + gnt ≤ ix p.1  ⊢ min (ix p.1 - gt0) (gnt - 1) = ix p.1 - gt0 -/ omega
  unfold weight; extract_lets nj nk w
  --> nj nk w : ℕ
  --> ⊢ wg c p ≤ (2 ^ if c < 4 then w - 4 * width (max (max (b 2) (b 4) - 288230376151711744) (288230376151711744 - min (b 3) (b 5)) / 8388608) else w + 4 * width ((max (max (b 3) (b 5) - 288230376151711744) (288230376151711744 - min (b 2) (b 4)) - 1) / 4194304)) / 2 ^ 256
  have m : need c (it p.1 / gpar 9) (ix p.2.1 / gpar 9) (ix p.2.2 / gpar 9) ≤ w := box_max _ _ (neediest.eq_def _ _ _ _ _ _) (by simp only [i, Nat.sub_zero] at this ⊢; omega)
  clear_value w; clear * - m a d
  rw [need, ← gw] at m
  --> m : (if c < 4 then 256 + rpar 2 + gw c (it p.1) (ix p.2.1) (ix p.2.2) - 34 else 296 - rpar 2 - gw c (it p.1) (ix p.2.1) (ix p.2.2)) ≤ w
  simp only [wg, tab_ap, cel, mu, dl, bm_apply, Nat.cast_pow, Nat.cast_ofNat]
  --> ⊢ (if c < 4 then 2 ^ rpar 2 / 2 ^ 34 * ((64 / max 64 (nv p)) ^ 4 * 2 ^ gw c (it p.1) (ix p.2.1) (ix p.2.2)) else 2 ^ 40 / (2 ^ rpar 2 * ((64 / max 64 (nv p)) ^ 4 * 2 ^ gw c (it p.1) (ix p.2.1) (ix p.2.2)))) ≤ …
  split <;> simp only [*, if_true, if_false] at m <;> generalize e : (_ / _ : Nat) = v <;> have ⟨s, t⟩ := width_spec v
  --> h✝ : c < 4;  m : 256 + rpar 2 + gw c (it p.1) (ix p.2.1) (ix p.2.2) - 34 ≤ w;  v : ℕ
  --> e : max (max (b 2) (b 4) - 288230376151711744) (288230376151711744 - min (b 3) (b 5)) / 8388608 = v
  --> s : v < 2 ^ width v;  t : 2 ^ width v ≤ max 1 (2 * v)  ⊢ … ≤ 2 ^ (w - 4 * width v) / 2 ^ 256
  · have : 64 * 2^width v ≤ max 64 (nv p) := by
      have : v = 0 ∨ 2^23*v+OFF ≤ max (b 2) (b 4) ∨ 2^23*v + min (b 3) (b 5) ≤ OFF := om
      clear * - this t a d; unfold vl nv at *; rc at this t; /-> a : (↑(b 2) - 288230376151711744) / 65536 ≤ p.2.1 ∧ p.2.1 < (↑(b 3) - 288230376151711744) / 65536;  d : (↑(b 4) - 288230376151711744) / 65536 ≤ p.2.2 ∧ p.2.2 < (↑(b 5) - 288230376151711744) / 65536;  this : ↑v = 0 ∨ 2 ^ 23 * ↑v + 288230376151711744 ≤ max ↑(b 2) ↑(b 4) ∨ 2 ^ 23 * ↑v + min ↑(b 3) ↑(b 5) ≤ 288230376151711744;  t : 2 ^ width v ≤ max 1 (2 * ↑v)  ⊢ 64 * 2 ^ width v ≤ max 64 (max |p.2.1| |p.2.2|) -/ grind
    have u := pow_le_pow_right₀ (a := (2:Real)) nn (om : 222 + rpar 2 + gw c (it p.1) (ix p.2.1) (ix p.2.2) ≤ w - 4*width v + width v*4)
    --> u : 2 ^ (222 + rpar 2 + gw c (it p.1) (ix p.2.1) (ix p.2.2)) ≤ 2 ^ (w - 4 * width v + width v * 4)
    simp only [pow_add, pow_mul] at u; grw [← this]; field_simp; /-> u : 2 ^ 222 * 2 ^ rpar 2 * 2 ^ gw c (it p.1) (ix p.2.1) (ix p.2.2) ≤ 2 ^ (w - 4 * width v) * (2 ^ width v) ^ 4  ⊢ 2 ^ rpar 2 * 2 ^ 222 * 2 ^ gw c (it p.1) (ix p.2.1) (ix p.2.2) ≤ (2 ^ width v) ^ 4 * 2 ^ (w - 4 * width v) -/ linarith
  --> h✝ : ¬c < 4;  m : 296 - rpar 2 - gw c (it p.1) (ix p.2.1) (ix p.2.2) ≤ w;  v : ℕ
  --> e : (max (max (b 3) (b 5) - 288230376151711744) (288230376151711744 - min (b 2) (b 4)) - 1) / 4194304 = v
  --> s : v < 2 ^ width v;  t : 2 ^ width v ≤ max 1 (2 * v)  ⊢ … ≤ 2 ^ (w + 4 * width v) / 2 ^ 256
  have : max 64 (nv p) ≤ 64 * 2^width v := by
    have : 1 ≤ 2^width v ∧ max (b 3) (b 5) ≤ OFF+4194304*2^width v ∧ OFF ≤ 4194304*2^width v + min (b 2) (b 4) := by
      have k (a b o d w : Nat) (h : (max (a-o) (o-b)-1)/d < w) (p : 0 < d) : a ≤ o+d*w ∧ o ≤ d*w+b := by rw [Nat.div_lt_iff_lt_mul p, mul_comm] at h; /-> h : max (a - o) (o - b) - 1 < d * w -/ omega
      exact ⟨Nat.one_le_two_pow, k _ _ _ _ _ (e.trans_lt s) nn⟩
    clear * - this a d; unfold vl nv at *; rc at this; /-> a : (↑(b 2) - 288230376151711744) / 65536 ≤ p.2.1 ∧ p.2.1 < (↑(b 3) - 288230376151711744) / 65536;  d : (↑(b 4) - 288230376151711744) / 65536 ≤ p.2.2 ∧ p.2.2 < (↑(b 5) - 288230376151711744) / 65536;  this : 1 ≤ 2 ^ width v ∧ max ↑(b 3) ↑(b 5) ≤ … ∧ 288230376151711744 ≤ 4194304 * 2 ^ width v + min ↑(b 2) ↑(b 4)  ⊢ max 64 (max |p.2.1| |p.2.2|) ≤ 64 * 2 ^ width v -/ grind
  have u := pow_le_pow_right₀ (a := (2:Real)) nn ((by clear * - m; lia) : 256 + 40 ≤ rpar 2 + gw c (it p.1) (ix p.2.1) (ix p.2.2) + w)
  --> u : 2 ^ (256 + 40) ≤ 2 ^ (rpar 2 + gw c (it p.1) (ix p.2.1) (ix p.2.2) + w)
  simp only [pow_add, pow_mul'] at u ⊢; grw [this]; field_simp; /-> u : 2 ^ 256 * 2 ^ 40 ≤ 2 ^ rpar 2 * 2 ^ gw c (it p.1) (ix p.2.1) (ix p.2.2) * 2 ^ w  ⊢ 2 ^ 296 ≤ 2 ^ rpar 2 * 2 ^ gw c (it p.1) (ix p.2.1) (ix p.2.2) * 2 ^ w -/ grind

end RP
end
end

section -- R.Mom

open Finset Numerics MeasureTheory
noncomputable section
namespace RP
open Re
hide XL OD TZ CH nc we Re.lim AC half
variable {k e i j q : Nat} {u : Real} {f g : X → Real}
lemma chain_sum (x) : chain k x = Σ' t < nc k % 4096, FC (CF k t + x) := by
  have h (f : Nat → Real) n m : (Σ' t < n, f t) = (Σ' s < m, if 8*s < n then Σ' i < 8, if 8*s+i < n then f (8*s+i) else 0 else 0) + Σ' t < n-8*m, f (8*m+t) := by
    induction' m with m ih; /-> ⊢ ∑ t ∈ range n, f t = (∑ s ∈ range 0, …) + ∑ t ∈ range (n - 8 * 0), f (8 * 0 + t) -/ simp
    --> ih : ∑ t ∈ range n, f t = (∑ s ∈ range m, if 8 * s < n then ∑ i ∈ range 8, if 8 * s + i < n then f (8 * s + i) else 0 else 0) + ∑ t ∈ range (n - 8 * m), f (8 * m + t)
    --> ⊢ ∑ t ∈ range n, f t = (∑ s ∈ range (m + 1), …) + ∑ t ∈ range (n - 8 * (m + 1)), f (8 * (m + 1) + t)
    rw [ih, sum_range_succ _ m, add_assoc]; congr 1; split; swap; /-> h✝ : ¬8 * m < n  ⊢ ∑ t ∈ range (n - 8 * m), f (8 * m + t) = 0 + ∑ t ∈ range (n - 8 * (m + 1)), f (8 * (m + 1) + t) -/ simp [(om : n-8*m = 0 ∧ n-8*(m+1) = 0)]
    --> h✝ : 8 * m < n
    --> ⊢ ∑ t ∈ range (n - 8 * m), f (8 * m + t) = (∑ i ∈ range 8, if 8 * m + i < n then f (8 * m + i) else 0) + …
    rw [← sum_filter, ← sum_filter_add_sum_filter_not _ (· < 8), show {i ∈ range (n-8*m) | ¬i < 8} = Ico 8 (n-8*m) by ext; simp; omega, sum_Ico_eq_sum_range]
    --> ⊢ ∑ x ∈ range (n - 8 * m) with x < 8, f (8 * m + x) + ∑ k ∈ range (n - 8 * m - 8), f (8 * m + (8 + k)) = ∑ a ∈ range 8 with 8 * m + a < n, f (8 * m + a) + …
    exact congrArg₂ _ (sum_congr (by ext; simp; omega) sp) (sum_congr (congrArg _ om) fun _ _ => congrArg f om)
  rw [h _ _ 12]; /-> ⊢ chain k x = (∑ s ∈ range 12, if 8 * s < nc k % 4096 then ∑ i ∈ range 8, if 8 * s + i < nc k % 4096 then FC (CF k (8 * s + i) + x) else 0 else 0) + ∑ t ∈ range (nc k % 4096 - 8 * 12), FC (CF k (8 * 12 + t) + x) -/ simp only [chain, links, sum_range_succ, sum_range_zero, zero_add, Nat.reduceMul]
def Val (k : Nat) (f : X → Real) := Fp fun u => letI x := sg (jop k) * u; ind (Xok k x ∧ LL k u < HH k u) * (∫ y in LL k u..HH k u, ∫ z in vl (jb k 4)..vl (jb k 5), f (x, y, z)) / x^(2*half k)
lemma Val_mul (c) : Val k (fun w => c * f w) = c * Val k f := by
  rw [Val, Val, ← smul_eq_mul c, ← map_smul]; /-> ⊢ (Fp fun u => (ind (Xok k (sg (jop k) * u) ∧ LL k u < HH k u) * ∫ (y : ℝ) in LL k u..HH k u, ∫ (z : ℝ) in vl (jb k 4)..vl (jb k 5), c * f (sg (jop k) * u, y, z)) / (sg (jop k) * u) ^ (2 * half k)) = Fp (c • fun u => (ind (Xok k (sg (jop k) * u) ∧ LL k u < HH k u) * ∫ (y : ℝ) in LL k u..HH k u, ∫ (z : ℝ) in vl (jb k 4)..vl (jb k 5), f (sg (jop k) * u, y, z)) / (sg (jop k) * u) ^ (2 * half k)) -/ exact Fp_congr fun _ _ _ => by simp; ring
lemma Val_add (a : Continuous f) (b : Continuous g) : Val k (fun w => f w + g w) = Val k f + Val k g := by
  rw [Val, Val, Val, ← map_add]; refine Fp_congr fun _ _ _ => ?_
  --> x✝² : ℝ;  x✝¹ : 0 < x✝²;  x✝ : Irrational x✝²  ⊢ (long)
  have c {f : X → Real} (h : Continuous f) x a b c d := (intervalIntegral.continuous_parametric_intervalIntegral_of_continuous' (μ := volume) (f := fun y z => f (x, y, z)) fp a b).intervalIntegrable (μ := volume) c d
  --> c : ∀ {f : X → ℝ}, Continuous f → ∀ (x a b c d : ℝ), IntervalIntegrable (fun x_1 => ∫ (t : ℝ) in a..b, f (x, x_1, t)) volume c d
  --> ⊢ (long)
  simp (disch := apply Continuous.intervalIntegrable; fun_prop) only [intervalIntegral.integral_add, intervalIntegral.integral_add (c a ..) (c b ..), Pi.add_apply]; ring
lemma Val_sum {f : Nat → X → Real} (a : ∀ i, Continuous (f i)) : Val k (fun w => Σ' i < j, f i w) = Σ' i < j, Val k (f i) := by
  induction j
  --> ⊢ (Val k fun w => ∑ i ∈ range 0, f i w) = ∑ i ∈ range 0, Val k (f i)
  · simpa using @Val_mul k 0 0
  --> a✝ : (Val k fun w => ∑ i ∈ range n✝, f i w) = ∑ i ∈ range n✝, Val k (f i)
  --> ⊢ (Val k fun w => ∑ i ∈ range (n✝ + 1), f i w) = ∑ i ∈ range (n✝ + 1), Val k (f i)
  simp only [sum_range_succ]; rw [Val_add fp fp]; /-> ⊢ (Val k fun w => ∑ i ∈ range n✝, f i w) + Val k (f n✝) = ∑ i ∈ range n✝, Val k (f i) + Val k (f n✝) -/ simp [*]
lemma ae_irr : ∀ᵐ x, Irrational x := (Set.countable_range Rat.cast).ae_notMem _
lemma sg_sq (o) : sg o * sg o = 1 := by grind [sg]
lemma Val_eq (h : sane k = 0) (i : Integrable fun w => ind (Box 5 (jb k) (co (jop k) w)) * g w) (e : ∀ᵐ w, Box 5 (jb k) (co (jop k) w) → g w = f w / w.1^(2*half k)) :
    ∫ w, ind (Box 5 (jb k) (co (jop k) w)) * g w = Val k f := by
  have s : |sg (jop k)| = 1 := by grind [sg]
  have s0 : sg (jop k) ≠ 0 := gr
  have b : ∀ᵐ w, letI u := sg (jop k) * w.1; Box 5 (jb k) (co (jop k) w) ↔ 0 < u ∧ Xok k w.1 ∧ w.2.1 ∈ Set.Ioo (LL k u) (HH k u) ∧ w.2.2 ∈ Set.Ico (vl (jb k 4)) (vl (jb k 5)) := by
    filter_upwards [Measure.quasiMeasurePreserving_fst.ae ae_irr, ae_all_iff.2 fun e => ae3 (μ := volume) (p := fun w => ¬w.2.1 = YY k e (sg (jop k) * w.1)) (by unfold YY; fun_prop) (.of_forall fun x => (volume.ae_ne (YY k e (sg (jop k) * x))).mono fun _ h => .of_forall fun _ => by exact h)] with w i n
    --> w : X;  i : Irrational w.1;  n : ∀ (i : ℕ), ¬w.2.1 = YY k i (sg (jop k) * w.1)
    by_cases p : 0 < sg (jop k) * w.1
    --> p : 0 < sg (jop k) * w.1
    · simpa only [← mul_assoc, sg_sq, one_mul, p, true_and] using box_iff (z := w.2.2) h p (by unfold sg; split <;> simpa) n
    --> p : ¬0 < sg (jop k) * w.1
    refine iff_of_false (fun b => ?_) (p ·.1)
    --> b : Box 5 (jb k) (co (jop k) w)  ⊢ False
    have ⟨_, _, a, c, _⟩ := sane_spec h
    --> left✝¹ : jop k < 576 ∧ jb k 8 < 576460752303423488 ∧ 0 < jb k 9 ∧ (jop k < 32 ∨ jop k % 32 < 2)
    --> left✝ : ∀ d < 5, jb k (2 * d) ≤ jb k (2 * d + 1) ∧ jb k (2 * d + 1) ≤ 576460752303423488 ∧ (kind (jop k) < 2 → jb k (2 * d + 1) ≤ 288230376151711744 + 4 * 18014398509481984)
    --> a : jop k % 2 = 0 → 288230376151711744 ≤ jb k 0;  c : jop k % 2 = 1 → jb k 1 ≤ 288230376151711744
    --> right✝ : 288230376151711744 - 65536 ≤ jb k (2 * dim (jop k) 0 0) ∧ jb k (2 * dim (jop k) 0 0 + 1) ≤ 288230376151711744 + 65536
    have := And.intro (b 0 om) i.ne_zero
    --> this : (vl (jb k (2 * 0)) ≤ co (jop k) w 0 ∧ co (jop k) w 0 < vl (jb k (2 * 0 + 1))) ∧ w.1 ≠ 0
    rw [← vl_le, show vl OFF = 0 by simp [vl]] at a c
    --> a : jop k % 2 = 0 → 0 ≤ vl (jb k 0);  c : jop k % 2 = 1 → vl (jb k 1) ≤ 0
    clear * - a c p this; (norm_num [sg, co] at * <;> grind)
  replace e : (fun w => ind (Box 5 (jb k) (co (jop k) w)) * g w) =ᵐ[volume] fun w => letI u := sg (jop k) * w.1; ind (0 < u ∧ Xok k w.1) / w.1^(2*half k) * (ind (w.2.1 ∈ Set.Ioo (LL k u) (HH k u)) * (ind (w.2.2 ∈ Set.Ico (vl (jb k 4)) (vl (jb k 5))) * f w)) := by
    filter_upwards [b, e]; clear * -; grind only [ind]
  replace i := i.congr e
  --> i : Integrable (fun w => ind (0 < sg (jop k) * w.1 ∧ Xok k w.1) / w.1 ^ (2 * half k) * (ind (w.2.1 ∈ Set.Ioo (LL k (sg (jop k) * w.1)) (HH k (sg (jop k) * w.1))) * (ind (w.2.2 ∈ Set.Ico (vl (jb k 4)) (vl (jb k 5))) * f w))) volume
  refine .trans (.trans ((integral_congr_ae e).trans (integral_prod _ i)) ?_) ((Fp_int ((i.integral_prod_left.congr (i.prod_right_ae.mono fun _ => integral_prod _)).comp_mul_left' s0).integrableOn).symm.trans (Fp_congr fun u p j => ?_))
  · rw [setIntegral_eq_integral_of_forall_compl_eq_zero (s := .Ioi (0:Real)) fun u (n : ¬0 < u) => by simp only [← mul_assoc, sg_sq, one_mul, n]; /-> u : ℝ;  n : ¬0 < u  ⊢ ∫ (x : ℝ) (y : ℝ), ind (False ∧ Xok k (sg (jop k) * u)) / (sg (jop k) * u) ^ (2 * half k) * ind (x ∈ Set.Ioo (LL k u) (HH k u)) * ind (y ∈ Set.Ico (vl (jb k 4)) (vl (jb k 5))) * f (sg (jop k) * u, x, y) = 0 -/ simp]
    refine .trans ?_ (Measure.integral_comp_mul_left (fun x => ∫ y, ∫ z, letI u := sg (jop k) * x; ind (0 < u ∧ Xok k x) / x^(2*half k) * (ind (y ∈ Set.Ioo (LL k u) (HH k u)) * (ind (z ∈ Set.Ico _ _) * f (x, y, z)))) _).symm
    rw [abs_inv, s, inv_one, one_smul]; exact integral_congr_ae (i.prod_right_ae.mono fun _ => integral_prod _)
  --> u : ℝ;  p : 0 < u;  j : Irrational u  ⊢ (long)
  have I (s) (f : Real → Real) (m : MeasurableSet s) : ∫ x, ind (x ∈ s) * f x = ∫ x in s, f x := by simp [← integral_indicator m, ind, Set.indicator]
  simp only [← mul_assoc (sg _), sg_sq, one_mul, integral_const_mul, I _ _ measurableSet_Ico, I _ _ measurableSet_Ioo, integral_Ico_eq_integral_Ioc, ← intervalIntegral.integral_of_le (vl_le.2 ((sane_spec h).2.1 2 om).1)]
  --> ⊢ ind (0 < u ∧ Xok k (sg (jop k) * u)) / (sg (jop k) * u) ^ (2 * half k) * ∫ (x : ℝ) in Set.Ioo (LL k u) (HH k u), ∫ (x_1 : ℝ) in vl (jb k (2 * 2))..vl (jb k (2 * 2 + 1)), f (sg (jop k) * u, x, x_1) = (ind (Xok k (sg (jop k) * u) ∧ LL k u < HH k u) * ∫ (y : ℝ) in LL k u..HH k u, ∫ (z : ℝ) in vl (jb k 4)..vl (jb k 5), f (sg (jop k) * u, y, z)) / (sg (jop k) * u) ^ (2 * half k)
  by_cases l : LL k u < HH k u <;> simp [l, p]
  --> l : LL k u < HH k u
  --> ⊢ ind (Xok k (sg (jop k) * u)) / (sg (jop k) * u) ^ (2 * half k) * ∫ (x : ℝ) in Set.Ioo (LL k u) (HH k u), ∫ (x_1 : ℝ) in vl (jb k 4)..vl (jb k 5), f (sg (jop k) * u, x, x_1) = (ind (Xok k (sg (jop k) * u)) * ∫ (x : ℝ) in LL k u..HH k u, ∫ (x_1 : ℝ) in vl (jb k 4)..vl (jb k 5), f (sg (jop k) * u, x, x_1)) / (sg (jop k) * u) ^ (2 * half k)
  rw [intervalIntegral.integral_of_le l.le, integral_Ioc_eq_integral_Ioo]; /-> ⊢ … = (ind (Xok k (sg (jop k) * u)) * ∫ (t : ℝ) in Set.Ioo (LL k u) (HH k u), ∫ (x : ℝ) in vl (jb k 4)..vl (jb k 5), f (sg (jop k) * u, t, x) ∂volume) / (sg (jop k) * u) ^ (2 * half k) -/ ring
lemma PW_eq (q) (h : i < 22) : PW k (22*q+i) = BS k q ^ i := by
  induction' i with i ih <;> rw [PW, rtab, ← PW] <;> simp only [dm_div h, dm_mod h]
  --> h : 0 < 22
  --> ⊢ (if True then 1 else (if 22 * q + 0 - 1 < 22 * q + 0 ∧ (22 * q + 0 - 1) % 22 < 0 then PW k (22 * q + 0 - 1) else 0) * BS k q) = BS k q ^ 0
  · simp
  --> ih : i < 22 → PW k (22 * q + i) = BS k q ^ i;  h : i + 1 < 22
  --> ⊢ (if i + 1 = 0 then 1 else (if 22 * q + (i + 1) - 1 < 22 * q + (i + 1) ∧ (22 * q + (i + 1) - 1) % 22 < i + 1 then PW k (22 * q + (i + 1) - 1) else 0) * BS k q) = BS k q ^ (i + 1)
  rw [if_neg om, if_pos om, pow_succ, ← ih om, ← add_assoc, Nat.add_sub_cancel]
def fine_spec (h : fine k = 1) := of_not_not (mt (ite_eq_left_iff.1 ((fine.eq_1 k).symm.trans h)) zero_ne_one)
lemma half_le (k) : half k ≤ 18 := by unfold half; /-> ⊢ (if kind (jop k) < 2 then kind (jop k) else if jop k / 4 = 7 then 14 else 10) ≤ 18 -/ grind
variable [T : Th Real] [H : Fact (∀ g < 131072, T.θ g = theta g)] (S : sane k = 0) (F : fine k = 1)
lemma OP_eq (h : q < 65536) : OP (41*q) = Real.log q ∧ ∀ i, 0 < i ∧ i < 41 → OP (41*q+i) = 1/q^i/i := by
  refine ⟨?_, fun i l => ?_⟩
  --> ⊢ OP (41 * q) = Real.log ↑q
  · rw [OP, if_pos om, GEN, Nat.mod_eq_of_lt om, H.1 _ om, theta, if_pos om]; congr; /-> ⊢ (2 * (41 * q / 41) + 1) / 2 = q -/ omega
  --> i : ℕ;  l : 0 < i ∧ i < 41
  rw [OP, dm_div l.2, dm_mod l.2, if_neg om, GEN, Nat.mod_eq_of_lt h, Nat.mod_eq_of_lt om, H.1 _ om, theta, if_neg om, IV_eq om, Nat.mul_div_cancel_left _ om]
  --> ⊢ ↑q ^ (40 - i) * (↑i)⁻¹ * (1 / ↑q ^ 40) = 1 / ↑q ^ i / ↑i
  by_cases z : q = 0
  --> z : q = 0
  · simp [z, l.1.ne']
  --> z : ¬q = 0
  rw [pow_sub₀ _ ps om]; /-> ⊢ ↑q ^ 40 * (↑q ^ i)⁻¹ * (↑i)⁻¹ * (1 / ↑q ^ 40) = 1 / ↑q ^ i / ↑i -/ field_simp
include F
lemma anti_eq (h : q < 24 ∧ q%2 = 0) (l : i < 2*half k+nD) (n : XL k q ≠ 0 → XL k (q+1) ≠ 0) : anti k q i = (if i+1 < 2*half k then -1 else 1) * prim (i - 2*half k) (XL k q / XL k (q+1)) := by
  have o := (fine_spec F).2.2.1
  --> o : (∑ q_1033 ∈ range 24, if OD k q_1033 * 2 ^ TZ k q_1033 = XL k q_1033 then 0 else 1) = 0
  simp only [sum_eq_zero_iff, mem_range, ite_eq_left_iff, one_ne_zero, imp_false, not_not] at o
  --> o : ∀ i < 24, OD k i * 2 ^ TZ k i = XL k i
  have b q : OD k q < 65536 := by unfold OD; /-> ⊢ XL k q / 2 ^ TZ k q % 65536 < 65536 -/ omega
  have t q : TZ k q < 64 := by unfold TZ; /-> ⊢ zeros 64 (XL k q) % 64 < 64 -/ omega
  have := t q; have := t (q+1); have := half_le k
  --> this✝¹ : TZ k q < 64;  this✝ : TZ k (q + 1) < 64;  this : half k ≤ 18
  rw [← o q om, ← o (q+1) om] at n ⊢
  --> n : OD k q * 2 ^ TZ k q ≠ 0 → OD k (q + 1) * 2 ^ TZ k (q + 1) ≠ 0
  --> ⊢ anti k q i = … * prim (↑i - 2 * ↑(half k)) (↑(OD k q * 2 ^ TZ k q) / ↑(OD k (q + 1) * 2 ^ TZ k (q + 1)))
  rw [anti, prim]; split
  --> h✝ : OD k q = 0
  --> ⊢ 0 = … * if ↑i - 2 * ↑(half k) = -1 then Real.log … else (↑(OD k q * 2 ^ TZ k q) / ↑(OD k (q + 1) * 2 ^ TZ k (q + 1))) ^ (↑i - 2 * ↑(half k) + 1) / (↑(↑i - 2 * ↑(half k)) + 1)
  · split <;> simp [zero_zpow_eq, add_eq_zero_iff_eq_neg, *, -o] <;> (first | (omega; done) | (grind; done))
  --> h✝ : ¬OD k q = 0  ⊢ (long)
  rename_i z; simp [z] at n
  --> z : ¬OD k q = 0;  n : ¬OD k (q + 1) = 0  ⊢ (long)
  have m p i (a : OD k (2*q+1-p) < 65536) (l : 0 < i ∧ i < 36) : mono k p i q = (OD k p * 2^TZ k p / 2^TZ k (p+1-p%2*2))^i * (1/OD k (2*q+1-p)^i/i) := by
    have := t p; have := t (p+1-p%2*2)
    --> this✝ : TZ k p < 64;  this : TZ k (p + 1 - p % 2 * 2) < 64
    rw [mono, (OP_eq a).2 _ om, OW, dm_div l.2, dm_mod l.2, BX, QW_eq l.2, Nat.mod_eq_of_lt (b _), Nat.mod_eq_of_lt om, pow_sub₀ (2:Real) nn om, ← mul_pow]; congr 2; /-> ⊢ ↑(OD k p) * (2 ^ (64 + TZ k p) * (2 ^ TZ k (p + 1 - p % 2 * 2))⁻¹ / 2 ^ 64) = ↑(OD k p) * 2 ^ TZ k p / 2 ^ TZ k (p + 1 - p % 2 * 2) -/ ring
  rcases lt_trichotomy (i+1) (2*half k) with c | c | c <;> simp (disch := omega) only [if_pos, if_neg]
  --> c : i + 1 < 2 * half k
  --> ⊢ mono k (q + 1) (2 * half k - (i + 1)) q = -1 * (… ^ (↑i - 2 * ↑(half k) + 1) / (↑(↑i - 2 * ↑(half k)) + 1))
  · rw [m _ _ (b _) om, (om : q+1+1-(q+1)%2*2 = q), (om : 2*q+1-(q+1) = q), (om : (i:Int) - 2*half k = -(2*half k-(i+1) : Nat) - 1)]
    --> ⊢ (↑(OD k (q + 1)) * 2 ^ TZ k (q + 1) / 2 ^ TZ k q) ^ (2 * half k - (i + 1)) * (1 / ↑(OD k q) ^ (2 * half k - (i + 1)) / ↑(2 * half k - (i + 1))) = -1 * (… ^ (-↑(2 * half k - (i + 1)) - 1 + 1) / (↑(-↑(2 * half k - (i + 1)) - 1) + 1))
    simp [div_pow, mul_pow]; /-> ⊢ ↑(OD k (q + 1)) ^ (2 * half k - (i + 1)) * (2 ^ TZ k (q + 1)) ^ (2 * half k - (i + 1)) / (2 ^ TZ k q) ^ (2 * half k - (i + 1)) * ((↑(OD k q) ^ (2 * half k - (i + 1)))⁻¹ / ↑(2 * half k - (i + 1))) = -(↑(OD k (q + 1)) ^ (2 * half k - (i + 1)) * (2 ^ TZ k (q + 1)) ^ (2 * half k - (i + 1)) / (↑(OD k q) ^ (2 * half k - (i + 1)) * (2 ^ TZ k q) ^ (2 * half k - (i + 1))) / -↑(2 * half k - (i + 1))) -/ cr
  --> c : i + 1 = 2 * half k
  --> ⊢ OP (41 * OD k q) + (↑(TZ k q % 64) - ↑(TZ k (q + 1) % 64)) * OP 82 - OP (41 * OD k (q + 1)) = 1 * Real.log …
  · rw [(OP_eq (b _)).1, (OP_eq (b _)).1, (@OP_eq 2 _ _ om).1]
    --> ⊢ Real.log ↑(OD k q) + … * Real.log ↑2 - Real.log ↑(OD k (q + 1)) = …
    simp [Real.log_div, Real.log_mul, z, n, Nat.mod_eq_of_lt (t _)]; /-> ⊢ Real.log ↑(OD k q) + (↑(TZ k q) - ↑(TZ k (q + 1))) * Real.log 2 - Real.log ↑(OD k (q + 1)) = Real.log ↑(OD k q) + ↑(TZ k q) * Real.log 2 - (Real.log ↑(OD k (q + 1)) + ↑(TZ k (q + 1)) * Real.log 2) -/ ring
  --> c : 2 * half k < i + 1
  --> ⊢ mono k q (i + 1 - 2 * half k) q = 1 * (… ^ (↑i - 2 * ↑(half k) + 1) / (↑(↑i - 2 * ↑(half k)) + 1))
  rw [m _ _ (b _) om, (om : q+1-q%2*2 = q+1), (om : 2*q+1-q = q+1), (om : (i:Int) - 2*half k = (i+1-2*half k : Nat) - 1)]
  --> ⊢ (↑(OD k q) * 2 ^ TZ k q / 2 ^ TZ k (q + 1)) ^ (i + 1 - 2 * half k) * (1 / ↑(OD k (q + 1)) ^ (i + 1 - 2 * half k) / ↑(i + 1 - 2 * half k)) = 1 * (… ^ (↑(i + 1 - 2 * half k) - 1 + 1) / (↑(↑(i + 1 - 2 * half k) - 1) + 1))
  simp [div_pow, mul_pow]; /-> ⊢ ↑(OD k q) ^ (i + 1 - 2 * half k) * (2 ^ TZ k q) ^ (i + 1 - 2 * half k) / (2 ^ TZ k (q + 1)) ^ (i + 1 - 2 * half k) * ((↑(OD k (q + 1)) ^ (i + 1 - 2 * half k))⁻¹ / ↑(i + 1 - 2 * half k)) = ↑(OD k q) ^ (i + 1 - 2 * half k) * (2 ^ TZ k q) ^ (i + 1 - 2 * half k) / (… * (2 ^ TZ k (q + 1)) ^ (i + 1 - 2 * half k)) / ↑(i + 1 - 2 * half k) -/ cr
def EE (k e j i : Nat) := Fp fun u => letI x := sg (jop k) * u; -(-1)^(e/3) * ind (Act k e u) * YY k e u ^ j * x^i / x^(2*half k)
lemma EE_zero (h : e < 6) (z : OD k (4*e+2) = 0) : 0 = EE k e j i := by
  have o := sum_eq_zero_iff.1 (fine_spec F).2.2.1 (4*e+2) (mem_range.2 om)
  --> o : (if OD k (4 * e + 2) * 2 ^ TZ k (4 * e + 2) = XL k (4 * e + 2) then 0 else 1) = 0
  have : XL k (4*e+2) = 0 := by grind only
  exact (map_zero Fp).symm.trans (Fp_congr fun u p _ => by simp [Act, JJ, this, (mul_nonneg (Nat.cast_nonneg _) p.le).not_gt])
lemma XI_eq (h : e < 6) (l : i < 2*half k+nD) : XI k (64*e+i) = EE k e 0 i := by
  have := half_le k
  --> this : half k ≤ 18
  have s := (lim_spec k e h).1
  --> s : lim k e 0 = 0 ∧ lim k e 2 = 0 ∨ 0 < lim k e 3 ∧ lim k e 0 * lim k e 3 < lim k e 2 * lim k e 1
  replace s : XL k (4*e+0) = 0 ∧ XL k (4*e+2) = 0 ∨ 0 < XL k (4*e+1) ∧ 0 < XL k (4*e+3) ∧ XL k (4*e+0) * XL k (4*e+3) < XL k (4*e+2) * XL k (4*e+1) := by
    simp (disch := omega) only [XL_eq]; clear * - s; /-> ⊢ (if lim k e 2 = 0 then 0 else lim k e 0) = 0 ∧ (if lim k e 2 = 0 then 0 else lim k e 2) = 0 ∨ (0 < if lim k e 2 = 0 then 0 else lim k e 1) ∧ (0 < if lim k e 2 = 0 then 0 else lim k e 3) ∧ ((if lim k e 2 = 0 then 0 else lim k e 0) * if lim k e 2 = 0 then 0 else lim k e 3) < (if lim k e 2 = 0 then 0 else lim k e 2) * if lim k e 2 = 0 then 0 else lim k e 1 -/ grind
  rw [add_zero] at s
  --> s : XL k (4 * e) = 0 ∧ XL k (4 * e + 2) = 0 ∨ 0 < XL k (4 * e + 1) ∧ 0 < XL k (4 * e + 3) ∧ XL k (4 * e) * XL k (4 * e + 3) < XL k (4 * e + 2) * XL k (4 * e + 1)
  rw [XI, dm_div om, dm_mod om, mul_comm e]
  --> ⊢ (if i < 2 * half k + 22 ∧ OD k (4 * e + 2) ≠ 0 then (anti k (4 * e + 2) i - anti k (4 * e) i) * if ((64 * e + i) / 192 + jop k * i + if i + 1 < 2 * half k then 1 else 0) % 2 = 1 then 1 else -1 else 0) = EE k e 0 i
  by_cases z : OD k (4*e+2) = 0; /-> z : OD k (4 * e + 2) = 0 -/ rw [if_neg om, ← EE_zero F h z]
  --> z : ¬OD k (4 * e + 2) = 0
  rw [if_pos om]
  --> ⊢ (… * …) = EE k e 0 i
  rw [anti_eq F om l (by rw [add_assoc]; grind only), anti_eq F om l om, show ∀ (p) [Decidable p] (a b : Real) (n : Nat), (ite p (-1) 1 * a - ite p (-1) 1 * b) * ite ((n + ite p 1 0)%2 = 1) 1 (-1) = (a-b) * ite (n%2 = 1) 1 (-1) by clear * -; grind, ← Fp_cutp _ ps, ← Fp_cutp _ ps, ← map_sub, mul_comm, ← smul_eq_mul, ← map_smul]
  --> ⊢ Fp ((if ((64 * e + i) / 192 + jop k * i) % 2 = 1 then 1 else -1) • (cutp (↑i - 2 * ↑(half k)) (↑(XL k (4 * e + 2)) / ↑(XL k (4 * e + 2 + 1))) - cutp (↑i - 2 * ↑(half k)) (↑(XL k (4 * e)) / ↑(XL k (4 * e + 1))))) = EE k e 0 i
  refine Fp_congr fun u p r => ?_
  --> u : ℝ;  p : 0 < u;  r : Irrational u
  --> ⊢ … u = -(-1) ^ (e / 3) * ind (Act k e u) * YY k e u ^ 0 * (sg (jop k) * u) ^ i / (sg (jop k) * u) ^ (2 * half k)
  have a : Act k e u ↔ XL k (4*e) / XL k (4*e+1) < u ∧ u < XL k (4*e+2) / XL k (4*e+3) := by
    rcases s with s | ⟨_, _, _⟩
    --> s : XL k (4 * e) = 0 ∧ XL k (4 * e + 2) = 0
    · simp [Act, JJ, s, p.not_gt, p]
    --> left✝¹ : 0 < XL k (4 * e + 1);  left✝ : 0 < XL k (4 * e + 3)
    --> right✝ : XL k (4 * e) * XL k (4 * e + 3) < XL k (4 * e + 2) * XL k (4 * e + 1)
    · unfold Act JJ; /-> ⊢ ↑(XL k (4 * e)) < ↑(XL k (4 * e + 1)) * u ∧ ↑(XL k (4 * e + 3)) * u < ↑(XL k (4 * e + 2)) ↔ … -/ field_simp
  have b : (XL k (4*e) / XL k (4*e+1) : Real) ≤ XL k (4*e+2) / XL k (4*e+3) := by
    rcases s with s | ⟨_, _, s⟩
    --> s : XL k (4 * e) = 0 ∧ XL k (4 * e + 2) = 0
    · simp [s]
    --> left✝¹ : 0 < XL k (4 * e + 1);  left✝ : 0 < XL k (4 * e + 3)
    --> s : XL k (4 * e) * XL k (4 * e + 3) < XL k (4 * e + 2) * XL k (4 * e + 1)
    · rc at s; field_simp; /-> s : ↑(XL k (4 * e)) * ↑(XL k (4 * e + 3)) < ↑(XL k (4 * e + 2)) * ↑(XL k (4 * e + 1))  ⊢ ↑(XL k (4 * e)) * ↑(XL k (4 * e + 3)) ≤ ↑(XL k (4 * e + 1)) * ↑(XL k (4 * e + 2)) -/ linarith
  have c := r.ne_rat (XL k (4*e+2) / XL k (4*e+3))
  --> c : u ≠ ↑(↑(XL k (4 * e + 2)) / ↑(XL k (4 * e + 3)))
  have d : (if ((64*e+i)/192 + jop k * i) % 2 = 1 then 1 else -1) = -(-1)^(e/3) * sg (jop k)^i := by
    rw [(om : (64*e+i)/192 = e/3), show sg (jop k) = (-1)^jop k by simp [sg, neg_one_pow_eq_ite, Nat.even_iff], ← pow_mul, neg_mul, ← pow_add, neg_one_pow_eq_ite]; clear * -; /-> ⊢ (if (e / 3 + jop k * i) % 2 = 1 then 1 else -1) = -if Even (e / 3 + jop k * i) then 1 else -1 -/ grind
  simp only [mul_pow]; simp only [Pi.smul_apply, Pi.sub_apply, smul_eq_mul, d, a, cutp, Set.indicator, Set.mem_Iic, ind, zpow_sub₀ p.ne', mul_pow, pow_mul (sg _), pow_mul u, zpow_mul, sq, zpow_two, sg_sq, zpow_natCast, one_pow, add_assoc]
  push_cast at c; clear * - b c; /-> c : u ≠ ↑(XL k (4 * e + 2)) / ↑(XL k (4 * e + 3))  ⊢ (long) -/ grind
omit F in lemma EE_succ : EE k e (j+1) i = vl (jc k e) * EE k e j i + vl (js k e) * sg (jop k) * EE k e j (i+1) := by
  simp only [EE, ← smul_eq_mul _ (Fp _), ← map_smul, ← map_add]
  --> ⊢ (Fp fun u => -(-1) ^ (e / 3) * ind (Act k e u) * YY k e u ^ (j + 1) * (sg (jop k) * u) ^ i / (sg (jop k) * u) ^ (2 * half k)) = Fp ((vl (jc k e) • fun u => -(-1) ^ (e / 3) * ind (Act k e u) * YY k e u ^ j * (sg (jop k) * u) ^ i / (sg (jop k) * u) ^ (2 * half k)) + (vl (js k e) * sg (jop k)) • fun u => -(-1) ^ (e / 3) * ind (Act k e u) * YY k e u ^ j * (sg (jop k) * u) ^ (i + 1) / (sg (jop k) * u) ^ (2 * half k))
  refine Fp_congr fun u _ _ => ?_
  --> u : ℝ;  x✝¹ : 0 < u;  x✝ : Irrational u
  --> ⊢ -(-1) ^ (e / 3) * ind (Act k e u) * YY k e u ^ (j + 1) * (sg (jop k) * u) ^ i / (sg (jop k) * u) ^ (2 * half k) = ((vl (jc k e) • fun u => -(-1) ^ (e / 3) * ind (Act k e u) * YY k e u ^ j * (sg (jop k) * u) ^ i / (sg (jop k) * u) ^ (2 * half k)) + (vl (js k e) * sg (jop k)) • fun u => -(-1) ^ (e / 3) * ind (Act k e u) * YY k e u ^ j * (sg (jop k) * u) ^ (i + 1) / (sg (jop k) * u) ^ (2 * half k)) u
  have := sg_sq (jop k)
  --> this : sg (jop k) * sg (jop k) = 1
  simp [pow_succ, YY]; grind only
include S
omit F in lemma line_eq (e) : Re.val (jc k e) = vl (jc k e) ∧ Re.slope k e = vl (js k e) * sg (jop k) := by
  have a := (sane_spec S).2.1 1 om; have b := (sane_spec S).2.1 3 om
  --> a : jb k (2 * 1) ≤ jb k (2 * 1 + 1) ∧ jb k (2 * 1 + 1) ≤ 576460752303423488 ∧ (kind (jop k) < 2 → jb k (2 * 1 + 1) ≤ 288230376151711744 + 4 * 18014398509481984)
  --> b : jb k (2 * 3) ≤ jb k (2 * 3 + 1) ∧ jb k (2 * 3 + 1) ≤ 576460752303423488 ∧ (kind (jop k) < 2 → jb k (2 * 3 + 1) ≤ 288230376151711744 + 4 * 18014398509481984)
  simp only [Nat.reduceMul, Nat.reduceAdd] at a b
  --> a : jb k 2 ≤ jb k 3 ∧ jb k 3 ≤ 576460752303423488 ∧ (kind (jop k) < 2 → jb k 3 ≤ 360287970189639680)
  --> b : jb k 6 ≤ jb k 7 ∧ jb k 7 ≤ 576460752303423488 ∧ (kind (jop k) < 2 → jb k 7 ≤ 360287970189639680)
  rw [Re.slope, val_eq, val_eq, sg]; /-> ⊢ vl (jc k e) = vl (jc k e) ∧ (vl (js k e) * if jop k % 2 = 0 then 1 else -1) = vl (js k e) * if jop k % 2 = 0 then 1 else -1 -/ simp
  --> ⊢ js k e ≤ 2 * 576460752303423488
  · unfold js ls; /-> ⊢ (have s := if e % 3 = 0 then 288230376151711744 else if kind (jop k) = 0 then 288230376151646208 else if kind (jop k) = 1 then if e % 3 = 1 + jop k % 2 then 288230376151613440 else 288230376151875584 else if e % 3 = 2 then 288230376151711744 else if e / 3 = jop k % 2 then jb k 6 else jb k 7; if jop k % 2 = 0 then s else 576460752303423488 - s) ≤ 2 * 576460752303423488 -/ grind
  --> ⊢ jc k e ≤ 2 * 576460752303423488
  · unfold jc lc; /-> ⊢ (if e % 3 = 0 ∨ 1 < kind (jop k) then if e % 3 = 1 then 288230376151711744 else if e < 3 then jb k 2 else jb k 3 else (if kind (jop k) = 1 then 576460752303357952 else if e % 3 = 1 then 576460752303325184 else 576460752303587328) - if e = 1 then jb k 7 else if e = 2 then jb k 9 else if e = 4 then jb k 6 else jb k 8) ≤ 2 * 576460752303423488 -/ grind
omit S in lemma E_eq (h : e < 6) (l : i+j < 2*half k+nD) (c : kind (jop k) < 2) (b : j < 22) :
    (if OD k (4*e+2) = 0 then 0 else rtab (·/nW%22) (fun z m => if m < nW then XI k (64*e+m) else if nW ≤ m/nW + m%nW then 0 else vl (jc k e) * z (m-nW) + vl (js k e) * sg (jop k) * z (m-(nW-1))) (nW*j+i)) = EE k e j i := by
  split
  --> h✝ : OD k (4 * e + 2) = 0  ⊢ 0 = EE k e j i
  · exact EE_zero F h ‹_›
  --> h✝ : ¬OD k (4 * e + 2) = 0  ⊢ … = EE k e j i
  have : half k < 2 := by rwa [half, if_pos c]
  induction' j with j ih generalizing i <;> rw [rtab] <;> beta_reduce
  --> l : i + 0 < 2 * half k + 22;  b : 0 < 22  ⊢ (long)
  · rw [if_pos om, mul_zero, zero_add, XI_eq F h om] <;> omega
  --> ih : ∀ {i : ℕ}, i + j < 2 * half k + 22 → j < 22 → rtab (fun x => x / 24 % 22) (fun z m => if m < 24 then XI k (64 * e + m) else if 24 ≤ m / 24 + m % 24 then 0 else vl (jc k e) * z (m - 24) + vl (js k e) * sg (jop k) * z (m - (24 - 1))) (24 * j + i) = EE k e j i
  --> l : i + (j + 1) < 2 * half k + 22;  b : j + 1 < 22  ⊢ (long)
  rw [if_neg om, dm_div om, dm_mod om, if_neg om, (om : nW*(j+1)+i-nW = nW*j+i), (om : nW*(j+1)+i-(nW-1) = nW*j+(i+1)), if_pos om, if_pos (by grind), ih om om, ih om om, EE_succ]
lemma MO_eq (l : i+j+1 < 2*half k+nD) (b : j < nJ) (m : Nat) : Val k (fun w => w.1^i * w.2.1^j * w.2.2^m) = MO k i (j+1) * ∫ z in vl (jb k 4)..vl (jb k 5), z^m := by
  trans ((∫ z in vl (jb k 4)..vl (jb k 5), z^m) / (j+1)) • Σ' e < 6, EE k e (j+1) i
  --> ⊢ … = ((∫ (z : ℝ) in vl (jb k 4)..vl (jb k 5), z ^ m) / (↑j + 1)) • ∑ e ∈ range 6, EE k e (j + 1) i
  · simp only [EE, ← map_sum, ← map_smul]
    --> ⊢ … = Fp (… • ∑ x ∈ range 6, fun u => -(-1) ^ (x / 3) * ind (Act k x u) * YY k x u ^ (j + 1) * (sg (jop k) * u) ^ i / (sg (jop k) * u) ^ (2 * half k))
    refine Fp_congr fun u p r => ?_
    --> u : ℝ;  p : 0 < u;  r : Irrational u
    --> ⊢ (ind (Xok k (sg (jop k) * u) ∧ LL k u < HH k u) * ∫ (y : ℝ) in LL k u..HH k u, ∫ (z : ℝ) in vl (jb k 4)..vl (jb k 5), (fun w => w.1 ^ i * w.2.1 ^ j * w.2.2 ^ m) (sg (jop k) * u, y, z)) / (sg (jop k) * u) ^ (2 * half k) = … u
    simp only [Pi.smul_apply, Finset.sum_apply, ← sum_div, ← sum_mul, ← edges S p r (·^(j+1))]; simp; /-> ⊢ … * ((sg (jop k) * u) ^ i * ((HH k u ^ (j + 1) - LL k u ^ (j + 1)) / (↑j + 1)) * ((vl (jb k 5) ^ (m + 1) - vl (jb k 4) ^ (m + 1)) / (↑m + 1))) / (sg (jop k) * u) ^ (2 * half k) = (vl (jb k 5) ^ (m + 1) - vl (jb k 4) ^ (m + 1)) / (↑m + 1) / (↑j + 1) * (ind (Xok k (sg (jop k) * u) ∧ LL k u < HH k u) * (HH k u ^ (j + 1) - LL k u ^ (j + 1)) * (sg (jop k) * u) ^ i / (sg (jop k) * u) ^ (2 * half k)) -/ ring
  --> ⊢ ((∫ (z : ℝ) in vl (jb k 4)..vl (jb k 5), z ^ m) / (↑j + 1)) • ∑ e ∈ range 6, EE k e (j + 1) i = …
  have a e j (h : e = 0 ∨ e = 3) : PW k (22*e+j%22) * XI k (64*e+i) = EE k e (j%22) i := by
    rw [PW_eq _ om, XI_eq F om om, BS, if_pos om, if_neg om, (line_eq S e).1]
    --> ⊢ vl (jc k e) ^ (j % 22) * EE k e 0 i = EE k e (j % 22) i
    have : vl (js k e) = 0 := by simp -dsimp -implicitDefEqProofs [js, ls, (om : e%3 = 0), vl]
    induction' j%22 with j ih; /-> ⊢ vl (jc k e) ^ 0 * EE k e 0 i = EE k e 0 i -/ simp
    --> l : i + j✝¹ + 1 < 2 * half k + 22;  b : j✝¹ < 21;  ih : vl (jc k e) ^ j * EE k e 0 i = EE k e j i
    --> ⊢ vl (jc k e) ^ (j + 1) * EE k e 0 i = EE k e (j + 1) i
    rw [EE_succ, this, ← ih]; /-> ⊢ vl (jc k e) ^ (j + 1) * EE k e 0 i = vl (jc k e) * (vl (jc k e) ^ j * EE k e 0 i) + 0 * sg (jop k) * EE k e j (i + 1) -/ ring
  have c e (h : e = 1 ∨ e = 4) (c : ¬kind (jop k) < 2) : PW k (22*e+(j+1)) * XI k (64*e+(i+(j+1))) = EE k e (j+1) i := by
    rw [PW_eq _ om, XI_eq F om om, BS, if_pos om, if_pos om, (line_eq S e).2]
    --> ⊢ (vl (js k e) * sg (jop k)) ^ (j + 1) * EE k e 0 (i + (j + 1)) = EE k e (j + 1) i
    have : vl (jc k e) = 0 := by rw [jc, lc, if_pos om, if_pos om]; /-> ⊢ vl 288230376151711744 = 0 -/ simp [vl]
    clear a l
    induction' j+1 with j ih generalizing i; /-> ⊢ (vl (js k e) * sg (jop k)) ^ 0 * EE k e 0 (i + 0) = EE k e 0 i -/ simp
    --> b : j✝ < 21;  ih : ∀ {i : ℕ}, (vl (js k e) * sg (jop k)) ^ j * EE k e 0 (i + j) = EE k e j i
    rw [EE_succ, this, ← ih (i := i+1)]; /-> ⊢ … = 0 * EE k e j i + vl (js k e) * sg (jop k) * ((vl (js k e) * sg (jop k)) ^ j * EE k e 0 (i + 1 + j)) -/ ring_nf
  rw [show MO k i (j+1) = (PW k (j+1) * XI k i + PW k (66+(j+1)) * XI k (192+i) + if kind (jop k) < 2 then (if OD k 6 = 0 then 0 else E1 k (nW*(j+1)+i)) + (if OD k 10 = 0 then 0 else E2 k (nW*(j+1)+i)) + (if OD k 18 = 0 then 0 else E4 k (nW*(j+1)+i)) + (if OD k 22 = 0 then 0 else E5 k (nW*(j+1)+i)) else PW k (22+(j+1)) * XI k (64+(i+(j+1))) + PW k (88+(j+1)) * XI k (256+(i+(j+1)))) * IV (j+1) by
    simp only [MO, PV, (om : (j+1)%22 = j+1 ∧ (22+(j+1))%22 = j+1 ∧ (66+(j+1))%22 = j+1 ∧ (88+(j+1))%22 = j+1)]; by_cases h : kind (jop k) < 2 <;> simp only [h, if_true, if_false] <;> ring, IV_eq om]
  have a := And.intro (a 0 (j+1) om) (a 3 (j+1) om)
  --> a : PW k (22 * 0 + (j + 1) % 22) * XI k (64 * 0 + i) = EE k 0 ((j + 1) % 22) i ∧ PW k (22 * 3 + (j + 1) % 22) * XI k (64 * 3 + i) = EE k 3 ((j + 1) % 22) i
  --> ⊢ (long)
  simp only [Nat.mod_eq_of_lt (om : j+1 < 22), Nat.reduceMul, Nat.reduceAdd, zero_add] at a
  --> a : PW k (j + 1) * XI k i = EE k 0 (j + 1) i ∧ PW k (66 + (j + 1)) * XI k (192 + i) = EE k 3 (j + 1) i
  --> ⊢ (long)
  simp only [zero_add, a, sum_range_succ, sum_range_zero, smul_eq_mul]
  split <;> rename_i q
  --> q : kind (jop k) < 2
  --> ⊢ … / (↑j + 1) * (EE k 0 (j + 1) i + EE k 1 (j + 1) i + EE k 2 (j + 1) i + EE k 3 (j + 1) i + EE k 4 (j + 1) i + EE k 5 (j + 1) i) = (EE k 0 (j + 1) i + EE k 3 (j + 1) i + ((((if OD k 6 = 0 then 0 else E1 k (24 * (j + 1) + i)) + if OD k 10 = 0 then 0 else E2 k (24 * (j + 1) + i)) + if OD k 18 = 0 then 0 else E4 k (24 * (j + 1) + i)) + if OD k 22 = 0 then 0 else E5 k (24 * (j + 1) + i))) * (↑(j + 1))⁻¹ * …
  · have E e (h : e < 6) := @E_eq k e i (j+1) _ _ F h l q om
    --> E : ∀ e < 6, (if OD k (4 * e + 2) = 0 then 0 else rtab (fun x => x / 24 % 22) (fun z m => if m < 24 then XI k (64 * e + m) else if 24 ≤ m / 24 + m % 24 then 0 else vl (jc k e) * z (m - 24) + vl (js k e) * sg (jop k) * z (m - (24 - 1))) (24 * (j + 1) + i)) = EE k e (j + 1) i
    rw [← E 1 om, ← E 2 om, ← E 4 om, ← E 5 om]
    simp only [E1, E2, E4, E5, ec1, ec2, ec4, ec5, es1, es2, es4, es5, line_eq S, Nat.reduceMul, Nat.reduceAdd, Nat.reduceSub]; push_cast; ring
  --> q : ¬kind (jop k) < 2
  --> ⊢ … / (↑j + 1) * (EE k 0 (j + 1) i + EE k 1 (j + 1) i + EE k 2 (j + 1) i + EE k 3 (j + 1) i + EE k 4 (j + 1) i + EE k 5 (j + 1) i) = (EE k 0 (j + 1) i + EE k 3 (j + 1) i + (PW k (22 + (j + 1)) * XI k (64 + (i + (j + 1))) + PW k (88 + (j + 1)) * XI k (256 + (i + (j + 1))))) * (↑(j + 1))⁻¹ * …
  have o := (fine_spec F).2.2.2
  rw [if_neg om] at o
  --> o : XL k 10 = 0 ∧ XL k 22 = 0
  have z e (h : XL k (4*e+2) = 0) : EE k e (j+1) i = 0 := .trans (Fp_congr fun u p _ => by simp [Act, JJ, h, (mul_nonneg (Nat.cast_nonneg _) p.le).not_gt]) (map_zero Fp)
  rw [← c 1 om q, ← c 4 om q, z 2 o.1, z 5 o.2]; push_cast; /-> ⊢ … * (EE k 0 (j + 1) i + … + 0 + EE k 3 (j + 1) i + … + 0) = (EE k 0 (j + 1) i + EE k 3 (j + 1) i + (PW k (22 + (j + 1)) * XI k (64 + (i + (j + 1))) + PW k (88 + (j + 1)) * XI k (256 + (i + (j + 1))))) * (↑j + 1)⁻¹ * … -/ ring <;> grind
variable [R : Fact rpFacts]
def ZZ (k l a : Nat) := if l ≤ a then ZL k (nn1*l+a) else 0
omit F in lemma ZZ_eq (a : i < nn1) (b : j < nn1) : ∫ z in vl (jb k 4)..vl (jb k 5), z^(i+j) = BS k 7 * Σ' l < nn1, (2*l+1) * ZZ k l i * ZZ k l j := by
  let h l a := if l ≤ a then HL (16*a+l) else 0
  have hh a b (p : a < nn1) (q : b < nn1) : ∫ z in (0:Real)..1, z^(a+b) = Σ' l < nn1, (2*l+1) * h l a * h l b := by
    have := R.1.2.2.2.1 a p b q
    --> this : (∑ l ∈ range (min a b + 1), ↑(rhil (16 * a + l) % 9223372036854775808) * ↑(rhil (16 * b + l) % 9223372036854775808) * ↑(2 * l + 1)) * ↑(a + b + 1) = 5342931457063200 ^ 2
    rw [show range (min a b+1) = {l ∈ range nn1 | l ≤ a ∧ l ≤ b} by ext; simp; omega, sum_filter, ← div_eq_one_iff_eq nn] at this
    --> this : (∑ a_1 ∈ range 11, if a_1 ≤ a ∧ a_1 ≤ b then ↑(rhil (16 * a + a_1) % 9223372036854775808) * ↑(rhil (16 * b + a_1) % 9223372036854775808) * ↑(2 * a_1 + 1) else 0) * ↑(a + b + 1) / 5342931457063200 ^ 2 = 1
    rw [integral_pow, one_pow, zero_pow om, sub_zero]; nth_rw 1 [← this]; simp only [sum_mul, sum_div]
    --> ⊢ ∑ i ∈ range 11, (if i ≤ a ∧ i ≤ b then ↑(rhil (16 * a + i) % 9223372036854775808) * ↑(rhil (16 * b + i) % 9223372036854775808) * ↑(2 * i + 1) else 0) * ↑(a + b + 1) / 5342931457063200 ^ 2 / (↑(a + b) + 1) = …
    sc l m; by_cases u : l ≤ a <;> by_cases v : l ≤ b <;> simp [h, u, v, HL]; /-> l : ℕ;  m : l < 11;  u : l ≤ a;  v : l ≤ b  ⊢ ↑(rhil (16 * a + l) % 9223372036854775808) * ↑(rhil (16 * b + l) % 9223372036854775808) * (2 * ↑l + 1) * (↑a + ↑b + 1) / 5342931457063200 ^ 2 / (↑a + ↑b + 1) = (2 * ↑l + 1) * (↑(rhil (16 * a + l) % 9223372036854775808) * 5342931457063200⁻¹) * (↑(rhil (16 * b + l) % 9223372036854775808) * 5342931457063200⁻¹) -/ field_simp
  have z l a (p : a < nn1) : ZZ k l a = Σ' m < a+1, a.choose m * BS k 6^(a-m) * BS k 7^m * h l m := by
    simp only [h, mul_ite, mul_zero, ← sum_filter]
    --> ⊢ ZZ k l a = ∑ a_1 ∈ range (a + 1) with l ≤ a_1, ↑(a.choose a_1) * BS k 6 ^ (a - a_1) * BS k 7 ^ a_1 * HL (16 * a_1 + l)
    rw [show {m ∈ range (a+1) | l ≤ m} = Ico l (a+1) by ext; simp; omega, sum_Ico_eq_sum_range, ZZ, ZL, dm_div p, dm_mod p]
    --> ⊢ (if l ≤ a then ∑ l_919 ∈ range (a + 1 - l), ZB k (11 * a + (l + l_919)) * HL (16 * (l + l_919) + l) else 0) = ∑ k_1 ∈ range (a + 1 - l), ↑(a.choose (l + k_1)) * BS k 6 ^ (a - (l + k_1)) * BS k 7 ^ (l + k_1) * HL (16 * (l + k_1) + l)
    split; swap; /-> h✝ : ¬l ≤ a  ⊢ 0 = ∑ k_1 ∈ range (a + 1 - l), ↑(a.choose (l + k_1)) * BS k 6 ^ (a - (l + k_1)) * BS k 7 ^ (l + k_1) * HL (16 * (l + k_1) + l) -/ simp [(om : a+1-l = 0)]
    --> h✝ : l ≤ a
    --> ⊢ ∑ l_919 ∈ range (a + 1 - l), ZB k (11 * a + (l + l_919)) * HL (16 * (l + l_919) + l) = ∑ k_1 ∈ range (a + 1 - l), ↑(a.choose (l + k_1)) * BS k 6 ^ (a - (l + k_1)) * BS k 7 ^ (l + k_1) * HL (16 * (l + k_1) + l)
    sc m c; /-> m : ℕ;  c : m < a + 1 - l  ⊢ ZB k (11 * a + (l + m)) * HL (16 * (l + m) + l) = ↑(a.choose (l + m)) * BS k 6 ^ (a - (l + m)) * BS k 7 ^ (l + m) * HL (16 * (l + m) + l) -/ rw [ZB, dm_div om, dm_mod om, if_pos om, BN_eq om om, ZP, ZP, Nat.div_eq_of_lt om, Nat.mod_eq_of_lt om, (om : (nn1+(l+m))/nn1 = 1), (om : (nn1+(l+m))%nn1 = l+m)]
  have s := (sane_spec S).2.1 2 om
  --> s : jb k (2 * 2) ≤ jb k (2 * 2 + 1) ∧ jb k (2 * 2 + 1) ≤ 576460752303423488 ∧ (kind (jop k) < 2 → jb k (2 * 2 + 1) ≤ 288230376151711744 + 4 * 18014398509481984)
  simp only [Nat.reduceMul, Nat.reduceAdd] at s
  --> s : jb k 4 ≤ jb k 5 ∧ jb k 5 ≤ 576460752303423488 ∧ (kind (jop k) < 2 → jb k 5 ≤ 360287970189639680)
  trans BS k 7 • ∫ z in (0:Real)..1, (BS k 7 * z + BS k 6)^(i+j)
  --> ⊢ … = BS k 7 • ∫ (z : ℝ) in 0..1, (BS k 7 * z + BS k 6) ^ (i + j)
  · rw [intervalIntegral.smul_integral_comp_mul_add (·^(i+j))]; /-> ⊢ … = ∫ (x : ℝ) in BS k 7 * 0 + BS k 6..BS k 7 * 1 + BS k 6, x ^ (i + j) -/ simp [BS, @val_eq (jb k 4) om, @val_eq (jb k 5) om]
  --> ⊢ BS k 7 • ∫ (z : ℝ) in 0..1, (BS k 7 * z + BS k 6) ^ (i + j) = …
  congr 1
  --> ⊢ ∫ (z : ℝ) in 0..1, (BS k 7 * z + BS k 6) ^ (i + j) = ∑ l ∈ range 11, (2 * ↑l + 1) * ZZ k l i * ZZ k l j
  simp only [pow_add, add_pow, sum_mul, mul_sum, z _ _ a, z _ _ b, sum_comm (s := range nn1)]
  --> ⊢ ∫ (z : ℝ) in 0..1, ∑ x ∈ range (j + 1), ∑ i_1 ∈ range (i + 1), (BS k 7 * z) ^ i_1 * BS k 6 ^ (i - i_1) * ↑(i.choose i_1) * ((BS k 7 * z) ^ x * BS k 6 ^ (j - x) * ↑(j.choose x)) = ∑ x ∈ range (j + 1), ∑ y ∈ range (i + 1), ∑ x_1 ∈ range 11, (2 * ↑x_1 + 1) * (↑(i.choose y) * BS k 6 ^ (i - y) * BS k 7 ^ y * h x_1 y) * (↑(j.choose x) * BS k 6 ^ (j - x) * BS k 7 ^ x * h x_1 x)
  rw [intervalIntegral.integral_finset_sum fun _ _ => Continuous.intervalIntegrable fp ..]; sc m p
  --> m : ℕ;  p : m < j + 1
  --> ⊢ ∫ (x : ℝ) in 0..1, ∑ i_1 ∈ range (i + 1), (BS k 7 * x) ^ i_1 * BS k 6 ^ (i - i_1) * ↑(i.choose i_1) * ((BS k 7 * x) ^ m * BS k 6 ^ (j - m) * ↑(j.choose m)) = ∑ y ∈ range (i + 1), ∑ x ∈ range 11, (2 * ↑x + 1) * (… * h x y) * (↑(j.choose m) * BS k 6 ^ (j - m) * BS k 7 ^ m * h x m)
  rw [intervalIntegral.integral_finset_sum fun _ _ => Continuous.intervalIntegrable fp ..]; sc n q
  --> n : ℕ;  q : n < i + 1
  --> ⊢ ∫ (x : ℝ) in 0..1, (BS k 7 * x) ^ n * BS k 6 ^ (i - n) * ↑(i.choose n) * … = ∑ x ∈ range 11, (2 * ↑x + 1) * (↑(i.choose n) * BS k 6 ^ (i - n) * BS k 7 ^ n * h x n) * …
  convert congr(i.choose n * BS k 6^(i-n) * BS k 7^(n+m) * j.choose m * BS k 6^(j-m) * $(hh n m om om)) using 1
  --> ⊢ … = ↑(i.choose n) * BS k 6 ^ (i - n) * BS k 7 ^ (n + m) * ↑(j.choose m) * BS k 6 ^ (j - m) * ∫ (z : ℝ) in 0..1, z ^ (n + m)
  · rw [← intervalIntegral.integral_const_mul]; /-> ⊢ … = ∫ (x : ℝ) in 0..1, … * x ^ (n + m) -/ cr
  --> ⊢ … = ↑(i.choose n) * BS k 6 ^ (i - n) * BS k 7 ^ (n + m) * ↑(j.choose m) * BS k 6 ^ (j - m) * ∑ l ∈ range 11, (2 * ↑l + 1) * h l n * h l m
  · rw [mul_sum]; /-> ⊢ … = ∑ i_1 ∈ range 11, … * ((2 * ↑i_1 + 1) * h i_1 n * h i_1 m) -/ cr
def LPo (k c s : Nat) (w : X) := S3 fun i j l => rpoly k c i j l * (w.1^xdeg k s i j * w.2.1^j * w.2.2^l)
omit S F in @[fun_prop] lemma LPo_cont : Continuous (LPo k c s) := by unfold LPo S3; /-> ⊢ Continuous fun w => ∑ i ∈ range 11, ∑ j ∈ range (11 - i), ∑ l ∈ range (11 - i - j), (fun i j l => rpoly k c i j l * (w.1 ^ xdeg k s i j * w.2.1 ^ j * w.2.2 ^ l)) i j l -/ fun_prop
omit S F in lemma rpoly_zero {c l} (p : i+j+l < nn1) (h : c = 1 ∧ live (jb k 11) = 0 ∨ 2 ≤ kind (jop k) ∧ nN ≤ i+j+l) : rpoly k c i j l = 0 := by
  obtain h | ⟨h, r⟩ := h; /-> h : c = 1 ∧ live (jb k 11) = 0 -/ simp [rpoly, cf, h.1, PC_zero (.inr h.2)]
  --> h : 2 ≤ kind (jop k);  r : 10 ≤ i + j + l
  have : perm (jop k) ≠ 0 ∧ perm (jop k) ≠ 1 := by rw [perm, if_neg om]; /-> ⊢ 2 + jop k / 2 % 2 ≠ 0 ∧ 2 + jop k / 2 % 2 ≠ 1 -/ omega
  simp (disch := omega) only [rpoly, cf, this, if_false, PC_zero, if_pos]
  --> ⊢ (if c = 0 then 0 - if perm (jop k) = 2 then 0 else 0 else if c = 1 then if (side + kind (jop k) / 3) % 2 = 1 ∨ 32 ≤ jop k then if perm (jop k) = 2 then 0 else 0 else -if perm (jop k) = 2 then 0 else 0 else if kind (jop k) = 2 then 0 else 0 + if jop k < 16 ∧ j + l = 0 then LG (jb k 13) i else 0) = 0
  by_cases q : j+l = 0; swap; simp only [q]; /-> q : ¬j + l = 0  ⊢ (if c = 0 then … else if c = 1 then … else if kind (jop k) = 2 then 0 else 0 + if jop k < 16 ∧ False then LG (jb k 13) i else 0) = 0 -/ simp
  --> q : j + l = 0
  obtain rfl : i = nN := om
  --> ⊢ (if c = 0 then … else if c = 1 then … else if kind (jop k) = 2 then 0 else 0 + if jop k < 16 ∧ j + l = 0 then LG (jb k 13) 10 else 0) = 0
  simp [LG, Re.LT, lam, sv]
omit S F in lemma ZT_eq (c) (h : i+j < nn1) (l) : (if i+j+l < nn1 then row (ZT k) c i j l else 0) = Σ' m < nn1-i-j, ZZ k l m * rpoly k c i j m := by
  simp only [ZZ, ite_mul, zero_mul, ← sum_filter]
  --> ⊢ … = ∑ a ∈ range (11 - i - j) with l ≤ a, ZL k (11 * l + a) * rpoly k c i j a
  rw [show {m ∈ range (nn1-i-j) | l ≤ m} = Ico l (nn1-i-j) by ext; simp; omega, sum_Ico_eq_sum_range]
  --> ⊢ … = ∑ k_1 ∈ range (11 - i - j - l), ZL k (11 * l + (l + k_1)) * rpoly k c i j (l + k_1)
  split; swap; /-> h✝ : ¬i + j + l < 11  ⊢ 0 = ∑ k_1 ∈ range (11 - i - j - l), ZL k (11 * l + (l + k_1)) * rpoly k c i j (l + k_1) -/ simp [(om : nn1-i-j-l = 0)]
  --> h✝ : i + j + l < 11
  --> ⊢ row (ZT k) c i j l = ∑ k_1 ∈ range (11 - i - j - l), ZL k (11 * l + (l + k_1)) * rpoly k c i j (l + k_1)
  simp only [row, ZT, room, rdec_eq ‹i+j+l < _›]
  --> ⊢ (if (if c = 1 ∧ (if live (jb k 11) = 0 ∧ kind (jop k) < 4 then 1 else 3) = 1 then 0 else 11 - i - j - l - min (kind (jop k) / 2) 1) = 0 then 0 else ∑ x ∈ range (11 - i - j - l - min (kind (jop k) / 2) 1), ZL k (11 * l + (l + x)) * PO k (286 * c + (roff (16 * i + j) + l) + x)) = …
  refine ite_eq_iff'.2 ⟨fun z => (sum_eq_zero fun m p => by rw [mem_range] at p; rw [rpoly_zero om gr, mul_zero]).symm, fun z => sum_subset_zero_on_sdiff (range_mono om) (fun m p => ?_) fun m p => ?_⟩ <;> simp only [mem_sdiff, mem_range] at p
  --> z : ¬(if c = 1 ∧ (if live (jb k 11) = 0 ∧ kind (jop k) < 4 then 1 else 3) = 1 then 0 else 11 - i - j - l - min (kind (jop k) / 2) 1) = 0
  --> m : ℕ;  p : m < 11 - i - j - l ∧ ¬m < 11 - i - j - l - min (kind (jop k) / 2) 1
  --> ⊢ ZL k (11 * l + (l + m)) * rpoly k c i j (l + m) = 0
  · rw [rpoly_zero om om, mul_zero]
  --> z : ¬(if c = 1 ∧ (if live (jb k 11) = 0 ∧ kind (jop k) < 4 then 1 else 3) = 1 then 0 else 11 - i - j - l - min (kind (jop k) / 2) 1) = 0
  --> m : ℕ;  p : m < 11 - i - j - l - min (kind (jop k) / 2) 1
  --> ⊢ ZL k (11 * l + (l + m)) * PO k (286 * c + (roff (16 * i + j) + l) + m) = ZL k (11 * l + (l + m)) * rpoly k c i j (l + m)
  rw [add_assoc, add_assoc]; simp only [PO, room, @rdec_eq i j (l+m) om]; /-> ⊢ (ZL k (11 * l + (l + m)) * if (if c = 1 ∧ (if live (jb k 11) = 0 ∧ kind (jop k) < 4 then 1 else 3) = 1 then 0 else 11 - i - j - (l + m) - min (kind (jop k) / 2) 1) = 0 then 0 else rpoly k c i j (l + m)) = … -/ rw [if_neg gr]
def RK (A B : F3) (M : Nat → F3) := S3 fun a j l => Σ' b < nn1, Σ' i < nn1-b, (2*l+1) * A a j l * (if b+i+l < nn1 then B b i l else 0) * M a j b i
omit S F in lemma rker_eq {A B : F3} {M : Nat → F3} {Q : Nat → Nat → F3} {n} (h : n ≤ nn1) (z : ∀ a j l, n ≤ a+j+l ∧ a+j+l < nn1 → A a j l = 0 ∧ B a j l = 0) (e : ∀ a j l b i, a+j+l < n → b+i+l < n → Q a j l b i = (2*l+1) * B b i l * M a j b i) :
    (Σ' a < n, Σ' j < n-a, Σ' l < n-a-j, (Σ' b < n, Σ' i < n-b-l, Q a j l b i) * A a j l) = RK A B M := by
  have s {m n} {f g : Nat → Real} (h : m ≤ n) (z : ∀ i < n, m ≤ i → g i = 0) (e : ∀ i < m, f i = g i) : (range m).sum f = (range n).sum g := sum_subset_zero_on_sdiff (range_mono h) (by simpa) (by simpa)
  have o {n} {f : Nat → Real} (z : ∀ i < n, f i = 0) : (range n).sum f = 0 := sum_eq_zero (by simpa)
  refine s h (fun a _ _ => o fun j _ => o fun l _ => by simp [z a j l om]) fun a _ => s om (fun j _ _ => o fun l _ => by simp [z a j l om]) fun j _ => s om (fun l _ _ => by simp [z a j l om]) fun l _ => ?_
  --> a : ℕ;  x✝² : a < n;  j : ℕ;  x✝¹ : j < n - a;  l : ℕ;  x✝ : l < n - a - j
  --> ⊢ … = (fun a j l => ∑ b ∈ range 11, ∑ i ∈ range (11 - b), ((2 * ↑l + 1) * A a j l * if b + i + l < 11 then B b i l else 0) * M a j b i) a j l
  have y b i (h : n ≤ b+i+l) : (if b+i+l < nn1 then B b i l else 0) = 0 := ite_eq_right_iff.2 fun _ => (z _ _ _ om).2
  simp only [sum_mul]
  --> ⊢ ∑ x ∈ range n, ∑ i ∈ range (n - x - l), Q a j l x i * A a j l = …
  refine s h (fun b _ _ => o fun i _ => by rw [y _ _ om]; ring) fun b _ => s om (fun i _ _ => by rw [y _ _ om]; ring) fun i _ => ?_
  --> b : ℕ;  x✝¹ : b < n;  i : ℕ;  x✝ : i < n - b - l
  --> ⊢ Q a j l b i * A a j l = ((2 * ↑l + 1) * A a j l * if b + i + l < 11 then B b i l else 0) * M a j b i
  rw [e _ _ _ _ _ om om, if_pos om]; /-> ⊢ (2 * ↑l + 1) * B b i l * M a j b i * A a j l = (2 * ↑l + 1) * A a j l * B b i l * M a j b i -/ ring
def MM (k s t a j b i : Nat) := MO k (xdeg k s a j + xdeg k t b i) (j+i+1)
lemma Val_LPo (c s d t) : Val k (fun w => LPo k c s w * LPo k d t w) = BS k 7 * RK (row (ZT k) c) (row (ZT k) d) (MM k s t) := by
  have x s a j (h : a+j < nn1) : xdeg k s a j + j ≤ half k + nN := by unfold xdeg half; clear * - h; /-> ⊢ (if s = 0 then a + if kind (jop k) < 2 then 0 else if kind (jop k) < 2 then kind (jop k) else if jop k / 4 = 7 then 14 else 10 else if kind (jop k) = 2 then (if kind (jop k) < 2 then kind (jop k) else if jop k / 4 = 7 then 14 else 10) + a - j else 10 - a - j) + j ≤ (if kind (jop k) < 2 then kind (jop k) else if jop k / 4 = 7 then 14 else 10) + 10 -/ grind
  have u n (f : Nat → Real) (h : n ≤ nn1) : (Σ' l < n, f l) = Σ' l < nn1, if l < n then f l else 0 := by rw [← sum_filter]; congr; ext; simp; /-> ⊢ a✝ < n → a✝ < 11 -/ omega
  conv_lhs => enter [2, w, 1]; rw [LPo, S3]
  --> ⊢ (Val k fun w => (∑ i ∈ range 11, ∑ j ∈ range (11 - i), ∑ l ∈ range (11 - i - j), rpoly k c i j l * (w.1 ^ xdeg k s i j * w.2.1 ^ j * w.2.2 ^ l)) * LPo k d t w) = …
  simp (disch := fun_prop) only [sum_mul, Val_sum]
  --> ⊢ (∑ x ∈ range 11, ∑ x_1 ∈ range (11 - x), ∑ i ∈ range (11 - x - x_1), Val k fun w => rpoly k c x x_1 i * (w.1 ^ xdeg k s x x_1 * w.2.1 ^ x_1 * w.2.2 ^ i) * LPo k d t w) = …
  rw [RK, S3, mul_sum]; sc a p; rw [mul_sum]; sc j q
  --> a : ℕ;  p : a < 11;  j : ℕ;  q : j < 11 - a
  --> ⊢ (∑ i ∈ range (11 - a - j), Val k fun w => rpoly k c a j i * (w.1 ^ xdeg k s a j * w.2.1 ^ j * w.2.2 ^ i) * LPo k d t w) = BS k 7 * ∑ l ∈ range (11 - a - j), ∑ b ∈ range 11, ∑ i ∈ range (11 - b), ((2 * ↑l + 1) * row (ZT k) c a j l * if b + i + l < 11 then row (ZT k) d b i l else 0) * MM k s t a j b i
  trans BS k 7 * Σ' l < nn1, Σ' b < nn1, Σ' i < nn1-b, (2*l+1) * (if a+j+l < nn1 then row (ZT k) c a j l else 0) * (if b+i+l < nn1 then row (ZT k) d b i l else 0) * MM k s t a j b i; swap
  --> ⊢ BS k 7 * ∑ l ∈ range 11, ∑ b ∈ range 11, ∑ i ∈ range (11 - b), (((2 * ↑l + 1) * if a + j + l < 11 then row (ZT k) c a j l else 0) * …) * MM k s t a j b i = BS k 7 * ∑ l ∈ range (11 - a - j), ∑ b ∈ range 11, ∑ i ∈ range (11 - b), ((2 * ↑l + 1) * row (ZT k) c a j l * if b + i + l < 11 then row (ZT k) d b i l else 0) * MM k s t a j b i
  · rw [u (nn1-a-j) _ om]; congr 1; sc l r; simp only [(om : l < nn1-a-j ↔ a+j+l < nn1)]; /-> l : ℕ;  r : l < 11  ⊢ … = if a + j + l < 11 then … else 0 -/ split <;> simp [row]
  --> ⊢ … = BS k 7 * ∑ l ∈ range 11, ∑ b ∈ range 11, ∑ i ∈ range (11 - b), (((2 * ↑l + 1) * if a + j + l < 11 then row (ZT k) c a j l else 0) * …) * MM k s t a j b i
  simp (disch := fun_prop) only [LPo, S3, mul_sum _ _ (_*_), Val_sum]
  --> ⊢ (∑ x ∈ range (11 - a - j), ∑ x_1 ∈ range 11, ∑ x_2 ∈ range (11 - x_1), ∑ i ∈ range (11 - x_1 - x_2), Val k fun w => rpoly k c a j x * (w.1 ^ xdeg k s a j * w.2.1 ^ j * w.2.2 ^ x) * (rpoly k d x_1 x_2 i * (w.1 ^ xdeg k t x_1 x_2 * w.2.1 ^ x_2 * w.2.2 ^ i))) = …
  rw [sum_comm, eq_comm, sum_comm, mul_sum]; sc b r
  --> b : ℕ;  r : b < 11
  --> ⊢ BS k 7 * ∑ x ∈ range 11, ∑ i ∈ range (11 - b), (((2 * ↑x + 1) * if a + j + x < 11 then row (ZT k) c a j x else 0) * if b + i + x < 11 then row (ZT k) d b i x else 0) * MM k s t a j b i = ∑ x ∈ range (11 - a - j), ∑ x_1 ∈ range (11 - b), ∑ i ∈ range (11 - b - x_1), Val k fun w => … * (rpoly k d b x_1 i * (w.1 ^ xdeg k t b x_1 * w.2.1 ^ x_1 * w.2.2 ^ i))
  rw [sum_comm, eq_comm, sum_comm, mul_sum]; sc i v
  --> i : ℕ;  v : i < 11 - b
  --> ⊢ (∑ x ∈ range (11 - a - j), ∑ i_1 ∈ range (11 - b - i), Val k fun w => … * (rpoly k d b i i_1 * (w.1 ^ xdeg k t b i * w.2.1 ^ i * w.2.2 ^ i_1))) = BS k 7 * ∑ x ∈ range 11, (((2 * ↑x + 1) * if a + j + x < 11 then row (ZT k) c a j x else 0) * if b + i + x < 11 then row (ZT k) d b i x else 0) * MM k s t a j b i
  simp only [@ZT_eq k a j _ _ _ c om, @ZT_eq k b i _ _ _ d om, mul_sum, sum_mul, sum_comm (s := range nn1)]
  --> ⊢ … = ∑ x ∈ range (11 - b - i), ∑ x_1 ∈ range (11 - a - j), ∑ i_1 ∈ range 11, BS k 7 * ((2 * ↑i_1 + 1) * (ZZ k i_1 x_1 * rpoly k c a j x_1) * (ZZ k i_1 x * rpoly k d b i x) * MM k s t a j b i)
  rw [sum_comm]; sc m y; sc n z
  --> m : ℕ;  y : m < 11 - b - i;  n : ℕ;  z : n < 11 - a - j
  --> ⊢ (Val k fun w => rpoly k c a j n * (w.1 ^ xdeg k s a j * w.2.1 ^ j * w.2.2 ^ n) * (rpoly k d b i m * (w.1 ^ xdeg k t b i * w.2.1 ^ i * w.2.2 ^ m))) = ∑ i_1 ∈ range 11, BS k 7 * ((2 * ↑i_1 + 1) * (ZZ k i_1 n * rpoly k c a j n) * (ZZ k i_1 m * rpoly k d b i m) * MM k s t a j b i)
  have := x s a j om; have := x t b i om
  --> this✝ : xdeg k s a j + j ≤ half k + 10;  this : xdeg k t b i + i ≤ half k + 10
  have := congr(rpoly k c a j n * rpoly k d b i m * $(MO_eq S F (i := xdeg k s a j + xdeg k t b i) (j := j+i) om om (n+m)))
  --> this : (rpoly k c a j n * rpoly k d b i m * Val k fun w => w.1 ^ (xdeg k s a j + xdeg k t b i) * w.2.1 ^ (j + i) * w.2.2 ^ (n + m)) = rpoly k c a j n * rpoly k d b i m * (MO k (xdeg k s a j + xdeg k t b i) (j + i + 1) * ∫ (z : ℝ) in vl (jb k 4)..vl (jb k 5), z ^ (n + m))
  rw [← Val_mul, ZZ_eq S om om] at this
  --> this : (Val k fun w => rpoly k c a j n * rpoly k d b i m * (… * w.2.2 ^ (n + m))) = rpoly k c a j n * rpoly k d b i m * (… * (BS k 7 * ∑ l ∈ range 11, (2 * ↑l + 1) * ZZ k l n * ZZ k l m))
  convert this using 1
  --> ⊢ … = Val k fun w => rpoly k c a j n * rpoly k d b i m * (w.1 ^ (xdeg k s a j + xdeg k t b i) * w.2.1 ^ (j + i) * w.2.2 ^ (n + m))
  · cr
  --> ⊢ … = rpoly k c a j n * rpoly k d b i m * (MO k (xdeg k s a j + xdeg k t b i) (j + i + 1) * (BS k 7 * ∑ l ∈ range 11, (2 * ↑l + 1) * ZZ k l n * ZZ k l m))
  · simp only [mul_sum, MM]; sc l o; /-> l : ℕ;  o : l < 11  ⊢ BS k 7 * ((2 * ↑l + 1) * (ZZ k l n * rpoly k c a j n) * (ZZ k l m * rpoly k d b i m) * …) = rpoly k c a j n * rpoly k d b i m * (MO k (xdeg k s a j + xdeg k t b i) (j + i + 1) * (BS k 7 * ((2 * ↑l + 1) * ZZ k l n * ZZ k l m))) -/ ring_nf
theorem go_eq : go k = Val k fun w => letI r := LPo k 0 0 w + if kind (jop k) < 2 then 0 else LPo k 2 1 w; r * LPo k 1 0 w + wt k * r^2 := by
  have z (h : ¬kind (jop k) < 2) c {a j l} (p : nN ≤ a+j+l ∧ a+j+l < nn1) : row (ZT k) c a j l = 0 := by
    refine (if_pos p.2).symm.trans ((ZT_eq c om l).trans (sum_eq_zero fun m _ => ?_))
    --> m : ℕ;  x✝ : m ∈ range (11 - a - j)  ⊢ ZZ k l m * rpoly k c a j m = 0
    rw [ZZ]; split; swap; /-> h✝ : ¬l ≤ m  ⊢ 0 * rpoly k c a j m = 0 -/ simp
    --> h✝ : l ≤ m  ⊢ ZL k (11 * l + m) * rpoly k c a j m = 0
    rw [rpoly_zero (by grind) om, mul_zero]
  have e t : term k t = (if t < 2 then 1 else 0) * RK (row (ZT k) (if t = 0 then 0 else 2)) (row (ZT k) 1) (MM k t (t/2)) + (t%2+1 : Nat) * wt k * RK (row (ZT k) (if t = 0 then 0 else 2)) (row (ZT k) (t/2*2)) (MM k t (t/2)) ∨ 3 ≤ t ∨ kind (jop k) < 2 ∧ 0 < t := by
    refine or_iff_not_imp_right.2 fun n => ?_
    --> n : ¬(3 ≤ t ∨ kind (jop k) < 2 ∧ 0 < t)
    --> ⊢ term k t = (if t < 2 then 1 else 0) * RK (row (ZT k) (if t = 0 then 0 else 2)) (row (ZT k) 1) (MM k t (t / 2)) + ↑(t % 2 + 1) * wt k * RK (row (ZT k) (if t = 0 then 0 else 2)) (row (ZT k) (t / 2 * 2)) (MM k t (t / 2))
    trans RK (row (ZT k) (if t = 0 then 0 else 2)) (fun a j l => (if t < 2 then 1 else 0) * row (ZT k) 1 a j l + (t%2+1 : Nat) * wt k * row (ZT k) (t/2*2) a j l) (MM k t (t/2))
    --> ⊢ term k t = RK … (fun a j l => (if t < 2 then 1 else 0) * row (ZT k) 1 a j l + ↑(t % 2 + 1) * wt k * row (ZT k) (t / 2 * 2) a j l) (MM k t (t / 2))
    · have : kind (jop k) < 2 ∨ nN ≤ half k := by unfold half; clear * -; /-> ⊢ kind (jop k) < 2 ∨ 10 ≤ if kind (jop k) < 2 then kind (jop k) else if jop k / 4 = 7 then 14 else 10 -/ grind
      rw [term]; refine (ite_eq_iff'.2 ⟨fun h => ?_, fun h => ite_eq_iff'.2 ⟨fun _ => ?_, fun _ => ite_eq_iff'.2 ⟨fun _ => ?_, fun _ => ?_⟩⟩⟩) <;> refine rker_eq om (fun a j l p => by first | omega | simp only [z h _ p]; simp <;> (first | (push_cast <;> aesop; done) | (norm_num at * <;> aesop; done))) fun a j l b i _ _ => ?_
      --> h : kind (jop k) < 2;  a j l b i : ℕ;  x✝¹ : a + j + l < 11;  x✝ : b + i + l < 11
      --> ⊢ TB k t (roff (16 * b + i) + l) l * TM k t (a + b) (j + i) = (2 * ↑l + 1) * ((if t < 2 then 1 else 0) * row (ZT k) 1 b i l + ↑(t % 2 + 1) * wt k * row (ZT k) (t / 2 * 2) b i l) * MM k t (t / 2) a j b i
      all_goals rw [TB, TM, MM, min_eq_left om]; refine congrArg₂ _ (by simp [row] <;> (norm_cast <;> bound)) (congrArg (MO k · _) ?_); unfold xdeg; clear z; grind only
    --> ⊢ RK … (fun a j l => (if t < 2 then 1 else 0) * row (ZT k) 1 a j l + ↑(t % 2 + 1) * wt k * row (ZT k) (t / 2 * 2) a j l) (MM k t (t / 2)) = (if t < 2 then 1 else 0) * RK … (row (ZT k) 1) (MM k t (t / 2)) + ↑(t % 2 + 1) * wt k * RK (row (ZT k) (if t = 0 then 0 else 2)) (row (ZT k) (t / 2 * 2)) (MM k t (t / 2))
    simp only [RK, S3_mul, S3_add, mul_sum, ← sum_add_distrib]
    refine S3_congr fun _ _ l _ => ?_; sc b p; sc i q
    --> l : ℕ;  x✝ : x✝² + x✝¹ + l < 11;  b : ℕ;  p : b < 11;  i : ℕ;  q : i < 11 - b  ⊢ (long)
    by_cases h : b+i+l < nn1 <;> simp only [h, if_true, if_false] <;> ring
  have v := Val_LPo S F
  --> v : ∀ (c s d t : ℕ), (Val k fun w => LPo k c s w * LPo k d t w) = BS k 7 * RK (row (ZT k) c) (row (ZT k) d) (MM k s t)
  have p : MM k 2 1 = MM k 1 1 := by ext; /-> ⊢ MM k 2 1 x✝³ x✝² x✝¹ x✝ = MM k 1 1 x✝³ x✝² x✝¹ x✝ -/ simp [MM, xdeg]
  rw [go, if_pos F]; split <;> rw [sum_congr rfl fun t m => (e t).resolve_right (by rw [mem_range] at m; omega)] <;> simp only [sum_range_succ, p]
  --> h✝ : kind (jop k) < 2  ⊢ (long)
  · trans Val k fun w => LPo k 0 0 w * LPo k 1 0 w + wt k * (LPo k 0 0 w * LPo k 0 0 w); swap; /-> ⊢ (Val k fun w => LPo k 0 0 w * LPo k 1 0 w + wt k * (LPo k 0 0 w * LPo k 0 0 w)) = Val k fun w => (LPo k 0 0 w + 0) * LPo k 1 0 w + wt k * (LPo k 0 0 w + 0) ^ 2 -/ cr
    simp (disch := fun_prop) only [Val_add, Val_mul, v]; norm_num; /-> ⊢ (RK (row (ZT k) 0) (row (ZT k) 1) (MM k 0 0) + wt k * RK (row (ZT k) 0) (row (ZT k) 0) (MM k 0 0)) * BS k 7 = BS k 7 * RK (row (ZT k) 0) (row (ZT k) 1) (MM k 0 0) + wt k * (BS k 7 * RK (row (ZT k) 0) (row (ZT k) 0) (MM k 0 0)) -/ ring
  --> h✝ : ¬kind (jop k) < 2  ⊢ (long)
  · trans Val k fun w => LPo k 0 0 w * LPo k 1 0 w + LPo k 2 1 w * LPo k 1 0 w + wt k * (LPo k 0 0 w * LPo k 0 0 w + 2 * (LPo k 2 1 w * LPo k 0 0 w) + LPo k 2 1 w * LPo k 2 1 w); swap; /-> ⊢ (Val k fun w => LPo k 0 0 w * LPo k 1 0 w + LPo k 2 1 w * LPo k 1 0 w + wt k * (LPo k 0 0 w * LPo k 0 0 w + 2 * (LPo k 2 1 w * LPo k 0 0 w) + LPo k 2 1 w * LPo k 2 1 w)) = Val k fun w => (LPo k 0 0 w + LPo k 2 1 w) * LPo k 1 0 w + wt k * (LPo k 0 0 w + LPo k 2 1 w) ^ 2 -/ cr
    simp (disch := fun_prop) only [Val_add, Val_mul, v]; norm_num; ring
omit F in lemma Val_empty (h : (Σ' e < 6, AC k e) = 0) : Val k f = 0 := by
  refine .trans (Fp_congr fun u p r => ?_) (map_zero Fp)
  --> u : ℝ;  p : 0 < u;  r : Irrational u
  --> ⊢ (ind (Xok k (sg (jop k) * u) ∧ LL k u < HH k u) * ∫ (y : ℝ) in LL k u..HH k u, ∫ (z : ℝ) in vl (jb k 4)..vl (jb k 5), f (sg (jop k) * u, y, z)) / (sg (jop k) * u) ^ (2 * half k) = 0 u
  have := edges S p r id
  --> this : ind (Xok k (sg (jop k) * u) ∧ LL k u < HH k u) * (id (HH k u) - id (LL k u)) = ∑ e ∈ range 6, -(-1) ^ (e / 3) * ind (Act k e u) * id (YY k e u)
  rw [sum_eq_zero fun e m => by simp [act_iff p, JJ, ← AC.eq_1, sum_eq_zero_iff.1 h e m, (mul_nonneg (Nat.cast_nonneg _) p.le).not_gt]] at this
  --> this : ind (Xok k (sg (jop k) * u) ∧ LL k u < HH k u) * (id (HH k u) - id (LL k u)) = 0
  clear * - this; simp; /-> ⊢ (… = 0 ∨ … = 0) ∨ (sg (jop k) = 0 ∨ u = 0) ∧ ¬half k = 0 -/ grind [ind]

end RP
end
end

section -- R.Job


open Finset Numerics MeasureTheory
noncomputable section
namespace RP
open Re
variable {k r c o : Nat} {p w : X} {x y z : Real}
def jx (o : Nat) : X ≃ᵐ X := letI s : X ≃ᵐ X := .prodCongr (.refl _) .prodComm; letI r : X ≃ᵐ X := .trans .prodComm .prodAssoc
  match perm o with | 0 => .refl _ | 1 => s | 2 => r | _ => s.trans r
lemma jx_ap : jx o p = match perm o with | 0 => p | 1 => (p.1, p.2.2, p.2.1) | 2 => (p.2.1, p.2.2, p.1) | _ => (p.2.2, p.2.1, p.1) := by
  unfold jx; /-> ⊢ (match perm o with | 0 => MeasurableEquiv.refl X | 1 => (MeasurableEquiv.refl ℝ).prodCongr MeasurableEquiv.prodComm | 2 => MeasurableEquiv.prodComm.trans MeasurableEquiv.prodAssoc | x => ((MeasurableEquiv.refl ℝ).prodCongr MeasurableEquiv.prodComm).trans (MeasurableEquiv.prodComm.trans MeasurableEquiv.prodAssoc)) p = … -/ split <;> rfl
lemma jx_mp (o) : MeasurePreserving (jx o) := by
  have s := (MeasurePreserving.id (volume : Measure Real)).prod (Measure.measurePreserving_swap (α := Real) (β := Real) (μ := volume) (ν := volume))
  --> s : MeasurePreserving (Prod.map id Prod.swap) (volume.prod (volume.prod volume)) (volume.prod (volume.prod volume))
  have r := (volume_preserving_prodAssoc (α₁ := Real) (β₁ := Real) (γ₁ := Real)).comp Measure.measurePreserving_swap
  --> r : MeasurePreserving (⇑MeasurableEquiv.prodAssoc ∘ Prod.swap) (volume.prod volume) volume
  unfold jx; split; /-> heq✝ : perm o = 0  ⊢ MeasurePreserving (⇑(MeasurableEquiv.refl X)) volume volume -/ exacts [.id _, s, r, r.comp s]
lemma op_cases (o) : kind o = 0 ∧ perm o = 0 ∨ kind o = 1 ∧ perm o = 1 ∨ kind o = 2 ∧ perm o = 2 ∨ kind o = 2 ∧ perm o = 3 ∨ kind o = 3 ∧ perm o = 2 ∨ kind o = 3 ∧ perm o = 3 := by
  have := kind_lt o; unfold perm; /-> this : kind o < 4  ⊢ kind o = 0 ∧ (if kind o < 2 then kind o else 2 + o / 2 % 2) = 0 ∨ kind o = 1 ∧ (if kind o < 2 then kind o else 2 + o / 2 % 2) = 1 ∨ kind o = 2 ∧ (if kind o < 2 then kind o else 2 + o / 2 % 2) = 2 ∨ kind o = 2 ∧ (if kind o < 2 then kind o else 2 + o / 2 % 2) = 3 ∨ kind o = 3 ∧ (if kind o < 2 then kind o else 2 + o / 2 % 2) = 2 ∨ kind o = 3 ∧ (if kind o < 2 then kind o else 2 + o / 2 % 2) = 3 -/ grind
lemma dim_eq (a : r < 4) (b : d < 4) : dim o r d = letI v := [36, 24, 146, 134][perm o]! / 4^d % 4; if r < 2 then v else if kind o < 2 then if v = 1 then r+1 else v else (if kind o = 2 then 4302 else 243) / 10^d % 10 := by
  rw [dim, show kind o = kind (o%16) by unfold kind; omega, show perm o = perm (o%16) by unfold perm kind; /-> ⊢ (if o / 4 % 4 < 2 then o / 4 % 4 else 2 + o / 2 % 2) = if o % 16 / 4 % 4 < 2 then o % 16 / 4 % 4 else 2 + o % 16 / 2 % 2 -/ grind]
  --> ⊢ rdim (o % 16 * 16 + 4 * r + d) = if r < 2 then [36, 24, 146, 134][perm (o % 16)]! / 4 ^ d % 4 else if kind (o % 16) < 2 then if [36, 24, 146, 134][perm (o % 16)]! / 4 ^ d % 4 = 1 then r + 1 else [36, 24, 146, 134][perm (o % 16)]! / 4 ^ d % 4 else (if kind (o % 16) = 2 then 4302 else 243) / 10 ^ d % 10
  have h : o%16 < 16 := om
  generalize o%16 = o at h; revert o; revert r; revert d; /-> ⊢ ∀ {d : ℕ}, d < 4 → ∀ {r : ℕ}, r < 4 → ∀ o < 16, rdim (o * 16 + 4 * r + d) = if r < 2 then [36, 24, 146, 134][perm o]! / 4 ^ d % 4 else if kind o < 2 then if [36, 24, 146, 134][perm o]! / 4 ^ d % 4 = 1 then r + 1 else [36, 24, 146, 134][perm o]! / 4 ^ d % 4 else (if kind o = 2 then 4302 else 243) / 10 ^ d % 10 -/ decide +kernel
lemma holds_spec (h : holds k r c s = 0) {q v : Nat → Real} (b : Box 5 (jb k) v) (e : ∀ d < 4, if d = s then vl (tn c (2*d)) ≤ q d ∧ q d < vl (tn c (2*d+1)) else dim (jop k) r d < 5 ∧ v (dim (jop k) r d) = q d) : Lf (role (jop k) r) c q := by
  simp only [holds, ite_eq_left_iff, one_ne_zero, imp_false, not_not, sum_eq_zero_iff, mem_range] at h
  --> h : c < rpar 0 ∧ tn c 9 = role (jop k) r ∧ 3 < tn c 10 ∧ ∀ i < 4, ¬i = s → tn c (2 * i) - jb k (2 * dim (jop k) r i) + (jb k (2 * dim (jop k) r i + 1) - tn c (2 * i + 1)) = 0
  refine ⟨⟨h.1, h.2.1, h.2.2.1⟩, fun d l => ?_⟩
  --> d : ℕ;  l : d < 4  ⊢ vl (tn c (2 * d)) ≤ q d ∧ q d < vl (tn c (2 * d + 1))
  specialize e d l; split at e; /-> h✝ : d = s;  e : vl (tn c (2 * d)) ≤ q d ∧ q d < vl (tn c (2 * d + 1)) -/ exact e
  --> h✝ : ¬d = s;  e : dim (jop k) r d < 5 ∧ v (dim (jop k) r d) = q d
  have := h.2.2.2 d l ‹_›; have b := e.2 ▸ b _ e.1
  --> this : tn c (2 * d) - jb k (2 * dim (jop k) r d) + (jb k (2 * dim (jop k) r d + 1) - tn c (2 * d + 1)) = 0
  --> b : vl (jb k (2 * dim (jop k) r d)) ≤ q d ∧ q d < vl (jb k (2 * dim (jop k) r d + 1))
  exact ⟨(vl_le.2 om).trans b.1, b.2.trans_le (vl_le.2 om)⟩
lemma all4 {P : Nat → Prop} : (∀ d < 4, P d) ↔ P 0 ∧ P 1 ∧ P 2 ∧ P 3 := by simp only [Nat.forall_lt_succ_left]; /-> ⊢ (P 0 ∧ P (0 + 1) ∧ P (0 + 1 + 1) ∧ P (0 + 1 + 1 + 1) ∧ ∀ m < 0, P (m + 1 + 1 + 1 + 1)) ↔ P 0 ∧ P 1 ∧ P 2 ∧ P 3 -/ simp
lemma role_mod (h : r < 2 ∨ r = 2 ∧ kind o < 2) : role o r % 5 ≠ 1 := by grind [role]
def TS := mk (St (TF 6)) ⟨by unfold St; fun_prop, by
  --> ⊢ ∃ C, ∀ (x : X), |St (⇑(TF 6)) x| ≤ C
  have ⟨C, h⟩ := (TF 6).b.2
  --> C : ℝ;  h : ∀ (x : X), |(TF 6) x| ≤ C
  have : 0 ≤ C := le_trans sp (h 0)
  refine ⟨(2^38)^4*C, fun p => ?_⟩
  --> ⊢ |St (⇑(TF 6)) p| ≤ (2 ^ 38) ^ 4 * C
  have := nv_nn p
  --> this : 0 ≤ nv p
  rw [St, abs_mul, abs_of_nonneg ps, ← inv_pow]
  --> ⊢ (nv p)⁻¹ ^ 4 * |(TF 6) (Sm p)| ≤ (2 ^ 38) ^ 4 * C
  rcases le_or_gt (nv p)⁻¹ (2^38) with l | l
  --> l : (nv p)⁻¹ ≤ 2 ^ 38
  · grw [l, h]
  --> l : 2 ^ 38 < (nv p)⁻¹
  rw [TF_zero (l.trans_le ?_), abs_zero, mul_zero]; /-> ⊢ 0 ≤ (2 ^ 38) ^ 4 * C -/ positivity
  --> ⊢ (nv p)⁻¹ ≤ nv (Sm p)
  unfold Sm nv; split; simp [*]; rw [max_eq_right la]; /-> h✝ : ¬|p.2.2| ≤ |p.2.1|  ⊢ |p.2.2|⁻¹ ≤ max |(p.2.1 / p.2.2, p.1 / p.2.2, 1 / p.2.2).2.1| |(p.2.1 / p.2.2, p.1 / p.2.2, 1 / p.2.2).2.2| -/ simp⟩
def res (o : Nat) : BM := (if kind o < 2 then B (kind o+1) (TF (role o 2)) + ((o/32 : Nat)/4 : Real) • 1 else if kind o = 2 then TF (o/16*5+1) else if o < 16 then S (TF 1 + Lg) else TS) - TF (role o 0)
def sn (o : Nat) : Real := if (side + kind o / 3) % 2 = 1 ∨ 32 ≤ o then 1 else -1
variable [R : Fact rpFacts] (N : sane k = 0) (F : fine k = 1) (b : Box 5 (jb k) (co (jop k) (jx (jop k) p)))
include F b
def leaf_of (r) (l : r < 4) {q} := holds_spec (q := q) (sum_eq_zero_iff.1 (fine_spec F).2.1 r (mem_range.2 l)) b
lemma cf_eq (r) (l : r < 2) : letI w := jx (jop k) p; S3 (fun i j l => cf (jb k (10+r)) (perm (jop k)) i j l * (w.1^xdeg k 0 i j * w.2.1^j * w.2.2^l)) = w.1^half k * TF (role (jop k) r) p := by
  rw [TF, bm_apply, if_neg (role_mod om), tf, (leaf_of F b r om (all4.2 ?_)).sum] <;> rcases op_cases (jop k) with h|h|h|h|h|h <;> simp [-pow_ite, h, cf, xdeg, half, jx_ap, Q4, co, dim_eq (om : r < 4), l, (om : r ≤ 1)]
  --> h : kind (jop k) = 0 ∧ perm (jop k) = 0
  --> ⊢ (S3 fun i j l => PC (jb k (10 + r)) i j l * (p.1 ^ i * p.2.1 ^ j * p.2.2 ^ l)) = P3 (PC (jb k (10 + r))) p.1 p.2.1 p.2.2
  · rfl
  --> h : kind (jop k) = 1 ∧ perm (jop k) = 1
  --> ⊢ (S3 fun i j l => if i = 0 then 0 else PC (jb k (10 + r)) (i - 1) l j * (p.1 ^ i * p.2.2 ^ j * p.2.1 ^ l)) = p.1 * P3 (PC (jb k (10 + r))) p.1 p.2.1 p.2.2
  on_goal 1 =>
    rw [← P3_23, P3, S3_mul, S3_12, eq_comm, S3_12]
    --> ⊢ (S3 fun i j l => p.1 * (PC (jb k (10 + r)) j l i * (p.1 ^ j * p.2.2 ^ i * p.2.1 ^ l))) = S3 fun i j l => if j = 0 then 0 else PC (jb k (10 + r)) (j - 1) l i * (p.1 ^ j * p.2.2 ^ i * p.2.1 ^ l)
    refine S3_mid fun i l h => ?_
    --> i l : ℕ;  h : i + l < 11  ⊢ ∑ j ∈ range (11 - i - l), … = ∑ j ∈ range (11 - i - l), …
    rw [(om : nn1-i-l = nN-i-l+1), sum_range_succ, sum_range_succ', PC_zero om]; simp; /-> ⊢ ∑ x ∈ range (10 - i - l), p.1 * (PC (jb k (10 + r)) x l i * (p.1 ^ x * p.2.2 ^ i * p.2.1 ^ l)) = ∑ x ∈ range (10 - i - l), PC (jb k (10 + r)) x l i * (p.1 ^ (x + 1) * p.2.2 ^ i * p.2.1 ^ l) -/ cr
  on_goal 2 => rw [← P3_23]
  on_goal 4 => rw [← P3_23]
  --> h : kind (jop k) = 2 ∧ perm (jop k) = 2
  --> ⊢ (S3 fun i j l => PC (jb k (10 + r)) l i j * (p.2.1 ^ (i + if jop k / 4 = 7 then 14 else 10) * p.2.2 ^ j * p.1 ^ l)) = (p.2.1 ^ if jop k / 4 = 7 then 14 else 10) * P3 (PC (jb k (10 + r))) p.1 p.2.1 p.2.2
  all_goals rw [← P3_12, ← P3_23, P3, S3_mul]; cr
lemma chain_eq (h : kind (jop k) < 2) (e : jx (jop k) p = (x, y, z)) : letI q := co (jop k) (x, y, z); letI f := kind (jop k) * jop k % 2
    ∫ s in q 3..q 4, TF (role (jop k) 2) (if kind (jop k) = 0 then (x, s, z) else (x, z, s)) = P3 (row SH (2*tn (jb k 13) 12 + (1-f))) x y z - P3 (row SH (2*tn (jb k 12) 12 + f)) x y z +
      Σ' t < nc k, S3 fun i j l => if j = 0 then FC (nF*tn (CH k t) 12 + (nn1*(2*i+1)+l)) * (x^i*z^l) else 0 := by
  have H := (fine_spec F).2.2.2
  rw [if_pos om, sum_eq_zero_iff] at H
  --> H : CH k 0 = jb k 12 ∧ CH k (nc k) = jb k 13 ∧ ∀ i ∈ range (nc k + 1), (holds k 2 (CH k i) (kind (jop k) + 1) + (tn (CH k i) (2 * (kind (jop k) + 1)) - tn (CH k i) (2 * (kind (jop k) + 1) + 1)) + if leafat (tn (CH k i) 12) = CH k i ∧ (i = nc k ∨ tn (CH k i) (2 * (kind (jop k) + 1) + 1) = tn (CH k (i + 1)) (2 * (kind (jop k) + 1))) then 0 else 1) = 0
  obtain ⟨A, B, H⟩ := H
  --> A : CH k 0 = jb k 12;  B : CH k (nc k) = jb k 13
  --> H : ∀ i ∈ range (nc k + 1), (holds k 2 (CH k i) (kind (jop k) + 1) + (tn (CH k i) (2 * (kind (jop k) + 1)) - tn (CH k i) (2 * (kind (jop k) + 1) + 1)) + if leafat (tn (CH k i) 12) = CH k i ∧ (i = nc k ∨ tn (CH k i) (2 * (kind (jop k) + 1) + 1) = tn (CH k (i + 1)) (2 * (kind (jop k) + 1))) then 0 else 1) = 0
  simp only [Nat.add_eq_zero_iff, ite_eq_left_iff, one_ne_zero, imp_false, not_not, mem_range_succ_iff, Nat.sub_eq_zero_iff_le] at H
  --> H : ∀ i ≤ nc k, (… = 0 ∧ … ≤ …) ∧ …
  let φ s := TF (role (jop k) 2) (if kind (jop k) = 0 then (x, s, z) else (x, z, s))
  have i a b : IntervalIntegrable φ volume a b := ⟨(BM.bm _ fp).int, (BM.bm _ fp).int⟩
  let a := 2*(kind (jop k)+1)
  have L t (l : t ≤ nc k) : live (CH k t) = 0 ∨ leg (CH k t) = kind (jop k) + 1 := by
    have s := (H t l).1.1
    --> s : holds k 2 (CH k t) (kind (jop k) + 1) = 0
    simp only [holds, ite_eq_left_iff, one_ne_zero, imp_false, not_not] at s
    --> s : CH k t < rpar 0 ∧ tn (CH k t) 9 = role (jop k) 2 ∧ 3 < tn (CH k t) 10 ∧ (∑ d ∈ range 4, if d = kind (jop k) + 1 then 0 else tn (CH k t) (2 * d) - jb k (2 * dim (jop k) 2 d) + (jb k (2 * dim (jop k) 2 d + 1) - tn (CH k t) (2 * d + 1))) = 0
    have := And.intro (R.1.1 _ s.1).2 s.2.1
    --> this : (tn (CH k t) 9 ≠ 10 ∨ live (CH k t) = 0) ∧ tn (CH k t) 9 = role (jop k) 2
    clear * - this h; grind [leg, role]
  have D t (l : t ≤ nc k) u v := intervalIntegral.integral_eq_sub_of_hasDerivAt (fun y _ => @AN_deriv x y z (tn (CH k t) 12)) (Continuous.intervalIntegrable (by unfold P3 S3; fun_prop) u v)
  --> D : ∀ t ≤ nc k, ∀ (u v : ℝ), ∫ (y : ℝ) in u..v, P3 (LP (leafat (tn (CH k t) 12))) x y z = P3 (row AN (tn (CH k t) 12)) x v z - P3 (row AN (tn (CH k t) 12)) x u z
  simp +contextual only [H] at D
  --> D : ∀ t ≤ nc k, ∀ (u v : ℝ), ∫ (y : ℝ) in u..v, P3 (LP (CH k t)) x y z = …
  have Z t (l : t ≤ nc k) (d : live (CH k t) = 0) u : P3 (row AN (tn (CH k t) 12)) x u z = id P3 (row AN (tn (CH k t) 12)) x 0 z := by
    rw [← sub_eq_zero, id, ← D t l]; /-> ⊢ ∫ (y : ℝ) in 0..u, P3 (LP (CH k t)) x y z = 0 -/ simp [P3, S3, LP, PC_zero (.inr d)]
  have I t (l : t ≤ nc k) s (u : vl (tn (CH k t) a) ≤ s) (v : s ≤ vl (tn (CH k t) (a+1))) : ∫ s in vl (tn (CH k t) a)..s, φ s = P3 (row AN (tn (CH k t) 12)) x s z - P3 (row AN (tn (CH k t) 12)) x (vl (tn (CH k t) a)) z := by
    simp only [← D t l, intervalIntegral.integral_of_le u, ← restrict_Ico_eq_restrict_Ioc]
    --> ⊢ ∫ (s : ℝ) in Set.Ico (vl (tn (CH k t) a)) s, φ s ∂volume = ∫ (y : ℝ) in Set.Ico (vl (tn (CH k t) a)) s, P3 (LP (CH k t)) x y z ∂volume
    refine setIntegral_congr_fun sp fun s ⟨u, w⟩ => ?_
    --> u✝ : vl (tn (CH k t) a) ≤ s✝;  v : s✝ ≤ vl (tn (CH k t) (a + 1))
    --> x✝ : s ∈ Set.Ico (vl (tn (CH k t) a)) s✝;  w : s < s✝  ⊢ φ s = P3 (LP (CH k t)) x s z
    replace v := w.trans_le v
    --> v : s < vl (tn (CH k t) (a + 1))
    simp only [φ]
    --> ⊢ (TF (role (jop k) 2)) (if kind (jop k) = 0 then (x, s, z) else (x, z, s)) = P3 (LP (CH k t)) x s z
    rw [TF, bm_apply, if_neg (role_mod om), tf, (holds_spec (H t l).1.1 b (all4.2 ?_)).sum]
    · rcases L t l with d | d
      --> d : live (CH k t) = 0  ⊢ (long)
      · simp [P3, S3, LP, PC_zero (.inr d)]
      --> d : leg (CH k t) = kind (jop k) + 1  ⊢ (long)
      unfold LP; split <;> simp [d, Q4, ‹_›, P3_23 (f := PC _)]
    rcases op_cases (jop k) with g|g|g; rotate_right; /-> g : kind (jop k) = 2 ∧ perm (jop k) = 2 ∨ kind (jop k) = 2 ∧ perm (jop k) = 3 ∨ kind (jop k) = 3 ∧ perm (jop k) = 2 ∨ kind (jop k) = 3 ∧ perm (jop k) = 3  ⊢ (long) -/ omega
    --> g : kind (jop k) = 0 ∧ perm (jop k) = 0  ⊢ (long)
    all_goals simp [a, g] at u v; simp [e, g, dim_eq, co, Q4, u, v]
  have E t (l : t ≤ nc k) r (s : r < 2) (c : CH k t = jb k (10+(2+r))) : ∫ s in vl (tn (CH k t) a)..co (jop k) (x, y, z) (3+r), φ s = P3 (row SH (2*tn (CH k t) 12 + (r + kind (jop k) * jop k) % 2)) x y z := by
    have u := sum_eq_zero_iff.1 (fine_spec F).2.1 (2+r) (mem_range.2 om)
    --> u : holds k (2 + r) (jb k (10 + (2 + r))) 4 = 0
    simp only [holds, ite_eq_left_iff, one_ne_zero, imp_false, not_not, sum_eq_zero_iff, mem_range, ← c] at u
    --> u : CH k t < rpar 0 ∧ tn (CH k t) 9 = role (jop k) (2 + r) ∧ 3 < tn (CH k t) 10 ∧ ∀ i < 4, ¬i = 4 → tn (CH k t) (2 * i) - jb k (2 * dim (jop k) (2 + r) i) + (jb k (2 * dim (jop k) (2 + r) i + 1) - tn (CH k t) (2 * i + 1)) = 0
    replace u := u.2.2.2 (kind (jop k)+1) om om
    --> u : tn (CH k t) (2 * (kind (jop k) + 1)) - jb k (2 * dim (jop k) (2 + r) (kind (jop k) + 1)) + (jb k (2 * dim (jop k) (2 + r) (kind (jop k) + 1) + 1) - tn (CH k t) (2 * (kind (jop k) + 1) + 1)) = 0
    rw [show dim (jop k) (2+r) (kind (jop k)+1) = 3+r by rw [dim_eq om om, perm]; clear * - h; interval_cases kind (jop k) <;> simp <;> grind] at u
    --> u : … - jb k (2 * (3 + r)) + (jb k (2 * (3 + r) + 1) - …) = 0
    have v := e ▸ b (3+r) om
    --> v : vl (jb k (2 * (3 + r))) ≤ co (jop k) (x, y, z) (3 + r) ∧ co (jop k) (x, y, z) (3 + r) < vl (jb k (2 * (3 + r) + 1))
    rw [I t l _ ((vl_le.2 (by unfold a; omega)).trans v.1) (v.2.le.trans (vl_le.2 (by unfold a; omega))), SH_eq _ _ om, (H t l).2.1]
    --> ⊢ P3 (row AN (tn (CH k t) 12)) x (co (jop k) (x, y, z) (3 + r)) z - P3 (row AN (tn (CH k t) 12)) x (vl (tn (CH k t) a)) z = P3 (row AN (tn (CH k t) 12)) x (bcv (2 * (leg (CH k t) + 1) + (r + kind (jop k) * jop k) % 2) * x - y + bcv (2 * (leg (CH k t) - 1) + (r + kind (jop k) * jop k) % 2)) z - P3 (row AN (tn (CH k t) 12)) x (Re.val (tn (CH k t) (2 * leg (CH k t)))) z
    by_cases d : live (CH k t) = 0
    --> d : live (CH k t) = 0
    · simp only [Z t l d]
    --> d : ¬live (CH k t) = 0
    have := live_spec d (kind (jop k)+1) om; have := (H t l).1.2
    --> this✝ : 288230376151711744 - 18014398509481984 ≤ tn (CH k t) (2 * (kind (jop k) + 1)) ∧ tn (CH k t) (2 * (kind (jop k) + 1) + 1) ≤ 288230376151711744 + 18014398509481984
    --> this : tn (CH k t) (2 * (kind (jop k) + 1)) ≤ tn (CH k t) (2 * (kind (jop k) + 1) + 1)
    rw [(L t l).resolve_left d, val_eq om]; congr 2; clear * - h s
    --> ⊢ co (jop k) (x, y, z) (3 + r) = bcv (2 * (kind (jop k) + 1 + 1) + (r + kind (jop k) * jop k) % 2) * x - y + bcv (2 * (kind (jop k) + 1 - 1) + (r + kind (jop k) * jop k) % 2)
    interval_cases r <;> interval_cases g : kind (jop k) <;> rcases (jop k).mod_two_eq_zero_or_one with o | o <;> norm_num [Nat.add_mod 1, co, sg, g, o] <;> norm_num [bcv] <;> ring
  have u := E 0 om 0 om A; have v := E _ le_rfl 1 om B
  --> u : ∫ (s : ℝ) in vl (tn (CH k 0) a)..co (jop k) (x, y, z) (3 + 0), φ s = P3 (row SH (2 * tn (CH k 0) 12 + (0 + kind (jop k) * jop k) % 2)) x y z
  --> v : ∫ (s : ℝ) in vl (tn (CH k (nc k)) a)..co (jop k) (x, y, z) (3 + 1), φ s = P3 (row SH (2 * tn (CH k (nc k)) 12 + (1 + kind (jop k) * jop k) % 2)) x y z
  rw [zero_add] at u
  --> u : … = P3 (row SH (2 * tn (CH k 0) 12 + kind (jop k) * jop k % 2)) x y z
  rw [← A, ← B, (om : 1 - kind (jop k) * jop k % 2 = (1 + kind (jop k) * jop k) % 2), ← u, ← v, sum_congr rfl (g := fun t => ∫ s in vl (tn (CH k t) a)..vl (tn (CH k (t+1)) a), φ s) fun t m => ?_, intervalIntegral.sum_integral_adjacent_intervals fun _ _ => i ..]
  --> ⊢ … = ((∫ (s : ℝ) in vl (tn (CH k (nc k)) a)..co (jop k) (x, y, z) (3 + 1), φ s) - ∫ (s : ℝ) in vl (tn (CH k 0) a)..co (jop k) (x, y, z) (3 + 0), φ s) + ∫ (x : ℝ) in vl (tn (CH k 0) a)..vl (tn (CH k (nc k)) a), φ x
  · have s a b : ∫ s in a..b, φ s = id intervalIntegral φ 0 b volume - id intervalIntegral φ 0 a volume := (intervalIntegral.integral_interval_sub_left (i ..) (i ..)).symm
    refine (s ..).trans ?_; simp only [s]; ring
  --> t : ℕ;  m : t ∈ range (nc k)
  --> ⊢ (S3 …) = ∫ (s : ℝ) in vl (tn (CH k t) a)..vl (tn (CH k (t + 1)) a), φ s
  rw [mem_range] at m
  --> m : t < nc k
  have ⟨⟨_, s⟩, u, v⟩ := H t m.le
  --> left✝ : holds k 2 (CH k t) (kind (jop k) + 1) = 0
  --> s : tn (CH k t) (2 * (kind (jop k) + 1)) ≤ tn (CH k t) (2 * (kind (jop k) + 1) + 1)
  --> u : leafat (tn (CH k t) 12) = CH k t
  --> v : t = nc k ∨ tn (CH k t) (2 * (kind (jop k) + 1) + 1) = tn (CH k (t + 1)) (2 * (kind (jop k) + 1))
  rw [FC_eq _ 1 om, ← v.resolve_left om, I t m.le _ (vl_le.2 s) le_rfl, u, Nat.cast_one, one_mul]
  --> ⊢ P3 (row AN (tn (CH k t) 12)) x (Re.val (tn (CH k t) (2 * leg (CH k t) + 1))) z - P3 (row AN (tn (CH k t) 12)) x (Re.val (tn (CH k t) (2 * leg (CH k t)))) z = P3 (row AN (tn (CH k t) 12)) x (vl (tn (CH k t) (2 * (kind (jop k) + 1) + 1))) z - P3 (row AN (tn (CH k t) 12)) x (vl (tn (CH k t) a)) z
  by_cases d : live (CH k t) = 0
  --> d : live (CH k t) = 0
  · simp only [Z t m.le d]
  --> d : ¬live (CH k t) = 0
  have := live_spec d (kind (jop k)+1) om
  --> this : 288230376151711744 - 18014398509481984 ≤ tn (CH k t) (2 * (kind (jop k) + 1)) ∧ tn (CH k t) (2 * (kind (jop k) + 1) + 1) ≤ 288230376151711744 + 18014398509481984
  rw [(L t m.le).resolve_left d, val_eq om, val_eq om]
lemma dual_eq : LPo k 1 0 (jx (jop k) p) = (jx (jop k) p).1^half k * (sn (jop k) * TF (role (jop k) 1) p) := by
  rw [mul_left_comm, ← cf_eq F b 1 om, S3_mul]; /-> ⊢ LPo k 1 0 ((jx (jop k)) p) = S3 fun i j l => sn (jop k) * (cf (jb k (10 + 1)) (perm (jop k)) i j l * (((jx (jop k)) p).1 ^ xdeg k 0 i j * ((jx (jop k)) p).2.1 ^ j * ((jx (jop k)) p).2.2 ^ l)) -/ simp [LPo, rpoly, sn]
include N
lemma res_eq (g : Gen p) (i : Irrational (jx (jop k) p).1) : letI w := jx (jop k) p; LPo k 0 0 w + (if kind (jop k) < 2 then 0 else LPo k 2 1 w) = w.1^half k * res (jop k) p := by
  rw [res, bm_ops.2.1, mul_sub, ← cf_eq F b 0 om, eq_sub_iff_add_eq, add_right_comm, LPo, S3_add]
  simp only [rpoly, chain_sum, if_true, ← add_mul, sub_add_cancel]
  have n := (sane_spec N).1
  --> n : jop k < 576 ∧ jb k 8 < 576460752303423488 ∧ 0 < jb k 9 ∧ (jop k < 32 ∨ jop k % 32 < 2)  ⊢ (long)
  rcases e : jx (jop k) p with ⟨x, y, z⟩
  --> x y z : ℝ;  e : (jx (jop k)) p = (x, y, z)  ⊢ (long)
  rw [e] at i; have x0 : x ≠ 0 := i.ne_zero
  --> i : Irrational (x, y, z).1  ⊢ (long)
  by_cases h : kind (jop k) < 2
  --> h : kind (jop k) < 2  ⊢ (long)
  · have c := chain_eq F b h e
    --> c : ∫ (s : ℝ) in co (jop k) (x, y, z) 3..co (jop k) (x, y, z) 4, (TF (role (jop k) 2)) (if kind (jop k) = 0 then (x, s, z) else (x, z, s)) = P3 (row SH (2 * tn (jb k 13) 12 + (1 - kind (jop k) * jop k % 2))) x y z - P3 (row SH (2 * tn (jb k 12) 12 + kind (jop k) * jop k % 2)) x y z + ∑ t ∈ range (nc k), S3 fun i j l => if j = 0 then FC (242 * tn (CH k t) 12 + (11 * (2 * i + 1) + l)) * (x ^ i * z ^ l) else 0
    --> ⊢ (long)
    have a : kind (jop k) = 0 ∨ jop k / 32 = 0 := by unfold kind; /-> ⊢ jop k / 4 % 4 = 0 ∨ jop k / 32 = 0 -/ omega
    generalize v : intervalIntegral (E := Real) _ _ _ _ = I at c
    --> I : ℝ
    --> v : ∫ (s : ℝ) in co (jop k) (x, y, z) 3..co (jop k) (x, y, z) 4, (TF (role (jop k) 2)) (if kind (jop k) = 0 then (x, s, z) else (x, z, s)) = I
    --> c : I = P3 (row SH (2 * tn (jb k 13) 12 + (1 - kind (jop k) * jop k % 2))) x y z - P3 (row SH (2 * tn (jb k 12) 12 + kind (jop k) * jop k % 2)) x y z + ∑ t ∈ range (nc k), S3 fun i j l => if j = 0 then FC (242 * tn (CH k t) 12 + (11 * (2 * i + 1) + l)) * (x ^ i * z ^ l) else 0
    --> ⊢ (long)
    trans S3 (fun i j l => if i+j+l = 0 then (jop k / 32 : Nat) / 4 else 0) + (if kind (jop k) * jop k % 2 = 0 then 1 else -1) / 4 * I
    · simp only [c, P3, S3_sum, S3_sub, S3_add, S3_mul, h, if_true, add_zero, if_neg (om : ¬1 < kind (jop k)), Nat.mod_eq_of_lt (om : jop k/32 < 32), @Nat.mod_eq_of_lt (nc k) 4096 (by unfold nc; /-> ⊢ (if kind (jop k) + 1 < 3 then walk 4000 (jb k 12) (jb k 13) (kind (jop k) + 1) (jb k 0) (jb k 1) (jb k 4) (jb k 5) else 0) % 4096 < 4096 -/ omega)]
      refine S3_congr fun i j l _ => ?_
      --> i j l : ℕ;  x✝ : i + j + l < 11  ⊢ (long)
      simp only [row, CF, quarter, xdeg, h, if_true, sum_ite_irrel, ← sum_mul, fourth]
      rcases a with a | a <;> simp [a] <;> split_ifs <;> (try casesm* _ = 0 ∧ _ = 0, (_ = 0 ∧ _) ∧ _) <;> (try subst i l) <;> (try subst j) <;> ring
    --> ⊢ (S3 fun i j l => if i + j + l = 0 then ↑(jop k / 32) / 4 else 0) + (if kind (jop k) * jop k % 2 = 0 then 1 else -1) / 4 * I = (x, y, z).1 ^ half k * (if kind (jop k) < 2 then (B (kind (jop k) + 1)) (TF (role (jop k) 2)) + (↑(jop k / 32) / 4) • 1 else if kind (jop k) = 2 then TF (jop k / 16 * 5 + 1) else if jop k < 16 then S (TF 1 + Lg) else TS) p
    rw [show ∀ v, S3 (fun i j l => if i+j+l = 0 then v else 0) = v by simp [S3, ite_and], ← v]
    --> ⊢ ↑(jop k / 32) / 4 + … * ∫ (s : ℝ) in co (jop k) (x, y, z) 3..co (jop k) (x, y, z) 4, (TF (role (jop k) 2)) (if kind (jop k) = 0 then (x, s, z) else (x, z, s)) = …
    rcases op_cases (jop k) with q|q|q; rotate_right; /-> q : kind (jop k) = 2 ∧ perm (jop k) = 2 ∨ kind (jop k) = 2 ∧ perm (jop k) = 3 ∨ kind (jop k) = 3 ∧ perm (jop k) = 2 ∨ kind (jop k) = 3 ∧ perm (jop k) = 3 -/ omega
    --> q : kind (jop k) = 0 ∧ perm (jop k) = 0
    · simp only [jx_ap, q] at e; subst e
      --> b : Box 5 (jb k) (co (jop k) ((jx (jop k)) (x, y, z)));  g : Gen (x, y, z)
      --> ⊢ … = (x, y, z).1 ^ half k * … (x, y, z)
      simp [q, half, B_ap, stp, co, intU, sub_sub, intervalIntegral.integral_comp_sub_right fun s => TF (role (jop k) 2) (x, s, z)]; /-> ⊢ ↑(jop k / 32) / 4 + 4⁻¹ * ∫ (s : ℝ) in -3 / 2 - (x + y)..5 / 2 - (x + y), (TF (role (jop k) 2)) (x, s, z) = (4⁻¹ * ∫ (s : ℝ) in -3 / 2 - (x + y)..5 / 2 - (x + y), (TF (role (jop k) 2)) (x, s, z)) + ↑(jop k / 32) / 4 -/ ring
    --> q : kind (jop k) = 1 ∧ perm (jop k) = 1
    simp only [jx_ap, q] at e; cases e
    --> x0 : p.1 ≠ 0;  i : Irrational (p.1, p.2.2, p.2.1).1
    --> v : ∫ (s : ℝ) in co (jop k) (p.1, p.2.2, p.2.1) 3..co (jop k) (p.1, p.2.2, p.2.1) 4, (TF (role (jop k) 2)) (if kind (jop k) = 0 then (p.1, s, p.2.1) else (p.1, p.2.1, s)) = I
    --> c : I = P3 … p.1 p.2.2 p.2.1 - P3 … p.1 p.2.2 p.2.1 + ∑ t ∈ range (nc k), S3 fun i j l => if j = 0 then … * (p.1 ^ i * p.2.1 ^ l) else 0
    --> ⊢ ↑(jop k / 32) / 4 + … * ∫ (s : ℝ) in co (jop k) (p.1, p.2.2, p.2.1) 3..co (jop k) (p.1, p.2.2, p.2.1) 4, (TF (role (jop k) 2)) (if kind (jop k) = 0 then (p.1, s, p.2.1) else (p.1, p.2.1, s)) = (p.1, p.2.2, p.2.1).1 ^ half k * …
    have := intU_aff (fun s => TF (role (jop k) 2) (p.1, p.2.1, s)) x0 (-(1+p.2.2))
    --> this : ∫ (a : ℝ), (TF (role (jop k) 2)) (p.1, p.2.1, p.1 * a + -(1 + p.2.2)) ∂U = (∫ (a : ℝ) in p.1 * (-3 / 2) + -(1 + p.2.2)..p.1 * (5 / 2) + -(1 + p.2.2), (TF (role (jop k) 2)) (p.1, p.2.1, a)) / (4 * p.1)
    simp only [← sub_eq_add_neg, ← sub_sub] at this
    --> this : ∫ (a : ℝ), (TF (role (jop k) 2)) (p.1, p.2.1, p.1 * a - 1 - p.2.2) ∂U = (∫ (a : ℝ) in p.1 * (-3 / 2) - 1 - p.2.2..p.1 * (5 / 2) - 1 - p.2.2, …) / (4 * p.1)
    rcases (jop k).mod_two_eq_zero_or_one with o | o <;> simp [q, half, B_ap, stp, co, this, sg, o, a.resolve_left om]
    on_goal 2 => rw [intervalIntegral.integral_symm]
    --> o : jop k % 2 = 0
    --> ⊢ 4⁻¹ * ∫ (s : ℝ) in (2⁻¹ - 2) * p.1 - 1 - p.2.2..(2⁻¹ + 2) * p.1 - 1 - p.2.2, (TF (role (jop k) 2)) (p.1, p.2.1, s) = p.1 * ((∫ (s : ℝ) in p.1 * (-3 / 2) - 1 - p.2.2..p.1 * (5 / 2) - 1 - p.2.2, (TF (role (jop k) 2)) (p.1, p.2.1, s)) / (4 * p.1))
    all_goals field_simp; ring_nf
  --> h : ¬kind (jop k) < 2  ⊢ (long)
  have o : jop k < 32 := by unfold kind at h; /-> h : ¬jop k / 4 % 4 < 2 -/ omega
  have r : role (jop k) 2 = jop k/16*5+1 + (perm (jop k)-2) := by clear * - o h; grind [role, perm]
  have c := op_cases (jop k)
  --> c : kind (jop k) = 0 ∧ perm (jop k) = 0 ∨ kind (jop k) = 1 ∧ perm (jop k) = 1 ∨ kind (jop k) = 2 ∧ perm (jop k) = 2 ∨ kind (jop k) = 2 ∧ perm (jop k) = 3 ∨ kind (jop k) = 3 ∧ perm (jop k) = 2 ∨ kind (jop k) = 3 ∧ perm (jop k) = 3
  --> ⊢ (long)
  have s : |p.2.2| ≤ |p.2.1| ↔ perm (jop k) = 2 := by
    simp only [sane, ite_eq_left_iff, one_ne_zero, imp_false, not_not, sum_eq_zero_iff, mem_range, Nat.mod_eq_of_lt o] at N
    --> N : jop k < 576 ∧ jb k 8 < 576460752303423488 ∧ 0 < jb k 9 ∧ (jop k < 32 ∨ jop k < 2) ∧ ∀ i < 5, rootbox (jop k) (2 * i) - jb k (2 * i) + (jb k (2 * i) - jb k (2 * i + 1)) + (jb k (2 * i + 1) - rootbox (jop k) (2 * i + 1)) = 0
    have u := N.2.2.2.2 3 om; have v := e ▸ b 3 om
    --> u : rootbox (jop k) (2 * 3) - jb k (2 * 3) + (jb k (2 * 3) - jb k (2 * 3 + 1)) + (jb k (2 * 3 + 1) - rootbox (jop k) (2 * 3 + 1)) = 0
    --> v : vl (jb k (2 * 3)) ≤ co (jop k) (x, y, z) 3 ∧ co (jop k) (x, y, z) 3 < vl (jb k (2 * 3 + 1))
    have := (by decide +kernel : ∀ o < 32, ¬kind o < 2 → rootbox o (2*3) = OFF-65536 ∧ rootbox o (2*3+1) = OFF+65536) _ o h
    --> this : rootbox (jop k) (2 * 3) = 288230376151711744 - 65536 ∧ rootbox (jop k) (2 * 3 + 1) = 288230376151711744 + 65536
    have := And.intro ((@vl_le (OFF-65536) _ |>.2 om).trans v.1) (v.2.le.trans (@vl_le _ (OFF+65536) |>.2 om))
    --> this : vl (288230376151711744 - 65536) ≤ co (jop k) (x, y, z) 3 ∧ co (jop k) (x, y, z) 3 ≤ vl (288230376151711744 + 65536)
    norm_num [co, vl, (om : kind (jop k) ≠ 0 ∧ kind (jop k) ≠ 1), ← abs_le, abs_div, div_le_one, x0] at this
    --> this : |y| ≤ |x|
    clear * - this e g h c; grind [jx_ap, Gen]
  have L {q} := leaf_of F b (q := q)
  --> L : ∀ {q : ℕ → ℝ}, ∀ r < 4, (∀ d < 4, if d = 4 then vl (tn (jb k (10 + r)) (2 * d)) ≤ q d ∧ q d < vl (tn (jb k (10 + r)) (2 * d + 1)) else dim (jop k) r d < 5 ∧ co (jop k) ((jx (jop k)) p) (dim (jop k) r d) = q d) → Lf (role (jop k) r) (jb k (10 + r)) q
  --> ⊢ (long)
  simp only [all4 (P := fun _ => ite ..), e] at L
  simp only [h, if_false, if_pos (om : 1 < kind (jop k)), zero_mul, show S3 (fun _ _ _ => 0) = 0 by simp [S3], zero_add]
  --> ⊢ LPo k 2 1 (x, y, z) = x ^ half k * (if kind (jop k) = 2 then TF (jop k / 16 * 5 + 1) else if jop k < 16 then S (TF 1 + Lg) else TS) p
  split <;> rename_i q
  --> q : kind (jop k) = 2  ⊢ LPo k 2 1 (x, y, z) = x ^ half k * (TF (jop k / 16 * 5 + 1)) p
  · simp [q] at c
    --> c : perm (jop k) = 2 ∨ perm (jop k) = 3
    trans x^half k * tf (role (jop k) 2) (pol x y z)
    --> ⊢ LPo k 2 1 (x, y, z) = x ^ half k * tf (role (jop k) 2) (pol x y z)
    · rw [tf, (L 2 om (by simp [dim_eq, q, co, pol, Q4])).sum]
      --> ⊢ LPo k 2 1 (x, y, z) = x ^ half k * P3 (PC (jb k (10 + 2))) (pol x y z 0) (pol x y z 1) (pol x y z 2)
      simp only [pol, Q4]; rw [← P3_12, ← P3_23, P3, S3_mul]
      --> ⊢ LPo k 2 1 (x, y, z) = S3 fun i j l => x ^ half k * (PC (jb k (10 + 2)) l i j * (x ^ i * (y / x) ^ j * z ^ l))
      refine S3_congr fun i j l _ => ?_
      --> i j l : ℕ;  x✝ : i + j + l < 11
      --> ⊢ rpoly k 2 i j l * ((x, y, z).1 ^ xdeg k 1 i j * (x, y, z).2.1 ^ j * (x, y, z).2.2 ^ l) = …
      simp [rpoly, xdeg, q, pow_sub₀ x x0 (show j ≤ half k + i by rw [half, if_neg h]; split <;> omega), div_pow]; /-> ⊢ PC (jb k 12) l i j * (x ^ (half k + i) * (x ^ j)⁻¹ * y ^ j * z ^ l) = x ^ half k * (PC (jb k 12) l i j * (x ^ i * (y ^ j / x ^ j) * z ^ l)) -/ ring
    --> ⊢ x ^ half k * tf (role (jop k) 2) (pol x y z) = x ^ half k * (TF (jop k / 16 * 5 + 1)) p
    rcases c with c | c <;> simp only [jx_ap, c] at e <;> cases e <;> simp [TF, r, s, c]
  --> q : ¬kind (jop k) = 2
  --> ⊢ LPo k 2 1 (x, y, z) = x ^ half k * (if jop k < 16 then S (TF 1 + Lg) else TS) p
  replace q : kind (jop k) = 3 := om
  simp [q] at c
  --> c : perm (jop k) = 2 ∨ perm (jop k) = 3
  have T : TF (jop k/16*5+1) (Sm p) = P3 (PC (jb k 12)) (y/x) x⁻¹ z := by
    have l := L (q := qs x y z) 2 om (by simp [dim_eq, q, co, qs, Q4])
    --> l : Lf (role (jop k) 2) (jb k (10 + 2)) (qs x y z)
    trans tf (role (jop k) 2) (qs x y z)
    --> ⊢ (TF (jop k / 16 * 5 + 1)) (Sm p) = tf (role (jop k) 2) (qs x y z)
    · rw [← tf_qs x0]; /-> ⊢ (TF (jop k / 16 * 5 + 1)) (Sm p) = tf (role (jop k) 2) (pol (1 / x) (z / x) (y / x)) -/ rcases c with c | c <;> simp only [jx_ap, c] at e <;> cases e <;> simp [TF, r, s, c, Sm, abs_div, -one_div, div_le_div_iff_of_pos_right, x0, g.1.le, g.1.not_ge]
    --> ⊢ tf (role (jop k) 2) (qs x y z) = P3 (PC (jb k 12)) (y / x) x⁻¹ z
    rw [tf, l.sum]
    --> ⊢ P3 (PC (jb k (10 + 2))) (qs x y z 0) (qs x y z 1) (qs x y z 2) = P3 (PC (jb k 12)) (y / x) x⁻¹ z
    by_cases d : live (jb k 12) = 0; /-> d : live (jb k 12) = 0 -/ simp [P3_dead d]
    --> d : ¬live (jb k 12) = 0
    simp [qs, Q4, (rcp_eq x).resolve_right ((live_box d l.2 1 om).not_gt ·.1)]
  have v : nv p = |x| := by clear * - c e s; grind [jx_ap, nv]
  have P : x^nN * TF (jop k/16*5+1) (Sm p) = S3 fun i j l => PC (jb k 12) j i l * (x^(nN-i-j) * y^j * z^l) := by
    rw [T, ← P3_12, P3, S3_mul]
    --> ⊢ (S3 fun i j l => x ^ 10 * (PC (jb k 12) j i l * (x⁻¹ ^ i * (y / x) ^ j * z ^ l))) = …
    refine S3_congr fun i j l _ => ?_
    --> i j l : ℕ;  x✝ : i + j + l < 11
    --> ⊢ x ^ 10 * (PC (jb k 12) j i l * (x⁻¹ ^ i * (y / x) ^ j * z ^ l)) = PC (jb k 12) j i l * (x ^ (10 - i - j) * y ^ j * z ^ l)
    rw [pow_sub₀ x x0 om, pow_sub₀ x x0 om]; /-> ⊢ … = PC (jb k 12) j i l * (x ^ 10 * (x ^ i)⁻¹ * (x ^ j)⁻¹ * y ^ j * z ^ l) -/ ring
  split <;> rename_i u; swap
  --> u : ¬jop k < 16  ⊢ LPo k 2 1 (x, y, z) = x ^ half k * TS p
  · rw [(om : jop k/16 = 1)] at P
    --> P : x ^ 10 * (TF (1 * 5 + 1)) (Sm p) = S3 fun i j l => PC (jb k 12) j i l * (x ^ (10 - i - j) * y ^ j * z ^ l)
    simp [LPo, rpoly, xdeg, q, u, ← P, half, show jop k/4 = 7 by unfold kind at q; omega, TS, St, v, Even.pow_abs (by decide : Even 4)]; /-> ⊢ x ^ 10 * (TF 6) (Sm p) = x ^ 14 * ((x ^ 4)⁻¹ * (TF 6) (Sm p)) -/ field_simp
  --> u : jop k < 16  ⊢ LPo k 2 1 (x, y, z) = x ^ half k * (S (TF 1 + Lg)) p
  have l := L (q := qs x y z) 3 om (by simp [dim_eq, q, co, qs, Q4])
  --> l : Lf (role (jop k) 3) (jb k (10 + 3)) (qs x y z)
  rw [show role (jop k) 3 = 11 by simp [role, q, u, o.not_ge]] at l
  --> l : Lf 11 (jb k (10 + 3)) (qs x y z)
  rw [(om : jop k/16 = 0)] at P
  --> P : x ^ 10 * (TF (0 * 5 + 1)) (Sm p) = S3 fun i j l => PC (jb k 12) j i l * (x ^ (10 - i - j) * y ^ j * z ^ l)
  rw [half, if_neg h, if_neg om, S_ap, bm_ops.1, mul_add, P, Lg, exists_Lg.choose_spec.2 p g _ (.trans ?_ (l.sum fun c => Σ' a < nn1, LG c a * x⁻¹^a)) (v ▸ l.log i)]
  --> ⊢ LPo k 2 1 (x, y, z) = (S3 fun i j l => PC (jb k 12) j i l * (x ^ (10 - i - j) * y ^ j * z ^ l)) + x ^ 10 * ∑ a ∈ range 11, LG (jb k (10 + 3)) a * x⁻¹ ^ a
  · simp [LPo, rpoly, xdeg, q, u, add_mul, ← S3_add]; rw [S3, mul_sum]; sc a m
    --> a : ℕ;  m : a < 11
    --> ⊢ (∑ j ∈ range (11 - a), ∑ l ∈ range (11 - a - j), if j = 0 ∧ l = 0 then LG (jb k 13) a * (x ^ (10 - a - j) * y ^ j * z ^ l) else 0) = x ^ 10 * (LG (jb k 13) a * (x ^ a)⁻¹)
    simp [ite_and, m, pow_sub₀ x x0 (om : a ≤ nN)]; /-> ⊢ LG (jb k 13) a * (x ^ 10 * (x ^ a)⁻¹) = x ^ 10 * (LG (jb k 13) a * (x ^ a)⁻¹) -/ ring
  --> ⊢ (if |p.2.2| ≤ |p.2.1| then rawL p.2.1 p.2.2 p.1 else rawL p.2.2 p.2.1 p.1) = ∑ c ∈ range (rpar 0), ind (Lf 11 c (qs x y z)) * ∑ a ∈ range 11, LG c a * x⁻¹ ^ a
  rcases c with c | c <;> simp only [jx_ap, c] at e <;> cases e <;> simp [s, c, rawL]

end RP
end
end

section -- C.Prob

open Numerics Finset MeasureTheory ProbabilityTheory Chance Classical
noncomputable section
lemma law_rand {n} (h : 0 < n) (Q : Nat → Prop) [DecidablePred Q] : law.real {d | Q (randint d 0 n)} = #{r ∈ range n | Q r} / n := by
  have := sum_measureReal_preimage_singleton (μ := law) {r ∈ range n | Q r} fun r _ => measurable_randint 0 n (.singleton r)
  --> this : ∑ b ∈ range n with Q b, law.real ((fun x => randint x 0 n) ⁻¹' {b}) = law.real ((fun x => randint x 0 n) ⁻¹' ↑({r ∈ range n | Q r}))
  rw [sum_congr rfl fun r hr => by exact law_randint 0 (by grind)] at this
  --> this : ∑ r ∈ range n with Q r, 1 / ↑n = law.real ((fun x => randint x 0 n) ⁻¹' ↑({r ∈ range n | Q r}))
  simpa [randint_lt _ _ h, div_eq_mul_inv] using this.symm
lemma law_hit {n} (h : 0 < n) (i c : Nat) (Y : Draw → Nat × Nat) (Q : Nat × Nat → Nat → Prop) (S : Set (Nat × Nat))
    (hY : ∀ m, (∀ j ≠ i, Measurable[m] (part · j)) → Measurable[m] Y) (hc : ∀ y ∈ S, #{r ∈ range n | Q y r} ≤ c) :
    law.real {d | Y d ∈ S ∧ Q (Y d) (randint (part d i) 0 n)} ≤ c / n * law.real {d | Y d ∈ S} := by
  have m : Measurable Y := hY _ (by fun_prop)
  have I : IndepFun Y (part · i) law := by
    have := indep_iSup_of_disjoint (fun j => (measurable_part j).comap_le) indep_part (disjoint_compl_left (a := {i}))
    --> this : Indep (⨆ i_1 ∈ {i}ᶜ, MeasurableSpace.comap (fun x => part x i_1) MeasurableSpace.pi) (⨆ i_1 ∈ {i}, MeasurableSpace.comap (fun x => part x i_1) MeasurableSpace.pi) law
    rw [_root_.iSup_singleton] at this
    --> this : Indep … (MeasurableSpace.comap (fun x => part x i) MeasurableSpace.pi) law
    exact indep_of_indep_of_le_left this (hY _ fun j hj =>  (.of_comap_le (le_iSup₂_of_le j hj le_rfl))).comap_le
  have s : MeasurableSet {z : _ × Draw | z.1 ∈ S ∧ Q z.1 (randint z.2 0 n)} := measurable_id.prodMap (measurable_randint 0 n) (.of_discrete (s := {z : _ × _ | z.1 ∈ S ∧ Q z.1 z.2}))
  --> s : MeasurableSet {z | z.1 ∈ S ∧ Q z.1 (randint z.2 0 n)}
  have := Measure.map_apply (μ := law) (m.prodMk (measurable_part i)) s
  --> this : (Measure.map (fun a => (Y a, part a i)) law) {z | z.1 ∈ S ∧ Q z.1 (randint z.2 0 n)} = law ((fun a => (Y a, part a i)) ⁻¹' {z | z.1 ∈ S ∧ Q z.1 (randint z.2 0 n)})
  rw [(indepFun_iff_map_prod_eq_prod_map_map m.aemeasurable (by fun_prop)).1 I, (law_part i).map_eq, Measure.prod_apply s] at this
  --> this : ∫⁻ (x : ℕ × ℕ), law (Prod.mk x ⁻¹' …) ∂Measure.map Y law = …
  refine ENNReal.toReal_le_of_le_ofReal (by positivity) (this.ge.trans ?_)
  --> ⊢ ∫⁻ (x : ℕ × ℕ), law (Prod.mk x ⁻¹' {z | z.1 ∈ S ∧ Q z.1 (randint z.2 0 n)}) ∂Measure.map Y law ≤ oR (↑c / ↑n * law.real {d | Y d ∈ S})
  rw [ENNReal.ofReal_mul (by positivity), ofReal_measureReal]
  --> ⊢ … ≤ oR (↑c / ↑n) * law {d | Y d ∈ S}
  erw [← Measure.map_apply m .of_discrete, ← lintegral_indicator_const .of_discrete]
  --> ⊢ … ≤ ∫⁻ (a : ℕ × ℕ), S.indicator (fun x => oR (↑c / ↑n)) a ∂Measure.map Y law
  refine lintegral_mono fun y => ?_
  --> y : ℕ × ℕ
  --> ⊢ law (Prod.mk y ⁻¹' {z | z.1 ∈ S ∧ Q z.1 (randint z.2 0 n)}) ≤ S.indicator (fun x => oR (↑c / ↑n)) y
  by_cases g : y ∈ S <;> simp [g]
  --> g : y ∈ S  ⊢ law {a | Q y (randint a 0 n)} ≤ oR (↑c / ↑n)
  grw [← ofReal_measureReal, law_rand h, hc y g]
def cntp (e n : Nat) := #{r ∈ range n | isprime e r = 1}
lemma meas_prime {α} {m : MeasurableSpace α} (f : α → Draw) (h : ∀ j < k, Measurable fun d => randint (part (f d) j) 0 n) : Measurable fun d => prime (f d) e n k := by
  induction' k with k ih <;> unfold prime <;> simp
  --> ih : (∀ j < k, Measurable fun d => randint (part (f d) j) 0 n) → Measurable fun d => prime (f d) e n k
  --> h : ∀ j < k + 1, Measurable fun d => randint (part (f d) j) 0 n
  --> ⊢ Measurable fun d => if isprime e (randint (part (f d) k) 0 n) = 1 then randint (part (f d) k) 0 n else prime (f d) e n k
  have := h k (by omega)
  --> this : Measurable fun d => randint (part (f d) k) 0 n
  exact .ite (this (.of_discrete (s := {r | isprime e r = 1}))) this (ih fun j _ => h j (by omega))
lemma law_prime (h : 0 < n) (q0 : q ≠ 0) : cntp e n * law.real {d | prime d e n k = q} ≤ 1 := by
  induction' k with k ih <;> unfold prime <;> simp [q0.symm]
  --> ih : ↑(cntp e n) * law.real {d | prime d e n k = q} ≤ 1
  --> ⊢ ↑(cntp e n) * law.real {d | (if isprime e (randint (part d k) 0 n) = 1 then randint (part d k) 0 n else prime d e n k) = q} ≤ 1
  have a := law_hit h k 1 0 (fun _ r => r = q) .univ (by fun_prop) (by simp +contextual [card_le_one])
  --> a : law.real {d | 0 d ∈ Set.univ ∧ randint (part d k) 0 n = q} ≤ ↑1 / ↑n * law.real {d | 0 d ∈ Set.univ}
  have b := law_hit h k #{r ∈ range n | ¬isprime e r = 1} (prime · e n k, 0) (fun _ r => ¬isprime e r = 1) {y | y.1 = q} (fun m h => (meas_prime _ fun j _ => (measurable_randint ..).comp (h j (by omega))).prodMk measurable_const) (fun _ _ => by apply le_of_eq; /-> x✝¹ : ℕ × ℕ;  x✝ : x✝¹ ∈ {y | y.1 = q}  ⊢ #({r ∈ range n | ¬isprime e r = 1}) = #({r ∈ range n | ¬isprime e r = 1}) -/ congr)
  --> b : law.real {d | (prime d e n k, 0) ∈ {y | y.1 = q} ∧ ¬isprime e (randint (part d k) 0 n) = 1} ≤ ↑(#({r ∈ range n | ¬isprime e r = 1})) / ↑n * law.real {d | (prime d e n k, 0) ∈ {y | y.1 = q}}
  have c : cntp e n + _ = _ := card_filter_add_card_filter_not _
  --> c : cntp e n + #({a ∈ range n | ¬isprime e a = 1}) = #(range n)
  refine le_trans (mul_le_mul_of_nonneg_left (le_trans (measureReal_mono ?_) ((measureReal_union_le ..).trans (add_le_add a b))) (by simp)) ?_
  --> ⊢ … ⊆ {d | 0 d ∈ Set.univ ∧ randint (part d k) 0 n = q} ∪ {d | (prime d e n k, 0) ∈ {y | y.1 = q} ∧ ¬isprime e (randint (part d k) 0 n) = 1}
  · intro d; simp; /-> d : Draw  ⊢ … → randint (part d k) 0 n = q ∨ prime d e n k = q ∧ … -/ grind
  --> ⊢ ↑(cntp e n) * (↑1 / ↑n * law.real {d | 0 d ∈ Set.univ} + ↑(#({r ∈ range n | ¬isprime e r = 1})) / ↑n * law.real {d | (prime d e n k, 0) ∈ {y | y.1 = q}}) ≤ 1
  apply_fun Nat.cast (R := Real) at c; push_cast [card_range] at c
  --> c : ↑(cntp e n) + ↑(#({a ∈ range n | ¬isprime e a = 1})) = ↑n
  simp; field_simp
  --> ⊢ ↑(cntp e n) * (1 + ↑(#({r ∈ range n | ¬isprime e r = 1})) * law.real {d | prime d e n k = q}) ≤ ↑n
  nlinarith [Nat.cast_nonneg (α := Real) #{r ∈ range n | ¬isprime e r = 1}]
lemma many_primes (h : 0 < n) (H : 1/10^9 < law.real {d | k + 6600 ≤ draws d e n}) : k * n / 4000000 ≤ (cntp e n : Real) := by
  let S := {d | isprime e (randint d 0 n) = 1}
  have m : MeasurableSet S := measurable_randint 0 n (.of_discrete (s := {r | isprime e r = 1}))
  have a := hoeffding (measurable_one.indicator m) (a := 0) (b := 1) (fun d => by by_cases d ∈ S <;> simp [*]) 4000000 (t := 6600) (by simp)
  have b d : S.indicator 1 d = (isprime e (randint d 0 n) : Real) := by simp only [Set.indicator, S, Set.mem_setOf, isprime]; simp
  rw [integral_indicator_one m, law_rand h (isprime e · = 1), ← cntp] at a
  --> a : law.real {d | ↑4000000 * (↑(cntp e n) / ↑n) + 6600 ≤ …} ≤ …
  contrapose! H
  --> H : ↑(cntp e n) < ↑k * ↑n / 4000000  ⊢ law.real {d | k + 6600 ≤ draws d e n} ≤ 1 / 10 ^ 9
  refine le_trans (measureReal_mono fun d hd => ?_) (a.trans ?_)
  --> d : Draw;  hd : d ∈ {d | k + 6600 ≤ draws d e n}
  --> ⊢ d ∈ {d | ↑4000000 * (↑(cntp e n) / ↑n) + 6600 ≤ ∑ i ∈ range 4000000, S.indicator 1 (part d i)}
  · simp only [Set.mem_setOf, b, ← Nat.cast_sum, draws] at hd ⊢
    --> hd : k + 6600 ≤ ∑ i ∈ range 4000000, isprime e (randint (part d i) 0 n)
    --> ⊢ ↑4000000 * (↑(cntp e n) / ↑n) + 6600 ≤ ↑(∑ x ∈ range 4000000, isprime e (randint (part d x) 0 n))
    grw [← hd]; push_cast; field_simp; /-> ⊢ 4000000 * ↑(cntp e n) + ↑n * 6600 ≤ ↑n * (↑k + 6600) -/ linarith
  --> ⊢ Real.exp (-2 * 6600 ^ 2 / (↑4000000 * (1 - 0) ^ 2)) ≤ 1 / 10 ^ 9
  · grw [Real.exp_le_exp.2 (show _ ≤ (21:Nat) * (-1:Real) by norm_num), Real.exp_nat_mul, Real.exp_neg_one_lt_d9]; /-> ⊢ 0.3678794412 ^ 21 ≤ 1 / 10 ^ 9 -/ norm_num
def Ht.risk (L k n : Nat) : Rat := L / 24 / (k * n / 4000000) + 1/1048576
lemma Rl.once {K} [RCLike K] [C : Ctx K] [Th K] [Ln] {x : K} {f} {L k n : Nat} (H : Rl true h x f) (x0 : x ≠ 0) (mp : k * n / 4000000 ≤ (cntp C.e n : Real))
    (N : 0 < n ∧ 0 < k ∧ 0 < h.d ∧ (h.d*h.b)^(C.e+1) ≤ 2^L) : law.real {d | ∃ w, w.p = pick d C.e n ∧ w.d = d ∧ f w = 0} ≤ Ht.risk L k n := by
  obtain ⟨n0, k0, d0, hL⟩ := N
  --> n0 : 0 < n;  k0 : 0 < k;  d0 : 0 < h.d;  hL : (h.d * h.b) ^ (Ctx.e K + 1) ≤ 2 ^ L
  obtain ⟨X, M, a, rfl, c⟩ := H
  --> X : ℕ → K;  M : ℕ → (p : ℕ) → ZMod p;  a : ∀ (i : ℕ), R0 h (X i) (M i)
  --> c : ∀ (w : Om K), ↑(f w) = ∑ i ∈ range (bif true then NG else 1), M i w.p * bif true then ↑(rnd w.d i) else 1
  --> x0 : (∑ i ∈ range (bif true then NG else 1), X i * bif true then Th.θ i else 1) ≠ 0
  obtain ⟨i, hi, x0⟩ := exists_ne_zero_of_sum_ne_zero x0
  --> i : ℕ;  hi : i ∈ range (bif true then NG else 1);  x0 : (X i * bif true then Th.θ i else 1) ≠ 0
  replace x0 := left_ne_zero_of_mul x0
  --> x0 : X i ≠ 0
  obtain ⟨a, u, v, b, e⟩ := a i
  --> a : ‖X i‖ ≤ ↑h.b;  u v : ℤ;  b : ↑h.d * X i = ↑u + ↑v * Ctx.j
  --> e : ∀ (p : ℕ), Ctx.ok K p → ↑h.d * M i p = ↑u + ↑v * ↑(Ctx.J K p)
  obtain ⟨m, m0, m1, m2⟩ := C.nm u v (by simp [← b, x0, d0.ne'])
  --> m : ℕ;  m0 : 0 < m;  m1 : ↑m ≤ ‖↑u + ↑v * Ctx.j‖ ^ (Ctx.e K + 1)
  --> m2 : ∀ (p : ℕ), Ctx.ok K p → ↑u + ↑v * ↑(Ctx.J K p) = 0 → p ∣ m
  grw [← b, norm_mul, a, RCLike.norm_natCast] at m1
  --> m1 : ↑m ≤ (↑h.d * ↑h.b) ^ (Ctx.e K + 1)
  let B := m.primeFactors.filter C.ok
  have hB : 24 * #B ≤ L := by
    norm_cast at m1
    --> m1 : m ≤ (h.d * h.b) ^ (Ctx.e K + 1)
    grw [← Nat.pow_le_pow_iff_right one_lt_two, ← hL, pow_mul, pow_card_le_prod B id _ fun p hp => (C.pr p (by grind)).2.1.le, ← m1]
    --> ⊢ B.prod id ≤ m
    exact Nat.le_of_dvd m0 ((prod_dvd_prod_of_subset _ _ _ (filter_subset ..)).trans m.prod_primeFactors_dvd)
  have h1 : law.real (⋃ q ∈ B, {d | pick d C.e n = q}) ≤ #B • (1 / (k * n / 4000000 : Real)) := by
    refine (measureReal_biUnion_finset_le ..).trans (sum_le_card_nsmul _ _ _ fun q hq => ?_)
    --> q : ℕ;  hq : q ∈ B  ⊢ law.real {d | pick d (Ctx.e K) n = q} ≤ 1 / (↑k * ↑n / 4000000)
    refine ((law_part 0).measureReal_preimage (meas_prime (·) (by fun_prop) (.singleton q)).nullMeasurableSet).trans_le ?_
    --> ⊢ law.real ((fun d => prime d (Ctx.e K) n 999) ⁻¹' {q}) ≤ 1 / (↑k * ↑n / 4000000)
    grw [le_div_iff₀' (by positivity), mp]
    --> ⊢ ↑(cntp (Ctx.e K) n) * law.real ((fun d => prime d (Ctx.e K) n 999) ⁻¹' {q}) ≤ 1
    exact law_prime n0 (C.pr q (by grind)).1.ne_zero
  have h2 := law_hit (n := 1048576) (by simp) (i+1) 1 (fun d => (pick d C.e n, ∑ j ∈ (range NG).erase i, (M j (pick d C.e n)).val * rnd d j)) (fun y r => M i y.1 * r + y.2 = 0) {y | C.ok y.1 ∧ M i y.1 ≠ 0} (fun m h => by
    --> d0 : 0 < h✝.d;  hL : (h✝.d * h✝.b) ^ (Ctx.e K + 1) ≤ 2 ^ L;  a✝ : ∀ (i : ℕ), R0 h✝ (X i) (M i)
    --> a : ‖X i‖ ≤ ↑h✝.b;  b : ↑h✝.d * X i = ↑u + ↑v * Ctx.j
    --> e : ∀ (p : ℕ), Ctx.ok K p → ↑h✝.d * M i p = ↑u + ↑v * ↑(Ctx.J K p);  m0 : 0 < m✝
    --> m1 : ↑m✝ ≤ (↑h✝.d * ↑h✝.b) ^ (Ctx.e K + 1)
    --> m2 : ∀ (p : ℕ), Ctx.ok K p → ↑u + ↑v * ↑(Ctx.J K p) = 0 → p ∣ m✝;  m : MeasurableSpace Draw
    --> h : ∀ (j : ℕ), j ≠ i + 1 → Measurable fun x => part x j
    --> ⊢ Measurable fun d => (pick d (Ctx.e K) n, ∑ j ∈ (range NG).erase i, (M j (pick d (Ctx.e K) n)).val * rnd d j)
    have : Measurable[m] (pick · C.e n) := meas_prime _ fun j _ => (measurable_randint ..).comp ((measurable_part j).comp (h 0 (by omega)))
    exact this.prodMk (measurable_sum _ fun j _ => ((measurable_from_nat (f := fun p => (M j p).val)).comp this).mul ((measurable_randint ..).comp (h _ (by grind))))) fun y hy => by
    --> y : ℕ × ℕ;  hy : y ∈ {y | Ctx.ok K y.1 ∧ M i y.1 ≠ 0}
    --> ⊢ #({r ∈ range 1048576 | M i y.1 * ↑r + ↑y.2 = 0}) ≤ 1
    have ⟨a, b⟩ := C.pr _ hy.1
    --> a : Nat.Prime y.1;  b : 2 ^ 24 < y.1 ∧ y.1 < 528000000
    have := Fact.mk a
    --> this : Fact (Nat.Prime y.1)
    simp only [card_le_one, mem_filter, mem_range]
    --> ⊢ ∀ (a : ℕ), a < 1048576 ∧ M i y.1 * ↑a + ↑y.2 = 0 → ∀ (b : ℕ), b < 1048576 ∧ M i y.1 * ↑b + ↑y.2 = 0 → a = b
    refine fun r hr s hs => ((ZMod.natCast_eq_natCast_iff _ _ y.1).1 (mul_left_cancel₀ hy.2 ?_)).eq_of_lt_of_lt (by omega) (by omega)
    --> r : ℕ;  hr : r < 1048576 ∧ M i y.1 * ↑r + ↑y.2 = 0;  s : ℕ
    --> hs : s < 1048576 ∧ M i y.1 * ↑s + ↑y.2 = 0  ⊢ M i y.1 * ↑r = M i y.1 * ↑s
    linear_combination hr.2 - hs.2
  · refine le_trans (measureReal_mono fun d hd => ?_) (((measureReal_union_le ..).trans (add_le_add h1 h2)).trans ?_)
    --> d : Draw;  hd : d ∈ {d | ∃ w, w.p = pick d (Ctx.e K) n ∧ w.d = d ∧ f w = 0}
    --> ⊢ d ∈ (⋃ q ∈ B, {d | pick d (Ctx.e K) n = q}) ∪ {d | (pick d (Ctx.e K) n, ∑ j ∈ (range NG).erase i, (M j (pick d (Ctx.e K) n)).val * rnd d j) ∈ {y | Ctx.ok K y.1 ∧ M i y.1 ≠ 0} ∧ M i (pick d (Ctx.e K) n, ∑ j ∈ (range NG).erase i, (M j (pick d (Ctx.e K) n)).val * rnd d j).1 * ↑(randint (part d (i + 1)) 0 1048576) + ↑(pick d (Ctx.e K) n, ∑ j ∈ (range NG).erase i, (M j (pick d (Ctx.e K) n)).val * rnd d j).2 = 0}
    · obtain ⟨w, wp, wd, z⟩ := hd
      --> w : Om K;  wp : w.p = pick d (Ctx.e K) n;  wd : w.d = d;  z : f w = 0
      have o := wp ▸ w.h; have p := (C.pr _ o).1
      --> o : Ctx.ok K (pick d (Ctx.e K) n);  p : Nat.Prime (pick d (Ctx.e K) n)
      by_cases y : M i (pick d C.e n) = 0
      --> y : M i (pick d (Ctx.e K) n) = 0
      · left; /-> ⊢ d ∈ ⋃ q ∈ B, {d | pick d (Ctx.e K) n = q} -/ simp [B, o, p, m0.ne', m2 _ o (by simp [← e _ o, y])]
      --> y : ¬M i (pick d (Ctx.e K) n) = 0
      have := c w
      --> this : ↑(f w) = ∑ i ∈ range (bif true then NG else 1), M i w.p * bif true then ↑(rnd w.d i) else 1
      replace this : (0 : ZMod (pick d C.e n)) = Σ' i < cond true NG 1, M i (pick d C.e n) * (rnd d i : ZMod _) := by generalize pick d C.e n = q at wp; subst wp; /-> ⊢ 0 = ∑ i ∈ range (bif true then NG else 1), M i w.p * ↑(rnd d i) -/ simpa [z, wd] using this
      --> this : 0 = ∑ i ∈ range (bif true then NG else 1), M i (pick d (Ctx.e K) n) * ↑(rnd d i)
      have _ := Fact.mk p
      --> x✝ : Fact (Nat.Prime (pick d (Ctx.e K) n))
      rw [← add_sum_erase _ _ hi] at this
      --> this : 0 = … + ∑ x ∈ (range (bif true then NG else 1)).erase i, M x (pick d (Ctx.e K) n) * ↑(rnd d x)
      exact .inr ⟨⟨o, y⟩, by simpa [rnd, -sum_erase_eq_sub] using this.symm⟩
    --> ⊢ #B • (1 / (↑k * ↑n / 4000000)) + ↑1 / ↑1048576 * law.real {d | (pick d (Ctx.e K) n, ∑ j ∈ (range NG).erase i, (M j (pick d (Ctx.e K) n)).val * rnd d j) ∈ {y | Ctx.ok K y.1 ∧ M i y.1 ≠ 0}} ≤ ↑(Ht.risk L k n)
    · grw [measureReal_le_one, Ht.risk, ← hB]; simp; field_simp; /-> ⊢ ↑(#B) ≤ ↑(#B) -/ rfl
theorem Rl.test {K} [RCLike K] [C : Ctx K] [Th K] {x : K} {f : Om K → Nat} (L) (H : ∀ _ : Ln, Rl true h x fun w => ln (f w)) {P : Nat → Nat → Draw → Draw → Nat}
    (hF : 1/10^9 < law.real {d | (k + 6600 ≤ draws d C.e n ∧ ∀ t < R, letI a := part d (2*t); letI b := part d (2*t+1); (if isprime C.e (pick a C.e n) = 1 ∧ isprime C.e (pick b C.e n) = 1 then P (pick a C.e n) (pick b C.e n) a b else 1) = 0) ∧ True})
    (ok : ∀ p, isprime C.e p = 1 → C.ok p) (hP : ∀ w : Om K, P (w.P 0) (w.P 1) (w.D 0) (w.D 1) = 0 → f w = 0) (N : (0 < n ∧ 0 < k ∧ 0 < h.d ∧ (h.d*h.b)^(C.e+1) ≤ 2^L) ∧ Ht.risk L k n ^ (2*R) ≤ 1/10^9) : x = 0 := by
  refine by_contra fun x0 => hF.not_ge ?_
  --> x0 : ¬x = 0
  --> ⊢ law.real {d | (k + 6600 ≤ draws d (Ctx.e K) n ∧ ∀ t < R, (if isprime (Ctx.e K) (pick (part d (2 * t)) (Ctx.e K) n) = 1 ∧ isprime (Ctx.e K) (pick (part d (2 * t + 1)) (Ctx.e K) n) = 1 then P (pick (part d (2 * t)) (Ctx.e K) n) (pick (part d (2 * t + 1)) (Ctx.e K) n) (part d (2 * t)) (part d (2 * t + 1)) else 1) = 0) ∧ True} ≤ 1 / 10 ^ 9
  let S (s : Ln) := {d | ∃ w, w.p = pick d C.e n ∧ w.d = d ∧ ln (f w) = 0}
  have h3 (s : Ln) : law.real (S s) ≤ _ := (H s).once x0 (many_primes N.1.1 (hF.trans_le (measureReal_mono fun d hd => hd.1.1))) N.1
  --> h3 : ∀ (s : Ln), law.real (S s) ≤ ↑(Ht.risk L k n)
  have := indep_part.measure_inter_preimage_eq_mul (range (2*R)) fun t _ => measurableSet_toMeasurable law (S ⟨.ofNat 2 t⟩)
  --> this : law (⋂ i ∈ range (2 * R), (fun d => part d i) ⁻¹' toMeasurable law (S { s := Fin.ofNat 2 i })) = ∏ i ∈ range (2 * R), law ((fun d => part d i) ⁻¹' toMeasurable law (S { s := Fin.ofNat 2 i }))
  simp only [(law_part _).measure_preimage (measurableSet_toMeasurable ..).nullMeasurableSet] at this
  --> this : … = ∏ x ∈ range (2 * R), law (toMeasurable law (S { s := Fin.ofNat 2 x }))
  refine le_trans (measureReal_mono fun d hd => ?_) (congr(($this).toReal).trans_le ?_)
  --> d : Draw
  --> hd : d ∈ {d | (k + 6600 ≤ draws d (Ctx.e K) n ∧ ∀ t < R, (if isprime (Ctx.e K) (pick (part d (2 * t)) (Ctx.e K) n) = 1 ∧ isprime (Ctx.e K) (pick (part d (2 * t + 1)) (Ctx.e K) n) = 1 then P (pick (part d (2 * t)) (Ctx.e K) n) (pick (part d (2 * t + 1)) (Ctx.e K) n) (part d (2 * t)) (part d (2 * t + 1)) else 1) = 0) ∧ True}
  --> ⊢ d ∈ ⋂ i ∈ range (2 * R), (fun d => part d i) ⁻¹' toMeasurable law (S { s := Fin.ofNat 2 i })
  · refine Set.mem_iInter₂.2 fun t ht => subset_toMeasurable _ _ ?_
    --> t : ℕ;  ht : t ∈ range (2 * R)  ⊢ (fun d => part d t) d ∈ S { s := Fin.ofNat 2 t }
    have z := hd.1.2 (t/2) (by grind); split_ifs at z with o
    --> o : isprime (Ctx.e K) (pick (part d (2 * (t / 2))) (Ctx.e K) n) = 1 ∧ isprime (Ctx.e K) (pick (part d (2 * (t / 2) + 1)) (Ctx.e K) n) = 1
    --> z : P (pick (part d (2 * (t / 2))) (Ctx.e K) n) (pick (part d (2 * (t / 2) + 1)) (Ctx.e K) n) (part d (2 * (t / 2))) (part d (2 * (t / 2) + 1)) = 0
    let w : Om K := ⟨fun s => pick (part d (2*(t/2)+s)) C.e n, fun s => part d (2*(t/2)+s), Fin.forall_fin_two.2 (o.imp (ok _) (ok _))⟩
    exact ⟨w, by simp only [hP w z, ln0]; /-> ⊢ w.p = pick (part d t) (Ctx.e K) n ∧ w.d = part d t ∧ True -/ simp [w, Om.p, Om.d, Ln.s, Nat.div_add_mod]⟩
  --> ⊢ (∏ x ∈ range (2 * R), law (toMeasurable law (S { s := Fin.ofNat 2 x }))).toReal ≤ 1 / 10 ^ 9
  replace N := N.2; rify at N
  --> N : ↑(Ht.risk L k n) ^ (2 * R) ≤ 1 / 10 ^ 9
  grw [← N, ENNReal.toReal_prod]; /-> ⊢ ∏ i ∈ range (2 * R), (law (toMeasurable law (S { s := Fin.ofNat 2 i }))).toReal ≤ ↑(Ht.risk L k n) ^ (2 * R) -/ exact (prod_le_prod (g := fun _ => (Ht.risk L k n : Real)) (by simp) fun t _ => by rw [measure_toMeasurable]; exact h3 _).trans (by simp)

end
end

section -- R.Main


open Finset Numerics MeasureTheory
noncomputable section
namespace RP
open Re
variable {k c o : Nat} {p : X}
def KK := mk fun p => ind (|p.1| < 1 ∧ nv p ≤ 2^38+4)
lemma KK_int {f} (h : Bm f) : Integrable fun p => KK p * f p := by
  refine IntegrableOn.integrable_of_forall_notMem_eq_zero (s := Metric.closedBall 0 (2^38+4)) (@Bm.int _ _ _ _ (isFiniteMeasure_restrict.2 measure_closedBall_lt_top.ne) (KK.b.mul h)) fun p n => ?_
  --> p : X;  n : p ∉ Metric.closedBall 0 (2 ^ 38 + 4)  ⊢ KK p * f p = 0
  rw [KK, bm_apply, ind, if_neg, zero_mul]; /-> ⊢ ¬(|p.1| < 1 ∧ nv p ≤ 2 ^ 38 + 4) -/ exact fun h => n (mem_closedBall_zero_iff.2 (max_le (h.1.le.trans nn) h.2))
def WW (c : Nat) := mk (fun p => KK p * wg c p) (by
  --> ⊢ Bm fun p => KK p * wg c p
  unfold wg; split; /-> h✝ : c < 4  ⊢ Bm fun p => KK p * (2 ^ rpar 2 / 2 ^ 34 * (dl p * (tab (mu c)) p)) -/ (· bm)
  --> h✝ : ¬c < 4  ⊢ Bm fun p => KK p * (2 ^ 40 / (2 ^ rpar 2 * (dl p * (tab (mu c)) p)))
  refine ⟨fp, 2^40/(1*((64/(2^38+4))^4*1)), fun p => ?_⟩
  --> ⊢ |(fun p => …) p| ≤ 2 ^ 40 / (1 * ((64 / (2 ^ 38 + 4)) ^ 4 * 1))
  simp only [KK, dl, bm_apply, ind, tab_ap, cel, mu]; split_ifs with h; swap; simp; /-> h : ¬(|p.1| < 1 ∧ nv p ≤ 2 ^ 38 + 4)  ⊢ 0 ≤ 2 ^ 40 / (64 / (2 ^ 38 + 4)) ^ 4 -/ positivity
  --> h : |p.1| < 1 ∧ nv p ≤ 2 ^ 38 + 4
  --> ⊢ |1 * (2 ^ 40 / (2 ^ rpar 2 * ((64 / max 64 (nv p)) ^ 4 * ↑(2 ^ gw c (it p.1) (ix p.2.1) (ix p.2.2)))))| ≤ …
  rw [one_mul, abs_of_pos ps]; gcongr
  --> ⊢ 1 ≤ 2 ^ rpar 2
  exacts [one_le_pow₀ nn, max_le nn h.2, mod_cast Nat.one_le_two_pow])
def job (o : Nat) : BM := res o * sn o • TF (role o 1) + (if o < 32 then WW (o/4) else 0) * (res o * res o)
def jf (o b p) := KK p * (ind (Box 5 b (co o (jx o p))) * job o p)
@[fun_prop] lemma co_meas : Measurable (co o) := measurable_pi_iff.2 fun i => by rcases i with _|_|_|_|_ <;> simp only [co, rcp] <;> fun_prop
lemma jf_int (o b) : Integrable (jf o b) := KK_int (by bm)
lemma aeGen' : ∀ᵐ p, |p.1| ≤ 1 → Gen p := by
  have := aeGen
  --> this : ∀ᵐ (x : X) ∂vol, Gen x
  rw [vol, vt, restrict_Ioo_eq_restrict_Icc, Measure.restrict_prod_eq_prod_univ] at this
  --> this : ∀ᵐ (x : X) ∂(volume.prod volume).restrict (Set.Icc (-1) 1 ×ˢ Set.univ), Gen x
  exact (ae_imp_of_ae_restrict this).mono (by simp [abs_le])
def tv (k : Nat) := ∫ p, jf (jop k) (jb k) p
lemma root_iff (g : Gen p) (n : nv p ≤ 2^38+4) (h : o < 32) : Box 5 (rootbox o) (co o (jx o p)) ↔ (o%2 = 0 ↔ 0 < (jx o p).1) ∧ (kind o < 2 ∨ |(jx o p).2.1/(jx o p).1| < 1) := by
  have r x : -2^42 ≤ rcp x ∧ rcp x < 2^42 := by norm_num [rcp, vl]
  have d : |p.2.1/p.2.2| ≠ 1 ∧ |p.2.2/p.2.1| ≠ 1 := by simp only [abs_div]; /-> ⊢ |p.2.1| / |p.2.2| ≠ 1 ∧ |p.2.2| / |p.2.1| ≠ 1 -/ exact ⟨fun e => g.2.2.2.2 (eq_of_div_eq_one e), fun e => g.2.2.2.2 (eq_of_div_eq_one e).symm⟩
  norm_num at r
  --> r : ∀ (x : ℝ), -4398046511104 ≤ rcp x ∧ rcp x < 4398046511104
  simp only [nv, max_le_iff, abs_le, Gen, abs_lt] at n g
  --> n : (-(2 ^ 38 + 4) ≤ p.2.1 ∧ p.2.1 ≤ 2 ^ 38 + 4) ∧ -(2 ^ 38 + 4) ≤ p.2.2 ∧ p.2.2 ≤ 2 ^ 38 + 4
  --> g : (-1 < p.1 ∧ p.1 < 1) ∧ p.1 ≠ 0 ∧ p.2.1 ≠ 0 ∧ p.2.2 ≠ 0 ∧ |p.2.1| ≠ |p.2.2|
  simp -dsimp -implicitDefEqProofs only [Box, Nat.forall_lt_succ_right, rootbox, h.not_ge, false_and, if_false, @dim_eq 0 o 0 om om]
  rcases op_cases o with q|q|q|q|q|q <;> rcases o.mod_two_eq_zero_or_one with s | s <;> norm_num -dsimp [q, s, co, jx_ap, sg, vl, r] <;> clear * - n g d <;> grind (splits := 30)
lemma root_atom (g : Gen p) (n : nv p ≤ 2^38+4) (h : c < 10) (s : o < 2) : letI r := 32*(c+8)+o; Box 5 (rootbox r) (co r (jx r p)) ↔ (o = 0 ↔ 0 < p.1) ∧ At (c+8) p := by
  generalize e : 32*(c+8)+o = r
  --> r : ℕ;  e : 32 * (c + 8) + o = r
  --> ⊢ Box 5 (rootbox r) (co r ((jx r) p)) ↔ (o = 0 ↔ 0 < p.1) ∧ At (↑c + 8) p
  have q : kind r = 0 ∧ 32 ≤ r ∧ r/32 = c+8 ∧ r%2 = o := by unfold kind; /-> ⊢ r / 4 % 4 = 0 ∧ 32 ≤ r ∧ r / 32 = c + 8 ∧ r % 2 = o -/ omega
  simp only [nv, max_le_iff, abs_le, Gen, abs_lt] at n g
  --> n : (-(2 ^ 38 + 4) ≤ p.2.1 ∧ p.2.1 ≤ 2 ^ 38 + 4) ∧ -(2 ^ 38 + 4) ≤ p.2.2 ∧ p.2.2 ≤ 2 ^ 38 + 4
  --> g : (-1 < p.1 ∧ p.1 < 1) ∧ p.1 ≠ 0 ∧ p.2.1 ≠ 0 ∧ p.2.2 ≠ 0 ∧ |p.2.1| ≠ |p.2.2|
  simp -dsimp -implicitDefEqProofs only [Box, Nat.forall_lt_succ_right, rootbox, q, @dim_eq 0 r 0 om om]
  have := c.cast_nonneg (α := Real)
  --> this : 0 ≤ ↑c  ⊢ (long)
  rc at h
  --> h : ↑c < 10  ⊢ (long)
  interval_cases o <;> norm_num -dsimp [q, co, jx_ap, perm, vl, cast_tsub, At] <;> clear * - n g h this <;> grind (splits := 50)
lemma job_eq (h : o/4 = c/4) : job o = job c := by
  simp only [job, res, role, sn, kind, h, (om : o/32 = c/32), (om : o/16 = c/16), (om : o < 32 ↔ c < 32), (om : o < 16 ↔ c < 16), (om : 32 ≤ o ↔ 32 ≤ c)]
  simp +contextual
lemma roots (g : Gen p) : (Σ' k < 24, jf (rootop k) (rootbox (rootop k)) p) = (Σ' c < 8, KK p * job (4*c) p) ∧ (Σ' k < 20, jf (rootop (24+k)) (rootbox (rootop (24+k))) p) = Σ' c < 10, KK p * (ind (At (c+8) p) * job (32*(c+8)) p) := by
  by_cases n : nv p ≤ 2^38+4; swap; /-> n : ¬nv p ≤ 2 ^ 38 + 4 -/ simp [jf, KK, n]
  --> n : nv p ≤ 2 ^ 38 + 4
  constructor
  --> ⊢ ∑ k ∈ range 24, jf (rootop k) (rootbox (rootop k)) p = ∑ c ∈ range 8, KK p * (job (4 * c)) p
  · have e o (h : o < 32) : jf o (rootbox o) p = _ := congr(KK p * ((ind $(propext (root_iff g n h))) * $(@job_eq (4*(o/4)) o om) p))
    --> e : ∀ (o : ℕ) (h : o < 32), jf o (rootbox o) p = KK p * (ind ((o % 2 = 0 ↔ 0 < ((jx o) p).1) ∧ (kind o < 2 ∨ |((jx o) p).2.1 / ((jx o) p).1| < 1)) * (job (4 * (o / 4))) p)
    have ⟨_, _, a, b, d⟩ := g
    --> left✝¹ : |p.1| < 1;  left✝ : p.1 ≠ 0;  a : p.2.1 ≠ 0;  b : p.2.2 ≠ 0;  d : |p.2.1| ≠ |p.2.2|
    have i P Q : ind (P ∧ Q) = ind P * ind Q := by clear * -; grind [ind]
    have j (a b : Real) : ind (a ≤ b) = 1 - ind (b < a) := by clear * -; grind [ind]
    norm_num [sum_range_succ, rootop]
    simp [e, kind, jx_ap, perm, abs_div, div_lt_one, a, b, ← d.le_iff_lt, i, j]; ring
  --> ⊢ ∑ k ∈ range 20, jf (rootop (24 + k)) (rootbox (rootop (24 + k))) p = ∑ c ∈ range 10, KK p * (ind (At (↑c + 8) p) * (job (32 * (c + 8))) p)
  have s (f : Nat → Real) : (Σ' k < 20, f k) = Σ' c < 10, (f (2*c+0) + f (2*c+1)) := by simp only [sum_range_succ]; norm_num; /-> ⊢ f 0 + f 1 + f 2 + f 3 + f 4 + f 5 + f 6 + f 7 + f 8 + f 9 + f 10 + f 11 + f 12 + f 13 + f 14 + f 15 + f 16 + f 17 + f 18 + f 19 = f 0 + f 1 + (f 2 + f 3) + (f 4 + f 5) + (f 6 + f 7) + (f 8 + f 9) + (f 10 + f 11) + (f 12 + f 13) + (f 14 + f 15) + (f 16 + f 17) + (f 18 + f 19) -/ ring
  rw [s]; sc c h
  --> c : ℕ;  h : c < 10
  --> ⊢ jf (rootop (24 + (2 * c + 0))) (rootbox (rootop (24 + (2 * c + 0)))) p + jf (rootop (24 + (2 * c + 1))) (rootbox (rootop (24 + (2 * c + 1)))) p = …
  have e o (s : o < 2) : rootop (24+(2*c+o)) = 32*(c+8)+o := by unfold rootop; /-> ⊢ (if 24 + (2 * c + o) < 24 then (24 + (2 * c + o)) / 12 * 16 + (24 + (2 * c + o)) % 12 + min ((24 + (2 * c + o)) % 12 / 2) 2 * 2 else ((24 + (2 * c + o)) / 2 - 4) * 32 + (24 + (2 * c + o)) % 2) = 32 * (c + 8) + o -/ grind
  simp (disch := omega) only [e, jf, root_atom g n h]
  --> ⊢ KK p * (ind ((True ↔ 0 < p.1) ∧ At (↑c + 8) p) * (job (32 * (c + 8) + 0)) p) + KK p * (ind ((1 = 0 ↔ 0 < p.1) ∧ At (↑c + 8) p) * (job (32 * (c + 8) + 1)) p) = …
  rw [@job_eq (32*(c+8)) (_+1) om]; /-> ⊢ … + KK p * (… * (job (32 * (c + 8))) p) = … -/ by_cases h : 0 < p.1 <;> simp [h]
lemma res_zero (g : Gen p) (h : o < 32) (n : ¬nv p ≤ 2^38+4) : res o p = 0 := by
  have l : 2^38 < nv p := la
  have s : 2^38 < (nv (Sm p))⁻¹ := by rwa [nv_Sm g.1.le, inv_inv]
  have b l T : B l (TF T) p = 0 := integral_eq_zero_of_ae ((aeU 0).mono fun a k => TF_zero (by linarith [abs_le.1 (nv_stp g.1.le ⟨k.1, k.2.1⟩ l)]))
  have : Lg (Sm p) = 0 := ((exists_Lg.choose_spec.1 _).resolve_left fun h => by grw [← h.2.1] at s; norm_num at s).1
  unfold res; /-> ⊢ ((if kind o < 2 then (B (kind o + 1)) (TF (role o 2)) + (↑(o / 32) / 4) • 1 else if kind o = 2 then TF (o / 16 * 5 + 1) else if o < 16 then S (TF 1 + Lg) else TS) - TF (role o 0)) p = 0 -/ split_ifs <;> simp [TF_zero l, b, Nat.div_eq_of_lt h, TS, St, TF_small _ s, this]
variable [R : Fact rpFacts] [Fact gridFacts]
lemma flow (w) : letI t k := if min (jop k / 32) 1 = w then tv k else 0; (Σ' k < njob, if 4 < jb k 14 % 8 then t k else 0) = Σ' k < 44, t k := by
  obtain ⟨a, b, -, c⟩ := R.1.2.1
  --> a : jb 0 15 = 44;  b : jb njob 15 = njob
  --> c : ∀ k < njob, if jb k 14 % 8 < 5 then jb (k + 1) 15 = jb k 15 + 2 ∧ jsplit k (jb k 15) (jb k 14 % 8) (jb k 14 / 8) = 1 else jb (k + 1) 15 = jb k 15
  set t := fun k => if min (jop k / 32) 1 = w then tv k else 0
  --> ⊢ (∑ k ∈ range njob, if 4 < jb k 14 % 8 then t k else 0) = (range 44).sum t
  suffices ∀ m ≤ njob, (Σ' k < m, if 4 < jb k 14 % 8 then t k else 0) + (Σ' k < jb m 15, t k) = (Σ' k < 44, t k) + Σ' k < m, t k by simpa only [b, add_left_inj] using this _ le_rfl
  intro m l
  --> m : ℕ;  l : m ≤ njob
  induction' m with m ih; /-> l : 0 ≤ njob  ⊢ (∑ k ∈ range 0, if 4 < jb k 14 % 8 then t k else 0) + ∑ k ∈ range (jb 0 15), t k = ∑ k ∈ range 44, t k + ∑ k ∈ range 0, t k -/ simp [a]
  --> ih : m ≤ njob → (∑ k ∈ range m, if 4 < jb k 14 % 8 then t k else 0) + ∑ k ∈ range (jb m 15), t k = ∑ k ∈ range 44, t k + ∑ k ∈ range m, t k
  --> l : m + 1 ≤ njob
  --> ⊢ (∑ k ∈ range (m + 1), if 4 < jb k 14 % 8 then t k else 0) + ∑ k ∈ range (jb (m + 1) 15), t k = ∑ k ∈ range 44, t k + ∑ k ∈ range (m + 1), t k
  specialize c m l; specialize ih om
  --> c : if jb m 14 % 8 < 5 then jb (m + 1) 15 = jb m 15 + 2 ∧ jsplit m (jb m 15) (jb m 14 % 8) (jb m 14 / 8) = 1 else jb (m + 1) 15 = jb m 15
  --> ih : (∑ k ∈ range m, if 4 < jb k 14 % 8 then t k else 0) + ∑ k ∈ range (jb m 15), t k = ∑ k ∈ range 44, t k + ∑ k ∈ range m, t k
  rw [sum_range_succ, sum_range_succ _ m]
  --> ⊢ ((∑ x ∈ range m, if 4 < jb x 14 % 8 then t x else 0) + if 4 < jb m 14 % 8 then t m else 0) + ∑ k ∈ range (jb (m + 1) 15), t k = ∑ k ∈ range 44, t k + (∑ x ∈ range m, t x + t m)
  split at c; swap
  --> h✝ : ¬jb m 14 % 8 < 5;  c : jb (m + 1) 15 = jb m 15
  · rw [c, if_pos om]; /-> ⊢ … + t m + ∑ k ∈ range (jb m 15), t k = … -/ linarith
  --> h✝ : jb m 14 % 8 < 5
  --> c : jb (m + 1) 15 = jb m 15 + 2 ∧ jsplit m (jb m 15) (jb m 14 % 8) (jb m 14 / 8) = 1
  suffices t (jb m 15) + t (jb m 15 + 1) = t m by rw [c.1, if_neg om, sum_range_succ, sum_range_succ]; /-> this : t (jb m 15) + t (jb m 15 + 1) = t m  ⊢ … + 0 + (∑ x ∈ range (jb m 15), t x + t (jb m 15) + t (jb m 15 + 1)) = … -/ linarith
  simp only [jsplit, ite_eq_left_iff, zero_ne_one, one_ne_zero, imp_false, not_not, sum_eq_zero_iff, mem_range] at c
  --> c : jb (m + 1) 15 = jb m 15 + 2 ∧ jop (jb m 15) = jop m ∧ jop (jb m 15 + 1) = jop m ∧ jb m (2 * (jb m 14 % 8)) ≤ jb m 14 / 8 ∧ jb m 14 / 8 ≤ jb m (2 * (jb m 14 % 8) + 1) ∧ ∀ i < 10, (jb (jb m 15) i = if i = 2 * (jb m 14 % 8) + 1 then jb m 14 / 8 else jb m i) ∧ jb (jb m 15 + 1) i = if i = 2 * (jb m 14 % 8) then jb m 14 / 8 else jb m i
  obtain ⟨-, e, f, u, v, h⟩ := c
  --> e : jop (jb m 15) = jop m;  f : jop (jb m 15 + 1) = jop m;  u : jb m (2 * (jb m 14 % 8)) ≤ jb m 14 / 8
  --> v : jb m 14 / 8 ≤ jb m (2 * (jb m 14 % 8) + 1)
  --> h : ∀ i < 10, (jb (jb m 15) i = if i = 2 * (jb m 14 % 8) + 1 then jb m 14 / 8 else jb m i) ∧ jb (jb m 15 + 1) i = if i = 2 * (jb m 14 % 8) then jb m 14 / 8 else jb m i
  simp only [t, e, f, ite_add_ite, add_zero, tv, ← integral_add (jf_int ..) (jf_int ..)]
  --> ⊢ (if min (jop m / 32) 1 = w then ∫ (a : X), jf (jop m) (jb (jb m 15)) a + jf (jop m) (jb (jb m 15 + 1)) a else 0) = if min (jop m / 32) 1 = w then ∫ (p : X), jf (jop m) (jb m) p else 0
  congr! 3 with p
  --> p : min (jop m / 32) 1 = w;  x✝ : X
  --> ⊢ jf (jop m) (jb (jb m 15)) x✝ + jf (jop m) (jb (jb m 15 + 1)) x✝ = jf (jop m) (jb m) x✝
  simp only [jf, ← mul_add, ← add_mul]; congr 2
  --> ⊢ ind (Box 5 (jb (jb m 15)) (co (jop m) ((jx (jop m)) x✝))) + ind (Box 5 (jb (jb m 15 + 1)) (co (jop m) ((jx (jop m)) x✝))) = ind (Box 5 (jb m) (co (jop m) ((jx (jop m)) x✝)))
  generalize co _ _ = q, jb m 14 / 8 = s, jb m 14 % 8 = d, jb m 15 = c at *
  --> q : ℕ → ℝ;  s d c : ℕ;  ih : … + ∑ k ∈ range c, t k = …;  h✝ : d < 5;  e : jop c = jop m
  --> f : jop (c + 1) = jop m;  u : jb m (2 * d) ≤ s;  v : s ≤ jb m (2 * d + 1)
  --> h : ∀ i < 10, (jb c i = if i = 2 * d + 1 then s else jb m i) ∧ jb (c + 1) i = if i = 2 * d then s else jb m i
  --> ⊢ ind (Box 5 (jb c) q) + ind (Box 5 (jb (c + 1)) q) = ind (Box 5 (jb m) q)
  have h i (l : i < 5) := And.intro (h (2*i) om) (h (2*i+1) om)
  --> h : ∀ i < 5, ((jb c (2 * i) = if 2 * i = 2 * d + 1 then s else jb m (2 * i)) ∧ jb (c + 1) (2 * i) = if 2 * i = 2 * d then s else jb m (2 * i)) ∧ (jb c (2 * i + 1) = if 2 * i + 1 = 2 * d + 1 then s else jb m (2 * i + 1)) ∧ jb (c + 1) (2 * i + 1) = if 2 * i + 1 = 2 * d then s else jb m (2 * i + 1)
  simp only [show ∀ a b : Nat, (2*a = 2*b ↔ a = b) ∧ 2*a ≠ 2*b+1 ∧ 2*a+1 ≠ 2*b from om, add_left_inj, if_false] at h
  --> h : ∀ i < 5, (jb c (2 * i) = jb m (2 * i) ∧ jb (c + 1) (2 * i) = if i = d then s else jb m (2 * i)) ∧ (jb c (2 * i + 1) = if i = d then s else jb m (2 * i + 1)) ∧ jb (c + 1) (2 * i + 1) = jb m (2 * i + 1)
  rw [← vl_le] at u v
  --> u : vl (jb m (2 * d)) ≤ vl s;  v : vl s ≤ vl (jb m (2 * d + 1))
  have l : d < 5 := ‹_›
  have : (Box 5 (jb c) q ↔ Box 5 (jb m) q ∧ q d < vl s) ∧ (Box 5 (jb (c+1)) q ↔ Box 5 (jb m) q ∧ vl s ≤ q d) := by
    simp +contextual only [Box, h]; clear * - u v l
    --> ⊢ ((∀ d_1 < 5, vl (jb m (2 * d_1)) ≤ q d_1 ∧ q d_1 < vl (if d_1 = d then s else jb m (2 * d_1 + 1))) ↔ (∀ d < 5, vl (jb m (2 * d)) ≤ q d ∧ q d < vl (jb m (2 * d + 1))) ∧ q d < vl s) ∧ ((∀ d_1 < 5, vl (if d_1 = d then s else jb m (2 * d_1)) ≤ q d_1 ∧ q d_1 < vl (jb m (2 * d_1 + 1))) ↔ (∀ d < 5, vl (jb m (2 * d)) ≤ q d ∧ q d < vl (jb m (2 * d + 1))) ∧ vl s ≤ q d)
    constructor <;> exact ⟨fun h => ⟨fun i l => by specialize h i l; grind, by specialize h d l; grind⟩, fun ⟨h, _⟩ i l => by specialize h i l; grind⟩
  clear * - this; grind [ind]
lemma tv_le [T : Th Real] [Fact (∀ g < 131072, T.θ g = theta g)] (h : |tv k| ≤ T.θ 131072) (g : T.θ 131073 = -T.θ 131072) : if jop k < 32 then tv k ≤ rleaf k else rleaf k ≤ tv k := by
  have P : if jop k < 32 then tv k ≤ poison k else poison k ≤ tv k := by
    rw [abs_le] at h; rw [poison, GEN]; split
    --> h : -Th.θ 131072 ≤ tv k ∧ tv k ≤ Th.θ 131072;  h✝ : jop k < 32
    --> ⊢ tv k ≤ Th.θ ((131072 + min (jop k / 32) 1) % 262144)
    · rw [(om : min (jop k/32) 1 = 0)]; /-> ⊢ tv k ≤ Th.θ ((131072 + 0) % 262144) -/ exact h.2
    --> h : -Th.θ 131072 ≤ tv k ∧ tv k ≤ Th.θ 131072;  h✝ : ¬jop k < 32
    --> ⊢ Th.θ ((131072 + min (jop k / 32) 1) % 262144) ≤ tv k
    · rw [(om : min (jop k/32) 1 = 1)]; /-> ⊢ Th.θ ((131072 + 1) % 262144) ≤ tv k -/ exact g.trans_le h.1
  rw [rleaf]
  --> ⊢ if jop k < 32 then tv k ≤ if sane k ≠ 0 then poison k else if ∑ e_1038 ∈ range 6, AC k e_1038 = 0 then 0 else go k else (if sane k ≠ 0 then poison k else if ∑ e_1038 ∈ range 6, AC k e_1038 = 0 then 0 else go k) ≤ tv k
  by_cases N : sane k = 0; swap; /-> N : ¬sane k = 0 -/ rwa [if_pos N]
  --> N : sane k = 0
  rw [if_neg (not_not.2 N)]
  --> ⊢ if jop k < 32 then tv k ≤ … else (if ∑ e_1038 ∈ range 6, AC k e_1038 = 0 then 0 else go k) ≤ tv k
  have A : ∀ᵐ p, Box 5 (jb k) (co (jop k) (jx (jop k) p)) → Gen p ∧ Box 3 (fun d => jb k (2*dim (jop k) 0 (d/2)+d%2)) (Q4 p.1 p.2.1 p.2.2 p.1) := aeGen'.mono fun p g b => by
    --> p : X;  g : |p.1| ≤ 1 → Gen p;  b : Box 5 (jb k) (co (jop k) ((jx (jop k)) p))
    --> ⊢ Gen p ∧ Box 3 (fun d => jb k (2 * dim (jop k) 0 (d / 2) + d % 2)) (Q4 p.1 p.2.1 p.2.2 p.1)
    have B : Box 3 (fun d => jb k (2*dim (jop k) 0 (d/2)+d%2)) (Q4 p.1 p.2.1 p.2.2 p.1) := fun d l => by
      --> d : ℕ;  l : d < 3
      --> ⊢ vl (… (2 * d)) ≤ Q4 p.1 p.2.1 p.2.2 p.1 d ∧ Q4 p.1 p.2.1 p.2.2 p.1 d < vl ((fun d => jb k (2 * dim (jop k) 0 (d / 2) + d % 2)) (2 * d + 1))
      have b := b (dim (jop k) 0 d); /-> b : dim (jop k) 0 d < 5 → vl (jb k (2 * dim (jop k) 0 d)) ≤ co (jop k) ((jx (jop k)) p) (dim (jop k) 0 d) ∧ co (jop k) ((jx (jop k)) p) (dim (jop k) 0 d) < vl (jb k (2 * dim (jop k) 0 d + 1)) -/ interval_cases d <;> rcases op_cases (jop k) with q|q|q|q|q|q <;> simpa [dim_eq, q, jx_ap, co, Q4] using b
    have s := (sane_spec N).2.2.2.2
    --> s : 288230376151711744 - 65536 ≤ jb k (2 * dim (jop k) 0 0) ∧ jb k (2 * dim (jop k) 0 0 + 1) ≤ 288230376151711744 + 65536
    exact ⟨g (abs_le.2 ⟨le_trans (by norm_num [vl]) ((vl_le.2 s.1).trans (B 0 om).1), ((B 0 om).2.le.trans (vl_le.2 s.2)).trans (by norm_num [vl])⟩), B⟩
  let I (f : BM) p := KK p * (ind (Box 5 (jb k) (co (jop k) (jx (jop k) p))) * f p)
  have i f : Integrable (I f) := KK_int (by bm)
  have V (f : BM) F (e : ∀ p, Box 5 (jb k) (co (jop k) (jx (jop k) p)) → Gen p → Irrational (jx (jop k) p).1 → KK p * f p = F (jx (jop k) p) / (jx (jop k) p).1^(2*half k)) : ∫ p, I f p = Val k F := by
    have j := (jx_mp (jop k)).symm.integrable_comp_of_integrable (i f)
    --> j : Integrable (I f ∘ ⇑(jx (jop k)).symm) volume
    rw [← (jx_mp (jop k)).symm.integral_comp']
    --> ⊢ ∫ (x : X), I f ((jx (jop k)).symm x) ∂volume = Val k F
    simp only [I, Function.comp_def, MeasurableEquiv.apply_symm_apply, mul_left_comm (KK _)] at j ⊢
    --> j : Integrable (fun x => ind (Box 5 (jb k) (co (jop k) x)) * (KK ((jx (jop k)).symm x) * f ((jx (jop k)).symm x))) volume
    --> ⊢ ∫ (x : X), ind (Box 5 (jb k) (co (jop k) x)) * (KK ((jx (jop k)).symm x) * f ((jx (jop k)).symm x)) ∂volume = Val k F
    refine Val_eq N j ?_
    --> ⊢ ∀ᵐ (w : X), Box 5 (jb k) (co (jop k) w) → KK ((jx (jop k)).symm w) * f ((jx (jop k)).symm w) = F w / w.1 ^ (2 * half k)
    filter_upwards [(jx_mp (jop k)).symm.quasiMeasurePreserving.ae A, Measure.quasiMeasurePreserving_fst.ae ae_irr] with w a i b
    --> w : X
    --> a : Box 5 (jb k) (co (jop k) ((jx (jop k)) ((jx (jop k)).symm w))) → Gen ((jx (jop k)).symm w) ∧ Box 3 (fun d => jb k (2 * dim (jop k) 0 (d / 2) + d % 2)) (Q4 ((jx (jop k)).symm w).1 ((jx (jop k)).symm w).2.1 ((jx (jop k)).symm w).2.2 ((jx (jop k)).symm w).1)
    --> i : Irrational w.1;  b : Box 5 (jb k) (co (jop k) w)
    obtain ⟨p, rfl⟩ := (jx (jop k)).surjective w
    --> p : X
    --> a : Box 5 (jb k) (co (jop k) ((jx (jop k)) ((jx (jop k)).symm ((jx (jop k)) p)))) → Gen ((jx (jop k)).symm ((jx (jop k)) p)) ∧ Box 3 … (Q4 ((jx (jop k)).symm ((jx (jop k)) p)).1 ((jx (jop k)).symm ((jx (jop k)) p)).2.1 ((jx (jop k)).symm ((jx (jop k)) p)).2.2 ((jx (jop k)).symm ((jx (jop k)) p)).1)
    --> i : Irrational ((jx (jop k)) p).1;  b : Box 5 (jb k) (co (jop k) ((jx (jop k)) p))
    --> ⊢ KK ((jx (jop k)).symm ((jx (jop k)) p)) * f ((jx (jop k)).symm ((jx (jop k)) p)) = F ((jx (jop k)) p) / ((jx (jop k)) p).1 ^ (2 * half k)
    simp only [MeasurableEquiv.symm_apply_apply] at a ⊢; /-> a : Box 5 (jb k) (co (jop k) ((jx (jop k)) p)) → Gen p ∧ Box 3 … (Q4 p.1 p.2.1 p.2.2 p.1)  ⊢ KK p * f p = F ((jx (jop k)) p) / ((jx (jop k)) p).1 ^ (2 * half k) -/ exact e p b (a b).1 i
  by_cases E : (Σ' e < 6, AC k e) = 0
  --> E : ∑ e ∈ range 6, AC k e = 0
  · have : tv k = 0 := (V (job _) (fun w => (KK * job (jop k)) ((jx (jop k)).symm w) * w.1^(2*half k)) fun p _ _ i => by simp [i.ne_zero]).trans (Val_empty N E)
    simp only [if_pos E, this]; /-> ⊢ if jop k < 32 then 0 ≤ 0 else 0 ≤ 0 -/ simp
  --> E : ¬∑ e ∈ range 6, AC k e = 0
  rw [if_neg E]
  --> ⊢ if jop k < 32 then tv k ≤ go k else go k ≤ tv k
  by_cases F : fine k = 1; swap; /-> F : ¬fine k = 1 -/ rwa [go, if_neg F]
  --> F : fine k = 1
  rw [go_eq N F, ← V (res (jop k) * sn (jop k) • TF (role (jop k) 1) + (if jop k < 32 then P2 (we k) else 0) • (res (jop k) * res (jop k))) _ fun p b g i => ?_]; swap
  --> p : X;  b : Box 5 (jb k) (co (jop k) ((jx (jop k)) p));  g : Gen p;  i : Irrational ((jx (jop k)) p).1
  --> ⊢ KK p * (res (jop k) * sn (jop k) • TF (role (jop k) 1) + (if jop k < 32 then P2 (we k) else 0) • (res (jop k) * res (jop k))) p = ((LPo k 0 0 ((jx (jop k)) p) + if kind (jop k) < 2 then 0 else LPo k 2 1 ((jx (jop k)) p)) * LPo k 1 0 ((jx (jop k)) p) + wt k * (LPo k 0 0 ((jx (jop k)) p) + if kind (jop k) < 2 then 0 else LPo k 2 1 ((jx (jop k)) p)) ^ 2) / ((jx (jop k)) p).1 ^ (2 * half k)
  · have := i.ne_zero
    --> this : ((jx (jop k)) p).1 ≠ 0
    rw [res_eq N F b g i, dual_eq F b]
    --> ⊢ … = (((jx (jop k)) p).1 ^ half k * (res (jop k)) p * (((jx (jop k)) p).1 ^ half k * (sn (jop k) * (TF (role (jop k) 1)) p)) + wt k * (((jx (jop k)) p).1 ^ half k * (res (jop k)) p) ^ 2) / ((jx (jop k)) p).1 ^ (2 * half k)
    by_cases n : nv p ≤ 2^38+4
    --> n : nv p ≤ 2 ^ 38 + 4
    · simp only [bm_ops, bm_smul, KK, bm_apply, n, g.1, and_self, ind_true]; field_simp; /-> ⊢ (res (jop k)) p * (sn (jop k) * (TF (role (jop k) 1)) p + (res (jop k)) p * if jop k < 32 then P2 (we k) else 0) * ((jx (jop k)) p).1 ^ (2 * half k) = (res (jop k)) p * (((jx (jop k)) p).1 ^ half k) ^ 2 * (sn (jop k) * (TF (role (jop k) 1)) p + (res (jop k)) p * wt k) -/ ring <;> (field_simp <;> bound)
    --> n : ¬nv p ≤ 2 ^ 38 + 4
    by_cases o : jop k < 32
    --> o : jop k < 32
    · simp [KK, n, res_zero g o n]
    --> o : ¬jop k < 32
    · simp [KK, n, o, wt, TF_zero (p := p) la]
  --> ⊢ if jop k < 32 then tv k ≤ ∫ (p : X), I (res (jop k) * sn (jop k) • TF (role (jop k) 1) + (if jop k < 32 then P2 (we k) else 0) • (res (jop k) * res (jop k))) p else ∫ (p : X), I (res (jop k) * sn (jop k) • TF (role (jop k) 1) + (if jop k < 32 then P2 (we k) else 0) • (res (jop k) * res (jop k))) p ≤ tv k
  split <;> rename_i o; swap; /-> o : ¬jop k < 32  ⊢ ∫ (p : X), I (res (jop k) * sn (jop k) • TF (role (jop k) 1) + 0 • (res (jop k) * res (jop k))) p ≤ tv k -/ simp [tv, jf, job, o, I]
  --> o : jop k < 32  ⊢ tv k ≤ ∫ (p : X), I (… + P2 (we k) • (res (jop k) * res (jop k))) p
  refine integral_mono_ae (i _) (i _) (A.mono fun p a => ?_)
  --> p : X
  --> a : Box 5 (jb k) (co (jop k) ((jx (jop k)) p)) → Gen p ∧ Box 3 (fun d => jb k (2 * dim (jop k) 0 (d / 2) + d % 2)) (Q4 p.1 p.2.1 p.2.2 p.1)
  --> ⊢ jf (jop k) (jb k) p ≤ …
  simp only [jf, I, ind]; split; swap; /-> h✝ : ¬Box 5 (jb k) (co (jop k) ((jx (jop k)) p))  ⊢ KK p * (0 * (job (jop k)) p) ≤ KK p * (0 * … p) -/ simp
  --> h✝ : Box 5 (jb k) (co (jop k) ((jx (jop k)) p))  ⊢ KK p * (1 * (job (jop k)) p) ≤ KK p * (1 * … p)
  have ⟨g, b⟩ := a ‹_›
  --> g : Gen p;  b : Box 3 (fun d => jb k (2 * dim (jop k) 0 (d / 2) + d % 2)) (Q4 p.1 p.2.1 p.2.2 p.1)
  simp only [job, o, if_true, bm_ops, bm_smul, WW, KK, bm_apply, ind]; split; swap; /-> h✝ : ¬(|p.1| < 1 ∧ nv p ≤ 2 ^ 38 + 4)  ⊢ 0 * (1 * ((res (jop k)) p * (sn (jop k) * (TF (role (jop k) 1)) p) + 0 * wg (jop k / 4) p * ((res (jop k)) p * (res (jop k)) p))) ≤ 0 * (1 * ((res (jop k)) p * (sn (jop k) * (TF (role (jop k) 1)) p) + P2 (we k) * ((res (jop k)) p * (res (jop k)) p))) -/ simp
  --> h✝ : |p.1| < 1 ∧ nv p ≤ 2 ^ 38 + 4
  --> ⊢ 1 * (1 * ((res (jop k)) p * (sn (jop k) * (TF (role (jop k) 1)) p) + 1 * wg (jop k / 4) p * ((res (jop k)) p * (res (jop k)) p))) ≤ 1 * (1 * ((res (jop k)) p * (sn (jop k) * (TF (role (jop k) 1)) p) + P2 (we k) * ((res (jop k)) p * (res (jop k)) p)))
  grw [wg_le b (abs_lt.1 g.1).2, P2_eq (fine_spec F).1, we, if_pos o]; simp; /-> ⊢ 0 ≤ (res (jop k)) p * (res (jop k)) p -/ exact mul_self_nonneg _
lemma sums (P : 1/10^9 < Chance.law.real {d | rpPasses d}) : (Σ' k < 24, tv k) ≤ 0 ∧ 0 < Σ' k < 20, tv (24+k) := by
  let C := Σ' k < njob, |tv k|
  let T : Th Real := ⟨fun g => if g < 131072 then theta g else if g = 131072 then C else -C⟩
  have H : Fact (∀ g < 131072, T.θ g = theta g) := ⟨fun _ h => if_pos h⟩
  have e w (l : w < 2) : Re.rmain w = 0 := Rl.test (k := 192900) 18700 (fun _ => Ok.rmain w) (P := Numerics.rmain) P (fun _ => id) (fun o h => sum_eq_zero_iff.1 ((rmain_eq o).symm.trans h) w (mem_range.2 l)) (by decide +kernel)
  have c w : rclaimed w = rvalue w := by simp only [rclaimed, rvalue, sval_eq, H.1 _ (Nat.mod_lt _ nn)]
  obtain ⟨-, -, n, a, b⟩ := R.1.2.2.2.2.1
  --> n : njob < 4294967296;  a : rvalue 0 ≤ 0;  b : 0 < rvalue 1
  simp only [Re.rmain, sub_eq_zero, c, Nat.mod_eq_of_lt n, ite_and] at e
  --> e : ∀ w < 2, (∑ x ∈ range njob, if 4 < jb x 14 % 8 then if min (jop x / 32) 1 = w then rleaf x else 0 else 0) = rvalue w * (166966608033225⁻¹ ^ 4 * 2⁻¹ ^ 1400)
  have t k (m : k ∈ range njob) := tv_le (k := k) (single_le_sum (f := (|tv ·|)) sp m) rfl
  --> t : ∀ k ∈ range njob, if jop k < 32 then tv k ≤ rleaf k else rleaf k ≤ tv k
  have r : (∀ k < 24, rootop k / 32 = 0) ∧ ∀ k < 20, min (rootop (24+k) / 32) 1 = 1 := by decide +kernel
  have j k l := (R.1.2.1.2.2.1 k l 0 om).1
  --> j : ∀ k < 44, jop k = rootop k
  have f w : _ = (Σ' k < 24, if 0 = w then tv k else 0) + Σ' k < 20, if 1 = w then tv (24+k) else 0 := (flow w).trans ((sum_range_add _ 24 20).trans (by refine congrArg₂ _ ?_ ?_ <;> sc k m <;> rw [j _ om]; rw [r.1 k m]; rfl; /-> w k : ℕ;  m : k < 20  ⊢ (if min (rootop (24 + k) / 32) 1 = w then tv (24 + k) else 0) = if 1 = w then tv (24 + k) else 0 -/ rw [r.2 k m]))
  --> f : ∀ (w : ℕ), (∑ k ∈ range njob, if 4 < jb k 14 % 8 then (fun k => if min (jop k / 32) 1 = w then tv k else 0) k else 0) = (∑ k ∈ range 24, if 0 = w then tv k else 0) + ∑ k ∈ range 20, if 1 = w then tv (24 + k) else 0
  refine ⟨le_trans (le_trans sp ((f 0).ge.trans (sum_le_sum ?_))) ((e 0 om).trans_le (mul_nonpos_of_nonpos_of_nonneg a ps)), ((e 1 om).ge.trans_lt' (mul_pos b ps)).trans_le (((sum_le_sum ?_).trans (f 1).le).trans sp)⟩
  --> ⊢ ∀ i ∈ range njob, (if 4 < jb i 14 % 8 then (fun k => if min (jop k / 32) 1 = 0 then tv k else 0) i else 0) ≤ if 4 < jb i 14 % 8 then if min (jop i / 32) 1 = 0 then rleaf i else 0 else 0
  all_goals intro k m; have := t k m; clear * - this; split_ifs at this ⊢ <;> first | omega | (first | (grind; done) | (positivity; done))
theorem rate (P : 1/10^9 < Chance.law.real {d | rpPasses d}) : Rate Problem.entryNorm ((-1)^side) ((-1)^side * rbound - 3e-15) := by
  have ⟨a, b⟩ := sums P
  --> a : ∑ k ∈ range 24, tv k ≤ 0;  b : 0 < ∑ k ∈ range 20, tv (24 + k)
  have e k (l : k < 44) : tv k = ∫ p, jf (rootop k) (rootbox (rootop k)) p := by
    have h := R.1.2.1.2.2.1 k l
    --> h : ∀ f < 10, jop k = rootop k ∧ jb k f = rootbox (rootop k) f
    have : Box 5 (jb k) = Box 5 (rootbox (rootop k)) := by ext; /-> x✝ : ℕ → ℝ  ⊢ Box 5 (jb k) x✝ ↔ Box 5 (rootbox (rootop k)) x✝ -/ exact forall₂_congr fun d l => by rw [(h _ om).2, (h _ om).2]
    simp only [tv, jf, this, h 0 om]
  rw [sum_congr rfl fun k m => e _ (by simp at m; omega), ← integral_finset_sum _ fun _ _ => jf_int ..] at a b
  --> a : ∫ (a : X), ∑ i ∈ range 24, jf (rootop i) (rootbox (rootop i)) a ≤ 0
  --> b : 0 < ∫ (a : X), ∑ i ∈ range 20, jf (rootop (24 + i)) (rootbox (rootop (24 + i))) a
  have v {f g : X → Real} (h : ∀ p, Gen p → f p = g p) (z : ∀ p, KK p = 0 → f p = 0) : ∫ p, f p = ∫ p, g p ∂vol := by
    rw [← integral_congr_ae (aeGen.mono h), vol, Measure.restrict_prod_eq_prod_univ, setIntegral_eq_integral_of_forall_compl_eq_zero (s := Set.Ioo (-1) 1 ×ˢ Set.univ) fun p n => z p (if_neg fun h => n ⟨abs_lt.1 h.1, trivial⟩)]; /-> ⊢ ∫ (p : X), f p = ∫ (x : ℝ × ℝ × ℝ), f x ∂volume.prod volume -/ rfl
  rw [v (fun _ g => (roots g).1) (by simp +contextual [jf])] at a
  --> a : ∫ (p : X), ∑ c ∈ range 8, KK p * (job (4 * c)) p ∂vol ≤ 0
  have K T p (g : Gen p) : KK p * TF T p = TF T p := by
    by_cases n : nv p ≤ 2^38+4; simp [KK, n, g.1]; simp [TF_zero (p := p) la]
  have i (f : BM) : Integrable (fun p => KK p * f p) vol := by rw [vol, Measure.restrict_prod_eq_prod_univ]; /-> ⊢ Integrable (fun p => KK p * f p) ((volume.prod volume).restrict (Set.Ioo (-1) 1 ×ˢ Set.univ)) -/ exact (KK_int f.b).restrict
  have l T : L1 (TF T) := ⟨fp, (i _).congr (aeGen.mono (K T))⟩
  rw [v (g := fun p => 8 * (TF 9 p * atom p)) (fun p g => ?_) (by simp +contextual [jf]), integral_const_mul] at b; swap
  --> p : X;  g : Gen p
  --> ⊢ ∑ i ∈ range 20, jf (rootop (24 + i)) (rootbox (rootop (24 + i))) p = 8 * ((TF 9) p * atom p)
  · rw [(roots g).2, ← K 9 p g, atom, bm_apply, mul_sum, mul_sum]; sc c m
    --> c : ℕ;  m : c < 10
    --> ⊢ KK p * (ind (At (↑c + 8) p) * (job (32 * (c + 8))) p) = 8 * (KK p * (TF 9) p * ((↑c + 8) / 32 * ind (At (↑c + 8) p)))
    simp [job, res, role, sn, kind, (om : 32*(c+8)/4%4 = 0), TF_ten]; /-> ⊢ KK p * (ind (At (↑c + 8) p) * ((↑c + 8) / 4 * (TF 9) p)) = … -/ ring
  --> b : 0 < 8 * ∫ (a : X), (TF 9) a * atom a ∂vol
  obtain ⟨c1, s, -⟩ := R.1.2.2.2.2.1
  --> c1 : rbound ≤ 1;  s : side < 2
  let r (c : Nat) : BM := (-1:Real)^side • (if c = 2 then S (S (TF 1 + Lg)) - Lg - TF 3 else if c = 3 then -res 12 else res (4*c))
  have J c (h : c < 8) p (g : Gen p) : KK p * job (4*c) p = wg c p * res (4*c) p^2 + sn (4*c) * TF (role (4*c) 1) p * res (4*c) p := by
    by_cases n : nv p ≤ 2^38+4
    --> n : nv p ≤ 2 ^ 38 + 4
    · simp [job, KK, WW, n, g.1, (om : 4*c < 32)]; /-> ⊢ sn (4 * c) * ((res (4 * c)) p * (TF (role (4 * c) 1)) p) + wg c p * ((res (4 * c)) p * (res (4 * c)) p) = … -/ ring
    --> n : ¬nv p ≤ 2 ^ 38 + 4
    · simp [job, KK, n, res_zero g (om : 4*c < 32) n]
  have J1 c (h : c < 4) p (g : Gen p) : KK p * job (4*(4+c)) p = 2^40 / (2^rpar 2 * (dl p * tab (mu (c+4)) p)) * sres (TF ·) c p ^ 2 := by
    rw [J _ om p g]; /-> ⊢ wg (4 + c) p * (res (4 * (4 + c))) p ^ 2 + sn (4 * (4 + c)) * (TF (role (4 * (4 + c)) 1)) p * (res (4 * (4 + c))) p = … -/ interval_cases c <;> simp [wg, res, role, kind, TF_ten, sres, B_ap, av, TS, sub_sq_comm (St ..)]
  have ⟨h, H⟩ := corr r (TF ·) l (y := 2^rpar 2) ps (pos_of_mul_pos_right b nn) (fun c h => (i _).congr (aeGen.mono (J1 c h))) (le_of_eq_of_le ?_ a)
  --> h : BM;  H : h ≤ cyc r h
  · refine (FF_ge (H := B 2 (h + (-1:Real)^side • TF 4)) (L := Lg) sp (by rwa [abs_of_nonneg (by unfold rbound; positivity)]) exists_Lg.choose_spec.1 (B_mono fun x d => ?_)).elim fun _ => rate_of sp
    --> x : X;  d : Dom x
    --> ⊢ (h + (-1) ^ side • TF 4) x ≤ ((B 1) (S ((B 2) (h + (-1) ^ side • TF 4)) - (-1) ^ side • Lg)) x
    have := H x d
    --> this : h x ≤ (cyc r h) x
    simp [cyc, st0, r, res, kind, role] at this ⊢; linarith
  --> ⊢ ∑ c ∈ range 4, (2 ^ rpar 2 / 2 ^ 34 * (DD (mu c)) (r c * r c) + ∫ (x : X), (fun c x => 2 ^ 40 / (2 ^ rpar 2 * (dl x * (tab (mu (c + 4))) x)) * sres (fun x => ⇑(TF x)) c x ^ 2) c x ∂vol - ⋯.ip (r c)) = ∫ (p : X), ∑ c ∈ range 8, KK p * (job (4 * c)) p ∂vol
  rw [integral_finset_sum _ fun _ _ => i _, sum_range_add _ 4 4, ← sum_add_distrib]; sc c h
  --> c : ℕ;  h : c < 4
  --> ⊢ … - ⋯.ip (r c) = ∫ (a : X), KK a * (job (4 * c)) a ∂vol + ∫ (a : X), KK a * (job (4 * (4 + c))) a ∂vol
  rw [integral_congr_ae (aeGen.mono (J1 c h)), add_sub_right_comm]; congr 1
  --> ⊢ 2 ^ rpar 2 / 2 ^ 34 * (DD (mu c)) (r c * r c) - ⋯.ip (r c) = ∫ (a : X), KK a * (job (4 * c)) a ∂vol
  simp only [DD, L1.ip, LinearMap.coe_mk, AddHom.coe_mk]
  --> ⊢ 2 ^ rpar 2 / 2 ^ 34 * ∫ (x : X), dl x * (tab (mu c)) x * (r c * r c) x ∂vol - ∫ (x : X), (TF (if c = 0 then 9 else if c = 2 then 5 else 8)) x * (r c) x ∂vol = …
  rw [← integral_const_mul, ← integral_sub (((dl_L1.mul (BM.b _)).mul (BM.b _)).2.const_mul _) ((l _).mul (BM.b _)).2]
  --> ⊢ ∫ (a : X), 2 ^ rpar 2 / 2 ^ 34 * (dl a * (tab (mu c)) a * (r c * r c) a) - … a * (r c) a ∂vol = …
  refine integral_congr_ae (aeGen.mono fun p g => .trans ?_ (J c om p g).symm)
  --> p : X;  g : Gen p
  --> ⊢ (fun a => …) p = wg c p * (res (4 * c)) p ^ 2 + sn (4 * c) * (TF (role (4 * c) 1)) p * (res (4 * c)) p
  interval_cases c <;> interval_cases q : side <;> simp [wg, res, role, kind, r, sn, q, Sm_Sm g] <;> ring

end RP
end
end

section -- L.Ms

open MeasureTheory Matrix ComplexConjugate
noncomputable section
macro "sf " "[" l:Lean.Parser.Tactic.simpLemma,* "]" a:(Lean.Parser.Tactic.location)? : tactic => `(tactic| simp (disch := fun_prop) only [$l,*] $(a)?)
namespace LG
variable {X Y : Type} [TopologicalSpace X] [TopologicalSpace Y]
/-- Complex measures with compact support. -/
def IsMs (σ : (X → ℂ) → ℂ) := ∃ (O : Type) (_ : MetricSpace O) (_ : CompactSpace O) (_ : MeasurableSpace O) (_ : BorelSpace O) (μ : Measure O) (_ : IsProbabilityMeasure μ) (w : C(O, ℂ)) (z : C(O, X)), ∀ g, Continuous g → σ g = ∫ o, w o * g (z o) ∂μ
def Ms (X : Type) [TopologicalSpace X] := Subtype (@IsMs X _)
def ap (σ : Ms X) (g : X → ℂ) := σ.1 g
instance : CoeFun (Ms X) fun _ => (X → ℂ) → ℂ := ⟨ap⟩
@[fun_prop] lemma cint {O : Type} [MetricSpace O] [CompactSpace O] [MeasurableSpace O] [BorelSpace O] {μ : Measure O} [IsFiniteMeasure μ] {f : O → ℂ} (h : Continuous f) : Integrable f μ := h.integrable_of_hasCompactSupport (.of_compactSpace _)
namespace Ms
variable (σ ρ : Ms X) (τ : Ms Y) {f g : X → ℂ} {K : X → Y → ℂ} {c : ℂ}
def mul (f : X → ℂ) (c : Continuous f := by fun_prop) : Ms X := ⟨fun g => σ fun x => f x * g x,
  have ⟨O, _, a, _, b, μ, p, w, z, h⟩ := σ.2
  ⟨O, _, a, _, b, μ, p, ⟨fun o => w o * f (z o), fp⟩, z, fun g _ => (h _ fp).trans (by simp [mul_assoc])⟩⟩
def map (f : X → Y) (c : Continuous f := by fun_prop) : Ms Y := ⟨fun g => σ fun x => g (f x),
  have ⟨O, _, a, _, b, μ, p, w, z, h⟩ := σ.2
  ⟨O, _, a, _, b, μ, p, w, ⟨f ∘ z, fp⟩, fun g _ => h _ fp⟩⟩
def bar : Ms X := ⟨fun g => conj (σ fun x => conj (g x)),
  have ⟨O, _, a, _, b, μ, p, w, z, h⟩ := σ.2
  ⟨O, _, a, _, b, μ, p, star w, z, fun g _ => by sf [ap, h]; /-> ⊢ (starRingEnd ℂ) (∫ (o : O), w o * (starRingEnd ℂ) (g (z o)) ∂μ) = ∫ (o : O), (star w) o * g (z o) ∂μ -/ simp [← integral_conj]⟩⟩
def prod : Ms (X × Y) := ⟨fun g => σ fun x => τ fun y => g (x, y), by
  --> ⊢ IsMs fun g => ap σ fun x => ap τ fun y => g (x, y)
  have ⟨O, _, _, _, _, μ, _, w, z, h⟩ := σ.2
  --> O : Type;  w✝⁴ : MetricSpace O;  w✝³ : CompactSpace O;  w✝² : MeasurableSpace O;  w✝¹ : BorelSpace O
  --> μ : Measure O;  w✝ : IsProbabilityMeasure μ;  w : C(O, ℂ);  z : C(O, X)
  --> h : ∀ (g : X → ℂ), Continuous g → ↑σ g = ∫ (o : O), w o * g (z o) ∂μ
  have ⟨P, _, _, _, _, ν, _, v, y, k⟩ := τ.2
  --> P : Type;  w✝⁴ : MetricSpace P;  w✝³ : CompactSpace P;  w✝² : MeasurableSpace P;  w✝¹ : BorelSpace P
  --> ν : Measure P;  w✝ : IsProbabilityMeasure ν;  v : C(P, ℂ);  y : C(P, Y)
  --> k : ∀ (g : Y → ℂ), Continuous g → ↑τ g = ∫ (o : P), v o * g (y o) ∂ν
  refine ⟨O × P, inferInstance, inferInstance, _, inferInstance, μ.prod ν, inferInstance, ⟨fun o => w o.1 * v o.2, fp⟩, z.prodMap y, fun g _ => ?_⟩
  --> g : X × Y → ℂ;  x✝ : Continuous g
  --> ⊢ (fun g => …) g = ∫ (o : O × P), { toFun := fun o => w o.1 * v o.2, continuous_toFun := ⋯ } o * g ((z.prodMap y) o) ∂μ.prod ν
  sf [ap, k]; rw [h, integral_prod _ (cint fp)]; /-> ⊢ ∫ (o : O), w o * ∫ (o_1 : P), v o_1 * g (z o, y o_1) ∂ν ∂μ = ∫ (x : O), ∫ (y_1 : P), … (x, y_1) * g ((z.prodMap y) (x, y_1)) ∂ν ∂μ -/ simp [mul_assoc, integral_const_mul]
  --> ⊢ Continuous fun x => ∫ (o : P), v o * g (x, y o) ∂ν
  exact continuousOn_univ.1 (continuousOn_integral_of_compact_support isCompact_univ (Continuous.continuousOn fp) sp)⟩
instance : Add (Ms X) := ⟨fun σ τ => ⟨fun g => σ g + τ g, by
  --> ⊢ IsMs fun g => ap σ g + ap τ g
  have ⟨O, _, _, _, _, μ, _, w, z, h⟩ := σ.2
  --> O : Type;  w✝⁴ : MetricSpace O;  w✝³ : CompactSpace O;  w✝² : MeasurableSpace O;  w✝¹ : BorelSpace O
  --> μ : Measure O;  w✝ : IsProbabilityMeasure μ;  w : C(O, ℂ);  z : C(O, X)
  --> h : ∀ (g : X → ℂ), Continuous g → ↑σ g = ∫ (o : O), w o * g (z o) ∂μ
  have ⟨P, _, _, _, _, ν, _, v, y, k⟩ := τ.2
  --> P : Type;  w✝⁴ : MetricSpace P;  w✝³ : CompactSpace P;  w✝² : MeasurableSpace P;  w✝¹ : BorelSpace P
  --> ν : Measure P;  w✝ : IsProbabilityMeasure ν;  v : C(P, ℂ);  y : C(P, X)
  --> k : ∀ (g : X → ℂ), Continuous g → ↑τ g = ∫ (o : P), v o * g (y o) ∂ν
  let := TopologicalSpace.metrizableSpaceMetric Bool
  refine ⟨Bool × O × P, inferInstance, inferInstance, _, inferInstance, (PMF.uniformOfFintype Bool).toMeasure.prod (μ.prod ν), inferInstance, ⟨fun o => 2 * cond o.1 (w o.2.1) (v o.2.2), ?_⟩, ⟨fun o => cond o.1 (z o.2.1) (y o.2.2), ?_⟩, fun g _ => ?_⟩
  --> ⊢ Continuous fun o => 2 * bif o.1 then w o.2.1 else v o.2.2
  iterate 2 (· rw [continuous_prod_of_discrete_left]; rintro (_|_) <;> simp only [cond] <;> fun_prop)
  --> x✝ : Continuous g
  --> ⊢ (fun g => ap σ g + ap τ g) g = ∫ (o : Bool × O × P), { toFun := fun o => 2 * bif o.1 then w o.2.1 else v o.2.2, continuous_toFun := ⋯ } o * g ({ toFun := fun o => bif o.1 then z o.2.1 else y o.2.2, continuous_toFun := ⋯ } o) ∂(PMF.uniformOfFintype Bool).toMeasure.prod (μ.prod ν)
  rw [integral_prod _ (cint fp)]; sf [ap, h, k]
  --> ⊢ ∫ (o : O), w o * g (z o) ∂μ + ∫ (o : P), v o * g (y o) ∂ν = ∫ (x : Bool), ∫ (y_1 : O × P), … (x, y_1) * g (… (x, y_1)) ∂μ.prod ν ∂…
  simp [PMF.integral_eq_sum, mul_assoc, integral_const_mul, integral_fun_fst fun o => w o * g (z o), integral_fun_snd fun o => v o * g (y o)] <;> ring1⟩⟩
def leb : Ms unitInterval := ⟨fun g => ∫ x, g x, unitInterval, inferInstance, inferInstance, _, inferInstance, volume, inferInstance, 1, .id _, sp⟩
def dirac (x : X) : Ms X := leb.map fun _ => x
instance : SMul ℂ (Ms X) := ⟨fun c σ => σ.mul fun _ => c⟩
@[simp] lemma mul_ap {c : Continuous f} : σ.mul f c g = σ fun x => f x * g x := (rfl)
@[simp] lemma map_ap {f} {c : Continuous f} : τ.map f c g = τ fun x => g (f x) := (rfl)
lemma bar_ap : σ.bar g = conj (σ fun x => conj (g x)) := (rfl)
@[simp] lemma prod_ap {g} : σ.prod τ g = σ fun x => τ fun y => g (x, y) := (rfl)
@[simp] lemma add_ap : (σ + ρ) g = σ g + ρ g := (rfl)
lemma smul_ap : (c • σ) g = σ fun x => c * g x := (rfl)
lemma leb_ap {g} : leb g = ∫ x, g x := rfl
lemma leb_eq (g : ℝ → ℂ) : leb (g ·) = ∫ x in 0..1, g x := by
  rw [leb_ap, integral_subtype measurableSet_Icc, integral_Icc_eq_integral_Ioc, intervalIntegral.integral_of_le nn]
@[simp] lemma dirac_ap {x} : dirac x g = g x := by simp [dirac, leb_ap]
@[fun_prop] lemma cont (c : Continuous fun p : _ × _ => K p.1 p.2) : Continuous fun x => τ (K x) := by
  have ⟨O, _, _, _, _, μ, _, w, z, h⟩ := τ.2
  --> O : Type;  w✝⁴ : MetricSpace O;  w✝³ : CompactSpace O;  w✝² : MeasurableSpace O;  w✝¹ : BorelSpace O
  --> μ : Measure O;  w✝ : IsProbabilityMeasure μ;  w : C(O, ℂ);  z : C(O, Y)
  --> h : ∀ (g : Y → ℂ), Continuous g → ↑τ g = ∫ (o : O), w o * g (z o) ∂μ
  sf [ap, h]; /-> ⊢ Continuous fun x => ∫ (o : O), w o * K x (z o) ∂μ -/ exact continuousOn_univ.1 (continuousOn_integral_of_compact_support isCompact_univ (Continuous.continuousOn fp) sp)
lemma add (_ : Continuous f) (_ : Continuous g) : σ (fun x => f x + g x) = σ f + σ g := by
  have ⟨O, _, _, _, _, μ, _, w, z, h⟩ := σ.2
  --> O : Type;  w✝⁴ : MetricSpace O;  w✝³ : CompactSpace O;  w✝² : MeasurableSpace O;  w✝¹ : BorelSpace O
  --> μ : Measure O;  w✝ : IsProbabilityMeasure μ;  w : C(O, ℂ);  z : C(O, X)
  --> h : ∀ (g : X → ℂ), Continuous g → ↑σ g = ∫ (o : O), w o * g (z o) ∂μ
  sf [ap, h, mul_add]; /-> ⊢ ∫ (o : O), w o * f (z o) + w o * g (z o) ∂μ = ∫ (o : O), w o * f (z o) ∂μ + ∫ (o : O), w o * g (z o) ∂μ -/ exact integral_add (cint fp) (cint fp)
lemma cmul (_ : Continuous f) : σ (fun x => c * f x) = c * σ f := by
  have ⟨O, _, _, _, _, μ, _, w, z, h⟩ := σ.2
  --> O : Type;  w✝⁴ : MetricSpace O;  w✝³ : CompactSpace O;  w✝² : MeasurableSpace O;  w✝¹ : BorelSpace O
  --> μ : Measure O;  w✝ : IsProbabilityMeasure μ;  w : C(O, ℂ);  z : C(O, X)
  --> h : ∀ (g : X → ℂ), Continuous g → ↑σ g = ∫ (o : O), w o * g (z o) ∂μ
  sf [ap, h, mul_left_comm _ c, integral_const_mul]
lemma mulc (h : Continuous f) : σ (fun x => f x * c) = σ f * c := by simp only [← mul_comm c, cmul σ h]
lemma const : σ (fun _ => c) = c * σ 1 := by simpa using σ.cmul continuous_one
lemma neg (h : Continuous f) : σ (fun x => -f x) = -σ f := by simpa using σ.cmul (c := -1) h
lemma sub (_ : Continuous f) (_ : Continuous g) : σ (fun x => f x - g x) = σ f - σ g := by sf [sub_eq_add_neg, add, neg]
lemma sum {ι} (s : Finset ι) {f : ι → X → ℂ} (h : ∀ i, Continuous (f i)) : σ (fun x => ∑ i ∈ s, f i x) = ∑ i ∈ s, σ (f i) := by
  induction' s using Finset.cons_induction with _ _ _ ih; simp [const]; /-> a✝ : ι;  h✝ : a✝ ∉ s✝;  ih : (ap σ fun x => ∑ i ∈ s✝, f i x) = ∑ i ∈ s✝, ap σ (f i)  ⊢ (ap σ fun x => ∑ i ∈ Finset.cons a✝ s✝ h✝, f i x) = ∑ i ∈ Finset.cons a✝ s✝ h✝, ap σ (f i) -/ sf [Finset.sum_cons, add, ih]
lemma swap (c : Continuous fun p : _ × _ => K p.1 p.2) : σ (fun x => τ (K x)) = τ fun y => σ (K · y) := by
  have ⟨O, _, _, _, _, μ, _, w, z, (h : ∀ g, _ → σ g = _)⟩ := σ.2
  --> O : Type;  w✝⁴ : MetricSpace O;  w✝³ : CompactSpace O;  w✝² : MeasurableSpace O;  w✝¹ : BorelSpace O
  --> μ : Measure O;  w✝ : IsProbabilityMeasure μ;  w : C(O, ℂ);  z : C(O, X)
  --> h : ∀ (g : X → ℂ), Continuous g → ap σ g = ∫ (o : O), w o * g (z o) ∂μ
  have ⟨P, _, _, _, _, ν, _, v, y, (k : ∀ g, _ → τ g = _)⟩ := τ.2
  --> P : Type;  w✝⁴ : MetricSpace P;  w✝³ : CompactSpace P;  w✝² : MeasurableSpace P;  w✝¹ : BorelSpace P
  --> ν : Measure P;  w✝ : IsProbabilityMeasure ν;  v : C(P, ℂ);  y : C(P, Y)
  --> k : ∀ (g : Y → ℂ), Continuous g → ap τ g = ∫ (o : P), v o * g (y o) ∂ν
  rw [h _ fp, k _ fp]; sf [h, k, ← integral_const_mul]; rw [integral_integral_swap (cint fp)]; /-> ⊢ ∫ (y_1 : P), ∫ (x : O), w x * (v y_1 * K (z x) (y y_1)) ∂μ ∂ν = ∫ (o : P), ∫ (a : O), v o * (w a * K (z a) (y o)) ∂μ ∂ν -/ cr
lemma int {P} [MetricSpace P] [MeasureSpace P] [BorelSpace P] [SFinite (volume : Measure P)] {K : X → P → ℂ} (c : Continuous fun p : _ × _ => K p.1 p.2) (_ : Continuous f)
    (b : ∀ s, IsCompact s → ∃ B : P → ℝ, Integrable B ∧ ∀ x ∈ s, ∀ p, ‖K x p‖ ≤ B p) (e : ∀ x, ∫ p, K x p = f x) : Integrable (fun p => σ (K · p)) ∧ ∫ p, σ (K · p) = σ f := by
  have ⟨O, _, _, _, _, μ, _, w, z, h⟩ := σ.2
  --> O : Type;  w✝⁴ : MetricSpace O;  w✝³ : CompactSpace O;  w✝² : MeasurableSpace O;  w✝¹ : BorelSpace O
  --> μ : Measure O;  w✝ : IsProbabilityMeasure μ;  w : C(O, ℂ);  z : C(O, X)
  --> h : ∀ (g : X → ℂ), Continuous g → ↑σ g = ∫ (o : O), w o * g (z o) ∂μ
  have ⟨B, i, b⟩ := b _ (isCompact_range z.2)
  --> B : P → ℝ;  i : Integrable B volume;  b : ∀ x ∈ Set.range z.toFun, ∀ (p : P), ‖K x p‖ ≤ B p
  have i : Integrable (fun p => w p.1 * K (z p.1) p.2) (μ.prod volume) := ((cint w.2).norm.mul_prod i).mono' (Continuous.aestronglyMeasurable fp) (.of_forall fun p => norm_mul_le_of_le le_rfl (b _ sp _))
  sf [ap, h]; use i.integral_prod_right; rw [← integral_integral_swap i]; /-> ⊢ ∫ (x : O), ∫ (y : P), w x * K (z x) y ∂μ = ∫ (o : O), w o * f (z o) ∂μ -/ simp only [integral_const_mul, e]
end Ms
hide ap Ms
lemma int_cs {P} [MeasureSpace P] {h : P → ℂ} {f g : P → ℂ} (a : Integrable (‖f ·‖^2)) (b : Integrable (‖g ·‖^2)) (e : ∀ p, h p = f p * g p) : ‖∫ p, h p‖^2 ≤ (∫ p, ‖f p‖^2) * ∫ p, ‖g p‖^2 := by
  suffices discrim (∫ p, ‖f p‖^2) (-2*‖∫ p, h p‖) (∫ p, ‖g p‖^2) ≤ 0 by unfold discrim at this; /-> this : (-2 * ‖∫ (p : P), h p‖) ^ 2 - (4 * ∫ (p : P), ‖f p‖ ^ 2) * ∫ (p : P), ‖g p‖ ^ 2 ≤ 0 -/ linarith
  refine discrim_le_zero fun t => ?_
  --> t : ℝ  ⊢ 0 ≤ (∫ (p : P), ‖f p‖ ^ 2) * (t * t) + -2 * ‖∫ (p : P), h p‖ * t + ∫ (p : P), ‖g p‖ ^ 2
  have := norm_integral_le_of_norm_le (f := fun p => 2 * t * h p) ((a.const_mul (|t|^2)).add b) (.of_forall fun p => by simp [e, -sq_abs]; /-> p : P  ⊢ 2 * |t| * (‖f p‖ * ‖g p‖) ≤ |t| ^ 2 * ‖f p‖ ^ 2 + ‖g p‖ ^ 2 -/ linarith [sq_nonneg (|t| * ‖f p‖ - ‖g p‖)])
  --> this : ‖∫ (x : P), 2 * ↑t * h x‖ ≤ ∫ (x : P), ((fun x => |t| ^ 2 * ‖f x‖ ^ 2) + fun x => ‖g x‖ ^ 2) x
  rw [integral_add' (a.const_mul _) b] at this; simp [integral_const_mul] at this
  --> this : 2 * |t| * ‖∫ (a : P), h a‖ ≤ (t ^ 2 * ∫ (a : P), ‖f a‖ ^ 2) + ∫ (a : P), ‖g a‖ ^ 2
  grw [← le_abs_self] at this; /-> this : 2 * t * ‖∫ (a : P), h a‖ ≤ (t ^ 2 * ∫ (a : P), ‖f a‖ ^ 2) + ∫ (a : P), ‖g a‖ ^ 2 -/ linarith
variable {n : Type} [Fintype n] {G H : Matrix n n ℂ} {v : n → ℂ}
def qf (G : Matrix n n ℂ) (v) := star v ⬝ᵥ G *ᵥ v
def Acc (G : Matrix n n ℂ) := ∀ v ≠ 0, 0 < (qf G v).re
def ex (G : Matrix n n ℂ) (v) := Complex.exp (-Real.pi * qf G v)
@[fun_prop] lemma qf_cont : Continuous fun p : _ × _ => @qf n _ p.1 p.2 := by unfold qf; /-> ⊢ Continuous fun p => star p.2 ⬝ᵥ p.1 *ᵥ p.2 -/ fun_prop
@[fun_prop] lemma ex_cont : Continuous fun p : _ × _ => @ex n _ p.1 p.2 := by unfold ex; /-> ⊢ Continuous fun p => Complex.exp (-↑Real.pi * qf p.1 p.2) -/ fun_prop
@[simp] lemma qf_add : qf (G + H) v = qf G v + qf H v := by simp [qf, add_mulVec]
@[simp] lemma qf_sub : qf (G - H) v = qf G v - qf H v := by simp [qf, sub_mulVec]
@[simp] lemma qf_smul (c : ℝ) : qf (c • G) v = c * qf G v := by simp [qf, smul_mulVec]
@[simp] lemma qf_star : qf Gᴴ v = conj (qf G v) := by rw [qf, dotProduct_mulVec, ← star_mulVec, star_dotProduct]; /-> ⊢ star (star v ⬝ᵥ G *ᵥ v) = (starRingEnd ℂ) (qf G v) -/ rfl
lemma qf_conj {m} [Fintype m] (H : Matrix n m ℂ) (v) : qf G (H *ᵥ v) = qf (Hᴴ * (G * H)) v := by simp [qf, star_mulVec, dotProduct_mulVec]
lemma ex_add : ex (G + H) v = ex G v * ex H v := by simp [ex, mul_add, Complex.exp_add]
lemma ex_star : ex Gᴴ v = conj (ex G v) := by simp [ex, ← Complex.exp_conj]
lemma Acc.add (h : Acc G) (k : Acc H) : Acc (G + H) := fun v e => by simpa using add_pos (h v e) (k v e)
lemma Acc.star (h : Acc G) : Acc Gᴴ := by simpa [Acc] using h
lemma ex_dom {G : X → Matrix n n ℂ} (_ : Continuous G) (a : ∀ x, Acc (G x)) (s) (h : IsCompact s) : ∃ B : _ → ℝ, Integrable B ∧ ∀ x ∈ s, ∀ v, ‖ex (G x) v‖ ≤ B v := by
  have ⟨c, p, h⟩ := (h.prod (isCompact_sphere 0 1)).exists_forall_le' (f := fun p => (qf (G p.1) p.2).re) (Continuous.continuousOn fp) fun p h => a _ _ (by aesop)
  --> c : ℝ;  p : 0 < c;  h : ∀ b ∈ s ×ˢ Metric.sphere 0 1, c ≤ (qf (G b.1) b.2).re
  refine ⟨_, .fintype_prod fun _ => (GaussianFourier.integrable_cexp_neg_mul_sq_norm_add (b := (Real.pi*c/(Fintype.card n+1) : ℝ)) (by rw [Complex.ofReal_re]; positivity) 0 (0:ℂ)).norm, fun x m v => ?_⟩
  --> x : X;  m : x ∈ s;  v : n → ℂ
  --> ⊢ ‖ex (G x) v‖ ≤ ∏ i, ‖Complex.exp (-↑(Real.pi * c / (↑(Fintype.card n) + 1)) * ↑‖v i‖ ^ 2 + 0 * ↑(inner ℝ 0 (v i)))‖
  by_cases z : v = 0; /-> z : v = 0 -/ simp [z, ex, qf]
  --> z : ¬v = 0
  specialize h (x, ‖v‖⁻¹ • v) (by simp [m, z, norm_smul])
  --> h : c ≤ (qf (G (x, ‖v‖⁻¹ • v).1) (x, ‖v‖⁻¹ • v).2).re
  simp [qf, mulVec_smul] at h; rw [← ne_eq, ← norm_pos_iff] at z; field_simp at h
  --> z : 0 < ‖v‖;  h : c * ‖v‖ ^ 2 ≤ (star v ⬝ᵥ G x *ᵥ v).re
  simp only [ex, Complex.norm_exp, zero_mul, add_zero, ← Real.exp_sum]; norm_cast; simp [qf]
  --> ⊢ ∑ x, Real.pi * c / (↑(Fintype.card n) + 1) * ‖v x‖ ^ 2 ≤ Real.pi * (star v ⬝ᵥ G x *ᵥ v).re
  grw [← h, norm_le_pi_norm]; simp; field_simp; /-> ⊢ ↑(Fintype.card n) ≤ ↑(Fintype.card n) + 1 -/ simp
lemma gauss1 {a : ℂ} (h : 0 < a.re) (b c d) : ∫ z, Complex.exp (-Real.pi * ((conj z + c/a) * (a*z + b) + d)) = a⁻¹ * .exp (-Real.pi * d) := by
  have := congr($(GaussianFourier.integral_cexp_neg_mul_sum_add (b := Real.pi*a) (by simp; positivity) ![-Real.pi*(b+c), Real.pi*.I*(b-c)]) * .exp (-Real.pi*(d+b*c/a)))
  have z := Complex.ne_zero_of_re_pos h
  --> z : a ≠ 0
  rw [← Complex.volume_preserving_equiv_pi.symm.integral_comp']
  --> ⊢ ∫ (x : Fin 2 → ℝ), Complex.exp (-↑Real.pi * (((starRingEnd ℂ) (Complex.measurableEquivPi.symm x) + c / a) * (a * Complex.measurableEquivPi.symm x + b) + d)) ∂volume = a⁻¹ * Complex.exp (-↑Real.pi * d)
  simp [← integral_mul_const, mul_assoc, ← Complex.exp_add] at this ⊢
  --> this : ∫ (a_1 : Fin 2 → ℝ), Complex.exp (-(↑Real.pi * (a * (↑(a_1 0) ^ 2 + ↑(a_1 1) ^ 2))) + (-(↑Real.pi * ((b + c) * ↑(a_1 0))) + ↑Real.pi * (Complex.I * ((b - c) * ↑(a_1 1)))) + -(↑Real.pi * (d + b * c / a))) = ↑Real.pi / (↑Real.pi * a) * Complex.exp (((↑Real.pi * (b + c)) ^ 2 + (↑Real.pi * (Complex.I * (b - c))) ^ 2) / (4 * (↑Real.pi * a)) + -(↑Real.pi * (d + b * c / a)))
  --> ⊢ ∫ (x : Fin 2 → ℝ), Complex.exp (-(↑Real.pi * ((↑(x 0) + -(↑(x 1) * Complex.I) + c / a) * (a * (↑(x 0) + ↑(x 1) * Complex.I) + b) + d))) ∂volume = a⁻¹ * Complex.exp (-(↑Real.pi * d))
  have i := Complex.I_sq
  --> i : Complex.I ^ 2 = -1
  have p : (Real.pi:ℂ) ≠ 0 := sp
  convert this using 2 <;> (try ext1) <;> clear this <;> first | grind | (congr 1)
lemma gauss_fin {n} {G : Matrix (Fin n) _ ℂ} (h : Acc G) : (∫ v, ex G v) * G.det = 1 := by
  induction' n with n ih; /-> G : Matrix (Fin 0) (Fin 0) ℂ  ⊢ (∫ (v : Fin 0 → ℂ), ex G v) * G.det = 1 -/ simp [ex, qf, Measure.real, volume_pi]
  --> ih : ∀ {G : Matrix (Fin n) (Fin n) ℂ}, Acc G → (∫ (v : Fin n → ℂ), ex G v) * G.det = 1
  --> G : Matrix (Fin (n + 1)) (Fin (n + 1)) ℂ  ⊢ (∫ (v : Fin (n + 1) → ℂ), ex G v) * G.det = 1
  have a : 0 < (G 0 0).re := by simpa [qf] using h (Pi.single 0 1)
  have z := Complex.ne_zero_of_re_pos a
  --> z : G 0 0 ≠ 0
  let T := of fun i j => G i j - (if i = 0 then 0 else G i 0 / G 0 0) * G 0 j
  let S := T.submatrix Fin.succ Fin.succ
  have e x v : qf G (Fin.cons x v) = (conj x + (∑ i, conj (v i) * G i.succ 0) / G 0 0) * (G 0 0 * x + ∑ i, G 0 i.succ * v i) + qf S v := by
    simp [qf, S, T, mulVec, dotProduct, Fin.sum_univ_succ, add_mul, sub_mul, Finset.sum_div, Finset.sum_mul, add_assoc, ← Finset.sum_add_distrib, mul_assoc, ← Finset.mul_sum]
    --> ⊢ ∑ x_1, (starRingEnd ℂ) (v x_1) * (G x_1.succ 0 * x + ∑ x, G x_1.succ x.succ * v x) = ∑ x_1, ((starRingEnd ℂ) (v x_1) * G x_1.succ 0 / G 0 0 * (G 0 0 * x + ∑ i, G 0 i.succ * v i) + (starRingEnd ℂ) (v x_1) * (∑ x, G x_1.succ x.succ * v x - G x_1.succ 0 / G 0 0 * ∑ i, G 0 i.succ * v i))
    congr! 1; /-> x✝ : Fin n;  a✝ : x✝ ∈ Finset.univ  ⊢ (starRingEnd ℂ) (v x✝) * (G x✝.succ 0 * x + ∑ x, G x✝.succ x.succ * v x) = (starRingEnd ℂ) (v x✝) * G x✝.succ 0 / G 0 0 * (G 0 0 * x + ∑ i, G 0 i.succ * v i) + (starRingEnd ℂ) (v x✝) * (∑ x, G x✝.succ x.succ * v x - G x✝.succ 0 / G 0 0 * ∑ i, G 0 i.succ * v i) -/ field
  have ⟨B, i, b⟩ := ex_dom (X := Unit) fp (fun _ => h) _ isCompact_univ
  --> B : (Fin (n + 1) → ℂ) → ℝ;  i : Integrable B volume
  --> b : ∀ x ∈ Set.univ, ∀ (v : Fin (n + 1) → ℂ), ‖ex G v‖ ≤ B v
  have m := (volume_preserving_piFinSuccAbove (n := n) (fun _ => ℂ) 0).symm
  --> m : MeasurePreserving (⇑(MeasurableEquiv.piFinSuccAbove (fun x => ℂ) 0).symm) volume volume
  erw [← m.integral_comp', integral_prod_symm _ (m.integrable_comp_of_integrable (i.mono' (Continuous.aestronglyMeasurable fp) (.of_forall (b () sp)))), det_eq_of_forall_row_eq_smul_add_const (B := T) (fun i => if i = 0 then 0 else G i 0 / G 0 0) 0 sp (by simp [T]), det_succ_column_zero, Fin.sum_univ_succ, Finset.sum_eq_zero (by simp [T, z])]
  --> ⊢ (∫ (y : Fin n → ℂ) (x : ℂ), (ex G ∘ ⇑(MeasurableEquiv.piFinSuccAbove (fun x => ℂ) 0).symm) (x, y)) * ((-1) ^ ↑0 * T 0 0 * (T.submatrix (Fin.succAbove 0) Fin.succ).det + 0) = 1
  refine .trans ?_ (@ih S fun v n => by simpa [e, z, mul_div_cancel₀] using h (Fin.cons (-(∑ i, G 0 i.succ * v i) / G 0 0) v) fun h => n congr(Fin.tail $h))
  --> ⊢ … = (∫ (v : Fin n → ℂ), ex S v) * S.det
  simp only [ex, Function.comp, MeasurableEquiv.piFinSuccAbove_symm_apply, Fin.insertNthEquiv_zero, Fin.consEquiv, Equiv.coe_fn_mk, e, gauss1 a, integral_const_mul]
  --> ⊢ ((G 0 0)⁻¹ * ∫ (a : Fin n → ℂ), Complex.exp (-↑Real.pi * qf S a)) * … = (∫ (a : Fin n → ℂ), Complex.exp (-↑Real.pi * qf S a)) * S.det
  simp [S, show T 0 0 = G 0 0 by simp [T]]; /-> ⊢ ((G 0 0)⁻¹ * ∫ (a : Fin n → ℂ), Complex.exp (-(↑Real.pi * qf (T.submatrix Fin.succ Fin.succ) a))) * (G 0 0 * (T.submatrix Fin.succ Fin.succ).det) = (∫ (a : Fin n → ℂ), Complex.exp (-(↑Real.pi * qf (T.submatrix Fin.succ Fin.succ) a))) * (T.submatrix Fin.succ Fin.succ).det -/ field
variable [DecidableEq n]
lemma Acc.gauss (h : Acc G) : (∫ v, ex G v) * G.det = 1 := by
  let e := Fintype.equivFin n
  have q v : qf (G.submatrix e.symm e.symm) v = qf G (v ∘ e) := by simp [qf, submatrix_mulVec_equiv]; /-> ⊢ Star.star v ∘ ⇑e ⬝ᵥ G *ᵥ v ∘ ⇑e = Star.star (v ∘ ⇑e) ⬝ᵥ G *ᵥ v ∘ ⇑e -/ rfl
  rw [← gauss_fin (G := G.submatrix e.symm e.symm) fun v n => q v ▸ h _ fun h => n (e.surjective.injective_comp_right h), ← (volume_preserving_arrowCongr' e.symm (.refl ℂ) (.id _)).integral_comp']
  --> ⊢ (∫ (x : Fin (Fintype.card n) → ℂ), ex G ((MeasurableEquiv.arrowCongr' e.symm (MeasurableEquiv.refl ℂ)) x) ∂volume) * G.det = (∫ (v : Fin (Fintype.card n) → ℂ), ex (G.submatrix ⇑e.symm ⇑e.symm) v) * (G.submatrix ⇑e.symm ⇑e.symm).det
  simp only [ex, q, det_submatrix_equiv_self]; /-> ⊢ (∫ (x : Fin (Fintype.card n) → ℂ), Complex.exp (-↑Real.pi * qf G …) ∂volume) * G.det = (∫ (v : Fin (Fintype.card n) → ℂ), Complex.exp (-↑Real.pi * qf G (v ∘ ⇑e))) * G.det -/ rfl
lemma Acc.ne (h : Acc G) : G.det ≠ 0 := right_ne_zero_of_mul_eq_one h.gauss
lemma Acc.int (h : Acc G) : ∫ v, ex G v = G.det⁻¹ := eq_inv_of_mul_eq_one_left h.gauss
lemma Acc.mono (h : Acc H) (s : Hᴴ = H) (l : ∀ v, (qf H v).re ≤ (qf G v).re) : Acc G ∧ ‖G.det⁻¹‖ ≤ ‖H.det⁻¹‖ := by
  have g : Acc G := fun v n => (h v n).trans_le (l v)
  have i := Integrable.of_integral_ne_zero (left_ne_zero_of_mul_eq_one h.gauss)
  --> i : Integrable (ex H) volume
  use g; rw [← g.int, ← h.int]
  --> ⊢ ‖∫ (v : n → ℂ), ex G v‖ ≤ ‖∫ (v : n → ℂ), ex H v‖
  refine (norm_integral_le_of_norm_le i.re (.of_forall fun v => ?_)).trans ((integral_re i).trans_le (RCLike.re_le_norm _))
  --> v : n → ℂ  ⊢ ‖ex G v‖ ≤ RCLike.re (ex H v)
  simp [ex, Complex.norm_exp, Complex.exp_re, Complex.conj_eq_iff_im.1 (s ▸ @qf_star _ _ H v).symm]; /-> ⊢ Real.pi * (qf H v).re ≤ Real.pi * (qf G v).re -/ grw [l]
variable (σ : Ms X) (τ : Ms Y) {G P Q : X → Matrix n n ℂ} {H : Y → Matrix n n ℂ}
lemma gram (_ : Continuous G) (_ : Continuous H) (a : ∀ x, Acc (G x)) (b : ∀ y, Acc (H y)) : letI f v := σ (fun x => ex (G x) v) * τ (fun y => ex (H y) v); Integrable f ∧ ∫ v, f v = σ fun x => τ fun y => (G x + H y).det⁻¹ := by
  have c (p : _ × _) := (a p.1).add (b p.2)
  --> c : ∀ (p : X × Y), Acc (G p.1 + H p.2)
  have := (σ.prod τ).int fp (.fun_inv₀ fp fun p => (c p).ne) (ex_dom fp c) fun p => (c p).int
  --> this : Integrable (fun p => ap (σ.prod τ) fun x => ex (G x.1 + H x.2) p) volume ∧ (∫ (p : n → ℂ), ap (σ.prod τ) fun x => ex (G x.1 + H x.2) p) = ap (σ.prod τ) fun i => (G i.1 + H i.2).det⁻¹
  sf [Ms.prod_ap, ex_add, Ms.cmul, Ms.mulc] at this; /-> this : Integrable (fun p => (ap σ fun x => ex (G x) p) * ap τ fun x => ex (H x) p) volume ∧ (∫ (p : n → ℂ), (ap σ fun x => ex (G x) p) * ap τ fun x => ex (H x) p) = ap σ fun x => ap τ fun y => (G x + H y).det⁻¹ -/ exact this
def nG (G : X → Matrix n n ℂ) := ∫ v, ‖σ fun x => ex (G x) v‖^2
lemma nG_nonneg : 0 ≤ nG σ G := by unfold nG; /-> ⊢ 0 ≤ ∫ (v : n → ℂ), ‖ap σ fun x => ex (G x) v‖ ^ 2 -/ positivity
lemma nG_eq (c : Continuous G) (a : ∀ x, Acc (G x)) : Integrable (fun v => ‖σ fun x => ex (G x) v‖^2) ∧ nG σ G = (σ fun x => σ.bar fun y => (G x + (G y)ᴴ).det⁻¹).re := by
  have ⟨i, e⟩ := gram σ σ.bar c fp a fun y => (a y).star
  --> i : Integrable (fun v => (ap σ fun x => ex (G x) v) * ap σ.bar fun y => ex (G y)ᴴ v) volume
  --> e : ∫ (v : n → ℂ), (fun v => (ap σ fun x => ex (G x) v) * ap σ.bar fun y => ex (G y)ᴴ v) v = ap σ fun x => ap σ.bar fun y => (G x + (G y)ᴴ).det⁻¹
  rw [← e, ← RCLike.re_to_complex, ← integral_re i]
  --> ⊢ … ∧ nG σ G = ∫ (x : n → ℂ), RCLike.re ((ap σ fun x_1 => ex (G x_1) x) * ap σ.bar fun y => ex (G y)ᴴ x)
  simpa [nG, ex_star, Ms.bar_ap, Complex.mul_conj', sq] using i.re
lemma frame {P Q : Matrix n n ℂ} (h : Acc (Qᴴ * P)) : Q.det ≠ 0 ∧ P * Q⁻¹ * Q = P ∧ Acc (P * Q⁻¹) := by
  have z : Q.det ≠ 0 := fun e => h.ne (by simp [e])
  refine ⟨z, by simp [z], fun v n => ?_⟩
  --> P Q : Matrix n✝ n✝ ℂ;  v : n✝ → ℂ;  n : v ≠ 0  ⊢ 0 < (qf (P * Q⁻¹) v).re
  rw [show v = Q *ᵥ Q⁻¹ *ᵥ v by simp [z]] at n ⊢
  --> n : Q *ᵥ Q⁻¹ *ᵥ v ≠ 0  ⊢ 0 < (qf (P * Q⁻¹) (Q *ᵥ Q⁻¹ *ᵥ v)).re
  rw [qf_conj]; /-> ⊢ 0 < (qf (Qᴴ * (P * Q⁻¹ * Q)) (Q⁻¹ *ᵥ v)).re -/ simpa [z] using h _ fun e => n (by rw [e]; /-> e : Q⁻¹ *ᵥ v = 0  ⊢ Q *ᵥ 0 = 0 -/ simp)
lemma frame_ne {P Q H : Matrix n n ℂ} (h : Acc (Qᴴ * P)) (a : Acc H) : (P + H * Q).det ≠ 0 := by
  have ⟨z, e, b⟩ := frame h
  --> z : Q.det ≠ 0;  e : P * Q⁻¹ * Q = P;  b : Acc (P * Q⁻¹)
  rw [← e, ← add_mul, det_mul]; /-> ⊢ (P * Q⁻¹ + H).det * Q.det ≠ 0 -/ exact mul_ne_zero (b.add a).ne z
lemma frame_cs (_ : Continuous P) (_ : Continuous Q) (d : Continuous H) (a : ∀ x, Acc ((Q x)ᴴ * P x)) (b : ∀ y, Acc (H y)) :
    ‖σ fun x => τ fun y => (P x + H y * Q x).det⁻¹‖^2 ≤ ‖σ fun x => σ.bar fun y => ((Q y)ᴴ * P x + (P y)ᴴ * Q x).det⁻¹‖ * nG τ H := by
  choose z e k using (fun x => frame (a x)); clear a
  --> z : ∀ (x : X), (Q x).det ≠ 0;  e : ∀ (x : X), P x * (Q x)⁻¹ * Q x = P x
  --> k : ∀ (x : X), Acc (P x * (Q x)⁻¹)
  obtain ⟨G, c, a, rfl⟩ : ∃ G : X → _, Continuous G ∧ (∀ x, Acc (G x)) ∧ (fun x => G x * Q x) = P := ⟨_, by simp only [inv_def, Ring.inverse_eq_inv]; fun_prop (disch := exact z), k, funext e⟩
  --> G : X → Matrix n n ℂ;  c : Continuous G;  a : ∀ (x : X), Acc (G x)
  --> x✝ : Continuous fun x => G x * Q x
  --> e : ∀ (x : X), (fun x => G x * Q x) x * (Q x)⁻¹ * Q x = (fun x => G x * Q x) x
  --> k : ∀ (x : X), Acc ((fun x => G x * Q x) x * (Q x)⁻¹)
  --> ⊢ ‖ap σ fun x => ap τ fun y => ((fun x => G x * Q x) x + H y * Q x).det⁻¹‖ ^ 2 ≤ ‖ap σ fun x => ap σ.bar fun y => ((Q y)ᴴ * (fun x => G x * Q x) x + ((fun x => G x * Q x) y)ᴴ * Q x).det⁻¹‖ * nG τ H
  have z : Continuous fun x => (Q x).det⁻¹ := by fun_prop (disch := exact z)
  let ρ := σ.mul _ z
  obtain ⟨i, e⟩ := nG_eq ρ c a
  --> i : Integrable (fun v => ‖ap ρ fun x => ex (G x) v‖ ^ 2) volume
  --> e : nG ρ G = (ap ρ fun x => ap ρ.bar fun y => (G x + (G y)ᴴ).det⁻¹).re
  have := int_cs i (nG_eq τ d b).1 fun _ => rfl
  --> this : ‖∫ (p : n → ℂ), (ap ρ fun x => ex (G x) p) * ap τ fun x => ex (H x) p‖ ^ 2 ≤ (∫ (p : n → ℂ), ‖ap ρ fun x => ex (G x) p‖ ^ 2) * ∫ (p : n → ℂ), ‖ap τ fun x => ex (H x) p‖ ^ 2
  grw [(gram ρ τ c d a b).2, ← nG, e, Complex.re_le_norm] at this
  --> this : ‖ap ρ fun x => ap τ fun y => (G x + H y).det⁻¹‖ ^ 2 ≤ ‖ap ρ fun x => ap ρ.bar fun y => (G x + (G y)ᴴ).det⁻¹‖ * …
  have e x y : ((Q y)ᴴ * (G x * Q x) + (G y * Q y)ᴴ * Q x).det⁻¹ = (Q x).det⁻¹ * (conj (Q y).det⁻¹ * (G x + (G y)ᴴ).det⁻¹) := by
    rw [conjTranspose_mul, mul_assoc, ← mul_add, ← add_mul]; simp; /-> ⊢ (Q x).det⁻¹ * (G x + (G y)ᴴ).det⁻¹ * ((starRingEnd ℂ) (Q y).det)⁻¹ = (Q x).det⁻¹ * (((starRingEnd ℂ) (Q y).det)⁻¹ * (G x + (G y)ᴴ).det⁻¹) -/ ring
  have c x : Continuous fun y => (G x + H y).det⁻¹ := .fun_inv₀ fp fun y => ((a x).add (b y)).ne
  have d x : Continuous fun y => (G x + (G y)ᴴ).det⁻¹ := .fun_inv₀ fp fun y => ((a x).add (a y).star).ne
  simp only [e, ← add_mul, det_mul, _root_.mul_inv_rev]; sf [Ms.cmul]
  --> ⊢ ‖ap σ fun x => (Q x).det⁻¹ * ap τ fun x_1 => (G x + H x_1).det⁻¹‖ ^ 2 ≤ ‖ap σ fun x => (Q x).det⁻¹ * ap σ.bar fun x_1 => (starRingEnd ℂ) (Q x_1).det⁻¹ * (G x + (G x_1)ᴴ).det⁻¹‖ * nG τ H
  simpa [ρ, Ms.bar_ap, nG] using this

end LG
end
end

section -- L.Dom

open MeasureTheory Matrix ComplexConjugate
open Complex (I)
noncomputable section
namespace LG
open Ms
abbrev V := Fin 3 → ℂ
abbrev M2 := Matrix (Fin 2) (Fin 2) ℂ
def dt (Z : V) := Z 0 * Z 2 - Z 1^2
def mat (Z : V) : M2 := !![Z 0, Z 1; Z 1, Z 2]
def D (Z : V) := 0 < (Z 0).re ∧ (Z 1).re^2 < (Z 0).re * (Z 2).re
def iv (Z : V) : V := (dt Z)⁻¹ • ![Z 2, -Z 1, Z 0]
def ll (Z : V) := (dt Z).log
def pot (a b : ℂ) : V := ![a, -I, b]
def An (g : V → ℂ) := ∀ Z, D Z → AnalyticAt ℂ g Z
section
variable {Z Y : V} {a b : ℂ}
@[fun_prop] lemma an_ap (i) : AnalyticAt ℂ (· i) Z := analyticAt_pi_iff.1 analyticAt_id i
@[fun_prop] lemma dt_an : AnalyticAt ℂ dt Z := by unfold dt; /-> ⊢ AnalyticAt ℂ (fun Z => Z 0 * Z 2 - Z 1 ^ 2) Z -/ fun_prop
@[fun_prop] lemma dt_cont : Continuous dt := by unfold dt; /-> ⊢ Continuous fun Z => Z 0 * Z 2 - Z 1 ^ 2 -/ fun_prop
@[fun_prop] lemma mat_cont : Continuous mat := show Continuous fun Z => ![_, _] from fp
lemma mat_add : mat (Z + Y) = mat Z + mat Y := by simp [mat]
lemma mat_star : mat (star Z) = (mat Z)ᴴ := by ext i j; /-> i j : Fin 2  ⊢ mat (star Z) i j = (mat Z)ᴴ i j -/ fin_cases i <;> fin_cases j <;> rfl
@[simp] lemma mat_det : (mat Z).det = dt Z := by simp [mat, dt, sq]
lemma D_iff : D Z ↔ Acc (mat Z) := by
  refine ⟨fun ⟨a, b⟩ v n => pos_of_mul_pos_right ?_ a.le, fun h => ?_⟩
  --> x✝ : D Z;  v : Fin 2 → ℂ;  n : v ≠ 0;  a : 0 < (Z 0).re;  b : (Z 1).re ^ 2 < (Z 0).re * (Z 2).re
  --> ⊢ 0 < (Z 0).re * (qf (mat Z) v).re
  · rw [← sub_pos] at b
    --> b : 0 < (Z 0).re * (Z 2).re - (Z 1).re ^ 2
    suffices 0 < ‖(Z 0).re * v 0 + (Z 1).re * v 1‖^2 + ((Z 0).re * (Z 2).re - (Z 1).re^2) * ‖v 1‖^2 from this.trans_eq (by simp [Complex.sq_norm, Complex.normSq_apply, qf, mat, mulVec, dotProduct]; /-> this : 0 < ‖↑(Z 0).re * v 0 + ↑(Z 1).re * v 1‖ ^ 2 + ((Z 0).re * (Z 2).re - (Z 1).re ^ 2) * ‖v 1‖ ^ 2  ⊢ (long) -/ ring)
    by_cases h : v 1 = 0; swap; /-> h : ¬v 1 = 0 -/ positivity
    --> h : v 1 = 0
    simp [funext_iff, h] at n ⊢; /-> n : ¬v 0 = 0  ⊢ 0 < (|(Z 0).re| * ‖v 0‖) ^ 2 -/ positivity
  --> h : Acc (mat Z)  ⊢ D Z
  have a := h ![1, 0] sp
  --> a : 0 < (qf (mat Z) ![1, 0]).re
  have b := h ![-(Z 1).re, (Z 0).re]
  --> b : ![-↑(Z 1).re, ↑(Z 0).re] ≠ 0 → 0 < (qf (mat Z) ![-↑(Z 1).re, ↑(Z 0).re]).re
  simp [qf, mat, dotProduct, mulVec] at a b
  --> a : 0 < (Z 0).re
  --> b : ((Z 1).re = 0 → ¬(Z 0).re = 0) → (Z 1).re * (-((Z 0).re * (Z 1).re) + (Z 1).re * (Z 0).re) < (Z 0).re * (-((Z 1).re * (Z 1).re) + (Z 2).re * (Z 0).re)
  use a; /-> ⊢ (Z 1).re ^ 2 < (Z 0).re * (Z 2).re -/ nlinarith [b fun _ => a.ne']
lemma D.acc (h : D Z) : Acc (mat Z) := D_iff.1 h
lemma D.ne (h : D Z) : dt Z ≠ 0 := mat_det ▸ h.acc.ne
lemma D.add (h : D Z) (k : D Y) : D (Z + Y) := D_iff.2 (mat_add ▸ h.acc.add k.acc)
@[simp] lemma D_star : D (star Z) ↔ D Z := .rfl
lemma D.sh (h : D Z) (p : 0 ≤ a.re) (q : 0 ≤ b.re) : D (Z + pot a b) := by simp [D, pot, -add_cons] at *; /-> h : 0 < (Z 0).re ∧ (Z 1).re ^ 2 < (Z 0).re * (Z 2).re  ⊢ 0 < (Z 0).re + a.re ∧ (Z 1).re ^ 2 < ((Z 0).re + a.re) * ((Z 2).re + b.re) -/ constructor <;> nlinarith [mul_nonneg p q, show 0 < (Z 2).re by nlinarith]
lemma D.inv (h : D Z) : D (iv Z) := by
  rw [D_iff]; convert (frame (P := 1) (Q := mat Z) (by simpa using h.acc.star)).2.2
  --> ⊢ mat (iv Z) = 1 * (mat Z)⁻¹
  rw [inv_def, mat_det]; /-> ⊢ mat (iv Z) = 1 * Ring.inverse (dt Z) • adjugate (mat Z) -/ simp [mat, iv]
lemma D.two (h : D Z) : 0 < (Z 2).re := by nlinarith [h.1, h.2]
lemma D.schur (h : D Z) : 0 < (Z 2 - Z 1 * (Z 1 / Z 0)).re := by
  have := Complex.ne_zero_of_re_pos h.1
  --> this : Z 0 ≠ 0
  convert h.acc ![-Z 1 / Z 0, 1] sp using 2; simp [qf, mat, mulVec, dotProduct, -map_div₀]; /-> ⊢ Z 2 - Z 1 * (Z 1 / Z 0) = (starRingEnd ℂ) (-Z 1 / Z 0) * (Z 0 * (-Z 1 / Z 0) + Z 1) + (Z 1 * (-Z 1 / Z 0) + Z 2) -/ field
lemma log_two (p : 0 < a.re) (q : 0 < b.re) : a*b ∈ Complex.slitPlane ∧ (a*b).log = a.log + b.log := by
  have h {a : ℂ} (p : 0 < a.re) := And.intro (Complex.ne_zero_of_re_pos p) (abs_lt.1 (Complex.abs_arg_lt_pi_div_two_iff.2 (.inl p)))
  --> h : ∀ {a : ℂ}, 0 < a.re → a ≠ 0 ∧ -(Real.pi / 2) < a.arg ∧ a.arg < Real.pi / 2
  apply h at p; apply h at q; clear h
  --> p : a ≠ 0 ∧ -(Real.pi / 2) < a.arg ∧ a.arg < Real.pi / 2
  --> q : b ≠ 0 ∧ -(Real.pi / 2) < b.arg ∧ b.arg < Real.pi / 2
  rw [Complex.mem_slitPlane_iff_arg, Complex.arg_mul, Complex.log_mul] <;> grind
lemma D.slit (h : D Z) : dt Z ∈ Complex.slitPlane ∧ ll Z = (Z 0).log + (Z 2 - Z 1 * (Z 1 / Z 0)).log := by
  have := Complex.ne_zero_of_re_pos h.1
  --> this : Z 0 ≠ 0
  unfold ll dt; /-> ⊢ Z 0 * Z 2 - Z 1 ^ 2 ∈ Complex.slitPlane ∧ Complex.log (Z 0 * Z 2 - Z 1 ^ 2) = … -/ convert log_two h.1 h.schur using 3 <;> field
@[fun_prop] lemma ll_an (h : D Z) : AnalyticAt ℂ ll Z := dt_an.clog h.slit.1
@[fun_prop] lemma iv_an (h : D Z) : AnalyticAt ℂ iv Z := (dt_an.inv h.ne).smul (.pi fun i => by fin_cases i <;> simp <;> fun_prop)
lemma D.exp (h : D Z) : (ll Z).exp = dt Z := Complex.exp_log h.ne
end
abbrev X := Subtype D
abbrev Hp := {a : ℂ // 0 ≤ a.re}
def one : X := ⟨![1, 0, 1], by simp [D]⟩
def si (Z : X) : X := ⟨_, Z.2.inv⟩
def sh (a b : Hp) (Z : X) : X := ⟨_, Z.2.sh a.2 b.2⟩
def el (Z : X) := ll Z
def l2 (Z Y : X) := ll (Z + Y)
@[fun_prop] lemma el_cont : Continuous el := continuous_iff_continuousAt.2 fun Z => (ll_an Z.2).continuousAt.comp fp
@[fun_prop] lemma si_cont : Continuous si := .subtype_mk (continuous_iff_continuousAt.2 fun Z => (iv_an Z.2).continuousAt.comp fp) _
@[fun_prop] lemma sh_cont : Continuous fun p : _ × _ × _ => sh p.1 p.2.1 p.2.2 := by unfold sh pot; /-> ⊢ Continuous fun p => ⟨↑p.2.2 + ![↑p.1, -I, ↑p.2.1], ⋯⟩ -/ fun_prop
@[fun_prop] lemma l2_cont : Continuous fun p : _ × _ => l2 p.1 p.2 := by
  have : Continuous fun p : X × X => el ⟨p.1+p.2, p.1.2.add p.2.2⟩ := fp
  simpa only [el, l2]
lemma exp_const {f : X → ℂ} (_ : Continuous f) {c} (h : ∀ Z, (f Z).exp = c) (Z Y) : f Z = f Y := by
  have : PreconnectedSpace X := Subtype.preconnectedSpace (s := {Z | D Z}) <| Convex.isPreconnected <| convex_iff_forall_pos.2 fun Z h Y k a b p q _ => by
    --> Z : V;  h : Z ∈ {Z | D Z};  Y : V;  k : Y ∈ {Z | D Z};  a b : ℝ;  p : 0 < a;  q : 0 < b
    --> x✝ : a + b = 1  ⊢ a • Z + b • Y ∈ {Z | D Z}
    have e {Z} {a : ℝ} (h : D Z) (p : 0 < a) : D (a • Z) := by simp [D, p, h.1]; /-> ⊢ (a * (Z 1).re) ^ 2 < a * (Z 0).re * (a * (Z 2).re) -/ nlinarith [h.2, mul_pos p p]
    exact (e h p).add (e k q)
  exact Complex.isCoveringMap_exp.const_of_comp ‹_› (by simp [h]) Z Y
lemma ftc {f g : ℝ → ℂ} {a b} (l : a ≤ b) (h : ∀ x ∈ Set.Icc a b, HasDerivWithinAt g (f x) (.Icc a b) x) (c : ContinuousOn f (.Icc a b)) : ∫ x in a..b, f x = g b - g a :=
  intervalIntegral.integral_eq_sub_of_hasDerivAt_of_le l (fun x m => (h x m).continuousWithinAt) (fun x m => (h x gr).hasDerivAt (Icc_mem_nhds m.1 m.2)) (c.intervalIntegrable_of_Icc l)
abbrev UI := unitInterval
lemma path0 {a b c : ℂ} (n : ∀ s : UI, a+s*b+s^2*c ≠ 0) : (leb fun s => (b+2*s*c)/(a+s*b+s^2*c)).exp * a = a+b+c := by
  have d : DifferentiableOn ℝ (fun s : ℝ => (b+2*s*c)/(a+s*b+s^2*c)) UI := .div fp fp fun s h => n ⟨s, h⟩
  have ⟨g, h⟩ := (convex_Icc 0 1).exists_forall_hasDerivWithinAt d
  --> g : ℝ → ℂ
  --> h : ∀ a_1 ∈ UI, HasDerivWithinAt g ((b + 2 * ↑a_1 * c) / (a + ↑a_1 * b + ↑a_1 ^ 2 * c)) UI a_1
  have := ftc (f := 0) zero_le_one (fun s m => have i := (hasDerivWithinAt_id s UI).ofReal_comp
    (((h s m).const_sub (g 1)).cexp.mul (((i.mul_const b).const_add a).add ((i.pow 2).mul_const c))).congr_deriv (by have := n ⟨s, m⟩; simp at this ⊢; clear * - this; grind)) fp
  --> this : ∫ (x : ℝ) in 0..1, 0 x = ((fun x => Complex.exp (g 1 - g x)) * ((fun x => a + ↑(id x) * b) + fun y => ((fun y => ↑(id y)) ^ 2) y * c)) 1 - ((fun x => Complex.exp (g 1 - g x)) * ((fun x => a + ↑(id x) * b) + fun y => ((fun y => ↑(id y)) ^ 2) y * c)) 0
  rw [(leb_eq _).trans (ftc nn h d.continuousOn)]; simp at this; /-> this : 0 = a + b + c - Complex.exp (g 1 - g 0) * a  ⊢ Complex.exp (g 1 - g 0) * a = a + b + c -/ linear_combination this
variable {σ τ : Ms X} {a b c F : X → X → ℂ}
local notation "C2 " F:max => Continuous fun p : X × X => F (Prod.fst p) (Prod.snd p)
lemma path (s0 : σ 1 = 0) (t0 : τ 1 = 0) (C : C2 a ∧ C2 b ∧ C2 c ∧ C2 F) (u v : X → ℂ) (A B : ℝ) (e : ∀ x y, (F x y).exp * a x y = u x * v y * (a x y + b x y + c x y))
    (h : ∀ s : UI, (∀ x y, a x y + s * b x y + s^2 * c x y ≠ 0) ∧ (‖σ fun x => τ fun y => b x y * (a x y + s * b x y + s^2 * c x y)⁻¹‖ ≤ A) ∧ ‖σ fun x => τ fun y => c x y * (a x y + s * b x y + s^2 * c x y)⁻¹‖ ≤ B) : ‖σ fun x => τ (F x)‖ ≤ A + B := by
  choose n p q using h
  --> n : ∀ (s : ↑UI) (x y : X), a x y + ↑↑s * b x y + ↑↑s ^ 2 * c x y ≠ 0
  --> p : ∀ (s : ↑UI), ‖ap σ fun x => ap τ fun y => b x y * (a x y + ↑↑s * b x y + ↑↑s ^ 2 * c x y)⁻¹‖ ≤ A
  --> q : ∀ (s : ↑UI), ‖ap σ fun x => ap τ fun y => c x y * (a x y + ↑↑s * b x y + ↑↑s ^ 2 * c x y)⁻¹‖ ≤ B
  obtain ⟨_, _, _, _⟩ := C
  --> left✝² : Continuous fun p => a p.1 p.2;  left✝¹ : Continuous fun p => b p.1 p.2
  --> left✝ : Continuous fun p => c p.1 p.2;  right✝ : Continuous fun p => F p.1 p.2
  obtain ⟨d, _, i⟩ : ∃ d : UI → X → X → ℂ, (Continuous fun p : _ × _ × _ => d p.1 p.2.1 p.2.2) ∧ ∀ (s : UI) x y, (a x y + s * b x y + s^2 * c x y)⁻¹ = d s x y := ⟨_, by fun_prop (disch := intro; apply n), fun _ _ _ => rfl⟩
  --> d : ↑UI → X → X → ℂ;  left✝ : Continuous fun p => d p.1 p.2.1 p.2.2
  --> i : ∀ (s : ↑UI) (x y : X), (a x y + ↑↑s * b x y + ↑↑s ^ 2 * c x y)⁻¹ = d s x y
  let H x y := F x y - leb fun s => b x y * d s x y + 2*s*(c x y * d s x y)
  have E x y : (H x y).exp = u x * v y := by
    have := path0 (n · x y); specialize n 0 x y; specialize e x y
    --> e : Complex.exp (F x y) * a x y = u x * v y * (a x y + b x y + c x y)
    --> n : a x y + ↑↑0 * b x y + ↑↑0 ^ 2 * c x y ≠ 0
    --> this : Complex.exp (ap leb fun s => (b x y + 2 * ↑↑s * c x y) / (a x y + ↑↑s * b x y + ↑↑s ^ 2 * c x y)) * a x y = a x y + b x y + c x y
    simp [H, Complex.exp_sub, div_eq_mul_inv, i, add_mul, mul_assoc] at this n ⊢
    --> this : Complex.exp (ap leb fun s => b x y * d s x y + 2 * (↑↑s * (c x y * d s x y))) * a x y = a x y + b x y + c x y
    --> n : ¬a x y = 0
    --> ⊢ Complex.exp (F x y) * (Complex.exp (ap leb fun s => b x y * d s x y + 2 * (↑↑s * (c x y * d s x y))))⁻¹ = u x * v y
    rw [← this] at e; generalize_proofs; rw [mul_inv_eq_iff_eq_mul₀ sp]; /-> e : Complex.exp (F x y) * a x y = u x * v y * (Complex.exp (ap leb fun s => b x y * d s x y + 2 * (↑↑s * (c x y * d s x y))) * a x y);  pf✝ : Nat.AtLeastTwo 2  ⊢ Complex.exp (F x y) = u x * v y * Complex.exp … -/ exact mul_right_cancel₀ n (by linear_combination e)
  have k x y : F x y = H x one + (H one y - H one one) + leb fun s => b x y * d s x y + 2*s*(c x y * d s x y) := by
    have := exp_const (f := fun x => H x y - H x one) fp (c := v y / v one) (fun x => by simp only [Complex.exp_sub (H ..), E]; exact mul_div_mul_left _ _ (left_ne_zero_of_mul (E x y ▸ Complex.exp_ne_zero _))) x one
    --> this : H x y - H x one = H one y - H one one
    linear_combination this
  have : Continuous (H one) := fp
  clear_value H
  simp only [funext (k _), i] at p q ⊢
  --> p : ∀ (s : ↑UI), ‖ap σ fun x => ap τ fun y => b x y * d s x y‖ ≤ A
  --> q : ∀ (s : ↑UI), ‖ap σ fun x => ap τ fun y => c x y * d s x y‖ ≤ B
  --> ⊢ ‖ap σ fun x => ap τ fun x_1 => H x one + (H one x_1 - H one one) + ap leb fun s => b x x_1 * d s x x_1 + 2 * ↑↑s * (c x x_1 * d s x x_1)‖ ≤ A + B
  sf [τ.add, τ.const (c := H _ one), t0, mul_zero, zero_add, σ.add, σ.const, s0, τ.swap leb, σ.swap leb, τ.cmul, σ.cmul]
  --> ⊢ ‖ap leb fun y => (ap σ fun x => ap τ fun x_1 => b x x_1 * d y x x_1) + 2 * ↑↑y * ap σ fun x => ap τ fun x_1 => c x x_1 * d y x x_1‖ ≤ A + B
  rw [leb_ap]; refine (norm_integral_le_of_norm_le (g := fun s : UI => A+2*s*B) (Continuous.integrable_of_hasCompactSupport fp (.of_compactSpace _)) (.of_forall fun s => ?_)).trans ?_
  --> s : ↑UI
  --> ⊢ ‖(ap σ fun x => ap τ fun x_1 => b x x_1 * d s x x_1) + 2 * ↑↑s * ap σ fun x => ap τ fun x_1 => c x x_1 * d s x x_1‖ ≤ A + 2 * ↑s * B
  · grw [norm_add_le, p, norm_mul, q]; /-> ⊢ A + ‖2 * ↑↑s‖ * B ≤ A + 2 * ↑s * B -/ simp [abs_of_nonneg s.2.1]
  --> ⊢ ∫ (x : ↑UI), A + 2 * ↑x * B ∂volume ≤ A + B
  rw [integral_subtype measurableSet_Icc (A+2*·*B), integral_Icc_eq_integral_Ioc, ← intervalIntegral.integral_of_le nn, intervalIntegral.integral_add sp (Continuous.intervalIntegrable fp _ _), intervalIntegral.integral_mul_const, intervalIntegral.integral_const_mul]; /-> ⊢ (∫ (x : ℝ) in 0..1, A) + (2 * ∫ (x : ℝ) in 0..1, x) * B ≤ A + B -/ simp
def pl (i) (Z : V) := ![1, Z 0, Z 1, Z 1, Z 2, dt Z] i
def pd (i) (Z : V) := ![(1+Z 0+Z 2+dt Z)/2, (1-Z 0+Z 2-dt Z)/2, -Z 1, -Z 1, (1+Z 0-Z 2-dt Z)/2, (1-Z 0-Z 2+dt Z)/2] i
@[fun_prop] lemma pl_cont : Continuous fun Z => pl i Z := (continuous_apply i).comp fp
@[fun_prop] lemma pd_cont : Continuous fun Z => pd i Z := (continuous_apply i).comp fp
def nm (σ : Ms X) := (σ fun x => σ.bar fun y => ∑ i, pl i x * (conj (pl i y) * (dt (x + star y.1))⁻¹)).re
def lap (σ : Ms X) (v) (u : V → ℂ) := σ fun x => ex (mat x) v * u x
def kd (x y : X) := (dt (x + star y.1))⁻¹
@[fun_prop] lemma kd_cont : Continuous fun p : _ × _ => kd p.1 p.2 := .fun_inv₀ fp fun p => (p.1.2.add (D_star.2 p.2.2)).ne
lemma lap_int (σ) {u} (_ : Continuous u) : Integrable fun v => ‖lap σ v u‖^2 := by
  simpa [lap, mul_comm] using (nG_eq (σ.mul (u ·) (.comp' ‹_› continuous_subtype_val)) fp (·.2.acc)).1
lemma nm_gen (σ) (u : Fin 6 → V → ℂ) (c : ∀ i, Continuous (u i)) (h : ∀ x y, ∑ i, pl i x * conj (pl i y) = ∑ i, u i x * conj (u i y)) : nm σ = ∑ i, ∫ v, ‖lap σ v (u i)‖^2 := by
  trans ∑ i, (σ fun x => σ.bar fun y => u i x * (conj (u i y) * kd x y)).re
  --> ⊢ nm σ = ∑ i, (ap σ fun x => ap σ.bar fun y => u i ↑x * ((starRingEnd ℂ) (u i ↑y) * kd x y)).re
  · sf [← Complex.re_sum, ← Ms.sum]; /-> ⊢ nm σ = (ap σ fun x => ap σ.bar fun x_1 => ∑ i, u i ↑x * ((starRingEnd ℂ) (u i ↑x_1) * kd x x_1)).re -/ simp only [nm, kd, ← mul_assoc, ← Finset.sum_mul, h]
  --> ⊢ ∑ i, (ap σ fun x => ap σ.bar fun y => u i ↑x * ((starRingEnd ℂ) (u i ↑y) * kd x y)).re = …
  congr! 1 with i; sf [cmul]
  --> i : Fin 6;  a✝ : i ∈ Finset.univ
  --> ⊢ (ap σ fun x => u i ↑x * ap σ.bar fun x_1 => (starRingEnd ℂ) (u i ↑x_1) * kd x x_1).re = …
  simpa [lap, nG, mul_comm, bar_ap, kd, ← mat_star, ← mat_add] using (nG_eq (σ.mul (u i ·) ((c i).comp' continuous_subtype_val)) fp (·.2.acc)).2.symm
lemma nm_pl (σ) : nm σ = ∑ i, ∫ v, ‖lap σ v (pl i)‖^2 := nm_gen σ pl fp sp
lemma nm_pd (σ) : nm σ = ∑ i, ∫ v, ‖lap σ v (pd i)‖^2 := nm_gen σ pd fp fun x y => by simp [Fin.sum_univ_six, pl, pd, map_ofNat]; ring
lemma nm_nonneg (σ) : 0 ≤ nm σ := by rw [nm_pl]; /-> ⊢ 0 ≤ ∑ i, ∫ (v : Fin 2 → ℂ), ‖lap σ v (pl i)‖ ^ 2 -/ positivity
def ds (s : ℂ) (x y : V) := pd 0 x * pd 0 y + s * -(pd 1 x * pd 1 y + pd 2 x * pd 2 y + pd 3 x * pd 3 y + pd 4 x * pd 4 y) + s^2 * (pd 5 x * pd 5 y)
@[fun_prop] lemma ds_cont : Continuous fun p : _ × _ × _ => ds p.1 p.2.1 p.2.2 := by unfold ds; /-> ⊢ Continuous fun p => pd 0 p.2.1 * pd 0 p.2.2 + p.1 * -(pd 1 p.2.1 * pd 1 p.2.2 + pd 2 p.2.1 * pd 2 p.2.2 + pd 3 p.2.1 * pd 3 p.2.2 + pd 4 p.2.1 * pd 4 p.2.2) + p.1 ^ 2 * (pd 5 p.2.1 * pd 5 p.2.2) -/ fun_prop
def n2 {n} [Fintype n] (v : n → ℂ) := ∑ i, ‖v i‖^2
lemma n2_nonneg {n} [Fintype n] (v : n → ℂ) : 0 ≤ n2 v := by unfold n2; /-> ⊢ 0 ≤ ∑ i, ‖v i‖ ^ 2 -/ positivity
lemma qf_one {n} [Fintype n] [DecidableEq n] (v : n → ℂ) : qf 1 v = n2 v := by simp [qf, n2, dotProduct, Complex.conj_mul']
lemma qf_sq {n} [Fintype n] [DecidableEq n] (G : Matrix n n ℂ) (v) : qf (Gᴴ * G) v = n2 (G *ᵥ v) := by simp [← qf_one, qf_conj]
lemma dil (s : UI) : (∀ x y : X, ds s x y ≠ 0) ∧ ∀ σ τ : Ms X, ‖σ fun x => τ fun y => (ds s x y)⁻¹‖ ≤ √(nG σ (mat ·)) * √(nG τ (mat ·)) := by
  let P (s : ℝ) (x : X) : M2 := ((1-s)/2) • 1 + ((1+s)/2) • mat x
  have a (s : UI) x : Acc ((P (-s) x)ᴴ * P s x) := fun v n => by
    --> x : X;  v : Fin 2 → ℂ;  n : v ≠ 0  ⊢ 0 < (qf ((P (-↑s) x)ᴴ * P (↑s) x) v).re
    have := x.2.acc v n; have := s.2.1; have := sub_nonneg.2 s.2.2; have := n2_nonneg v; have := n2_nonneg (mat x *ᵥ v)
    --> this✝³ : 0 < (qf (mat ↑x) v).re;  this✝² : 0 ≤ ↑s;  this✝¹ : 0 ≤ 1 - ↑s;  this✝ : 0 ≤ n2 v
    --> this : 0 ≤ n2 (mat ↑x *ᵥ v)
    simp [P, add_mul, mul_add, qf_sq, qf_one, -mulVec_fin_two]
    --> ⊢ 0 < (1 - ↑s) / 2 * ((1 + ↑s) / 2 * n2 v) + (1 - ↑s) / 2 * ((1 + -↑s) / 2 * (qf (mat ↑x) v).re) + ((1 + ↑s) / 2 * ((1 + ↑s) / 2 * (qf (mat ↑x) v).re) + (1 + ↑s) / 2 * ((1 + -↑s) / 2 * n2 (mat ↑x *ᵥ v)))
    linarith [(ps : 0 < (1-s)*(1+s)*(n2 v + n2 (mat x *ᵥ v)) + 2*(1+s^2)*(qf (mat x) v).re)]
  have e s x y : (P s x + mat y * P (-s) x).det = ds s x y := by simp [det_fin_two, mul_apply, P]; simp [mat, ds, pd, dt]; ring
  have f s x y : ((P (-s) y)ᴴ * P s x + (P s y)ᴴ * P (-s) x).det = ds (s*s : ℝ) x (star y) := by simp [det_fin_two, mul_apply, P]; simp [mat, ds, pd, dt]; ring
  have n (s : UI) (x : X) {y} (h : D y) : ds s x y ≠ 0 := e .. ▸ frame_ne (a s x) h.acc
  refine ⟨(n s · ·.2), fun σ τ => ?_⟩
  --> σ τ : Ms X
  let m (s : UI) := ‖σ fun x => σ.bar fun y => (ds s x (star y))⁻¹‖
  have k (s : UI) (τ : Ms X) (g : X → V) (_ : Continuous g) (h : ∀ y, D (g y)) : ‖σ fun x => τ fun y => (ds s x (g y))⁻¹‖^2 ≤ m (s*s) * nG τ fun y => mat (g y) := by
    have := frame_cs σ τ fp fp fp (a s) fun y => (h y).acc
    --> this : ‖ap σ fun x => ap τ fun y => (P (↑s) x + mat (g y) * P (-↑s) x).det⁻¹‖ ^ 2 ≤ ‖ap σ fun x => ap σ.bar fun y => ((P (-↑s) y)ᴴ * P (↑s) x + (P (↑s) y)ᴴ * P (-↑s) x).det⁻¹‖ * nG τ fun y => mat (g y)
    simp only [e, f] at this; /-> this : ‖ap σ fun x => ap τ fun y => (ds (↑↑s) (↑x) (g y))⁻¹‖ ^ 2 ≤ ‖ap σ fun x => ap σ.bar fun y => (ds (↑(↑s * ↑s)) (↑x) (star ↑y))⁻¹‖ * nG τ fun y => mat (g y) -/ exact this
  have ⟨t, _, h⟩ := isCompact_univ.exists_isMaxOn (f := m) sp (cont _ (cont _ (.fun_inv₀ fp fun p => n _ _ (D_star.2 p.2.2)))).norm.continuousOn
  --> t : ↑UI;  left✝ : t ∈ Set.univ;  h : IsMaxOn m Set.univ t
  rw [isMaxOn_univ_iff] at h
  --> h : ∀ (x : ↑UI), m x ≤ m t
  have p := nG_nonneg σ (G := (mat ·)); have q := nG_nonneg τ (G := (mat ·))
  --> p : 0 ≤ nG σ fun x => mat ↑x;  q : 0 ≤ nG τ fun x => mat ↑x
  have l : m t^2 ≤ m (t*t) * nG σ (mat ·) := (k t σ.bar (star ·) fp (·.2)).trans (by simp [nG, bar_ap, mat_star, ex_star])
  grw [← Real.sqrt_mul p, Real.le_sqrt ps ps, k s τ _ fp (·.2), h, show m t ≤ nG σ (mat ·) by grw [h (t*t)] at l; /-> l : m t ^ 2 ≤ m t * nG σ fun x => mat ↑x -/ nlinarith]
lemma short (s0 : σ 1 = 0) (t0 : τ 1 = 0) : ‖σ fun x => τ (l2 x)‖ ≤ √(nm σ) * √(nm τ) := by
  let k i := √(∫ v, ‖lap σ v (pd i)‖^2) * √(∫ v, ‖lap τ v (pd i)‖^2)
  grw [nm_pd, nm_pd, ← Real.sum_sqrt_mul_sqrt_le _ (fun _ => ps) fun _ => ps, Fin.sum_univ_six]
  refine (path (a := (pd 0 · * pd 0 ·)) (b := fun x y => -(pd 1 x * pd 1 y + pd 2 x * pd 2 y + pd 3 x * pd 3 y + pd 4 x * pd 4 y)) (c := (pd 5 · * pd 5 ·)) s0 t0 ⟨fp, fp, fp, fp⟩ (pd 0 ·) (pd 0 ·) (k 1 + k 2 + k 3 + k 4) (k 5) (fun x y => ?_) fun s => ?_).trans (by linarith [(ps : 0 ≤ k 0)])
  --> x y : X
  --> ⊢ Complex.exp (l2 x y) * (pd 0 ↑x * pd 0 ↑y) = pd 0 ↑x * pd 0 ↑y * (pd 0 ↑x * pd 0 ↑y + -(pd 1 ↑x * pd 1 ↑y + pd 2 ↑x * pd 2 ↑y + pd 3 ↑x * pd 3 ↑y + pd 4 ↑x * pd 4 ↑y) + pd 5 ↑x * pd 5 ↑y)
  · simp [l2, (x.2.add y.2).exp, pd, dt]; ring
  --> s : ↑UI  ⊢ (long)
  have ⟨n, h⟩ := dil s
  --> n : ∀ (x y : X), ds ↑↑s ↑x ↑y ≠ 0
  --> h : ∀ (σ τ : Ms X), ‖ap σ fun x => ap τ fun y => (ds ↑↑s ↑x ↑y)⁻¹‖ ≤ √(nG σ fun x => mat ↑x) * √(nG τ fun x => mat ↑x)
  --> ⊢ (long)
  obtain ⟨d, _, e⟩ : ∃ d : X → X → ℂ, (Continuous fun p : _ × _ => d p.1 p.2) ∧ ∀ x y : X, (ds s x y)⁻¹ = d x y := ⟨_, by fun_prop (disch := intro; apply n), fun _ _ => rfl⟩
  --> d : X → X → ℂ;  left✝ : Continuous fun p => d p.1 p.2;  e : ∀ (x y : X), (ds ↑↑s ↑x ↑y)⁻¹ = d x y
  --> ⊢ (long)
  have h i : ‖σ fun x => τ fun y => pd i x * pd i y * d x y‖ ≤ k i := by
    sf [mul_assoc, cmul]; have := h (σ.mul (pd i ·)) (τ.mul (pd i ·)); /-> this : ‖ap (σ.mul (fun x => pd i ↑x) ⋯) fun x => ap (τ.mul (fun x => pd i ↑x) ⋯) fun y => (ds ↑↑s ↑x ↑y)⁻¹‖ ≤ √(nG (σ.mul (fun x => pd i ↑x) ⋯) fun x => mat ↑x) * √(nG (τ.mul (fun x => pd i ↑x) ⋯) fun x => mat ↑x)  ⊢ ‖ap σ fun x => pd i ↑x * ap τ fun x_1 => pd i ↑x_1 * d x x_1‖ ≤ k i -/ simpa [e, k, nG, lap, mul_comm (ex ..)]
  use n; simp only [← ds.eq_1, e]; sf [h, and_true, neg_mul, add_mul, Ms.add, Ms.neg]
  --> ⊢ ‖-((((ap σ fun x => ap τ fun x_1 => pd 1 ↑x * pd 1 ↑x_1 * d x x_1) + ap σ fun x => ap τ fun x_1 => pd 2 ↑x * pd 2 ↑x_1 * d x x_1) + ap σ fun x => ap τ fun x_1 => pd 3 ↑x * pd 3 ↑x_1 * d x x_1) + ap σ fun x => ap τ fun x_1 => pd 4 ↑x * pd 4 ↑x_1 * d x x_1)‖ ≤ k 1 + k 2 + k 3 + k 4
  grw [norm_neg, norm_add₄_le, h, h, h, h]

end LG
end
end

section -- L.Long

open MeasureTheory Matrix ComplexConjugate Sum
noncomputable section
namespace LG
open Ms
abbrev I4 := Fin 2 ⊕ Fin 2
abbrev MM := Matrix I4 I4 ℂ
attribute [-simp] mulVec_fin_two
variable {A B r t r' t' : M2} {k l : ℝ} {σ τ : Ms X}
lemma n2_two (v : Fin 2 → ℂ) : n2 v = (v 0).re^2 + (v 0).im^2 + (v 1).re^2 + (v 1).im^2 := by simp [n2, Complex.sq_norm, Complex.normSq_apply]; /-> ⊢ (v 0).re * (v 0).re + (v 0).im * (v 0).im + ((v 1).re * (v 1).re + (v 1).im * (v 1).im) = … -/ ring
lemma n2_sum (v : I4 → ℂ) : n2 v = n2 (v ∘ inl) + n2 (v ∘ inr) := Fintype.sum_sum_type _
lemma qf_sum (v) : qf (fromBlocks A 0 0 B) v = qf A (v ∘ inl) + qf B (v ∘ inr) := by simp [qf, dotProduct, fromBlocks_mulVec]
lemma n2_cs {n} [Fintype n] (u v : n → ℂ) : ‖∑ i, u i * v i‖^2 ≤ n2 u * n2 v := by grw [norm_sum_le]; /-> ⊢ (∑ i, ‖u i * v i‖) ^ 2 ≤ n2 u * n2 v -/ simp [n2, Finset.sum_mul_sq_le_sq_mul_sq]
def Op (k : ℝ) (A : M2) := ∀ v, n2 (A *ᵥ v) ≤ k * n2 v
def fr (A : M2) := n2 (A · 0) + n2 (A · 1)
lemma Op.mul (h : Op k A) (B) : fr (A * B) ≤ k * fr B := (add_le_add (h (B · 0)) (h (B · 1))).trans (mul_add ..).ge
lemma Op.det (h : Op k A) : ‖A.det‖ ≤ k := by
  have := h.mul 1; simp [fr, n2] at this
  --> this : ‖A 0 0‖ ^ 2 + ‖A 1 0‖ ^ 2 + (‖A 0 1‖ ^ 2 + ‖A 1 1‖ ^ 2) ≤ k * (1 + 1)
  grw [det_fin_two, norm_sub_le]; simp; /-> ⊢ ‖A 0 0‖ * ‖A 1 1‖ + ‖A 0 1‖ * ‖A 1 0‖ ≤ k -/ linarith [sq_nonneg (‖A 0 0‖-‖A 1 1‖), sq_nonneg (‖A 0 1‖-‖A 1 0‖)]
def vv (r : M2) (x : Fin 6 → ℂ) : M2 := !![x 1 - r 1 1 * x 5, x 2 + r 0 1 * x 5; x 3 + r 1 0 * x 5, x 4 - r 0 0 * x 5]
lemma Op.vv (h : Op 1 r) (x) : fr (vv r x) ≤ 3 * n2 x := by
  have := mul_le_mul_of_nonneg_right (h.mul 1) (sq_nonneg ‖x 5‖)
  --> this : fr (r * 1) * ‖x 5‖ ^ 2 ≤ 1 * fr 1 * ‖x 5‖ ^ 2
  have e i a : ‖x i + a * x 5‖^2 ≤ 3*‖x i‖^2 + 3/2*(‖a‖*‖x 5‖)^2 := by grw [norm_add_le, norm_mul]; /-> ⊢ (‖x i‖ + ‖a‖ * ‖x 5‖) ^ 2 ≤ 3 * ‖x i‖ ^ 2 + 3 / 2 * (‖a‖ * ‖x 5‖) ^ 2 -/ linarith [sq_nonneg (2*‖x i‖-‖a‖*‖x 5‖)]
  have a := e 1 (-r 1 1); have b := e 4 (-r 0 0)
  --> a : ‖x 1 + -r 1 1 * x 5‖ ^ 2 ≤ 3 * ‖x 1‖ ^ 2 + 3 / 2 * (‖-r 1 1‖ * ‖x 5‖) ^ 2
  --> b : ‖x 4 + -r 0 0 * x 5‖ ^ 2 ≤ 3 * ‖x 4‖ ^ 2 + 3 / 2 * (‖-r 0 0‖ * ‖x 5‖) ^ 2
  simp [fr, n2, LG.vv, Fin.sum_univ_six, sub_eq_add_neg] at this a b ⊢
  --> this : (‖r 0 0‖ ^ 2 + ‖r 1 0‖ ^ 2 + (‖r 0 1‖ ^ 2 + ‖r 1 1‖ ^ 2)) * ‖x 5‖ ^ 2 ≤ (1 + 1) * ‖x 5‖ ^ 2
  --> a : ‖x 1 + -(r 1 1 * x 5)‖ ^ 2 ≤ 3 * ‖x 1‖ ^ 2 + 3 / 2 * (‖r 1 1‖ * ‖x 5‖) ^ 2
  --> b : ‖x 4 + -(r 0 0 * x 5)‖ ^ 2 ≤ 3 * ‖x 4‖ ^ 2 + 3 / 2 * (‖r 0 0‖ * ‖x 5‖) ^ 2
  --> ⊢ ‖x 1 + -(r 1 1 * x 5)‖ ^ 2 + ‖x 3 + r 1 0 * x 5‖ ^ 2 + (‖x 2 + r 0 1 * x 5‖ ^ 2 + ‖x 4 + -(r 0 0 * x 5)‖ ^ 2) ≤ 3 * (‖x 0‖ ^ 2 + ‖x 1‖ ^ 2 + ‖x 2‖ ^ 2 + ‖x 3‖ ^ 2 + ‖x 4‖ ^ 2 + ‖x 5‖ ^ 2)
  linarith [e 2 (r 0 1), e 3 (r 1 0), sq_nonneg ‖x 0‖]
lemma tr_le : ‖(A * B).trace‖^2 ≤ fr A * fr B := by
  convert n2_cs (fun p : _ × _ => A p.1 p.2) (fun p => B p.2 p.1) using 1 <;> simp [fr, n2, trace, mul_apply, Fintype.sum_prod_type, -mul_eq_mul_right_iff]; /-> ⊢ (‖A 0 0‖ ^ 2 + ‖A 1 0‖ ^ 2 + (‖A 0 1‖ ^ 2 + ‖A 1 1‖ ^ 2)) * (‖B 0 0‖ ^ 2 + ‖B 1 0‖ ^ 2 + (‖B 0 1‖ ^ 2 + ‖B 1 1‖ ^ 2)) = (‖A 0 0‖ ^ 2 + ‖A 0 1‖ ^ 2 + (‖A 1 0‖ ^ 2 + ‖A 1 1‖ ^ 2)) * (‖B 0 0‖ ^ 2 + ‖B 1 0‖ ^ 2 + (‖B 0 1‖ ^ 2 + ‖B 1 1‖ ^ 2)) -/ ring
lemma det4 : (fromBlocks A r t B).det = A.det * B.det - (A.adjugate * r * (B.adjugate * t)).trace + r.det * t.det := by
  rw [← det_submatrix_equiv_self (.ofBijective ![inl 0, inl 1, inr 0, inr 1] (by decide)), det_succ_row_zero]
  --> ⊢ ∑ j, (-1) ^ ↑j * (fromBlocks A r t B).submatrix (⇑(Equiv.ofBijective ![inl 0, inl 1, inr 0, inr 1] ⋯)) (⇑(Equiv.ofBijective ![inl 0, inl 1, inr 0, inr 1] ⋯)) 0 j * (((fromBlocks A r t B).submatrix ⇑(Equiv.ofBijective ![inl 0, inl 1, inr 0, inr 1] ⋯) ⇑(Equiv.ofBijective ![inl 0, inl 1, inr 0, inr 1] ⋯)).submatrix Fin.succ j.succAbove).det = …
  simp [Fin.sum_univ_four, det_fin_three, det_fin_two, adjugate_fin_two, trace, mul_apply, vecMul, dotProduct, Fin.succAbove, -submatrix_cons_row]; ring
def dg (x y : X) : MM := fromBlocks (mat x) 0 0 (mat y)
@[fun_prop] lemma dg_cont : Continuous fun p : _ × _ => dg p.1 p.2 := by unfold dg; /-> ⊢ Continuous fun p => fromBlocks (mat ↑p.1) 0 0 (mat ↑p.2) -/ fun_prop
lemma Acc.sum (a : Acc A) (b : Acc B) : Acc (fromBlocks A 0 0 B) := fun v n => by
  --> ⊢ 0 < (qf (fromBlocks A 0 0 B) v).re
  specialize a (v ∘ inl); specialize b (v ∘ inr)
  --> b : v ∘ inr ≠ 0 → 0 < (qf B (v ∘ inr)).re;  a : v ∘ inl ≠ 0 → 0 < (qf A (v ∘ inl)).re
  have : v ∘ inl ≠ 0 ∨ v ∘ inr ≠ 0 := by contrapose! n; rw [← elim_comp_inl_inr v]; simp only [n]; /-> n : v ∘ inl = 0 ∧ v ∘ inr = 0  ⊢ 0 ⊕ᵥ 0 = 0 -/ simp
  have (A : M2) : (qf A 0).re = 0 := by simp [qf]
  rw [qf_sum, Complex.add_re]; /-> ⊢ 0 < (qf A (v ∘ inl)).re + (qf B (v ∘ inr)).re -/ by_cases p : v ∘ inl = 0 <;> by_cases q : v ∘ inr = 0 <;> simp_all [add_pos]
lemma hs {P Q : MM} (a : Acc (Qᴴ * P)) {K : X → X → ℂ} (_ : Continuous fun p : _ × _ => K p.1 p.2) (_ : 0 ≤ l * k) (d : ‖(Qᴴ * P + Pᴴ * Q).det⁻¹‖ ≤ l^2)
    (h : ∀ σ τ : Ms X, ‖σ fun x => τ (K x)‖^2 ≤ k^2 * (n2 (fun i => σ (pd i ·)) * n2 fun i => τ (pd i ·))) : ‖σ fun x => τ fun y => K x y * (P + dg x y * Q).det⁻¹‖ ≤ l * k * (√(nm σ) * √(nm τ)) := by
  have := frame_cs (dirac ()) ((σ.prod τ).mul _ ‹_›) fp fp dg_cont (fun _ => a) fun p => p.1.2.acc.sum p.2.2.acc
  --> this : ‖ap (dirac ()) fun x => ap ((σ.prod τ).mul (fun p => K p.1 p.2) x✝¹) fun y => (P + dg y.1 y.2 * Q).det⁻¹‖ ^ 2 ≤ ‖ap (dirac ()) fun x => ap (dirac ()).bar fun y => (Qᴴ * P + Pᴴ * Q).det⁻¹‖ * nG ((σ.prod τ).mul (fun p => K p.1 p.2) x✝¹) fun p => dg p.1 p.2
  simp only [dirac_ap, bar_ap, mul_ap, prod_ap, Complex.conj_conj] at this
  --> this : ‖ap σ fun x => ap τ fun y => K x y * (P + dg x y * Q).det⁻¹‖ ^ 2 ≤ ‖(Qᴴ * P + Pᴴ * Q).det⁻¹‖ * …
  grw [← sq_le_sq₀ ps ps, this, d]; simp only [mul_pow, Real.sq_sqrt, nm_nonneg, mul_assoc]; gcongr; swap; /-> ⊢ 0 ≤ nG ((σ.prod τ).mul (fun p => K p.1 p.2) x✝¹) fun p => dg p.1 p.2 -/ apply nG_nonneg
  --> ⊢ (nG ((σ.prod τ).mul (fun p => K p.1 p.2) x✝¹) fun p => dg p.1 p.2) ≤ k ^ 2 * (nm σ * nm τ)
  have i σ i (_ : i ∈ Finset.univ) := lap_int σ (@pd_cont i)
  --> i : ∀ (σ : Ms X), ∀ i ∈ Finset.univ, Integrable (fun v => ‖lap σ v fun Z => pd i Z‖ ^ 2) volume
  simp only [nm_pd, ← integral_finset_sum _ (i _)]
  --> ⊢ … ≤ k ^ 2 * ((∫ (a : Fin 2 → ℂ), ∑ i, ‖lap σ a fun Z => pd i Z‖ ^ 2) * ∫ (a : Fin 2 → ℂ), ∑ i, ‖lap τ a fun Z => pd i Z‖ ^ 2)
  rw [← integral_prod_mul, ← integral_const_mul, nG, ← (volume_measurePreserving_sumPiEquivProdPi_symm _).integral_comp']
  --> ⊢ ∫ (x : (Fin 2 → ℂ) × (Fin 2 → ℂ)), ‖ap … fun x_1 => ex (dg x_1.1 x_1.2) ((MeasurableEquiv.sumPiEquivProdPi fun a => ℂ).symm x)‖ ^ 2 ≤ ∫ (a : (Fin 2 → ℂ) × (Fin 2 → ℂ)), k ^ 2 * ((∑ i, ‖lap σ a.1 fun Z => pd i Z‖ ^ 2) * ∑ i, ‖lap τ a.2 fun Z => pd i Z‖ ^ 2) ∂volume.prod volume
  refine integral_mono_of_nonneg (.of_forall sp) (((integrable_finset_sum _ (i σ)).mul_prod (integrable_finset_sum _ (i τ))).const_mul _) (.of_forall fun v => ?_)
  --> v : (Fin 2 → ℂ) × (Fin 2 → ℂ)  ⊢ (fun x => …) v ≤ (fun a => …) v
  have := h (σ.mul fun x => ex (mat x) v.1) (τ.mul fun x => ex (mat x) v.2)
  --> this : ‖ap (σ.mul (fun x => ex (mat ↑x) v.1) ⋯) fun x => ap (τ.mul (fun x => ex (mat ↑x) v.2) ⋯) (K x)‖ ^ 2 ≤ k ^ 2 * ((n2 fun i => ap (σ.mul (fun x => ex (mat ↑x) v.1) ⋯) fun x => pd i ↑x) * n2 fun i => ap (τ.mul (fun x => ex (mat ↑x) v.2) ⋯) fun x => pd i ↑x)
  sf [mul_ap, prod_ap, ← τ.cmul] at this ⊢
  --> this : ‖ap σ fun x => ap τ fun x_1 => ex (mat ↑x) v.1 * (ex (mat ↑x_1) v.2 * K x x_1)‖ ^ 2 ≤ k ^ 2 * ((n2 fun i => ap σ fun x => ex (mat ↑x) v.1 * pd i ↑x) * n2 fun i => ap τ fun x => ex (mat ↑x) v.2 * pd i ↑x)
  --> ⊢ ‖ap σ fun x => ap τ fun y => K x y * ex (dg x y) (… v)‖ ^ 2 ≤ k ^ 2 * ((∑ i, ‖lap σ v.1 fun Z => pd i Z‖ ^ 2) * ∑ i, ‖lap τ v.2 fun Z => pd i Z‖ ^ 2)
  refine le_of_eq_of_le ?_ this; congr! 6; simp only [ex, dg, qf_sum, mul_add, Complex.exp_add]
  --> this✝ : ‖ap σ fun x => ap τ fun y => K x y * (P + dg x y * Q).det⁻¹‖ ^ 2 ≤ ‖(Qᴴ * P + Pᴴ * Q).det⁻¹‖ * nG ((σ.prod τ).mul (fun p => K p.1 p.2) x✝³) fun p => dg p.1 p.2
  --> x✝¹ x✝ : X
  --> ⊢ K x✝¹ x✝ * (Complex.exp (-↑Real.pi * qf (mat ↑x✝¹) (… v ∘ inl)) * Complex.exp (-↑Real.pi * qf (mat ↑x✝) ((MeasurableEquiv.sumPiEquivProdPi fun a => ℂ).symm v ∘ inr))) = Complex.exp (-↑Real.pi * qf (mat ↑x✝¹) v.1) * (Complex.exp (-↑Real.pi * qf (mat ↑x✝) v.2) * K x✝¹ x✝)
  rw [mul_comm, mul_assoc]; /-> ⊢ … * (… * K x✝¹ x✝) = … -/ rfl
lemma scat (s0 : σ 1 = 0) (t0 : τ 1 = 0) (a : Acc A) (b : Acc B) (H : Aᴴ = A ∧ Bᴴ = B) (k0 : 0 ≤ k) (k1 : k ≤ 1) (o : Op k t) (o' : Op k t')
    (h : ∀ u v, (qf A u).re + (qf B v).re + n2 (r *ᵥ u + t *ᵥ v) + n2 (t' *ᵥ u + r' *ᵥ v) ≤ n2 u + n2 v) {F : X → X → ℂ} (_ : Continuous fun p : _ × _ => F p.1 p.2)
    (e : ∀ x, ∃ j, ∀ y, (F x y).exp = j * (1 - fromBlocks r t t' r' + dg x y * (1 + fromBlocks r t t' r')).det) : ‖σ fun x => τ (F x)‖ ≤ (3*k+k^2) * √‖A.det⁻¹‖ * √‖B.det⁻¹‖ * (√(nm σ) * √(nm τ)) := by
  choose j e using e
  --> j : X → ℂ
  --> e : ∀ (x y : X), Complex.exp (F x y) = j x * (1 - fromBlocks r t t' r' + dg x y * (1 + fromBlocks r t t' r')).det
  let p r (x : X) := (1 + mat x - (1 - mat x) * r).det
  let S (w : ℝ) := fromBlocks r (w • t) (w • t') r'
  have d (w : ℝ) x y : (1 - S w + dg x y * (1 + S w)).det = p r x * p r' y + (w^2 : ℝ) * (-4 * (t' * vv r (pd · x) * (t * vv r' (pd · y))).trace) + (w^2 : ℝ)^2 * (4 * t.det * t'.det * pd 5 x * pd 5 y) := by
    have v r x : (1 + mat x - (1 - mat x) * r).adjugate * (mat x - 1) = (-2:ℂ) • vv r (pd · x) ∧ (mat x - 1).det = 2 * pd 5 x := by
      rw [eta_fin_two r]; simp [mat, one_fin_two, vv, pd, dt]; and_intros <;> ring
    trans (fromBlocks (1 + mat x - (1 - mat x) * r) (w • ((mat x - 1) * t)) (w • ((mat y - 1) * t')) (1 + mat y - (1 - mat y) * r')).det
    --> ⊢ (1 - S w + dg x y * (1 + S w)).det = (fromBlocks (1 + mat ↑x - (1 - mat ↑x) * r) (w • ((mat ↑x - 1) * t)) (w • ((mat ↑y - 1) * t')) (1 + mat ↑y - (1 - mat ↑y) * r')).det
    · congr 1; simp only [S, dg, ← fromBlocks_one, sub_eq_add_neg, fromBlocks_neg, fromBlocks_add, fromBlocks_multiply]; /-> ⊢ fromBlocks (1 + -r + (mat ↑x * (1 + r) + 0 * (0 + w • t'))) (0 + -(w • t) + (mat ↑x * (0 + w • t) + 0 * (1 + r'))) (0 + -(w • t') + (0 * (1 + r) + mat ↑y * (0 + w • t'))) (1 + -r' + (0 * (0 + w • t) + mat ↑y * (1 + r'))) = fromBlocks (1 + mat ↑x + -((1 + -mat ↑x) * r)) (w • ((mat ↑x + -1) * t)) (w • ((mat ↑y + -1) * t')) (1 + mat ↑y + -((1 + -mat ↑y) * r')) -/ congr 1 <;> simp [mul_add, add_mul] <;> abel
    --> ⊢ (fromBlocks (1 + mat ↑x - (1 - mat ↑x) * r) (w • ((mat ↑x - 1) * t)) (w • ((mat ↑y - 1) * t')) (1 + mat ↑y - (1 - mat ↑y) * r')).det = …
    simp only [det4, Matrix.mul_smul, ← mul_assoc (adjugate _), v]
    --> ⊢ (1 + mat ↑x - (1 - mat ↑x) * r).det * (1 + mat ↑y - (1 - mat ↑y) * r').det - (w • (w • ((-2 • vv r fun x_1 => pd x_1 ↑x) * t) * ((-2 • vv r' fun x => pd x ↑y) * t'))).trace + (w • ((mat ↑x - 1) * t)).det * (w • ((mat ↑y - 1) * t')).det = …
    rw [mul_assoc t', trace_mul_comm t']; simp [(v 0 _).2, p, mul_assoc]; /-> ⊢ … - ↑w * (2 * (↑w * (2 * ((vv r fun x_1 => pd x_1 ↑x) * (t * ((vv r' fun x => pd x ↑y) * t'))).trace))) + ↑w ^ 2 * (2 * (pd 5 ↑x * (det t * (↑w ^ 2 * (2 * (pd 5 ↑y * det t')))))) = det (1 + mat ↑x - (1 - mat ↑x) * r) * det (1 + mat ↑y - (1 - mat ↑y) * r') + -(↑w ^ 2 * (4 * ((vv r fun x_1 => pd x_1 ↑x) * (t * ((vv r' fun x => pd x ↑y) * t'))).trace)) + (↑w ^ 2) ^ 2 * (4 * (det t * (det t' * (pd 5 ↑x * pd 5 ↑y)))) -/ ring
  have z {A : M2} (a : Acc A) v : 0 ≤ (qf A v).re := by by_cases h : v = 0; simp [h, qf]; /-> h : ¬v = 0 -/ exact (a v h).le
  have R : Op 1 r ∧ Op 1 r' := forall_and.1 fun v => by
    --> v : Fin 2 → ℂ  ⊢ n2 (r *ᵥ v) ≤ 1 * n2 v ∧ n2 (r' *ᵥ v) ≤ 1 * n2 v
    have f := h v 0; have g := h 0 v
    --> f : (qf A v).re + (qf B 0).re + n2 (r *ᵥ v + t *ᵥ 0) + n2 (t' *ᵥ v + r' *ᵥ 0) ≤ n2 v + n2 0
    --> g : (qf A 0).re + (qf B v).re + n2 (r *ᵥ 0 + t *ᵥ v) + n2 (t' *ᵥ 0 + r' *ᵥ v) ≤ n2 0 + n2 v
    grw [← z a, ← z b] at f g; simp [n2] at f g ⊢; /-> f : ‖(r *ᵥ v) 0‖ ^ 2 + ‖(r *ᵥ v) 1‖ ^ 2 + (‖(t' *ᵥ v) 0‖ ^ 2 + ‖(t' *ᵥ v) 1‖ ^ 2) ≤ ‖v 0‖ ^ 2 + ‖v 1‖ ^ 2;  g : ‖(t *ᵥ v) 0‖ ^ 2 + ‖(t *ᵥ v) 1‖ ^ 2 + (‖(r' *ᵥ v) 0‖ ^ 2 + ‖(r' *ᵥ v) 1‖ ^ 2) ≤ ‖v 0‖ ^ 2 + ‖v 1‖ ^ 2  ⊢ ‖(r *ᵥ v) 0‖ ^ 2 + ‖(r *ᵥ v) 1‖ ^ 2 ≤ ‖v 0‖ ^ 2 + ‖v 1‖ ^ 2 ∧ ‖(r' *ᵥ v) 0‖ ^ 2 + ‖(r' *ᵥ v) 1‖ ^ 2 ≤ ‖v 0‖ ^ 2 + ‖v 1‖ ^ 2 -/ constructor <;> nlinarith only [f, g]
  let l := √‖A.det⁻¹‖ * √‖B.det⁻¹‖ / 4
  refine (path s0 t0 ?_ (fun x => j x * p r x) (p r') (l*(12*k)*(√(nm σ) * √(nm τ))) (l*(4*k^2)*(√(nm σ) * √(nm τ))) (a := (p r · * p r' ·)) (b := fun x y => -4 * (t' * vv r (pd · x) * (t * vv r' (pd · y))).trace) (c := fun x y => 4 * t.det * t'.det * pd 5 x * pd 5 y) (fun x y => ?_) fun s => ?_).trans_eq (by ring)
  --> ⊢ (Continuous fun p_1 => p r p_1.1 * p r' p_1.2) ∧ (Continuous fun p => -4 * ((t' * vv r fun x => pd x ↑p.1) * (t * vv r' fun x => pd x ↑p.2)).trace) ∧ (Continuous fun p => 4 * det t * det t' * pd 5 ↑p.1 * pd 5 ↑p.2) ∧ Continuous fun p => F p.1 p.2
  all_goals have c r : Continuous (vv r) := show Continuous fun x => ![_, _] from fp
  --> c : ∀ (r : M2), Continuous (vv r)
  · exact ⟨fp, fp, fp, fp⟩
  --> x y : X;  c : ∀ (r : M2), Continuous (vv r)
  --> ⊢ Complex.exp (F x y) * (p r x * p r' y) = j x * p r x * p r' y * (p r x * p r' y + -4 * ((t' * vv r fun x_1 => pd x_1 ↑x) * (t * vv r' fun x => pd x ↑y)).trace + 4 * det t * det t' * pd 5 ↑x * pd 5 ↑y)
  · rw [e, show fromBlocks r t t' r' = S 1 by simp [S], d]; push_cast; /-> ⊢ j x * (p r x * p r' y + 1 ^ 2 * (-4 * …) + (1 ^ 2) ^ 2 * (4 * det t * det t' * pd 5 ↑x * pd 5 ↑y)) * (p r x * p r' y) = j x * p r x * p r' y * (p r x * p r' y + -4 * ((t' * vv r fun x_1 => pd x_1 ↑x) * (t * vv r' fun x => pd x ↑y)).trace + …) -/ ring
  --> s : ↑UI;  c : ∀ (r : M2), Continuous (vv r)  ⊢ (long)
  specialize d √s; rw [Real.sq_sqrt s.2.1] at d; simp only [← d]
  --> d : ∀ (x y : X), (1 - S √↑s + dg x y * (1 + S √↑s)).det = p r x * p r' y + ↑↑s * … + ↑↑s ^ 2 * …
  --> ⊢ (∀ (x y : X), (1 - S √↑s + dg x y * (1 + S √↑s)).det ≠ 0) ∧ ‖ap σ fun x => ap τ fun y => -4 * ((t' * vv r fun x_1 => pd x_1 ↑x) * (t * vv r' fun x => pd x ↑y)).trace * (1 - S √↑s + dg x y * (1 + S √↑s)).det⁻¹‖ ≤ l * (12 * k) * (√(nm σ) * √(nm τ)) ∧ ‖ap σ fun x => ap τ fun y => 4 * det t * det t' * pd 5 ↑x * pd 5 ↑y * (1 - S √↑s + dg x y * (1 + S √↑s)).det⁻¹‖ ≤ l * (4 * k ^ 2) * (√(nm σ) * √(nm τ))
  have w0 := Real.sqrt_nonneg s; have w1 := sub_nonneg.2 (Real.sqrt_le_one.2 s.2.2); generalize √s = w at *
  --> w : ℝ;  d : ∀ (x y : X), (1 - S w + dg x y * (1 + S w)).det = …;  w0 : 0 ≤ w;  w1 : 0 ≤ 1 - w
  --> ⊢ (∀ (x y : X), (1 - S w + dg x y * (1 + S w)).det ≠ 0) ∧ ‖ap σ fun x => ap τ fun y => … * (1 - S w + dg x y * (1 + S w)).det⁻¹‖ ≤ l * (12 * k) * (√(nm σ) * √(nm τ)) ∧ ‖ap σ fun x => ap τ fun y => … * (1 - S w + dg x y * (1 + S w)).det⁻¹‖ ≤ …
  have m := Acc.mono (G := (1 + S w)ᴴ * (1 - S w) + (1 - S w)ᴴ * (1 + S w)) ((a.sum b).add (a.sum b)) (by simp [fromBlocks_conjTranspose, H]) fun v => by
    --> v : Fin 2 ⊕ Fin 2 → ℂ
    --> ⊢ (qf (fromBlocks A 0 0 B + fromBlocks A 0 0 B) v).re ≤ (qf ((1 + S w)ᴴ * (1 - S w) + (1 - S w)ᴴ * (1 + S w)) v).re
    simp [mul_add, mul_sub, add_mul, sub_mul, qf_sq, qf_one, qf_sum]; simp [S, n2_sum, fromBlocks_mulVec, smul_mulVec]
    --> ⊢ (qf A (v ∘ inl)).re + (qf B (v ∘ inr)).re + ((qf A (v ∘ inl)).re + (qf B (v ∘ inr)).re) ≤ n2 (v ∘ inl) + n2 (v ∘ inr) + (qf (fromBlocks r (w • t) (w • t') r') v).re - ((qf (fromBlocks r (w • t) (w • t') r') v).re + (n2 (r *ᵥ v ∘ inl + w • t *ᵥ v ∘ inr) + n2 (w • t' *ᵥ v ∘ inl + r' *ᵥ v ∘ inr))) + (n2 (v ∘ inl) + n2 (v ∘ inr) - (n2 (r *ᵥ v ∘ inl + w • t *ᵥ v ∘ inr) + n2 (w • t' *ᵥ v ∘ inl + r' *ᵥ v ∘ inr)))
    generalize v ∘ inl = u, v ∘ inr = v
    --> u v : Fin 2 → ℂ
    --> ⊢ (qf A u).re + (qf B v).re + ((qf A u).re + (qf B v).re) ≤ n2 u + n2 v + (qf (fromBlocks r (w • t) (w • t') r') v✝).re - ((qf (fromBlocks r (w • t) (w • t') r') v✝).re + (n2 (r *ᵥ u + w • t *ᵥ v) + n2 (w • t' *ᵥ u + r' *ᵥ v))) + (n2 u + n2 v - (n2 (r *ᵥ u + w • t *ᵥ v) + n2 (w • t' *ᵥ u + r' *ᵥ v)))
    have g := h u (-v); rw [show qf B (-v) = qf B v by simp [qf, mulVec_neg]] at g
    --> g : (qf A u).re + (qf B v).re + n2 (r *ᵥ u + t *ᵥ -v) + n2 (t' *ᵥ u + r' *ᵥ -v) ≤ n2 u + n2 (-v)
    linear_combination (norm := (simp [n2_two, mulVec_neg]; linarith only)) (1+w) * h u v + (1-w) * g + 2*(1+w)*(1-w) * (n2_nonneg (t *ᵥ v) + n2_nonneg (t' *ᵥ u))
  --> m : Acc ((1 + S w)ᴴ * (1 - S w) + (1 - S w)ᴴ * (1 + S w)) ∧ ‖((1 + S w)ᴴ * (1 - S w) + (1 - S w)ᴴ * (1 + S w)).det⁻¹‖ ≤ ‖(fromBlocks A 0 0 B + fromBlocks A 0 0 B).det⁻¹‖
  have a : Acc ((1 + S w)ᴴ * (1 - S w)) := fun v n => by
    --> v : Fin 2 ⊕ Fin 2 → ℂ;  n : v ≠ 0  ⊢ 0 < (qf ((1 + S w)ᴴ * (1 - S w)) v).re
    have := m.1 v n; rw [qf_add, ← conjTranspose_conjTranspose (_ * (1 + _)), qf_star] at this; /-> this : 0 < (qf ((1 + S w)ᴴ * (1 - S w)) v + (starRingEnd ℂ) (qf ((1 - S w)ᴴ * (1 + S w))ᴴ v)).re -/ simpa using this
  have m := m.2.trans_eq (c := l^2) (by rw [← two_smul ℂ]; simp [l, div_pow, mul_pow]; /-> ⊢ ‖det B‖⁻¹ * ‖det A‖⁻¹ * (2 ^ 4)⁻¹ = ‖det A‖⁻¹ * ‖det B‖⁻¹ / 4 ^ 2 -/ ring)
  --> m : ‖((1 + S w)ᴴ * (1 - S w) + (1 - S w)ᴴ * (1 + S w)).det⁻¹‖ ≤ l ^ 2
  refine ⟨fun x y => frame_ne a (x.2.acc.sum y.2.acc), hs a fp ps m fun σ τ => ?_, hs a fp ps m fun σ τ => ?_⟩ <;> have := n2_nonneg fun i => σ (pd i ·)
  --> s0 : ap σ✝ 1 = 0;  t0 : ap τ✝ 1 = 0;  this : 0 ≤ n2 fun i => ap σ fun x => pd i ↑x
  --> ⊢ ‖ap σ fun x => ap τ fun y => …‖ ^ 2 ≤ (12 * k) ^ 2 * ((n2 fun i => ap σ fun x => pd i ↑x) * n2 fun i => ap τ fun x => pd i ↑x)
  · trans ‖-4 * (t' * vv r (fun i => σ (pd i ·)) * (t * vv r' fun i => τ (pd i ·))).trace‖^2
    --> ⊢ … ≤ ‖-4 * ((t' * vv r fun i => ap σ fun x => pd i ↑x) * (t * vv r' fun i => ap τ fun x => pd i ↑x)).trace‖ ^ 2
    · sf [trace_fin_two, mul_apply, Fin.sum_univ_two, vv, of_apply, cons_val, cmul, mulc, Ms.add, Ms.sub, le_rfl]
    --> ⊢ ‖-4 * ((t' * vv r fun i => ap σ fun x => pd i ↑x) * (t * vv r' fun i => ap τ fun x => pd i ↑x)).trace‖ ^ 2 ≤ …
    grw [norm_mul, mul_pow, tr_le, o'.mul, R.1.vv, o.mul, R.2.vv]; simp; linarith only; /-> ⊢ 0 ≤ fr (t * vv r' fun i => ap τ fun x => pd i ↑x) -/ all_goals unfold fr n2; positivity
  --> s0 : ap σ✝ 1 = 0;  t0 : ap τ✝ 1 = 0;  this : 0 ≤ n2 fun i => ap σ fun x => pd i ↑x
  --> ⊢ ‖ap σ fun x => ap τ fun y => …‖ ^ 2 ≤ (4 * k ^ 2) ^ 2 * ((n2 fun i => ap σ fun x => pd i ↑x) * n2 fun i => ap τ fun x => pd i ↑x)
  have i (v : Fin 6 → ℂ) : ‖v 5‖^2 ≤ n2 v := Finset.single_le_sum (f := (‖v ·‖^2)) sp sp
  sf [cmul, mulc, norm_mul]; grw [← i, ← i, o.det, o'.det]; simp; linarith only; /-> ⊢ 0 ≤ n2 fun i => ap τ fun x => pd i ↑x -/ apply n2_nonneg
def fl (s : I4 → ℂ) := n2 (s ∘ inl + s ∘ inr) - n2 (-(s ∘ inl) + s ∘ inr)
def Chain (M : MM) (f : X → X) (k : ℝ) := Continuous f ∧ 0 ≤ k ∧ k ≤ 1 ∧ (∀ s, fl s ≤ fl (M *ᵥ s) ∧ fl s ≤ k * fl (M *ᵥ s) ∧ k * fl s ≤ fl (M *ᵥ s)) ∧
  ∀ x : X, ∃ J K L : M2, J.det ≠ 0 ∧ M * fromBlocks (-1) (mat x) 0 1 = fromBlocks K (mat (f x) * J) L J
variable {M N : MM} {f g : X → X}
lemma Chain.scat (c : Chain M f k) (s0 : σ 1 = 0) (t0 : τ 1 = 0) (a : Acc A) (b : Acc B) (H : Aᴴ = A ∧ Bᴴ = B)
    (h : ∀ s, (qf A (-(s ∘ inl) + s ∘ inr)).re + (qf B ((M *ᵥ s) ∘ inl + (M *ᵥ s) ∘ inr)).re ≤ fl (M *ᵥ s) - fl s) : ‖σ fun x => τ (l2 (f x))‖ ≤ (3*k+k^2) * √‖A.det⁻¹‖ * √‖B.det⁻¹‖ * (√(nm σ) * √(nm τ)) := by
  obtain ⟨_, k0, k1, c, d⟩ := c
  --> left✝ : Continuous f;  k0 : 0 ≤ k;  k1 : k ≤ 1
  --> c : ∀ (s : I4 → ℂ), fl s ≤ fl (M *ᵥ s) ∧ fl s ≤ k * fl (M *ᵥ s) ∧ k * fl s ≤ fl (M *ᵥ s)
  --> d : ∀ (x : X), ∃ J K L, det J ≠ 0 ∧ M * fromBlocks (-1) (mat ↑x) 0 1 = fromBlocks K (mat ↑(f x) * J) L J
  let I : MM := fromBlocks (-1) 1 0 0 + fromBlocks 0 0 1 1 * M
  let O : MM := fromBlocks 1 1 0 0 + fromBlocks 0 0 (-1) 1 * M
  have e s u v (q : I *ᵥ s = Sum.elim u v) : letI x := n2 ((O *ᵥ s) ∘ inl); letI y := n2 ((O *ᵥ s) ∘ inr); (qf A u).re + (qf B v).re + x + y ≤ n2 u + n2 v ∧ x - n2 u ≤ k * n2 v ∧ y - n2 v ≤ k * n2 u ∧ (u = 0 → v = 0 → s = 0) := by
    specialize c s; specialize h s
    --> h : (qf A (-s ∘ inl + s ∘ inr)).re + (qf B ((M *ᵥ s) ∘ inl + (M *ᵥ s) ∘ inr)).re ≤ fl (M *ᵥ s) - fl s
    --> c : fl s ≤ fl (M *ᵥ s) ∧ fl s ≤ k * fl (M *ᵥ s) ∧ k * fl s ≤ fl (M *ᵥ s)
    simp [I, O, fl, add_mulVec, ← mulVec_mulVec, fromBlocks_mulVec, ← elim_add_add, elim_eq_iff, neg_mulVec] at q c h ⊢
    --> h : … ≤ n2 ((M *ᵥ s) ∘ inl + (M *ᵥ s) ∘ inr) - n2 (-(M *ᵥ s) ∘ inl + (M *ᵥ s) ∘ inr) - (n2 (s ∘ inl + s ∘ inr) - n2 (-s ∘ inl + s ∘ inr))
    --> q : -s ∘ inl + s ∘ inr = u ∧ (M *ᵥ s) ∘ inl + (M *ᵥ s) ∘ inr = v
    --> c : n2 (s ∘ inl + s ∘ inr) ≤ n2 ((M *ᵥ s) ∘ inl + (M *ᵥ s) ∘ inr) - n2 (-(M *ᵥ s) ∘ inl + (M *ᵥ s) ∘ inr) + n2 (-s ∘ inl + s ∘ inr) ∧ n2 (s ∘ inl + s ∘ inr) ≤ k * (n2 ((M *ᵥ s) ∘ inl + (M *ᵥ s) ∘ inr) - n2 (-(M *ᵥ s) ∘ inl + (M *ᵥ s) ∘ inr)) + n2 (-s ∘ inl + s ∘ inr) ∧ k * (n2 (s ∘ inl + s ∘ inr) - n2 (-s ∘ inl + s ∘ inr)) ≤ n2 ((M *ᵥ s) ∘ inl + (M *ᵥ s) ∘ inr) - n2 (-(M *ᵥ s) ∘ inl + (M *ᵥ s) ∘ inr)
    --> ⊢ (qf A u).re + (qf B v).re + n2 (s ∘ inl + s ∘ inr) + n2 (-(M *ᵥ s) ∘ inl + (M *ᵥ s) ∘ inr) ≤ n2 u + n2 v ∧ n2 (s ∘ inl + s ∘ inr) ≤ k * n2 v + n2 u ∧ n2 (-(M *ᵥ s) ∘ inl + (M *ᵥ s) ∘ inr) ≤ k * n2 u + n2 v ∧ (u = 0 → v = 0 → s = 0)
    simp only [q] at c h
    --> c : n2 (s ∘ inl + s ∘ inr) ≤ n2 v - … + n2 u ∧ n2 (s ∘ inl + s ∘ inr) ≤ k * (n2 v - …) + n2 u ∧ k * (n2 (s ∘ inl + s ∘ inr) - n2 u) ≤ n2 v - …
    --> h : (qf A u).re + (qf B v).re ≤ n2 v - n2 (-(M *ᵥ s) ∘ inl + (M *ᵥ s) ∘ inr) - (n2 (s ∘ inl + s ∘ inr) - n2 u)
    have x := n2_nonneg (s ∘ inl + s ∘ inr); have y := n2_nonneg (-((M *ᵥ s) ∘ inl) + (M *ᵥ s) ∘ inr)
    --> x : 0 ≤ n2 (s ∘ inl + s ∘ inr);  y : 0 ≤ n2 (-(M *ᵥ s) ∘ inl + (M *ᵥ s) ∘ inr)
    refine ⟨la, by nlinarith, by nlinarith, ?_⟩
    --> ⊢ u = 0 → v = 0 → s = 0
    rintro rfl rfl
    --> q : -s ∘ inl + s ∘ inr = 0 ∧ (M *ᵥ s) ∘ inl + (M *ᵥ s) ∘ inr = 0
    --> c : n2 (s ∘ inl + s ∘ inr) ≤ n2 0 - … + n2 0 ∧ n2 (s ∘ inl + s ∘ inr) ≤ k * (n2 0 - …) + n2 0 ∧ k * (n2 (s ∘ inl + s ∘ inr) - n2 0) ≤ n2 0 - …
    --> h : (qf A 0).re + (qf B 0).re ≤ n2 0 - n2 (-(M *ᵥ s) ∘ inl + (M *ᵥ s) ∘ inr) - (n2 (s ∘ inl + s ∘ inr) - n2 0)
    have : n2 (s ∘ inl + s ∘ inr) = 0 := by linarith [show n2 (0 : Fin 2 → ℂ) = 0 by simp [n2]]
    rw [n2, Finset.sum_eq_zero_iff_of_nonneg sp] at this; have q := q.1
    --> this : ∀ i ∈ Finset.univ, ‖(s ∘ inl + s ∘ inr) i‖ ^ 2 = 0;  q : -s ∘ inl + s ∘ inr = 0
    simp [funext_iff] at q this ⊢; clear * - q this; /-> q : -s (inl 0) + s (inr 0) = 0 ∧ -s (inl 1) + s (inr 1) = 0;  this : s (inl 0) + s (inr 0) = 0 ∧ s (inl 1) + s (inr 1) = 0  ⊢ (s (inl 0) = 0 ∧ s (inl 1) = 0) ∧ s (inr 0) = 0 ∧ s (inr 1) = 0 -/ grind
  have n : I.det ≠ 0 := fun z => have ⟨s, n, z⟩ := exists_mulVec_eq_zero_iff.2 z; n ((e s 0 0 (by simpa)).2.2.2 rfl rfl)
  obtain ⟨r, t, r', t', q⟩ : ∃ r t r' t', O * I⁻¹ = fromBlocks r t t' r' := ⟨_, _, _, _, (fromBlocks_toBlocks _).symm⟩
  have e u v := e (I⁻¹ *ᵥ Sum.elim u v) u v (by simp [n])
  --> e : ∀ (u v : Fin 2 → ℂ), (qf A u).re + (qf B v).re + n2 ((O *ᵥ I⁻¹ *ᵥ (u ⊕ᵥ v)) ∘ inl) + n2 ((O *ᵥ I⁻¹ *ᵥ (u ⊕ᵥ v)) ∘ inr) ≤ n2 u + n2 v ∧ n2 ((O *ᵥ I⁻¹ *ᵥ (u ⊕ᵥ v)) ∘ inl) - n2 u ≤ k * n2 v ∧ n2 ((O *ᵥ I⁻¹ *ᵥ (u ⊕ᵥ v)) ∘ inr) - n2 v ≤ k * n2 u ∧ (u = 0 → v = 0 → I⁻¹ *ᵥ (u ⊕ᵥ v) = 0)
  simp [q, fromBlocks_mulVec] at e
  --> e : ∀ (u v : Fin 2 → ℂ), (qf A u).re + (qf B v).re + n2 (r *ᵥ u + t *ᵥ v) + n2 (t' *ᵥ u + r' *ᵥ v) ≤ n2 u + n2 v ∧ n2 (r *ᵥ u + t *ᵥ v) ≤ k * n2 v + n2 u ∧ n2 (t' *ᵥ u + r' *ᵥ v) ≤ k * n2 u + n2 v ∧ …
  refine LG.scat s0 t0 a b H k0 k1 (fun v => by simpa [n2] using (e 0 v).2.1) (fun v => by simpa [n2] using (e v 0).2.2.1) (fun u v => (e u v).1) fp fun x => ?_
  --> x : X
  --> ⊢ ∃ j, ∀ (y : X), Complex.exp (l2 (f x) y) = j * (1 - fromBlocks r t t' r' + dg x y * (1 + fromBlocks r t t' r')).det
  obtain ⟨J, K, L, z, d⟩ := d x
  --> J K L : M2;  z : det J ≠ 0;  d : M * fromBlocks (-1) (mat ↑x) 0 1 = fromBlocks K (mat ↑(f x) * J) L J
  refine ⟨(I * fromBlocks (-1) (mat x) 0 1).det / 16 / J.det, fun y => ?_⟩
  --> y : X  ⊢ Complex.exp (l2 (f x) y) = det (I * fromBlocks (-1) (mat ↑x) 0 1) / 16 / det J * …
  have : (1 - O * I⁻¹ + dg x y * (1 + O * I⁻¹)) * (I * fromBlocks (-1) (mat x) 0 1) = (2:ℂ) • fromBlocks 1 0 (K + mat y * L) (mat (f x + y) * J) := by
    simp [add_mul, sub_mul, mul_assoc, n]
    --> ⊢ I * fromBlocks (-1) (mat ↑x) 0 1 - O * fromBlocks (-1) (mat ↑x) 0 1 + dg x y * (I * fromBlocks (-1) (mat ↑x) 0 1 + O * fromBlocks (-1) (mat ↑x) 0 1) = …
    simp only [I, O, add_mul, mul_assoc, d, dg, fromBlocks_multiply, sub_eq_add_neg, fromBlocks_neg, fromBlocks_add, two_smul, mat_add]; congr 1 <;> noncomm_ring
  apply congrArg det at this; rw [det_mul, q] at this; simp [l2, ((f x).2.add y.2).exp] at this ⊢
  --> this : (1 - fromBlocks r t t' r' + dg x y * (1 + fromBlocks r t t' r')).det * (det I * (-1).det) = 2 ^ 4 * (dt (↑(f x) + ↑y) * det J)
  --> ⊢ dt (↑(f x) + ↑y) = det I * (-1).det / 16 / det J * …
  field_simp; /-> ⊢ dt (↑(f x) + ↑y) * 16 * det J = det I * (-1).det * … -/ linear_combination -this
lemma Chain.mul : Chain M f k → Chain N g l → Chain (M * N) (f ∘ g) (k * l) := by
  intro ⟨_, _, a, h, d⟩ ⟨_, _, b, H, e⟩
  --> left✝³ : Continuous f;  left✝² : 0 ≤ k;  a : k ≤ 1
  --> h : ∀ (s : I4 → ℂ), fl s ≤ fl (M *ᵥ s) ∧ fl s ≤ k * fl (M *ᵥ s) ∧ k * fl s ≤ fl (M *ᵥ s)
  --> d : ∀ (x : X), ∃ J K L, det J ≠ 0 ∧ M * fromBlocks (-1) (mat ↑x) 0 1 = fromBlocks K (mat ↑(f x) * J) L J
  --> left✝¹ : Continuous g;  left✝ : 0 ≤ l;  b : l ≤ 1
  --> H : ∀ (s : I4 → ℂ), fl s ≤ fl (N *ᵥ s) ∧ fl s ≤ l * fl (N *ᵥ s) ∧ l * fl s ≤ fl (N *ᵥ s)
  --> e : ∀ (x : X), ∃ J K L, det J ≠ 0 ∧ N * fromBlocks (-1) (mat ↑x) 0 1 = fromBlocks K (mat ↑(g x) * J) L J
  refine ⟨fp, ps, by bound, fun s => ?_, fun x => ?_⟩
  --> s : I4 → ℂ
  --> ⊢ fl s ≤ fl ((M * N) *ᵥ s) ∧ fl s ≤ k * l * fl ((M * N) *ᵥ s) ∧ k * l * fl s ≤ fl ((M * N) *ᵥ s)
  · specialize h (N *ᵥ s); specialize H s; simp at h; /-> H : fl s ≤ fl (N *ᵥ s) ∧ fl s ≤ l * fl (N *ᵥ s) ∧ l * fl s ≤ fl (N *ᵥ s);  h : fl (N *ᵥ s) ≤ fl ((M * N) *ᵥ s) ∧ fl (N *ᵥ s) ≤ k * fl ((M * N) *ᵥ s) ∧ k * fl (N *ᵥ s) ≤ fl ((M * N) *ᵥ s) -/ and_intros <;> nlinarith
  --> x : X
  --> ⊢ ∃ J K L, det J ≠ 0 ∧ M * N * fromBlocks (-1) (mat ↑x) 0 1 = fromBlocks K (mat ↑((f ∘ g) x) * J) L J
  obtain ⟨J, K, L, z, e⟩ := e x; obtain ⟨j, k, l, w, d⟩ := d (g x)
  --> left✝² : 0 ≤ k✝;  a : k✝ ≤ 1
  --> h : ∀ (s : I4 → ℂ), fl s ≤ fl (M *ᵥ s) ∧ fl s ≤ k✝ * fl (M *ᵥ s) ∧ k✝ * fl s ≤ fl (M *ᵥ s)
  --> left✝ : 0 ≤ l✝;  b : l✝ ≤ 1
  --> H : ∀ (s : I4 → ℂ), fl s ≤ fl (N *ᵥ s) ∧ fl s ≤ l✝ * fl (N *ᵥ s) ∧ l✝ * fl s ≤ fl (N *ᵥ s)
  --> J K L : M2;  z : det J ≠ 0;  e : N * fromBlocks (-1) (mat ↑x) 0 1 = fromBlocks K (mat ↑(g x) * J) L J
  --> j k l : M2;  w : det j ≠ 0
  --> d : M * fromBlocks (-1) (mat ↑(g x)) 0 1 = fromBlocks k (mat ↑(f (g x)) * j) l j
  refine ⟨j * J, k * (mat (g x) * L - K) + mat (f (g x)) * j * L, l * (mat (g x) * L - K) + j * L, by simp [z, w], ?_⟩
  --> ⊢ … = fromBlocks (k * (mat ↑(g x) * L - K) + mat ↑(f (g x)) * j * L) (mat ↑((f ∘ g) x) * (j * J)) (l * (mat ↑(g x) * L - K) + j * L) (j * J)
  simpa [mul_assoc, e, fromBlocks_multiply] using congrArg (· * fromBlocks (mat (g x) * L - K) 0 L J) d
def st (a b : Hp) (x : X) := sh a b (si x)
@[fun_prop] lemma st_cont : Continuous fun p : _ × _ × _ => st p.1 p.2.1 p.2.2 := by unfold st; /-> ⊢ Continuous fun p => sh p.1 p.2.1 (si p.2.2) -/ fun_prop
def tm (a b : Hp) : MM := fromBlocks (mat (pot a b)) 1 1 0
variable (a b c d : Hp)
lemma fl_tm (s) : fl (tm a b *ᵥ s) = fl s + 4 * a.1.re * ‖s (inl 0)‖^2 + 4 * b.1.re * ‖s (inl 1)‖^2 := by
  simp [fl, n2_two, tm, mat, pot, mulVec, dotProduct, Complex.sq_norm, Complex.normSq_apply]; ring
lemma chain0 : Chain 1 id 1 := by simp [Chain, continuous_id]
lemma chain1 : Chain (tm a b) (st a b) 1 := by
  refine ⟨fp, nn, nn, fun s => by simp [fl_tm, add_assoc]; positivity [a.2, b.2], fun x => ⟨mat x, -mat (pot a b), -1, by simp [x.2.ne], ?_⟩⟩
  --> x : X
  --> ⊢ tm a b * fromBlocks (-1) (mat ↑x) 0 1 = fromBlocks (-mat (pot ↑a ↑b)) (mat ↑(st a b x) * mat ↑x) (-1) (mat ↑x)
  simp [tm, fromBlocks_multiply, st, sh, si, mat_add, add_mul, add_comm _ (1:M2)]
  --> ⊢ 1 = mat (iv ↑x) * mat ↑x
  have := x.2.ne; simp [mat, iv, one_fin_two]; clear * - this; /-> this : dt ↑x ≠ 0  ⊢ (1 = (dt ↑x)⁻¹ * ↑x 2 * ↑x 0 + -((dt ↑x)⁻¹ * ↑x 1 * ↑x 1) ∧ 0 = (dt ↑x)⁻¹ * ↑x 2 * ↑x 1 + -((dt ↑x)⁻¹ * ↑x 1 * ↑x 2)) ∧ 0 = -((dt ↑x)⁻¹ * ↑x 1 * ↑x 0) + (dt ↑x)⁻¹ * ↑x 0 * ↑x 1 ∧ 1 = -((dt ↑x)⁻¹ * ↑x 1 * ↑x 1) + (dt ↑x)⁻¹ * ↑x 0 * ↑x 2 -/ grind [dt]
lemma chain2 (k0 : 0 ≤ k) (k1 : k ≤ 1) (p : (1-k)^2 ≤ 4*k*(a.1.re*c.1.re)) (q : (1-k)^2 ≤ 4*k*(b.1.re*d.1.re)) : Chain (tm c d * tm a b) (st c d ∘ st a b) k := by
  obtain ⟨C, -, -, h, e⟩ := (chain1 c d).mul (chain1 a b)
  --> C : Continuous (st c d ∘ st a b)
  --> h : ∀ (s : I4 → ℂ), fl s ≤ fl ((tm c d * tm a b) *ᵥ s) ∧ fl s ≤ 1 * 1 * fl ((tm c d * tm a b) *ᵥ s) ∧ 1 * 1 * fl s ≤ fl ((tm c d * tm a b) *ᵥ s)
  --> e : ∀ (x : X), ∃ J K L, det J ≠ 0 ∧ tm c d * tm a b * fromBlocks (-1) (mat ↑x) 0 1 = fromBlocks K (mat ↑((st c d ∘ st a b) x) * J) L J
  refine ⟨C, k0, k1, fun s => ⟨(h s).1, ?_⟩, e⟩
  --> s : I4 → ℂ  ⊢ fl s ≤ k * fl ((tm c d * tm a b) *ᵥ s) ∧ k * fl s ≤ fl ((tm c d * tm a b) *ᵥ s)
  have e := fl_tm a b s
  --> e : fl (tm a b *ᵥ s) = fl s + 4 * (↑a).re * ‖s (inl 0)‖ ^ 2 + 4 * (↑b).re * ‖s (inl 1)‖ ^ 2
  have i i : s (inl i) = (tm a b *ᵥ s) (inr i) := by simp [tm, fromBlocks_mulVec]
  rw [← mulVec_mulVec, fl_tm]; rw [i, i] at e; generalize tm a b *ᵥ s = t at *
  --> t : I4 → ℂ;  e : fl t = fl s + 4 * (↑a).re * ‖t (inr 0)‖ ^ 2 + 4 * (↑b).re * ‖t (inr 1)‖ ^ 2
  --> i : ∀ (i : Fin 2), s (inl i) = t (inr i)
  --> ⊢ fl s ≤ k * (fl t + 4 * (↑c).re * ‖t (inl 0)‖ ^ 2 + 4 * (↑d).re * ‖t (inl 1)‖ ^ 2) ∧ k * fl s ≤ fl t + 4 * (↑c).re * ‖t (inl 0)‖ ^ 2 + 4 * (↑d).re * ‖t (inl 1)‖ ^ 2
  have z {u v m : ℝ} (p : 0 ≤ u) (q : 0 ≤ v) (h : m^2 ≤ 4*u*v) (x y : ℂ) : m * (x * conj y).re ≤ u*‖y‖^2 + v*‖x‖^2 := by
    apply le_of_sq_le_sq _ ps; grw [mul_pow, h, ← sq_abs, Complex.abs_re_le_norm]; simp; /-> ⊢ 4 * u * v * (‖x‖ * ‖y‖) ^ 2 ≤ (u * ‖y‖ ^ 2 + v * ‖x‖ ^ 2) ^ 2 -/ linarith [sq_nonneg (u*‖y‖^2 - v*‖x‖^2)]
  have z {a c : Hp} (p : (1-k)^2 ≤ 4*k*(a.1.re*c.1.re)) i := And.intro (z (m := 1-k) a.2 (mul_nonneg k0 c.2) la (t (inl i)) (t (inr i))) (z (m := k-1) (mul_nonneg k0 a.2) c.2 la (t (inl i)) (t (inr i)))
  --> z : ∀ {a c : Hp}, (1 - k) ^ 2 ≤ 4 * k * ((↑a).re * (↑c).re) → ∀ (i : Fin 2), (1 - k) * (t (inl i) * (starRingEnd ℂ) (t (inr i))).re ≤ (↑a).re * ‖t (inr i)‖ ^ 2 + k * (↑c).re * ‖t (inl i)‖ ^ 2 ∧ (k - 1) * (t (inl i) * (starRingEnd ℂ) (t (inr i))).re ≤ k * (↑a).re * ‖t (inr i)‖ ^ 2 + (↑c).re * ‖t (inl i)‖ ^ 2
  rw [add_assoc] at e; rw [eq_sub_of_add_eq e.symm]
  --> e : fl t = fl s + (4 * (↑a).re * ‖t (inr 0)‖ ^ 2 + 4 * (↑b).re * ‖t (inr 1)‖ ^ 2)
  --> ⊢ fl t - (4 * (↑a).re * ‖t (inr 0)‖ ^ 2 + 4 * (↑b).re * ‖t (inr 1)‖ ^ 2) ≤ … ∧ k * (fl t - (4 * (↑a).re * ‖t (inr 0)‖ ^ 2 + 4 * (↑b).re * ‖t (inr 1)‖ ^ 2)) ≤ …
  have p := z p 0; have q := z q 1; simp [fl, n2_two] at p q ⊢; constructor <;> linarith only [p, q]
def dR (t u v w x y : ℝ) := (((1+t)^2+x^2)*((1+u)^2+y^2)+1+2*(1+t)*(1+u)-2*x*y)*v*w + (((1+t)^2+x^2)*u+t)*v + (((1+u)^2+y^2)*t+u)*w + t*u
lemma dR_eq (t u v w x y) : dR t u v w x y = (((1+t)*(1+u)-x*y+1)^2+((1+t)*y+(1+u)*x)^2)*v*w + (((1+t)^2+x^2)*u+t)*v + (((1+u)^2+y^2)*t+u)*w + t*u := by rw [dR]; /-> ⊢ (((1 + t) ^ 2 + x ^ 2) * ((1 + u) ^ 2 + y ^ 2) + 1 + 2 * (1 + t) * (1 + u) - 2 * x * y) * v * w + (((1 + t) ^ 2 + x ^ 2) * u + t) * v + (((1 + u) ^ 2 + y ^ 2) * t + u) * w + t * u = … -/ ring
def en := √(dR a.1.re b.1.re c.1.re d.1.re a.1.im b.1.im / (16 * a.1.re * b.1.re * c.1.re * d.1.re))
def Pos := 0 < a.1.re ∧ 0 < b.1.re ∧ 0 < c.1.re ∧ 0 < d.1.re
variable {a b c d}
lemma ends (p : Pos a b c d) : ∃ E, Acc E ∧ Eᴴ = E ∧ √‖E.det⁻¹‖ = en a b c d ∧ ∀ s, (qf E (-(s ∘ inl) + s ∘ inr)).re ≤ fl (tm c d *ᵥ tm a b *ᵥ s) - fl s ∧
    letI t := tm a b *ᵥ tm c d *ᵥ s; (qf E (t ∘ inl + t ∘ inr)).re ≤ fl t - fl s := by
  obtain ⟨pa, pb, pc, pd⟩ := p
  --> pa : 0 < (↑a).re;  pb : 0 < (↑b).re;  pc : 0 < (↑c).re;  pd : 0 < (↑d).re
  let G (a b : Hp) : M2 := diagonal fun i => (![1/(4*a.1.re), 1/(4*b.1.re)] i : ℝ)
  let L := 1 + mat (pot a b)
  let R := G c d + L * (G a b * Lᴴ)
  have g a b v : (qf (G a b) v).re = ‖v 0‖^2/(4*a.1.re) + ‖v 1‖^2/(4*b.1.re) := by simp [G, qf, mulVec, dotProduct, Complex.sq_norm, Complex.normSq_apply, -Complex.ofReal_mul, -Complex.ofReal_div]; /-> ⊢ (v 0).re * ((↑a).re⁻¹ * 4⁻¹ * (v 0).re) + (v 0).im * ((↑a).re⁻¹ * 4⁻¹ * (v 0).im) + ((v 1).re * ((↑b).re⁻¹ * 4⁻¹ * (v 1).re) + (v 1).im * ((↑b).re⁻¹ * 4⁻¹ * (v 1).im)) = ((v 0).re * (v 0).re + (v 0).im * (v 0).im) / (4 * (↑a).re) + ((v 1).re * (v 1).re + (v 1).im * (v 1).im) / (4 * (↑b).re) -/ ring
  have q v : (qf R v).re = (qf (G c d) v).re + (qf (G a b) (Lᴴ *ᵥ v)).re := by simp [R, qf_conj]
  have r : Acc R := fun v n => by
    --> v : Fin 2 → ℂ;  n : v ≠ 0  ⊢ 0 < (qf R v).re
    rw [q, g, g]; simp [funext_iff, imp_iff_not_or] at n; /-> n : ¬v 0 = 0 ∨ ¬v 1 = 0  ⊢ 0 < ‖v 0‖ ^ 2 / (4 * (↑c).re) + ‖v 1‖ ^ 2 / (4 * (↑d).re) + (‖(Lᴴ *ᵥ v) 0‖ ^ 2 / (4 * (↑a).re) + ‖(Lᴴ *ᵥ v) 1‖ ^ 2 / (4 * (↑b).re)) -/ cases n <;> positivity
  have H : Rᴴ = R := by simp [R, G, mul_assoc, Pi.star_def]
  have h x y : (qf R⁻¹ (y + L *ᵥ x)).re ≤ (4*c.1.re*‖y 0‖^2 + 4*d.1.re*‖y 1‖^2) + (4*a.1.re*‖x 0‖^2 + 4*b.1.re*‖x 1‖^2) := by
    obtain ⟨v, e⟩ : ∃ v, R *ᵥ v = y + L *ᵥ x := ⟨R⁻¹ *ᵥ (y + L *ᵥ x), by simp [r.ne]⟩
    have : qf R v = star v ⬝ᵥ y + star (Lᴴ *ᵥ v) ⬝ᵥ x := by rw [qf, e]; /-> ⊢ star v ⬝ᵥ (y + L *ᵥ x) = star v ⬝ᵥ y + star (Lᴴ *ᵥ v) ⬝ᵥ x -/ simp [star_mulVec, dotProduct_mulVec]
    have z {t : ℝ} (p : 0 < t) (v x : ℂ) : 2 * (conj v * x).re ≤ ‖v‖^2/(4*t) + 4*t*‖x‖^2 := by grw [Complex.re_le_norm]; simp; field_simp; /-> ⊢ 2 * ‖v‖ * ‖x‖ * 4 * t ≤ ‖v‖ ^ 2 + ‖x‖ ^ 2 * 4 ^ 2 * t ^ 2 -/ linarith [sq_nonneg (‖v‖-4*t*‖x‖)]
    specialize q v; generalize Lᴴ *ᵥ v = w at *
    --> w : Fin 2 → ℂ;  q : (qf R v).re = (qf (G c d) v).re + (qf (G a b) w).re
    --> this : qf R v = star v ⬝ᵥ y + star w ⬝ᵥ x
    apply congrArg Complex.re at this; simp [← e, qf_conj, r.ne, g, dotProduct] at this q z ⊢
    --> this : (qf R v).re = (v 0).re * (y 0).re + (v 0).im * (y 0).im + ((v 1).re * (y 1).re + (v 1).im * (y 1).im) + ((w 0).re * (x 0).re + (w 0).im * (x 0).im + ((w 1).re * (x 1).re + (w 1).im * (x 1).im))
    --> q : (qf R v).re = ‖v 0‖ ^ 2 / (4 * (↑c).re) + ‖v 1‖ ^ 2 / (4 * (↑d).re) + (‖w 0‖ ^ 2 / (4 * (↑a).re) + ‖w 1‖ ^ 2 / (4 * (↑b).re))
    --> z : ∀ {t : ℝ}, 0 < t → ∀ (v x : ℂ), 2 * (v.re * x.re + v.im * x.im) ≤ ‖v‖ ^ 2 / (4 * t) + 4 * t * ‖x‖ ^ 2
    --> ⊢ (qf R v).re ≤ …
    linarith [z pa (w 0) (x 0), z pb (w 1) (x 1), z pc (v 0) (y 0), z pd (v 1) (y 1)]
  refine ⟨R⁻¹, by simpa using (frame (P := 1) (Q := R) (by simpa [H])).2.2, by rw [conjTranspose_nonsing_inv, H], ?_, fun s => ⟨?_, ?_⟩⟩
  --> ⊢ √‖R⁻¹.det⁻¹‖ = en a b c d
  · rw [en, ← Complex.norm_of_nonneg (r := _ / _)]
    --> ⊢ √‖R⁻¹.det⁻¹‖ = √‖↑(dR (↑a).re (↑b).re (↑c).re (↑d).re (↑a).im (↑b).im / (16 * (↑a).re * (↑b).re * (↑c).re * (↑d).re))‖
    · congr 2; simp; simp [det_fin_two, R, mul_apply]; simp [G, L, mat, pot, dR]
      rcases a with ⟨⟨t, x⟩, _⟩; rcases b with ⟨⟨u, y⟩, _⟩; dsimp only at *
      --> t x : ℝ;  property✝¹ : 0 ≤ { re := t, im := x }.re;  pa : 0 < t;  u y : ℝ
      --> property✝ : 0 ≤ { re := u, im := y }.re;  pb : 0 < u
      --> q : ∀ (v : Fin 2 → ℂ), (qf R v).re = (qf (G c d) v).re + (qf (G ⟨{ re := t, im := x }, property✝¹⟩ ⟨{ re := u, im := y }, property✝⟩) (Lᴴ *ᵥ v)).re
      --> h : ∀ (x y : Fin 2 → ℂ), (qf R⁻¹ (y + L *ᵥ x)).re ≤ … + (4 * t * ‖x 0‖ ^ 2 + 4 * u * ‖x 1‖ ^ 2)
      --> ⊢ (long)
      have z {t : ℝ} (p : 0 < t) := Complex.ofReal_ne_zero.2 p.ne'
      --> z : ∀ {t : ℝ}, 0 < t → ↑t ≠ 0  ⊢ (long)
      have := z pa; have := z pb; have := z pc; have := z pd
      --> this✝² : ↑t ≠ 0;  this✝¹ : ↑u ≠ 0;  this✝ : ↑(↑c).re ≠ 0;  this : ↑(↑d).re ≠ 0  ⊢ (long)
      simp [Complex.mk_eq_add_mul_I]; field_simp; ring_nf; simp; ring
    --> ⊢ 0 ≤ dR (↑a).re (↑b).re (↑c).re (↑d).re (↑a).im (↑b).im / (16 * (↑a).re * (↑b).re * (↑c).re * (↑d).re)
    rw [dR_eq]; /-> ⊢ 0 ≤ ((((1 + (↑a).re) * (1 + (↑b).re) - (↑a).im * (↑b).im + 1) ^ 2 + ((1 + (↑a).re) * (↑b).im + (1 + (↑b).re) * (↑a).im) ^ 2) * (↑c).re * (↑d).re + (((1 + (↑a).re) ^ 2 + (↑a).im ^ 2) * (↑b).re + (↑a).re) * (↑c).re + (((1 + (↑b).re) ^ 2 + (↑b).im ^ 2) * (↑a).re + (↑b).re) * (↑d).re + (↑a).re * (↑b).re) / … -/ positivity
  --> s : Fin 2 ⊕ Fin 2 → ℂ  ⊢ (qf R⁻¹ (-s ∘ inl + s ∘ inr)).re ≤ fl (tm c d *ᵥ tm a b *ᵥ s) - fl s
  · convert h (-(s ∘ inl)) ((tm a b *ᵥ s) ∘ inl) using 1
    --> ⊢ (qf R⁻¹ (-s ∘ inl + s ∘ inr)).re = (qf R⁻¹ ((tm a b *ᵥ s) ∘ inl + L *ᵥ -s ∘ inl)).re
    · congr 2; simp [L, tm, fromBlocks_mulVec, add_mulVec, mulVec_neg]; /-> ⊢ -s ∘ inl + s ∘ inr = mat (pot ↑a ↑b) *ᵥ s ∘ inl + s ∘ inr + (-(mat (pot ↑a ↑b) *ᵥ s ∘ inl) + -s ∘ inl) -/ abel
    --> ⊢ fl (tm c d *ᵥ tm a b *ᵥ s) - fl s = 4 * (↑c).re * ‖((tm a b *ᵥ s) ∘ inl) 0‖ ^ 2 + 4 * (↑d).re * ‖((tm a b *ᵥ s) ∘ inl) 1‖ ^ 2 + (4 * (↑a).re * ‖(-s ∘ inl) 0‖ ^ 2 + 4 * (↑b).re * ‖(-s ∘ inl) 1‖ ^ 2)
    simp only [fl_tm]; simp; /-> ⊢ fl s + 4 * (↑a).re * ‖s (inl 0)‖ ^ 2 + 4 * (↑b).re * ‖s (inl 1)‖ ^ 2 + 4 * (↑c).re * ‖(tm a b *ᵥ s) (inl 0)‖ ^ 2 + 4 * (↑d).re * ‖(tm a b *ᵥ s) (inl 1)‖ ^ 2 - fl s = 4 * (↑c).re * ‖(tm a b *ᵥ s) (inl 0)‖ ^ 2 + 4 * (↑d).re * ‖(tm a b *ᵥ s) (inl 1)‖ ^ 2 + (4 * (↑a).re * ‖s (inl 0)‖ ^ 2 + 4 * (↑b).re * ‖s (inl 1)‖ ^ 2) -/ ring
  --> s : Fin 2 ⊕ Fin 2 → ℂ  ⊢ (qf R⁻¹ …).re ≤ fl (tm a b *ᵥ tm c d *ᵥ s) - fl s
  convert h ((tm c d *ᵥ s) ∘ inl) (s ∘ inl) using 1
  --> ⊢ … = (qf R⁻¹ (s ∘ inl + L *ᵥ (tm c d *ᵥ s) ∘ inl)).re
  · congr 2; simp [L, tm, fromBlocks_mulVec, add_mulVec, -mulVec_mulVec]; /-> ⊢ mat (pot ↑a ↑b) *ᵥ (mat (pot ↑c ↑d) *ᵥ s ∘ inl + s ∘ inr) + s ∘ inl + (mat (pot ↑c ↑d) *ᵥ s ∘ inl + s ∘ inr) = s ∘ inl + (mat (pot ↑c ↑d) *ᵥ s ∘ inl + s ∘ inr + mat (pot ↑a ↑b) *ᵥ (mat (pot ↑c ↑d) *ᵥ s ∘ inl + s ∘ inr)) -/ abel
  --> ⊢ fl (tm a b *ᵥ tm c d *ᵥ s) - fl s = 4 * (↑c).re * ‖(s ∘ inl) 0‖ ^ 2 + 4 * (↑d).re * ‖(s ∘ inl) 1‖ ^ 2 + (4 * (↑a).re * ‖((tm c d *ᵥ s) ∘ inl) 0‖ ^ 2 + 4 * (↑b).re * ‖((tm c d *ᵥ s) ∘ inl) 1‖ ^ 2)
  simp only [fl_tm]; simp; /-> ⊢ fl s + 4 * (↑c).re * ‖s (inl 0)‖ ^ 2 + 4 * (↑d).re * ‖s (inl 1)‖ ^ 2 + 4 * (↑a).re * ‖(tm c d *ᵥ s) (inl 0)‖ ^ 2 + 4 * (↑b).re * ‖(tm c d *ᵥ s) (inl 1)‖ ^ 2 - fl s = 4 * (↑c).re * ‖s (inl 0)‖ ^ 2 + 4 * (↑d).re * ‖s (inl 1)‖ ^ 2 + (4 * (↑a).re * ‖(tm c d *ᵥ s) (inl 0)‖ ^ 2 + 4 * (↑b).re * ‖(tm c d *ᵥ s) (inl 1)‖ ^ 2) -/ ring
lemma long {a' b' c' d' m} (s0 : σ 1 = 0) (t0 : τ 1 = 0) (p : Pos a b c d) (q : Pos a' b' c' d') (x : Chain (tm c d * tm a b) (st c d ∘ st a b) l) (y : Chain (tm a' b' * tm c' d') (st a' b' ∘ st c' d') m) (z : Chain M f k) :
    ‖σ fun x => τ (l2 (st a' b' (st c' d' (f (st c d (st a b x))))))‖ ≤ (m * en a' b' c' d') * ((3*k+k^2) * (l * en a b c d * (√(nm σ) * √(nm τ)))) := by
  obtain ⟨A, a1, a2, a3, a4⟩ := ends p; obtain ⟨B, b1, b2, b3, b4⟩ := ends q
  --> A : Matrix (Fin 2) (Fin 2) ℂ;  a1 : Acc A;  a2 : Aᴴ = A;  a3 : √‖A.det⁻¹‖ = en a b c d
  --> a4 : ∀ (s : Fin 2 ⊕ Fin 2 → ℂ), (qf A (-s ∘ inl + s ∘ inr)).re ≤ fl (tm c d *ᵥ tm a b *ᵥ s) - fl s ∧ (qf A ((tm a b *ᵥ tm c d *ᵥ s) ∘ inl + (tm a b *ᵥ tm c d *ᵥ s) ∘ inr)).re ≤ fl (tm a b *ᵥ tm c d *ᵥ s) - fl s
  --> B : Matrix (Fin 2) (Fin 2) ℂ;  b1 : Acc B;  b2 : Bᴴ = B;  b3 : √‖B.det⁻¹‖ = en a' b' c' d'
  --> b4 : ∀ (s : Fin 2 ⊕ Fin 2 → ℂ), (qf B (-s ∘ inl + s ∘ inr)).re ≤ fl (tm c' d' *ᵥ tm a' b' *ᵥ s) - fl s ∧ (qf B ((tm a' b' *ᵥ tm c' d' *ᵥ s) ∘ inl + (tm a' b' *ᵥ tm c' d' *ᵥ s) ∘ inr)).re ≤ fl (tm a' b' *ᵥ tm c' d' *ᵥ s) - fl s
  refine ((y.mul (z.mul x)).scat s0 t0 a1 b1 ⟨a2, b2⟩ fun s => ?_).trans (by
    --> ⊢ (3 * (m * (k * l)) + (m * (k * l)) ^ 2) * √‖A.det⁻¹‖ * √‖B.det⁻¹‖ * (√(nm σ) * √(nm τ)) ≤ …
    obtain ⟨-, _, x, -⟩ := x; obtain ⟨-, _, y, -⟩ := y
    --> left✝¹ : 0 ≤ l;  x : l ≤ 1;  left✝ : 0 ≤ m;  y : m ≤ 1
    grw [← a3, ← b3, show (m*(k*l))^2 ≤ m*(k*l)*(1*(k*1)) by have := z.2.1; rw [sq]; gcongr]; /-> ⊢ (3 * (m * (k * l)) + m * (k * l) * (1 * (k * 1))) * √‖A.det⁻¹‖ * √‖B.det⁻¹‖ * (√(nm σ) * √(nm τ)) ≤ m * √‖B.det⁻¹‖ * ((3 * k + k ^ 2) * (l * √‖A.det⁻¹‖ * (√(nm σ) * √(nm τ)))) -/ linarith)
  --> s : Fin 2 ⊕ Fin 2 → ℂ
  --> ⊢ (qf A (-s ∘ inl + s ∘ inr)).re + (qf B (((tm a' b' * tm c' d' * (M * (tm c d * tm a b))) *ᵥ s) ∘ inl + ((tm a' b' * tm c' d' * (M * (tm c d * tm a b))) *ᵥ s) ∘ inr)).re ≤ fl ((tm a' b' * tm c' d' * (M * (tm c d * tm a b))) *ᵥ s) - fl s
  simp only [← mulVec_mulVec]; grw [(a4 _).1, (b4 _).2, ← (z.2.2.2.1 _).1]; /-> ⊢ fl (tm c d *ᵥ tm a b *ᵥ s) - fl s + (fl (tm a' b' *ᵥ tm c' d' *ᵥ M *ᵥ tm c d *ᵥ tm a b *ᵥ s) - fl (tm c d *ᵥ tm a b *ᵥ s)) ≤ fl (tm a' b' *ᵥ tm c' d' *ᵥ M *ᵥ tm c d *ᵥ tm a b *ᵥ s) - fl s -/ linarith

end LG
end
end

section -- L.Tab

namespace LG
def fq (a b d : ℕ) : ℚ := (a-b)/d
def cfs : List (List ℚ) := [[fq 14400941 0 19200000, fq 0 0 1, fq 74451418209 0 256000000000, fq 0 0 1, fq 0 543399926864859 102400000000000… (a table of numbers)
def mden : ℚ := 428841246817692018433835…(133 characters)
def mtab (j q : ℕ) := 0x6c23a6be538012f85eadcb…(118 characters)… (a table of numbers)
def ctab (j : ℕ) := 0x34b24920824918a14a2081…(120 characters)… (a table of numbers)
def kq (t i : ℕ) := 0x2113bbf4c0 / 3^(4*t+i) % 3
def dq (t i : ℕ) := 0x4abaf33bcd5ac345cd7458 / 5^(4*t+i) % 5

end LG
end

section -- L.Sum

open MeasureTheory Matrix ComplexConjugate
open Complex (I)
noncomputable section
namespace LG
open Ms
variable {σ τ ρ : Ms X} {g : X → ℂ} {ν : Ms Hp} {n : ℕ}
def iI : Ms ℝ := leb.map (2*·-1)
lemma iI_ap (g) : iI g = (∫ x in -1..1, g x) / 2 := by rw [iI, map_ap, leb_eq fun x => g (2*x-1)]; norm_num; /-> ⊢ 1 / 2 * ∫ (x : ℝ) in -1..1, g x = (∫ (x : ℝ) in -1..1, g x) / 2 -/ ring
def ta (x : ℝ) := 529/800 * (1-x^2)^2
def al (x : ℝ) := 1/2+3*x-x^3
def ze (x : ℝ) : Hp := ⟨ta x + al x * I, by simp; unfold ta; /-> ⊢ 0 ≤ 529 / 800 * (1 - x ^ 2) ^ 2 -/ positivity⟩
def im (x : ℝ) : Hp := ⟨x * I, sp⟩
def og (x : ℝ) := letI e := (9/4+(529/400*x)^2)*9/25; 5/48 * (5+e*((e-5/2)^2+35/4))
def psi (x : ℝ) := 23/20 * (1-x^2) * (1 - ta x/2 + ta x^2/8 + ta x^3/36)
@[fun_prop] lemma ta_cont : Continuous ta := by unfold ta; /-> ⊢ Continuous fun x => 529 / 800 * (1 - x ^ 2) ^ 2 -/ fun_prop
@[fun_prop] lemma im_cont : Continuous im := by unfold im; /-> ⊢ Continuous fun x => ⟨↑x * I, ⋯⟩ -/ fun_prop
def nu : Ms Hp := iI.map fun x => im (2*x+1/2)
def nc : Ms Hp := (iI.mul fun x => (1-x^2 : ℝ) * (3/2+529/400*x*I)).map ze (by unfold ze al; /-> ⊢ Continuous fun x => ⟨↑(ta x) + ↑(1 / 2 + 3 * x - x ^ 3) * I, ⋯⟩ -/ fun_prop)
lemma nu_ap (g) : nu g = ∫ x, g (im x) ∂U := by rw [nu, map_ap, iI_ap, intervalIntegral.integral_comp_mul_add (fun x => g (im x)) nn, intU]; norm_num; /-> ⊢ (1 / 2 * ∫ (x : ℝ) in -(3 / 2)..5 / 2, g (im x)) / 2 = 1 / 4 * ∫ (x : ℝ) in -(3 / 2)..5 / 2, g (im x) -/ ring
@[simp] lemma nu_const (c) : nu (fun _ => c) = c := by simp [nu_ap]
lemma contour {f g : ℂ → ℂ} (c : Continuous fun a : Hp => f a) (h : ∀ a : Hp, HasDerivWithinAt g (f a) {a | 0 ≤ a.re} a) : nu (f ·) = (g (5/2*I) - g (-3/2*I)) / (4*I) ∧ nu (f ·) = nc (f ·) := by
  have k (z : ℝ → Hp) (w : ℝ → ℂ) (_ : Continuous w) (d : ∀ x, HasDerivAt (z · |>.1) (2*I*w x) x) : iI (fun x => w x * f (z x)) = (g (z 1) - g (z (-1))) / (4*I) := by
    have := c.comp' (continuous_induced_rng.2 (continuous_iff_continuousAt.2 fun x => (d x).continuousAt))
    --> this : Continuous fun x => f ↑(z x)
    rw [iI_ap, ← ftc (g := fun x => g (z x)) nn (fun x _ => (h (z x)).scomp x (d x).hasDerivWithinAt fun x _ => (z x).2) (Continuous.continuousOn (.mul fp this))]
    --> ⊢ (∫ (x : ℝ) in -1..1, w x * f ↑(z x)) / 2 = (∫ (x : ℝ) in -1..1, (2 * I * w x) • f ↑(z x)) / (4 * I)
    simp only [smul_eq_mul, mul_assoc, intervalIntegral.integral_const_mul]; /-> ⊢ (∫ (x : ℝ) in -1..1, w x * f ↑(z x)) / 2 = 2 * (I * ∫ (x : ℝ) in -1..1, w x * f ↑(z x)) / (4 * I) -/ field
  have i (x : ℝ) := hasDerivAt_id x
  --> i : ∀ (x : ℝ), HasDerivAt id 1 x
  have a := k (fun x => im (2*x+1/2)) 1 fp fun x => ((((i x).const_mul 2).add_const _).ofReal_comp.mul_const I).congr_deriv sp
  --> a : (ap iI fun x => 1 x * f ↑(im (2 * x + 1 / 2))) = (g ↑(im (2 * 1 + 1 / 2)) - g ↑(im (2 * -1 + 1 / 2))) / (4 * I)
  simp only [Pi.one_apply, one_mul] at a
  --> a : (ap iI fun x => f ↑(im (2 * x + 1 / 2))) = (g ↑(im (2 * 1 + 1 / 2)) - g ↑(im (2 * -1 + 1 / 2))) / (4 * I)
  rw [nu, nc, map_ap, map_ap, mul_ap, a, k ze _ fp fun x => ((((((i x).pow 2).const_sub 1).pow 2).const_mul _).ofReal_comp.add (((((i x).const_mul 3).const_add _).sub ((i x).pow 3)).ofReal_comp.mul_const I)).congr_deriv (by simp; ring_nf; simp; /-> x : ℝ  ⊢ ↑x * (-529 / 200) - ↑x ^ 2 * I * 3 + ↑x ^ 3 * (529 / 200) = -(↑x * (529 / 200)) - ↑x ^ 2 * I * 3 + -(↑x ^ 3 * (-529 / 200)) -/ ring)]
  --> ⊢ (g ↑(im (2 * 1 + 1 / 2)) - g ↑(im (2 * -1 + 1 / 2))) / (4 * I) = … ∧ (g ↑(im (2 * 1 + 1 / 2)) - g ↑(im (2 * -1 + 1 / 2))) / (4 * I) = (g ↑(ze 1) - g ↑(ze (-1))) / (4 * I)
  norm_num [im, ze, ta, al]
def PP (ν : Ms Hp) (g : X → ℂ) (x) := ν fun b => ν fun a => g (st a b x)
def TM (σ : Ms X) := (σ.prod (nu.prod nu)).map fun p => st p.2.2 p.2.1 p.1
@[simp] lemma TM_ap : TM σ g = σ (PP nu g) := by simp [TM]; /-> ⊢ (ap σ fun x => ap nu fun x_1 => ap nu fun y => g (st y x_1 x)) = ap σ (PP nu g) -/ rfl
@[simp] lemma PP_one : PP nu 1 = 1 := by ext; /-> x✝ : X  ⊢ PP nu 1 x✝ = 1 x✝ -/ simp [PP]
@[fun_prop] lemma PP_cont (_ : Continuous g) : Continuous (PP ν g) := by unfold PP; /-> ⊢ Continuous fun x => ap ν fun b => ap ν fun a => g (st a b x) -/ fun_prop
def Pn (ν : Ms Hp) (g : X → ℂ) : ℕ → X → ℂ | 0 => g | n+1 => PP ν (Pn ν g n)
@[fun_prop] lemma Pn_cont (c : Continuous g) : Continuous (Pn ν g n) := n.rec c fun _ => PP_cont
lemma PP_swap (_ : Continuous g) : σ (PP ν g) = ν fun b => ν fun a => σ fun x => g (st a b x) := by unfold PP; /-> ⊢ (ap σ fun x => ap ν fun b => ap ν fun a => g (st a b x)) = … -/ sf [σ.swap ν]
lemma Pn_eq : σ (Pn nu g n) = TM^[n] σ g := by induction n generalizing σ; rfl; /-> a✝ : ∀ {σ : Ms X}, ap σ (Pn nu g n✝) = ap (TM^[n✝] σ) g  ⊢ ap σ (Pn nu g (n✝ + 1)) = ap (TM^[n✝ + 1] σ) g -/ simp [Pn, ← ‹∀ _, _›]
lemma Pn_succ : Pn ν g (n+1) = Pn ν (PP ν g) n := n.rec rfl fun _ => congrArg (PP ν)
lemma Pn_swap {Y} [TopologicalSpace Y] (τ : Ms Y) {K : Y → X → ℂ} (c : Continuous fun p : _ × _ => K p.1 p.2) : (Continuous fun p : _ × _ => Pn ν (K p.1) n p.2) ∧ Pn ν (fun x => τ (K · x)) n = fun x => τ fun y => Pn ν (K y) n x := by
  induction' n with n ih; /-> ⊢ (Continuous fun p => Pn ν (K p.1) 0 p.2) ∧ Pn ν (fun x => ap τ fun x_1 => K x_1 x) 0 = fun x => ap τ fun y => Pn ν (K y) 0 x -/ exact ⟨c, rfl⟩
  --> ih : (Continuous fun p => Pn ν (K p.1) n p.2) ∧ Pn ν (fun x => ap τ fun x_1 => K x_1 x) n = fun x => ap τ fun y => Pn ν (K y) n x
  --> ⊢ (Continuous fun p => Pn ν (K p.1) (n + 1) p.2) ∧ Pn ν (fun x => ap τ fun x_1 => K x_1 x) (n + 1) = fun x => ap τ fun y => Pn ν (K y) (n + 1) x
  obtain ⟨F, e⟩ : ∃ F : Y → _, ∀ y, Pn ν (K y) n = F y := ⟨_, fun _ => rfl⟩
  --> F : Y → X → ℂ;  e : ∀ (y : Y), Pn ν (K y) n = F y
  simp only [e, Pn] at ih ⊢; have := ih.1; rw [ih.2]; unfold PP
  --> ih : (Continuous fun p => F p.1 p.2) ∧ Pn ν (fun x => ap τ fun x_1 => K x_1 x) n = fun x => ap τ fun y => F y x
  --> this : Continuous fun p => F p.1 p.2
  --> ⊢ (Continuous fun p => ap ν fun b => ap ν fun a => F p.1 (st a b p.2)) ∧ (fun x => ap ν fun b => ap ν fun a => (fun x => ap τ fun y => F y x) (st a b x)) = fun x => ap τ fun y => ap ν fun b => ap ν fun a => F y (st a b x)
  exact ⟨fp, by sf [ν.swap τ]⟩
lemma An.cont {g} (h : An g) : Continuous fun x : X => g x := continuous_iff_continuousAt.2 fun x => (h x x.2).continuousAt.comp fp
lemma deform {g} (h : An g) : Pn nu (g ·) n = Pn nc (g ·) n := by
  induction' n with n ih generalizing g; /-> ⊢ Pn nu (fun x => g ↑x) 0 = Pn nc (fun x => g ↑x) 0 -/ rfl
  --> ih : ∀ {g : V → ℂ}, An g → Pn nu (fun x => g ↑x) n = Pn nc (fun x => g ↑x) n
  --> ⊢ Pn nu (fun x => g ↑x) (n + 1) = Pn nc (fun x => g ↑x) (n + 1)
  have s ν n {g} (_ : Continuous g) : Pn ν (PP nu g) n = fun x => nu.prod nu fun p => Pn ν (fun x => g (st p.2 p.1 x)) n x := by
    rw [← (Pn_swap _ fp).2]; simp; /-> ⊢ Pn ν (PP nu g) n = Pn ν (fun x => ap nu fun x_1 => ap nu fun y => g (st y x_1 x)) n -/ rfl
  rw [Pn_succ, Pn_succ]; trans Pn nc (PP nu (g ·)) n
  --> ⊢ Pn nu (PP nu fun x => g ↑x) n = Pn nc (PP nu fun x => g ↑x) n
  · rw [s _ _ h.cont, s _ _ h.cont]; congr! 3 with x p
    --> x : X;  p : Hp × Hp
    --> ⊢ Pn nu (fun x => g ↑(st p.2 p.1 x)) n x = Pn nc (fun x => g ↑(st p.2 p.1 x)) n x
    exact congrFun (@ih (fun x => g (iv x + pot p.2 p.1)) fun x d => (h _ (d.inv.sh p.2.2 p.1.2)).comp (f := (iv · + _)) ((iv_an d).add fp)) x
  --> ⊢ Pn nc (PP nu fun x => g ↑x) n = Pn nc (PP nc fun x => g ↑x) n
  have k {f : ℂ → ℂ} (d : ∀ a : Hp, DifferentiableAt ℂ f a) : nu (f ·) = nc (f ·) :=
    have d : DifferentiableOn ℂ f {a | 0 ≤ a.re} := fun a m => (d ⟨a, m⟩).differentiableWithinAt
    have ⟨g, h⟩ := (convex_halfSpace_re_ge 0).exists_forall_hasDerivWithinAt d
    (contour d.continuousOn.restrict fun a => h a a.2).2
  congr 1; ext x
  --> x : X  ⊢ PP nu (fun x => g ↑x) x = PP nc (fun x => g ↑x) x
  have d (a b : Hp) := (h _ (x.2.inv.sh a.2 b.2)).differentiableAt
  --> d : ∀ (a b : Hp), DifferentiableAt ℂ g (iv ↑x + pot ↑a ↑b)
  have p : Differentiable ℂ fun p : _ × _ => pot p.1 p.2 := differentiable_pi.2 fun i => by fin_cases i <;> simp [pot]
  --> p : Differentiable ℂ fun p => pot p.1 p.2
  have a b : nu (fun a => g (st a b x)) = nc fun a => g (st a b x) := k (f := fun a => g (iv x + pot a b)) fun a => (d a b).fun_comp' (f := (_ + pot · b)) _ fp
  have b a : nu (fun b => g (st a b x)) = nc fun b => g (st a b x) := k (f := fun b => g (iv x + pot a b)) fun b => (d a b).fun_comp' (f := (_ + pot a ·)) _ fp
  have s (ν : Ms Hp) := ν.swap nc (K := fun b a => g (st a b x)) (h.cont.comp' fp)
  --> s : ∀ (ν : Ms Hp), (ap ν fun x_1 => ap nc fun a => g ↑(st a x_1 x)) = ap nc fun y => ap ν fun x_1 => g ↑(st y x_1 x)
  simp only [PP, a]; rw [s nu, s nc]; /-> ⊢ (ap nc fun y => ap nu fun x_1 => g ↑(st y x_1 x)) = ap nc fun y => ap nc fun x_1 => g ↑(st y x_1 x) -/ simp only [b]
def av (f : ℝ → ℝ) := ∫ x in -1..1, og x / 2 * f x
lemma int_add {f g : ℝ → ℝ} (a : Continuous f) (b : Continuous g) {u v} : ∫ x in u..v, f x + g x = (∫ x in u..v, f x) + ∫ x in u..v, g x := intervalIntegral.integral_add (a.intervalIntegrable ..) (b.intervalIntegrable ..)
lemma int_sub {f g : ℝ → ℝ} (a : Continuous f) (b : Continuous g) {u v} : ∫ x in u..v, f x - g x = (∫ x in u..v, f x) - ∫ x in u..v, g x := intervalIntegral.integral_sub (a.intervalIntegrable ..) (b.intervalIntegrable ..)
def Ig (f : ℝ → ℝ) := IntervalIntegrable (fun x => og x / 2 * f x) volume (-1) 1
lemma step {ι} [Fintype ι] {f : ι → ℝ → ℝ} {c : ι → ℝ} {g : Hp → ℂ} {m : ℝ} (p : 0 < m) (i : ∀ t, Ig (f t)) (h : ∀ x, 0 < 1-x^2 → ‖g (ze x)‖ * ((1-x^2) * m) ≤ ∑ t, c t * f t x) : ‖nc g‖ * m ≤ ∑ t, av (f t) * c t := by
  rw [nc, map_ap, mul_ap, iI_ap, norm_div]
  --> ⊢ ‖∫ (x : ℝ) in -1..1, ↑(1 - x ^ 2) * (3 / 2 + 529 / 400 * ↑x * I) * g (ze x)‖ / ‖2‖ * m ≤ ∑ t, av (f t) * c t
  grw [intervalIntegral.norm_integral_le_of_norm_le (g := fun x => 2/m * ∑ t, og x / 2 * f t x * c t) nn ((Measure.ae_ne _ 1).mono fun x n l => ?_) (.const_mul (by rw [← Finset.sum_fn]; exact .sum _ fun t _ => .mul_const (i t) _) _)]
  --> ⊢ (∫ (t : ℝ) in -1..1, 2 / m * ∑ t_1, og t / 2 * f t_1 t * c t_1) / ‖2‖ * m ≤ ∑ t, av (f t) * c t
  · rw [intervalIntegral.integral_const_mul, intervalIntegral.integral_finset_sum fun t _ => .mul_const (i t) _]
    --> ⊢ (2 / m * ∑ i, ∫ (x : ℝ) in -1..1, og x / 2 * f i x * c i) / ‖2‖ * m ≤ ∑ t, av (f t) * c t
    simp [← av.eq_1]; field_simp; /-> ⊢ ∑ x, av (f x) * c x ≤ ∑ x, av (f x) * c x -/ rfl
  --> x : ℝ;  n : x ≠ 1;  l : x ∈ Set.Ioc (-1) 1
  --> ⊢ ‖↑(1 - x ^ 2) * (3 / 2 + 529 / 400 * ↑x * I) * g (ze x)‖ ≤ 2 / m * ∑ t, og x / 2 * f t x * c t
  have l : 0 < 1-x^2 := by nlinarith [l.1, l.2.lt_of_ne n]
  have w : ‖3/2+529/400*x*I‖ ≤ og x := le_of_sq_le_sq (by rw [show ‖_‖^2 = 9/4+(529/400*x)^2 by simp [Complex.sq_norm, Complex.normSq_apply]; ring, og]; generalize 9/4+(_*x)^2 = q; linarith [(ps : 0 ≤ ((q*9/25-1)^2)^2*((q*9/25-3)^2+16))]) (by unfold og; /-> ⊢ 0 ≤ 5 / 48 * (5 + (9 / 4 + (529 / 400 * x) ^ 2) * 9 / 25 * (((9 / 4 + (529 / 400 * x) ^ 2) * 9 / 25 - 5 / 2) ^ 2 + 35 / 4)) -/ positivity)
  have := (norm_nonneg _).trans w
  --> this : 0 ≤ og x
  rw [mul_assoc] at w; simp only [mul_assoc, ← Finset.mul_sum, mul_comm (f ..), norm_mul, Complex.norm_of_nonneg l.le]; grw [← h x l, w]; field_simp; /-> w : ‖3 / 2 + 529 / 400 * (↑x * I)‖ ≤ og x  ⊢ og x * ‖g (ze x)‖ ≤ og x * ‖g (ze x)‖ -/ rfl
lemma step4 {ι} [Fintype ι] {f : ι → Fin 4 → ℝ → ℝ} {C} (c : ∀ i t, Ig (f t i)) (_ : Continuous g)
    (h : ∀ x y z w, 0 < 1-x^2 ∧ 0 < 1-y^2 ∧ 0 < 1-z^2 ∧ 0 < 1-w^2 → ‖σ fun p => g (st (ze z) (ze w) (st (ze x) (ze y) p))‖ * ((1-x^2)*(1-y^2)*(1-z^2)*(1-w^2)) ≤ (∑ t, f t 0 x * f t 1 y * f t 2 z * f t 3 w) * C) :
    ‖σ (PP nc (PP nc g))‖ ≤ (∑ t, av (f t 0) * av (f t 1) * av (f t 2) * av (f t 3)) * C := by
  rw [PP_swap fp, ← mul_one ‖_‖, Finset.sum_mul]
  --> ⊢ ‖ap nc fun b => ap nc fun a => ap σ fun x => PP nc g (st a b x)‖ * 1 ≤ ∑ i, av (f i 0) * av (f i 1) * av (f i 2) * av (f i 3) * C
  refine (step (c := fun t => av (f t 0) * av (f t 2) * av (f t 3) * C) nn (c 1) fun y b => ?_).trans_eq (by cr)
  --> y : ℝ;  b : 0 < 1 - y ^ 2
  --> ⊢ ‖ap nc fun a => ap σ fun x => PP nc g (st a (ze y) x)‖ * ((1 - y ^ 2) * 1) ≤ ∑ t, av (f t 0) * av (f t 2) * av (f t 3) * C * f t 1 y
  refine (step (c := fun t => f t 1 y * av (f t 2) * av (f t 3) * C) ps (c 0) fun x a => ?_).trans_eq (by cr)
  --> x : ℝ;  a : 0 < 1 - x ^ 2
  --> ⊢ ‖ap σ fun x_1 => PP nc g (st (ze x) (ze y) x_1)‖ * ((1 - x ^ 2) * ((1 - y ^ 2) * 1)) ≤ ∑ t, f t 1 y * av (f t 2) * av (f t 3) * C * f t 0 x
  sf [PP, σ.swap nc]
  --> ⊢ ‖ap nc fun y_1 => ap nc fun y_2 => ap σ fun x_1 => g (st y_2 y_1 (st (ze x) (ze y) x_1))‖ * ((1 - x ^ 2) * ((1 - y ^ 2) * 1)) ≤ …
  refine (step (c := fun t => f t 1 y * f t 0 x * av (f t 2) * C) ps (c 3) fun w e => ?_).trans_eq (by cr)
  --> w : ℝ;  e : 0 < 1 - w ^ 2
  --> ⊢ ‖ap nc fun y_1 => ap σ fun x_1 => g (st y_1 (ze w) (st (ze x) (ze y) x_1))‖ * ((1 - w ^ 2) * ((1 - x ^ 2) * ((1 - y ^ 2) * 1))) ≤ ∑ t, f t 1 y * f t 0 x * av (f t 2) * C * f t 3 w
  refine (step (c := fun t => f t 1 y * f t 0 x * f t 3 w * C) ps (c 2) fun z d => ?_).trans_eq (by cr)
  --> z : ℝ;  d : 0 < 1 - z ^ 2
  --> ⊢ ‖ap σ fun x_1 => g (st (ze z) (ze w) (st (ze x) (ze y) x_1))‖ * ((1 - z ^ 2) * …) ≤ ∑ t, f t 1 y * f t 0 x * f t 3 w * C * f t 2 z
  convert h x y z w ⟨a, b, d, e⟩ using 1; ring; rw [Finset.sum_mul]; /-> ⊢ ∑ t, f t 1 y * f t 0 x * f t 3 w * C * f t 2 z = ∑ i, f i 0 x * f i 1 y * f i 2 z * f i 3 w * C -/ cr
def Sp (F : ℝ → ℝ → ℝ → ℝ → ℝ) (c : ℝ) := ∃ (ι : Type) (_ : Fintype ι) (f : ι → Fin 4 → ℝ → ℝ), (∀ i t, Ig (f t i)) ∧ ∑ t, av (f t 0) * av (f t 1) * av (f t 2) * av (f t 3) ≤ c ∧
  ∀ x y z w, 0 < 1-x^2 ∧ 0 < 1-y^2 ∧ 0 < 1-z^2 ∧ 0 < 1-w^2 → F x y z w ≤ ∑ t, f t 0 x * f t 1 y * f t 2 z * f t 3 w
lemma Sp.add {F G c d} : Sp F c → Sp G d → Sp (F+G) (c+d) := fun ⟨ι, _, f, a, b, c⟩ ⟨κ, _, g, p, q, r⟩ =>
  ⟨ι ⊕ κ, inferInstance, Sum.elim f g, by simp [a, p], by simpa using add_le_add b q, fun x y z w h => by simpa using add_le_add (c x y z w h) (r x y z w h)⟩
lemma av_mul {f} (c) (h : Ig f) : Ig (c * f ·) ∧ av (c * f ·) = c * av f := by simpa [Ig, av, mul_left_comm _ c] using IntervalIntegrable.const_mul h c
lemma Sp.of {ι : Type} [Fintype ι] {f : ι → Fin 4 → ℝ → ℝ} (a : ∀ i t, Ig (f t i)) (c) : Sp (fun x y z w => c * ∑ t, f t 0 x * f t 1 y * f t 2 z * f t 3 w) (c * ∑ t, av (f t 0) * av (f t 1) * av (f t 2) * av (f t 3)) :=
  ⟨ι, ‹_›, fun t i x => ![c,1,1,1] i * f t i x, by simp [av_mul _ (a ..), Finset.mul_sum, mul_assoc]⟩
lemma Sp.mono {F G : ℝ → _} {c d} (s : Sp F c) (l : c ≤ d) (h : ∀ x y z w, 0 < 1-x^2 ∧ 0 < 1-y^2 ∧ 0 < 1-z^2 ∧ 0 < 1-w^2 → (G : ℝ → ℝ → ℝ → ℝ → ℝ) x y z w ≤ F x y z w) : Sp G d :=
  have ⟨ι, i, f, a, b, c⟩ := s; ⟨ι, i, f, a, b.trans l, fun x y z w p => (h x y z w p).trans (c x y z w p)⟩
lemma Sp.smul {F c d} (p : 0 ≤ d) : Sp F c → Sp (d * F · · · ·) (d*c) := fun ⟨_, _, _, a, b, c⟩ => (of a d).mono (by gcongr) fun x y z w h => by grw [c x y z w h]
lemma Sp.sum {F : ℕ → _} {c : ℕ → ℝ} (n) (h : ∀ i < n, Sp (F i) (c i)) : Sp (Σ' i < n, F i) (Σ' i < n, c i) := by
  induction' n with n ih; /-> h : ∀ i < 0, Sp (F i) (c i)  ⊢ Sp (∑ i ∈ Finset.range 0, F i) (∑ i ∈ Finset.range 0, c i) -/ exact ⟨Empty, inferInstance, 0, sp⟩
  --> ih : (∀ i < n, Sp (F i) (c i)) → Sp (∑ i ∈ Finset.range n, F i) (∑ i ∈ Finset.range n, c i)
  --> h : ∀ i < n + 1, Sp (F i) (c i)
  --> ⊢ Sp (∑ i ∈ Finset.range (n + 1), F i) (∑ i ∈ Finset.range (n + 1), c i)
  simp only [Finset.sum_range_succ]; /-> ⊢ Sp (∑ i ∈ Finset.range n, F i + F n) (∑ i ∈ Finset.range n, c i + c n) -/ exact (ih fun i _ => h i om).add (h n om)
lemma Sp.use {F c} (s : Sp F c) (C) (p : 0 ≤ C) (_ : Continuous g) (h : ∀ x y z w, 0 < 1-x^2 ∧ 0 < 1-y^2 ∧ 0 < 1-z^2 ∧ 0 < 1-w^2 → ‖σ fun p => g (st (ze z) (ze w) (st (ze x) (ze y) p))‖ * ((1-x^2)*(1-y^2)*(1-z^2)*(1-w^2)) ≤ F x y z w * C) : ‖σ (PP nc (PP nc g))‖ ≤ c * C := by
  obtain ⟨_, _, f, a, b, c⟩ := s
  --> w✝¹ : Type;  w✝ : Fintype w✝¹;  f : w✝¹ → Fin 4 → ℝ → ℝ;  a : ∀ (i : Fin 4) (t : w✝¹), Ig (f t i)
  --> b : ∑ t, av (f t 0) * av (f t 1) * av (f t 2) * av (f t 3) ≤ c✝
  --> c : ∀ (x y z w : ℝ), 0 < 1 - x ^ 2 ∧ 0 < 1 - y ^ 2 ∧ 0 < 1 - z ^ 2 ∧ 0 < 1 - w ^ 2 → F x y z w ≤ ∑ t, f t 0 x * f t 1 y * f t 2 z * f t 3 w
  --> ⊢ ‖ap σ (PP nc (PP nc g))‖ ≤ c✝ * C
  grw [← b]; /-> ⊢ ‖ap σ (PP nc (PP nc g))‖ ≤ (∑ t, av (f t 0) * av (f t 1) * av (f t 2) * av (f t 3)) * C -/ exact step4 a ‹_› fun x y z w i => by grw [h x y z w i, c x y z w i]
lemma Sp.flip {F c} : Sp F c → Sp (fun x y z w => F z w x y) c := fun ⟨ι, i, f, a, b, c⟩ =>
  ⟨ι, i, fun t i => f t (i+2), fun _ => a _, b.trans_eq' (by simp only [Fin.reduceAdd]; cr), fun x y z w h => (c z w x y (by tauto)).trans_eq (by simp only [Fin.reduceAdd]; /-> ⊢ ∑ t, f t 0 z * f t 1 w * f t 2 x * f t 3 y = ∑ x_1, f x_1 2 x * f x_1 3 y * f x_1 0 z * f x_1 1 w -/ cr)⟩
def bfn (q : ℕ) (x : ℝ) := psi x^(q-3*min (q/3) 5) * [1, ta x, (1+ta x)^2+al x^2, 1+ta x, al x].getD (q/3) (1-x^2)
def evl (x : ℝ) : List ℚ → ℕ → ℝ | [], _ => 0 | a :: l, k => a * x^k + evl x l (k+1)
def evi (x : ℚ) : List ℚ → ℕ → ℚ | [], _ => 0 | a :: l, k => a * ((x^(k+1) - (-x)^(k+1)) / (k+1)) + evi x l (k+1)
def knot (j : ℕ) : ℚ := [0,4,6].getD j 10 / 10
def disc (j : ℕ) : ℝ → ℝ := (Set.Ioc (-knot j : ℝ) (knot j)).indicator 1
lemma av_cell {j q} (a : j < 3) (b : q < 20) : letI f x := (disc (j+1) x - disc j x) * bfn q x; Ig f ∧ av f = mtab j q / mden := by
  have c l k : Continuous (evl · l k) ∧ ∀ b : ℚ, ∫ x in -b..b, evl x l k = evi b l k := by
    induction' l with a l ih generalizing k; /-> ⊢ (Continuous fun x => evl x [] k) ∧ ∀ (b : ℚ), ∫ (x : ℝ) in -↑b..↑b, evl x [] k = ↑(evi b [] k) -/ simp [evl, evi, continuous_const]
    --> a : ℚ
    --> ih : ∀ (k : ℕ), (Continuous fun x => evl x l k) ∧ ∀ (b : ℚ), ∫ (x : ℝ) in -↑b..↑b, evl x l k = ↑(evi b l k)
    --> ⊢ (Continuous fun x => evl x (a :: l) k) ∧ ∀ (b : ℚ), ∫ (x : ℝ) in -↑b..↑b, evl x (a :: l) k = ↑(evi b (a :: l) k)
    have ⟨c, h⟩ := ih (k+1); unfold evl; use .add fp c; intro b; rw [int_add fp c, h]; /-> c : Continuous fun x => evl x l (k + 1);  h : ∀ (b : ℚ), ∫ (x : ℝ) in -↑b..↑b, evl x l (k + 1) = ↑(evi b l (k + 1));  b : ℚ  ⊢ (∫ (x : ℝ) in -↑b..↑b, ↑a * x ^ k) + ↑(evi b l (k + 1)) = ↑(evi b (a :: l) k) -/ simp [evi]
  have e x : og x / 2 * bfn q x = evl x (cfs.getD q []) 0 := by
    clear * - b; interval_cases q <;> simp only [cfs, List.getD_cons_succ, List.getD_cons_zero, evl] <;> norm_num [fq, bfn, og, psi, ta, al] <;> ring
  have d j (l : j < 4) : Ig (fun x => disc j x * bfn q x) ∧ av (fun x => disc j x * bfn q x) = evi (knot j) (cfs.getD q []) 0 := by
    have k := (by decide +kernel : ∀ j < 4, 0 ≤ knot j ∧ knot j ≤ 1) j l; rify at k
    --> k : 0 ≤ ↑(knot j) ∧ ↑(knot j) ≤ 1
    have i x : og x / 2 * (disc j x * bfn q x) = (Set.Ioc (-knot j : ℝ) (knot j)).indicator (evl · (cfs.getD q []) 0) x := by simp only [← e]; /-> ⊢ og x / 2 * (disc j x * bfn q x) = (Set.Ioc (-↑(knot j)) ↑(knot j)).indicator (fun x => og x / 2 * bfn q x) x -/ simp [disc, Set.indicator]
    simp only [Ig, av, i]; use intervalIntegrable_iff.2 ((c ..).1.integrableOn_uIoc.indicator sp)
    --> ⊢ ∫ (x : ℝ) in -1..1, (Set.Ioc (-↑(knot j)) ↑(knot j)).indicator (fun x => evl x (cfs.getD q []) 0) x = ↑(evi (knot j) (cfs.getD q []) 0)
    rw [← (c ..).2, intervalIntegral.integral_of_le nn, intervalIntegral.integral_of_le la, setIntegral_indicator sp, Set.inter_eq_right.2 (Set.Ioc_subset_Ioc la k.2)]
  have t := congr(($((by decide +kernel : ∀ j < 3, ∀ q < 20, evi (knot (j+1)) (cfs.getD q []) 0 - evi (knot j) (cfs.getD q []) 0 = mtab j q / mden) j a q b) : ℝ))
  --> t : ↑(evi (knot (j + 1)) (cfs.getD q []) 0 - evi (knot j) (cfs.getD q []) 0) = ↑(↑(mtab j q) / mden)
  have ⟨u, v⟩ := d (j+1) om; have ⟨w, z⟩ := d j om
  --> u : Ig fun x => disc (j + 1) x * bfn q x
  --> v : (av fun x => disc (j + 1) x * bfn q x) = ↑(evi (knot (j + 1)) (cfs.getD q []) 0)
  --> w : Ig fun x => disc j x * bfn q x
  --> z : (av fun x => disc j x * bfn q x) = ↑(evi (knot j) (cfs.getD q []) 0)
  push_cast [← v, ← z] at t; simp only [Ig, av, sub_mul, mul_sub]; /-> t : ((av fun x => disc (j + 1) x * bfn q x) - av fun x => disc j x * bfn q x) = ↑(mtab j q) / ↑mden  ⊢ IntervalIntegrable (fun x => og x / 2 * (disc (j + 1) x * bfn q x) - og x / 2 * (disc j x * bfn q x)) volume (-1) 1 ∧ ∫ (x : ℝ) in -1..1, og x / 2 * (disc (j + 1) x * bfn q x) - og x / 2 * (disc j x * bfn q x) = ↑(mtab j q) / ↑mden -/ exact ⟨.sub u w, (intervalIntegral.integral_sub u w).trans t⟩
lemma Sp.cells {F : ℝ → ℝ → ℝ → ℝ → ℝ} (B : ℚ) (n) (c : ℕ → ℕ → ℚ) (q : ℕ → ℕ → ℕ) (h : ∀ J x y z w, 0 < 1-x^2 ∧ 0 < 1-y^2 ∧ 0 < 1-z^2 ∧ 0 < 1-w^2 → F x y z w ≤ Σ' t < n, c J t * (bfn (q t 0) x * bfn (q t 1) y * bfn (q t 2) z * bfn (q t 3) w))
    (e : (∀ t < n, ∀ i < 4, q t i < 20) ∧ (Σ' i < 3, Σ' j < 3, Σ' k < 3, Σ' l < 3, Σ' t < n, c (54*i+18*j+6*k+2*l) t * (mtab i (q t 0) * mtab j (q t 1) * mtab k (q t 2) * mtab l (q t 3) : ℕ)) / mden^4 ≤ B := by decide +kernel) : Sp F B := by
  have s {i j k l t} (h : i < 3 ∧ j < 3 ∧ k < 3 ∧ l < 3 ∧ t < n) (d : Fin 4) := @av_cell (![i,j,k,l] d) _ (by fin_cases d <;> simp [h]) (e.1 t om d om)
  --> s : ∀ {i j k l t : ℕ}, i < 3 ∧ j < 3 ∧ k < 3 ∧ l < 3 ∧ t < n → ∀ (d : Fin 4), (Ig fun x => (disc (![i, j, k, l] d + 1) x - disc (![i, j, k, l] d) x) * bfn (q t ↑d) x) ∧ (av fun x => (disc (![i, j, k, l] d + 1) x - disc (![i, j, k, l] d) x) * bfn (q t ↑d) x) = ↑(mtab (![i, j, k, l] d) (q t ↑d)) / ↑mden
  refine (sum 3 fun i _ => sum 3 fun j _ => sum 3 fun k _ => sum 3 fun l _ => sum n fun t _ => of (fun d (_ : Unit) => (@s i j k l t om d).1) (c (54*i+18*j+6*k+2*l) t)).mono ((Rat.cast_le.2 e.2).trans_eq' ?_) fun x y z w p => ?_
  · push_cast [Finset.sum_div]; sc i _a; sc j _b; sc k _c; sc l _d; sc t _e; have u d := (@s i j k l t om d).2; erw [u 0, u 1, u 2, u 3]; simp; ring
  --> x y z w : ℝ;  p : 0 < 1 - x ^ 2 ∧ 0 < 1 - y ^ 2 ∧ 0 < 1 - z ^ 2 ∧ 0 < 1 - w ^ 2  ⊢ (long)
  have o {x} (p : 0 < 1-x^2) {a} {f : ℕ → ℝ} (h : ∀ j, a ≤ f j) : a ≤ Σ' j < 3, (disc (j+1) x - disc j x) * f j := by
    have : -1 < x ∧ x ≤ 1 := by constructor <;> nlinarith only [p]
    clear * - this h; simp [Finset.sum_range_succ, disc, knot, Set.indicator]; /-> ⊢ a ≤ ((if -(4 / 10) < x ∧ x ≤ 4 / 10 then 1 else 0) - if 0 < x ∧ x ≤ 0 then 1 else 0) * f 0 + ((if -(6 / 10) < x ∧ x ≤ 6 / 10 then 1 else 0) - if -(4 / 10) < x ∧ x ≤ 4 / 10 then 1 else 0) * f 1 + ((if -1 < x ∧ x ≤ 1 then 1 else 0) - if -(6 / 10) < x ∧ x ≤ 6 / 10 then 1 else 0) * f 2 -/ (split_ifs <;> grind)
  refine (o p.1 fun i => o p.2.1 fun j => o p.2.2.1 fun k => o p.2.2.2 fun l => h (54*i+18*j+6*k+2*l) x y z w p).trans_eq ?_
  simp only [Finset.sum_apply, Finset.mul_sum, Fintype.sum_unique]; congr! 5; rename_i i _ j _ k _ l _ t _; generalize e : ![i,j,k,l] = v; simp only [show v 0 = i ∧ v 1 = j ∧ v 2 = k ∧ v 3 = l by simp [← e]]; /-> i : ℕ;  a✝⁴ : i ∈ Finset.range 3;  j : ℕ;  a✝³ : j ∈ Finset.range 3;  k : ℕ;  a✝² : k ∈ Finset.range 3;  l : ℕ;  a✝¹ : l ∈ Finset.range 3;  t : ℕ;  a✝ : t ∈ Finset.range n;  v : Fin (Nat.succ 0).succ.succ.succ → ℕ;  e : ![i, j, k, l] = v  ⊢ (long) -/ ring <;> simp
def kc (J t : ℕ) : ℚ := letI c : ℚ := (5/6)^ctab J; [1+c/4, -1/2, -1/2, 1/4/c, 1/4/c].getD t (-1/2/c)
def dc (J t : ℕ) : ℚ := letI c : ℚ := 6*(5/6)^ctab (J+1); [c^2, 1, 1, 2, -2].getD t 1 / (2*c*(23/20)^4)
def kap (x y z w) := 1 - min (psi x*psi z) (psi y*psi w)
lemma pair {x y z w : ℝ} : 0 < 1-x^2 ∧ 0 < 1-y^2 ∧ 0 < 1-z^2 ∧ 0 < 1-w^2 → letI u := (1-x^2)*(1-y^2)*(1-z^2)*(1-w^2); letI k := kap x y z w; Chain (tm (ze z) (ze w) * tm (ze x) (ze y)) (st (ze z) (ze w) ∘ st (ze x) (ze y)) k ∧ Chain (tm (ze x) (ze y) * tm (ze z) (ze w)) (st (ze x) (ze y) ∘ st (ze z) (ze w)) k ∧
    Pos (ze x) (ze y) (ze z) (ze w) ∧ 0 < u := by
  intro ⟨a, b, c, d⟩
  --> a : 0 < 1 - x ^ 2;  b : 0 < 1 - y ^ 2;  c : 0 < 1 - z ^ 2;  d : 0 < 1 - w ^ 2
  have h {x : ℝ} (p : 0 < 1-x^2) : 0 < ta x ∧ 0 < psi x ∧ psi x^4 ≤ 4*ta x^2*(1-psi x^2) ∧ psi x ≤ 1 := by
    have t : 0 < ta x := by unfold ta; /-> ⊢ 0 < 529 / 800 * (1 - x ^ 2) ^ 2 -/ positivity
    have l : ta x ≤ 2/3 := by unfold ta; /-> ⊢ 529 / 800 * (1 - x ^ 2) ^ 2 ≤ 2 / 3 -/ nlinarith [sq_nonneg x]
    have q : 0 < psi x := mul_pos ps (by nlinarith [pow_pos t 3])
    have e : psi x^2 = 2*ta x*(1-ta x/2+ta x^2/8+ta x^3/36)^2 := by rw [psi, ta]; /-> ⊢ (23 / 20 * (1 - x ^ 2) * (1 - 529 / 800 * (1 - x ^ 2) ^ 2 / 2 + (529 / 800 * (1 - x ^ 2) ^ 2) ^ 2 / 8 + (529 / 800 * (1 - x ^ 2) ^ 2) ^ 3 / 36)) ^ 2 = 2 * (529 / 800 * (1 - x ^ 2) ^ 2) * (1 - 529 / 800 * (1 - x ^ 2) ^ 2 / 2 + (529 / 800 * (1 - x ^ 2) ^ 2) ^ 2 / 8 + (529 / 800 * (1 - x ^ 2) ^ 2) ^ 3 / 36) ^ 2 -/ ring
    have r : psi x^4 ≤ 4*ta x^2*(1-psi x^2) := by
      rw [pow_mul _ 2 2, e]; obtain ⟨s, _, e⟩ : ∃ s, 0 ≤ s ∧ ta x = 1/(3/2+s) := ⟨1/ta x-3/2, by grw [l]; norm_num, sp⟩
      --> ⊢ (2 * ta x * (1 - ta x / 2 + ta x ^ 2 / 8 + ta x ^ 3 / 36) ^ 2) ^ 2 ≤ 4 * ta x ^ 2 * (1 - 2 * ta x * (1 - ta x / 2 + ta x ^ 2 / 8 + ta x ^ 3 / 36) ^ 2)
      rw [e]; field_simp; rw [← sub_nonneg]; ring_nf; /-> ⊢ 0 ≤ 57002843439104 + s * 638401697021952 + s ^ 2 * 2531240529887232 + s ^ 3 * 5292605092921344 + s ^ 4 * 6718309206589440 + s ^ 5 * 5478722895347712 + s ^ 6 * 2901944045666304 + s ^ 7 * 969054143643648 + s ^ 8 * 185904975052800 + s ^ 9 * 15655155793920 -/ positivity
    exact ⟨t, q, r, by nlinarith only [pos_of_mul_pos_right (r.trans_lt' ps) ps]⟩
  have g {x z k} (a : 0 < 1-x^2) (c : 0 < 1-z^2) (_ : 0 ≤ k) (l : k ≤ psi x * psi z) : (1-(1-k))^2 ≤ 4*(1-k)*((ze x).1.re*(ze z).1.re) := by
    obtain ⟨_, _, a, e⟩ := h a; obtain ⟨_, _, c, f⟩ := h c
    --> left✝³ : 0 < ta x;  left✝² : 0 < psi x;  a : psi x ^ 4 ≤ 4 * ta x ^ 2 * (1 - psi x ^ 2)
    --> e : psi x ≤ 1;  left✝¹ : 0 < ta z;  left✝ : 0 < psi z;  c : psi z ^ 4 ≤ 4 * ta z ^ 2 * (1 - psi z ^ 2)
    --> f : psi z ≤ 1
    simp [ze]; grw [l]; refine le_of_sq_le_sq ?_ (by grw [e, f]; /-> ⊢ 0 ≤ 4 * (1 - 1 * 1) * (ta x * ta z) -/ simp)
    --> ⊢ ((psi x * psi z) ^ 2) ^ 2 ≤ (4 * (1 - psi x * psi z) * (ta x * ta z)) ^ 2
    linarith only [mul_le_mul a c ps (a.trans' ps), sq_nonneg (ta x*ta z*(psi x-psi z))]
  obtain ⟨_, _, -, e⟩ := h a; obtain ⟨_, _, -⟩ := h b; obtain ⟨_, _, -, f⟩ := h c; obtain ⟨_, _, -⟩ := h d
  --> left✝⁷ : 0 < ta x;  left✝⁶ : 0 < psi x;  e : psi x ≤ 1;  left✝⁵ : 0 < ta y;  left✝⁴ : 0 < psi y
  --> left✝³ : 0 < ta z;  left✝² : 0 < psi z;  f : psi z ≤ 1;  left✝¹ : 0 < ta w;  left✝ : 0 < psi w
  let k := min (psi x*psi z) (psi y*psi w)
  have p : 0 ≤ k := ps
  have q : 0 ≤ 1-k := by unfold k; grw [min_le_left, e, f]; /-> ⊢ 0 ≤ 1 - 1 * 1 -/ simp
  refine ⟨?_, ?_, by simp [Pos, ze, *], ps⟩
  --> ⊢ Chain (tm (ze z) (ze w) * tm (ze x) (ze y)) (st (ze z) (ze w) ∘ st (ze x) (ze y)) (kap x y z w)
  iterate 2 (· apply chain2 _ _ _ _ q la <;> exact g ‹_› ‹_› p (by simp [k, mul_comm]))
lemma kap_le (J x y z w) : letI c : ℝ := (5/6)^ctab J; kap x y z w ≤ 1 - (psi x*psi z+psi y*psi w)/2 + (c+(psi x*psi z-psi y*psi w)^2/c)/4 := by
  have : 0 < (5/6:ℝ)^ctab J := ps
  rw [kap, sub_le_comm, le_min_iff]; generalize (5/6:ℝ)^_ = c, psi x*_ = a, psi y*_ = b at *
  --> c a b : ℝ;  this : 0 < c
  --> ⊢ 1 - (1 - (a + b) / 2 + (c + (a - b) ^ 2 / c) / 4) ≤ a ∧ 1 - (1 - (a + b) / 2 + (c + (a - b) ^ 2 / c) / 4) ≤ b
  constructor <;> field_simp <;> linarith only [sq_nonneg (a-b-c), sq_nonneg (a-b+c)]
macro "terms" : tactic => `(tactic| (apply le_of_eq; simp only [Finset.sum_range_succ, Finset.sum_range_zero]; norm_num only [kq, dq]; norm_num [bfn, kc, dc, dR]; generalize (5/6:ℝ)^_ = c; (try generalize (5/6:ℝ)^_ = d); ring))
lemma sp1 : Sp (fun x y z w => kap x y z w * ((1-x^2)*(1-y^2)*(1-z^2)*(1-w^2))) (0.7815:ℚ) := .cells _ 6 kc (kq · · + 15) fun J x y z w h => by
  --> ⊢ kap x y z w * ((1 - x ^ 2) * (1 - y ^ 2) * (1 - z ^ 2) * (1 - w ^ 2)) ≤ ∑ t ∈ Finset.range 6, ↑(kc J t) * (bfn (kq t 0 + 15) x * bfn (kq t 1 + 15) y * bfn (kq t 2 + 15) z * bfn (kq t 3 + 15) w)
  have := (pair h).2.2.2; grw [kap_le J]; /-> this : 0 < (1 - x ^ 2) * (1 - y ^ 2) * (1 - z ^ 2) * (1 - w ^ 2)  ⊢ (1 - (psi x * psi z + psi y * psi w) / 2 + ((5 / 6) ^ ctab J + (psi x * psi z - psi y * psi w) ^ 2 / (5 / 6) ^ ctab J) / 4) * … ≤ … -/ terms
lemma sp2 : Sp (fun x y z w => kap x y z w^2 * ((1-x^2)*(1-y^2)*(1-z^2)*(1-w^2))) (0.4995:ℚ) := .cells _ 36 (fun J t => kc J (t/6) * kc J (t%6)) (fun t i => kq (t/6) i + kq (t%6) i + 15) fun J x y z w h => by
  --> ⊢ kap x y z w ^ 2 * ((1 - x ^ 2) * (1 - y ^ 2) * (1 - z ^ 2) * (1 - w ^ 2)) ≤ ∑ t ∈ Finset.range 36, ↑(kc J (t / 6) * kc J (t % 6)) * (bfn (kq (t / 6) 0 + kq (t % 6) 0 + 15) x * bfn (kq (t / 6) 1 + kq (t % 6) 1 + 15) y * bfn (kq (t / 6) 2 + kq (t % 6) 2 + 15) z * bfn (kq (t / 6) 3 + kq (t % 6) 3 + 15) w)
  have := (pair h).2.2.2; have := (pair h).1.2.1; grw [kap_le J]; /-> this✝ : 0 < (1 - x ^ 2) * (1 - y ^ 2) * (1 - z ^ 2) * (1 - w ^ 2);  this : 0 ≤ kap x y z w  ⊢ (1 - (psi x * psi z + psi y * psi w) / 2 + ((5 / 6) ^ ctab J + (psi x * psi z - psi y * psi w) ^ 2 / (5 / 6) ^ ctab J) / 4) ^ 2 * … ≤ … -/ terms
lemma sp3 : Sp (fun x y z w => kap x y z w * (en (ze x) (ze y) (ze z) (ze w) * ((1-x^2)*(1-y^2)*(1-z^2)*(1-w^2)))) (5.7782:ℚ) := .cells _ 60 (fun J t => dc J (t/6) * kc J (t%6)) (fun t i => 3*dq (t/6) i + kq (t%6) i) fun J x y z w h => by
  --> ⊢ kap x y z w * (en (ze x) (ze y) (ze z) (ze w) * ((1 - x ^ 2) * (1 - y ^ 2) * (1 - z ^ 2) * (1 - w ^ 2))) ≤ ∑ t ∈ Finset.range 60, ↑(dc J (t / 6) * kc J (t % 6)) * (bfn (3 * dq (t / 6) 0 + kq (t % 6) 0) x * bfn (3 * dq (t / 6) 1 + kq (t % 6) 1) y * bfn (3 * dq (t / 6) 2 + kq (t % 6) 2) z * bfn (3 * dq (t / 6) 3 + kq (t % 6) 3) w)
  have := (pair h).2.2.2
  --> this : 0 < (1 - x ^ 2) * (1 - y ^ 2) * (1 - z ^ 2) * (1 - w ^ 2)
  have e c (_ : 0 < c) : en (ze x) (ze y) (ze z) (ze w) * ((1-x^2)*(1-y^2)*(1-z^2)*(1-w^2)) ≤ (c^2 + dR (ta x) (ta y) (ta z) (ta w) (al x) (al y)) / (2*c*(23/20)^4) := by
    have : 0 ≤ dR (ta x) (ta y) (ta z) (ta w) (al x) (al y) := by rw [dR_eq]; unfold ta; positivity
    simp [en, ze]; generalize dR .. = r at *
    --> r : ℝ;  this : 0 ≤ r
    --> ⊢ √(r / (16 * ta x * ta y * ta z * ta w)) * … ≤ (c ^ 2 + r) / (2 * c * (23 / 20) ^ 4)
    apply le_of_sq_le_sq _ ps; rw [mul_pow, Real.sq_sqrt (by unfold ta; positivity)]; obtain ⟨_, _, _, _⟩ := h; unfold ta; field_simp; /-> left✝² : 0 < 1 - x ^ 2;  left✝¹ : 0 < 1 - y ^ 2;  left✝ : 0 < 1 - z ^ 2;  right✝ : 0 < 1 - w ^ 2  ⊢ r * 800 ^ 4 * c ^ 2 * 2 ^ 2 * 23 ^ 8 ≤ 16 * 529 ^ 4 * (c ^ 2 + r) ^ 2 * 20 ^ 8 -/ linarith only [sq_nonneg (r-c^2)]
  refine (mul_le_mul (kap_le J ..) (e (6*(5/6)^ctab (J+1)) ps) (mul_nonneg (Real.sqrt_nonneg _) this.le) ((pair h).1.2.1.trans (kap_le ..))).trans ?_; /-> ⊢ (1 - (psi x * psi z + psi y * psi w) / 2 + ((5 / 6) ^ ctab J + (psi x * psi z - psi y * psi w) ^ 2 / (5 / 6) ^ ctab J) / 4) * (((6 * (5 / 6) ^ ctab (J + 1)) ^ 2 + dR (ta x) (ta y) (ta z) (ta w) (al x) (al y)) / (2 * (6 * (5 / 6) ^ ctab (J + 1)) * (23 / 20) ^ 4)) ≤ … -/ terms
def GG (τ : Ms X) (x) := τ (l2 x)
@[fun_prop] lemma GG_cont : Continuous (GG τ) := by unfold GG; /-> ⊢ Continuous fun x => ap τ (l2 x) -/ fun_prop
def Bd (g : X → ℂ) (c : ℝ) := Continuous g ∧ ∀ σ : Ms X, σ 1 = 0 → ‖σ g‖ ≤ c * √(nm σ)
lemma nm_si : nm (σ.map si) = nm σ := by
  simp only [nm, map_ap, bar_ap]; congr! 7 with x y
  --> x y : X
  --> ⊢ ∑ i, pl i ↑(si x) * ((starRingEnd ℂ) (pl i ↑(si y)) * (dt (↑(si x) + star ↑(si y)))⁻¹) = ∑ i, pl i ↑x * ((starRingEnd ℂ) (pl i ↑y) * (dt (↑x + star ↑y))⁻¹)
  have a := x.2.ne; have b := (D_star.2 y.2).ne
  --> a : dt ↑x ≠ 0;  b : dt (star ↑y) ≠ 0
  have c : conj (dt y) = dt (star y) := by simp [dt]
  have e : dt (iv x + star (iv y)) = dt (x + star y.1) / (dt x * dt (star y)) := by rw [dt]; simp [iv, c]; field_simp; simp [dt]; ring
  have f (x : X) : dt (iv x) = (dt x)⁻¹ := by have := x.2.ne; rw [dt]; simp [iv]; field_simp; rw [dt]; /-> this : dt ↑x ≠ 0  ⊢ ↑x 2 * ↑x 0 - ↑x 1 ^ 2 = ↑x 0 * ↑x 2 - ↑x 1 ^ 2 -/ ring
  simp only [si, e, pl, f, inv_div]; simp [Fin.sum_univ_six, iv, c]; field
lemma nm_sh (a b) : √(nm (σ.map (sh (im a) (im b)))) ≤ (1.823+0.258*a^2) * (1.823+0.258*b^2) * √(nm σ) := by
  have i i (_ : i ∈ Finset.univ) (σ) := lap_int σ (@pl_cont i)
  --> i : ∀ i ∈ Finset.univ, ∀ (σ : Ms X), Integrable (fun v => ‖lap σ v fun Z => pl i Z‖ ^ 2) volume
  rw [Real.sqrt_le_left ps, mul_pow, Real.sq_sqrt (nm_nonneg _)]; simp only [nm_pl, ← integral_finset_sum _ (i · · _), ← integral_const_mul]
  --> ⊢ ∫ (a_1 : Fin 2 → ℂ), ∑ i, ‖lap (σ.map (sh (im a) (im b)) ⋯) a_1 fun Z => pl i Z‖ ^ 2 ≤ ∫ (a_1 : Fin 2 → ℂ), ((1.823 + 0.258 * a ^ 2) * (1.823 + 0.258 * b ^ 2)) ^ 2 * ∑ i, ‖lap σ a_1 fun Z => pl i Z‖ ^ 2
  refine integral_mono_of_nonneg (.of_forall fun _ => ps) ((integrable_finset_sum _ (i · · σ)).const_mul _) (.of_forall fun v => ?_)
  --> v : Fin 2 → ℂ  ⊢ (fun a_1 => …) v ≤ (fun a_1 => …) v
  let L := ![![1,0,0,0,0,0], ![a*I,1,0,0,0,0], ![-I,0,1,0,0,0], ![-I,0,0,1,0,0], ![b*I,0,0,0,1,0], ![(a*b-1 : ℝ)*I*I,b*I,I,I,a*I,1]]
  have e i : lap (σ.map (sh (im a) (im b))) v (pl i) = ex (mat (pot (a*I) (b*I))) v * ∑ j, L i j * lap σ v (pl j) := by
    sf [lap, map_ap, ← σ.cmul, ← σ.sum]; congr! 2; simp only [sh, mat_add, ex_add, im]; generalize ex (mat (pot _ _)) v = z
    --> x✝ : X;  z : ℂ
    --> ⊢ ex (mat ↑x✝) v * z * pl i (↑x✝ + pot (↑a * I) (↑b * I)) = z * ∑ i_1, L i i_1 * (ex (mat ↑x✝) v * pl i_1 ↑x✝)
    fin_cases i <;> simp only [L, Fin.sum_univ_six, pl, dt, pot, Pi.add_apply, Fin.reduceFinMk, cons_val] <;> ring <;> (simp <;> ring1)
  have n : ‖ex (mat (pot (a*I) (b*I))) v‖ = 1 := by simp [ex, Complex.norm_exp, qf, mat, pot, vecHead, vecTail]; /-> ⊢ (v 0).re * (-(a * (v 0).im) + (v 1).im) + (v 0).im * (a * (v 0).re + -(v 1).re) + ((v 1).re * ((v 0).im + -(b * (v 1).im)) + (v 1).im * (-(v 0).re + b * (v 1).re)) = 0 -/ ring
  simp only [e, norm_mul, n, one_mul]; grw [n2_cs, ← Finset.sum_mul]
  --> ⊢ ((∑ i, n2 (L i)) * n2 fun j => lap σ v (pl j)) ≤ … * ∑ i, ‖lap σ v fun Z => pl i Z‖ ^ 2
  refine mul_le_mul_of_nonneg_right ?_ (n2_nonneg _)
  --> ⊢ ∑ i, n2 (L i) ≤ ((1.823 + 0.258 * a ^ 2) * (1.823 + 0.258 * b ^ 2)) ^ 2
  simp [n2, L, Fin.sum_univ_six, -Complex.ofReal_sub]
  --> ⊢ 1 + (a ^ 2 + 1) + (1 + 1) + (1 + 1) + (b ^ 2 + 1) + ((a * b - 1) ^ 2 + b ^ 2 + 1 + 1 + a ^ 2 + 1) ≤ …
  linarith [sq_nonneg (a^2-b^2), sq_nonneg (a+b), sq_nonneg a, sq_nonneg b, sq_nonneg (a*b), sq_nonneg (a*a*b), sq_nonneg (a*b*b), sq_nonneg (a*a*b*b)]
lemma Bd.next {c} (h : Bd g c) (p : 0 ≤ c) : Bd (PP nu g) (5*c) := by
  have ⟨_, h⟩ := h
  --> left✝ : Continuous g;  h : ∀ (σ : Ms X), ap σ 1 = 0 → ‖ap σ g‖ ≤ c * √(nm σ)
  refine ⟨fp, fun σ z => ?_⟩
  --> σ : Ms X;  z : ap σ 1 = 0  ⊢ ‖ap σ (PP nu g)‖ ≤ 5 * c * √(nm σ)
  have k {g} c (p : 0 ≤ c) (h : ∀ a, ‖g (im a)‖ ≤ (1.823+0.258*a^2) * c) : ‖nu g‖ ≤ 67/30 * c := by
    grw [nu_ap, norm_integral_le_of_norm_le (contU_int fp) (.of_forall h), intU]; sf [intervalIntegral.integral_mul_const, int_add]; norm_num; /-> ⊢ 1 / 4 * (4463 / 500 * c) ≤ 67 / 30 * c -/ linarith
  rw [PP_swap fp]; refine (k (67/30*c*√(nm σ)) ps fun b => (k ((1.823+0.258*b^2)*c*√(nm σ)) ps fun a => ?_).trans la).trans (by linarith [(ps : 0 ≤ c*√(nm σ))])
  --> b a : ℝ
  --> ⊢ ‖ap σ fun x => g (st (im a) (im b) x)‖ ≤ (1.823 + 0.258 * a ^ 2) * ((1.823 + 0.258 * b ^ 2) * c * √(nm σ))
  have := h ((σ.map si).map (sh (im a) (im b))); simp only [map_ap] at this; specialize this z
  --> this : ‖ap σ fun x => g (sh (im a) (im b) (si x))‖ ≤ c * √(nm ((σ.map si si_cont).map (sh (im a) (im b)) ⋯))
  grw [nm_sh, nm_si] at this; simp [st] at this ⊢; /-> this : … ≤ c * ((1.823 + 0.258 * a ^ 2) * (1.823 + 0.258 * b ^ 2) * √(nm σ))  ⊢ ‖ap σ fun x => g (sh (im a) (im b) (si x))‖ ≤ … -/ linarith
lemma decay (t0 : τ 1 = 0) (n r) (s0 : σ 1 = 0) {a b c d l M f k} (p : Pos a b c d) (x : Chain (tm c d * tm a b) (st c d ∘ st a b) l) (z : Chain M f k) :
    ‖σ fun x => Pn nc (GG τ) (2*n+2+r) (f (st c d (st a b x)))‖ ≤ 5.7782 * 1.1501^r * (3*k*0.7815^n + k^2*0.4995^n) * (l * en a b c d * (√(nm σ) * √(nm τ))) := by
  have := x.2.1; have : 0 ≤ en a b c d := Real.sqrt_nonneg _
  induction' r with r ih generalizing M f k; induction' n with n ih generalizing M f k
  --> ⊢ ‖ap σ fun x => Pn nc (GG τ) (2 * 0 + 2 + 0) (f (st c d (st a b x)))‖ ≤ 5.7782 * 1.1501 ^ 0 * (3 * k * 0.7815 ^ 0 + k ^ 2 * 0.4995 ^ 0) * …
  all_goals have := z.1; have := z.2.1; rw [← σ.map_ap (f := fun x => f (st c d (st a b x))) (c := fp)]
  --> this✝ : Continuous f;  this : 0 ≤ k
  --> ⊢ ‖ap (σ.map (fun x => f (st c d (st a b x))) ⋯) (Pn nc (GG τ) (2 * 0 + 2 + 0))‖ ≤ …
  · refine (sp3.flip.use ((3*k+k^2) * (l * en a b c d * (√(nm σ) * √(nm τ)))) ps GG_cont fun _ _ _ _ h => ?_).trans_eq (by push_cast; /-> ⊢ 5.7782 * ((3 * k + k ^ 2) * …) = 5.7782 * 1.1501 ^ 0 * (3 * k * 0.7815 ^ 0 + k ^ 2 * 0.4995 ^ 0) * (l * en a b c d * (√(nm σ) * √(nm τ))) -/ ring)
    --> h : 0 < 1 - x✝³ ^ 2 ∧ 0 < 1 - x✝² ^ 2 ∧ 0 < 1 - x✝¹ ^ 2 ∧ 0 < 1 - x✝ ^ 2
    --> ⊢ ‖ap … fun p => GG τ (st (ze x✝¹) (ze x✝) (st (ze x✝³) (ze x✝²) p))‖ * ((1 - x✝³ ^ 2) * (1 - x✝² ^ 2) * (1 - x✝¹ ^ 2) * (1 - x✝ ^ 2)) ≤ kap x✝¹ x✝ x✝³ x✝² * (en (ze x✝¹) (ze x✝) (ze x✝³) (ze x✝²) * ((1 - x✝¹ ^ 2) * (1 - x✝ ^ 2) * (1 - x✝³ ^ 2) * (1 - x✝² ^ 2))) * ((3 * k + k ^ 2) * …)
    obtain ⟨-, y, q, _⟩ := pair ⟨h.2.2.1, h.2.2.2, h.1, h.2.1⟩
    --> y : Chain (tm (ze x✝¹) (ze x✝) * tm (ze x✝³) (ze x✝²)) (st (ze x✝¹) (ze x✝) ∘ st (ze x✝³) (ze x✝²)) (kap x✝¹ x✝ x✝³ x✝²)
    --> q : Pos (ze x✝¹) (ze x✝) (ze x✝³) (ze x✝²)
    --> right✝ : 0 < (1 - x✝¹ ^ 2) * (1 - x✝ ^ 2) * (1 - x✝³ ^ 2) * (1 - x✝² ^ 2)
    rw [map_ap]; /-> ⊢ ‖ap σ fun x => GG τ (st (ze x✝¹) (ze x✝) (st (ze x✝³) (ze x✝²) (f (st c d (st a b x)))))‖ * … ≤ … -/ exact (mul_le_mul_of_nonneg_right (long s0 t0 p q x y z) la).trans_eq (by ring)
  --> ih : ∀ {M : MM} {f : X → X} {k : ℝ}, Chain M f k → ‖ap σ fun x => Pn nc (GG τ) (2 * n + 2 + 0) (f (st c d (st a b x)))‖ ≤ 5.7782 * 1.1501 ^ 0 * (3 * k * 0.7815 ^ n + k ^ 2 * 0.4995 ^ n) * (l * en a b c d * (√(nm σ) * √(nm τ)))
  --> this✝ : Continuous f;  this : 0 ≤ k
  --> ⊢ ‖ap (σ.map (fun x => f (st c d (st a b x))) ⋯) (Pn nc (GG τ) (2 * (n + 1) + 2 + 0))‖ ≤ 5.7782 * 1.1501 ^ 0 * (3 * k * 0.7815 ^ (n + 1) + k ^ 2 * 0.4995 ^ (n + 1)) * …
  · refine (((sp1.smul (d := 3*k*0.7815^n) ps).add (sp2.smul (d := k^2*0.4995^n) ps)).use (g := Pn nc _ (2*n+2+0)) (5.7782 * l * en a b c d * √(nm σ) * √(nm τ)) ps fp fun _ _ _ _ h => ?_).trans_eq (by push_cast; /-> ⊢ (3 * k * 0.7815 ^ n * 0.7815 + k ^ 2 * 0.4995 ^ n * 0.4995) * (5.7782 * l * en a b c d * √(nm σ) * √(nm τ)) = … -/ ring)
    --> h : 0 < 1 - x✝³ ^ 2 ∧ 0 < 1 - x✝² ^ 2 ∧ 0 < 1 - x✝¹ ^ 2 ∧ 0 < 1 - x✝ ^ 2  ⊢ (long)
    obtain ⟨y, -, -, _⟩ := pair h
    --> y : Chain (tm (ze x✝¹) (ze x✝) * tm (ze x✝³) (ze x✝²)) (st (ze x✝¹) (ze x✝) ∘ st (ze x✝³) (ze x✝²)) (kap x✝³ x✝² x✝¹ x✝)
    --> right✝ : 0 < (1 - x✝³ ^ 2) * (1 - x✝² ^ 2) * (1 - x✝¹ ^ 2) * (1 - x✝ ^ 2)  ⊢ (long)
    rw [map_ap]; exact (mul_le_mul_of_nonneg_right (ih (y.mul z)) ps).trans_eq (by simp only [Pi.add_apply]; ring)
  --> ih : ∀ {M : MM} {f : X → X} {k : ℝ}, Chain M f k → ‖ap σ fun x => Pn nc (GG τ) (2 * n + 2 + r) (f (st c d (st a b x)))‖ ≤ 5.7782 * 1.1501 ^ r * (3 * k * 0.7815 ^ n + k ^ 2 * 0.4995 ^ n) * (l * en a b c d * (√(nm σ) * √(nm τ)))
  --> this✝ : Continuous f;  this : 0 ≤ k
  --> ⊢ ‖ap (σ.map (fun x => f (st c d (st a b x))) ⋯) (Pn nc (GG τ) (2 * n + 2 + (r + 1)))‖ ≤ 5.7782 * 1.1501 ^ (r + 1) * (3 * k * 0.7815 ^ n + k ^ 2 * 0.4995 ^ n) * …
  rw [← add_assoc, Pn, PP_swap fp, ← mul_one ‖_‖]
  --> ⊢ ‖ap nc fun b_1 => ap nc fun a_1 => ap … fun x => Pn nc (GG τ) (2 * n + 2 + r) (st a_1 b_1 x)‖ * 1 ≤ …
  let C := 5.7782 * 1.1501^r * (3*k*0.7815^n + k^2*0.4995^n) * l * en a b c d * √(nm σ) * √(nm τ)
  have e : av (1-·^2) ^ 2 ≤ 1.1501 := by
    simp only [av, og]; ring_nf; sf [int_add, int_sub, intervalIntegral.integral_mul_const, integral_pow]; /-> ⊢ ((∫ (x : ℝ) in -1..1, 14400941 / 19200000) + (1 ^ (2 + 1) - (-1) ^ (2 + 1)) / (↑2 + 1) * (-352683385373 / 768000000000) + (1 ^ (4 + 1) - (-1) ^ (4 + 1)) / (↑4 + 1) * (-3521456655224859 / 10240000000000000) + (1 ^ (6 + 1) - (-1) ^ (6 + 1)) / (↑6 + 1) * (27061250811575298003 / 409600000000000000000) + (1 ^ (8 + 1) - (-1) ^ (8 + 1)) / (↑8 + 1) * (-5325253736980938003 / 409600000000000000000)) ^ 2 ≤ 11501 / 10000 -/ norm_num
  have i (_ : Unit) : Ig (1-·^2) := Continuous.intervalIntegrable (by unfold og; fun_prop) ..
  refine (step (ι := Unit) (f := fun _ x => 1-x^2) (c := fun _ => av (1-·^2) * C) nn i fun y _ => ?_).trans (by simp only [Fintype.sum_unique]; /-> ⊢ (av fun x => 1 - x ^ 2) * ((av fun x => 1 - x ^ 2) * C) ≤ … -/ linear_combination C * e)
  --> y : ℝ;  x✝ : 0 < 1 - y ^ 2
  --> ⊢ ‖ap nc fun a_1 => ap … fun x => Pn nc (GG τ) (2 * n + 2 + r) (st a_1 (ze y) x)‖ * ((1 - y ^ 2) * 1) ≤ ∑ t, (av fun x => 1 - x ^ 2) * C * (1 - y ^ 2)
  refine (step (ι := Unit) (f := fun _ x => 1-x^2) (c := fun _ => (1-y^2) * C) ps i fun x _ => ?_).trans_eq (by cr)
  --> x : ℝ;  x✝ : 0 < 1 - x ^ 2
  --> ⊢ ‖ap … fun x_1 => Pn nc (GG τ) (2 * n + 2 + r) (st (ze x) (ze y) x_1)‖ * ((1 - x ^ 2) * ((1 - y ^ 2) * 1)) ≤ ∑ t, (1 - y ^ 2) * C * (1 - x ^ 2)
  sf [map_ap, Fintype.sum_unique]; /-> ⊢ ‖ap σ fun x_1 => Pn nc (GG τ) (2 * n + 2 + r) (st (ze x) (ze y) (f (st c d (st a b x_1))))‖ * ((1 - x ^ 2) * ((1 - y ^ 2) * 1)) ≤ (1 - y ^ 2) * C * (1 - x ^ 2) -/ exact (mul_le_mul_of_nonneg_right (ih ((chain1 ..).mul z)) ps).trans_eq (by ring)
lemma total (s0 : σ 1 = 0) (t0 : τ 1 = 0) (n) : (Σ' k < n, ‖σ (Pn nu (GG τ) k)‖) ≤ 1286 * (√(nm σ) * √(nm τ)) := by
  have a : Bd (GG τ) √(nm τ) := ⟨fp, fun _ z => (short z t0).trans la⟩
  have b := a.next ps; have c := b.next ps; have d := c.next ps
  --> b : Bd (PP nu (GG τ)) (5 * √(nm τ));  c : Bd (PP nu (PP nu (GG τ))) (5 * (5 * √(nm τ)))
  --> d : Bd (PP nu (PP nu (PP nu (GG τ)))) (5 * (5 * (5 * √(nm τ))))
  have s ν n : (Continuous fun p : _ × _ => Pn ν (l2 · p.1) n p.2) ∧ Pn ν (GG τ) n = fun x => τ fun y => Pn ν (l2 · y) n x := Pn_swap τ (K := fun y x => l2 x y) fp
  --> s : ∀ (ν : Ms Hp) (n : ℕ), (Continuous fun p => Pn ν (fun x => l2 x p.1) n p.2) ∧ Pn ν (GG τ) n = fun x => ap τ fun y => Pn ν (fun x => l2 x y) n x
  have e n y : Pn nu (l2 · y) n = Pn nc (l2 · y) n := deform (g := fun x => ll (x + y)) fun x d => (ll_an (d.add y.2)).comp (f := (· + _)) fp
  have h n r : ‖σ (Pn nu (GG τ) (2*n+2+r+2))‖ ≤ 5.7782^2 * 1.1501^r * (3*0.7815^n + 0.4995^n) * (√(nm σ) * √(nm τ)) := by
    rw [(s ..).2]; simp only [e]; rw [← (s ..).2]
    --> ⊢ ‖ap σ (Pn nc (GG τ) (2 * n + 2 + r + 2))‖ ≤ …
    refine (sp3.use (5.7782 * 1.1501^r * (3*0.7815^n + 0.4995^n) * √(nm σ) * √(nm τ)) ps (Pn_cont GG_cont) fun _ _ _ _ h => ?_).trans_eq (by push_cast; /-> ⊢ 5.7782 * (5.7782 * 1.1501 ^ r * (3 * 0.7815 ^ n + 0.4995 ^ n) * √(nm σ) * √(nm τ)) = … -/ ring)
    --> x✝³ x✝² x✝¹ x✝ : ℝ;  h : 0 < 1 - x✝³ ^ 2 ∧ 0 < 1 - x✝² ^ 2 ∧ 0 < 1 - x✝¹ ^ 2 ∧ 0 < 1 - x✝ ^ 2
    --> ⊢ ‖ap σ fun p => Pn nc (GG τ) (2 * n + 2 + r) (st (ze x✝¹) (ze x✝) (st (ze x✝³) (ze x✝²) p))‖ * ((1 - x✝³ ^ 2) * (1 - x✝² ^ 2) * (1 - x✝¹ ^ 2) * (1 - x✝ ^ 2)) ≤ kap x✝³ x✝² x✝¹ x✝ * (en (ze x✝³) (ze x✝²) (ze x✝¹) (ze x✝) * ((1 - x✝³ ^ 2) * (1 - x✝² ^ 2) * (1 - x✝¹ ^ 2) * (1 - x✝ ^ 2))) * (5.7782 * 1.1501 ^ r * (3 * 0.7815 ^ n + 0.4995 ^ n) * √(nm σ) * √(nm τ))
    obtain ⟨y, -, p, _⟩ := pair h
    --> y : Chain (tm (ze x✝¹) (ze x✝) * tm (ze x✝³) (ze x✝²)) (st (ze x✝¹) (ze x✝) ∘ st (ze x✝³) (ze x✝²)) (kap x✝³ x✝² x✝¹ x✝)
    --> p : Pos (ze x✝³) (ze x✝²) (ze x✝¹) (ze x✝)
    --> right✝ : 0 < (1 - x✝³ ^ 2) * (1 - x✝² ^ 2) * (1 - x✝¹ ^ 2) * (1 - x✝ ^ 2)
    exact (mul_le_mul_of_nonneg_right (decay t0 n r s0 p y chain0) ps).trans_eq (by ring)
  suffices (Σ' k < 2*n+2+2, ‖σ (Pn nu (GG τ) k)‖) ≤ (1286 - (986 * 0.7815^n + 144 * 0.4995^n)) * (√(nm σ) * √(nm τ)) from (Finset.sum_le_sum_of_subset_of_nonneg (Finset.range_mono om) sp).trans (this.trans (by gcongr; simp; /-> this : ∑ k ∈ Finset.range (2 * n + 2 + 2), ‖ap σ (Pn nu (GG τ) k)‖ ≤ (1286 - (986 * 0.7815 ^ n + 144 * 0.4995 ^ n)) * (√(nm σ) * √(nm τ))  ⊢ 0 ≤ 986 * 0.7815 ^ n + 144 * 0.4995 ^ n -/ positivity))
  induction' n with n ih
  --> ⊢ ∑ k ∈ Finset.range (2 * 0 + 2 + 2), ‖ap σ (Pn nu (GG τ) k)‖ ≤ (1286 - (986 * 0.7815 ^ 0 + 144 * 0.4995 ^ 0)) * (√(nm σ) * √(nm τ))
  · simp [Finset.sum_range_succ, Pn]; /-> ⊢ ‖ap σ (GG τ)‖ + ‖ap σ (PP nu (GG τ))‖ + ‖ap σ (PP nu (PP nu (GG τ)))‖ + ‖ap σ (PP nu (PP nu (PP nu (GG τ))))‖ ≤ (1286 - (986 + 144)) * (√(nm σ) * √(nm τ)) -/ linarith [a.2 σ s0, b.2 σ s0, c.2 σ s0, d.2 σ s0]
  --> ih : ∑ k ∈ Finset.range (2 * n + 2 + 2), ‖ap σ (Pn nu (GG τ) k)‖ ≤ (1286 - (986 * 0.7815 ^ n + 144 * 0.4995 ^ n)) * (√(nm σ) * √(nm τ))
  --> ⊢ ∑ k ∈ Finset.range (2 * (n + 1) + 2 + 2), ‖ap σ (Pn nu (GG τ) k)‖ ≤ (1286 - (986 * 0.7815 ^ (n + 1) + 144 * 0.4995 ^ (n + 1))) * (√(nm σ) * √(nm τ))
  rw [Finset.sum_range_succ, Finset.sum_range_succ, pow_succ _ n, pow_succ _ n]
  --> ⊢ ∑ x ∈ Finset.range (2 * (n + 1) + 2), ‖ap σ (Pn nu (GG τ) x)‖ + ‖ap σ (Pn nu (GG τ) (2 * (n + 1) + 2))‖ + ‖ap σ (Pn nu (GG τ) (2 * (n + 1) + 3))‖ ≤ (1286 - (986 * (0.7815 ^ n * 0.7815) + 144 * (0.4995 ^ n * 0.4995))) * (√(nm σ) * √(nm τ))
  exact (add_le_add_three ih (h n 0) (h n 1)).trans (by linarith [(ps : 0 ≤ 0.4995^n * √(nm σ) * √(nm τ)), (ps : 0 ≤ 0.7815^n * √(nm σ) * √(nm τ))])
def kk (x y : X) := l2 x (si y) + el y
@[fun_prop] lemma kk_cont : Continuous fun p : _ × _ => kk p.1 p.2 := by unfold kk; /-> ⊢ Continuous fun p => l2 p.1 (si p.2) + el p.2 -/ fun_prop
def ff : ℕ → Ms X → Ms X → ℂ | 0, σ, τ => σ fun x => τ (kk x) | n+1, σ, τ => ff n (TM σ) τ + σ el * τ 1
lemma ff_comm (n σ τ) : ff n σ τ = ff n τ σ := by
  have z σ τ : ff 0 σ τ = ff 0 τ σ := by
    rw [ff, ff, σ.swap τ fp]; congr! 3 with x; ext y
    --> x y : X  ⊢ kk y x = kk x y
    rw [← sub_eq_zero, exp_const (f := fun y => kk y x - kk x y) (c := 1) fp (fun y => ?_) y x, sub_self]
    --> ⊢ Complex.exp (kk y x - kk x y) = 1
    rw [Complex.exp_sub, div_eq_one_iff_eq sp]; simp (disch := grind [D.add]) only [kk, l2, el, Complex.exp_add, D.exp]
    --> ⊢ dt (↑y + ↑(si x)) * dt ↑x = dt (↑x + ↑(si y)) * dt ↑y
    have := x.2.ne; have := y.2.ne; simp [dt.eq_1 (_+_), si, iv, -add_cons]; field_simp; unfold dt; /-> this✝ : dt ↑x ≠ 0;  this : dt ↑y ≠ 0  ⊢ ((↑y 0 * (↑x 0 * ↑x 2 - ↑x 1 ^ 2) + ↑x 2) * ((↑x 0 * ↑x 2 - ↑x 1 ^ 2) * ↑y 2 + ↑x 0) - ((↑x 0 * ↑x 2 - ↑x 1 ^ 2) * ↑y 1 + -↑x 1) ^ 2) * (↑y 0 * ↑y 2 - ↑y 1 ^ 2) = (↑x 0 * ↑x 2 - ↑x 1 ^ 2) * ((↑x 0 * (↑y 0 * ↑y 2 - ↑y 1 ^ 2) + ↑y 2) * (↑x 2 * (↑y 0 * ↑y 2 - ↑y 1 ^ 2) + ↑y 0) - (↑x 1 * (↑y 0 * ↑y 2 - ↑y 1 ^ 2) + -↑y 1) ^ 2) -/ ring
  suffices ∀ n σ τ, ff (n+1) σ τ = ff n σ (TM τ) + τ el * σ 1 by induction' n with n ih generalizing σ τ; apply z; /-> this : ∀ (n : ℕ) (σ τ : Ms X), ff (n + 1) σ τ = ff n σ (TM τ) + ap τ el * ap σ 1;  ih : ∀ (σ τ : Ms X), ff n σ τ = ff n τ σ  ⊢ ff (n + 1) σ τ = ff (n + 1) τ σ -/ rw [this, ih, ff]
  intro n σ τ; induction' n with n ih generalizing σ τ
  --> ⊢ ff (0 + 1) σ τ = ff 0 σ (TM τ) + ap τ el * ap σ 1
  · have e σ τ : ff 0 (TM σ) τ = σ (fun x => τ fun y => nu fun b => nu fun a => l2 (st a b x) (si y)) + τ el * σ 1 := by
      rw [ff, TM_ap]; unfold PP kk; /-> ⊢ (ap σ fun x => ap nu fun b => ap nu fun a => (fun x => ap τ fun y => l2 x (si y) + el y) (st a b x)) = … -/ sf [Ms.add, nu_const, σ.const, nu.swap τ]
    have c a b x y : l2 (st a b x) (si y) = l2 (st a b y) (si x) := by simp only [l2, st, sh]; /-> ⊢ ll (↑(si x) + pot ↑a ↑b + ↑(si y)) = ll (↑(si y) + pot ↑a ↑b + ↑(si x)) -/ cr
    rw [z σ, ff.eq_2, e, e, σ.swap τ fp]; conv in l2 .. => rw [c]
    --> ⊢ (ap τ fun y => ap σ fun x => ap nu fun b => ap nu fun a => l2 (st a b y) (si x)) + ap τ el * ap σ 1 + ap σ el * ap τ 1 = (ap τ fun x => ap σ fun y => ap nu fun b => ap nu fun a => l2 (st a b x) (si y)) + ap σ el * ap τ 1 + ap τ el * ap σ 1
    ring
  --> ih : ∀ (σ τ : Ms X), ff (n + 1) σ τ = ff n σ (TM τ) + ap τ el * ap σ 1
  --> ⊢ ff (n + 1 + 1) σ τ = ff (n + 1) σ (TM τ) + ap τ el * ap σ 1
  rw [ff, ih]; simp [ff]; /-> ⊢ ff n (TM σ) (TM τ) + ap τ el * ap σ 1 + ap σ el * ap τ 1 = ff n (TM σ) (TM τ) + ap σ el * ap τ 1 + ap τ el * ap σ 1 -/ ring
lemma ff_zero (z : σ 1 = 0) (t : τ 1 = 0 ∨ n = 0) : ff n σ τ = σ (Pn nu (GG (τ.map si)) n) := by
  induction' n with n ih generalizing σ <;> rw [ff, Pn]; unfold kk GG; sf [Ms.add, σ.const, z, map_ap]; ring; /-> ih : ∀ {σ : Ms X}, ap σ 1 = 0 → ap τ 1 = 0 ∨ n = 0 → ff n σ τ = ap σ (Pn nu (GG (τ.map si si_cont)) n);  t : ap τ 1 = 0 ∨ n + 1 = 0  ⊢ ff n (TM σ) τ + ap σ el * ap τ 1 = ap σ (PP nu (Pn nu (GG (τ.map si si_cont)) n)) -/ simp_all
lemma ff_sub (h : ∀ g, Continuous g → ρ g = σ g - τ g) (n m) : ff n ρ m = ff n σ m - ff n τ m := by
  induction' n with n ih generalizing σ τ ρ; /-> ⊢ ff 0 ρ m = ff 0 σ m - ff 0 τ m -/ exact h _ fp
  --> ih : ∀ {σ τ ρ : Ms X}, (∀ (g : X → ℂ), Continuous g → ap ρ g = ap σ g - ap τ g) → ff n ρ m = ff n σ m - ff n τ m
  --> ⊢ ff (n + 1) ρ m = ff (n + 1) σ m - ff (n + 1) τ m
  simp only [ff]; rw [@ih (TM σ) (TM τ) _ fun g _ => by sf [TM_ap, h], h _ fp]; /-> ⊢ ff n (TM σ) m - ff n (TM τ) m + (ap σ el - ap τ el) * ap m 1 = ff n (TM σ) m + ap σ el * ap m 1 - (ff n (TM τ) m + ap τ el * ap m 1) -/ ring
def QQ : ℕ → X → ℂ | 0 => (kk · one) | n+1 => fun x => PP nu (QQ n) x + el x
@[fun_prop] lemma QQ_cont : Continuous (QQ n) := by induction n <;> rw [QQ] <;> fun_prop
theorem growth {e : Ms X} (m : ρ 1 = 1) (h : ∀ g, Continuous g → e g = TM ρ g - ρ g) : ∃ C, ∀ n : ℕ, ‖QQ n one - n * (e (GG (ρ.map si)) + ρ el)‖ ≤ C + n * (1286 * nm e) := by
  have z : e 1 = 0 := by simp [h 1 fp]
  have d n σ : ff (n+1) σ ρ = ff n σ ρ + ff n e σ + ρ el * σ 1 := by rw [ff_comm, ff, ff_sub h, ff_comm n σ]; /-> ⊢ ff n (TM ρ) σ + ap ρ el * ap σ 1 = ff n ρ σ + (ff n (TM ρ) σ - ff n ρ σ) + ap ρ el * ap σ 1 -/ ring
  have b n {σ} (s : ap σ 1 = 0) : ‖ff n σ ρ - ff 0 σ ρ‖ ≤ 1286 * (√(nm σ) * √(nm e)) := by
    grw [← @nm_si e, ← total s (by simpa) n, ← norm_sum_le, ← Finset.sum_range_sub (ff · σ ρ)]; /-> ⊢ ‖∑ i ∈ Finset.range n, (ff (i + 1) σ ρ - ff i σ ρ)‖ ≤ ‖∑ i ∈ Finset.range n, ap σ (Pn nu (GG (e.map si si_cont)) i)‖ -/ simp [d, ff_comm _ e, s, ← ff_zero s (.inl z)]
  have a n : ‖ff n ρ ρ - ff 0 ρ ρ - n * (ff 0 e ρ + ρ el)‖ ≤ n * (1286 * nm e) := by
    induction' n with n ih; /-> ⊢ ‖ff 0 ρ ρ - ff 0 ρ ρ - ↑0 * (ff 0 e ρ + ap ρ el)‖ ≤ ↑0 * (1286 * nm e) -/ simp
    --> ih : ‖ff n ρ ρ - ff 0 ρ ρ - ↑n * (ff 0 e ρ + ap ρ el)‖ ≤ ↑n * (1286 * nm e)
    --> ⊢ ‖ff (n + 1) ρ ρ - ff 0 ρ ρ - ↑(n + 1) * (ff 0 e ρ + ap ρ el)‖ ≤ ↑(n + 1) * (1286 * nm e)
    convert norm_add_le_of_le ih (b n z) using 1 <;> simp [d, m, nm_nonneg] <;> cr
  let v := ρ + (-1:ℂ) • dirac one
  have w g (_ : Continuous g) : v g = ρ g - dirac one g := by simp [v, smul_ap]; /-> ⊢ ap ρ g + -g one = ap ρ g - g one -/ ring
  have q n σ : ff n σ (dirac one) = σ (QQ n) := by induction' n with n ih generalizing σ <;> simp [ff, QQ, *]; /-> ih : ∀ (σ : Ms X), ff n σ (dirac one) = ap σ (QQ n)  ⊢ ap σ (PP nu (QQ n)) + ap σ el = ap σ fun x => PP nu (QQ n) x + el x -/ sf [Ms.add]
  have y : v 1 = 0 := by simp [w 1 fp, m]
  refine ⟨‖ff 0 ρ ρ - 2 * ff 0 v ρ‖ + 1286 * √(nm v) * (2*√(nm e) + √(nm v)), fun n => ?_⟩
  --> n : ℕ
  --> ⊢ … ≤ ‖ff 0 ρ ρ - 2 * ff 0 v ρ‖ + 1286 * √(nm v) * (2 * √(nm e) + √(nm v)) + ↑n * (1286 * nm e)
  have c := (Finset.single_le_sum sp (Finset.self_mem_range_succ n)).trans (total (τ := v.map si) y (by simpa only [map_ap]) _)
  --> c : ‖ap v (Pn nu (GG (v.map si si_cont)) n)‖ ≤ 1286 * (√(nm v) * √(nm (v.map si si_cont)))
  rw [← ff_zero y (.inl y), nm_si] at c
  --> c : ‖ff n v v‖ ≤ 1286 * (√(nm v) * √(nm v))
  refine le_of_eq_of_le ?_ ((norm_add_le_of_le (le_refl ‖ff 0 ρ ρ - 2 * ff 0 v ρ‖) (norm_add_le_of_le (norm_sub_le_of_le (a n) (norm_add_le_of_le (b n y) (b n y))) c)).trans la)
  --> ⊢ … = ‖ff 0 ρ ρ - 2 * ff 0 v ρ + (ff n ρ ρ - ff 0 ρ ρ - ↑n * (ff 0 e ρ + ap ρ el) - (ff n v ρ - ff 0 v ρ + (ff n v ρ - ff 0 v ρ)) + ff n v v)‖
  rw [ff_sub w n v, ff_comm n ρ v, ff_comm n (dirac _) v, ff_zero z sp]; simp only [ff_sub w n, ff_comm n (dirac _) ρ, q, Pn, dirac_ap]; /-> ⊢ … = ‖ff 0 ρ ρ - 2 * ff 0 v ρ + (ff n ρ ρ - ff 0 ρ ρ - ↑n * (ap e (GG (ρ.map si si_cont)) + ap ρ el) - (ff n ρ ρ - ap ρ (QQ n) - ff 0 v ρ + (ff n ρ ρ - ap ρ (QQ n) - ff 0 v ρ)) + (ff n ρ ρ - ap ρ (QQ n) - (ap ρ (QQ n) - QQ n one)))‖ -/ cr

end LG
end
end

section -- L.Jet

open Finset MvPolynomial Filter Topology ComplexConjugate
open Complex (I)
noncomputable section
namespace LG
abbrev Pl := MvPolynomial (Fin 3) ℂ
notation "AA" => AnalyticAt ℂ
notation "xx" => (MvPolynomial.X : Fin 3 → Pl)
notation "cj" => MvPolynomial.map (starRingEnd ℂ)
notation "rv" => MvPolynomial.rename (R := ℂ) (@Fin.rev 3)
variable {f g h : V → ℂ} {Z Y : V} {P Q : Pl} {c : ℂ} {φ : V → V}
def dd (i) (g : V → ℂ) (Z) := fderiv ℂ g Z (Pi.single i 1)
def Dl : List (Fin 3) → (V → ℂ) → V → ℂ | [], g => g | i :: l, g => Dl l (dd i g)
def J (P : Pl) (g Z) := (basisMonomials _ ℂ).constr ℂ (fun a => Dl a.toMultiset.toList g Z) P
@[fun_prop] lemma dd_an (a : AA g Z) : AA (dd i g) Z := ((ContinuousLinearMap.apply ℂ ℂ (Pi.single i 1 : V)).analyticAt _).comp a.fderiv
lemma dd_add (a : AA f Z) (b : AA g Z) : dd i (fun z => f z + g z) Z = dd i f Z + dd i g Z := by simp [dd, fderiv_fun_add a.differentiableAt b.differentiableAt]
lemma dd_mul (a : AA f Z) (b : AA g Z) : dd i (fun z => f z * g z) Z = f Z * dd i g Z + dd i f Z * g Z := by simp [dd, fderiv_fun_mul a.differentiableAt b.differentiableAt, mul_comm]
lemma dd_comp {h : ℂ → ℂ} (d : HasDerivAt h c (g Z)) (b : AA g Z) : dd i (fun z => h (g z)) Z = c * dd i g Z := congr($((d.comp_hasFDerivAt Z b.differentiableAt.hasFDerivAt).fderiv) _)
lemma dd_pow (b : AA g Z) (n : ℕ) : dd i (g ·^n) Z = n * g Z^(n-1) * dd i g Z := dd_comp (hasDerivAt_pow ..) b
@[simp] lemma dd_const : dd i (fun _ => c) Z = 0 := by simp [dd]
lemma dd_ap : dd i (· j) Z = if j = i then 1 else 0 := by simp [dd, (hasFDerivAt_apply j Z).fderiv, Pi.single_apply]
lemma dd_chain (a : AA φ Z) (b : AA g (φ Z)) : dd i (fun z => g (φ z)) Z = ∑ j, dd i (φ · j) Z * dd j g (φ Z) := by
  rw [dd, fderiv_comp' _ b.differentiableAt a.differentiableAt, ContinuousLinearMap.comp_apply, pi_eq_sum_univ' (fderiv ℂ φ Z _)]
  --> ⊢ (fderiv ℂ g (φ Z)) (∑ i_1, (fderiv ℂ φ Z) (Pi.single i 1) i_1 • Pi.single i_1 1) = …
  simp [dd, fderiv_apply a.differentiableAt]
lemma J_mon : J (monomial a c) g Z = c * Dl a.toMultiset.toList g Z := by rw [J, show monomial a c = c • basisMonomials _ ℂ a by simp [smul_monomial], map_smul, Module.Basis.constr_basis]; /-> ⊢ c • Dl (Finsupp.toMultiset a).toList g Z = c * Dl (Finsupp.toMultiset a).toList g Z -/ rfl
@[simp] lemma J_C : J (C c) g = fun Z => c * g Z := by ext; rw [C_apply, J_mon]; /-> x✝ : V  ⊢ c * Dl (Finsupp.toMultiset 0).toList g x✝ = c * g x✝ -/ simp [Dl]
@[simp] lemma J_one : J 1 g = g := by simpa using @J_C g 1
@[simp] lemma J_zero : J 0 g Z = 0 := map_zero _
@[simp] lemma J_add : J (P + Q) g = fun Z => J P g Z + J Q g Z := funext fun _ => map_add ..
@[simp] lemma J_sub : J (P - Q) g = fun Z => J P g Z - J Q g Z := funext fun _ => map_sub ..
@[simp] lemma J_Cmul : J (C c * P) g Z = c * J P g Z := by rw [C_mul']; /-> ⊢ J (c • P) g Z = c * J P g Z -/ exact map_smul ..
lemma J_sum {ι} {s : Finset ι} {P : ι → Pl} : J (∑ i ∈ s, P i) g Z = ∑ i ∈ s, J (P i) g Z := map_sum ..
lemma J_congr (e : ∀ᶠ z in 𝓝 Z, f z = g z) : J P f Z = J P g Z := by
  unfold J; congr! 3; generalize Multiset.toList _ = l
  --> x✝ : Fin 3 →₀ ℕ;  l : List (Fin 3)  ⊢ Dl l f Z = Dl l g Z
  induction' l with i l ih generalizing f g; /-> ⊢ Dl [] f Z = Dl [] g Z -/ exact e.self_of_nhds
  --> i : Fin 3;  ih : ∀ {f g : V → ℂ}, (∀ᶠ (z : V) in 𝓝 Z, f z = g z) → Dl l f Z = Dl l g Z
  --> ⊢ Dl (i :: l) f Z = Dl (i :: l) g Z
  exact ih ((EventuallyEq.fderiv e).mono fun _ h => congr($h _))
lemma J_ev (a : AA h Z) (e : ∀ z, AA h z → f z = g z) : J P f Z = J P g Z := J_congr (a.eventually_analyticAt.mono e)
lemma J_X (a : AA g Z) : J (P * xx i) g Z = J P (dd i g) Z := by
  induction P using MvPolynomial.induction_on'; swap; /-> p✝ q✝ : MvPolynomial (Fin 3) ℂ;  a✝¹ : J (p✝ * MvPolynomial.X i) g Z = J p✝ (dd i g) Z;  a✝ : J (q✝ * MvPolynomial.X i) g Z = J q✝ (dd i g) Z  ⊢ J ((p✝ + q✝) * MvPolynomial.X i) g Z = J (p✝ + q✝) (dd i g) Z -/ simp [add_mul, *]
  --> u✝ : Fin 3 →₀ ℕ;  a✝ : ℂ
  --> ⊢ J ((monomial u✝) a✝ * MvPolynomial.X i) g Z = J ((monomial u✝) a✝) (dd i g) Z
  rw [MvPolynomial.X, monomial_mul, J_mon, J_mon, mul_one, ← Dl.eq_2]; congr 1
  --> ⊢ Dl (Finsupp.toMultiset (u✝ + fun₀ | i => 1)).toList g Z = Dl (i :: (Finsupp.toMultiset u✝).toList) g Z
  have c l {f g} (e : f =ᶠ[𝓝 Z] g) : Dl l f Z = Dl l g Z := by
    induction' l with i l ih generalizing f g; exact e.self_of_nhds
    --> ih : ∀ {f g : V → ℂ}, f =ᶠ[𝓝 Z] g → Dl l f Z = Dl l g Z  ⊢ Dl (i :: l) f Z = Dl (i :: l) g Z
    exact ih (e.fderiv.mono fun _ h => congr($h _))
  suffices ∀ l m, List.Perm l m → Dl l g Z = Dl m g Z from this _ _ (by rw [← Multiset.coe_eq_coe, ← Multiset.cons_coe, add_comm]; simp only [Multiset.coe_toList]; /-> this : ∀ (l m : List (Fin 3)), l.Perm m → Dl l g Z = Dl m g Z  ⊢ Finsupp.toMultiset ((fun₀ | i => 1) + u✝) = i ::ₘ Finsupp.toMultiset u✝ -/ simp)
  --> ⊢ ∀ (l m : List (Fin 3)), l.Perm m → Dl l g Z = Dl m g Z
  intro _ _ p; induction' p with _ _ _ _ ih generalizing g; rfl; exact ih fp; swap; /-> l✝ m✝ l₁✝ l₂✝ l₃✝ : List (Fin 3);  a✝¹ : l₁✝.Perm l₂✝;  a✝ : l₂✝.Perm l₃✝;  a_ih✝¹ : ∀ {g : V → ℂ}, AA g Z → Dl l₁✝ g Z = Dl l₂✝ g Z;  a_ih✝ : ∀ {g : V → ℂ}, AA g Z → Dl l₂✝ g Z = Dl l₃✝ g Z  ⊢ Dl l₁✝ g Z = Dl l₃✝ g Z -/ grind
  --> l✝¹ m✝ l✝ : List (Fin 3)  ⊢ Dl (y✝ :: x✝ :: l✝) g Z = Dl (x✝ :: y✝ :: l✝) g Z
  simp only [Dl]; refine c _ (a.eventually_analyticAt.mono fun z a => ?_)
  --> z : V;  a : AA g z  ⊢ dd x✝ (dd y✝ g) z = dd y✝ (dd x✝ g) z
  unfold dd; /-> ⊢ (fderiv ℂ (fun Z => (fderiv ℂ g Z) (Pi.single y✝ 1)) z) (Pi.single x✝ 1) = (fderiv ℂ (fun Z => (fderiv ℂ g Z) (Pi.single x✝ 1)) z) (Pi.single y✝ 1) -/ simpa [fderiv_clm_apply a.fderiv.differentiableAt] using a.contDiffAt.isSymmSndFDerivAt_of_omega _ _
@[fun_prop] lemma J_an (a : AA g Z) : AA (J P g) Z := by
  induction' P using MvPolynomial.induction_on with _ _ _ p q _ _ p generalizing g; simp; fun_prop; rw [J_add]; /-> p✝ q✝ : MvPolynomial (Fin 3) ℂ;  p : ∀ {g : V → ℂ}, AA g Z → AA (J p✝ g) Z;  q : ∀ {g : V → ℂ}, AA g Z → AA (J q✝ g) Z  ⊢ AA (fun Z => J p✝ g Z + J q✝ g Z) Z -/ exact (p a).add (q a)
  --> p✝ : MvPolynomial (Fin 3) ℂ;  n✝ : Fin 3;  p : ∀ {g : V → ℂ}, AA g Z → AA (J p✝ g) Z
  --> ⊢ AA (J (p✝ * MvPolynomial.X n✝) g) Z
  exact (p (dd_an a)).congr (a.eventually_analyticAt.mono fun _ a => (J_X a).symm)
lemma J_fadd (a : AA f Z) (b : AA g Z) : J P (fun z => f z + g z) Z = J P f Z + J P g Z := by
  induction' P using MvPolynomial.induction_on with _ _ _ p q _ _ p generalizing f g; simp [mul_add]; simp [*]; /-> p✝ q✝ : MvPolynomial (Fin 3) ℂ;  p : ∀ {f g : V → ℂ}, AA f Z → AA g Z → J p✝ (fun z => f z + g z) Z = J p✝ f Z + J p✝ g Z;  q : ∀ {f g : V → ℂ}, AA f Z → AA g Z → J q✝ (fun z => f z + g z) Z = J q✝ f Z + J q✝ g Z  ⊢ J p✝ f Z + J p✝ g Z + (J q✝ f Z + J q✝ g Z) = J p✝ f Z + J q✝ f Z + (J p✝ g Z + J q✝ g Z) -/ ring
  --> p✝ : MvPolynomial (Fin 3) ℂ;  n✝ : Fin 3
  --> p : ∀ {f g : V → ℂ}, AA f Z → AA g Z → J p✝ (fun z => f z + g z) Z = J p✝ f Z + J p✝ g Z
  --> ⊢ J (p✝ * MvPolynomial.X n✝) (fun z => f z + g z) Z = J (p✝ * MvPolynomial.X n✝) f Z + J (p✝ * MvPolynomial.X n✝) g Z
  sf [J_X, ← p]; /-> ⊢ J p✝ (dd n✝ fun z => f z + g z) Z = J p✝ (fun z => dd n✝ f z + dd n✝ g z) Z -/ exact J_congr (a.eventually_analyticAt.mp (b.eventually_analyticAt.mono fun _ b a => dd_add a b))
lemma J_fmul (a : AA g Z) : J P (c * g ·) Z = c * J P g Z := by
  induction' P using MvPolynomial.induction_on with _ _ _ p q _ _ p generalizing g; simp; ring; simp [*]; /-> p✝ q✝ : MvPolynomial (Fin 3) ℂ;  p : ∀ {g : V → ℂ}, AA g Z → J p✝ (fun x => c * g x) Z = c * J p✝ g Z;  q : ∀ {g : V → ℂ}, AA g Z → J q✝ (fun x => c * g x) Z = c * J q✝ g Z  ⊢ c * J p✝ g Z + c * J q✝ g Z = c * (J p✝ g Z + J q✝ g Z) -/ ring
  --> p✝ : MvPolynomial (Fin 3) ℂ;  n✝ : Fin 3
  --> p : ∀ {g : V → ℂ}, AA g Z → J p✝ (fun x => c * g x) Z = c * J p✝ g Z
  --> ⊢ J (p✝ * MvPolynomial.X n✝) (fun x => c * g x) Z = c * J (p✝ * MvPolynomial.X n✝) g Z
  sf [J_X, ← p]; /-> ⊢ J p✝ (dd n✝ fun x => c * g x) Z = J p✝ (fun x => c * dd n✝ g x) Z -/ exact J_ev a fun _ _ => by sf [dd_mul]; /-> x✝ : AA g x✝¹  ⊢ c * dd n✝ g x✝¹ + dd n✝ (fun z => c) x✝¹ * g x✝¹ = c * dd n✝ g x✝¹ -/ simp
lemma J_fsum {ι} (s : Finset ι) {f : ι → V → ℂ} (a : ∀ i, AA (f i) Z) : J P (fun z => ∑ i ∈ s, f i z) Z = ∑ i ∈ s, J P (f i) Z := by
  induction' s using cons_induction with _ _ _ ih; /-> ⊢ J P (fun z => ∑ i ∈ ∅, f i z) Z = ∑ i ∈ ∅, J P (f i) Z -/ simpa using @J_fmul (fun _ => 0) Z P 0 fp
  --> a✝ : ι;  h✝ : a✝ ∉ s✝;  ih : J P (fun z => ∑ i ∈ s✝, f i z) Z = ∑ i ∈ s✝, J P (f i) Z
  --> ⊢ J P (fun z => ∑ i ∈ cons a✝ s✝ h✝, f i z) Z = ∑ i ∈ cons a✝ s✝ h✝, J P (f i) Z
  sf [sum_cons, J_fadd, ih]
lemma J_mul (a : AA g Z) : J (P * Q) g Z = J P (J Q g) Z := by
  induction' Q using MvPolynomial.induction_on with _ _ _ p q _ _ p generalizing g; simp [mul_comm P, J_fmul a]; /-> p✝ q✝ : MvPolynomial (Fin 3) ℂ;  p : ∀ {g : V → ℂ}, AA g Z → J (P * p✝) g Z = J P (J p✝ g) Z;  q : ∀ {g : V → ℂ}, AA g Z → J (P * q✝) g Z = J P (J q✝ g) Z  ⊢ J (P * (p✝ + q✝)) g Z = J P (J (p✝ + q✝) g) Z -/ sf [mul_add, J_add, J_fadd, p, q]
  --> p✝ : MvPolynomial (Fin 3) ℂ;  n✝ : Fin 3;  p : ∀ {g : V → ℂ}, AA g Z → J (P * p✝) g Z = J P (J p✝ g) Z
  --> ⊢ J (P * (p✝ * MvPolynomial.X n✝)) g Z = J P (J (p✝ * MvPolynomial.X n✝) g) Z
  sf [← mul_assoc, J_X, p]; /-> ⊢ J P (J p✝ (dd n✝ g)) Z = J P (J (p✝ * MvPolynomial.X n✝) g) Z -/ exact (J_ev a fun _ => J_X).symm
lemma J_tr : J P (fun z => g (z + Y)) Z = J P g (Z + Y) := by
  unfold J; congr! 3; generalize Multiset.toList _ = l
  --> x✝ : Fin 3 →₀ ℕ;  l : List (Fin 3)  ⊢ Dl l (fun z => g (z + Y)) Z = Dl l g (Z + Y)
  induction' l with i l ih generalizing g; /-> ⊢ Dl [] (fun z => g (z + Y)) Z = Dl [] g (Z + Y) -/ rfl
  --> i : Fin 3;  ih : ∀ {g : V → ℂ}, Dl l (fun z => g (z + Y)) Z = Dl l g (Z + Y)
  --> ⊢ Dl (i :: l) (fun z => g (z + Y)) Z = Dl (i :: l) g (Z + Y)
  rw [Dl, Dl, ← ih]; unfold dd; /-> ⊢ Dl l (fun Z => (fderiv ℂ (fun z => g (z + Y)) Z) (Pi.single i 1)) Z = Dl l (fun z => (fderiv ℂ g (z + Y)) (Pi.single i 1)) Z -/ simp only [fderiv_comp_add_right]
def mz (Z : V) (i) (P : Pl) := C (Z i) * P + pderiv i P
lemma J_co (a : AA g Z) : J P (fun z => z i * g z) Z = J (mz Z i P) g Z := by
  induction' P using MvPolynomial.induction_on with _ _ _ p q _ j p generalizing g; simp [mz]; ring; simp [*, mz]; /-> p✝ q✝ : MvPolynomial (Fin 3) ℂ;  p : ∀ {g : V → ℂ}, AA g Z → J p✝ (fun z => z i * g z) Z = J (mz Z i p✝) g Z;  q : ∀ {g : V → ℂ}, AA g Z → J q✝ (fun z => z i * g z) Z = J (mz Z i q✝) g Z  ⊢ Z i * J p✝ g Z + J ((pderiv i) p✝) g Z + (Z i * J q✝ g Z + J ((pderiv i) q✝) g Z) = Z i * (J p✝ g Z + J q✝ g Z) + (J ((pderiv i) p✝) g Z + J ((pderiv i) q✝) g Z) -/ ring
  --> p✝ : MvPolynomial (Fin 3) ℂ;  j : Fin 3
  --> p : ∀ {g : V → ℂ}, AA g Z → J p✝ (fun z => z i * g z) Z = J (mz Z i p✝) g Z
  --> ⊢ J (p✝ * MvPolynomial.X j) (fun z => z i * g z) Z = J (mz Z i (p✝ * MvPolynomial.X j)) g Z
  rw [J_X fp, J_ev a fun _ _ => dd_mul fp fp]; sf [dd_ap, J_fadd, p, J_fmul]
  --> ⊢ J (mz Z i p✝) (dd j g) Z + (if i = j then 1 else 0) * J p✝ g Z = J (mz Z i (p✝ * MvPolynomial.X j)) g Z
  by_cases h : i = j <;> simp [mz, h, J_X a, mul_comm (xx j)]; /-> h : i = j  ⊢ Z j * J p✝ (dd j g) Z + J ((pderiv j) p✝) (dd j g) Z + J p✝ g Z = Z j * J p✝ (dd j g) Z + (J p✝ g Z + J ((pderiv j) p✝) (dd j g) Z) -/ ring
lemma J_push (a : AA φ Z) (b : AA h Z) : ∃ M, ∀ g, AA g (φ Z) → J P (fun z => h z * g (φ z)) Z = J M g (φ Z) := by
  induction' P using MvPolynomial.induction_on with c _ _ p q _ i p generalizing h
  --> c : ℂ  ⊢ ∃ M, ∀ (g : V → ℂ), AA g (φ Z) → J (C c) (fun z => h z * g (φ z)) Z = J M g (φ Z)
  · exact ⟨C (c * h Z), by simp [mul_assoc]⟩
  --> p✝ q✝ : MvPolynomial (Fin 3) ℂ
  --> p : ∀ {h : V → ℂ}, AA h Z → ∃ M, ∀ (g : V → ℂ), AA g (φ Z) → J p✝ (fun z => h z * g (φ z)) Z = J M g (φ Z)
  --> q : ∀ {h : V → ℂ}, AA h Z → ∃ M, ∀ (g : V → ℂ), AA g (φ Z) → J q✝ (fun z => h z * g (φ z)) Z = J M g (φ Z)
  --> ⊢ ∃ M, ∀ (g : V → ℂ), AA g (φ Z) → J (p✝ + q✝) (fun z => h z * g (φ z)) Z = J M g (φ Z)
  · obtain ⟨M, p⟩ := p b; obtain ⟨N, q⟩ := q b; exact ⟨M + N, by simp +contextual [p, q]⟩
  --> p✝ : MvPolynomial (Fin 3) ℂ;  i : Fin 3
  --> p : ∀ {h : V → ℂ}, AA h Z → ∃ M, ∀ (g : V → ℂ), AA g (φ Z) → J p✝ (fun z => h z * g (φ z)) Z = J M g (φ Z)
  --> ⊢ ∃ M, ∀ (g : V → ℂ), AA g (φ Z) → J (p✝ * MvPolynomial.X i) (fun z => h z * g (φ z)) Z = J M g (φ Z)
  have k := analyticAt_pi_iff.1 a
  --> k : ∀ (i : Fin 3), AA (fun x => φ x i) Z
  have ⟨M, m⟩ := @p (dd i h) fp
  --> M : Pl;  m : ∀ (g : V → ℂ), AA g (φ Z) → J p✝ (fun z => dd i h z * g (φ z)) Z = J M g (φ Z)
  choose N n using fun j => @p (fun z => h z * dd i (φ · j) z) fp
  --> N : Fin 3 → Pl
  --> n : ∀ (j : Fin 3) (g : V → ℂ), AA g (φ Z) → J p✝ (fun z => h z * dd i (fun x => φ x j) z * g (φ z)) Z = J (N j) g (φ Z)
  refine ⟨∑ j, N j * xx j + M, fun g c => ?_⟩
  --> g : V → ℂ;  c : AA g (φ Z)
  --> ⊢ J (p✝ * MvPolynomial.X i) (fun z => h z * g (φ z)) Z = J (∑ j, N j * MvPolynomial.X j + M) g (φ Z)
  have d := c.fun_comp a; have e j := (dd_an (i := j) c).fun_comp a
  --> d : AA (fun x => g (φ x)) Z;  e : ∀ (j : Fin 3), AA (fun x => dd j g (φ x)) Z
  rw [J_X (b.fun_mul d), J_add]; simp only [J_sum, J_X c, ← m _ c]; rw [← sum_congr rfl fun j _ => n j _ (dd_an (i := j) c)]
  --> ⊢ J p✝ (dd i fun i => h i * g (φ i)) Z = ∑ j, J p✝ (fun z => h z * dd i (fun x => φ x j) z * dd j g (φ z)) Z + J p✝ (fun z => dd i h z * g (φ z)) Z
  have e j := (b.fun_mul (dd_an (i := i) (k j))).fun_mul (e j)
  --> e : ∀ (j : Fin 3), AA (fun i_1 => h i_1 * dd i (fun x => φ x j) i_1 * dd j g (φ i_1)) Z
  rw [← J_fsum _ e, ← J_fadd (analyticAt_fun_sum _ fun j _ => e j) ((dd_an b).fun_mul d)]; apply J_congr
  --> ⊢ ∀ᶠ (z : V) in 𝓝 Z, dd i (fun i => h i * g (φ i)) z = ∑ c, h z * dd i (fun x => φ x c) z * dd c g (φ z) + dd i h z * g (φ z)
  filter_upwards [a.eventually_analyticAt, b.eventually_analyticAt, a.continuousAt.eventually c.eventually_analyticAt] with z a b c
  --> z : V;  a : AA φ z;  b : AA h z;  c : AA g (φ z)
  simp only [dd_mul b (c.fun_comp a), dd_chain a c, mul_sum, mul_assoc]
def sw (Z : V) : V := fun i => Z i.rev
@[simp] lemma sw_sw : sw (sw Z) = Z := by ext; /-> x✝ : Fin 3  ⊢ sw (sw Z) x✝ = Z x✝ -/ simp [sw]
@[fun_prop] lemma sw_an : AA sw Z := .pi fun _ => an_ap _
lemma J_rev (a : AA g (sw Z)) : J (rv P) g (sw Z) = J P (fun z => g (sw z)) Z := by
  induction' P using MvPolynomial.induction_on with _ _ _ p q _ j p generalizing g; simp; /-> p✝ q✝ : MvPolynomial (Fin 3) ℂ;  p : ∀ {g : V → ℂ}, AA g (sw Z) → J ((rename Fin.rev) p✝) g (sw Z) = J p✝ (fun z => g (sw z)) Z;  q : ∀ {g : V → ℂ}, AA g (sw Z) → J ((rename Fin.rev) q✝) g (sw Z) = J q✝ (fun z => g (sw z)) Z  ⊢ J ((rename Fin.rev) (p✝ + q✝)) g (sw Z) = J (p✝ + q✝) (fun z => g (sw z)) Z -/ simp [*]
  --> p✝ : MvPolynomial (Fin 3) ℂ;  j : Fin 3
  --> p : ∀ {g : V → ℂ}, AA g (sw Z) → J ((rename Fin.rev) p✝) g (sw Z) = J p✝ (fun z => g (sw z)) Z
  --> ⊢ J ((rename Fin.rev) (p✝ * MvPolynomial.X j)) g (sw Z) = J (p✝ * MvPolynomial.X j) (fun z => g (sw z)) Z
  rw [map_mul, rename_X, J_X a, J_X (a.fun_comp sw_an), p fp]
  --> ⊢ J p✝ (fun z => dd j.rev g (sw z)) Z = J p✝ (dd j fun x => g (sw x)) Z
  refine J_congr ((sw_an.continuousAt.eventually a.eventually_analyticAt).mono fun z a => ?_)
  --> z : V;  a : AA g (sw z)  ⊢ dd j.rev g (sw z) = dd j (fun x => g (sw x)) z
  simp [dd_chain sw_an a, sw, dd_ap, Fin.rev_eq_iff]
lemma Dl_star (l) : Dl l (star ∘ g ∘ star) = star ∘ Dl l g ∘ star := by
  induction' l with i l ih generalizing g; /-> ⊢ Dl [] (star ∘ g ∘ star) = star ∘ Dl [] g ∘ star -/ rfl
  --> i : Fin 3;  ih : ∀ {g : V → ℂ}, Dl l (star ∘ g ∘ star) = star ∘ Dl l g ∘ star
  --> ⊢ Dl (i :: l) (star ∘ g ∘ star) = star ∘ Dl (i :: l) g ∘ star
  rw [Dl, Dl, ← ih]; congr 1; ext z
  --> z : V  ⊢ dd i (star ∘ g ∘ star) z = (star ∘ dd i g ∘ star) z
  by_cases h : DifferentiableAt ℂ g (star z)
  --> h : DifferentiableAt ℂ g (star z)
  · simpa [dd] using congr($(h.hasFDerivAt.star_star.fderiv) (Pi.single i 1))
  --> h : ¬DifferentiableAt ℂ g (star z)
  rw [dd, fderiv_zero_of_not_differentiableAt fun d => h (by simpa [Function.comp_def] using d.star_star)]; /-> ⊢ 0 (Pi.single i 1) = (star ∘ dd i g ∘ star) z -/ simp [dd, fderiv_zero_of_not_differentiableAt h]
lemma J_star : J (cj P) (star ∘ g ∘ star) (star Z) = conj (J P g Z) := by
  induction P using MvPolynomial.induction_on' <;> simp only [map_monomial, J_mon, Dl_star, map_add, J_add, *]; /-> u✝ : Fin 3 →₀ ℕ;  a✝ : ℂ  ⊢ (starRingEnd ℂ) a✝ * (star ∘ Dl (Finsupp.toMultiset u✝).toList g ∘ star) (star Z) = (starRingEnd ℂ) (a✝ * Dl (Finsupp.toMultiset u✝).toList g Z) -/ simp
lemma D_open : IsOpen {z | D z} := (isOpen_lt fp fp).and (isOpen_lt fp fp)
lemma An.star (a : An g) : An (star ∘ g ∘ star) := fun z d => by
  --> ⊢ AA (Star.star ∘ g ∘ Star.star) z
  obtain ⟨p, r, l, e, h⟩ := a (Star.star z) d
  --> p : FormalMultilinearSeries ℂ V ℂ;  r : ENNReal;  l : r ≤ p.radius;  e : 0 < r
  --> h : ∀ {y : V}, y ∈ Metric.eball 0 r → HasSum (fun n => (p n) fun x => y) (g (Star.star z + y))
  let q n := MultilinearMap.mkContinuous (𝕜 := ℂ) ⟨fun v => conj (p n (Star.star v)), by simp [← Function.update_star], by simp [← Function.update_star]⟩ ‖p n‖ fun v => by simpa using (p n).le_opNorm (Star.star v)
  exact ⟨q, r, l.trans (FormalMultilinearSeries.radius_le_of_le fun n => MultilinearMap.mkContinuous_norm_le _ ps _), e, fun {y} m => by simpa [q, Pi.star_def fun _ => y] using (@h (Star.star y) (by simpa [enorm] using m)).star⟩
lemma jet_ms (P) (d : D Z) : ∃ σ : Ms X, ∀ g, An g → σ (g ·) = J P g Z := by
  induction' P using MvPolynomial.induction_on' with a c _ _ p q; swap
  --> p✝ q✝ : MvPolynomial (Fin 3) ℂ;  p : ∃ σ, ∀ (g : V → ℂ), An g → (ap σ fun x => g ↑x) = J p✝ g Z
  --> q : ∃ σ, ∀ (g : V → ℂ), An g → (ap σ fun x => g ↑x) = J q✝ g Z
  --> ⊢ ∃ σ, ∀ (g : V → ℂ), An g → (ap σ fun x => g ↑x) = J (p✝ + q✝) g Z
  · obtain ⟨M, p⟩ := p; obtain ⟨N, q⟩ := q; /-> M : Ms X;  p : ∀ (g : V → ℂ), An g → (ap M fun x => g ↑x) = J p✝ g Z;  N : Ms X;  q : ∀ (g : V → ℂ), An g → (ap N fun x => g ↑x) = J q✝ g Z -/ exact ⟨M + N, by simp +contextual [p, q]⟩
  --> a : Fin 3 →₀ ℕ;  c : ℂ  ⊢ ∃ σ, ∀ (g : V → ℂ), An g → (ap σ fun x => g ↑x) = J ((monomial a) c) g Z
  simp only [J_mon]; generalize Multiset.toList _ = l
  --> l : List (Fin 3)  ⊢ ∃ σ, ∀ (g : V → ℂ), An g → (ap σ fun x => g ↑x) = c * Dl l g Z
  induction' l with i l ih; /-> ⊢ ∃ σ, ∀ (g : V → ℂ), An g → (ap σ fun x => g ↑x) = c * Dl [] g Z -/ exact ⟨c • .dirac ⟨Z, d⟩, by simp [Ms.smul_ap, Dl]⟩
  --> i : Fin 3;  ih : ∃ σ, ∀ (g : V → ℂ), An g → (ap σ fun x => g ↑x) = c * Dl l g Z
  --> ⊢ ∃ σ, ∀ (g : V → ℂ), An g → (ap σ fun x => g ↑x) = c * Dl (i :: l) g Z
  obtain ⟨σ, ih⟩ := ih
  --> σ : Ms X;  ih : ∀ (g : V → ℂ), An g → (ap σ fun x => g ↑x) = c * Dl l g Z
  obtain ⟨r, _, n, m⟩ : ∃ r : X → ℂ, Continuous r ∧ (∀ x, r x ≠ 0) ∧ ∀ x t, ‖t‖ ≤ 1 → D (x.1 + (t * r x) • (Pi.single i 1 : V)) := by
    have p (x : X) := (D_open.isClosed_compl.notMem_iff_infDist_pos ⟨0, by simp [D]⟩).1 (not_not.2 x.2)
    --> p : ∀ (x : X), 0 < Metric.infDist ↑x {z | D z}ᶜ
    refine ⟨fun x => Metric.infDist x.1 {z | D z}ᶜ / 2, fp, fun x => by simp [(p x).ne'], fun x t l => not_not.1 (Metric.notMem_of_dist_lt_infDist (x := x.1) (s := {z | D z}ᶜ) ?_)⟩
    --> ih : ∀ (g : V → ℂ), An g → (ap σ fun x => g ↑x) = c * Dl l✝ g Z;  x : X;  t : ℂ;  l : ‖t‖ ≤ 1
    --> ⊢ dist (↑x) (↑x + (t * (fun x => ↑(Metric.infDist ↑x {z | D z}ᶜ) / 2) x) • Pi.single i 1) < Metric.infDist ↑x {z | D z}ᶜ
    simp [norm_smul, Pi.norm_single, abs_of_pos (p x)]; /-> ⊢ ‖t‖ * (Metric.infDist ↑x {z | D z}ᶜ / 2) < Metric.infDist ↑x {z | D z}ᶜ -/ nlinarith [p x]
  let e (t : ℝ) := circleMap 0 1 (2*Real.pi*t)
  refine ⟨((σ.prod .leb).mul (fun p => (r p.1)⁻¹ * (e p.2)⁻¹) (by fun_prop (disch := simp [n, e]))).map fun p => ⟨_, m p.1 (e p.2) (by simp [e])⟩, fun g s => ?_⟩
  --> g : V → ℂ;  s : An g
  --> ⊢ (ap (((σ.prod Ms.leb).mul (fun p => (r p.1)⁻¹ * (e ↑p.2)⁻¹) ⋯).map (fun p => ⟨↑p.1 + (e ↑p.2 * r p.1) • Pi.single i 1, ⋯⟩) ⋯) fun x => g ↑x) = c * Dl (i :: l) g Z
  rw [Dl, ← ih _ fun z d => dd_an (s z d), Ms.map_ap, Ms.mul_ap, Ms.prod_ap]; congr! 2 with x
  --> x : X
  --> ⊢ (ap Ms.leb fun y => (r (x, y).1)⁻¹ * (e ↑(x, y).2)⁻¹ * g ↑⟨↑(x, y).1 + (e ↑(x, y).2 * r (x, y).1) • Pi.single i 1, ⋯⟩) = dd i g ↑x
  have d t (l : ‖t‖ ≤ 1) := (s _ (m x t l)).differentiableAt.hasFDerivAt.comp_hasDerivAt t (((hasDerivAt_mul_const (r x)).smul_const _).const_add _)
  --> d : ∀ (t : ℂ), ‖t‖ ≤ 1 → HasDerivAt (g ∘ fun x_1 => ↑x + (x_1 * r x) • Pi.single i 1) ((fderiv ℂ g (↑x + (t * r x) • Pi.single i 1)) (r x • Pi.single i 1)) t
  have := DifferentiableOn.deriv_eq_smul_circleIntegral (c := 0) one_pos fun t l => (d t (by simpa using l)).differentiableAt.differentiableWithinAt
  --> this : ∮ (z : ℂ) in C(0, 1), (1 / (z - 0) ^ 2) • (g ∘ fun x_1 => ↑x + (x_1 * r x) • Pi.single i 1) z = (2 * ↑Real.pi * I) • deriv (g ∘ fun x_1 => ↑x + (x_1 * r x) • Pi.single i 1) 0
  rw [(d 0 sp).deriv] at this
  --> this : … = (2 * ↑Real.pi * I) • (fderiv ℂ g (↑x + (0 * r x) • Pi.single i 1)) (r x • Pi.single i 1)
  dsimp only; rw [Ms.leb_eq fun t => (r x)⁻¹ * (e t)⁻¹ * g (x.1 + (e t * r x) • (Pi.single i 1 : V)), intervalIntegral.integral_comp_mul_left (fun t => (r x)⁻¹ * (circleMap 0 1 t)⁻¹ * g (x.1 + (circleMap 0 1 t * r x) • (Pi.single i 1 : V))) sp]
  --> ⊢ (2 * Real.pi)⁻¹ • ∫ (x_1 : ℝ) in 2 * Real.pi * 0..2 * Real.pi * 1, (r x)⁻¹ * (circleMap 0 1 x_1)⁻¹ * g (↑x + (circleMap 0 1 x_1 * r x) • Pi.single i 1) = dd i g ↑x
  have k (a b : ℂ) : a * I * ((a^2)⁻¹ * b) = I * (a⁻¹ * b) := by clear * -; grind
  simp [circleIntegral, k] at this; specialize n x
  --> n : r x ≠ 0
  --> this : I * ∫ (x_1 : ℝ) in 0..2 * Real.pi, (circleMap 0 1 x_1)⁻¹ * g (↑x + (circleMap 0 1 x_1 * r x) • Pi.single i 1) = 2 * ↑Real.pi * I * (r x * (fderiv ℂ g ↑x) (Pi.single i 1))
  simp only [mul_assoc, intervalIntegral.integral_const_mul]; simp
  --> ⊢ (↑Real.pi)⁻¹ * 2⁻¹ * ((r x)⁻¹ * ∫ (x_1 : ℝ) in 0..2 * Real.pi, (circleMap 0 1 x_1)⁻¹ * …) = dd i g ↑x
  generalize intervalIntegral (E := ℂ) .. = w at this ⊢
  --> w : ℂ;  this : I * w = 2 * ↑Real.pi * I * (r x * (fderiv ℂ g ↑x) (Pi.single i 1))
  --> ⊢ (↑Real.pi)⁻¹ * 2⁻¹ * ((r x)⁻¹ * w) = dd i g ↑x
  rw [dd]; field_simp; /-> ⊢ w = ↑Real.pi * 2 * r x * (fderiv ℂ g ↑x) (Pi.single i 1) -/ exact mul_left_cancel₀ Complex.I_ne_zero (by linear_combination this)
def Dg (n) (P : Pl) := P.totalDegree ≤ n
namespace Dg
lemma mono (h : Dg n P) (l : n ≤ m) : Dg m P := h.trans l
lemma C : Dg 0 (C c) := by simp [Dg]
lemma X : Dg 1 (xx i) := by simp [Dg]
lemma add (p : Dg n P) (q : Dg m Q) : Dg (max n m) (P + Q) := (totalDegree_add ..).trans (max_le_max p q)
lemma sub (p : Dg n P) (q : Dg m Q) : Dg (max n m) (P - Q) := (totalDegree_sub ..).trans (max_le_max p q)
lemma mul (p : Dg n P) (q : Dg m Q) : Dg (n + m) (P * Q) := (totalDegree_mul ..).trans (add_le_add p q)
lemma iff : Dg n P ↔ ∀ a, coeff a P ≠ 0 → a 0 + a 1 + a 2 ≤ n := by simp [Dg, totalDegree, Finsupp.sum_fintype, Fin.sum_univ_three]
lemma pd (p : Dg n P) : Dg n (pderiv i P) := iff.2 fun a h => by have := iff.1 p _ (left_ne_zero_of_mul (coeff_pderiv P a ▸ h)); simp at this; /-> this : a 0 + (fun₀ | i => 1) 0 + (a 1 + (fun₀ | i => 1) 1) + (a 2 + (fun₀ | i => 1) 2) ≤ n  ⊢ a 0 + a 1 + a 2 ≤ n -/ omega
end Dg
def mo (i j k : ℕ) (z : V) := z 0^i * z 1^j * z 2^k
@[fun_prop] lemma mo_an : AA (mo i j k) Z := by unfold mo; /-> ⊢ AA (fun z => z 0 ^ i * z 1 ^ j * z 2 ^ k) Z -/ fun_prop
def mm (P i j k) := J P (mo i j k) 0
lemma mm_pd : mm (pderiv 0 P) i j k = mm P (i+1) j k ∧ mm (pderiv 1 P) i j k = mm P i (j+1) k ∧ mm (pderiv 2 P) i j k = mm P i j (k+1) := by
  have h d : mm (pderiv d P) i j k = J P (fun z => z d * mo i j k z) 0 := by simp [J_co mo_an, mz, mm]
  simp only [h]; unfold mm mo; /-> ⊢ J P (fun z => z 0 * (z 0 ^ i * z 1 ^ j * z 2 ^ k)) 0 = J P (fun z => z 0 ^ (i + 1) * z 1 ^ j * z 2 ^ k) 0 ∧ J P (fun z => z 1 * (z 0 ^ i * z 1 ^ j * z 2 ^ k)) 0 = J P (fun z => z 0 ^ i * z 1 ^ (j + 1) * z 2 ^ k) 0 ∧ J P (fun z => z 2 * (z 0 ^ i * z 1 ^ j * z 2 ^ k)) 0 = J P (fun z => z 0 ^ i * z 1 ^ j * z 2 ^ (k + 1)) 0 -/ and_intros <;> cr
def ix (i j k : ℕ) := Finsupp.equivFunOnFinite.symm ![i, j, k]
lemma ix_eq : ix i j k = a ↔ i = a 0 ∧ j = a 1 ∧ k = a 2 := by simp [ix, Finsupp.ext_iff, Fin.forall_fin_succ]
def f3 (i j k : ℕ) : ℂ := (i.factorial : ℂ)⁻¹ * (j.factorial : ℂ)⁻¹ * (k.factorial : ℂ)⁻¹
lemma mm_coeff (i j k) : coeff (ix i j k) P = mm P i j k * f3 i j k := by
  have h d i j k : ix i j k + .single d 1 = ![ix (i+1) j k, ix i (j+1) k, ix i j (k+1)] d := by fin_cases d <;> exact (ix_eq.2 (by simp [ix])).symm
  induction' i with i ih generalizing P; induction' j with i ih generalizing P; induction' k with i ih generalizing P
  --> ⊢ coeff (ix 0 0 0) P = mm P 0 0 0 * f3 0 0 0
  · rw [ix_eq (a := 0) |>.2 sp]; unfold mm mo; simp [f3]
    --> ⊢ coeff 0 P = J P (fun z => 1) 0
    induction' P using MvPolynomial.induction_on with _ _ _ _ _ P; simp; /-> p✝ q✝ : MvPolynomial (Fin 3) ℂ;  a✝¹ : coeff 0 p✝ = J p✝ (fun z => 1) 0;  a✝ : coeff 0 q✝ = J q✝ (fun z => 1) 0  ⊢ coeff 0 (p✝ + q✝) = J (p✝ + q✝) (fun z => 1) 0 -/ simp [*]
    --> P : MvPolynomial (Fin 3) ℂ;  n✝ : Fin 3;  a✝ : coeff 0 P = J P (fun z => 1) 0
    --> ⊢ coeff 0 (P * MvPolynomial.X n✝) = J (P * MvPolynomial.X n✝) (fun z => 1) 0
    rw [J_X fp, show dd _ _ = _ from funext (@dd_const · 1 _)]; /-> ⊢ coeff 0 (P * MvPolynomial.X n✝) = J P (fun x => 0) 0 -/ simpa [coeff_mul_X'] using (@J_fmul (fun _ => 0) 0 P 0 fp).symm
  --> ih : ∀ {P : Pl}, coeff (ix 0 0 i) P = mm P 0 0 i * f3 0 0 i
  --> ⊢ coeff (ix 0 0 (i + 1)) P = mm P 0 0 (i + 1) * f3 0 0 (i + 1)
  all_goals have a := @ih (pderiv 0 P); have b := @ih (pderiv 1 P); have c := @ih (pderiv 2 P); have := i.cast_add_one_ne_zero (R := ℂ); simp [coeff_pderiv, h, mm_pd, f3, Nat.factorial_succ] at a b c ⊢; simp only [show ∀ i j k d, ix i j k d = ![i, j, k] d from fun _ _ _ _ => rfl, Matrix.cons_val] at a b c; clear * - a b c this; grind
lemma mm_ext (h : ∀ i j k, mm P i j k = mm Q i j k) : P = Q := by ext a; rw [← ix_eq (a := a) |>.2 ⟨rfl, rfl, rfl⟩]; /-> a : Fin 3 →₀ ℕ  ⊢ coeff (ix (a 0) (a 1) (a 2)) P = coeff (ix (a 0) (a 1) (a 2)) Q -/ simp only [mm_coeff, h]
lemma mm_rv : mm (rv P) i j k = mm P k j i := (@J_rev _ 0 _ mo_an).trans (by unfold mm mo; simp [sw]; /-> ⊢ J P (fun z => z 2 ^ i * z 1 ^ j * z 0 ^ k) 0 = J P (fun z => z 0 ^ k * z 1 ^ j * z 2 ^ i) 0 -/ cr)
lemma mm_cj : mm (cj P) i j k = conj (mm P i j k) := by rw [mm, mm, ← J_star]; unfold mo; /-> ⊢ J (cj P) (fun z => z 0 ^ i * z 1 ^ j * z 2 ^ k) 0 = J (cj P) (star ∘ (fun z => z 0 ^ i * z 1 ^ j * z 2 ^ k) ∘ star) (star 0) -/ simp [Function.comp_def]
lemma J_nil (a : AA f Z) (z : f Z = 0) : ∃ n, ∀ g, AA g Z → J P (fun z => f z^n * g z) Z = 0 := by
  induction' P using MvPolynomial.induction_on with _ _ _ p q _ i p; use 1; /-> a✝ : ℂ  ⊢ ∀ (g : V → ℂ), AA g Z → J (C a✝) (fun z => f z ^ 1 * g z) Z = 0 -/ simp [z]
  --> p✝ q✝ : MvPolynomial (Fin 3) ℂ;  p : ∃ n, ∀ (g : V → ℂ), AA g Z → J p✝ (fun z => f z ^ n * g z) Z = 0
  --> q : ∃ n, ∀ (g : V → ℂ), AA g Z → J q✝ (fun z => f z ^ n * g z) Z = 0
  --> ⊢ ∃ n, ∀ (g : V → ℂ), AA g Z → J (p✝ + q✝) (fun z => f z ^ n * g z) Z = 0
  all_goals obtain ⟨n, p⟩ := p
  --> n : ℕ;  p : ∀ (g : V → ℂ), AA g Z → J p✝ (fun z => f z ^ n * g z) Z = 0
  · obtain ⟨m, q⟩ := q
    --> m : ℕ;  q : ∀ (g : V → ℂ), AA g Z → J q✝ (fun z => f z ^ m * g z) Z = 0
    refine ⟨n+m, fun g _ => ?_⟩
    --> g : V → ℂ;  x✝ : AA g Z  ⊢ J (p✝ + q✝) (fun z => f z ^ (n + m) * g z) Z = 0
    have p := p (fun z => f z^m * g z) fp; have q := q (fun z => f z^n * g z) fp; ring_nf at p q ⊢; /-> p✝ : ∀ (g : V → ℂ), AA g Z → J p✝¹ (fun z => f z ^ n * g z) Z = 0;  q✝ : ∀ (g : V → ℂ), AA g Z → J q✝¹ (fun z => f z ^ m * g z) Z = 0;  p : J p✝¹ (fun z => f z ^ n * f z ^ m * g z) Z = 0;  q : J q✝¹ (fun z => f z ^ n * f z ^ m * g z) Z = 0  ⊢ J (p✝¹ + q✝¹) (fun z => f z ^ n * f z ^ m * g z) Z = 0 -/ simp [p, q]
  --> i : Fin 3;  n : ℕ;  p : ∀ (g : V → ℂ), AA g Z → J p✝ (fun z => f z ^ n * g z) Z = 0
  --> ⊢ ∃ n, ∀ (g : V → ℂ), AA g Z → J (p✝ * MvPolynomial.X i) (fun z => f z ^ n * g z) Z = 0
  refine ⟨n+1, fun g b => ?_⟩
  --> g : V → ℂ;  b : AA g Z  ⊢ J (p✝ * MvPolynomial.X i) (fun z => f z ^ (n + 1) * g z) Z = 0
  rw [J_X fp, ← p (fun z => f z * dd i g z + (n+1) * dd i f z * g z) fp]
  --> ⊢ J p✝ (dd i fun z => f z ^ (n + 1) * g z) Z = J p✝ (fun z => f z ^ n * (f z * dd i g z + (↑n + 1) * dd i f z * g z)) Z
  exact J_congr (a.eventually_analyticAt.mp (b.eventually_analyticAt.mono fun _ b a => by sf [dd_mul, dd_pow]; simp; /-> b : AA g x✝;  a : AA f x✝  ⊢ f x✝ ^ (n + 1) * dd i g x✝ + (↑n + 1) * f x✝ ^ n * dd i f x✝ * g x✝ = f x✝ ^ n * (f x✝ * dd i g x✝ + (↑n + 1) * dd i f x✝ * g x✝) -/ ring))
lemma J_geo (a : AA f Z) (z : f Z = 0) : ∃ N, ∀ n ≥ N, ∀ e g, AA g Z → J P (fun z => (1 - f z)⁻¹^e * g z) Z = Σ' l < n, e.multichoose l * J P (fun z => f z^l * g z) Z := by
  have i : AA (fun z => (1 - f z)⁻¹) Z := .fun_inv fp (by simp [z])
  refine (J_nil (P := P) a z).imp fun N h n l e g b => ?_
  --> N : ℕ;  h : ∀ (g : V → ℂ), AA g Z → J P (fun z => f z ^ N * g z) Z = 0;  n : ℕ;  l : n ≥ N;  e : ℕ
  --> g : V → ℂ;  b : AA g Z
  have H k (_ : AA k Z) : J P (fun z => f z^n * g z * k z) Z = 0 := by
    obtain ⟨n, rfl⟩ := exists_add_of_le l; rw [← h (fun z => f z^n * g z * k z) fp]; /-> l : N + n ≥ N  ⊢ J P (fun z => f z ^ (N + n) * g z * k z) Z = J P (fun z => f z ^ N * (f z ^ n * g z * k z)) Z -/ cr
  clear h l; induction' n with n ih generalizing e g; /-> H : ∀ (k : V → ℂ), AA k Z → J P (fun z => f z ^ 0 * g z * k z) Z = 0  ⊢ J P (fun z => (1 - f z)⁻¹ ^ e * g z) Z = ∑ l ∈ range 0, ↑(e.multichoose l) * J P (fun z => f z ^ l * g z) Z -/ simpa [mul_comm] using H _ (i.fun_pow e)
  --> ih : ∀ (e : ℕ) (g : V → ℂ), AA g Z → (∀ (k : V → ℂ), AA k Z → J P (fun z => f z ^ n * g z * k z) Z = 0) → J P (fun z => (1 - f z)⁻¹ ^ e * g z) Z = ∑ l ∈ range n, ↑(e.multichoose l) * J P (fun z => f z ^ l * g z) Z
  --> H : ∀ (k : V → ℂ), AA k Z → J P (fun z => f z ^ (n + 1) * g z * k z) Z = 0
  --> ⊢ … = ∑ l ∈ range (n + 1), …
  induction' e with e je; /-> ⊢ J P (fun z => (1 - f z)⁻¹ ^ 0 * g z) Z = ∑ l ∈ range (n + 1), ↑(Nat.multichoose 0 l) * J P (fun z => f z ^ l * g z) Z -/ simp [sum_range_succ']
  --> je : J P (fun z => (1 - f z)⁻¹ ^ e * g z) Z = ∑ l ∈ range (n + 1), ↑(e.multichoose l) * J P (fun z => f z ^ l * g z) Z
  --> ⊢ J P (fun z => (1 - f z)⁻¹ ^ (e + 1) * g z) Z = ∑ l ∈ range (n + 1), ↑((e + 1).multichoose l) * J P (fun z => f z ^ l * g z) Z
  trans J P (fun z => (1 - f z)⁻¹^e * g z + (1 - f z)⁻¹^(e+1) * (f z * g z)) Z
  --> ⊢ … = J P (fun z => (1 - f z)⁻¹ ^ e * g z + (1 - f z)⁻¹ ^ (e + 1) * (f z * g z)) Z
  · exact J_congr ((a.continuousAt.eventually_ne (z ▸ zero_ne_one)).mono fun z n => by rw [pow_succ]; clear * - n; /-> z : V;  n : f z ≠ 1  ⊢ (1 - f z)⁻¹ ^ e * (1 - f z)⁻¹ * g z = (1 - f z)⁻¹ ^ e * g z + (1 - f z)⁻¹ ^ e * (1 - f z)⁻¹ * (f z * g z) -/ grind)
  --> ⊢ J P (fun z => (1 - f z)⁻¹ ^ e * g z + (1 - f z)⁻¹ ^ (e + 1) * (f z * g z)) Z = …
  rw [J_fadd ((i.fun_pow _).fun_mul b) ((i.fun_pow _).fun_mul fp), je, ih _ _ fp fun k b => by rw [← H k b]; /-> k : V → ℂ;  b : AA k Z  ⊢ J P (fun z => f z ^ n * (f z * g z) * k z) Z = J P (fun z => f z ^ (n + 1) * g z * k z) Z -/ cr]
  --> ⊢ ∑ l ∈ range (n + 1), ↑(e.multichoose l) * J P (fun z => f z ^ l * g z) Z + ∑ l ∈ range n, ↑((e + 1).multichoose l) * J P (fun z => f z ^ l * (f z * g z)) Z = …
  simp [sum_range_succ', Nat.multichoose_succ_succ, add_mul, sum_add_distrib, pow_succ, mul_assoc]; /-> ⊢ ∑ x ∈ range n, ↑(e.multichoose (x + 1)) * J P (fun z => f z ^ x * (f z * g z)) Z + J P (fun z => g z) Z + … = ∑ x ∈ range n, ↑(e.multichoose (x + 1)) * J P (fun z => f z ^ x * (f z * g z)) Z + ∑ x ∈ range n, ↑((e + 1).multichoose x) * J P (fun z => f z ^ x * (f z * g z)) Z + J P (fun z => g z) Z -/ ring
hide J

end LG
end
end

section -- N.lg

def lgPasses (draw : Chance.Draw) : Prop :=
  (((86000 : ℕ) ≤ (Numerics.draws draw (1 : ℕ) (528000000 : ℕ))) ∧ (∀ t : ℕ, t < (2 : ℕ) → ((Numerics.ltrial (Chance.part draw ((2 : ℕ) * t)) (Chance.part draw (((2 : ℕ) * t) + (1 : ℕ)))) = (0 : ℕ)))) ∧
  True
def lgFacts : Prop :=
  (∀ i : ℕ, i < (223 : ℕ) → (∀ j : ℕ, j < ((223 : ℕ) - i) → (∀ k : ℕ, k < (((223 : ℕ) - i) - j) → ((((Numerics.loff (((256 : ℕ) * i) + j)) + k) < (1873200 : ℕ)) ∧ ((Numerics.ldec ((Numerics.loff (((256 : ℕ) * i) + j)) + k)) = (((256 : ℕ) * (((256 : ℕ) * i) + j)) + k)))))) ∧
  (∀ t : ℕ, t < (8192 : ℕ) → ((∑ w ∈ Finset.range (101 : ℕ), (∑ r ∈ Finset.range ((Numerics.ljn w) % (16 : ℕ)), (if ((Numerics.lcan (Numerics.lkind w) ((Numerics.ljt w r) % (64 : ℕ)) (((Numerics.ljt w r) / (64 : ℕ)) % (64 : ℕ))) = t) then ((Numerics.ljw w r) % (16 : ℕ)) else (0 : ℕ)))) = (∑ k ∈ Finset.range (2 : ℕ), (∑ y ∈ Finset.range (4 : ℕ), (∑ z ∈ Finset.range (4 : ℕ), (∑ u ∈ Finset.range (16 : ℕ), (∑ v ∈ Finset.range (16 : ℕ), (if ((Numerics.lcan k (((16 : ℕ) * y) + u) (((16 : ℕ) * z) + v)) = t) then (((Numerics.lwant k y z) * (Numerics.lok y u)) * (Numerics.lok z v)) else (0 : ℕ))))))))) ∧
  (∀ w : ℕ, w < (101 : ℕ) → (((0 : ℝ) < (Numerics.lcen w (0 : ℕ) (0 : ℕ))) ∧ ((((Numerics.lcen w (1 : ℕ) (0 : ℕ)) ^ (2 : ℕ)) < ((Numerics.lcen w (0 : ℕ) (0 : ℕ)) * (Numerics.lcen w (2 : ℕ) (0 : ℕ)))) ∧ (((0 : ℝ) < (Numerics.cabs (Numerics.lcen w (1 : ℕ) (0 : ℕ)) (Numerics.lcen w (1 : ℕ) (1 : ℕ)))) ∧ ((0 : ℝ) < (Numerics.cabs (Numerics.lint w (4 : ℕ) (0 : ℕ)) (Numerics.lint w (4 : ℕ) (1 : ℕ)))))))) ∧
  (∀ i : ℕ, i < (108 : ℕ) → (∀ j : ℕ, j < (108 : ℕ) → ((1657380 : ℕ) ≤ (Numerics.loff (((256 : ℕ) * ((115 : ℕ) + i)) + j))))) ∧
  True
notation "lK" => 108
notation "lN" => 223
notation "lLN" => 24976
notation "lSZ" => 1873200
notation "lNJ" => 101
notation "lNT" => 600
notation "lS0" => 215820
notation "lS1" => 1657380

end

section -- N.lgF



open Numerics
noncomputable section
namespace LG
variable [Th Complex]
def Re.BI := (rtab (fun m_1 => ((m_1 / (256:Nat)) % (256:Nat))) fun (zg_3 : Nat → Complex) m_1 => (if ((m_1 % (256:Nat)) = (0:Nat)) then (1:Complex) else (if (m_1 < (256:Nat)) then (0:Complex) else ((zg_3 (m_1 - (257:Nat))) + (zg_3 (m_1 - (256:Nat)))))))
def Cl.BI (w : Om Complex) := (rtab (fun m_1 => ((m_1 / (256:Nat)) % (256:Nat))) fun (zg_3 : Nat → Nat) m_1 => (if ((m_1 % (256:Nat)) = (0:Nat)) then (pack w fun _ => (1:Nat)) else (if (m_1 < (256:Nat)) then 0 else (pack w fun _ => ((ln (zg_3 (m_1 - (257:Nat)))) + (ln (zg_3 (m_1 - (256:Nat)))))))))
def Ht.BI : Ht := (Ht.iter (fun H => (Ht.add (Ht.nat 1) (Ht.add (Ht.nat 0) (Ht.add H H)))) ((256-1)+1))
lemma Ok.BI [Ln] (i_7 : Nat) : Rl false Ht.BI (Re.BI i_7) fun w => ln (Cl.BI w i_7) := by
  delta Cl.BI Ht.BI; conv => arg 3; fun; delta Re.BI
  beta_reduce; with_reducible exact Rl.tab (fun _ => (Ub.mod 256)) (fun _ H _ _ hz _ => (Rl.pite (Rl.pack Rl.one) (Rl.pite (Rl.pz (h := Ht.nat 0)) (Rl.pack (Rl.add (hz _) (hz _)))))) _
def Re.ST := (rtab (fun m_8 => ((m_8 / (256:Nat)) % (256:Nat))) fun (zg_10 : Nat → Complex) m_8 => (if (m_8 = (0:Nat)) then (1:Complex) else (if ((m_8 < (256:Nat)) ∨ ((m_8 % (256:Nat)) = (0:Nat))) then (0:Complex) else ((zg_10 (m_8 - (257:Nat))) - ((Nat.cast (((m_8 / (256:Nat)) % (256:Nat)) - (1:Nat)):Complex) * (zg_10 (m_8 - (256:Nat))))))))
def Cl.ST (w : Om Complex) := (rtab (fun m_8 => ((m_8 / (256:Nat)) % (256:Nat))) fun (zg_10 : Nat → Nat) m_8 => (if (m_8 = (0:Nat)) then (pack w fun _ => (1:Nat)) else (if ((m_8 < (256:Nat)) ∨ ((m_8 % (256:Nat)) = (0:Nat))) then 0 else (pack w fun _ => ((ln (zg_10 (m_8 - (257:Nat)))) + (w.p - 1) * (((((m_8 / (256:Nat)) % (256:Nat)) - (1:Nat)) * (ln (zg_10 (m_8 - (256:Nat))))) % w.p))))))
def Ht.ST : Ht := (Ht.iter (fun H => (Ht.add (Ht.nat 1) (Ht.add (Ht.nat 0) (Ht.add H (Ht.mul (Ht.nat (256-1)) H))))) ((256-1)+1))
lemma Ok.ST [Ln] (i_14 : Nat) : Rl false Ht.ST (Re.ST i_14) fun w => ln (Cl.ST w i_14) := by
  delta Cl.ST Ht.ST; conv => arg 3; fun; delta Re.ST
  beta_reduce; with_reducible exact Rl.tab (fun _ => (Ub.mod 256)) (fun _ H _ _ hz _ => (Rl.pite (Rl.pack Rl.one) (Rl.pite (Rl.pz (h := Ht.nat 0)) (Rl.pack (Rl.sub (hz _) (Rl.mod (Rl.mul (Rl.nat (Ub.sub (Ub.mod 256))) (hz _)))))))) _
def Re.FA (m_15 : Nat) := (Nat.cast (Nat.factorial (m_15 % (128:Nat))):Complex)
def Cl.FA (w : Om Complex) (m_15 : Nat) := (pack w fun _ => (mfact w.p (m_15 % (128:Nat))))
def Ht.FA : Ht := (Ht.fact (128-1))
lemma Ok.FA [Ln] (m_15 : Nat) : Rl false Ht.FA (Re.FA m_15) fun w => ln (Cl.FA w m_15) := by
  delta Cl.FA Ht.FA; conv => arg 3; fun; delta Re.FA
  --> ⊢ Rl false (Ht.fact (128 - 1)) ↑(m_15 % 128).factorial fun w => ln (pack w fun x => mfact w.p (m_15 % 128))
  beta_reduce; with_reducible exact (Rl.pack (Rl.fact (Ub.mod 128)))
def Re.IF (m_17 : Nat) := (Nat.cast (Nat.factorial (m_17 % (256:Nat))):Complex)⁻¹
def Cl.IF (w : Om Complex) (m_17 : Nat) := (pack w fun _ => (mifact w.p (m_17 % (256:Nat))))
def Ht.IF : Ht := (Ht.ifact (256-1))
lemma Ok.IF [Ln] (m_17 : Nat) : Rl false Ht.IF (Re.IF m_17) fun w => ln (Cl.IF w m_17) := by
  delta Cl.IF Ht.IF; conv => arg 3; fun; delta Re.IF
  --> ⊢ Rl false (Ht.ifact (256 - 1)) (↑(m_17 % 256).factorial)⁻¹ fun w => ln (pack w fun x => mifact w.p (m_17 % 256))
  beta_reduce; with_reducible exact (Rl.pack (Rl.ifact (Ub.mod 256)))
def Re.XP (m_19 : Nat) := ((Nat.cast ((m_19 / (256:Nat)) % (256:Nat)):Complex) ^ (m_19 % (256:Nat)))
def Cl.XP (w : Om Complex) (m_19 : Nat) := (pack w fun _ => (pw w.p ((m_19 / (256:Nat)) % (256:Nat)) (m_19 % (256:Nat))))
def Ht.XP : Ht := (Ht.pow (Ht.nat (256-1)) (256-1))
lemma Ok.XP [Ln] (m_19 : Nat) : Rl false Ht.XP (Re.XP m_19) fun w => ln (Cl.XP w m_19) := by
  delta Cl.XP Ht.XP; conv => arg 3; fun; delta Re.XP
  --> ⊢ Rl false ((Ht.nat (256 - 1)).pow (256 - 1)) (↑(m_19 / 256 % 256) ^ (m_19 % 256)) fun w => ln (pack w fun x => pw w.p (m_19 / 256 % 256) (m_19 % 256))
  beta_reduce; with_reducible exact (Rl.pack (Rl.pow (Rl.nat (Ub.mod 256)) (Ub.mod 256)))
def Re.XF (m_21 : Nat) := ((Re.XP m_21) * (Re.IF (m_21 % (256:Nat))))
def Cl.XF (w : Om Complex) (m_21 : Nat) := (pack w fun _ => ((ln ((Cl.XP w) m_21)) * (ln ((Cl.IF w) (m_21 % (256:Nat))))))
def Ht.XF : Ht := (Ht.mul Ht.XP Ht.IF)
lemma Ok.XF [Ln] (m_21 : Nat) : Rl false Ht.XF (Re.XF m_21) fun w => ln (Cl.XF w m_21) := by
  delta Cl.XF Ht.XF; conv => arg 3; fun; delta Re.XF
  --> ⊢ Rl false (Ht.XP.mul Ht.IF) (Re.XP m_21 * Re.IF (m_21 % 256)) fun w => ln (pack w fun x => ln (Cl.XP w m_21) * ln (Cl.IF w (m_21 % 256)))
  beta_reduce; with_reducible exact (Rl.pack (Rl.mul (Ok.XP _) (Ok.IF _)))
def Re.LM (m_25 : Nat) := ((Re.BI m_25) * ((-(1:Complex)) ^ (((m_25 / (256:Nat)) + m_25) % (2:Nat))))
def Cl.LM (w : Om Complex) (m_25 : Nat) := (pack w fun _ => ((ln ((Cl.BI w) m_25)) * (pw w.p (((w.p - 1) * (1:Nat)) % w.p) (((m_25 / (256:Nat)) + m_25) % (2:Nat)))))
def Ht.LM : Ht := (Ht.mul Ht.BI (Ht.pow (Ht.nat 1) (2-1)))
lemma Ok.LM [Ln] (m_25 : Nat) : Rl false Ht.LM (Re.LM m_25) fun w => ln (Cl.LM w m_25) := by
  delta Cl.LM Ht.LM; conv => arg 3; fun; delta Re.LM
  --> ⊢ Rl false (Ht.BI.mul ((Ht.nat 1).pow (2 - 1))) (Re.BI m_25 * (-1) ^ ((m_25 / 256 + m_25) % 2)) fun w => ln (pack w fun x => ln (Cl.BI w m_25) * pw w.p ((w.p - 1) * 1 % w.p) ((m_25 / 256 + m_25) % 2))
  beta_reduce; with_reducible exact (Rl.pack (Rl.mul (Ok.BI _) (Rl.pow (Rl.mod (Rl.neg Rl.one)) (Ub.mod 2))))
def Re.UM (m_28 : Nat) := ((Re.ST (((m_28 % (256:Nat)) * (256:Nat)) + (m_28 / (256:Nat)))) * (Re.IF (m_28 % (256:Nat))))
def Cl.UM (w : Om Complex) (m_28 : Nat) := (pack w fun _ => ((ln ((Cl.ST w) (((m_28 % (256:Nat)) * (256:Nat)) + (m_28 / (256:Nat))))) * (ln ((Cl.IF w) (m_28 % (256:Nat))))))
def Ht.UM : Ht := (Ht.mul Ht.ST Ht.IF)
lemma Ok.UM [Ln] (m_28 : Nat) : Rl false Ht.UM (Re.UM m_28) fun w => ln (Cl.UM w m_28) := by
  delta Cl.UM Ht.UM; conv => arg 3; fun; delta Re.UM
  --> ⊢ Rl false (Ht.ST.mul Ht.IF) (Re.ST (m_28 % 256 * 256 + m_28 / 256) * Re.IF (m_28 % 256)) fun w => ln (pack w fun x => ln (Cl.ST w (m_28 % 256 * 256 + m_28 / 256)) * ln (Cl.IF w (m_28 % 256)))
  beta_reduce; with_reducible exact (Rl.pack (Rl.mul (Ok.ST _) (Ok.IF _)))
def Re.UU (m_32 : Nat) := (∑ l_34 ∈ Finset.range (((m_32 / (256:Nat)) % (256:Nat)) + (1:Nat)), ((Re.LM (((256:Nat) * (m_32 / (256:Nat))) + l_34)) * (Re.XP (((256:Nat) * l_34) + (m_32 % (256:Nat))))))
def Cl.UU (w : Om Complex) (m_32 : Nat) := (pack w fun _ => (∑ l_34 ∈ Finset.range (((m_32 / (256:Nat)) % (256:Nat)) + (1:Nat)), (((ln ((Cl.LM w) (((256:Nat) * (m_32 / (256:Nat))) + l_34))) * (ln ((Cl.XP w) (((256:Nat) * l_34) + (m_32 % (256:Nat)))))) % w.p)))
def Ht.UU : Ht := (Ht.mul (Ht.mul Ht.LM Ht.XP) (Ht.nat ((256-1)+1)))
lemma Ok.UU [Ln] (m_32 : Nat) : Rl false Ht.UU (Re.UU m_32) fun w => ln (Cl.UU w m_32) := by
  delta Cl.UU Ht.UU; conv => arg 3; fun; delta Re.UU
  --> ⊢ Rl false ((Ht.LM.mul Ht.XP).mul (Ht.nat (256 - 1 + 1))) (∑ l_34 ∈ Finset.range (m_32 / 256 % 256 + 1), Re.LM (256 * (m_32 / 256) + l_34) * Re.XP (256 * l_34 + m_32 % 256)) fun w => ln (pack w fun x => ∑ l_34 ∈ Finset.range (m_32 / 256 % 256 + 1), ln (Cl.LM w (256 * (m_32 / 256) + l_34)) * ln (Cl.XP w (256 * l_34 + m_32 % 256)) % w.p)
  beta_reduce; with_reducible exact (Rl.pack (Rl.sum (Nat.add_le_add (Ub.mod 256) (Nat.le_refl 1)) fun l_34 hl_34 => (Rl.mod (Rl.mul (Ok.LM _) (Ok.XP _)))))
def Re.hf := (2:Complex)⁻¹
def Cl.hf (w : Om Complex) := (pack w fun _ => (minv w.p 2))
def Ht.hf : Ht := (Ht.inv 2)
lemma Ok.hf [Ln] : Rl false Ht.hf Re.hf fun w => ln (Cl.hf w) := by
  delta Cl.hf Ht.hf; conv => arg 3; delta Re.hf
  --> ⊢ Rl false (Ht.inv 2) 2⁻¹ fun w => ln (pack w fun x => minv w.p 2)
  beta_reduce; with_reducible exact (Rl.pack (Rl.cinv 2))
def Re.EX (m_36 : Nat) := (Re.hf ^ ((Numerics.lex (m_36 / (108:Nat)) (m_36 % (108:Nat))) % (1024:Nat)))
def Cl.EX (w : Om Complex) (m_36 : Nat) := (pack w fun _ => (pw w.p (ln (Cl.hf w)) ((Numerics.lex (m_36 / (108:Nat)) (m_36 % (108:Nat))) % (1024:Nat))))
def Ht.EX : Ht := (Ht.pow Ht.hf (1024-1))
lemma Ok.EX [Ln] (m_36 : Nat) : Rl false Ht.EX (Re.EX m_36) fun w => ln (Cl.EX w m_36) := by
  delta Cl.EX Ht.EX; conv => arg 3; fun; delta Re.EX
  --> ⊢ Rl false (Ht.hf.pow (1024 - 1)) (Re.hf ^ (lex (m_36 / 108) (m_36 % 108) % 1024)) fun w => ln (pack w fun x => pw w.p (ln (Cl.hf w)) (lex (m_36 / 108) (m_36 % 108) % 1024))
  beta_reduce; with_reducible exact (Rl.pack (Rl.pow Ok.hf (Ub.mod 1024)))
def Re.RAW (m_39 : Nat) := (if ((((((m_39 / (108:Nat)) / (108:Nat)) % (108:Nat)) + ((m_39 / (108:Nat)) % (108:Nat))) + (m_39 % (108:Nat))) < (108:Nat)) then (((Int.cast (sv ((Numerics.lco m_39) % (9223372036854775808:Nat))):Complex) * (Re.EX (((108:Nat) * ((m_39 / (108:Nat)) % (108:Nat))) + (((m_39 / (108:Nat)) / (108:Nat)) % (108:Nat))))) * (Re.EX (m_39 % (11664:Nat)))) else (0:Complex))
def Cl.RAW (w : Om Complex) (m_39 : Nat) := (if ((((((m_39 / (108:Nat)) / (108:Nat)) % (108:Nat)) + ((m_39 / (108:Nat)) % (108:Nat))) + (m_39 % (108:Nat))) < (108:Nat)) then (pack w fun _ => ((((msgn w.p ((Numerics.lco m_39) % (9223372036854775808:Nat))) * (ln ((Cl.EX w) (((108:Nat) * ((m_39 / (108:Nat)) % (108:Nat))) + (((m_39 / (108:Nat)) / (108:Nat)) % (108:Nat)))))) % w.p) * (ln ((Cl.EX w) (m_39 % (11664:Nat)))))) else 0)
def Ht.RAW : Ht := (Ht.add (Ht.mul (Ht.mul (Ht.sgn (9223372036854775808-1)) Ht.EX) Ht.EX) (Ht.nat 0))
lemma Ok.RAW [Ln] (m_39 : Nat) : Rl false Ht.RAW (Re.RAW m_39) fun w => ln (Cl.RAW w m_39) := by
  delta Cl.RAW Ht.RAW; conv => arg 3; fun; delta Re.RAW
  beta_reduce; with_reducible exact (Rl.pite (Rl.pack (Rl.mul (Rl.mod (Rl.mul (Rl.sgn (Ub.mod 9223372036854775808)) (Ok.EX _))) (Ok.EX _))) (Rl.pz (h := Ht.nat 0)))
def Re.Sr0 (m_45 : Nat) := (if ((((((m_45 / (108:Nat)) / (108:Nat)) % (108:Nat)) + ((m_45 / (108:Nat)) % (108:Nat))) + (m_45 % (108:Nat))) < (108:Nat)) then ((((∑ l_47 ∈ Finset.range ((min (((m_45 / (108:Nat)) / (108:Nat)) % (108:Nat)) (m_45 % (108:Nat))) + (1:Nat)), ((((-(1:Complex)) ^ (l_47 % (2:Nat))) * ((Re.BI (((256:Nat) * ((m_45 / (108:Nat)) % (108:Nat))) + ((257:Nat) * l_47))) + (if ((0:Nat) < l_47) then (Re.BI ((((256:Nat) * ((m_45 / (108:Nat)) % (108:Nat))) + ((257:Nat) * l_47)) - (257:Nat))) else (0:Complex)))) * (Re.RAW (m_45 - ((11449:Nat) * l_47))))) * (Re.FA (((m_45 / (108:Nat)) / (108:Nat)) % (108:Nat)))) * (Re.FA ((m_45 / (108:Nat)) % (108:Nat)))) * (Re.FA (m_45 % (108:Nat)))) else (0:Complex))
def Cl.Sr0 (w : Om Complex) (m_45 : Nat) := (if ((((((m_45 / (108:Nat)) / (108:Nat)) % (108:Nat)) + ((m_45 / (108:Nat)) % (108:Nat))) + (m_45 % (108:Nat))) < (108:Nat)) then (pack w fun _ => (((((((∑ l_47 ∈ Finset.range ((min (((m_45 / (108:Nat)) / (108:Nat)) % (108:Nat)) (m_45 % (108:Nat))) + (1:Nat)), (((((pw w.p (((w.p - 1) * (1:Nat)) % w.p) (l_47 % (2:Nat))) * ((ln ((Cl.BI w) (((256:Nat) * ((m_45 / (108:Nat)) % (108:Nat))) + ((257:Nat) * l_47)))) + (ln (if ((0:Nat) < l_47) then ((Cl.BI w) ((((256:Nat) * ((m_45 / (108:Nat)) % (108:Nat))) + ((257:Nat) * l_47)) - (257:Nat))) else 0)))) % w.p) * (ln ((Cl.RAW w) (m_45 - ((11449:Nat) * l_47))))) % w.p)) % w.p) * (ln ((Cl.FA w) (((m_45 / (108:Nat)) / (108:Nat)) % (108:Nat))))) % w.p) * (ln ((Cl.FA w) ((m_45 / (108:Nat)) % (108:Nat))))) % w.p) * (ln ((Cl.FA w) (m_45 % (108:Nat)))))) else 0)
def Ht.Sr0 : Ht := (Ht.add (Ht.mul (Ht.mul (Ht.mul (Ht.mul (Ht.mul (Ht.mul (Ht.pow (Ht.nat 1) (2-1)) (Ht.add Ht.BI (Ht.add Ht.BI (Ht.nat 0)))) Ht.RAW) (Ht.nat ((108-1)+1))) Ht.FA) Ht.FA) Ht.FA) (Ht.nat 0))
lemma Ok.Sr0 [Ln] (m_45 : Nat) : Rl false Ht.Sr0 (Re.Sr0 m_45) fun w => ln (Cl.Sr0 w m_45) := by
  delta Cl.Sr0 Ht.Sr0; conv => arg 3; fun; delta Re.Sr0
  beta_reduce; with_reducible exact (Rl.pite (Rl.pack (Rl.mul (Rl.mod (Rl.mul (Rl.mod (Rl.mul (Rl.mod (Rl.sum (Nat.add_le_add (Ub.min (Ub.mod 108)) (Nat.le_refl 1)) fun l_47 hl_47 => (Rl.mod (Rl.mul (Rl.mod (Rl.mul (Rl.pow (Rl.mod (Rl.neg Rl.one)) (Ub.mod 2)) (Rl.add (Ok.BI _) (Rl.pite (Ok.BI _) (Rl.pz (h := Ht.nat 0)))))) (Ok.RAW _))))) (Ok.FA _))) (Ok.FA _))) (Ok.FA _))) (Rl.pz (h := Ht.nat 0)))
def Re.al (j_53 : Nat) := ((Nat.cast ((j_53 % (2:Nat)) * (4:Nat)):Complex) - ((3:Complex) * Re.hf))
def Cl.al (w : Om Complex) (j_53 : Nat) := (pack w fun _ => (((j_53 % (2:Nat)) * (4:Nat)) + (w.p - 1) * (((3:Nat) * (ln (Cl.hf w))) % w.p)))
def Ht.al : Ht := (Ht.add (Ht.nat ((2-1)*4)) (Ht.mul (Ht.nat 3) Ht.hf))
lemma Ok.al [Ln] (j_53 : Nat) : Rl false Ht.al (Re.al j_53) fun w => ln (Cl.al w j_53) := by
  delta Cl.al Ht.al; conv => arg 3; fun; delta Re.al
  --> ⊢ Rl false ((Ht.nat ((2 - 1) * 4)).add ((Ht.nat 3).mul Ht.hf)) (↑(j_53 % 2 * 4) - 3 * Re.hf) fun w => ln (pack w fun x => j_53 % 2 * 4 + (w.p - 1) * (3 * ln (Cl.hf w) % w.p))
  beta_reduce; with_reducible exact (Rl.pack (Rl.sub (Rl.nat (Nat.mul_le_mul (Ub.mod 2) (Nat.le_refl 4))) (Rl.mod (Rl.mul (Rl.num 3) Ok.hf))))
def Re.Cr0 (m_55 : Nat) := (((Re.BI (((256:Nat) * ((m_55 / (108:Nat)) % (108:Nat))) + (m_55 % (108:Nat)))) * ((1:Complex) ^ (((m_55 / (108:Nat)) % (108:Nat)) - (m_55 % (108:Nat))))) * ((1:Complex) ^ (m_55 % (108:Nat))))
def Cl.Cr0 (w : Om Complex) (m_55 : Nat) := (pack w fun _ => ((((ln ((Cl.BI w) (((256:Nat) * ((m_55 / (108:Nat)) % (108:Nat))) + (m_55 % (108:Nat))))) * (pw w.p (1:Nat) (((m_55 / (108:Nat)) % (108:Nat)) - (m_55 % (108:Nat))))) % w.p) * (pw w.p (1:Nat) (m_55 % (108:Nat)))))
def Ht.Cr0 : Ht := (Ht.mul (Ht.mul Ht.BI (Ht.pow (Ht.nat 1) (108-1))) (Ht.pow (Ht.nat 1) (108-1)))
lemma Ok.Cr0 [Ln] (m_55 : Nat) : Rl false Ht.Cr0 (Re.Cr0 m_55) fun w => ln (Cl.Cr0 w m_55) := by
  delta Cl.Cr0 Ht.Cr0; conv => arg 3; fun; delta Re.Cr0
  --> ⊢ Rl false ((Ht.BI.mul ((Ht.nat 1).pow (108 - 1))).mul ((Ht.nat 1).pow (108 - 1))) (Re.BI (256 * (m_55 / 108 % 108) + m_55 % 108) * 1 ^ (m_55 / 108 % 108 - m_55 % 108) * 1 ^ (m_55 % 108)) fun w => ln (pack w fun x => ln (Cl.BI w (256 * (m_55 / 108 % 108) + m_55 % 108)) * pw w.p 1 (m_55 / 108 % 108 - m_55 % 108) % w.p * pw w.p 1 (m_55 % 108))
  beta_reduce; with_reducible exact (Rl.pack (Rl.mul (Rl.mod (Rl.mul (Ok.BI _) (Rl.pow Rl.one (Ub.sub (Ub.mod 108))))) (Rl.pow Rl.one (Ub.mod 108))))
def Re.lpas (T_60 : Nat → Complex) (Cf_61 : Nat → Complex) (u_62 : Nat) (v_63 : Nat) (g_64 : Nat) (e_65 : Nat) (left_66 : Nat) (q_67 : Nat) (m_68 : Nat) := (if (left_66 = (0:Nat)) then (0:Complex) else (∑ l_71 ∈ Finset.range ((if (u_62 = (0:Nat)) then left_66 else (if (g_64 = (1:Nat)) then (e_65 + (1:Nat)) else (min (e_65 + (1:Nat)) left_66))) % (256:Nat)), ((Cf_61 (((108:Nat) * (((108:Nat) * q_67) + e_65)) + l_71)) * (T_60 ((m_68 + (l_71 * v_63)) - (l_71 * u_62))))))
def Cl.lpas (w : Om Complex) (u_62 : Nat) (v_63 : Nat) (g_64 : Nat) (e_65 : Nat) (left_66 : Nat) (q_67 : Nat) (m_68 : Nat) := (if (left_66 = (0:Nat)) then 0 else (pack w fun _ => (∑ l_71 ∈ Finset.range ((if (u_62 = (0:Nat)) then left_66 else (if (g_64 = (1:Nat)) then (e_65 + (1:Nat)) else (min (e_65 + (1:Nat)) left_66))) % (256:Nat)), (((ln ((Cl.Cr0 w) (((108:Nat) * (((108:Nat) * q_67) + e_65)) + l_71))) * (ln ((Cl.Sr0 w) ((m_68 + (l_71 * v_63)) - (l_71 * u_62))))) % w.p))))
def Ht.lpas : Ht := (Ht.add (Ht.nat 0) (Ht.mul (Ht.mul Ht.Cr0 Ht.Sr0) (Ht.nat (256-1))))
lemma Ok.lpas [Ln] (u_62 : Nat) (v_63 : Nat) (g_64 : Nat) (e_65 : Nat) (left_66 : Nat) (q_67 : Nat) (m_68 : Nat) : Rl false Ht.lpas (Re.lpas Re.Sr0 Re.Cr0 u_62 v_63 g_64 e_65 left_66 q_67 m_68) fun w => ln (Cl.lpas w u_62 v_63 g_64 e_65 left_66 q_67 m_68) := by
  delta Cl.lpas Ht.lpas; conv => arg 3; fun; fun; fun; fun; fun; fun; fun; fun; fun; delta Re.lpas
  beta_reduce; with_reducible exact (Rl.pite (Rl.pz (h := Ht.nat 0)) (Rl.pack (Rl.sum (Ub.mod 256) fun l_71 hl_71 => (Rl.mod (Rl.mul (Ok.Cr0 _) (Ok.Sr0 _))))))
def Re.Sr1 (m_58 : Nat) := (Re.lpas Re.Sr0 Re.Cr0 (1:Nat) (11665:Nat) (2:Nat) (m_58 % (108:Nat)) ((108:Nat) - (((((m_58 / (108:Nat)) / (108:Nat)) % (108:Nat)) + ((m_58 / (108:Nat)) % (108:Nat))) + (m_58 % (108:Nat)))) (((m_58 / (108:Nat)) / (108:Nat)) / (108:Nat)) m_58)

-- Left out here: 8 repetitive declarations (Sr1, Sr1, Sr1, …, lpas_1).
def Ht.lpas_1 : Ht := (Ht.add (Ht.nat 0) (Ht.mul (Ht.mul Ht.Cr1 Ht.Sr1) (Ht.nat (256-1))))
lemma Ok.lpas_1 [Ln] (u_81 : Nat) (v_82 : Nat) (g_83 : Nat) (e_84 : Nat) (left_85 : Nat) (q_86 : Nat) (m_87 : Nat) : Rl false Ht.lpas_1 (Re.lpas Re.Sr1 Re.Cr1 u_81 v_82 g_83 e_84 left_85 q_86 m_87) fun w => ln (Cl.lpas_1 w u_81 v_82 g_83 e_84 left_85 q_86 m_87) := by
  delta Cl.lpas_1 Ht.lpas_1; conv => arg 3; fun; fun; fun; fun; fun; fun; fun; fun; fun; delta Re.lpas
  beta_reduce; with_reducible exact (Rl.pite (Rl.pz (h := Ht.nat 0)) (Rl.pack (Rl.sum (Ub.mod 256) fun l_90 hl_90 => (Rl.mod (Rl.mul (Ok.Cr1 _) (Ok.Sr1 _))))))
def Re.Sr2 (m_77 : Nat) := (Re.lpas Re.Sr1 Re.Cr1 (1:Nat) (11664:Nat) (1:Nat) (m_77 % (108:Nat)) ((108:Nat) - (((((m_77 / (108:Nat)) / (108:Nat)) % (108:Nat)) + ((m_77 / (108:Nat)) % (108:Nat))) + (m_77 % (108:Nat)))) (((m_77 / (108:Nat)) / (108:Nat)) / (108:Nat)) m_77)
def Cl.Sr2 (w : Om Complex) (m_77 : Nat) := ((Cl.lpas_1 w) (1:Nat) (11664:Nat) (1:Nat) (m_77 % (108:Nat)) ((108:Nat) - (((((m_77 / (108:Nat)) / (108:Nat)) % (108:Nat)) + ((m_77 / (108:Nat)) % (108:Nat))) + (m_77 % (108:Nat)))) (((m_77 / (108:Nat)) / (108:Nat)) / (108:Nat)) m_77)
def Ht.Sr2 : Ht := Ht.lpas_1
lemma Ok.Sr2 [Ln] (m_77 : Nat) : Rl false Ht.Sr2 (Re.Sr2 m_77) fun w => ln (Cl.Sr2 w m_77) := …  -- left out, as it's much like another proof
def Re.Cr2 (m_93 : Nat) := (((Re.BI (((256:Nat) * ((m_93 / (108:Nat)) % (108:Nat))) + (m_93 % (108:Nat)))) * ((1:Complex) ^ (((m_93 / (108:Nat)) % (108:Nat)) - (m_93 % (108:Nat))))) * (((-(2:Complex)) * (0:Complex)) ^ (m_93 % (108:Nat))))
def Cl.Cr2 (w : Om Complex) (m_93 : Nat) := (pack w fun _ => ((((ln ((Cl.BI w) (((256:Nat) * ((m_93 / (108:Nat)) % (108:Nat))) + (m_93 % (108:Nat))))) * (pw w.p (1:Nat) (((m_93 / (108:Nat)) % (108:Nat)) - (m_93 % (108:Nat))))) % w.p) * (pw w.p ((((w.p - 1) * (2:Nat)) * (0:Nat)) % w.p) (m_93 % (108:Nat)))))
def Ht.Cr2 : Ht := (Ht.mul (Ht.mul Ht.BI (Ht.pow (Ht.nat 1) (108-1))) (Ht.pow (Ht.mul (Ht.nat 2) (Ht.nat 0)) (108-1)))
lemma Ok.Cr2 [Ln] (m_93 : Nat) : Rl false Ht.Cr2 (Re.Cr2 m_93) fun w => ln (Cl.Cr2 w m_93) := by
  delta Cl.Cr2 Ht.Cr2; conv => arg 3; fun; delta Re.Cr2
  --> ⊢ Rl false ((Ht.BI.mul ((Ht.nat 1).pow (108 - 1))).mul (((Ht.nat 2).mul (Ht.nat 0)).pow (108 - 1))) (Re.BI (256 * (m_93 / 108 % 108) + m_93 % 108) * 1 ^ (m_93 / 108 % 108 - m_93 % 108) * (-2 * 0) ^ (m_93 % 108)) fun w => ln (pack w fun x => ln (Cl.BI w (256 * (m_93 / 108 % 108) + m_93 % 108)) * pw w.p 1 (m_93 / 108 % 108 - m_93 % 108) % w.p * pw w.p ((w.p - 1) * 2 * 0 % w.p) (m_93 % 108))
  beta_reduce; with_reducible exact (Rl.pack (Rl.mul (Rl.mod (Rl.mul (Ok.BI _) (Rl.pow Rl.one (Ub.sub (Ub.mod 108))))) (Rl.pow (Rl.mod (Rl.mul (Rl.neg (Rl.num 2)) (Rl.zero (h := Ht.nat 0)))) (Ub.mod 108))))
def Re.Sr3 (m_96 : Nat) := (Re.Sr2 m_96)
def Cl.Sr3 (w : Om Complex) (m_96 : Nat) := ((Cl.Sr2 w) m_96)

-- Left out here: 13 repetitive declarations (Sr3, Sr3, Cr3, …, Sr4).
def Re.Cr4 (m_117 : Nat) := (((Re.BI (((256:Nat) * ((((m_117 / (108:Nat)) % (108:Nat)) + (m_117 % (108:Nat))) - (1:Nat))) + (m_117 % (108:Nat)))) * (((-(1:Complex)) * (1:Complex)) ^ ((m_117 / (108:Nat)) % (108:Nat)))) * ((-(1:Complex)) ^ (m_117 % (108:Nat))))
def Cl.Cr4 (w : Om Complex) (m_117 : Nat) := (pack w fun _ => ((((ln ((Cl.BI w) (((256:Nat) * ((((m_117 / (108:Nat)) % (108:Nat)) + (m_117 % (108:Nat))) - (1:Nat))) + (m_117 % (108:Nat))))) * (pw w.p ((((w.p - 1) * (1:Nat)) * (1:Nat)) % w.p) ((m_117 / (108:Nat)) % (108:Nat)))) % w.p) * (pw w.p (((w.p - 1) * (1:Nat)) % w.p) (m_117 % (108:Nat)))))
def Ht.Cr4 : Ht := (Ht.mul (Ht.mul Ht.BI (Ht.pow (Ht.mul (Ht.nat 1) (Ht.nat 1)) (108-1))) (Ht.pow (Ht.nat 1) (108-1)))
lemma Ok.Cr4 [Ln] (m_117 : Nat) : Rl false Ht.Cr4 (Re.Cr4 m_117) fun w => ln (Cl.Cr4 w m_117) := by
  delta Cl.Cr4 Ht.Cr4; conv => arg 3; fun; delta Re.Cr4
  beta_reduce; with_reducible exact (Rl.pack (Rl.mul (Rl.mod (Rl.mul (Ok.BI _) (Rl.pow (Rl.mod (Rl.mul (Rl.neg Rl.one) Rl.one)) (Ub.mod 108)))) (Rl.pow (Rl.mod (Rl.neg Rl.one)) (Ub.mod 108))))

-- Left out here: 48 repetitive declarations (lpas_3, lpas_3, lpas_3, …, Sr9).
def Re.Cr9 (m_198 : Nat) := (((Re.BI (((256:Nat) * ((m_198 / (108:Nat)) % (108:Nat))) + (m_198 % (108:Nat)))) * ((1:Complex) ^ (((m_198 / (108:Nat)) % (108:Nat)) - (m_198 % (108:Nat))))) * ((((-(2:Complex)) * (0:Complex)) * (1:Complex)) ^ (m_198 % (108:Nat))))
def Cl.Cr9 (w : Om Complex) (m_198 : Nat) := (pack w fun _ => ((((ln ((Cl.BI w) (((256:Nat) * ((m_198 / (108:Nat)) % (108:Nat))) + (m_198 % (108:Nat))))) * (pw w.p (1:Nat) (((m_198 / (108:Nat)) % (108:Nat)) - (m_198 % (108:Nat))))) % w.p) * (pw w.p (((((w.p - 1) * (2:Nat)) * (0:Nat)) * (1:Nat)) % w.p) (m_198 % (108:Nat)))))
def Ht.Cr9 : Ht := (Ht.mul (Ht.mul Ht.BI (Ht.pow (Ht.nat 1) (108-1))) (Ht.pow (Ht.mul (Ht.mul (Ht.nat 2) (Ht.nat 0)) (Ht.nat 1)) (108-1)))
lemma Ok.Cr9 [Ln] (m_198 : Nat) : Rl false Ht.Cr9 (Re.Cr9 m_198) fun w => ln (Cl.Cr9 w m_198) := by
  delta Cl.Cr9 Ht.Cr9; conv => arg 3; fun; delta Re.Cr9
  beta_reduce; with_reducible exact (Rl.pack (Rl.mul (Rl.mod (Rl.mul (Ok.BI _) (Rl.pow Rl.one (Ub.sub (Ub.mod 108))))) (Rl.pow (Rl.mod (Rl.mul (Rl.mul (Rl.neg (Rl.num 2)) (Rl.zero (h := Ht.nat 0))) Rl.one)) (Ub.mod 108))))

-- Left out here: 37 repetitive declarations (Sr10, Sr10, Sr10, …, Sr13).
def Re.Sp0 (m_260 : Nat) := ((Re.Sr13 m_260) + (Complex.I * (Re.Sr13 ((3779136:Nat) + m_260))))
def Cl.Sp0 (w : Om Complex) (m_260 : Nat) := (pack w fun _ => ((ln ((Cl.Sr13 w) m_260)) + ((rooti w.p) * (ln ((Cl.Sr13 w) ((3779136:Nat) + m_260))))))
def Ht.Sp0 : Ht := (Ht.add Ht.Sr13 (Ht.mul (Ht.nat 1) Ht.Sr13))
lemma Ok.Sp0 [Ln] (m_260 : Nat) : Rl false Ht.Sp0 (Re.Sp0 m_260) fun w => ln (Cl.Sp0 w m_260) := by
  delta Cl.Sp0 Ht.Sp0; conv => arg 3; fun; delta Re.Sp0
  --> ⊢ Rl false (Ht.Sr13.add ((Ht.nat 1).mul Ht.Sr13)) (Re.Sr13 m_260 + Complex.I * Re.Sr13 (3779136 + m_260)) fun w => ln (pack w fun x => ln (Cl.Sr13 w m_260) + rooti w.p * ln (Cl.Sr13 w (3779136 + m_260)))
  beta_reduce; with_reducible exact (Rl.pack (Rl.add (Ok.Sr13 _) (Rl.mul Rl.I (Ok.Sr13 _))))
def Re.Sn0 (m_264 : Nat) := ((Re.Sr13 m_264) + ((-Complex.I) * (Re.Sr13 ((3779136:Nat) + m_264))))
def Cl.Sn0 (w : Om Complex) (m_264 : Nat) := (pack w fun _ => ((ln ((Cl.Sr13 w) m_264)) + ((((w.p - 1) * (rooti w.p)) % w.p) * (ln ((Cl.Sr13 w) ((3779136:Nat) + m_264))))))
def Ht.Sn0 : Ht := (Ht.add Ht.Sr13 (Ht.mul (Ht.nat 1) Ht.Sr13))
lemma Ok.Sn0 [Ln] (m_264 : Nat) : Rl false Ht.Sn0 (Re.Sn0 m_264) fun w => ln (Cl.Sn0 w m_264) := by
  delta Cl.Sn0 Ht.Sn0; conv => arg 3; fun; delta Re.Sn0
  --> ⊢ Rl false (Ht.Sr13.add ((Ht.nat 1).mul Ht.Sr13)) (Re.Sr13 m_264 + -Complex.I * Re.Sr13 (3779136 + m_264)) fun w => ln (pack w fun x => ln (Cl.Sr13 w m_264) + (w.p - 1) * rooti w.p % w.p * ln (Cl.Sr13 w (3779136 + m_264)))
  beta_reduce; with_reducible exact (Rl.pack (Rl.add (Ok.Sr13 _) (Rl.mul (Rl.mod (Rl.neg Rl.I)) (Ok.Sr13 _))))
def Re.ap (j_268 : Nat) := (Re.hf + (Complex.I * (Re.al j_268)))
def Cl.ap (w : Om Complex) (j_268 : Nat) := (pack w fun _ => ((ln (Cl.hf w)) + ((rooti w.p) * (ln ((Cl.al w) j_268)))))
def Ht.ap : Ht := (Ht.add Ht.hf (Ht.mul (Ht.nat 1) Ht.al))
lemma Ok.ap [Ln] (j_268 : Nat) : Rl false Ht.ap (Re.ap j_268) fun w => ln (Cl.ap w j_268) := by
  delta Cl.ap Ht.ap; conv => arg 3; fun; delta Re.ap
  --> ⊢ Rl false (Ht.hf.add ((Ht.nat 1).mul Ht.al)) (Re.hf + Complex.I * Re.al j_268) fun w => ln (pack w fun x => ln (Cl.hf w) + rooti w.p * ln (Cl.al w j_268))
  beta_reduce; with_reducible exact (Rl.pack (Rl.add Ok.hf (Rl.mul Rl.I (Ok.al _))))
def Re.dp (q_271 : Nat) := (if (q_271 = (0:Nat)) then ((((6:Complex) * Complex.I) - (4:Complex)) * (13:Complex)⁻¹) else (if (q_271 = (1:Nat)) then (((20:Complex) - ((2:Complex) * Complex.I)) * (101:Complex)⁻¹) else (((-(4:Complex)) - ((2:Complex) * Complex.I)) * (25:Complex)⁻¹)))
def Cl.dp (w : Om Complex) (q_271 : Nat) := (pack w fun _ => (if (q_271 = (0:Nat)) then ((((6:Nat) * (rooti w.p)) + (w.p - 1) * (4:Nat)) * (minv w.p 13)) else (if (q_271 = (1:Nat)) then ((((20:Nat) + (w.p - 1) * (((2:Nat) * (rooti w.p)) % w.p)) % w.p) * (minv w.p 101)) else (((((w.p - 1) * (4:Nat)) + (w.p - 1) * (((2:Nat) * (rooti w.p)) % w.p)) % w.p) * (minv w.p 25)))))
def Ht.dp : Ht := (Ht.add (Ht.mul (Ht.add (Ht.mul (Ht.nat 6) (Ht.nat 1)) (Ht.nat 4)) (Ht.inv 13)) (Ht.add (Ht.mul (Ht.add (Ht.nat 20) (Ht.mul (Ht.nat 2) (Ht.nat 1))) (Ht.inv 101)) (Ht.mul (Ht.add (Ht.nat 4) (Ht.mul (Ht.nat 2) (Ht.nat 1))) (Ht.inv 25))))
lemma Ok.dp [Ln] (q_271 : Nat) : Rl false Ht.dp (Re.dp q_271) fun w => ln (Cl.dp w q_271) := by
  delta Cl.dp Ht.dp; conv => arg 3; fun; delta Re.dp
  beta_reduce; with_reducible exact (Rl.pack (Rl.ite (Rl.mul (Rl.sub (Rl.mul (Rl.num 6) Rl.I) (Rl.num 4)) (Rl.cinv 13)) (Rl.ite (Rl.mul (Rl.mod (Rl.sub (Rl.num 20) (Rl.mod (Rl.mul (Rl.num 2) Rl.I)))) (Rl.cinv 101)) (Rl.mul (Rl.mod (Rl.sub (Rl.neg (Rl.num 4)) (Rl.mod (Rl.mul (Rl.num 2) Rl.I)))) (Rl.cinv 25)))))
def Re.ep (q_273 : Nat) := (if (q_273 = (0:Nat)) then (((7:Complex) - ((9:Complex) * Complex.I)) * (10:Complex)⁻¹) else (if (q_273 = (1:Nat)) then (((15:Complex) - ((49:Complex) * Complex.I)) * (26:Complex)⁻¹) else (((15:Complex) + ((55:Complex) * Complex.I)) * (26:Complex)⁻¹)))
def Cl.ep (w : Om Complex) (q_273 : Nat) := (pack w fun _ => (if (q_273 = (0:Nat)) then ((((7:Nat) + (w.p - 1) * (((9:Nat) * (rooti w.p)) % w.p)) % w.p) * (minv w.p 10)) else (if (q_273 = (1:Nat)) then ((((15:Nat) + (w.p - 1) * (((49:Nat) * (rooti w.p)) % w.p)) % w.p) * (minv w.p 26)) else (((15:Nat) + ((55:Nat) * (rooti w.p))) * (minv w.p 26)))))
def Ht.ep : Ht := (Ht.add (Ht.mul (Ht.add (Ht.nat 7) (Ht.mul (Ht.nat 9) (Ht.nat 1))) (Ht.inv 10)) (Ht.add (Ht.mul (Ht.add (Ht.nat 15) (Ht.mul (Ht.nat 49) (Ht.nat 1))) (Ht.inv 26)) (Ht.mul (Ht.add (Ht.nat 15) (Ht.mul (Ht.nat 55) (Ht.nat 1))) (Ht.inv 26))))
lemma Ok.ep [Ln] (q_273 : Nat) : Rl false Ht.ep (Re.ep q_273) fun w => ln (Cl.ep w q_273) := by
  delta Cl.ep Ht.ep; conv => arg 3; fun; delta Re.ep
  beta_reduce; with_reducible exact (Rl.pack (Rl.ite (Rl.mul (Rl.mod (Rl.sub (Rl.num 7) (Rl.mod (Rl.mul (Rl.num 9) Rl.I)))) (Rl.cinv 10)) (Rl.ite (Rl.mul (Rl.mod (Rl.sub (Rl.num 15) (Rl.mod (Rl.mul (Rl.num 49) Rl.I)))) (Rl.cinv 26)) (Rl.mul (Rl.add (Rl.num 15) (Rl.mul (Rl.num 55) Rl.I)) (Rl.cinv 26)))))
def Re.Cp0 (m_275 : Nat) := (((Re.BI (((256:Nat) * ((m_275 / (108:Nat)) % (108:Nat))) + (m_275 % (108:Nat)))) * ((Re.ap ((((m_275 / (108:Nat)) / (108:Nat)) + (1:Nat)) / (2:Nat))) ^ (((m_275 / (108:Nat)) % (108:Nat)) - (m_275 % (108:Nat))))) * ((1:Complex) ^ (m_275 % (108:Nat))))
def Cl.Cp0 (w : Om Complex) (m_275 : Nat) := (pack w fun _ => ((((ln ((Cl.BI w) (((256:Nat) * ((m_275 / (108:Nat)) % (108:Nat))) + (m_275 % (108:Nat))))) * (pw w.p (ln ((Cl.ap w) ((((m_275 / (108:Nat)) / (108:Nat)) + (1:Nat)) / (2:Nat)))) (((m_275 / (108:Nat)) % (108:Nat)) - (m_275 % (108:Nat))))) % w.p) * (pw w.p (1:Nat) (m_275 % (108:Nat)))))
def Ht.Cp0 : Ht := (Ht.mul (Ht.mul Ht.BI (Ht.pow Ht.ap (108-1))) (Ht.pow (Ht.nat 1) (108-1)))
lemma Ok.Cp0 [Ln] (m_275 : Nat) : Rl false Ht.Cp0 (Re.Cp0 m_275) fun w => ln (Cl.Cp0 w m_275) := by
  delta Cl.Cp0 Ht.Cp0; conv => arg 3; fun; delta Re.Cp0
  beta_reduce; with_reducible exact (Rl.pack (Rl.mul (Rl.mod (Rl.mul (Ok.BI _) (Rl.pow (Ok.ap _) (Ub.sub (Ub.mod 108))))) (Rl.pow Rl.one (Ub.mod 108))))

-- Left out here: 7 repetitive declarations (lpas_10, lpas_10, lpas_10, …, Sp1).
def Re.Cp1 (m_295 : Nat) := (((Re.BI (((256:Nat) * ((m_295 / (108:Nat)) % (108:Nat))) + (m_295 % (108:Nat)))) * ((1:Complex) ^ (((m_295 / (108:Nat)) % (108:Nat)) - (m_295 % (108:Nat))))) * ((Re.ap (((m_295 / (108:Nat)) / (108:Nat)) / (2:Nat))) ^ (m_295 % (108:Nat))))
def Cl.Cp1 (w : Om Complex) (m_295 : Nat) := (pack w fun _ => ((((ln ((Cl.BI w) (((256:Nat) * ((m_295 / (108:Nat)) % (108:Nat))) + (m_295 % (108:Nat))))) * (pw w.p (1:Nat) (((m_295 / (108:Nat)) % (108:Nat)) - (m_295 % (108:Nat))))) % w.p) * (pw w.p (ln ((Cl.ap w) (((m_295 / (108:Nat)) / (108:Nat)) / (2:Nat)))) (m_295 % (108:Nat)))))
def Ht.Cp1 : Ht := (Ht.mul (Ht.mul Ht.BI (Ht.pow (Ht.nat 1) (108-1))) (Ht.pow Ht.ap (108-1)))
lemma Ok.Cp1 [Ln] (m_295 : Nat) : Rl false Ht.Cp1 (Re.Cp1 m_295) fun w => ln (Cl.Cp1 w m_295) := by
  delta Cl.Cp1 Ht.Cp1; conv => arg 3; fun; delta Re.Cp1
  --> ⊢ Rl false ((Ht.BI.mul ((Ht.nat 1).pow (108 - 1))).mul (Ht.ap.pow (108 - 1))) (Re.BI (256 * (m_295 / 108 % 108) + m_295 % 108) * 1 ^ (m_295 / 108 % 108 - m_295 % 108) * Re.ap (m_295 / 108 / 108 / 2) ^ (m_295 % 108)) fun w => ln (pack w fun x => ln (Cl.BI w (256 * (m_295 / 108 % 108) + m_295 % 108)) * pw w.p 1 (m_295 / 108 % 108 - m_295 % 108) % w.p * pw w.p (ln (Cl.ap w (m_295 / 108 / 108 / 2))) (m_295 % 108))
  beta_reduce; with_reducible exact (Rl.pack (Rl.mul (Rl.mod (Rl.mul (Ok.BI _) (Rl.pow Rl.one (Ub.sub (Ub.mod 108))))) (Rl.pow (Ok.ap _) (Ub.mod 108))))

-- Left out here: 9 repetitive declarations (lpas_11, lpas_11, lpas_11, …, Cp2).
def Ht.Cp2 : Ht := (Ht.mul (Ht.mul Ht.BI (Ht.pow (Ht.nat 1) (108-1))) (Ht.pow (Ht.mul (Ht.nat 2) (Ht.nat 1)) (108-1)))

-- Left out here: 19 repetitive declarations (Cp2, lpas_12, lpas_12, …, Sp4).
def Re.Cp4 (m_353 : Nat) := (((Re.BI (((256:Nat) * ((((m_353 / (108:Nat)) % (108:Nat)) + (m_353 % (108:Nat))) - (1:Nat))) + (m_353 % (108:Nat)))) * (((-(Re.dp ((m_353 / (108:Nat)) / (108:Nat)))) * (Re.dp ((m_353 / (108:Nat)) / (108:Nat)))) ^ ((m_353 / (108:Nat)) % (108:Nat)))) * ((-(Re.dp ((m_353 / (108:Nat)) / (108:Nat)))) ^ (m_353 % (108:Nat))))
def Cl.Cp4 (w : Om Complex) (m_353 : Nat) := (pack w fun _ => ((((ln ((Cl.BI w) (((256:Nat) * ((((m_353 / (108:Nat)) % (108:Nat)) + (m_353 % (108:Nat))) - (1:Nat))) + (m_353 % (108:Nat))))) * (pw w.p (((((w.p - 1) * (ln ((Cl.dp w) ((m_353 / (108:Nat)) / (108:Nat))))) % w.p) * (ln ((Cl.dp w) ((m_353 / (108:Nat)) / (108:Nat))))) % w.p) ((m_353 / (108:Nat)) % (108:Nat)))) % w.p) * (pw w.p (((w.p - 1) * (ln ((Cl.dp w) ((m_353 / (108:Nat)) / (108:Nat))))) % w.p) (m_353 % (108:Nat)))))
def Ht.Cp4 : Ht := (Ht.mul (Ht.mul Ht.BI (Ht.pow (Ht.mul Ht.dp Ht.dp) (108-1))) (Ht.pow Ht.dp (108-1)))
lemma Ok.Cp4 [Ln] (m_353 : Nat) : Rl false Ht.Cp4 (Re.Cp4 m_353) fun w => ln (Cl.Cp4 w m_353) := by
  delta Cl.Cp4 Ht.Cp4; conv => arg 3; fun; delta Re.Cp4
  beta_reduce; with_reducible exact (Rl.pack (Rl.mul (Rl.mod (Rl.mul (Ok.BI _) (Rl.pow (Rl.mod (Rl.mul (Rl.mod (Rl.neg (Ok.dp _))) (Ok.dp _))) (Ub.mod 108)))) (Rl.pow (Rl.mod (Rl.neg (Ok.dp _))) (Ub.mod 108))))

-- Left out here: 9 repetitive declarations (lpas_14, lpas_14, lpas_14, …, Cp5).
def Ht.Cp5 : Ht := (Ht.mul (Ht.mul Ht.BI (Ht.pow Ht.dp (108-1))) (Ht.pow (Ht.nat 1) (108-1)))
lemma Ok.Cp5 [Ln] (m_375 : Nat) : Rl false Ht.Cp5 (Re.Cp5 m_375) fun w => ln (Cl.Cp5 w m_375) := by
  delta Cl.Cp5 Ht.Cp5; conv => arg 3; fun; delta Re.Cp5
  --> ⊢ Rl false ((Ht.BI.mul (Ht.dp.pow (108 - 1))).mul ((Ht.nat 1).pow (108 - 1))) (Re.BI (256 * (m_375 / 108 % 108) + m_375 % 108) * Re.dp (m_375 / 108 / 108) ^ (m_375 / 108 % 108 - m_375 % 108) * 1 ^ (m_375 % 108)) fun w => ln (pack w fun x => ln (Cl.BI w (256 * (m_375 / 108 % 108) + m_375 % 108)) * pw w.p (ln (Cl.dp w (m_375 / 108 / 108))) (m_375 / 108 % 108 - m_375 % 108) % w.p * pw w.p 1 (m_375 % 108))
  beta_reduce; with_reducible exact (Rl.pack (Rl.mul (Rl.mod (Rl.mul (Ok.BI _) (Rl.pow (Ok.dp _) (Ub.sub (Ub.mod 108))))) (Rl.pow Rl.one (Ub.mod 108))))
def Cl.lpas_15 (w : Om Complex) (u_383 : Nat) (v_384 : Nat) (g_385 : Nat) (e_386 : Nat) (left_387 : Nat) (q_388 : Nat) (m_389 : Nat) := (if (left_387 = (0:Nat)) then 0 else (pack w fun _ => (∑ l_392 ∈ Finset.range ((if (u_383 = (0:Nat)) then left_387 else (if (g_385 = (1:Nat)) then (e_386 + (1:Nat)) else (min (e_386 + (1:Nat)) left_387))) % (256:Nat)), (((ln ((Cl.Cp5 w) (((108:Nat) * (((108:Nat) * q_388) + e_386)) + l_392))) * (ln ((Cl.Sp5 w) ((m_389 + (l_392 * v_384)) - (l_392 * u_383))))) % w.p))))
def Ht.lpas_15 : Ht := (Ht.add (Ht.nat 0) (Ht.mul (Ht.mul Ht.Cp5 Ht.Sp5) (Ht.nat (256-1))))
lemma Ok.lpas_15 [Ln] (u_383 : Nat) (v_384 : Nat) (g_385 : Nat) (e_386 : Nat) (left_387 : Nat) (q_388 : Nat) (m_389 : Nat) : Rl false Ht.lpas_15 (Re.lpas Re.Sp5 Re.Cp5 u_383 v_384 g_385 e_386 left_387 q_388 m_389) fun w => ln (Cl.lpas_15 w u_383 v_384 g_385 e_386 left_387 q_388 m_389) := …  -- left out, as it's much like another proof
def Re.Sp6 (m_379 : Nat) := (Re.lpas Re.Sp5 Re.Cp5 (11664:Nat) (11665:Nat) (2:Nat) (((m_379 / (108:Nat)) / (108:Nat)) % (108:Nat)) ((108:Nat) - (((((m_379 / (108:Nat)) / (108:Nat)) % (108:Nat)) + ((m_379 / (108:Nat)) % (108:Nat))) + (m_379 % (108:Nat)))) (((m_379 / (108:Nat)) / (108:Nat)) / (108:Nat)) m_379)

-- Left out here: 38 repetitive declarations (Sp6, Sp6, Sp6, …, Cp9).
def Ht.Cp9 : Ht := (Ht.mul (Ht.mul Ht.BI (Ht.pow (Ht.nat 1) (108-1))) (Ht.pow (Ht.mul (Ht.mul (Ht.nat 2) (Ht.nat 1)) Ht.dp) (108-1)))

-- Left out here: 21 repetitive declarations (Cp9, lpas_19, lpas_19, …, Cp11).
def Ht.Cp11 : Ht := (Ht.mul (Ht.mul Ht.BI (Ht.pow (Ht.nat 1) (108-1))) (Ht.pow (Ht.mul Ht.ap Ht.dp) (108-1)))

-- Left out here: 10 repetitive declarations (Cp11, lpas_21, lpas_21, …, Cp12).
def Ht.Cp12 : Ht := (Ht.mul (Ht.mul Ht.BI (Ht.pow Ht.ep (108-1))) (Ht.pow Ht.ep (108-1)))

-- Left out here: 8 repetitive declarations (Cp12, lpas_22, lpas_22, …, Sp13).
def Re.an (j_535 : Nat) := (Re.hf + ((-Complex.I) * (Re.al j_535)))
def Cl.an (w : Om Complex) (j_535 : Nat) := (pack w fun _ => ((ln (Cl.hf w)) + ((((w.p - 1) * (rooti w.p)) % w.p) * (ln ((Cl.al w) j_535)))))
def Ht.an : Ht := (Ht.add Ht.hf (Ht.mul (Ht.nat 1) Ht.al))
lemma Ok.an [Ln] (j_535 : Nat) : Rl false Ht.an (Re.an j_535) fun w => ln (Cl.an w j_535) := by
  delta Cl.an Ht.an; conv => arg 3; fun; delta Re.an
  --> ⊢ Rl false (Ht.hf.add ((Ht.nat 1).mul Ht.al)) (Re.hf + -Complex.I * Re.al j_535) fun w => ln (pack w fun x => ln (Cl.hf w) + (w.p - 1) * rooti w.p % w.p * ln (Cl.al w j_535))
  beta_reduce; with_reducible exact (Rl.pack (Rl.add Ok.hf (Rl.mul (Rl.mod (Rl.neg Rl.I)) (Ok.al _))))
def Re.dn (q_538 : Nat) := (if (q_538 = (0:Nat)) then ((((6:Complex) * (-Complex.I)) - (4:Complex)) * (13:Complex)⁻¹) else (if (q_538 = (1:Nat)) then (((20:Complex) - ((2:Complex) * (-Complex.I))) * (101:Complex)⁻¹) else (((-(4:Complex)) - ((2:Complex) * (-Complex.I))) * (25:Complex)⁻¹)))
def Cl.dn (w : Om Complex) (q_538 : Nat) := (pack w fun _ => (if (q_538 = (0:Nat)) then (((((6:Nat) * ((w.p - 1) * (rooti w.p))) + (w.p - 1) * (4:Nat)) % w.p) * (minv w.p 13)) else (if (q_538 = (1:Nat)) then ((((20:Nat) + (w.p - 1) * (((2:Nat) * ((w.p - 1) * (rooti w.p))) % w.p)) % w.p) * (minv w.p 101)) else (((((w.p - 1) * (4:Nat)) + (w.p - 1) * (((2:Nat) * ((w.p - 1) * (rooti w.p))) % w.p)) % w.p) * (minv w.p 25)))))
def Ht.dn : Ht := (Ht.add (Ht.mul (Ht.add (Ht.mul (Ht.nat 6) (Ht.nat 1)) (Ht.nat 4)) (Ht.inv 13)) (Ht.add (Ht.mul (Ht.add (Ht.nat 20) (Ht.mul (Ht.nat 2) (Ht.nat 1))) (Ht.inv 101)) (Ht.mul (Ht.add (Ht.nat 4) (Ht.mul (Ht.nat 2) (Ht.nat 1))) (Ht.inv 25))))
lemma Ok.dn [Ln] (q_538 : Nat) : Rl false Ht.dn (Re.dn q_538) fun w => ln (Cl.dn w q_538) := by
  delta Cl.dn Ht.dn; conv => arg 3; fun; delta Re.dn
  beta_reduce; with_reducible exact (Rl.pack (Rl.ite (Rl.mul (Rl.mod (Rl.sub (Rl.mul (Rl.num 6) (Rl.neg Rl.I)) (Rl.num 4))) (Rl.cinv 13)) (Rl.ite (Rl.mul (Rl.mod (Rl.sub (Rl.num 20) (Rl.mod (Rl.mul (Rl.num 2) (Rl.neg Rl.I))))) (Rl.cinv 101)) (Rl.mul (Rl.mod (Rl.sub (Rl.neg (Rl.num 4)) (Rl.mod (Rl.mul (Rl.num 2) (Rl.neg Rl.I))))) (Rl.cinv 25)))))
def Re.en (q_540 : Nat) := (if (q_540 = (0:Nat)) then (((7:Complex) - ((9:Complex) * (-Complex.I))) * (10:Complex)⁻¹) else (if (q_540 = (1:Nat)) then (((15:Complex) - ((49:Complex) * (-Complex.I))) * (26:Complex)⁻¹) else (((15:Complex) + ((55:Complex) * (-Complex.I))) * (26:Complex)⁻¹)))
def Cl.en (w : Om Complex) (q_540 : Nat) := (pack w fun _ => (if (q_540 = (0:Nat)) then ((((7:Nat) + (w.p - 1) * (((9:Nat) * ((w.p - 1) * (rooti w.p))) % w.p)) % w.p) * (minv w.p 10)) else (if (q_540 = (1:Nat)) then ((((15:Nat) + (w.p - 1) * (((49:Nat) * ((w.p - 1) * (rooti w.p))) % w.p)) % w.p) * (minv w.p 26)) else ((((15:Nat) + ((55:Nat) * ((w.p - 1) * (rooti w.p)))) % w.p) * (minv w.p 26)))))
def Ht.en : Ht := (Ht.add (Ht.mul (Ht.add (Ht.nat 7) (Ht.mul (Ht.nat 9) (Ht.nat 1))) (Ht.inv 10)) (Ht.add (Ht.mul (Ht.add (Ht.nat 15) (Ht.mul (Ht.nat 49) (Ht.nat 1))) (Ht.inv 26)) (Ht.mul (Ht.add (Ht.nat 15) (Ht.mul (Ht.nat 55) (Ht.nat 1))) (Ht.inv 26))))
lemma Ok.en [Ln] (q_540 : Nat) : Rl false Ht.en (Re.en q_540) fun w => ln (Cl.en w q_540) := by
  delta Cl.en Ht.en; conv => arg 3; fun; delta Re.en
  beta_reduce; with_reducible exact (Rl.pack (Rl.ite (Rl.mul (Rl.mod (Rl.sub (Rl.num 7) (Rl.mod (Rl.mul (Rl.num 9) (Rl.neg Rl.I))))) (Rl.cinv 10)) (Rl.ite (Rl.mul (Rl.mod (Rl.sub (Rl.num 15) (Rl.mod (Rl.mul (Rl.num 49) (Rl.neg Rl.I))))) (Rl.cinv 26)) (Rl.mul (Rl.mod (Rl.add (Rl.num 15) (Rl.mul (Rl.num 55) (Rl.neg Rl.I)))) (Rl.cinv 26)))))
def Re.Cn0 (m_542 : Nat) := (((Re.BI (((256:Nat) * ((m_542 / (108:Nat)) % (108:Nat))) + (m_542 % (108:Nat)))) * ((Re.an ((((m_542 / (108:Nat)) / (108:Nat)) + (1:Nat)) / (2:Nat))) ^ (((m_542 / (108:Nat)) % (108:Nat)) - (m_542 % (108:Nat))))) * ((1:Complex) ^ (m_542 % (108:Nat))))
def Cl.Cn0 (w : Om Complex) (m_542 : Nat) := (pack w fun _ => ((((ln ((Cl.BI w) (((256:Nat) * ((m_542 / (108:Nat)) % (108:Nat))) + (m_542 % (108:Nat))))) * (pw w.p (ln ((Cl.an w) ((((m_542 / (108:Nat)) / (108:Nat)) + (1:Nat)) / (2:Nat)))) (((m_542 / (108:Nat)) % (108:Nat)) - (m_542 % (108:Nat))))) % w.p) * (pw w.p (1:Nat) (m_542 % (108:Nat)))))
def Ht.Cn0 : Ht := (Ht.mul (Ht.mul Ht.BI (Ht.pow Ht.an (108-1))) (Ht.pow (Ht.nat 1) (108-1)))
lemma Ok.Cn0 [Ln] (m_542 : Nat) : Rl false Ht.Cn0 (Re.Cn0 m_542) fun w => ln (Cl.Cn0 w m_542) := by
  delta Cl.Cn0 Ht.Cn0; conv => arg 3; fun; delta Re.Cn0
  beta_reduce; with_reducible exact (Rl.pack (Rl.mul (Rl.mod (Rl.mul (Ok.BI _) (Rl.pow (Ok.an _) (Ub.sub (Ub.mod 108))))) (Rl.pow Rl.one (Ub.mod 108))))

-- Left out here: 7 repetitive declarations (lpas_23, lpas_23, lpas_23, …, Sn1).
def Re.Cn1 (m_562 : Nat) := (((Re.BI (((256:Nat) * ((m_562 / (108:Nat)) % (108:Nat))) + (m_562 % (108:Nat)))) * ((1:Complex) ^ (((m_562 / (108:Nat)) % (108:Nat)) - (m_562 % (108:Nat))))) * ((Re.an (((m_562 / (108:Nat)) / (108:Nat)) / (2:Nat))) ^ (m_562 % (108:Nat))))
def Cl.Cn1 (w : Om Complex) (m_562 : Nat) := (pack w fun _ => ((((ln ((Cl.BI w) (((256:Nat) * ((m_562 / (108:Nat)) % (108:Nat))) + (m_562 % (108:Nat))))) * (pw w.p (1:Nat) (((m_562 / (108:Nat)) % (108:Nat)) - (m_562 % (108:Nat))))) % w.p) * (pw w.p (ln ((Cl.an w) (((m_562 / (108:Nat)) / (108:Nat)) / (2:Nat)))) (m_562 % (108:Nat)))))
def Ht.Cn1 : Ht := (Ht.mul (Ht.mul Ht.BI (Ht.pow (Ht.nat 1) (108-1))) (Ht.pow Ht.an (108-1)))

-- Left out here: 9 repetitive declarations (Cn1, lpas_24, lpas_24, …, Cn2).
def Cl.Cn2 (w : Om Complex) (m_582 : Nat) := (pack w fun _ => ((((ln ((Cl.BI w) (((256:Nat) * ((m_582 / (108:Nat)) % (108:Nat))) + (m_582 % (108:Nat))))) * (pw w.p (1:Nat) (((m_582 / (108:Nat)) % (108:Nat)) - (m_582 % (108:Nat))))) % w.p) * (pw w.p ((((w.p - 1) * (2:Nat)) * (((w.p - 1) * (((w.p - 1) * (rooti w.p)) % w.p)) % w.p)) % w.p) (m_582 % (108:Nat)))))
def Ht.Cn2 : Ht := (Ht.mul (Ht.mul Ht.BI (Ht.pow (Ht.nat 1) (108-1))) (Ht.pow (Ht.mul (Ht.nat 2) (Ht.nat 1)) (108-1)))

-- Left out here: 19 repetitive declarations (Cn2, lpas_25, lpas_25, …, Sn4).
def Re.Cn4 (m_620 : Nat) := (((Re.BI (((256:Nat) * ((((m_620 / (108:Nat)) % (108:Nat)) + (m_620 % (108:Nat))) - (1:Nat))) + (m_620 % (108:Nat)))) * (((-(Re.dn ((m_620 / (108:Nat)) / (108:Nat)))) * (Re.dn ((m_620 / (108:Nat)) / (108:Nat)))) ^ ((m_620 / (108:Nat)) % (108:Nat)))) * ((-(Re.dn ((m_620 / (108:Nat)) / (108:Nat)))) ^ (m_620 % (108:Nat))))
def Cl.Cn4 (w : Om Complex) (m_620 : Nat) := (pack w fun _ => ((((ln ((Cl.BI w) (((256:Nat) * ((((m_620 / (108:Nat)) % (108:Nat)) + (m_620 % (108:Nat))) - (1:Nat))) + (m_620 % (108:Nat))))) * (pw w.p (((((w.p - 1) * (ln ((Cl.dn w) ((m_620 / (108:Nat)) / (108:Nat))))) % w.p) * (ln ((Cl.dn w) ((m_620 / (108:Nat)) / (108:Nat))))) % w.p) ((m_620 / (108:Nat)) % (108:Nat)))) % w.p) * (pw w.p (((w.p - 1) * (ln ((Cl.dn w) ((m_620 / (108:Nat)) / (108:Nat))))) % w.p) (m_620 % (108:Nat)))))
def Ht.Cn4 : Ht := (Ht.mul (Ht.mul Ht.BI (Ht.pow (Ht.mul Ht.dn Ht.dn) (108-1))) (Ht.pow Ht.dn (108-1)))
lemma Ok.Cn4 [Ln] (m_620 : Nat) : Rl false Ht.Cn4 (Re.Cn4 m_620) fun w => ln (Cl.Cn4 w m_620) := by
  delta Cl.Cn4 Ht.Cn4; conv => arg 3; fun; delta Re.Cn4
  beta_reduce; with_reducible exact (Rl.pack (Rl.mul (Rl.mod (Rl.mul (Ok.BI _) (Rl.pow (Rl.mod (Rl.mul (Rl.mod (Rl.neg (Ok.dn _))) (Ok.dn _))) (Ub.mod 108)))) (Rl.pow (Rl.mod (Rl.neg (Ok.dn _))) (Ub.mod 108))))

-- Left out here: 9 repetitive declarations (lpas_27, lpas_27, lpas_27, …, Cn5).
def Ht.Cn5 : Ht := (Ht.mul (Ht.mul Ht.BI (Ht.pow Ht.dn (108-1))) (Ht.pow (Ht.nat 1) (108-1)))

-- Left out here: 30 repetitive declarations (Cn5, lpas_28, lpas_28, …, Sn8).
def Re.Cn8 (m_702 : Nat) := (((Re.BI (((256:Nat) * ((m_702 / (108:Nat)) % (108:Nat))) + (m_702 % (108:Nat)))) * ((1:Complex) ^ (((m_702 / (108:Nat)) % (108:Nat)) - (m_702 % (108:Nat))))) * ((-(-(-Complex.I))) ^ (m_702 % (108:Nat))))

-- Left out here: 12 repetitive declarations (Cn8, Cn8, Cn8, …, Cn9).
def Ht.Cn9 : Ht := (Ht.mul (Ht.mul Ht.BI (Ht.pow (Ht.nat 1) (108-1))) (Ht.pow (Ht.mul (Ht.mul (Ht.nat 2) (Ht.nat 1)) Ht.dn) (108-1)))

-- Left out here: 21 repetitive declarations (Cn9, lpas_32, lpas_32, …, Cn11).
def Ht.Cn11 : Ht := (Ht.mul (Ht.mul Ht.BI (Ht.pow (Ht.nat 1) (108-1))) (Ht.pow (Ht.mul Ht.an Ht.dn) (108-1)))

-- Left out here: 8 repetitive declarations (Cn11, lpas_34, lpas_34, …, Sn12).
def Re.Cn12 (m_781 : Nat) := (((Re.BI (((256:Nat) * ((((m_781 / (108:Nat)) % (108:Nat)) + (m_781 % (108:Nat))) - (1:Nat))) + (m_781 % (108:Nat)))) * ((Re.en ((m_781 / (108:Nat)) / (108:Nat))) ^ ((m_781 / (108:Nat)) % (108:Nat)))) * ((-(Re.en ((m_781 / (108:Nat)) / (108:Nat)))) ^ (m_781 % (108:Nat))))
def Cl.Cn12 (w : Om Complex) (m_781 : Nat) := (pack w fun _ => ((((ln ((Cl.BI w) (((256:Nat) * ((((m_781 / (108:Nat)) % (108:Nat)) + (m_781 % (108:Nat))) - (1:Nat))) + (m_781 % (108:Nat))))) * (pw w.p (ln ((Cl.en w) ((m_781 / (108:Nat)) / (108:Nat)))) ((m_781 / (108:Nat)) % (108:Nat)))) % w.p) * (pw w.p (((w.p - 1) * (ln ((Cl.en w) ((m_781 / (108:Nat)) / (108:Nat))))) % w.p) (m_781 % (108:Nat)))))
def Ht.Cn12 : Ht := (Ht.mul (Ht.mul Ht.BI (Ht.pow Ht.en (108-1))) (Ht.pow Ht.en (108-1)))
lemma Ok.Cn12 [Ln] (m_781 : Nat) : Rl false Ht.Cn12 (Re.Cn12 m_781) fun w => ln (Cl.Cn12 w m_781) := by
  delta Cl.Cn12 Ht.Cn12; conv => arg 3; fun; delta Re.Cn12
  beta_reduce; with_reducible exact (Rl.pack (Rl.mul (Rl.mod (Rl.mul (Ok.BI _) (Rl.pow (Ok.en _) (Ub.mod 108)))) (Rl.pow (Rl.mod (Rl.neg (Ok.en _))) (Ub.mod 108))))

-- Left out here: 7 repetitive declarations (lpas_35, lpas_35, lpas_35, …, Sn13).
def Re.at0 (y_803 : Nat) (q_804 : Nat) (i_805 : Nat) (j_806 : Nat) (k_807 : Nat) := (((108:Nat) * (((108:Nat) * (((108:Nat) * q_804) + (if (y_803 = (0:Nat)) then i_805 else k_807))) + j_806)) + (if (y_803 = (0:Nat)) then k_807 else i_805))
def Re.raw (c_802 : Nat) (y_803 : Nat) (q_804 : Nat) (i_805 : Nat) (j_806 : Nat) (k_807 : Nat) := (if (((i_805 + j_806) + k_807) < (108:Nat)) then (if (c_802 = (0:Nat)) then (if (y_803 = (0:Nat)) then (Re.Sp0 (Re.at0 y_803 q_804 i_805 j_806 k_807)) else (Re.Sp13 (Re.at0 y_803 q_804 i_805 j_806 k_807))) else (if (y_803 = (0:Nat)) then (Re.Sn0 (Re.at0 y_803 q_804 i_805 j_806 k_807)) else (Re.Sn13 (Re.at0 y_803 q_804 i_805 j_806 k_807)))) else (0:Complex))
def Cl.raw (w : Om Complex) (c_802 : Nat) (y_803 : Nat) (q_804 : Nat) (i_805 : Nat) (j_806 : Nat) (k_807 : Nat) := (if (((i_805 + j_806) + k_807) < (108:Nat)) then (if (c_802 = (0:Nat)) then (if (y_803 = (0:Nat)) then ((Cl.Sp0 w) (Re.at0 y_803 q_804 i_805 j_806 k_807)) else ((Cl.Sp13 w) (Re.at0 y_803 q_804 i_805 j_806 k_807))) else (if (y_803 = (0:Nat)) then ((Cl.Sn0 w) (Re.at0 y_803 q_804 i_805 j_806 k_807)) else ((Cl.Sn13 w) (Re.at0 y_803 q_804 i_805 j_806 k_807)))) else 0)
def Ht.raw : Ht := (Ht.add (Ht.add (Ht.add Ht.Sp0 Ht.Sp13) (Ht.add Ht.Sn0 Ht.Sn13)) (Ht.nat 0))
lemma Ok.raw [Ln] (c_802 : Nat) (y_803 : Nat) (q_804 : Nat) (i_805 : Nat) (j_806 : Nat) (k_807 : Nat) : Rl false Ht.raw (Re.raw c_802 y_803 q_804 i_805 j_806 k_807) fun w => ln (Cl.raw w c_802 y_803 q_804 i_805 j_806 k_807) := by
  delta Cl.raw Ht.raw; conv => arg 3; fun; fun; fun; fun; fun; fun; delta Re.raw
  beta_reduce; with_reducible exact (Rl.pite (Rl.pite (Rl.pite (Ok.Sp0 _) (Ok.Sp13 _)) (Rl.pite (Ok.Sn0 _) (Ok.Sn13 _))) (Rl.pz (h := Ht.nat 0)))
def Re.mom (b_810 : Nat) (i_811 : Nat) (j_812 : Nat) (k_813 : Nat) := ((if ((b_810 % (4:Nat)) ≠ (2:Nat)) then (Re.raw (b_810 / (8:Nat)) ((b_810 / (4:Nat)) % (2:Nat)) ((b_810 % (2:Nat)) + ((b_810 / (2:Nat)) % (2:Nat))) i_811 j_812 k_813) else (0:Complex)) + (if ((b_810 % (4:Nat)) ≠ (1:Nat)) then (Re.raw (b_810 / (8:Nat)) ((b_810 / (4:Nat)) % (2:Nat)) ((b_810 % (2:Nat)) + ((b_810 / (2:Nat)) % (2:Nat))) k_813 j_812 i_811) else (0:Complex)))
def Cl.mom (w : Om Complex) (b_810 : Nat) (i_811 : Nat) (j_812 : Nat) (k_813 : Nat) := (pack w fun _ => ((ln (if ((b_810 % (4:Nat)) ≠ (2:Nat)) then ((Cl.raw w) (b_810 / (8:Nat)) ((b_810 / (4:Nat)) % (2:Nat)) ((b_810 % (2:Nat)) + ((b_810 / (2:Nat)) % (2:Nat))) i_811 j_812 k_813) else 0)) + (ln (if ((b_810 % (4:Nat)) ≠ (1:Nat)) then ((Cl.raw w) (b_810 / (8:Nat)) ((b_810 / (4:Nat)) % (2:Nat)) ((b_810 % (2:Nat)) + ((b_810 / (2:Nat)) % (2:Nat))) k_813 j_812 i_811) else 0))))
def Ht.mom : Ht := (Ht.add (Ht.add Ht.raw (Ht.nat 0)) (Ht.add Ht.raw (Ht.nat 0)))
lemma Ok.mom [Ln] (b_810 : Nat) (i_811 : Nat) (j_812 : Nat) (k_813 : Nat) : Rl false Ht.mom (Re.mom b_810 i_811 j_812 k_813) fun w => ln (Cl.mom w b_810 i_811 j_812 k_813) := by
  delta Cl.mom Ht.mom; conv => arg 3; fun; fun; fun; fun; delta Re.mom
  beta_reduce; with_reducible exact (Rl.pack (Rl.add (Rl.pite (Ok.raw _ _ _ _ _ _) (Rl.pz (h := Ht.nat 0))) (Rl.pite (Ok.raw _ _ _ _ _ _) (Rl.pz (h := Ht.nat 0)))))
def Re.part5 (b_817 : Nat) (d_818 : Nat) (i_819 : Nat) (j_820 : Nat) (k_821 : Nat) := (if (d_818 = (0:Nat)) then (Re.mom b_817 i_819 j_820 k_821) else (if (d_818 = (1:Nat)) then (Re.mom b_817 (i_819 + (1:Nat)) j_820 k_821) else (if (d_818 = (2:Nat)) then (Re.mom b_817 i_819 (j_820 + (1:Nat)) k_821) else (if (d_818 = (3:Nat)) then (Re.mom b_817 i_819 j_820 (k_821 + (1:Nat))) else ((Re.mom b_817 (i_819 + (1:Nat)) j_820 (k_821 + (1:Nat))) - (Re.mom b_817 i_819 (j_820 + (2:Nat)) k_821))))))
def Cl.part5 (w : Om Complex) (b_817 : Nat) (d_818 : Nat) (i_819 : Nat) (j_820 : Nat) (k_821 : Nat) := (if (d_818 = (0:Nat)) then ((Cl.mom w) b_817 i_819 j_820 k_821) else (if (d_818 = (1:Nat)) then ((Cl.mom w) b_817 (i_819 + (1:Nat)) j_820 k_821) else (if (d_818 = (2:Nat)) then ((Cl.mom w) b_817 i_819 (j_820 + (1:Nat)) k_821) else (if (d_818 = (3:Nat)) then ((Cl.mom w) b_817 i_819 j_820 (k_821 + (1:Nat))) else (pack w fun _ => ((ln ((Cl.mom w) b_817 (i_819 + (1:Nat)) j_820 (k_821 + (1:Nat)))) + (w.p - 1) * (ln ((Cl.mom w) b_817 i_819 (j_820 + (2:Nat)) k_821))))))))
def Ht.part5 : Ht := (Ht.add Ht.mom (Ht.add Ht.mom (Ht.add Ht.mom (Ht.add Ht.mom (Ht.add Ht.mom Ht.mom)))))
lemma Ok.part5 [Ln] (b_817 : Nat) (d_818 : Nat) (i_819 : Nat) (j_820 : Nat) (k_821 : Nat) : Rl false Ht.part5 (Re.part5 b_817 d_818 i_819 j_820 k_821) fun w => ln (Cl.part5 w b_817 d_818 i_819 j_820 k_821) := by
  delta Cl.part5 Ht.part5; conv => arg 3; fun; fun; fun; fun; fun; delta Re.part5
  beta_reduce; with_reducible exact (Rl.pite (Ok.mom _ _ _ _) (Rl.pite (Ok.mom _ _ _ _) (Rl.pite (Ok.mom _ _ _ _) (Rl.pite (Ok.mom _ _ _ _) (Rl.pack (Rl.sub (Ok.mom _ _ _ _) (Ok.mom _ _ _ _)))))))
def Re.E0 (m_826 : Nat) := (Re.part5 ((Numerics.lblk (m_826 / (215820:Nat))) / (5:Nat)) ((Numerics.lblk (m_826 / (215820:Nat))) % (5:Nat)) ((((Numerics.ldec ((1657380:Nat) + (m_826 % (215820:Nat)))) / (256:Nat)) / (256:Nat)) - (115:Nat)) (((Numerics.ldec ((1657380:Nat) + (m_826 % (215820:Nat)))) / (256:Nat)) % (256:Nat)) ((Numerics.ldec ((1657380:Nat) + (m_826 % (215820:Nat)))) % (256:Nat)))
def Cl.E0 (w : Om Complex) (m_826 : Nat) := ((Cl.part5 w) ((Numerics.lblk (m_826 / (215820:Nat))) / (5:Nat)) ((Numerics.lblk (m_826 / (215820:Nat))) % (5:Nat)) ((((Numerics.ldec ((1657380:Nat) + (m_826 % (215820:Nat)))) / (256:Nat)) / (256:Nat)) - (115:Nat)) (((Numerics.ldec ((1657380:Nat) + (m_826 % (215820:Nat)))) / (256:Nat)) % (256:Nat)) ((Numerics.ldec ((1657380:Nat) + (m_826 % (215820:Nat)))) % (256:Nat)))
def Ht.E0 : Ht := Ht.part5
lemma Ok.E0 [Ln] (m_826 : Nat) : Rl false Ht.E0 (Re.E0 m_826) fun w => ln (Cl.E0 w m_826) := by
  delta Cl.E0 Ht.E0; conv => arg 3; fun; delta Re.E0
  beta_reduce; with_reducible exact (Ok.part5 _ _ _ _ _)
def Re.b1 (m_829 : Nat) := (((215820:Nat) * (((m_829 / (108:Nat)) / (108:Nat)) / (223:Nat))) + ((Numerics.loff (((256:Nat) * ((115:Nat) + ((m_829 / (108:Nat)) % (108:Nat)))) + (m_829 % (108:Nat)))) - (1657380:Nat)))
def Re.E1 (m_829 : Nat) := (∑ l_834 ∈ Finset.range (((108:Nat) - ((m_829 / (108:Nat)) % (108:Nat))) - (m_829 % (108:Nat))), ((Re.XF (((256:Nat) * (((m_829 / (108:Nat)) / (108:Nat)) % (223:Nat))) + l_834)) * (Re.E0 ((Re.b1 m_829) + l_834))))
def Cl.E1 (w : Om Complex) (m_829 : Nat) := (pack w fun _ => (ln (zbig w (((108:Nat) - ((m_829 / (108:Nat)) % (108:Nat))) - (m_829 % (108:Nat))) ((256:Nat) * (((m_829 / (108:Nat)) / (108:Nat)) % (223:Nat))) (65536 - 264) (fun l_834 => ((Cl.XF w) l_834)) (Re.b1 m_829) (11438724 - 264) (fun l_834 => ((Cl.E0 w) l_834)))))
def Ht.E1 : Ht := (Ht.mul (Ht.mul Ht.XF Ht.E0) (Ht.nat 108))
lemma Ok.E1 [Ln] (m_829 : Nat) : Rl false Ht.E1 (Re.E1 m_829) fun w => ln (Cl.E1 w m_829) := by
  delta Cl.E1 Ht.E1; conv => arg 3; fun; delta Re.E1
  --> ⊢ Rl false ((Ht.XF.mul Ht.E0).mul (Ht.nat 108)) (∑ l_834 ∈ Finset.range (108 - m_829 / 108 % 108 - m_829 % 108), Re.XF (256 * (m_829 / 108 / 108 % 223) + l_834) * Re.E0 (Re.b1 m_829 + l_834)) fun w => ln (pack w fun x => ln (zbig w (108 - m_829 / 108 % 108 - m_829 % 108) (256 * (m_829 / 108 / 108 % 223)) (65536 - 264) (fun l_834 => Cl.XF w l_834) (Re.b1 m_829) (11438724 - 264) fun l_834 => Cl.E0 w l_834))
  beta_reduce; with_reducible exact (Rl.pack (Rl.big (Rl.pack <| Rl.sum (Ub.sub (Ub.sub (Nat.le_refl 108))) fun l_834 hl_834 => Rl.mul (Ok.XF _) (Ok.E0 _))))
def Re.b2 (m_854 : Nat) := ((108:Nat) * (((108:Nat) * (((223:Nat) * ((m_854 / (108:Nat)) / (24976:Nat))) + ((Numerics.ldec ((m_854 / (108:Nat)) % (24976:Nat))) / (256:Nat)))) + (m_854 % (108:Nat))))
def Re.E2 (m_854 : Nat) := (∑ l_860 ∈ Finset.range ((108:Nat) - (m_854 % (108:Nat))), ((Re.XF (((256:Nat) * ((Numerics.ldec ((m_854 / (108:Nat)) % (24976:Nat))) % (256:Nat))) + l_860)) * (Re.E1 ((Re.b2 m_854) + l_860))))
def Cl.E2 (w : Om Complex) (m_854 : Nat) := (pack w fun _ => (ln (zbig w ((108:Nat) - (m_854 % (108:Nat))) ((256:Nat) * ((Numerics.ldec ((m_854 / (108:Nat)) % (24976:Nat))) % (256:Nat))) (65536 - 264) (fun l_860 => ((Cl.XF w) l_860)) (Re.b2 m_854) (135279336 - 264) (fun l_860 => ((Cl.E1 w) l_860)))))
def Ht.E2 : Ht := (Ht.mul (Ht.mul Ht.XF Ht.E1) (Ht.nat 108))
lemma Ok.E2 [Ln] (m_854 : Nat) : Rl false Ht.E2 (Re.E2 m_854) fun w => ln (Cl.E2 w m_854) := by
  delta Cl.E2 Ht.E2; conv => arg 3; fun; delta Re.E2
  --> ⊢ Rl false ((Ht.XF.mul Ht.E1).mul (Ht.nat 108)) (∑ l_860 ∈ Finset.range (108 - m_854 % 108), Re.XF (256 * (ldec (m_854 / 108 % 24976) % 256) + l_860) * Re.E1 (Re.b2 m_854 + l_860)) fun w => ln (pack w fun x => ln (zbig w (108 - m_854 % 108) (256 * (ldec (m_854 / 108 % 24976) % 256)) (65536 - 264) (fun l_860 => Cl.XF w l_860) (Re.b2 m_854) (135279336 - 264) fun l_860 => Cl.E1 w l_860))
  beta_reduce; with_reducible exact (Rl.pack (Rl.big (Rl.pack <| Rl.sum (Ub.sub (Nat.le_refl 108)) fun l_860 hl_860 => Rl.mul (Ok.XF _) (Ok.E1 _))))
def Re.b3 (m_880 : Nat) := ((108:Nat) * (((24976:Nat) * (m_880 / (1873200:Nat))) + ((Numerics.loff (((Numerics.ldec (m_880 % (1873200:Nat))) / (256:Nat)) / (256:Nat))) + (((Numerics.ldec (m_880 % (1873200:Nat))) / (256:Nat)) % (256:Nat)))))
def Re.E3 (m_880 : Nat) := (∑ l_887 ∈ Finset.range (108:Nat), ((Re.XF (((256:Nat) * ((Numerics.ldec (m_880 % (1873200:Nat))) % (256:Nat))) + l_887)) * (Re.E2 ((Re.b3 m_880) + l_887))))
def Cl.E3 (w : Om Complex) (m_880 : Nat) := (pack w fun _ => (ln (zbig w (108:Nat) ((256:Nat) * ((Numerics.ldec (m_880 % (1873200:Nat))) % (256:Nat))) (65536 - 264) (fun l_887 => ((Cl.XF w) l_887)) (Re.b3 m_880) (140272392 - 264) (fun l_887 => ((Cl.E2 w) l_887)))))
def Ht.E3 : Ht := (Ht.mul (Ht.mul Ht.XF Ht.E2) (Ht.nat 108))
lemma Ok.E3 [Ln] (m_880 : Nat) : Rl false Ht.E3 (Re.E3 m_880) fun w => ln (Cl.E3 w m_880) := …  -- left out, as it's much like another proof
def Re.io (c_907 : Nat) := (if (c_907 = (0:Nat)) then Complex.I else (-Complex.I))
def Cl.io (w : Om Complex) (c_907 : Nat) := (pack w fun _ => (if (c_907 = (0:Nat)) then (rooti w.p) else ((w.p - 1) * (rooti w.p))))
def Ht.io : Ht := (Ht.add (Ht.nat 1) (Ht.nat 1))
lemma Ok.io [Ln] (c_907 : Nat) : Rl false Ht.io (Re.io c_907) fun w => ln (Cl.io w c_907) := by
  delta Cl.io Ht.io; conv => arg 3; fun; delta Re.io
  --> ⊢ Rl false ((Ht.nat 1).add (Ht.nat 1)) (if c_907 = 0 then Complex.I else -Complex.I) fun w => ln (pack w fun x => if c_907 = 0 then rooti w.p else (w.p - 1) * rooti w.p)
  beta_reduce; with_reducible exact (Rl.pack (Rl.ite Rl.I (Rl.neg Rl.I)))
def Re.cen (c_907 : Nat) (u_908 : Nat) (d_909 : Nat) := (if ((u_908 / (16:Nat)) = (3:Nat)) then (0:Complex) else (if ((u_908 / (16:Nat)) = (0:Nat)) then (if (d_909 = (1:Nat)) then (-(Re.io c_907)) else (Re.hf + ((Re.io c_907) * (Re.al (if (d_909 = (0:Nat)) then u_908 else (u_908 / (2:Nat))))))) else (((if (d_909 = (1:Nat)) then (Re.io c_907) else (Re.hf + ((Re.io c_907) * (Re.al (if (d_909 = (0:Nat)) then (u_908 / (2:Nat)) else u_908))))) * (if (c_907 = (0:Nat)) then (Re.dp ((u_908 % (2:Nat)) + ((u_908 / (2:Nat)) % (2:Nat)))) else (Re.dn ((u_908 % (2:Nat)) + ((u_908 / (2:Nat)) % (2:Nat)))))) + (if ((u_908 / (16:Nat)) = (1:Nat)) then (0:Complex) else (if (d_909 = (1:Nat)) then (-(Re.io c_907)) else ((Re.io c_907) * (Re.al (if (d_909 = (0:Nat)) then (u_908 / (4:Nat)) else (u_908 / (8:Nat))))))))))
def Cl.cen (w : Om Complex) (c_907 : Nat) (u_908 : Nat) (d_909 : Nat) := (if ((u_908 / (16:Nat)) = (3:Nat)) then 0 else (if ((u_908 / (16:Nat)) = (0:Nat)) then (if (d_909 = (1:Nat)) then (pack w fun _ => ((w.p - 1) * (ln ((Cl.io w) c_907)))) else (pack w fun _ => ((ln (Cl.hf w)) + ((ln ((Cl.io w) c_907)) * (ln ((Cl.al w) (if (d_909 = (0:Nat)) then u_908 else (u_908 / (2:Nat))))))))) else (pack w fun _ => (((ln (if (d_909 = (1:Nat)) then ((Cl.io w) c_907) else (pack w fun _ => ((ln (Cl.hf w)) + ((ln ((Cl.io w) c_907)) * (ln ((Cl.al w) (if (d_909 = (0:Nat)) then (u_908 / (2:Nat)) else u_908)))))))) * (ln (if (c_907 = (0:Nat)) then ((Cl.dp w) ((u_908 % (2:Nat)) + ((u_908 / (2:Nat)) % (2:Nat)))) else ((Cl.dn w) ((u_908 % (2:Nat)) + ((u_908 / (2:Nat)) % (2:Nat))))))) + (ln (if ((u_908 / (16:Nat)) = (1:Nat)) then 0 else (if (d_909 = (1:Nat)) then (pack w fun _ => ((w.p - 1) * (ln ((Cl.io w) c_907)))) else (pack w fun _ => ((ln ((Cl.io w) c_907)) * (ln ((Cl.al w) (if (d_909 = (0:Nat)) then (u_908 / (4:Nat)) else (u_908 / (8:Nat))))))))))))))
def Ht.cen : Ht := (Ht.add (Ht.nat 0) (Ht.add (Ht.add Ht.io (Ht.add Ht.hf (Ht.mul Ht.io Ht.al))) (Ht.add (Ht.mul (Ht.add Ht.io (Ht.add Ht.hf (Ht.mul Ht.io Ht.al))) (Ht.add Ht.dp Ht.dn)) (Ht.add (Ht.nat 0) (Ht.add Ht.io (Ht.mul Ht.io Ht.al))))))
lemma Ok.cen [Ln] (c_907 : Nat) (u_908 : Nat) (d_909 : Nat) : Rl false Ht.cen (Re.cen c_907 u_908 d_909) fun w => ln (Cl.cen w c_907 u_908 d_909) := by
  delta Cl.cen Ht.cen; conv => arg 3; fun; fun; fun; delta Re.cen
  beta_reduce; with_reducible exact (Rl.pite (Rl.pz (h := Ht.nat 0)) (Rl.pite (Rl.pite (Rl.pack (Rl.neg (Ok.io _))) (Rl.pack (Rl.add Ok.hf (Rl.mul (Ok.io _) (Ok.al _))))) (Rl.pack (Rl.add (Rl.mul (Rl.pite (Ok.io _) (Rl.pack (Rl.add Ok.hf (Rl.mul (Ok.io _) (Ok.al _))))) (Rl.pite (Ok.dp _) (Ok.dn _))) (Rl.pite (Rl.pz (h := Ht.nat 0)) (Rl.pite (Rl.pack (Rl.neg (Ok.io _))) (Rl.pack (Rl.mul (Ok.io _) (Ok.al _)))))))))
def Re.CE (m_922 : Nat) := (Re.cen ((m_922 / (4:Nat)) / (64:Nat)) ((m_922 / (4:Nat)) % (64:Nat)) (m_922 % (4:Nat)))
def Cl.CE (w : Om Complex) (m_922 : Nat) := ((Cl.cen w) ((m_922 / (4:Nat)) / (64:Nat)) ((m_922 / (4:Nat)) % (64:Nat)) (m_922 % (4:Nat)))
def Ht.CE : Ht := Ht.cen
lemma Ok.CE [Ln] (m_922 : Nat) : Rl false Ht.CE (Re.CE m_922) fun w => ln (Cl.CE w m_922) := by
  delta Cl.CE Ht.CE; conv => arg 3; fun; delta Re.CE
  --> ⊢ Rl false Ht.cen (Re.cen (m_922 / 4 / 64) (m_922 / 4 % 64) (m_922 % 4)) fun w => ln (Cl.cen w (m_922 / 4 / 64) (m_922 / 4 % 64) (m_922 % 4))
  beta_reduce; with_reducible exact (Ok.cen _ _ _)
def Re.h4 := (Re.hf ^ (4:Nat))
def Cl.h4 (w : Om Complex) := (pack w fun _ => (pw w.p (ln (Cl.hf w)) (4:Nat)))
def Ht.h4 : Ht := (Ht.pow Ht.hf 4)
lemma Ok.h4 [Ln] : Rl false Ht.h4 Re.h4 fun w => ln (Cl.h4 w) := by
  delta Cl.h4 Ht.h4; conv => arg 3; delta Re.h4
  --> ⊢ Rl false (Ht.hf.pow 4) (Re.hf ^ 4) fun w => ln (pack w fun x => pw w.p (ln (Cl.hf w)) 4)
  beta_reduce; with_reducible exact (Rl.pack (Rl.pow Ok.hf (Nat.le_refl 4)))
def Re.E4 (b_925 : Nat) (m_926 : Nat) := (Re.E3 (((1873200:Nat) * (Numerics.lsrc b_925)) + (if ((Numerics.lblk (Numerics.lsrc b_925)) = b_925) then m_926 else (Numerics.lrev m_926))))
def Cl.E4 (w : Om Complex) (b_925 : Nat) (m_926 : Nat) := ((Cl.E3 w) (((1873200:Nat) * (Numerics.lsrc b_925)) + (if ((Numerics.lblk (Numerics.lsrc b_925)) = b_925) then m_926 else (Numerics.lrev m_926))))
def Ht.E4 : Ht := Ht.E3
lemma Ok.E4 [Ln] (b_925 : Nat) (m_926 : Nat) : Rl false Ht.E4 (Re.E4 b_925 m_926) fun w => ln (Cl.E4 w b_925 m_926) := by
  delta Cl.E4 Ht.E4; conv => arg 3; fun; fun; delta Re.E4
  --> ⊢ Rl false Ht.E3 (Re.E3 (1873200 * lsrc b_925 + if lblk (lsrc b_925) = b_925 then m_926 else lrev m_926)) fun w => ln (Cl.E3 w (1873200 * lsrc b_925 + if lblk (lsrc b_925) = b_925 then m_926 else lrev m_926))
  beta_reduce; with_reducible exact (Ok.E3 _)
def Re.ev (c_933 : Nat) (u_934 : Nat) (m_936 : Nat) (d_941 : Nat) := (if ((u_934 / (16:Nat)) = (3:Nat)) then (Nat.cast (if (d_941 = (0:Nat)) then (1:Nat) else (0:Nat)):Complex) else (Re.E4 (((5:Nat) * ((((8:Nat) * c_933) + ((4:Nat) * (min (u_934 / (16:Nat)) (1:Nat)))) + (u_934 % (4:Nat)))) + d_941) m_936))
def Cl.ev (w : Om Complex) (c_933 : Nat) (u_934 : Nat) (m_936 : Nat) (d_941 : Nat) := (if ((u_934 / (16:Nat)) = (3:Nat)) then (pack w fun _ => (if (d_941 = (0:Nat)) then (1:Nat) else (0:Nat))) else ((Cl.E4 w) (((5:Nat) * ((((8:Nat) * c_933) + ((4:Nat) * (min (u_934 / (16:Nat)) (1:Nat)))) + (u_934 % (4:Nat)))) + d_941) m_936))
def Ht.ev : Ht := (Ht.add (Ht.nat (max 1 0)) Ht.E4)
lemma Ok.ev [Ln] (c_933 : Nat) (u_934 : Nat) (m_936 : Nat) (d_941 : Nat) : Rl false Ht.ev (Re.ev c_933 u_934 m_936 d_941) fun w => ln (Cl.ev w c_933 u_934 m_936 d_941) := by
  delta Cl.ev Ht.ev; conv => arg 3; fun; fun; fun; fun; delta Re.ev
  --> ⊢ Rl false ((Ht.nat (max 1 0)).add Ht.E4) (if u_934 / 16 = 3 then ↑(if d_941 = 0 then 1 else 0) else Re.E4 (5 * (8 * c_933 + 4 * min (u_934 / 16) 1 + u_934 % 4) + d_941) m_936) fun w => ln (if u_934 / 16 = 3 then pack w fun x => if d_941 = 0 then 1 else 0 else Cl.E4 w (5 * (8 * c_933 + 4 * min (u_934 / 16) 1 + u_934 % 4) + d_941) m_936)
  beta_reduce; with_reducible exact (Rl.pite (Rl.pack (Rl.nat (Ub.ite (Nat.le_refl 1) (Nat.le_refl 0)))) (Ok.E4 _ _))
def Re.ce (c_933 : Nat) (u_934 : Nat) (d_943 : Nat) := (Re.CE (((4:Nat) * (((64:Nat) * c_933) + u_934)) + d_943))
def Cl.ce (w : Om Complex) (c_933 : Nat) (u_934 : Nat) (d_943 : Nat) := ((Cl.CE w) (((4:Nat) * (((64:Nat) * c_933) + u_934)) + d_943))
def Ht.ce : Ht := Ht.CE
lemma Ok.ce [Ln] (c_933 : Nat) (u_934 : Nat) (d_943 : Nat) : Rl false Ht.ce (Re.ce c_933 u_934 d_943) fun w => ln (Cl.ce w c_933 u_934 d_943) := by
  delta Cl.ce Ht.ce; conv => arg 3; fun; fun; fun; delta Re.ce
  --> ⊢ Rl false Ht.CE (Re.CE (4 * (64 * c_933 + u_934) + d_943)) fun w => ln (Cl.CE w (4 * (64 * c_933 + u_934) + d_943))
  beta_reduce; with_reducible exact (Ok.CE _)
def Re.Pu (c_933 : Nat) (u_934 : Nat) (m_936 : Nat) := (Re.ev c_933 u_934 m_936 (0:Nat))
def Cl.Pu (w : Om Complex) (c_933 : Nat) (u_934 : Nat) (m_936 : Nat) := ((Cl.ev w) c_933 u_934 m_936 (0:Nat))
def Ht.Pu : Ht := Ht.ev
lemma Ok.Pu [Ln] (c_933 : Nat) (u_934 : Nat) (m_936 : Nat) : Rl false Ht.Pu (Re.Pu c_933 u_934 m_936) fun w => ln (Cl.Pu w c_933 u_934 m_936) := by
  delta Cl.Pu Ht.Pu; conv => arg 3; fun; fun; fun; delta Re.Pu
  --> ⊢ Rl false Ht.ev (Re.ev c_933 u_934 m_936 0) fun w => ln (Cl.ev w c_933 u_934 m_936 0)
  beta_reduce; with_reducible exact (Ok.ev _ _ _ _)
def Re.Au (c_933 : Nat) (u_934 : Nat) (w_947 : Nat) (d_948 : Nat) := (((Nat.cast (w_947 % (256:Nat)):Complex) * (Re.ce c_933 u_934 d_948)) - (Nat.cast (if ((u_934 / (16:Nat)) = (2:Nat)) then (1:Nat) else (0:Nat)):Complex))
def Cl.Au (w : Om Complex) (c_933 : Nat) (u_934 : Nat) (w_947 : Nat) (d_948 : Nat) := (pack w fun _ => (((w_947 % (256:Nat)) * (ln ((Cl.ce w) c_933 u_934 d_948))) + (w.p - 1) * (if ((u_934 / (16:Nat)) = (2:Nat)) then (1:Nat) else (0:Nat))))
def Ht.Au : Ht := (Ht.add (Ht.mul (Ht.nat (256-1)) Ht.ce) (Ht.nat (max 1 0)))
lemma Ok.Au [Ln] (c_933 : Nat) (u_934 : Nat) (w_947 : Nat) (d_948 : Nat) : Rl false Ht.Au (Re.Au c_933 u_934 w_947 d_948) fun w => ln (Cl.Au w c_933 u_934 w_947 d_948) := by
  delta Cl.Au Ht.Au; conv => arg 3; fun; fun; fun; fun; delta Re.Au
  --> ⊢ Rl false (((Ht.nat (256 - 1)).mul Ht.ce).add (Ht.nat (max 1 0))) (↑(w_947 % 256) * Re.ce c_933 u_934 d_948 - ↑(if u_934 / 16 = 2 then 1 else 0)) fun w => ln (pack w fun x => w_947 % 256 * ln (Cl.ce w c_933 u_934 d_948) + (w.p - 1) * if u_934 / 16 = 2 then 1 else 0)
  beta_reduce; with_reducible exact (Rl.pack (Rl.sub (Rl.mul (Rl.nat (Ub.mod 256)) (Ok.ce _ _ _)) (Rl.nat (Ub.ite (Nat.le_refl 1) (Nat.le_refl 0)))))
def Re.gu (c_933 : Nat) (u_934 : Nat) (m_936 : Nat) (w_951 : Nat) (d_952 : Nat) := (((Re.Au c_933 u_934 w_951 d_952) * (Re.Pu c_933 u_934 m_936)) + ((Nat.cast (w_951 % (256:Nat)):Complex) * (Re.ev c_933 u_934 m_936 (d_952 + (1:Nat)))))
def Cl.gu (w : Om Complex) (c_933 : Nat) (u_934 : Nat) (m_936 : Nat) (w_951 : Nat) (d_952 : Nat) := (pack w fun _ => (((ln ((Cl.Au w) c_933 u_934 w_951 d_952)) * (ln ((Cl.Pu w) c_933 u_934 m_936))) + ((w_951 % (256:Nat)) * (ln ((Cl.ev w) c_933 u_934 m_936 (d_952 + (1:Nat)))))))
def Ht.gu : Ht := (Ht.add (Ht.mul Ht.Au Ht.Pu) (Ht.mul (Ht.nat (256-1)) Ht.ev))
lemma Ok.gu [Ln] (c_933 : Nat) (u_934 : Nat) (m_936 : Nat) (w_951 : Nat) (d_952 : Nat) : Rl false Ht.gu (Re.gu c_933 u_934 m_936 w_951 d_952) fun w => ln (Cl.gu w c_933 u_934 m_936 w_951 d_952) := by
  delta Cl.gu Ht.gu; conv => arg 3; fun; fun; fun; fun; fun; delta Re.gu
  --> ⊢ Rl false ((Ht.Au.mul Ht.Pu).add ((Ht.nat (256 - 1)).mul Ht.ev)) (Re.Au c_933 u_934 w_951 d_952 * Re.Pu c_933 u_934 m_936 + ↑(w_951 % 256) * Re.ev c_933 u_934 m_936 (d_952 + 1)) fun w => ln (pack w fun x => ln (Cl.Au w c_933 u_934 w_951 d_952) * ln (Cl.Pu w c_933 u_934 m_936) + w_951 % 256 * ln (Cl.ev w c_933 u_934 m_936 (d_952 + 1)))
  beta_reduce; with_reducible exact (Rl.pack (Rl.add (Rl.mul (Ok.Au _ _ _ _) (Ok.Pu _ _ _)) (Rl.mul (Rl.nat (Ub.mod 256)) (Ok.ev _ _ _ _))))
def Re.gb (c_933 : Nat) (u_934 : Nat) (m_936 : Nat) := (((Re.ce c_933 u_934 (1:Nat)) * (Re.Pu c_933 u_934 m_936)) + (Re.ev c_933 u_934 m_936 (2:Nat)))
def Cl.gb (w : Om Complex) (c_933 : Nat) (u_934 : Nat) (m_936 : Nat) := (pack w fun _ => (((ln ((Cl.ce w) c_933 u_934 (1:Nat))) * (ln ((Cl.Pu w) c_933 u_934 m_936))) + (ln ((Cl.ev w) c_933 u_934 m_936 (2:Nat)))))
def Ht.gb : Ht := (Ht.add (Ht.mul Ht.ce Ht.Pu) Ht.ev)
lemma Ok.gb [Ln] (c_933 : Nat) (u_934 : Nat) (m_936 : Nat) : Rl false Ht.gb (Re.gb c_933 u_934 m_936) fun w => ln (Cl.gb w c_933 u_934 m_936) := by
  delta Cl.gb Ht.gb; conv => arg 3; fun; fun; fun; delta Re.gb
  --> ⊢ Rl false ((Ht.ce.mul Ht.Pu).add Ht.ev) (Re.ce c_933 u_934 1 * Re.Pu c_933 u_934 m_936 + Re.ev c_933 u_934 m_936 2) fun w => ln (pack w fun x => ln (Cl.ce w c_933 u_934 1) * ln (Cl.Pu w c_933 u_934 m_936) + ln (Cl.ev w c_933 u_934 m_936 2))
  beta_reduce; with_reducible exact (Rl.pack (Rl.add (Rl.mul (Ok.ce _ _ _) (Ok.Pu _ _ _)) (Ok.ev _ _ _ _)))
def Re.leg5 (c_933 : Nat) (u_934 : Nat) (t_935 : Nat) (m_936 : Nat) (x_937 : Nat) (z_938 : Nat) := ((if ((u_934 / (16:Nat)) = (2:Nat)) then (if (((u_934 / (4:Nat)) % (2:Nat)) = ((u_934 / (8:Nat)) % (2:Nat))) then (-Re.h4) else Re.h4) else ((Nat.cast ((x_937 % (256:Nat)) * (z_938 % (256:Nat))):Complex) * (if ((u_934 / (16:Nat)) = (1:Nat)) then (1:Complex) else (-(1:Complex))))) * (if (t_935 = (0:Nat)) then (Re.Pu c_933 u_934 m_936) else (if (t_935 = (1:Nat)) then (Re.gu c_933 u_934 m_936 x_937 (0:Nat)) else (if (t_935 = (2:Nat)) then (Re.gb c_933 u_934 m_936) else (if (t_935 = (3:Nat)) then (Re.gu c_933 u_934 m_936 z_938 (2:Nat)) else ((((Re.Au c_933 u_934 z_938 (2:Nat)) * (Re.gu c_933 u_934 m_936 x_937 (0:Nat))) + (((Re.Au c_933 u_934 x_937 (0:Nat)) * (Re.ev c_933 u_934 m_936 (3:Nat))) * (Nat.cast (z_938 % (256:Nat)):Complex))) + ((Nat.cast ((x_937 % (256:Nat)) * (z_938 % (256:Nat))):Complex) * ((Re.ev c_933 u_934 m_936 (4:Nat)) - ((Re.ce c_933 u_934 (1:Nat)) * ((Re.gb c_933 u_934 m_936) + (Re.ev c_933 u_934 m_936 (2:Nat))))))))))))
def Cl.leg5 (w : Om Complex) (c_933 : Nat) (u_934 : Nat) (t_935 : Nat) (m_936 : Nat) (x_937 : Nat) (z_938 : Nat) := (pack w fun _ => (((if ((u_934 / (16:Nat)) = (2:Nat)) then (if (((u_934 / (4:Nat)) % (2:Nat)) = ((u_934 / (8:Nat)) % (2:Nat))) then ((w.p - 1) * (ln (Cl.h4 w))) else (ln (Cl.h4 w))) else (((x_937 % (256:Nat)) * (z_938 % (256:Nat))) * (if ((u_934 / (16:Nat)) = (1:Nat)) then (1:Nat) else ((w.p - 1) * (1:Nat))))) % w.p) * (ln (if (t_935 = (0:Nat)) then ((Cl.Pu w) c_933 u_934 m_936) else (if (t_935 = (1:Nat)) then ((Cl.gu w) c_933 u_934 m_936 x_937 (0:Nat)) else (if (t_935 = (2:Nat)) then ((Cl.gb w) c_933 u_934 m_936) else (if (t_935 = (3:Nat)) then ((Cl.gu w) c_933 u_934 m_936 z_938 (2:Nat)) else (pack w fun _ => ((((ln ((Cl.Au w) c_933 u_934 z_938 (2:Nat))) * (ln ((Cl.gu w) c_933 u_934 m_936 x_937 (0:Nat)))) + ((((ln ((Cl.Au w) c_933 u_934 x_937 (0:Nat))) * (ln ((Cl.ev w) c_933 u_934 m_936 (3:Nat)))) % w.p) * (z_938 % (256:Nat)))) + (((x_937 % (256:Nat)) * (z_938 % (256:Nat))) * (((ln ((Cl.ev w) c_933 u_934 m_936 (4:Nat))) + (w.p - 1) * (((ln ((Cl.ce w) c_933 u_934 (1:Nat))) * ((ln ((Cl.gb w) c_933 u_934 m_936)) + (ln ((Cl.ev w) c_933 u_934 m_936 (2:Nat))))) % w.p)) % w.p)))))))))))
def Ht.leg5 : Ht := (Ht.mul (Ht.add (Ht.add Ht.h4 Ht.h4) (Ht.mul (Ht.nat ((256-1)*(256-1))) (Ht.add (Ht.nat 1) (Ht.nat 1)))) (Ht.add Ht.Pu (Ht.add Ht.gu (Ht.add Ht.gb (Ht.add Ht.gu (Ht.add (Ht.add (Ht.mul Ht.Au Ht.gu) (Ht.mul (Ht.mul Ht.Au Ht.ev) (Ht.nat (256-1)))) (Ht.mul (Ht.nat ((256-1)*(256-1))) (Ht.add Ht.ev (Ht.mul Ht.ce (Ht.add Ht.gb Ht.ev))))))))))
lemma Ok.leg5 [Ln] (c_933 : Nat) (u_934 : Nat) (t_935 : Nat) (m_936 : Nat) (x_937 : Nat) (z_938 : Nat) : Rl false Ht.leg5 (Re.leg5 c_933 u_934 t_935 m_936 x_937 z_938) fun w => ln (Cl.leg5 w c_933 u_934 t_935 m_936 x_937 z_938) := by
  delta Cl.leg5 Ht.leg5; conv => arg 3; fun; fun; fun; fun; fun; fun; delta Re.leg5
  beta_reduce; with_reducible exact (Rl.pack (Rl.mul (Rl.mod (Rl.ite (Rl.ite (Rl.neg Ok.h4) Ok.h4) (Rl.mul (Rl.nat (Nat.mul_le_mul (Ub.mod 256) (Ub.mod 256))) (Rl.ite Rl.one (Rl.neg Rl.one))))) (Rl.pite (Ok.Pu _ _ _) (Rl.pite (Ok.gu _ _ _ _ _) (Rl.pite (Ok.gb _ _ _) (Rl.pite (Ok.gu _ _ _ _ _) (Rl.pack (Rl.add (Rl.add (Rl.mul (Ok.Au _ _ _ _) (Ok.gu _ _ _ _ _)) (Rl.mul (Rl.mod (Rl.mul (Ok.Au _ _ _ _) (Ok.ev _ _ _ _))) (Rl.nat (Ub.mod 256)))) (Rl.mul (Rl.nat (Nat.mul_le_mul (Ub.mod 256) (Ub.mod 256))) (Rl.mod (Rl.sub (Ok.ev _ _ _ _) (Rl.mod (Rl.mul (Ok.ce _ _ _) (Rl.add (Ok.gb _ _ _) (Ok.ev _ _ _ _)))))))))))))))
def Re.E5 (m_969 : Nat) := (Re.leg5 ((Numerics.lslot ((m_969 / (1873200:Nat)) / (5:Nat))) / (64:Nat)) ((Numerics.lslot ((m_969 / (1873200:Nat)) / (5:Nat))) % (64:Nat)) ((m_969 / (1873200:Nat)) % (5:Nat)) (m_969 % (1873200:Nat)) ((Numerics.ldec (m_969 % (1873200:Nat))) % (256:Nat)) (((Numerics.ldec (m_969 % (1873200:Nat))) / (256:Nat)) / (256:Nat)))
def Cl.E5 (w : Om Complex) (m_969 : Nat) := ((Cl.leg5 w) ((Numerics.lslot ((m_969 / (1873200:Nat)) / (5:Nat))) / (64:Nat)) ((Numerics.lslot ((m_969 / (1873200:Nat)) / (5:Nat))) % (64:Nat)) ((m_969 / (1873200:Nat)) % (5:Nat)) (m_969 % (1873200:Nat)) ((Numerics.ldec (m_969 % (1873200:Nat))) % (256:Nat)) (((Numerics.ldec (m_969 % (1873200:Nat))) / (256:Nat)) / (256:Nat)))
def Ht.E5 : Ht := Ht.leg5
lemma Ok.E5 [Ln] (m_969 : Nat) : Rl false Ht.E5 (Re.E5 m_969) fun w => ln (Cl.E5 w m_969) := …  -- left out, as it's much like another proof
def Re.faru (u_976 : Nat) (m_978 : Nat) (x_979 : Nat) (z_980 : Nat) (t_986 : Nat) := (Re.leg5 (0:Nat) u_976 t_986 m_978 x_979 z_980)
def Cl.faru (w : Om Complex) (u_976 : Nat) (m_978 : Nat) (x_979 : Nat) (z_980 : Nat) (t_986 : Nat) := ((Cl.leg5 w) (0:Nat) u_976 t_986 m_978 x_979 z_980)
def Ht.faru : Ht := Ht.leg5
lemma Ok.faru [Ln] (u_976 : Nat) (m_978 : Nat) (x_979 : Nat) (z_980 : Nat) (t_986 : Nat) : Rl false Ht.faru (Re.faru u_976 m_978 x_979 z_980 t_986) fun w => ln (Cl.faru w u_976 m_978 x_979 z_980 t_986) := by
  delta Cl.faru Ht.faru; conv => arg 3; fun; fun; fun; fun; fun; delta Re.faru
  --> ⊢ Rl false Ht.leg5 (Re.leg5 0 u_976 t_986 m_978 x_979 z_980) fun w => ln (Cl.leg5 w 0 u_976 t_986 m_978 x_979 z_980)
  beta_reduce; with_reducible exact (Ok.leg5 _ _ _ _ _ _)
def Re.qu0 (u_976 : Nat) (m_978 : Nat) (x_979 : Nat) (z_980 : Nat) := (if ((Numerics.lslot (Numerics.lpos (((64:Nat) * (0:Nat)) + u_976))) = (((64:Nat) * (0:Nat)) + u_976)) then (Re.E5 (((1873200:Nat) * (((5:Nat) * (Numerics.lpos (((64:Nat) * (0:Nat)) + u_976))) + (0:Nat))) + m_978)) else (Re.faru u_976 m_978 x_979 z_980 (0:Nat)))
def Cl.qu0 (w : Om Complex) (u_976 : Nat) (m_978 : Nat) (x_979 : Nat) (z_980 : Nat) := (if ((Numerics.lslot (Numerics.lpos (((64:Nat) * (0:Nat)) + u_976))) = (((64:Nat) * (0:Nat)) + u_976)) then ((Cl.E5 w) (((1873200:Nat) * (((5:Nat) * (Numerics.lpos (((64:Nat) * (0:Nat)) + u_976))) + (0:Nat))) + m_978)) else ((Cl.faru w) u_976 m_978 x_979 z_980 (0:Nat)))
def Ht.qu0 : Ht := (Ht.add Ht.E5 Ht.faru)
lemma Ok.qu0 [Ln] (u_976 : Nat) (m_978 : Nat) (x_979 : Nat) (z_980 : Nat) : Rl false Ht.qu0 (Re.qu0 u_976 m_978 x_979 z_980) fun w => ln (Cl.qu0 w u_976 m_978 x_979 z_980) := by
  delta Cl.qu0 Ht.qu0; conv => arg 3; fun; fun; fun; fun; delta Re.qu0
  --> ⊢ Rl false (Ht.E5.add Ht.faru) (if lslot (lpos (64 * 0 + u_976)) = 64 * 0 + u_976 then Re.E5 (1873200 * (5 * lpos (64 * 0 + u_976) + 0) + m_978) else Re.faru u_976 m_978 x_979 z_980 0) fun w => ln (if lslot (lpos (64 * 0 + u_976)) = 64 * 0 + u_976 then Cl.E5 w (1873200 * (5 * lpos (64 * 0 + u_976) + 0) + m_978) else Cl.faru w u_976 m_978 x_979 z_980 0)
  beta_reduce; with_reducible exact (Rl.pite (Ok.E5 _) (Ok.faru _ _ _ _ _))

-- Left out here: 16 repetitive declarations (qu1, qu1, qu1, …, qu4).
def Re.farv (c_975 : Nat) (v_977 : Nat) (m_978 : Nat) (x_979 : Nat) (z_980 : Nat) (t_1002 : Nat) := (Re.leg5 c_975 v_977 t_1002 m_978 x_979 z_980)
def Cl.farv (w : Om Complex) (c_975 : Nat) (v_977 : Nat) (m_978 : Nat) (x_979 : Nat) (z_980 : Nat) (t_1002 : Nat) := ((Cl.leg5 w) c_975 v_977 t_1002 m_978 x_979 z_980)
def Ht.farv : Ht := Ht.leg5
lemma Ok.farv [Ln] (c_975 : Nat) (v_977 : Nat) (m_978 : Nat) (x_979 : Nat) (z_980 : Nat) (t_1002 : Nat) : Rl false Ht.farv (Re.farv c_975 v_977 m_978 x_979 z_980 t_1002) fun w => ln (Cl.farv w c_975 v_977 m_978 x_979 z_980 t_1002) := by
  delta Cl.farv Ht.farv; conv => arg 3; fun; fun; fun; fun; fun; fun; delta Re.farv
  --> ⊢ Rl false Ht.leg5 (Re.leg5 c_975 v_977 t_1002 m_978 x_979 z_980) fun w => ln (Cl.leg5 w c_975 v_977 t_1002 m_978 x_979 z_980)
  beta_reduce; with_reducible exact (Ok.leg5 _ _ _ _ _ _)
def Re.qv0 (c_975 : Nat) (v_977 : Nat) (m_978 : Nat) (x_979 : Nat) (z_980 : Nat) := (if ((Numerics.lslot (Numerics.lpos (((64:Nat) * c_975) + v_977))) = (((64:Nat) * c_975) + v_977)) then (Re.E5 (((1873200:Nat) * (((5:Nat) * (Numerics.lpos (((64:Nat) * c_975) + v_977))) + (0:Nat))) + m_978)) else (Re.farv c_975 v_977 m_978 x_979 z_980 (0:Nat)))
def Cl.qv0 (w : Om Complex) (c_975 : Nat) (v_977 : Nat) (m_978 : Nat) (x_979 : Nat) (z_980 : Nat) := (if ((Numerics.lslot (Numerics.lpos (((64:Nat) * c_975) + v_977))) = (((64:Nat) * c_975) + v_977)) then ((Cl.E5 w) (((1873200:Nat) * (((5:Nat) * (Numerics.lpos (((64:Nat) * c_975) + v_977))) + (0:Nat))) + m_978)) else ((Cl.farv w) c_975 v_977 m_978 x_979 z_980 (0:Nat)))
def Ht.qv0 : Ht := (Ht.add Ht.E5 Ht.farv)
lemma Ok.qv0 [Ln] (c_975 : Nat) (v_977 : Nat) (m_978 : Nat) (x_979 : Nat) (z_980 : Nat) : Rl false Ht.qv0 (Re.qv0 c_975 v_977 m_978 x_979 z_980) fun w => ln (Cl.qv0 w c_975 v_977 m_978 x_979 z_980) := by
  delta Cl.qv0 Ht.qv0; conv => arg 3; fun; fun; fun; fun; fun; delta Re.qv0
  --> ⊢ Rl false (Ht.E5.add Ht.farv) (if lslot (lpos (64 * c_975 + v_977)) = 64 * c_975 + v_977 then Re.E5 (1873200 * (5 * lpos (64 * c_975 + v_977) + 0) + m_978) else Re.farv c_975 v_977 m_978 x_979 z_980 0) fun w => ln (if lslot (lpos (64 * c_975 + v_977)) = 64 * c_975 + v_977 then Cl.E5 w (1873200 * (5 * lpos (64 * c_975 + v_977) + 0) + m_978) else Cl.farv w c_975 v_977 m_978 x_979 z_980 0)
  beta_reduce; with_reducible exact (Rl.pite (Ok.E5 _) (Ok.farv _ _ _ _ _ _))

-- Left out here: 16 repetitive declarations (qv1, qv1, qv1, …, qv4).
def Re.term (c_975 : Nat) (u_976 : Nat) (v_977 : Nat) (m_978 : Nat) (x_979 : Nat) (z_980 : Nat) := (if (c_975 = (0:Nat)) then (((Nat.cast ((x_979 % (256:Nat)) * (z_980 % (256:Nat))):Complex) * Re.hf) * ((((Re.qu1 u_976 m_978 x_979 z_980) + (Re.qu3 u_976 m_978 x_979 z_980)) * (Re.qv0 c_975 v_977 m_978 x_979 z_980)) + ((Re.qu0 u_976 m_978 x_979 z_980) * ((Re.qv1 c_975 v_977 m_978 x_979 z_980) + (Re.qv3 c_975 v_977 m_978 x_979 z_980))))) else ((((Nat.cast ((x_979 % (256:Nat)) * (x_979 % (256:Nat))):Complex) * (((Nat.cast ((z_980 % (256:Nat)) * (z_980 % (256:Nat))):Complex) * (((Re.qu0 u_976 m_978 x_979 z_980) * (Re.qv0 c_975 v_977 m_978 x_979 z_980)) + (((2:Complex) * (Re.qu2 u_976 m_978 x_979 z_980)) * (Re.qv2 c_975 v_977 m_978 x_979 z_980)))) + ((Re.qu3 u_976 m_978 x_979 z_980) * (Re.qv3 c_975 v_977 m_978 x_979 z_980)))) + ((Nat.cast ((z_980 % (256:Nat)) * (z_980 % (256:Nat))):Complex) * ((Re.qu1 u_976 m_978 x_979 z_980) * (Re.qv1 c_975 v_977 m_978 x_979 z_980)))) + ((Re.qu4 u_976 m_978 x_979 z_980) * (Re.qv4 c_975 v_977 m_978 x_979 z_980))))
def Cl.term (w : Om Complex) (c_975 : Nat) (u_976 : Nat) (v_977 : Nat) (m_978 : Nat) (x_979 : Nat) (z_980 : Nat) := (pack w fun _ => (if (c_975 = (0:Nat)) then (((((x_979 % (256:Nat)) * (z_980 % (256:Nat))) * (ln (Cl.hf w))) % w.p) * (((((ln ((Cl.qu1 w) u_976 m_978 x_979 z_980)) + (ln ((Cl.qu3 w) u_976 m_978 x_979 z_980))) * (ln ((Cl.qv0 w) c_975 v_977 m_978 x_979 z_980))) + ((ln ((Cl.qu0 w) u_976 m_978 x_979 z_980)) * ((ln ((Cl.qv1 w) c_975 v_977 m_978 x_979 z_980)) + (ln ((Cl.qv3 w) c_975 v_977 m_978 x_979 z_980))))) % w.p)) else (((((x_979 % (256:Nat)) * (x_979 % (256:Nat))) * (((((z_980 % (256:Nat)) * (z_980 % (256:Nat))) * ((((ln ((Cl.qu0 w) u_976 m_978 x_979 z_980)) * (ln ((Cl.qv0 w) c_975 v_977 m_978 x_979 z_980))) + (((2:Nat) * (ln ((Cl.qu2 w) u_976 m_978 x_979 z_980))) * (ln ((Cl.qv2 w) c_975 v_977 m_978 x_979 z_980)))) % w.p)) + ((ln ((Cl.qu3 w) u_976 m_978 x_979 z_980)) * (ln ((Cl.qv3 w) c_975 v_977 m_978 x_979 z_980)))) % w.p)) + (((z_980 % (256:Nat)) * (z_980 % (256:Nat))) * (((ln ((Cl.qu1 w) u_976 m_978 x_979 z_980)) * (ln ((Cl.qv1 w) c_975 v_977 m_978 x_979 z_980))) % w.p))) + ((ln ((Cl.qu4 w) u_976 m_978 x_979 z_980)) * (ln ((Cl.qv4 w) c_975 v_977 m_978 x_979 z_980))))))
def Ht.term : Ht := (Ht.add (Ht.mul (Ht.mul (Ht.nat ((256-1)*(256-1))) Ht.hf) (Ht.add (Ht.mul (Ht.add Ht.qu1 Ht.qu3) Ht.qv0) (Ht.mul Ht.qu0 (Ht.add Ht.qv1 Ht.qv3)))) (Ht.add (Ht.add (Ht.mul (Ht.nat ((256-1)*(256-1))) (Ht.add (Ht.mul (Ht.nat ((256-1)*(256-1))) (Ht.add (Ht.mul Ht.qu0 Ht.qv0) (Ht.mul (Ht.mul (Ht.nat 2) Ht.qu2) Ht.qv2))) (Ht.mul Ht.qu3 Ht.qv3))) (Ht.mul (Ht.nat ((256-1)*(256-1))) (Ht.mul Ht.qu1 Ht.qv1))) (Ht.mul Ht.qu4 Ht.qv4)))
lemma Ok.term [Ln] (c_975 : Nat) (u_976 : Nat) (v_977 : Nat) (m_978 : Nat) (x_979 : Nat) (z_980 : Nat) : Rl false Ht.term (Re.term c_975 u_976 v_977 m_978 x_979 z_980) fun w => ln (Cl.term w c_975 u_976 v_977 m_978 x_979 z_980) := by
  delta Cl.term Ht.term; conv => arg 3; fun; fun; fun; fun; fun; fun; delta Re.term
  beta_reduce; with_reducible exact (Rl.pack (Rl.ite (Rl.mul (Rl.mod (Rl.mul (Rl.nat (Nat.mul_le_mul (Ub.mod 256) (Ub.mod 256))) Ok.hf)) (Rl.mod (Rl.add (Rl.mul (Rl.add (Ok.qu1 _ _ _ _) (Ok.qu3 _ _ _ _)) (Ok.qv0 _ _ _ _ _)) (Rl.mul (Ok.qu0 _ _ _ _) (Rl.add (Ok.qv1 _ _ _ _ _) (Ok.qv3 _ _ _ _ _)))))) (Rl.add (Rl.add (Rl.mul (Rl.nat (Nat.mul_le_mul (Ub.mod 256) (Ub.mod 256))) (Rl.mod (Rl.add (Rl.mul (Rl.nat (Nat.mul_le_mul (Ub.mod 256) (Ub.mod 256))) (Rl.mod (Rl.add (Rl.mul (Ok.qu0 _ _ _ _) (Ok.qv0 _ _ _ _ _)) (Rl.mul (Rl.mul (Rl.num 2) (Ok.qu2 _ _ _ _)) (Ok.qv2 _ _ _ _ _))))) (Rl.mul (Ok.qu3 _ _ _ _) (Ok.qv3 _ _ _ _ _))))) (Rl.mul (Rl.nat (Nat.mul_le_mul (Ub.mod 256) (Ub.mod 256))) (Rl.mod (Rl.mul (Ok.qu1 _ _ _ _) (Ok.qv1 _ _ _ _ _))))) (Rl.mul (Ok.qu4 _ _ _ _) (Ok.qv4 _ _ _ _ _)))))
def Re.JC (w_1016 : Nat) (d_1017 : Nat) := (((Int.cast (sv ((Numerics.ljc w_1016 d_1017 (0:Nat)) % (4294967296:Nat))):Complex) + (Complex.I * (Int.cast (sv ((Numerics.ljc w_1016 d_1017 (1:Nat)) % (4294967296:Nat))):Complex))) * (65650:Complex)⁻¹)
def Cl.JC (w : Om Complex) (w_1016 : Nat) (d_1017 : Nat) := (pack w fun _ => ((((msgn w.p ((Numerics.ljc w_1016 d_1017 (0:Nat)) % (4294967296:Nat))) + ((rooti w.p) * (msgn w.p ((Numerics.ljc w_1016 d_1017 (1:Nat)) % (4294967296:Nat))))) % w.p) * (minv w.p 65650)))
def Ht.JC : Ht := (Ht.mul (Ht.add (Ht.sgn (4294967296-1)) (Ht.mul (Ht.nat 1) (Ht.sgn (4294967296-1)))) (Ht.inv 65650))
lemma Ok.JC [Ln] (w_1016 : Nat) (d_1017 : Nat) : Rl false Ht.JC (Re.JC w_1016 d_1017) fun w => ln (Cl.JC w w_1016 d_1017) := by
  delta Cl.JC Ht.JC; conv => arg 3; fun; fun; delta Re.JC
  --> ⊢ Rl false (((Ht.sgn (4294967296 - 1)).add ((Ht.nat 1).mul (Ht.sgn (4294967296 - 1)))).mul (Ht.inv 65650)) ((↑(sv (ljc w_1016 d_1017 0 % 4294967296)) + Complex.I * ↑(sv (ljc w_1016 d_1017 1 % 4294967296))) * 65650⁻¹) fun w => ln (pack w fun x => (msgn w.p (ljc w_1016 d_1017 0 % 4294967296) + rooti w.p * msgn w.p (ljc w_1016 d_1017 1 % 4294967296)) % w.p * minv w.p 65650)
  beta_reduce; with_reducible exact (Rl.pack (Rl.mul (Rl.mod (Rl.add (Rl.sgn (Ub.mod 4294967296)) (Rl.mul Rl.I (Rl.sgn (Ub.mod 4294967296))))) (Rl.cinv 65650)))
def Re.big (w_1021 : Nat) (g_1022 : Nat) := (∑ k_1024 ∈ Finset.range (640:Nat), (((Int.cast (sv ((Numerics.lbig w_1021 g_1022 (0:Nat) k_1024) % (4294967296:Nat))):Complex) + (Complex.I * (Int.cast (sv ((Numerics.lbig w_1021 g_1022 (1:Nat) k_1024) % (4294967296:Nat))):Complex))) * ((2147483648:Complex) ^ k_1024)))
def Cl.big (w : Om Complex) (w_1021 : Nat) (g_1022 : Nat) := (pack w fun _ => (∑ k_1024 ∈ Finset.range (640:Nat), (((((msgn w.p ((Numerics.lbig w_1021 g_1022 (0:Nat) k_1024) % (4294967296:Nat))) + ((rooti w.p) * (msgn w.p ((Numerics.lbig w_1021 g_1022 (1:Nat) k_1024) % (4294967296:Nat))))) % w.p) * (pw w.p ((2147483648:Nat) % w.p) k_1024)) % w.p)))
def Ht.big : Ht := (Ht.mul (Ht.mul (Ht.add (Ht.sgn (4294967296-1)) (Ht.mul (Ht.nat 1) (Ht.sgn (4294967296-1)))) (Ht.pow (Ht.nat 2147483648) (640-1))) (Ht.nat 640))
lemma Ok.big [Ln] (w_1021 : Nat) (g_1022 : Nat) : Rl false Ht.big (Re.big w_1021 g_1022) fun w => ln (Cl.big w w_1021 g_1022) := by
  delta Cl.big Ht.big; conv => arg 3; fun; fun; delta Re.big
  beta_reduce; with_reducible exact (Rl.pack (Rl.sum (Nat.le_refl 640) fun k_1024 hk_1024 => (Rl.mod (Rl.mul (Rl.mod (Rl.add (Rl.sgn (Ub.mod 4294967296)) (Rl.mul Rl.I (Rl.sgn (Ub.mod 4294967296))))) (Rl.pow (Rl.mod (Rl.num 2147483648)) hk_1024)))))
def Re.nco (s_1025 : Nat) (g_1026 : Nat) (r_1027 : Nat) := (if (s_1025 ≠ ((g_1026 / (2:Nat)) + (2:Nat))) then (if ((s_1025 = (1:Nat)) ∧ (g_1026 = (1:Nat))) then ((4:Complex) * (Nat.cast (if ((r_1027 % (3:Nat)) = (0:Nat)) then (3:Nat) else (27:Nat)):Complex)) else (0:Complex)) else ((Nat.cast ((4:Nat) - s_1025):Complex) * (if ((g_1026 % (2:Nat)) = (0:Nat)) then (Nat.cast (if ((r_1027 % (3:Nat)) = (0:Nat)) then (3:Nat) else (27:Nat)):Complex) else ((Nat.cast (if ((r_1027 % (3:Nat)) = (0:Nat)) then (11:Nat) else (27:Nat)):Complex) * (if (r_1027 < (2:Nat)) then (1:Complex) else (-(1:Complex)))))))
def Cl.nco (w : Om Complex) (s_1025 : Nat) (g_1026 : Nat) (r_1027 : Nat) := (pack w fun _ => (if (s_1025 ≠ ((g_1026 / (2:Nat)) + (2:Nat))) then (if ((s_1025 = (1:Nat)) ∧ (g_1026 = (1:Nat))) then ((4:Nat) * (if ((r_1027 % (3:Nat)) = (0:Nat)) then (3:Nat) else (27:Nat))) else (0:Nat)) else (((4:Nat) - s_1025) * (if ((g_1026 % (2:Nat)) = (0:Nat)) then (if ((r_1027 % (3:Nat)) = (0:Nat)) then (3:Nat) else (27:Nat)) else ((if ((r_1027 % (3:Nat)) = (0:Nat)) then (11:Nat) else (27:Nat)) * (if (r_1027 < (2:Nat)) then (1:Nat) else ((w.p - 1) * (1:Nat))))))))
def Ht.nco : Ht := (Ht.add (Ht.add (Ht.mul (Ht.nat 4) (Ht.nat (max 3 27))) (Ht.nat 0)) (Ht.mul (Ht.nat 4) (Ht.add (Ht.nat (max 3 27)) (Ht.mul (Ht.nat (max 11 27)) (Ht.add (Ht.nat 1) (Ht.nat 1))))))
lemma Ok.nco [Ln] (s_1025 : Nat) (g_1026 : Nat) (r_1027 : Nat) : Rl false Ht.nco (Re.nco s_1025 g_1026 r_1027) fun w => ln (Cl.nco w s_1025 g_1026 r_1027) := by
  delta Cl.nco Ht.nco; conv => arg 3; fun; fun; fun; delta Re.nco
  beta_reduce; with_reducible exact (Rl.pack (Rl.ite (Rl.ite (Rl.mul (Rl.num 4) (Rl.nat (Ub.ite (Nat.le_refl 3) (Nat.le_refl 27)))) (Rl.zero (h := Ht.nat 0))) (Rl.mul (Rl.nat (Ub.sub (Nat.le_refl 4))) (Rl.ite (Rl.nat (Ub.ite (Nat.le_refl 3) (Nat.le_refl 27))) (Rl.mul (Rl.nat (Ub.ite (Nat.le_refl 11) (Nat.le_refl 27))) (Rl.ite Rl.one (Rl.neg Rl.one)))))))
def Re.V0 (w_1029 : Nat) (m_1031 : Nat) := (∑ r_1036 ∈ Finset.range ((Numerics.ljn w_1029) % (16:Nat)), ((Nat.cast ((Numerics.ljw w_1029 r_1036) % (16:Nat)):Complex) * (Re.term (Numerics.lkind w_1029) ((Numerics.ljt w_1029 r_1036) % (64:Nat)) (((Numerics.ljt w_1029 r_1036) / (64:Nat)) % (64:Nat)) m_1031 ((Numerics.ldec m_1031) % (256:Nat)) (((Numerics.ldec m_1031) / (256:Nat)) / (256:Nat)))))
def Cl.V0 (w : Om Complex) (w_1029 : Nat) (m_1031 : Nat) := (zc3 ((Numerics.ljn w_1029) % (16:Nat)) 5 (zb w ((Numerics.ljn w_1029) % (16:Nat)) (fun r_1036 => (pack w fun _ => ((Numerics.ljw w_1029 r_1036) % (16:Nat)))) fun r_1036 => ((Cl.term w) (Numerics.lkind w_1029) ((Numerics.ljt w_1029 r_1036) % (64:Nat)) (((Numerics.ljt w_1029 r_1036) / (64:Nat)) % (64:Nat)) m_1031 ((Numerics.ldec m_1031) % (256:Nat)) (((Numerics.ldec m_1031) / (256:Nat)) / (256:Nat)))) 0)
def Ht.V0 : Ht := (Ht.mul (Ht.mul (Ht.nat (16-1)) Ht.term) (Ht.nat (16-1)))
lemma Ok.V0 [Ln] (w_1029 : Nat) (m_1031 : Nat) : Rl false Ht.V0 (Re.V0 w_1029 m_1031) fun w => ln (Cl.V0 w w_1029 m_1031) := by
  delta Cl.V0 Ht.V0; conv => arg 3; fun; fun; delta Re.V0
  beta_reduce; with_reducible exact (Rl.c3 (Ub.mod 16) fun _ r_1036 hr_1036 => Rl.mul (Rl.pack (Rl.nat (Ub.mod 16))) (Ok.term _ _ _ _ _ _))
def Re.lower (T_1066 : Nat → Complex) (m_1067 : Nat) := (∑ l_1073 ∈ Finset.range (((Numerics.ldec m_1067) % (256:Nat)) + (1:Nat)), ((Re.LM (((256:Nat) * ((Numerics.ldec m_1067) % (256:Nat))) + l_1073)) * (T_1066 ((m_1067 - ((Numerics.ldec m_1067) % (256:Nat))) + l_1073))))
def Cl.lower (w : Om Complex) (w_1029 : Nat) (m_1067 : Nat) := (pack w fun _ => (ln (zbig w (((Numerics.ldec m_1067) % (256:Nat)) + (1:Nat)) ((256:Nat) * ((Numerics.ldec m_1067) % (256:Nat))) (65536 - 264) (fun l_1073 => ((Cl.LM w) l_1073)) (m_1067 - ((Numerics.ldec m_1067) % (256:Nat))) (1876120 - 264) (fun l_1073 => ((Cl.V0 w) w_1029 l_1073)))))
def Ht.lower : Ht := (Ht.mul (Ht.mul Ht.LM Ht.V0) (Ht.nat ((256-1)+1)))
lemma Ok.lower [Ln] (w_1029 : Nat) (m_1067 : Nat) : Rl false Ht.lower (Re.lower (Re.V0 w_1029) m_1067) fun w => ln (Cl.lower w w_1029 m_1067) := by
  delta Cl.lower Ht.lower; conv => arg 3; fun; fun; delta Re.lower
  beta_reduce; with_reducible exact (Rl.pack (Rl.big (Rl.pack <| Rl.sum (Nat.add_le_add (Ub.mod 256) (Nat.le_refl 1)) fun l_1073 hl_1073 => Rl.mul (Ok.LM _) (Ok.V0 _ _))))
def Re.V1 (w_1029 : Nat) (m_1064 : Nat) := (Re.lower (Re.V0 w_1029) m_1064)
def Cl.V1 (w : Om Complex) (w_1029 : Nat) (m_1064 : Nat) := ((Cl.lower w) w_1029 m_1064)
def Ht.V1 : Ht := Ht.lower
lemma Ok.V1 [Ln] (w_1029 : Nat) (m_1064 : Nat) : Rl false Ht.V1 (Re.V1 w_1029 m_1064) fun w => ln (Cl.V1 w w_1029 m_1064) := …  -- left out, as it's much like another proof
def Re.V2 (w_1029 : Nat) (m_1093 : Nat) := (Re.V1 w_1029 (Numerics.lrot m_1093))
def Cl.V2 (w : Om Complex) (w_1029 : Nat) (m_1093 : Nat) := ((Cl.V1 w) w_1029 (Numerics.lrot m_1093))
def Ht.V2 : Ht := Ht.V1
lemma Ok.V2 [Ln] (w_1029 : Nat) (m_1093 : Nat) : Rl false Ht.V2 (Re.V2 w_1029 m_1093) fun w => ln (Cl.V2 w w_1029 m_1093) := …  -- left out, as it's much like another proof
def Cl.lower_1 (w : Om Complex) (w_1029 : Nat) (m_1100 : Nat) := (pack w fun _ => (ln (zbig w (((Numerics.ldec m_1100) % (256:Nat)) + (1:Nat)) ((256:Nat) * ((Numerics.ldec m_1100) % (256:Nat))) (65536 - 264) (fun l_1106 => ((Cl.LM w) l_1106)) (m_1100 - ((Numerics.ldec m_1100) % (256:Nat))) (1875576 - 264) (fun l_1106 => ((Cl.V2 w) w_1029 l_1106)))))
def Ht.lower_1 : Ht := (Ht.mul (Ht.mul Ht.LM Ht.V2) (Ht.nat ((256-1)+1)))
lemma Ok.lower_1 [Ln] (w_1029 : Nat) (m_1100 : Nat) : Rl false Ht.lower_1 (Re.lower (Re.V2 w_1029) m_1100) fun w => ln (Cl.lower_1 w w_1029 m_1100) := by
  delta Cl.lower_1 Ht.lower_1; conv => arg 3; fun; fun; delta Re.lower
  beta_reduce; with_reducible exact (Rl.pack (Rl.big (Rl.pack <| Rl.sum (Nat.add_le_add (Ub.mod 256) (Nat.le_refl 1)) fun l_1106 hl_1106 => Rl.mul (Ok.LM _) (Ok.V2 _ _))))
def Re.V3 (w_1029 : Nat) (m_1097 : Nat) := (Re.lower (Re.V2 w_1029) m_1097)
def Cl.V3 (w : Om Complex) (w_1029 : Nat) (m_1097 : Nat) := ((Cl.lower_1 w) w_1029 m_1097)

-- Left out here: 13 repetitive declarations (V3, V3, V4, …, V5).
def Re.upper (T_1161 : Nat → Complex) (m_1162 : Nat) := (∑ l_1167 ∈ Finset.range ((((223:Nat) - (((Numerics.ldec m_1162) / (256:Nat)) / (256:Nat))) - (((Numerics.ldec m_1162) / (256:Nat)) % (256:Nat))) - ((Numerics.ldec m_1162) % (256:Nat))), ((Re.UM (((257:Nat) * ((Numerics.ldec m_1162) % (256:Nat))) + l_1167)) * (T_1161 (m_1162 + l_1167))))
def Cl.upper (w : Om Complex) (w_1029 : Nat) (m_1162 : Nat) := (pack w fun _ => (ln (zbig w ((((223:Nat) - (((Numerics.ldec m_1162) / (256:Nat)) / (256:Nat))) - (((Numerics.ldec m_1162) / (256:Nat)) % (256:Nat))) - ((Numerics.ldec m_1162) % (256:Nat))) ((257:Nat) * ((Numerics.ldec m_1162) % (256:Nat))) (65536 - 264) (fun l_1167 => ((Cl.UM w) l_1167)) m_1162 (1874784 - 264) (fun l_1167 => ((Cl.V5 w) w_1029 l_1167)))))
def Ht.upper : Ht := (Ht.mul (Ht.mul Ht.UM Ht.V5) (Ht.nat 223))
lemma Ok.upper [Ln] (w_1029 : Nat) (m_1162 : Nat) : Rl false Ht.upper (Re.upper (Re.V5 w_1029) m_1162) fun w => ln (Cl.upper w w_1029 m_1162) := by
  delta Cl.upper Ht.upper; conv => arg 3; fun; fun; delta Re.upper
  beta_reduce; with_reducible exact (Rl.pack (Rl.big (Rl.pack <| Rl.sum (Ub.sub (Ub.sub (Ub.sub (Nat.le_refl 223)))) fun l_1167 hl_1167 => Rl.mul (Ok.UM _) (Ok.V5 _ _))))
def Re.V6 (w_1029 : Nat) (m_1159 : Nat) := (Re.upper (Re.V5 w_1029) m_1159)
def Cl.V6 (w : Om Complex) (w_1029 : Nat) (m_1159 : Nat) := ((Cl.upper w) w_1029 m_1159)
def Ht.V6 : Ht := Ht.upper
lemma Ok.V6 [Ln] (w_1029 : Nat) (m_1159 : Nat) : Rl false Ht.V6 (Re.V6 w_1029 m_1159) fun w => ln (Cl.V6 w w_1029 m_1159) := …  -- left out, as it's much like another proof
def Re.V7 (w_1029 : Nat) (m_1187 : Nat) := (Re.V6 w_1029 (Numerics.lrot m_1187))
def Cl.V7 (w : Om Complex) (w_1029 : Nat) (m_1187 : Nat) := ((Cl.V6 w) w_1029 (Numerics.lrot m_1187))
def Ht.V7 : Ht := Ht.V6
lemma Ok.V7 [Ln] (w_1029 : Nat) (m_1187 : Nat) : Rl false Ht.V7 (Re.V7 w_1029 m_1187) fun w => ln (Cl.V7 w w_1029 m_1187) := …  -- left out, as it's much like another proof
def Cl.upper_1 (w : Om Complex) (w_1029 : Nat) (m_1194 : Nat) := (pack w fun _ => (ln (zbig w ((((223:Nat) - (((Numerics.ldec m_1194) / (256:Nat)) / (256:Nat))) - (((Numerics.ldec m_1194) / (256:Nat)) % (256:Nat))) - ((Numerics.ldec m_1194) % (256:Nat))) ((257:Nat) * ((Numerics.ldec m_1194) % (256:Nat))) (65536 - 264) (fun l_1199 => ((Cl.UM w) l_1199)) m_1194 (1874256 - 264) (fun l_1199 => ((Cl.V7 w) w_1029 l_1199)))))
def Ht.upper_1 : Ht := (Ht.mul (Ht.mul Ht.UM Ht.V7) (Ht.nat 223))
lemma Ok.upper_1 [Ln] (w_1029 : Nat) (m_1194 : Nat) : Rl false Ht.upper_1 (Re.upper (Re.V7 w_1029) m_1194) fun w => ln (Cl.upper_1 w w_1029 m_1194) := by
  delta Cl.upper_1 Ht.upper_1; conv => arg 3; fun; fun; delta Re.upper
  beta_reduce; with_reducible exact (Rl.pack (Rl.big (Rl.pack <| Rl.sum (Ub.sub (Ub.sub (Ub.sub (Nat.le_refl 223)))) fun l_1199 hl_1199 => Rl.mul (Ok.UM _) (Ok.V7 _ _))))
def Re.V8 (w_1029 : Nat) (m_1191 : Nat) := (Re.upper (Re.V7 w_1029) m_1191)
def Cl.V8 (w : Om Complex) (w_1029 : Nat) (m_1191 : Nat) := ((Cl.upper_1 w) w_1029 m_1191)

-- Left out here: 13 repetitive declarations (V8, V8, V9, …, V10).
def Re.jx (w_1029 : Nat) := ((Re.JC w_1029 (0:Nat)) * (Re.JC w_1029 (2:Nat)))
def Cl.jx (w : Om Complex) (w_1029 : Nat) := (pack w fun _ => ((ln ((Cl.JC w) w_1029 (0:Nat))) * (ln ((Cl.JC w) w_1029 (2:Nat)))))
def Ht.jx : Ht := (Ht.mul Ht.JC Ht.JC)
lemma Ok.jx [Ln] (w_1029 : Nat) : Rl false Ht.jx (Re.jx w_1029) fun w => ln (Cl.jx w w_1029) := by
  delta Cl.jx Ht.jx; conv => arg 3; fun; delta Re.jx
  --> ⊢ Rl false (Ht.JC.mul Ht.JC) (Re.JC w_1029 0 * Re.JC w_1029 2) fun w => ln (pack w fun x => ln (Cl.JC w w_1029 0) * ln (Cl.JC w w_1029 2))
  beta_reduce; with_reducible exact (Rl.pack (Rl.mul (Ok.JC _ _) (Ok.JC _ _)))
def Re.jy (w_1029 : Nat) := ((Re.JC w_1029 (1:Nat)) ^ (2:Nat))
def Cl.jy (w : Om Complex) (w_1029 : Nat) := (pack w fun _ => (pw w.p (ln ((Cl.JC w) w_1029 (1:Nat))) (2:Nat)))
def Ht.jy : Ht := (Ht.pow Ht.JC 2)
lemma Ok.jy [Ln] (w_1029 : Nat) : Rl false Ht.jy (Re.jy w_1029) fun w => ln (Cl.jy w w_1029) := by
  delta Cl.jy Ht.jy; conv => arg 3; fun; delta Re.jy
  --> ⊢ Rl false (Ht.JC.pow 2) (Re.JC w_1029 1 ^ 2) fun w => ln (pack w fun x => pw w.p (ln (Cl.JC w w_1029 1)) 2)
  beta_reduce; with_reducible exact (Rl.pack (Rl.pow (Ok.JC _ _) (Nat.le_refl 2)))
def Re.JP (w_1029 : Nat) (m_1256 : Nat) := ((Re.JC w_1029 (m_1256 / (256:Nat))) ^ ((223:Nat) - (m_1256 % (256:Nat))))
def Cl.JP (w : Om Complex) (w_1029 : Nat) (m_1256 : Nat) := (pack w fun _ => (pw w.p (ln ((Cl.JC w) w_1029 (m_1256 / (256:Nat)))) ((223:Nat) - (m_1256 % (256:Nat)))))
def Ht.JP : Ht := (Ht.pow Ht.JC 223)
lemma Ok.JP [Ln] (w_1029 : Nat) (m_1256 : Nat) : Rl false Ht.JP (Re.JP w_1029 m_1256) fun w => ln (Cl.JP w w_1029 m_1256) := by
  delta Cl.JP Ht.JP; conv => arg 3; fun; fun; delta Re.JP
  --> ⊢ Rl false (Ht.JC.pow 223) (Re.JC w_1029 (m_1256 / 256) ^ (223 - m_1256 % 256)) fun w => ln (pack w fun x => pw w.p (ln (Cl.JC w w_1029 (m_1256 / 256))) (223 - m_1256 % 256))
  beta_reduce; with_reducible exact (Rl.pack (Rl.pow (Ok.JC _ _) (Ub.sub (Nat.le_refl 223))))
def Re.KW (w_1029 : Nat) := (rtab (fun m_1260 => ((m_1260 / (1024:Nat)) % (256:Nat))) fun (zg_1262 : Nat → Complex) m_1260 => (if (m_1260 < (1024:Nat)) then (((((Re.jx w_1029) ^ ((m_1260 % (4:Nat)) + (((m_1260 / (4:Nat)) % (256:Nat)) - (3:Nat)))) * ((Re.jy w_1029) ^ ((3:Nat) - (m_1260 % (4:Nat))))) * (((Re.jx w_1029) - (Re.jy w_1029)) ^ ((223:Nat) - (((m_1260 / (4:Nat)) % (256:Nat)) - (3:Nat))))) * (Th.θ (if (((m_1260 / (4:Nat)) % (256:Nat)) < (4:Nat)) then ((m_1260 / (4:Nat)) % (256:Nat)) else (1:Nat)):Complex)) else ((((Nat.cast (((m_1260 % (4:Nat)) + (((m_1260 / (4:Nat)) % (256:Nat)) - (3:Nat))) + (1:Nat)):Complex) - (Nat.cast ((m_1260 / (1024:Nat)) % (256:Nat)):Complex)) * (zg_1262 (m_1260 - (1024:Nat)))) + ((if (((m_1260 / (4:Nat)) % (256:Nat)) = (1:Nat)) then (0:Complex) else (if (((m_1260 / (4:Nat)) % (256:Nat)) < (4:Nat)) then (1:Complex) else (-(Nat.cast (((m_1260 / (4:Nat)) % (256:Nat)) - (3:Nat)):Complex)))) * (zg_1262 (m_1260 - (1020:Nat)))))))
def Cl.KW (w : Om Complex) (w_1029 : Nat) := (rtab (fun m_1260 => ((m_1260 / (1024:Nat)) % (256:Nat))) fun (zg_1262 : Nat → Nat) m_1260 => (if (m_1260 < (1024:Nat)) then (pack w fun _ => ((((((pw w.p (ln ((Cl.jx w) w_1029)) ((m_1260 % (4:Nat)) + (((m_1260 / (4:Nat)) % (256:Nat)) - (3:Nat)))) * (pw w.p (ln ((Cl.jy w) w_1029)) ((3:Nat) - (m_1260 % (4:Nat))))) % w.p) * (pw w.p (((ln ((Cl.jx w) w_1029)) + (w.p - 1) * (ln ((Cl.jy w) w_1029))) % w.p) ((223:Nat) - (((m_1260 / (4:Nat)) % (256:Nat)) - (3:Nat))))) % w.p) * (rnd w.d (if (((m_1260 / (4:Nat)) % (256:Nat)) < (4:Nat)) then ((m_1260 / (4:Nat)) % (256:Nat)) else (1:Nat))))) else (pack w fun _ => (((((((m_1260 % (4:Nat)) + (((m_1260 / (4:Nat)) % (256:Nat)) - (3:Nat))) + (1:Nat)) + (w.p - 1) * ((m_1260 / (1024:Nat)) % (256:Nat))) % w.p) * (ln (zg_1262 (m_1260 - (1024:Nat))))) + (((if (((m_1260 / (4:Nat)) % (256:Nat)) = (1:Nat)) then (0:Nat) else (if (((m_1260 / (4:Nat)) % (256:Nat)) < (4:Nat)) then (1:Nat) else ((w.p - 1) * (((m_1260 / (4:Nat)) % (256:Nat)) - (3:Nat))))) % w.p) * (ln (zg_1262 (m_1260 - (1020:Nat)))))))))
def Ht.KW : Ht := (Ht.iter (fun H => (Ht.add (Ht.mul (Ht.mul (Ht.mul (Ht.pow Ht.jx ((4-1)+(256-1))) (Ht.pow Ht.jy 3)) (Ht.pow (Ht.add Ht.jx Ht.jy) 223)) (Ht.nat 1)) (Ht.add (Ht.mul (Ht.add (Ht.nat (((4-1)+(256-1))+1)) (Ht.nat (256-1))) H) (Ht.mul (Ht.add (Ht.nat 0) (Ht.add (Ht.nat 1) (Ht.nat (256-1)))) H)))) ((256-1)+1))
lemma Ok.KW [Ln] (w_1029 : Nat) (i_1267 : Nat) : Rl true Ht.KW (Re.KW w_1029 i_1267) fun w => ln (Cl.KW w w_1029 i_1267) := by
  delta Cl.KW Ht.KW; conv => arg 3; fun; fun; delta Re.KW
  beta_reduce; with_reducible exact Rl.tab (fun _ => (Ub.mod 256)) (fun _ H _ _ hz _ => (Rl.pite (Rl.pack (Rl.mul (Rl.mod (Rl.mul (Rl.mod (Rl.mul (Rl.pow (Ok.jx _) (Nat.add_le_add (Ub.mod 4) (Ub.sub (Ub.mod 256)))) (Rl.pow (Ok.jy _) (Ub.sub (Nat.le_refl 3))))) (Rl.pow (Rl.mod (Rl.sub (Ok.jx _) (Ok.jy _))) (Ub.sub (Nat.le_refl 223))))) (Rl.gen (Ub.ite (Ub.mod 256) (Nat.le_refl 1))))) (Rl.pack (Rl.add (Rl.mul (Rl.mod (Rl.sub (Rl.nat (Nat.add_le_add (Nat.add_le_add (Ub.mod 4) (Ub.sub (Ub.mod 256))) (Nat.le_refl 1))) (Rl.nat (Ub.mod 256)))) (hz _)) (Rl.mul (Rl.mod (Rl.ite (Rl.zero (h := Ht.nat 0)) (Rl.ite Rl.one (Rl.neg (Rl.nat (Ub.sub (Ub.mod 256))))))) (hz _)))))) _
def Re.KF (w_1029 : Nat) := (rtab (fun m_1268 => ((m_1268 / (1024:Nat)) % (256:Nat))) fun (zg_1270 : Nat → Complex) m_1268 => (if (((223:Nat) ≤ ((m_1268 / (1024:Nat)) + ((m_1268 / (4:Nat)) % (256:Nat)))) ∨ ((m_1268 % (4:Nat)) = (0:Nat))) then (0:Complex) else (if (m_1268 < (1024:Nat)) then (∑ g_1271 ∈ Finset.range (4:Nat), (∑ r_1272 ∈ Finset.range (4:Nat), ((Re.nco (m_1268 % (4:Nat)) g_1271 r_1272) * (Re.KW w_1029 (((4:Nat) * (((256:Nat) * (m_1268 / (4:Nat))) + g_1271)) + r_1272))))) else (((((7:Complex) - (Nat.cast (((m_1268 / (1024:Nat)) % (256:Nat)) + ((2:Nat) * ((m_1268 / (4:Nat)) % (256:Nat)))):Complex)) * (zg_1270 (m_1268 - (1024:Nat)))) - ((2:Complex) * (zg_1270 (m_1268 - (1020:Nat))))) + (zg_1270 (m_1268 - (1025:Nat)))))))
def Cl.KF (w : Om Complex) (w_1029 : Nat) := (rtab (fun m_1268 => ((m_1268 / (1024:Nat)) % (256:Nat))) fun (zg_1270 : Nat → Nat) m_1268 => (if (((223:Nat) ≤ ((m_1268 / (1024:Nat)) + ((m_1268 / (4:Nat)) % (256:Nat)))) ∨ ((m_1268 % (4:Nat)) = (0:Nat))) then 0 else (if (m_1268 < (1024:Nat)) then (pack w fun _ => (∑ g_1271 ∈ Finset.range (4:Nat), (∑ r_1272 ∈ Finset.range (4:Nat), ((ln ((Cl.nco w) (m_1268 % (4:Nat)) g_1271 r_1272)) * (ln ((Cl.KW w) w_1029 (((4:Nat) * (((256:Nat) * (m_1268 / (4:Nat))) + g_1271)) + r_1272))))))) else (pack w fun _ => ((((((7:Nat) + (w.p - 1) * (((m_1268 / (1024:Nat)) % (256:Nat)) + ((2:Nat) * ((m_1268 / (4:Nat)) % (256:Nat))))) % w.p) * (ln (zg_1270 (m_1268 - (1024:Nat))))) + (w.p - 1) * (((2:Nat) * (ln (zg_1270 (m_1268 - (1020:Nat))))) % w.p)) + (ln (zg_1270 (m_1268 - (1025:Nat)))))))))
def Ht.KF : Ht := (Ht.iter (fun H => (Ht.add (Ht.nat 0) (Ht.add (Ht.mul (Ht.mul (Ht.mul Ht.nco Ht.KW) (Ht.nat 4)) (Ht.nat 4)) (Ht.add (Ht.add (Ht.mul (Ht.add (Ht.nat 7) (Ht.nat ((256-1)+(2*(256-1))))) H) (Ht.mul (Ht.nat 2) H)) H)))) ((256-1)+1))
lemma Ok.KF [Ln] (w_1029 : Nat) (i_1277 : Nat) : Rl true Ht.KF (Re.KF w_1029 i_1277) fun w => ln (Cl.KF w w_1029 i_1277) := by
  delta Cl.KF Ht.KF; conv => arg 3; fun; fun; delta Re.KF
  beta_reduce; with_reducible exact Rl.tab (fun _ => (Ub.mod 256)) (fun _ H _ _ hz _ => (Rl.pite (Rl.pz (h := Ht.nat 0)) (Rl.pite (Rl.pack (Rl.sum (Nat.le_refl 4) fun g_1271 hg_1271 => (Rl.sum (Nat.le_refl 4) fun r_1272 hr_1272 => (Rl.mul (Ok.nco _ _ _) (Ok.KW _ _))))) (Rl.pack (Rl.add (Rl.sub (Rl.mul (Rl.mod (Rl.sub (Rl.num 7) (Rl.nat (Nat.add_le_add (Ub.mod 256) (Nat.mul_le_mul (Nat.le_refl 2) (Ub.mod 256)))))) (hz _)) (Rl.mod (Rl.mul (Rl.num 2) (hz _)))) (hz _)))))) _
def Re.KD (w_1029 : Nat) (j_1278 : Nat) := (rtab (fun m_1280 => ((m_1280 / (223:Nat)) % (256:Nat))) fun (zg_1282 : Nat → Complex) m_1280 => (if ((223:Nat) ≤ ((j_1278 + (m_1280 / (223:Nat))) + (m_1280 % (223:Nat)))) then (0:Complex) else (if (m_1280 < (223:Nat)) then (Re.KF w_1029 (((4:Nat) * (((256:Nat) * j_1278) + m_1280)) + (3:Nat))) else ((zg_1282 (m_1280 - (222:Nat))) + (((Nat.cast ((m_1280 % (223:Nat)) + (1:Nat)):Complex) - (Nat.cast ((m_1280 / (223:Nat)) % (256:Nat)):Complex)) * (zg_1282 (m_1280 - (223:Nat))))))))
def Cl.KD (w : Om Complex) (w_1029 : Nat) (j_1278 : Nat) := (rtab (fun m_1280 => ((m_1280 / (223:Nat)) % (256:Nat))) fun (zg_1282 : Nat → Nat) m_1280 => (if ((223:Nat) ≤ ((j_1278 + (m_1280 / (223:Nat))) + (m_1280 % (223:Nat)))) then 0 else (if (m_1280 < (223:Nat)) then ((Cl.KF w) w_1029 (((4:Nat) * (((256:Nat) * j_1278) + m_1280)) + (3:Nat))) else (pack w fun _ => ((ln (zg_1282 (m_1280 - (222:Nat)))) + (((((m_1280 % (223:Nat)) + (1:Nat)) + (w.p - 1) * ((m_1280 / (223:Nat)) % (256:Nat))) % w.p) * (ln (zg_1282 (m_1280 - (223:Nat))))))))))
def Ht.KD : Ht := (Ht.iter (fun H => (Ht.add (Ht.nat 0) (Ht.add Ht.KF (Ht.add H (Ht.mul (Ht.add (Ht.nat ((223-1)+1)) (Ht.nat (256-1))) H))))) ((256-1)+1))
lemma Ok.KD [Ln] (w_1029 : Nat) (j_1278 : Nat) (i_1286 : Nat) : Rl true Ht.KD (Re.KD w_1029 j_1278 i_1286) fun w => ln (Cl.KD w w_1029 j_1278 i_1286) := by
  delta Cl.KD Ht.KD; conv => arg 3; fun; fun; fun; delta Re.KD
  beta_reduce; with_reducible exact Rl.tab (fun _ => (Ub.mod 256)) (fun _ H _ _ hz _ => (Rl.pite (Rl.pz (h := Ht.nat 0)) (Rl.pite (Ok.KF _ _) (Rl.pack (Rl.add (hz _) (Rl.mul (Rl.mod (Rl.sub (Rl.nat (Nat.add_le_add (Ub.mod 223) (Nat.le_refl 1))) (Rl.nat (Ub.mod 256)))) (hz _))))))) _
def Re.row (w_1029 : Nat) (j_1278 : Nat) (i_1287 : Nat) := (∑ k_1290 ∈ Finset.range (((223:Nat) - j_1278) - i_1287), (((Re.V10 w_1029 ((Numerics.loff (((256:Nat) * j_1278) + i_1287)) + k_1290)) * (Re.JP w_1029 ((512:Nat) + k_1290))) * (Re.KD w_1029 j_1278 (((223:Nat) * i_1287) + k_1290))))
def Cl.row (w : Om Complex) (w_1029 : Nat) (j_1278 : Nat) (i_1287 : Nat) := (pack w fun _ => (∑ k_1290 ∈ Finset.range (((223:Nat) - j_1278) - i_1287), (((((ln ((Cl.V10 w) w_1029 ((Numerics.loff (((256:Nat) * j_1278) + i_1287)) + k_1290))) * (ln ((Cl.JP w) w_1029 ((512:Nat) + k_1290)))) % w.p) * (ln ((Cl.KD w) w_1029 j_1278 (((223:Nat) * i_1287) + k_1290)))) % w.p)))
def Ht.row : Ht := (Ht.mul (Ht.mul (Ht.mul Ht.V10 Ht.JP) Ht.KD) (Ht.nat 223))
lemma Ok.row [Ln] (w_1029 : Nat) (j_1278 : Nat) (i_1287 : Nat) : Rl true Ht.row (Re.row w_1029 j_1278 i_1287) fun w => ln (Cl.row w w_1029 j_1278 i_1287) := by
  delta Cl.row Ht.row; conv => arg 3; fun; fun; fun; delta Re.row
  beta_reduce; with_reducible exact (Rl.pack (Rl.sum (Ub.sub (Ub.sub (Nat.le_refl 223))) fun k_1290 hk_1290 => (Rl.mod (Rl.mul (Rl.mod (Rl.mul (Ok.V10 _ _) (Ok.JP _ _))) (Ok.KD _ _ _)))))
def Re.cut (w_1029 : Nat) (j_1278 : Nat) := (∑ i_1291 ∈ Finset.range ((223:Nat) - j_1278), ((Re.row w_1029 j_1278 i_1291) * (Re.JP w_1029 i_1291)))
def Cl.cut (w : Om Complex) (w_1029 : Nat) (j_1278 : Nat) := (pack w fun _ => (∑ i_1291 ∈ Finset.range ((223:Nat) - j_1278), (ln (pack w fun _ => ((ln ((Cl.row w) w_1029 j_1278 i_1291)) * (ln ((Cl.JP w) w_1029 i_1291)))))))
def Ht.cut : Ht := (Ht.mul (Ht.mul Ht.row Ht.JP) (Ht.nat 223))
lemma Ok.cut [Ln] (w_1029 : Nat) (j_1278 : Nat) : Rl true Ht.cut (Re.cut w_1029 j_1278) fun w => ln (Cl.cut w w_1029 j_1278) := by
  delta Cl.cut Ht.cut; conv => arg 3; fun; fun; delta Re.cut
  --> ⊢ Rl true ((Ht.row.mul Ht.JP).mul (Ht.nat 223)) (∑ i_1291 ∈ Finset.range (223 - j_1278), Re.row w_1029 j_1278 i_1291 * Re.JP w_1029 i_1291) fun w => ln (pack w fun x => ∑ i_1291 ∈ Finset.range (223 - j_1278), ln (pack w fun x => ln (Cl.row w w_1029 j_1278 i_1291) * ln (Cl.JP w w_1029 i_1291)))
  beta_reduce; with_reducible exact (Rl.pack (Rl.sum (Ub.sub (Nat.le_refl 223)) fun i_1291 hi_1291 => (Rl.pack (Rl.mul' (Ok.row _ _ _) (Ok.JP _ _)))))
def Re.lker (w_1029 : Nat) := (∑ j_1295 ∈ Finset.range (223:Nat), ((Re.cut w_1029 j_1295) * (Re.JP w_1029 ((256:Nat) + j_1295))))
def Cl.lker (w : Om Complex) (w_1029 : Nat) := (pack w fun _ => (∑ j_1295 ∈ Finset.range (223:Nat), (ln (pack w fun _ => ((ln ((Cl.cut w) w_1029 j_1295)) * (ln ((Cl.JP w) w_1029 ((256:Nat) + j_1295))))))))
def Ht.lker : Ht := (Ht.mul (Ht.mul Ht.cut Ht.JP) (Ht.nat 223))
lemma Ok.lker [Ln] (w_1029 : Nat) : Rl true Ht.lker (Re.lker w_1029) fun w => ln (Cl.lker w w_1029) := by
  delta Cl.lker Ht.lker; conv => arg 3; fun; delta Re.lker
  --> ⊢ Rl true ((Ht.cut.mul Ht.JP).mul (Ht.nat 223)) (∑ j_1295 ∈ Finset.range 223, Re.cut w_1029 j_1295 * Re.JP w_1029 (256 + j_1295)) fun w => ln (pack w fun x => ∑ j_1295 ∈ Finset.range 223, ln (pack w fun x => ln (Cl.cut w w_1029 j_1295) * ln (Cl.JP w w_1029 (256 + j_1295))))
  beta_reduce; with_reducible exact (Rl.pack (Rl.sum (Nat.le_refl 223) fun j_1295 hj_1295 => (Rl.pack (Rl.mul' (Ok.cut _ _) (Ok.JP _ _)))))
def Re.ljob (w_1029 : Nat) := (((Re.lker w_1029) * (Re.big w_1029 (4:Nat))) - (((((Re.jx w_1029) * (Re.JC w_1029 (1:Nat))) * ((Re.jx w_1029) - (Re.jy w_1029))) ^ (223:Nat)) * (∑ g_1299 ∈ Finset.range (4:Nat), ((Re.big w_1029 g_1299) * (Th.θ g_1299:Complex)))))
def Cl.ljob (w : Om Complex) (w_1029 : Nat) := (pack w fun _ => (((ln ((Cl.lker w) w_1029)) * (ln ((Cl.big w) w_1029 (4:Nat)))) + (w.p - 1) * (((pw w.p (((((ln ((Cl.jx w) w_1029)) * (ln ((Cl.JC w) w_1029 (1:Nat)))) % w.p) * (((ln ((Cl.jx w) w_1029)) + (w.p - 1) * (ln ((Cl.jy w) w_1029))) % w.p)) % w.p) (223:Nat)) * ((∑ g_1299 ∈ Finset.range (4:Nat), ((ln ((Cl.big w) w_1029 g_1299)) * (rnd w.d g_1299))) % w.p)) % w.p)))
def Ht.ljob : Ht := (Ht.add (Ht.mul Ht.lker Ht.big) (Ht.mul (Ht.pow (Ht.mul (Ht.mul Ht.jx Ht.JC) (Ht.add Ht.jx Ht.jy)) 223) (Ht.mul (Ht.mul Ht.big (Ht.nat 1)) (Ht.nat 4))))
lemma Ok.ljob [Ln] (w_1029 : Nat) : Rl true Ht.ljob (Re.ljob w_1029) fun w => ln (Cl.ljob w w_1029) := by
  delta Cl.ljob Ht.ljob; conv => arg 3; fun; delta Re.ljob
  beta_reduce; with_reducible exact (Rl.pack (Rl.sub (Rl.mul' (Ok.lker _) (Ok.big _ _)) (Rl.mod (Rl.mul (Rl.pow (Rl.mod (Rl.mul (Rl.mod (Rl.mul (Ok.jx _) (Ok.JC _ _))) (Rl.mod (Rl.sub (Ok.jx _) (Ok.jy _))))) (Nat.le_refl 223)) (Rl.mod (Rl.sum (Nat.le_refl 4) fun g_1299 hg_1299 => (Rl.mul (Ok.big _ _) (Rl.gen hg_1299))))))))
def Re.JV (w_1303 : Nat) := (Re.ljob w_1303)
def Cl.JV (w : Om Complex) (w_1303 : Nat) := ((Cl.ljob w) w_1303)
def Ht.JV : Ht := Ht.ljob
lemma Ok.JV [Ln] (w_1303 : Nat) : Rl true Ht.JV (Re.JV w_1303) fun w => ln (Cl.JV w w_1303) := …  -- left out, as it's much like another proof
def Re.chk (i_1305 : Nat) (t_1306 : Nat) := (if (t_1306 < i_1305) then (Re.UU (((256:Nat) * i_1305) + t_1306)) else ((∑ l_1308 ∈ Finset.range (((t_1306 % (256:Nat)) + (1:Nat)) - i_1305), ((Re.UM (((257:Nat) * i_1305) + l_1308)) * (Re.UU (((256:Nat) * (i_1305 + l_1308)) + t_1306)))) - (Nat.cast (if (i_1305 = t_1306) then (1:Nat) else (0:Nat)):Complex)))
def Cl.chk (w : Om Complex) (i_1305 : Nat) (t_1306 : Nat) := (if (t_1306 < i_1305) then ((Cl.UU w) (((256:Nat) * i_1305) + t_1306)) else (pack w fun _ => ((∑ l_1308 ∈ Finset.range (((t_1306 % (256:Nat)) + (1:Nat)) - i_1305), (((ln ((Cl.UM w) (((257:Nat) * i_1305) + l_1308))) * (ln ((Cl.UU w) (((256:Nat) * (i_1305 + l_1308)) + t_1306)))) % w.p)) + (w.p - 1) * (if (i_1305 = t_1306) then (1:Nat) else (0:Nat)))))
def Ht.chk : Ht := (Ht.add Ht.UU (Ht.add (Ht.mul (Ht.mul Ht.UM Ht.UU) (Ht.nat ((256-1)+1))) (Ht.nat (max 1 0))))
lemma Ok.chk [Ln] (i_1305 : Nat) (t_1306 : Nat) : Rl false Ht.chk (Re.chk i_1305 t_1306) fun w => ln (Cl.chk w i_1305 t_1306) := by
  delta Cl.chk Ht.chk; conv => arg 3; fun; fun; delta Re.chk
  beta_reduce; with_reducible exact (Rl.pite (Ok.UU _) (Rl.pack (Rl.sub (Rl.sum (Ub.sub (Nat.add_le_add (Ub.mod 256) (Nat.le_refl 1))) fun l_1308 hl_1308 => (Rl.mod (Rl.mul (Ok.UM _) (Ok.UU _)))) (Rl.nat (Ub.ite (Nat.le_refl 1) (Nat.le_refl 0))))))
def Re.chc (w_1309 : Nat) (r_1310 : Nat) (d_1311 : Nat) := (if ((w_1309 < (101:Nat)) ∧ (r_1310 < ((Numerics.ljn w_1309) % (16:Nat)))) then (((Re.JC w_1309 d_1311) - (Re.cen (0:Nat) ((Numerics.ljt w_1309 r_1310) % (64:Nat)) d_1311)) - (Re.cen (Numerics.lkind w_1309) (((Numerics.ljt w_1309 r_1310) / (64:Nat)) % (64:Nat)) d_1311)) else (0:Complex))
def Cl.chc (w : Om Complex) (w_1309 : Nat) (r_1310 : Nat) (d_1311 : Nat) := (if ((w_1309 < (101:Nat)) ∧ (r_1310 < ((Numerics.ljn w_1309) % (16:Nat)))) then (pack w fun _ => (((ln ((Cl.JC w) w_1309 d_1311)) + (w.p - 1) * (ln ((Cl.cen w) (0:Nat) ((Numerics.ljt w_1309 r_1310) % (64:Nat)) d_1311))) + (w.p - 1) * (ln ((Cl.cen w) (Numerics.lkind w_1309) (((Numerics.ljt w_1309 r_1310) / (64:Nat)) % (64:Nat)) d_1311)))) else 0)
def Ht.chc : Ht := (Ht.add (Ht.add (Ht.add Ht.JC Ht.cen) Ht.cen) (Ht.nat 0))
lemma Ok.chc [Ln] (w_1309 : Nat) (r_1310 : Nat) (d_1311 : Nat) : Rl false Ht.chc (Re.chc w_1309 r_1310 d_1311) fun w => ln (Cl.chc w w_1309 r_1310 d_1311) := by
  delta Cl.chc Ht.chc; conv => arg 3; fun; fun; fun; delta Re.chc
  beta_reduce; with_reducible exact (Rl.pite (Rl.pack (Rl.sub (Rl.sub (Ok.JC _ _) (Ok.cen _ _ _)) (Ok.cen _ _ _))) (Rl.pz (h := Ht.nat 0)))
def Re.lmain (w_1317 : Nat) := (if ((w_1317 % (4:Nat)) = (0:Nat)) then (if ((w_1317 / (4:Nat)) < (101:Nat)) then (Re.JV (w_1317 / (4:Nat))) else (0:Complex)) else ((Th.θ (1:Nat):Complex) * (if ((w_1317 % (4:Nat)) = (1:Nat)) then (Re.chk ((w_1317 / (4:Nat)) / (256:Nat)) ((w_1317 / (4:Nat)) % (256:Nat))) else (if ((w_1317 % (4:Nat)) = (2:Nat)) then (Re.chc (((w_1317 / (4:Nat)) / (3:Nat)) / (16:Nat)) (((w_1317 / (4:Nat)) / (3:Nat)) % (16:Nat)) ((w_1317 / (4:Nat)) % (3:Nat))) else ((∑ b_1319 ∈ Finset.range (4:Nat), (Re.mom b_1319 (0:Nat) (0:Nat) (0:Nat))) - (1:Complex))))))
def Cl.lmain (w : Om Complex) (w_1317 : Nat) := (if ((w_1317 % (4:Nat)) = (0:Nat)) then (if ((w_1317 / (4:Nat)) < (101:Nat)) then ((Cl.JV w) (w_1317 / (4:Nat))) else 0) else (pack w fun _ => ((rnd w.d (1:Nat)) * (ln (if ((w_1317 % (4:Nat)) = (1:Nat)) then ((Cl.chk w) ((w_1317 / (4:Nat)) / (256:Nat)) ((w_1317 / (4:Nat)) % (256:Nat))) else (if ((w_1317 % (4:Nat)) = (2:Nat)) then ((Cl.chc w) (((w_1317 / (4:Nat)) / (3:Nat)) / (16:Nat)) (((w_1317 / (4:Nat)) / (3:Nat)) % (16:Nat)) ((w_1317 / (4:Nat)) % (3:Nat))) else (pack w fun _ => ((∑ b_1319 ∈ Finset.range (4:Nat), (ln ((Cl.mom w) b_1319 (0:Nat) (0:Nat) (0:Nat)))) + (w.p - 1) * (1:Nat)))))))))
def Ht.lmain : Ht := (Ht.add (Ht.add Ht.JV (Ht.nat 0)) (Ht.mul (Ht.nat 1) (Ht.add Ht.chk (Ht.add Ht.chc (Ht.add (Ht.mul Ht.mom (Ht.nat 4)) (Ht.nat 1))))))
lemma Ok.lmain [Ln] (w_1317 : Nat) : Rl true Ht.lmain (Re.lmain w_1317) fun w => ln (Cl.lmain w w_1317) := by
  delta Cl.lmain Ht.lmain; conv => arg 3; fun; delta Re.lmain
  beta_reduce; with_reducible exact (Rl.pite (Rl.pite (Ok.JV _) (Rl.pz (h := Ht.nat 0))) (Rl.pack (Rl.mul' (Rl.gen (Nat.le_refl 1)) (Rl.pite (Ok.chk _ _) (Rl.pite (Ok.chc _ _ _) (Rl.pack (Rl.sub (Rl.sum (Nat.le_refl 4) fun b_1319 hb_1319 => (Ok.mom _ _ _ _)) Rl.one)))))))
lemma lmain_eq (w : Om Complex) : lmain (w.P 0) (w.P 1) (w.D 0) (w.D 1) = ∑ zi ∈ Finset.range (262144:Nat), ((Cl.lmain w) zi) := by bridge "… (2620 characters of data)"

end LG
end
end

section -- L.Pass


open Finset MvPolynomial ComplexConjugate Numerics Topology
open Complex (I)
noncomputable section
namespace LG
open Re
lemma dm {a b n : ℕ} (h : b < n) : (n*a+b)/n = a ∧ (n*a+b)%n = b := by simp [Nat.mul_add_div (om : 0 < n), Nat.mod_eq_of_lt, h]
macro "so " "[" l:Lean.Parser.Tactic.simpLemma,* "]" a:(Lean.Parser.Tactic.location)? : tactic => `(tactic| simp -dsimp -implicitDefEqProofs (disch := omega) only [$l,*, dm, if_pos, if_neg] $(a)?)
lemma BI_eq {e l} (a : e < 256) (b : l < 256) : BI (256*e+l) = e.choose l := by
  generalize q : 256*e+l = m
  --> m : ℕ;  q : 256 * e + l = m  ⊢ BI m = ↑(e.choose l)
  induction' e with e ih generalizing l m <;> rw [BI, rtab, ← BI] <;> rcases l with _ | l <;> so [Nat.choose, Nat.cast_one, Nat.cast_zero, Nat.cast_add]
  --> ih : ∀ {l : ℕ}, e < 256 → l < 256 → ∀ (m : ℕ), 256 * e + l = m → BI m = ↑(e.choose l)
  --> a : e + 1 < 256;  b : l + 1 < 256;  q : 256 * (e + 1) + (l + 1) = m
  --> ⊢ BI (m - 257) + BI (m - 256) = ↑(e.choose l) + ↑(e.choose (l + 1))
  rw [@ih l om om _ om, @ih (l+1) om om _ om]
def vw (T : ℕ → ℂ) (q i j k) := if i+j+k < lK then T (lK*(lK*(lK*q+i)+j)+k) else 0
def Mo (P q T) (f : V → V) := AA f 0 ∧ f 0 = 0 ∧ ∀ i j k, J P (fun z => mo i j k (f z)) 0 = vw T q i j k
def up (d : Fin 3) (z : V) (t : ℂ) : V := fun i => if i = d then t else z i
def ps1 (d : Fin 3) (u v w) (a b : ℕ → ℂ) (T m) := lpas T (fun m => BI (256*(m/lK%lK)+m%lK) * a (m/lK/lK)^(m/lK%lK-m%lK) * b (m/lK/lK)^(m%lK)) (![lK*lK, lK, 1] d) ((u*lK+v)*lK+w) (u+v+w) (![m/lK/lK%lK, m/lK%lK, m%lK] d) (lK-(m/lK/lK%lK+m/lK%lK+m%lK)) (m/lK/lK/lK) m
def ps2 (u w) (a b : ℕ → ℂ) (T m) := lpas T (fun m => BI (256*(m/lK%lK+m%lK-1)+m%lK) * a (m/lK/lK)^(m/lK%lK) * b (m/lK/lK)^(m%lK)) 0 (u*lK*lK+w) 1 (m%lK) (lK-(m/lK/lK%lK+m/lK%lK+m%lK)) (m/lK/lK/lK) m
variable {P : Pl} {q : ℕ} {T : ℕ → ℂ} {f : V → V} {g : V → ℂ} {Z : V}
lemma up_an (a : AA f Z) (b : AA g Z) : AA (fun z => up d (f z) (g z)) Z := .pi fun i => by by_cases h : i = d <;> simp [up, h, b, analyticAt_pi_iff.1 a]
lemma Mo.p1 (h : Mo P q T f) (d u v w a b) (s : u+v+w = 1 ∨ u+v+w = 2 := by decide) : Mo P q (ps1 d u v w a b T) fun z => up d (f z) (b q * mo u v w (f z) + a q * f z d) := by
  obtain ⟨A, z, h⟩ := h; have := analyticAt_pi_iff.1 A
  --> A : AA f 0;  z : f 0 = 0;  h : ∀ (i j k : ℕ), J P (fun z => mo i j k (f z)) 0 = vw T q i j k
  --> this : ∀ (i : Fin 3), AA (fun x => f x i) 0
  refine ⟨up_an A fp, by ext; simp [up, z, mo]; omega, fun i j k => ?_⟩
  --> i j k : ℕ  ⊢ J P (fun z => mo i j k ((fun z => …) z)) 0 = vw (ps1 d u v w a b T) q i j k
  have e z : mo i j k (up d z (b q * mo u v w z + a q * z d)) = Σ' l < ![i,j,k] d+1, (![i,j,k] d).choose l * a q^(![i,j,k] d-l) * b q^l * mo (![i-l,i,i] d+l*u) (![j,j-l,j] d+l*v) (![k,k,k-l] d+l*w) z := by
    fin_cases d <;> simp [mo, up, add_pow, mul_sum, sum_mul] <;> sc l _h <;> ring
  sf [e, J_fsum, J_fmul, h]; clear * - s; simp only [vw, mul_ite, mul_zero, ← sum_filter]
  have m l : l*((u*lK+v)*lK+w) = (l*u*lK+l*v)*lK+l*w ∧ l*u+l*v+l*w = if u+v+w = 1 then l else 2*l := ⟨by ring, by simp only [← mul_add]; /-> l : ℕ  ⊢ l * (u + v + w) = if u + v + w = 1 then l else 2 * l -/ rcases s with s | s <;> simp [s, mul_comm]⟩
  split; swap; /-> h✝ : ¬i + j + k < 108  ⊢ ∑ a_1 ∈ range (![i, j, k] d + 1) with ![i - a_1, i, i] d + a_1 * u + (![j, j - a_1, j] d + a_1 * v) + (![k, k, k - a_1] d + a_1 * w) < 108, ↑((![i, j, k] d).choose a_1) * a q ^ (![i, j, k] d - a_1) * b q ^ a_1 * T (108 * (108 * (108 * q + (![i - a_1, i, i] d + a_1 * u)) + (![j, j - a_1, j] d + a_1 * v)) + (![k, k, k - a_1] d + a_1 * w)) = 0 -/ exact sum_eq_zero fun l h => by replace m := (m l).2; rw [mem_filter] at h; /-> l : ℕ;  h : l ∈ range (![i, j, k] d + 1) ∧ ![i - l, i, i] d + l * u + (![j, j - l, j] d + l * v) + (![k, k, k - l] d + l * w) < 108;  m : l * u + l * v + l * w = if u + v + w = 1 then l else 2 * l  ⊢ ↑((![i, j, k] d).choose l) * a q ^ (![i, j, k] d - l) * b q ^ l * T (108 * (108 * (108 * q + (![i - l, i, i] d + l * u)) + (![j, j - l, j] d + l * v)) + (![k, k, k - l] d + l * w)) = 0 -/ fin_cases d <;> simp at h <;> split at m <;> omega
  --> h✝ : i + j + k < 108
  --> ⊢ ∑ a_1 ∈ range (![i, j, k] d + 1) with ![i - a_1, i, i] d + a_1 * u + (![j, j - a_1, j] d + a_1 * v) + (![k, k, k - a_1] d + a_1 * w) < 108, ↑((![i, j, k] d).choose a_1) * a q ^ (![i, j, k] d - a_1) * b q ^ a_1 * T (108 * (108 * (108 * q + (![i - a_1, i, i] d + a_1 * u)) + (![j, j - a_1, j] d + a_1 * v)) + (![k, k, k - a_1] d + a_1 * w)) = ps1 d u v w a b T (108 * (108 * (108 * q + i) + j) + k)
  have : ![i,j,k] d < lK := by fin_cases d <;> simp <;> omega
  so [ps1, lpas, (by fin_cases d <;> simp : ![lK*lK, lK, 1] d ≠ 0), if_false]
  refine .symm (sum_congr (Finset.ext fun l => ?_) fun l h => ?_) <;> specialize m l
  --> l : ℕ
  --> m : l * ((u * 108 + v) * 108 + w) = (l * u * 108 + l * v) * 108 + l * w ∧ l * u + l * v + l * w = if u + v + w = 1 then l else 2 * l
  --> ⊢ l ∈ range ((if u + v + w = 1 then ![i, j, k] d + 1 else min (![i, j, k] d + 1) (108 - (i + j + k))) % 256) ↔ l ∈ {a ∈ range (![i, j, k] d + 1) | ![i - a, i, i] d + a * u + (![j, j - a, j] d + a * v) + (![k, k, k - a] d + a * w) < 108}
  · replace m := m.2; rw [mem_filter]; /-> m : l * u + l * v + l * w = if u + v + w = 1 then l else 2 * l  ⊢ … ↔ l ∈ range (![i, j, k] d + 1) ∧ ![i - l, i, i] d + l * u + (![j, j - l, j] d + l * v) + (![k, k, k - l] d + l * w) < 108 -/ fin_cases d <;> split_ifs at m ⊢ <;> simp <;> omega
  --> l : ℕ
  --> m : l * ((u * 108 + v) * 108 + w) = (l * u * 108 + l * v) * 108 + l * w ∧ l * u + l * v + l * w = if u + v + w = 1 then l else 2 * l
  --> h : l ∈ {a ∈ range (![i, j, k] d + 1) | ![i - a, i, i] d + a * u + (![j, j - a, j] d + a * v) + (![k, k, k - a] d + a * w) < 108}
  --> ⊢ (long)
  simp only [mem_filter, mem_range] at h; so [BI_eq]; congr 2; /-> h : l < ![i, j, k] d + 1 ∧ ![i - l, i, i] d + l * u + (![j, j - l, j] d + l * v) + (![k, k, k - l] d + l * w) < 108  ⊢ 108 * (108 * (108 * q + i) + j) + k + l * ((u * 108 + v) * 108 + w) - l * ![108 * 108, 108, 1] d = 108 * (108 * (108 * q + (![i - l, i, i] d + l * u)) + (![j, j - l, j] d + l * v)) + (![k, k, k - l] d + l * w) -/ fin_cases d <;> simp at h ⊢ <;> omega
lemma Mo.p2 (h : Mo P q T f) (u w a b) (s : u+w = 1 := by decide) : Mo P q (ps2 u w a b T) fun z => up 2 (f z) (a q * f z 2 / (1 - b q * mo u 0 w (f z))) := by
  obtain ⟨A, z, h⟩ := h; have := analyticAt_pi_iff.1 A
  --> A : AA f 0;  z : f 0 = 0;  h : ∀ (i j k : ℕ), J P (fun z => mo i j k (f z)) 0 = vw T q i j k
  --> this : ∀ (i : Fin 3), AA (fun x => f x i) 0
  have y : b q * mo u 0 w (f 0) = 0 := by simp [z, mo]; /-> ⊢ b q = 0 ∨ ¬u = 0 ∨ ¬w = 0 -/ omega
  refine ⟨up_an A (.fun_div fp fp (by simp [y])), by ext; simp [up, z], fun i j k => ?_⟩
  --> i j k : ℕ  ⊢ J P (fun z => mo i j k ((fun z => …) z)) 0 = vw (ps2 u w a b T) q i j k
  obtain ⟨N, e⟩ := J_geo (P := P) (f := fun z => b q * mo u 0 w (f z)) fp y
  --> N : ℕ
  --> e : ∀ n ≥ N, ∀ (e : ℕ) (g : V → ℂ), AA g 0 → J P (fun z => (1 - b q * mo u 0 w (f z))⁻¹ ^ e * g z) 0 = ∑ l ∈ range n, ↑(e.multichoose l) * J P (fun z => (b q * mo u 0 w (f z)) ^ l * g z) 0
  refine .trans (by congr 1; ext; simp [mo, up, div_pow]; ring) ((e (N+lK) om k (fun z => a q^k * mo i j k (f z)) fp).trans ?_)
  --> ⊢ ∑ l ∈ range (N + 108), ↑(k.multichoose l) * J P (fun z => (b q * mo u 0 w (f z)) ^ l * (a q ^ k * mo i j k (f z))) 0 = vw (ps2 u w a b T) q i j k
  have e z l : (b q * mo u 0 w z)^l * (a q^k * mo i j k z) = a q^k * b q^l * mo (i+l*u) j (k+l*w) z := by unfold mo; /-> ⊢ (b q * (z 0 ^ u * z 1 ^ 0 * z 2 ^ w)) ^ l * (a q ^ k * (z 0 ^ i * z 1 ^ j * z 2 ^ k)) = a q ^ k * b q ^ l * (z 0 ^ (i + l * u) * z 1 ^ j * z 2 ^ (k + l * w)) -/ ring
  simp only [e]; sf [J_fmul, h]; clear * - s; simp only [vw, mul_ite, mul_zero, ← sum_filter, ← mul_assoc]
  --> ⊢ ∑ a_1 ∈ range (N + 108) with i + a_1 * u + j + (k + a_1 * w) < 108, ↑(k.multichoose a_1) * a q ^ k * b q ^ a_1 * T (108 * (108 * (108 * q + (i + a_1 * u)) + j) + (k + a_1 * w)) = if i + j + k < 108 then ps2 u w a b T (108 * (108 * (108 * q + i) + j) + k) else 0
  have m l : l*(u*lK*lK+w) = l*u*lK*lK+l*w ∧ l*u+l*w = l := ⟨by ring, by simp [← mul_add, s]⟩
  split; swap; /-> h✝ : ¬i + j + k < 108  ⊢ ∑ a_1 ∈ range (N + 108) with i + a_1 * u + j + (k + a_1 * w) < 108, ↑(k.multichoose a_1) * a q ^ k * b q ^ a_1 * T (108 * (108 * (108 * q + (i + a_1 * u)) + j) + (k + a_1 * w)) = 0 -/ exact sum_eq_zero fun l h => by specialize m l; rw [mem_filter] at h; /-> l : ℕ;  m : l * (u * 108 * 108 + w) = l * u * 108 * 108 + l * w ∧ l * u + l * w = l;  h : l ∈ range (N + 108) ∧ i + l * u + j + (k + l * w) < 108  ⊢ ↑(k.multichoose l) * a q ^ k * b q ^ l * T (108 * (108 * (108 * q + (i + l * u)) + j) + (k + l * w)) = 0 -/ omega
  --> h✝ : i + j + k < 108
  --> ⊢ ∑ a_1 ∈ range (N + 108) with i + a_1 * u + j + (k + a_1 * w) < 108, ↑(k.multichoose a_1) * a q ^ k * b q ^ a_1 * T (108 * (108 * (108 * q + (i + a_1 * u)) + j) + (k + a_1 * w)) = ps2 u w a b T (108 * (108 * (108 * q + i) + j) + k)
  so [ps2, lpas, if_true]
  --> ⊢ … = ∑ x ∈ range ((108 - (i + j + k)) % 256), BI (256 * ((108 * (108 * q + k) + x) / 108 % 108 + (108 * (108 * q + k) + x) % 108 - 1) + (108 * (108 * q + k) + x) % 108) * a ((108 * (108 * q + k) + x) / 108 / 108) ^ ((108 * (108 * q + k) + x) / 108 % 108) * b ((108 * (108 * q + k) + x) / 108 / 108) ^ ((108 * (108 * q + k) + x) % 108) * T (108 * (108 * (108 * q + i) + j) + k + x * (u * 108 * 108 + w) - x * 0)
  refine .symm (sum_congr (Finset.ext fun l => ?_) fun l h => ?_) <;> specialize m l; simp; /-> l : ℕ;  m : l * (u * 108 * 108 + w) = l * u * 108 * 108 + l * w ∧ l * u + l * w = l  ⊢ l < (108 - (i + j + k)) % 256 ↔ l < N + 108 ∧ i + l * u + j + (k + l * w) < 108 -/ omega
  --> l : ℕ;  m : l * (u * 108 * 108 + w) = l * u * 108 * 108 + l * w ∧ l * u + l * w = l
  --> h : l ∈ {a ∈ range (N + 108) | i + a * u + j + (k + a * w) < 108}  ⊢ (long)
  simp at h; so [BI_eq, Nat.multichoose_eq]; congr 2; /-> h : l < N + 108 ∧ i + l * u + j + (k + l * w) < 108  ⊢ 108 * (108 * (108 * q + i) + j) + k + l * (u * 108 * 108 + w) - l * 0 = 108 * (108 * (108 * q + (i + l * u)) + j) + (k + l * w) -/ omega
lemma Mo.congr (h : Mo P q T f) (g : V → V) (e : ∀ᶠ z in 𝓝 0, f z = g z) : Mo P q T g := ⟨h.1.congr e, e.self_of_nhds ▸ h.2.1, fun _ _ _ => (J_congr (e.mono gr)).trans (h.2.2 ..)⟩
def ps12 (a c d e : ℕ → ℂ) (x y z : (ℕ → ℂ) → ℕ → ℂ) (T) := T |> ps1 2 1 0 1 a 1 |> ps1 2 1 0 0 1 c |> x |> ps1 2 0 2 0 1 (-1) |> ps2 0 1 (-d*d) (-d) |> ps1 0 1 0 1 d 1 |> ps1 0 0 0 1 1 a |> ps1 1 0 1 1 (-d) (-1) |> y |> z |> ps1 2 0 2 0 1 1 |> ps1 2 1 0 0 1 (-c*d) |> ps2 1 0 e (-e)
def ps13 (a b c d e) := ps12 a c d e (ps1 2 0 1 0 1 (-2*b)) (ps1 1 0 0 1 1 (-b)) (ps1 2 0 1 0 1 (-2*b*d))
lemma Mo.inv (h : Mo P q T id) (k : D Z) {a b c d e} (H : a q = Z 0 ∧ b q = Z 1 ∧ c q = Z 2 ∧ d q = (dt Z)⁻¹ ∧ e q = dt Z / Z 0) : Mo P q (ps13 a b c d e T) fun z => sw (iv (z+Z) - iv Z) := by
  have o := ((D_open.preimage (continuous_add_const Z)).eventually_mem (x := 0) (by simpa)).mono fun z k => And.intro k.ne (Complex.ne_zero_of_re_pos k.1)
  --> o : ∀ᶠ (x : V) in 𝓝 0, dt (x + Z) ≠ 0 ∧ (fun x => x + Z) x 0 ≠ 0
  have := k.ne; have := Complex.ne_zero_of_re_pos k.1
  --> this✝ : dt Z ≠ 0;  this : Z 0 ≠ 0
  have h := h.p1 2 1 0 1 a 1 |>.p1 2 1 0 0 1 c |>.p1 2 0 1 0 1 (-2*b) |>.p1 2 0 2 0 1 (-1) |>.congr (fun z => ![z 0, z 1, dt (z+Z) - dt Z]) (.of_forall fun z => by ext i; fin_cases i <;> simp [up, mo, H, dt]; /-> z : V  ⊢ -z 1 ^ 2 + (-(2 * Z 1 * z 1) + (Z 2 * z 0 + (z 0 * z 2 + Z 0 * z 2))) = (z 0 + Z 0) * (z 2 + Z 2) - (z 1 + Z 1) ^ 2 - (Z 0 * Z 2 - Z 1 ^ 2) -/ ring)
  --> h : Mo P q (ps1 2 0 2 0 1 (-1) (ps1 2 0 1 0 1 (-2 * b) (ps1 2 1 0 0 1 c (ps1 2 1 0 1 a 1 T)))) fun z => ![z 0, z 1, dt (z + Z) - dt Z]
  have h := h.p2 0 1 (-d*d) (-d) |>.p1 0 1 0 1 d 1 |>.p1 0 0 0 1 1 a |>.p1 1 0 1 1 (-d) (-1) |>.p1 1 0 0 1 1 (-b) |>.congr (fun z i => ![z 0+Z 0, -z 1-Z 1, 1] i / dt (z+Z) - ![Z 0, -Z 1, 1] i / dt Z) (o.mono fun z ⟨_, _⟩ => by ext i; /-> z : V;  x✝ : dt (z + Z) ≠ 0 ∧ (fun x => x + Z) z 0 ≠ 0;  left✝ : dt (z + Z) ≠ 0;  right✝ : (fun x => x + Z) z 0 ≠ 0;  i : Fin 3  ⊢ (long) -/ fin_cases i <;> simp [up, mo, H, mul_sub, k.ne] <;> field)
  --> h : Mo P q (ps1 1 0 0 1 1 (-b) (ps1 1 0 1 1 (-d) (-1) (ps1 0 0 0 1 1 a (ps1 0 1 0 1 d 1 (ps2 0 1 (-d * d) (-d) …))))) fun z i => ![z 0 + Z 0, -z 1 - Z 1, 1] i / dt (z + Z) - ![Z 0, -Z 1, 1] i / dt Z
  refine h.p1 2 0 1 0 1 (-2*b*d) |>.p1 2 0 2 0 1 1 |>.p1 2 1 0 0 1 (-c*d) |>.p2 1 0 e (-e) |>.congr _ (o.mono fun z ⟨_, (_ : z 0+Z 0 ≠ 0)⟩ => ?_)
  --> z : V;  x✝ : dt (z + Z) ≠ 0 ∧ (fun x => x + Z) z 0 ≠ 0;  left✝ : dt (z + Z) ≠ 0
  --> right✝ : z 0 + Z 0 ≠ 0  ⊢ (long)
  ext i; /-> i : Fin 3  ⊢ (long) -/ fin_cases i <;> simp [up, mo, H, sw, iv, mul_sub, k.ne, this] <;> field_simp <;> simp only [dt, Pi.add_apply] <;> ring
def pol (T : ℕ → ℕ → ℕ → ℂ) := Σ' i < lK, Σ' j < lK, Σ' k < lK, monomial (ix i j k) (T i j k * f3 i j k)
lemma mm_pol {T} (h : lK ≤ i+j+k → T i j k = 0) : mm (pol T) i j k = T i j k := by
  apply mul_right_cancel₀ (b := f3 i j k) (by simp [f3, Nat.factorial_ne_zero])
  --> ⊢ mm (pol T) i j k * f3 i j k = T i j k * f3 i j k
  simp only [← mm_coeff, pol, coeff_sum, coeff_monomial, ix_eq]; simp [ix, ite_and]; /-> ⊢ (if i < 108 then if j < 108 then if k < 108 then T i j k * f3 i j k else 0 else 0 else 0) = T i j k * f3 i j k -/ grind
def Zc (a c : ℕ) : V := ![Re.ap a, -I, Re.ap c]
lemma Zc_D : D (Zc a c) := by simp [D, Zc, Re.ap, Re.al, hf]
lemma dp_eq (l : q < 3) : dp q = (dt (Zc ((q+1)/2) (q/2)))⁻¹ ∧ ep q = dt (Zc ((q+1)/2) (q/2)) / Re.ap ((q+1)/2) := by
  simp only [dt, Zc, Matrix.cons_val]; /-> ⊢ dp q = (Re.ap ((q + 1) / 2) * Re.ap (q / 2) - (-I) ^ 2)⁻¹ ∧ ep q = (Re.ap ((q + 1) / 2) * Re.ap (q / 2) - (-I) ^ 2) / Re.ap ((q + 1) / 2) -/ interval_cases q <;> norm_num [dp, ep, Re.ap, Re.al, hf, Complex.ext_iff, div_eq_mul_inv, Complex.normSq_apply]
lemma push (l : q < 3) : letI Z := Zc ((q+1)/2) (q/2); AA g (iv Z) → J (pol (raw 0 0 q)) (fun z => g (iv z)) Z = J (pol (raw 0 1 q)) g (iv Z) := by
  have c {T S C D : ℕ → ℂ} {u v g a b c} {e f : ℕ → ℕ} (_ : T = S) (_ : C = D) (_ : u = a) (_ : v = b) (_ : g = c) (_ : e = f) {l q : ℕ → ℕ} : (fun m => lpas T C u v g (e m) (l m) (q m) m) = fun m => lpas S D a b c (f m) (l m) (q m) m := by subst_vars; /-> g : V → ℂ  ⊢ (fun m => lpas S D a b c (f m) (l m) (q m) m) = fun m => lpas S D a b c (f m) (l m) (q m) m -/ rfl
  have h := (Mo.inv (P := pol (raw 0 0 q)) (q := q) (T := Sp0) ⟨fp, rfl, fun i j k => mm_pol fun _ => if_neg om⟩ (@Zc_D ((q+1)/2) (q/2)) (a := fun q => Re.ap ((q+1)/2)) (b := fun _ => -I) (c := fun q => Re.ap (q/2)) ⟨rfl, rfl, rfl, dp_eq l⟩).2.2
  --> h : ∀ (i j k : ℕ), J (pol (raw 0 0 q)) (fun z => mo i j k ((fun z => sw (iv (z + Zc ((q + 1) / 2) (q / 2)) - iv (Zc ((q + 1) / 2) (q / 2)))) z)) 0 = vw (ps13 (fun q => Re.ap ((q + 1) / 2)) (fun x => -I) (fun q => Re.ap (q / 2)) dp ep Sp0) q i j k
  rw [show ps13 _ _ _ _ _ _ = Sp13 by delta ps13 ps12 Sp13 Sp12 Sp11 Sp10 Sp9 Sp8 Sp7 Sp6 Sp5 Sp4 Sp3 Sp2 Sp1; (iterate 13 refine (c ?_ rfl rfl rfl rfl rfl)); rfl] at h
  --> h : ∀ (i j k : ℕ), … = vw Sp13 q i j k
  have d := @Zc_D ((q+1)/2) (q/2); generalize Zc _ _ = Z at *
  --> Z : V
  --> h : ∀ (i j k : ℕ), J (pol (raw 0 0 q)) (fun z => mo i j k ((fun z => sw (iv (z + Z) - iv Z)) z)) 0 = vw Sp13 q i j k
  --> d : D Z  ⊢ AA g (iv Z) → J (pol (raw 0 0 q)) (fun z => g (iv z)) Z = J (pol (raw 0 1 q)) g (iv Z)
  obtain ⟨M, e⟩ := J_push (P := pol (raw 0 0 q)) (h := fun _ => 1) (Z := 0) (φ := fun z => iv (z+Z) - iv Z) (.fun_sub (.fun_comp (iv_an (by simpa)) fp) fp) fp
  --> M : Pl
  --> e : ∀ (g : V → ℂ), AA g (iv (0 + Z) - iv Z) → J (pol (raw 0 0 q)) (fun z => 1 * g (iv (z + Z) - iv Z)) 0 = J M g (iv (0 + Z) - iv Z)
  simp at e; intro a
  --> e : ∀ (g : V → ℂ), AA g 0 → J (pol (raw 0 0 q)) (fun z => g (iv (z + Z) - iv Z)) 0 = J M g 0
  --> a : AA g (iv Z)
  rw [@mm_ext (pol (raw 0 1 q)) M fun i j k => by rw [mm_pol fun _ => by exact if_neg om, mm, ← e _ fp]; /-> i j k : ℕ  ⊢ raw 0 1 q i j k = J (pol (raw 0 0 q)) (fun z => mo i j k (iv (z + Z) - iv Z)) 0 -/ exact .trans (by simp [raw, vw, at0, (om : k+j+i = i+j+k)]) ((h k j i).symm.trans (by simp [mo, sw]; /-> ⊢ J (pol (raw 0 0 q)) (fun z => (iv (z + Z) 2 - iv Z 2) ^ k * (iv (z + Z) 1 - iv Z 1) ^ j * (iv (z + Z) 0 - iv Z 0) ^ i) 0 = J (pol (raw 0 0 q)) (fun z => (iv (z + Z) 0 - iv Z 0) ^ i * (iv (z + Z) 1 - iv Z 1) ^ j * (iv (z + Z) 2 - iv Z 2) ^ k) 0 -/ cr))]
  --> ⊢ J (pol (raw 0 0 q)) (fun z => g (iv z)) Z = J M g (iv Z)
  simpa [J_tr, @J_tr fun z => g (iv z)] using e (fun z => g (z + iv Z)) (.fun_comp (by simpa) fp)
def PB (b) := pol (mom b)
lemma mom_zero (h : lK ≤ i+j+k) : mom b i j k = 0 := by so [mom, raw]; /-> ⊢ ((if b % 4 ≠ 2 then 0 else 0) + if b % 4 ≠ 1 then 0 else 0) = 0 -/ simp
lemma mm_PB : mm (PB b) i j k = mom b i j k := mm_pol mom_zero
lemma PB_cj (l : b < 8) : PB (8+b) = cj (PB b) := by
  have L T C u v g e l q m : conj (lpas T C u v g e l q m) = lpas (fun m => conj (T m)) (fun m => conj (C m)) u v g e l q m := by simp [lpas, apply_ite conj]
  have B m : conj (BI m) = BI m := by induction' m using Nat.strong_induction_on with m ih; rw [BI, rtab, ← BI]; /-> ih : ∀ m_1 < m, (starRingEnd ℂ) (BI m_1) = BI m_1  ⊢ (long) -/ simp +contextual only [apply_ite conj, map_add, ih, map_one, map_zero]
  have R m : conj (Sr13 m) = Sr13 m := by delta Sr13 Cr12 Sr12 Cr11 Sr11 Cr10 Sr10 Sr9 Sr8 Cr7 Sr7 Cr6 Sr6 Cr5 Sr5 Cr4 Sr4 Cr3 Sr3 Sr2 Cr1 Sr1 Cr0 Sr0 RAW; simp -dsimp -implicitDefEqProofs only [L, B, EX, FA, hf, apply_ite conj, map_add, map_sub, map_mul, map_neg, map_pow, map_inv₀, map_sum, map_one, map_zero, map_ofNat, map_natCast, map_intCast, Complex.conj_I]
  have S m : Sn0 m = conj (Sp0 m) ∧ Sn13 m = conj (Sp13 m) := by simp -dsimp -implicitDefEqProofs only [Sp1, Cp0, Sp2, Cp1, Sp3, Cp2, Sp4, Cp3, Sp5, Cp4, Sp6, Cp5, Sp7, Cp6, Sp8, Cp7, Sp9, Cp8, Sp10, Cp9, Sp11, Cp10, Sp12, Cp11, Sp13, Cp12, Sp0, L, B, R, Re.ap, Re.al, dp, ep, hf, apply_ite conj, map_add, map_sub, map_mul, map_neg, map_pow, map_inv₀, map_sum, map_one, map_zero, map_ofNat, map_natCast, map_intCast, Complex.conj_I]; exact ⟨rfl, rfl⟩
  refine mm_ext fun i j k => ?_
  --> i j k : ℕ  ⊢ mm (PB (8 + b)) i j k = mm (cj (PB b)) i j k
  simp [mm_cj, mm_PB, mom, raw, S, apply_ite conj, Nat.div_eq_of_lt l, (om : (8+b)%4 = b%4 ∧ (8+b)%2 = b%2 ∧ (8+b)/4%2 = b/4%2 ∧ (8+b)/2%2 = b/2%2)]
lemma PB_rv : rv (PB (4*y+u%4)) = PB (4*y+lflip u%4) := mm_ext fun i j k => by
  --> ⊢ mm ((rename Fin.rev) (PB (4 * y + u % 4))) i j k = mm (PB (4 * y + lflip u % 4)) i j k
  rw [mm_rv, mm_PB, mm_PB, mom, add_comm, mom, show lflip u%4 = u%2*2+u/2%2 by rw [lflip]; omega, show (4*y+u%4)/8 = y/2 by so [← Nat.div_div_eq_div_mul _ 4 2], show (4*y+(u%2*2+u/2%2))/8 = y/2 by so [← Nat.div_div_eq_div_mul _ 4 2]]; apply congrArg₂ <;> refine if_congr om ?_ rfl <;> congr 1 <;> grind
lemma PB_push (l : b < 4) (a : An g) : J (PB b) (fun z => g (iv z)) (Zc b (b/2)) = J (PB (4+b)) g (iv (Zc b (b/2))) := by
  have e y (h : y < 2) : PB (4*y+b) = letI P := pol (raw 0 y (b%2+b/2%2)); (if b ≠ 2 then P else 0) + if b ≠ 1 then rv P else 0 := mm_ext fun i j k => by
    --> y : ℕ;  h : y < 2;  i j k : ℕ
    --> ⊢ mm (PB (4 * y + b)) i j k = mm ((if b ≠ 2 then pol (raw 0 y (b % 2 + b / 2 % 2)) else 0) + if b ≠ 1 then (rename Fin.rev) (pol (raw 0 y (b % 2 + b / 2 % 2))) else 0) i j k
    have r q i j k : mm (pol (raw 0 y q)) i j k = _ := mm_pol fun _ => if_neg om
    --> r : ∀ (q i j k : ℕ), mm (pol (raw 0 y q)) i j k = raw 0 y q i j k
    rw [mm_PB, mm, J_add]; simp only [apply_ite (J · _ _), J_zero]; simp only [← mm.eq_1, mm_rv, r, mom, (om : (4*y+b)/8 = 0 ∧ (4*y+b)/4%2 = y ∧ (4*y+b)%2 = b%2 ∧ (4*y+b)/2%2 = b/2%2), dm l, Nat.mod_eq_of_lt h]; /-> ⊢ ((if b ≠ 2 then raw 0 y (b % 2 + b / 2 % 2) i j k else 0) + if b ≠ 1 then raw 0 y (b % 2 + b / 2 % 2) k j i else 0) = mm … i j k + mm (if b ≠ 1 then … else 0) i j k -/ split_ifs <;> simp [mm_rv, r, mm.eq_1 0]
  have s z : iv (sw z) = sw (iv z) := by ext i; /-> i : Fin 3  ⊢ iv (sw z) i = sw (iv z) i -/ fin_cases i <;> simp [iv, sw, dt, mul_comm]
  have p q l := @push q g l (a _ Zc_D.inv)
  --> p : ∀ q < 3, J (pol (raw 0 0 q)) (fun z => g (iv z)) (Zc ((q + 1) / 2) (q / 2)) = J (pol (raw 0 1 q)) g (iv (Zc ((q + 1) / 2) (q / 2)))
  have r q (l : q < 3) : letI Z := Zc (q/2) ((q+1)/2); J (rv (pol (raw 0 0 q))) (fun z => g (iv z)) Z = J (rv (pol (raw 0 1 q))) g (iv Z) := by
    have d := @Zc_D (q/2) ((q+1)/2)
    --> d : D (Zc (q / 2) ((q + 1) / 2))
    rw [show Zc _ _ = sw (Zc ((q+1)/2) (q/2)) by ext i; fin_cases i <;> rfl] at d ⊢
    --> d : D (sw (Zc ((q + 1) / 2) (q / 2)))
    --> ⊢ J … (fun z => g (iv z)) (sw (Zc ((q + 1) / 2) (q / 2))) = J … g (iv (sw (Zc ((q + 1) / 2) (q / 2))))
    specialize a _ d.inv; rw [J_rev (a.fun_comp (iv_an d))]; simp only [s] at a ⊢; rw [J_rev a]; /-> a : AA g (sw (iv (Zc ((q + 1) / 2) (q / 2))))  ⊢ J (pol (raw 0 0 q)) (fun z => g (sw (iv z))) (Zc ((q + 1) / 2) (q / 2)) = J (pol (raw 0 1 q)) (fun z => g (sw z)) (iv (Zc ((q + 1) / 2) (q / 2))) -/ exact push l (a.fun_comp sw_an)
  have f := e 0 nn; simp only [mul_zero, zero_add] at f; rw [f, e 1 nn]
  --> f : PB b = (if b ≠ 2 then pol (raw 0 0 (b % 2 + b / 2 % 2)) else 0) + if b ≠ 1 then (rename Fin.rev) (pol (raw 0 0 (b % 2 + b / 2 % 2))) else 0
  --> ⊢ J ((if b ≠ 2 then pol (raw 0 0 (b % 2 + b / 2 % 2)) else 0) + if b ≠ 1 then (rename Fin.rev) (pol (raw 0 0 (b % 2 + b / 2 % 2))) else 0) (fun z => g (iv z)) (Zc b (b / 2)) = J ((if b ≠ 2 then pol (raw 0 1 (b % 2 + b / 2 % 2)) else 0) + if b ≠ 1 then (rename Fin.rev) (pol (raw 0 1 (b % 2 + b / 2 % 2))) else 0) g (iv (Zc b (b / 2)))
  have := p 0; have := p 1; have := p 2; have := r 0; have := r 1; have := r 2; clear e f p r s
  --> this✝⁴ : 0 < 3 → J (pol (raw 0 0 0)) (fun z => g (iv z)) (Zc ((0 + 1) / 2) (0 / 2)) = J (pol (raw 0 1 0)) g (iv (Zc ((0 + 1) / 2) (0 / 2)))
  --> this✝³ : 1 < 3 → J (pol (raw 0 0 1)) (fun z => g (iv z)) (Zc ((1 + 1) / 2) (1 / 2)) = J (pol (raw 0 1 1)) g (iv (Zc ((1 + 1) / 2) (1 / 2)))
  --> this✝² : 2 < 3 → J (pol (raw 0 0 2)) (fun z => g (iv z)) (Zc ((2 + 1) / 2) (2 / 2)) = J (pol (raw 0 1 2)) g (iv (Zc ((2 + 1) / 2) (2 / 2)))
  --> this✝¹ : 0 < 3 → J ((rename Fin.rev) (pol (raw 0 0 0))) (fun z => g (iv z)) (Zc (0 / 2) ((0 + 1) / 2)) = J ((rename Fin.rev) (pol (raw 0 1 0))) g (iv (Zc (0 / 2) ((0 + 1) / 2)))
  --> this✝ : 1 < 3 → J ((rename Fin.rev) (pol (raw 0 0 1))) (fun z => g (iv z)) (Zc (1 / 2) ((1 + 1) / 2)) = J ((rename Fin.rev) (pol (raw 0 1 1))) g (iv (Zc (1 / 2) ((1 + 1) / 2)))
  --> this : 2 < 3 → J ((rename Fin.rev) (pol (raw 0 0 2))) (fun z => g (iv z)) (Zc (2 / 2) ((2 + 1) / 2)) = J ((rename Fin.rev) (pol (raw 0 1 2))) g (iv (Zc (2 / 2) ((2 + 1) / 2)))
  interval_cases b <;> simp_all [show Zc 2 = Zc 0 from rfl, show Zc 3 = Zc 1 from rfl]

end LG
end
end

section -- L.Li


open Finset MvPolynomial ComplexConjugate Numerics
noncomputable section
namespace LG
open Re
variable {f g : V → ℂ} {Z : V} {t : ℂ}
def hh (k : ℕ) : ℝ := Σ' i < k, 4 / (i/2*2+1 : ℕ)
lemma lhar_le (k) : ‖(lhar k : ℂ) * t^k‖ ≤ 4 * ‖t‖^k := by
  rw [norm_mul, norm_pow, lhar, Complex.norm_of_nonneg ps]; gcongr
  --> ⊢ (∑ i ∈ range k, 4 / ↑(i / 2 * 2 + 1)) / ↑(max k 1) ≤ 4
  grw [div_le_iff₀ ps, sum_le_card_nsmul _ _ 4 fun _ _ => div_le_self nn sp, ← le_max_left]; /-> ⊢ #(range k) • 4 ≤ 4 * ↑k -/ simp [mul_comm]
def li (t : ℂ) := ∑' k, lhar k * t^k
lemma li_tail (h : ‖t‖ < 1) (n) : ‖(Σ' k < n, lhar k * t^k) - li t‖ ≤ 4 * ‖t‖^n / (1-‖t‖) :=
  norm_sub_le_of_geometric_bound_of_hasSum h lhar_le (((summable_geometric_of_lt_one ps h).mul_left 4).of_norm_bounded lhar_le).hasSum n
lemma li_d (h : ‖t‖ < 1) : AA li t ∧ t * (1-t) * deriv li t = 2 * (1+t) * ((1+t).log - (1-t).log) := by
  obtain ⟨r, a, b⟩ := exists_between h
  --> r : ℝ;  a : ‖t‖ < r;  b : r < 1
  have s := (summable_geometric_of_lt_one (a.le.trans' ps) b).mul_left 4
  --> s : Summable fun i => 4 * r ^ i
  have l k w (m : w ∈ Metric.ball 0 r) : ‖(lhar k : ℂ) * w^k‖ ≤ 4 * r^k := by grw [lhar_le, mem_ball_zero_iff.1 m]
  rw [← mem_ball_zero_iff] at a
  --> a : t ∈ Metric.ball 0 r
  use (Complex.differentiableOn_tsum_of_summable_norm s fp Metric.isOpen_ball l).analyticOnNhd Metric.isOpen_ball _ a
  --> ⊢ t * (1 - t) * deriv li t = 2 * (1 + t) * (Complex.log (1 + t) - Complex.log (1 - t))
  have d : HasSum (fun k => hh k * t^k) (t * deriv li t) := ((Complex.hasSum_deriv_of_summable_norm s fp Metric.isOpen_ball l a).mul_left t).congr_fun fun k => by
    --> k : ℕ  ⊢ ↑(hh k) * t ^ k = t * deriv (fun w => ↑(lhar k) * w ^ k) t
    rcases k with _ | k; simp [hh]; have := k.cast_add_one_ne_zero (R := ℂ); rw [lhar, ← hh]; simp; /-> this : ↑k + 1 ≠ 0  ⊢ ↑(hh (k + 1)) * t ^ (k + 1) = t * (↑(hh (k + 1)) / (↑k + 1) * ((↑k + 1) * t ^ k)) -/ field
  have o := (Complex.hasSum_taylorSeries_log h).add (Complex.hasSum_taylorSeries_neg_log h)
  --> o : HasSum (fun b => (-1) ^ (b + 1) * t ^ b / ↑b + t ^ b / ↑b) (Complex.log (1 + t) + -Complex.log (1 - t))
  have := (((hasSum_nat_add_iff' 1).2 d).sub (d.mul_left t)).unique ((((hasSum_nat_add_iff' 1).2 o).add (o.mul_left t)).mul_left 2 |>.congr_fun fun k => by
    --> k : ℕ
    --> ⊢ ↑(hh (k + 1)) * t ^ (k + 1) - t * (↑(hh k) * t ^ k) = 2 * ((-1) ^ (k + 1 + 1) * t ^ (k + 1) / ↑(k + 1) + t ^ (k + 1) / ↑(k + 1) + t * ((-1) ^ (k + 1) * t ^ k / ↑k + t ^ k / ↑k))
    rw [hh, sum_range_succ, ← hh]; /-> ⊢ ↑(hh k + 4 / ↑(k / 2 * 2 + 1)) * t ^ (k + 1) - t * (↑(hh k) * t ^ k) = … -/ obtain ⟨k, rfl | rfl⟩ := k.even_or_odd' <;> simp [Nat.mul_add_div, pow_succ] <;> ring)
  --> this : t * deriv li t - ∑ i ∈ range 1, ↑(hh i) * t ^ i - t * (t * deriv li t) = 2 * (Complex.log (1 + t) + -Complex.log (1 - t) - ∑ i ∈ range 1, ((-1) ^ (i + 1) * t ^ i / ↑i + t ^ i / ↑i) + t * (Complex.log (1 + t) + -Complex.log (1 - t)))
  simp [hh] at this; /-> this : t * deriv li t - t * (t * deriv li t) = 2 * (… + …) -/ linear_combination this
def lx (Z : V) := (Z 0).log + (Z 2).log
def sr (Z) := ((ll Z - lx Z)/2).exp
def tau (Z) := (sr Z - 1) / (sr Z + 1)
def La (Z) := lx Z * lx Z / 2 - li (tau Z)
def ww (Z : V) := Z 0 * Z 2 * (dt Z)⁻¹
def eb (n : ℕ) := if n = 0 then lx else if n = 2 then La else if n = 3 then ll else (ww ·^(n-3))
def be (n : ℕ) : ℂ := if n = 1 then 0 else if n < 4 then 1 else -(n-3 : ℕ)
def bs (n r : ℕ) (Z : V) := (Z 0 * Z 2)^r * (Z 1^2)^(3-r) * eb n Z
def NN (s Z) := Σ' g < 4, Σ' r < 4, nco s g r * bs g r Z
def th (i g) (Z : V) := Z i * dd i g Z
def xm (i j k : ℕ) := xx 0^i * xx 1^j * xx 2^k
def TD (Z i j k g) := mo i j k Z * J (xm i j k) g Z
lemma th_mul (a : AA f Z) (b : AA g Z) : th i (fun z => f z * g z) Z = f Z * th i g Z + th i f Z * g Z := by sf [th, dd_mul]; /-> ⊢ Z i * (f Z * dd i g Z + dd i f Z * g Z) = f Z * (Z i * dd i g Z) + Z i * dd i f Z * g Z -/ ring
lemma th_add (a : AA f Z) (b : AA g Z) : th i (fun z => f z + g z) Z = th i f Z + th i g Z := by sf [th, dd_add]; /-> ⊢ Z i * (dd i f Z + dd i g Z) = Z i * dd i f Z + Z i * dd i g Z -/ ring
lemma th_sub (a : AA f Z) (b : AA g Z) : th i (fun z => f z - g z) Z = th i f Z - th i g Z := by rw [eq_sub_iff_add_eq, ← th_add fp b]; /-> ⊢ th i (fun z => f z - g z + g z) Z = th i f Z -/ simp
lemma th_comp {h : ℂ → ℂ} (b : AA g Z) (d : HasDerivAt h t (g Z)) (i) : th i (fun z => h (g z)) Z = t * th i g Z := by rw [th, th, dd_comp d b]; /-> ⊢ Z i * (t * dd i g Z) = t * (Z i * dd i g Z) -/ ring
lemma th_pow (b : AA g Z) (n : ℕ) : th i (g ·^n) Z = n * g Z^(n-1) * th i g Z := th_comp b (hasDerivAt_pow ..) i
lemma th_const : th i (fun _ => t) Z = 0 := by simp [th]
lemma th_ap : th i (· j) Z = if j = i then Z j else 0 := by rw [th, dd_ap]; /-> ⊢ (Z i * if j = i then 1 else 0) = if j = i then Z j else 0 -/ grind
lemma pow_pre (n : ℕ) (t : ℂ) : n * t^(n-1) * t = n * t^n := by cases n <;> simp [pow_succ, mul_assoc]
macro "thd" l:(Lean.Parser.Tactic.location)? : tactic => `(tactic| simp (disch := fun_prop (disch := assumption)) only [th_mul, th_add, th_sub, th_pow, th_const, th_ap] $(l)?)
macro "fa" : term => `(by fun_prop (disch := assumption))
section
variable (d : D Z)
include d
lemma sr_pos : 0 < (sr Z).re := by
  have h {a : ℂ} (p : 0 < a.re) := abs_lt.1 (Complex.abs_arg_lt_pi_div_two_iff.2 (.inl p))
  --> h : ∀ {a : ℂ}, 0 < a.re → -(Real.pi / 2) < a.arg ∧ a.arg < Real.pi / 2
  rw [sr, Complex.exp_re]; refine mul_pos ps (Real.cos_pos_of_mem_Ioo ?_)
  --> ⊢ ((ll Z - lx Z) / 2).im ∈ Set.Ioo (-(Real.pi / 2)) (Real.pi / 2)
  simp [d.slit.2, lx, Complex.log_im]; /-> ⊢ -(Real.pi / 2) < ((Z 2 - Z 1 * (Z 1 / Z 0)).arg - (Z 2).arg) / 2 ∧ ((Z 2 - Z 1 * (Z 1 / Z 0)).arg - (Z 2).arg) / 2 < Real.pi / 2 -/ constructor <;> linarith [h d.two, h d.schur]
lemma sr_ne : sr Z + 1 ≠ 0 := Complex.ne_zero_of_re_pos (add_pos (sr_pos d) one_pos)
lemma tau_lt : ‖tau Z‖ < 1 := by
  rw [tau, norm_div, div_lt_one (norm_pos_iff.2 (sr_ne d)), ← sq_lt_sq₀ ps ps]; simp [Complex.sq_norm, Complex.normSq_apply]; /-> ⊢ ((sr Z).re - 1) * ((sr Z).re - 1) < ((sr Z).re + 1) * ((sr Z).re + 1) -/ linarith [sr_pos d]
@[fun_prop] lemma lx_an : AA lx Z := ((an_ap 0).clog (.inl d.1)).add ((an_ap 2).clog (.inl d.two))
@[fun_prop] lemma tau_an : AA tau Z := by have := sr_ne d; unfold tau sr; /-> this : sr Z + 1 ≠ 0  ⊢ AA (fun Z => (Complex.exp ((ll Z - lx Z) / 2) - 1) / (Complex.exp ((ll Z - lx Z) / 2) + 1)) Z -/ exact fa
@[fun_prop] lemma eb_an : AA (eb n) Z := by
  have := (li_d (tau_lt d)).1; have := d.ne; unfold eb La ww; /-> this✝ : AA li (tau Z);  this : dt Z ≠ 0  ⊢ AA (if n = 0 then lx else if n = 2 then fun Z => lx Z * lx Z / 2 - li (tau Z) else if n = 3 then ll else fun x => (x 0 * x 2 * (dt x)⁻¹) ^ (n - 3)) Z -/ split_ifs <;> fun_prop (disch := first | assumption | simp)
@[fun_prop] lemma bs_an : AA (bs n r) Z := by unfold bs; /-> ⊢ AA (fun Z => (Z 0 * Z 2) ^ r * (Z 1 ^ 2) ^ (3 - r) * eb n Z) Z -/ exact fa
@[fun_prop] lemma NN_an : AA (NN s) Z := by unfold NN; /-> ⊢ AA (fun Z => ∑ g ∈ range 4, ∑ r ∈ range 4, nco s g r * bs g r Z) Z -/ exact fa
lemma th_eb (i n) (h : i ≠ 1 ∨ n < 4) : th i (eb n) Z = (if i = 1 then -2 else 1) * ((n-3 : ℕ) * eb n Z + be n * eb (n+1) Z) + if i = 1 ∧ n ≠ 1 then 2 * eb (if n = 2 then 0 else 1) Z else 0 := by
  have z := d.ne; have a := Complex.ne_zero_of_re_pos d.1; have c := Complex.ne_zero_of_re_pos d.two
  --> z : dt Z ≠ 0;  a : Z 0 ≠ 0;  c : Z 2 ≠ 0
  have x : th i lx Z = if i = 1 then 0 else 1 := by
    unfold lx; rw [th_add ((an_ap 0).clog (.inl d.1)) ((an_ap 2).clog (.inl d.two)), th_comp (an_ap 0) (Complex.hasDerivAt_log (.inl d.1)), th_comp (an_ap 2) (Complex.hasDerivAt_log (.inl d.two))]; /-> ⊢ (Z 0)⁻¹ * th i (fun x => x 0) Z + (Z 2)⁻¹ * th i (fun x => x 2) Z = if i = 1 then 0 else 1 -/ fin_cases i <;> simp [th_ap, a, c]
  have y : th i dt Z = if i = 1 then 2*(dt Z-Z 0*Z 2) else Z 0*Z 2 := by unfold dt; thd; fin_cases i <;> simp; /-> h : (fun i => i) ⟨1, ⋯⟩ ≠ 1 ∨ n < 4;  x : th ((fun i => i) ⟨1, ⋯⟩) lx Z = if (fun i => i) ⟨1, ⋯⟩ = 1 then 0 else 1  ⊢ 2 * Z 1 * Z 1 = 2 * Z 1 ^ 2 -/ ring
  have l : th i ll Z = _ := th_comp dt_an (Complex.hasDerivAt_log d.slit.1) i
  --> l : th i ll Z = (dt Z)⁻¹ * th i dt Z
  rcases n with _|_|_|_|n <;> simp [eb, be, x, l, y, th_const, ww.eq_1 Z, add_assoc]
  --> h : i ≠ 1 ∨ 0 < 4  ⊢ (if i = 1 then 0 else 1) = (if i = 1 then -2 else 1) + if i = 1 then 2 else 0
  · split <;> ring
  --> h : i ≠ 1 ∨ 0 + 1 + 1 < 4
  --> ⊢ th i La Z = (if i = 1 then -(2 * ll Z) else ll Z) + if i = 1 then 2 * lx Z else 0
  · have s := sr_ne d; obtain ⟨A, e⟩ := li_d (tau_lt d)
    --> s : sr Z + 1 ≠ 0;  A : AA li (tau Z)
    --> e : tau Z * (1 - tau Z) * deriv li (tau Z) = 2 * (1 + tau Z) * (Complex.log (1 + tau Z) - Complex.log (1 - tau Z))
    have E := ((hasDerivAt_id (ll Z - lx Z)).div_const 2).cexp
    --> E : HasDerivAt (fun x => Complex.exp (id x / 2)) (Complex.exp (id (ll Z - lx Z) / 2) * (1 / 2)) (ll Z - lx Z)
    have t := th_comp (g := fun z => ll z - lx z) fa (A.differentiableAt.hasDerivAt.comp_of_eq _ ((E.sub_const 1).fun_div (E.add_const 1) s) rfl) i
    --> t : th i (fun z => (li ∘ fun y => (Complex.exp (id y / 2) - 1) / (Complex.exp (id y / 2) + 1)) (ll z - lx z)) Z = deriv li (tau Z) * ((Complex.exp (id (ll Z - lx Z) / 2) * (1 / 2) * (Complex.exp (id (ll Z - lx Z) / 2) + 1) - (Complex.exp (id (ll Z - lx Z) / 2) - 1) * (Complex.exp (id (ll Z - lx Z) / 2) * (1 / 2))) / (Complex.exp (id (ll Z - lx Z) / 2) + 1) ^ 2) * th i (fun z => ll z - lx z) Z
    have u := (log_two (sr_pos d) (b := 1 - tau Z) (by simpa using (Complex.re_le_norm _).trans_lt (tau_lt d))).2
    --> u : Complex.log (sr Z * (1 - tau Z)) = Complex.log (sr Z) + Complex.log (1 - tau Z)
    have v : (sr Z).log = (ll Z - lx Z)/2 := by
      apply Complex.log_exp <;> simp [d.slit.2, lx, Complex.log_im] <;> linarith [(Z 2).arg_le_pi, (Z 2).neg_pi_lt_arg, (Z 2 - Z 1 * (Z 1 / Z 0)).arg_le_pi, (Z 2 - Z 1 * (Z 1 / Z 0)).neg_pi_lt_arg]
    rw [show sr Z * _ = 1 + tau Z by rw [tau]; field, v] at u; rw [u] at e
    --> e : … = 2 * (1 + tau Z) * ((ll Z - lx Z) / 2 + Complex.log (1 - tau Z) - Complex.log (1 - tau Z))
    --> u : Complex.log (1 + tau Z) = (ll Z - lx Z) / 2 + Complex.log (1 - tau Z)
    have w : dt Z = sr Z^2 * (Z 0*Z 2) := by simp [sr, sq, ← Complex.exp_add]; /-> ⊢ dt Z = Complex.exp (ll Z - lx Z) * (Z 0 * Z 2) -/ simp [Complex.exp_sub, Complex.exp_add, lx, d.exp, Complex.exp_log, a, c]
    unfold La; rw [th_sub (.div_const fa) (A.fun_comp fa), th_comp (h := (·/2)) fa ((hasDerivAt_id _).div_const 2)]; erw [t]; thd
    --> ⊢ 1 / 2 * (lx Z * th i lx Z + th i lx Z * lx Z) - deriv li (tau Z) * ((Complex.exp (id (ll Z - lx Z) / 2) * (1 / 2) * (Complex.exp (id (ll Z - lx Z) / 2) + 1) - (Complex.exp (id (ll Z - lx Z) / 2) - 1) * (Complex.exp (id (ll Z - lx Z) / 2) * (1 / 2))) / (Complex.exp (id (ll Z - lx Z) / 2) + 1) ^ 2) * (th i ll Z - th i lx Z) = …
    simp only [x, l, y, id, ← sr.eq_1, w]; have : sr Z ≠ 0 := Complex.exp_ne_zero _
    --> ⊢ 1 / 2 * ((lx Z * if i = 1 then 0 else 1) + (if i = 1 then 0 else 1) * lx Z) - deriv li (tau Z) * ((sr Z * (1 / 2) * (sr Z + 1) - (sr Z - 1) * (sr Z * (1 / 2))) / (sr Z + 1) ^ 2) * (((sr Z ^ 2 * (Z 0 * Z 2))⁻¹ * if i = 1 then 2 * (sr Z ^ 2 * (Z 0 * Z 2) - Z 0 * Z 2) else Z 0 * Z 2) - if i = 1 then 0 else 1) = …
    generalize deriv li _ = q, (1 - tau Z).log = r at *; rw [tau] at e; clear * - e s a c this; split <;> field_simp at e ⊢ <;> grind
  --> h : i ≠ 1 ∨ 0 + 1 + 1 + 1 < 4
  --> ⊢ (if i = 1 then (dt Z)⁻¹ * (2 * (dt Z - Z 0 * Z 2)) else (dt Z)⁻¹ * (Z 0 * Z 2)) = (if i = 1 then -(2 * (Z 0 * Z 2 * (dt Z)⁻¹)) else Z 0 * Z 2 * (dt Z)⁻¹) + if i = 1 then 2 else 0
  · clear * - z; grind
  --> h : i ≠ 1 ∨ n + 1 + 1 + 1 + 1 < 4
  --> ⊢ th i (fun x => ww x ^ (n + 1)) Z = (if i = 1 then -(2 * ((↑n + 1) * (Z 0 * Z 2 * (dt Z)⁻¹) ^ (n + 1) + (-1 + -↑n) * (Z 0 * Z 2 * (dt Z)⁻¹) ^ (n + 2))) else (↑n + 1) * (Z 0 * Z 2 * (dt Z)⁻¹) ^ (n + 1) + (-1 + -↑n) * (Z 0 * Z 2 * (dt Z)⁻¹) ^ (n + 2)) + if i = 1 then 2 else 0
  have w : th i ww Z = ww Z * (1 - ww Z) := by unfold ww; thd; rw [th_comp dt_an (hasDerivAt_inv z), y, if_neg (om : i ≠ 1)]; /-> ⊢ Z 0 * Z 2 * (-(dt Z ^ 2)⁻¹ * (Z 0 * Z 2)) + ((Z 0 * if 2 = i then Z 2 else 0) + (if 0 = i then Z 0 else 0) * Z 2) * (dt Z)⁻¹ = Z 0 * Z 2 * (dt Z)⁻¹ * (1 - Z 0 * Z 2 * (dt Z)⁻¹) -/ fin_cases i <;> simp at h ⊢ <;> first | omega | field
  rw [th_pow (by unfold ww; exact fa), w, ww]; simp [(om : i ≠ 1)]; /-> ⊢ (↑n + 1) * (Z 0 * Z 2 * (dt Z)⁻¹) ^ n * (Z 0 * Z 2 * (dt Z)⁻¹ * (1 - Z 0 * Z 2 * (dt Z)⁻¹)) = … -/ ring <;> grind
lemma th_bs (i n r) (h : i ≠ 1 ∨ n < 4) : th i (bs n r) Z = if i = 1 then 2 * ((3-r : ℕ) * bs n r Z - be n * bs (n+1) r Z + if n = 1 then 0 else bs (if n = 2 then 0 else 1) r Z) else (r + (n-3 : ℕ)) * bs n r Z + be n * bs (n+1) r Z := by
  unfold bs; thd; rw [th_eb d i n h]; fin_cases i <;> simp at h ⊢
  rotate_right; /-> h : True  ⊢ (Z 0 * Z 2) ^ r * (Z 1 ^ 2) ^ (3 - r) * (↑(n - 3) * eb n Z + be n * eb (n + 1) Z) + ↑r * (Z 0 * Z 2) ^ (r - 1) * (Z 0 * Z 2) * (Z 1 ^ 2) ^ (3 - r) * eb n Z = (↑r + ↑(n - 3)) * ((Z 0 * Z 2) ^ r * (Z 1 ^ 2) ^ (3 - r) * eb n Z) + be n * ((Z 0 * Z 2) ^ r * (Z 1 ^ 2) ^ (3 - r) * eb (n + 1) Z) -/ iterate 2 linear_combination (Z 1^2)^(3-r) * eb n Z * pow_pre r (Z 0*Z 2)
  --> h : n < 4  ⊢ (long)
  rw [(om : n-3 = 0)]; split_ifs <;> linear_combination 2 * (Z 0*Z 2)^r * eb n Z * pow_pre (3-r) (Z 1^2)
lemma J_D {P} (e : ∀ z, D z → f z = g z) : J P f Z = J P g Z := J_congr ((D_open.eventually_mem d).mono e)
omit d in @[fun_prop] lemma th_an (a : AA g Z) : AA (th i g) Z := by unfold th; /-> ⊢ AA (fun Z => Z i * dd i g Z) Z -/ fun_prop
omit d in lemma TD_th (a : AA g Z) (i j k e) : TD Z i j k (th e g) = ![TD Z (i+1) j k g, TD Z i (j+1) k g, TD Z i j (k+1) g] e + ![i, j, k] e * TD Z i j k g := by
  have : pderiv e (xm i j k) * xx e = C (![i, j, k] e : ℂ) * xm i j k := by
    fin_cases e <;> [cases i; cases j; cases k] <;> simp [xm] <;> ring
  unfold TD th; rw [J_co fp, ← J_X a, mz, add_mul, this, mul_assoc]; simp only [J_add, J_Cmul]
  --> ⊢ mo i j k Z * (Z e * J (xm i j k * MvPolynomial.X e) g Z + ↑(![i, j, k] e) * J (xm i j k) g Z) = ![mo (i + 1) j k Z * J (xm (i + 1) j k) g Z, mo i (j + 1) k Z * J (xm i (j + 1) k) g Z, mo i j (k + 1) Z * J (xm i j (k + 1)) g Z] e + ↑(![i, j, k] e) * (mo i j k Z * J (xm i j k) g Z)
  fin_cases e <;> simp [mo, xm] <;> ring_nf
lemma R0 : TD Z 0 0 k (NN s) = Σ' g < 4, Σ' r < 4, nco s g r * TD Z 0 0 k (bs g r) := by
  unfold TD NN; simp (disch := fun_prop (disch := assumption)) only [J_fsum, J_fmul, mul_sum]; /-> ⊢ ∑ x ∈ range 4, ∑ i ∈ range 4, mo 0 0 k Z * (nco s x i * J (xm 0 0 k) (bs x i) Z) = ∑ g ∈ range 4, ∑ r ∈ range 4, nco s g r * (mo 0 0 k Z * J (xm 0 0 k) (bs g r) Z) -/ cr
lemma R1 {k n r : ℕ} : TD Z 0 0 (k+1) (bs n r) = (r + (n-3 : ℕ) - k) * TD Z 0 0 k (bs n r) + be n * TD Z 0 0 k (bs (n+1) r) := by
  have := TD_th (@bs_an Z d n r) 0 0 k 2
  --> this : TD Z 0 0 k (th 2 (bs n r)) = ![TD Z (0 + 1) 0 k (bs n r), TD Z 0 (0 + 1) k (bs n r), TD Z 0 0 (k + 1) (bs n r)] 2 + ↑(![0, 0, k] 2) * TD Z 0 0 k (bs n r)
  rw [TD, J_D d fun z d => th_bs d 2 n r sp] at this; simp (disch := fun_prop (disch := assumption)) [TD, J_fadd, J_fmul] at this ⊢; /-> this : mo 0 0 k Z * ((↑r + ↑(n - 3)) * J (xm 0 0 k) (bs n r) Z + be n * J (xm 0 0 k) (bs (n + 1) r) Z) = mo 0 0 (k + 1) Z * J (xm 0 0 (k + 1)) (bs n r) Z + ↑k * (mo 0 0 k Z * J (xm 0 0 k) (bs n r) Z)  ⊢ mo 0 0 (k + 1) Z * J (xm 0 0 (k + 1)) (bs n r) Z = (↑r + ↑(n - 3) - ↑k) * (mo 0 0 k Z * J (xm 0 0 k) (bs n r) Z) + be n * (mo 0 0 k Z * J (xm 0 0 k) (bs (n + 1) r) Z) -/ linear_combination -this
lemma R2 (l : s < 3) : TD Z 0 (j+1) k (NN (s+1)) = (6 - j - 2*k) * TD Z 0 j k (NN (s+1)) - 2 * TD Z 0 j (k+1) (NN (s+1)) + TD Z 0 j k (NN s) := by
  have h := TD_th (@NN_an Z d (s+1)) 0 j k; have a := h 1; specialize h 2
  --> h : TD Z 0 j k (th 2 (NN (s + 1))) = ![TD Z (0 + 1) j k (NN (s + 1)), TD Z 0 (j + 1) k (NN (s + 1)), TD Z 0 j (k + 1) (NN (s + 1))] 2 + ↑(![0, j, k] 2) * TD Z 0 j k (NN (s + 1))
  --> a : TD Z 0 j k (th 1 (NN (s + 1))) = ![TD Z (0 + 1) j k (NN (s + 1)), TD Z 0 (j + 1) k (NN (s + 1)), TD Z 0 j (k + 1) (NN (s + 1))] 1 + ↑(![0, j, k] 1) * TD Z 0 j k (NN (s + 1))
  rw [TD, J_D d (g := fun z => 6 * NN (s+1) z + -2 * th 2 (NN (s+1)) z + NN s z) fun z d => ?_] at a
  --> a : mo 0 j k Z * J (xm 0 j k) (fun z => 6 * NN (s + 1) z + -2 * th 2 (NN (s + 1)) z + NN s z) Z = …
  · simp (disch := fun_prop (disch := assumption)) [TD, J_fadd, J_fmul, -neg_mul] at a h ⊢; linear_combination -a - 2*h
  --> a : mo 0 j k Z * J (xm 0 j k) (th 1 (NN (s + 1))) Z = …;  z : V;  d : D z
  --> ⊢ th 1 (NN (s + 1)) z = 6 * NN (s + 1) z + -2 * th 2 (NN (s + 1)) z + NN s z
  unfold NN; simp only [sum_range_succ, sum_range_zero]; thd; interval_cases s <;> norm_num [th_bs d, nco, be, show (2:Fin 3) ≠ 1 by decide] <;> ring
lemma R3 : TD Z (i+1) j k (NN s) = TD Z i j (k+1) (NN s) + (k - i) * TD Z i j k (NN s) := by
  have h := TD_th (@NN_an Z d s) i j k; have a := h 0
  --> h : ∀ (e : Fin 3), TD Z i j k (th e (NN s)) = ![TD Z (i + 1) j k (NN s), TD Z i (j + 1) k (NN s), TD Z i j (k + 1) (NN s)] e + ↑(![i, j, k] e) * TD Z i j k (NN s)
  --> a : TD Z i j k (th 0 (NN s)) = ![TD Z (i + 1) j k (NN s), TD Z i (j + 1) k (NN s), TD Z i j (k + 1) (NN s)] 0 + ↑(![i, j, k] 0) * TD Z i j k (NN s)
  rw [TD, J_D d (g := th 2 (NN s)) fun z d => ?_, ← TD, h] at a; simp at a; /-> a : TD Z i j (k + 1) (NN s) + ↑k * TD Z i j k (NN s) = TD Z (i + 1) j k (NN s) + ↑i * TD Z i j k (NN s) -/ linear_combination -a
  --> a : mo i j k Z * J (xm i j k) (th 0 (NN s)) Z = …;  z : V;  d : D z  ⊢ th 0 (NN s) z = th 2 (NN s) z
  unfold NN; simp only [sum_range_succ, sum_range_zero]; thd; simp [th_bs d]
lemma master : Z 2 * J (xm 3 0 4) (NN 3) Z = 108 * ll Z ∧ Z 0 * J (xm 4 0 3) (NN 3) Z = 108 * ll Z ∧ J (xm 4 0 4) (NN 3) Z = 108 * (dt Z)⁻¹ := by
  have z := d.ne; have a := Complex.ne_zero_of_re_pos d.1; have c := Complex.ne_zero_of_re_pos d.two
  --> z : dt Z ≠ 0;  a : Z 0 ≠ 0;  c : Z 2 ≠ 0
  suffices TD Z 3 0 4 (NN 3) = 108 * (Z 0*Z 2)^3 * ll Z ∧ TD Z 4 0 4 (NN 3) = 108 * (Z 0*Z 2)^4 / dt Z by
    --> this : TD Z 3 0 4 (NN 3) = 108 * (Z 0 * Z 2) ^ 3 * ll Z ∧ TD Z 4 0 4 (NN 3) = 108 * (Z 0 * Z 2) ^ 4 / dt Z
    have h := R3 d (i := 3) (j := 0) (k := 3) (s := 3); simp [TD, mo] at this h; clear d; /-> this : Z 0 ^ 3 * Z 2 ^ 4 * J (xm 3 0 4) (NN 3) Z = 108 * (Z 0 * Z 2) ^ 3 * ll Z ∧ Z 0 ^ 4 * Z 2 ^ 4 * J (xm 4 0 4) (NN 3) Z = 108 * (Z 0 * Z 2) ^ 4 / dt Z;  h : Z 0 ^ 4 * Z 2 ^ 3 * J (xm 4 0 3) (NN 3) Z = Z 0 ^ 3 * Z 2 ^ 4 * J (xm 3 0 4) (NN 3) Z -/ grind
  have e g : TD Z 0 0 0 g = g Z := by simp [TD, mo, xm]
  simp only [R3 d]; push_cast; ring_nf; simp only [R0 d, sum_range_succ]; norm_num [nco]
  have r k (h : k ≠ 0) n r := (by rw [Nat.sub_add_cancel om] : TD Z 0 0 k (bs n r) = TD Z 0 0 (k-1+1) (bs n r)).trans (R1 d)
  --> r : ∀ (k : ℕ), k ≠ 0 → ∀ (n r : ℕ), TD Z 0 0 k (bs n r) = (↑r + ↑(n - 3) - ↑(k - 1)) * TD Z 0 0 (k - 1) (bs n r) + be n * TD Z 0 0 (k - 1) (bs (n + 1) r)
  --> ⊢ (long)
  generalize TD Z 0 0 = T at r e ⊢
  --> T : ℕ → (V → ℂ) → ℂ
  --> r : ∀ (k : ℕ), k ≠ 0 → ∀ (n r : ℕ), T k (bs n r) = (↑r + ↑(n - 3) - ↑(k - 1)) * T (k - 1) (bs n r) + be n * T (k - 1) (bs (n + 1) r)
  --> e : ∀ (g : V → ℂ), T 0 g = g Z  ⊢ (long)
  simp only [r 8 nn, r 7 nn, r 6 nn, r 5 nn, Nat.reduceSub]; norm_num [be]; ring_nf
  simp only [r 4 nn, r 3 nn, Nat.reduceSub]; norm_num [be]; ring_nf
  simp only [r 2 nn, r 1 nn, Nat.reduceSub, e]; clear r e; norm_num [be]; ring_nf
  norm_num [bs, eb, ww]; constructor <;> field_simp <;> rw [dt] <;> ring
lemma D.sw : D (sw Z) := ⟨d.two, d.2.trans_eq (mul_comm ..)⟩
lemma NN_star : conj (NN s (star Z)) = NN s Z := by
  have h {a} (h : a ∈ Complex.slitPlane) := Complex.log_conj a (Complex.slitPlane_arg_ne_pi h)
  --> h : ∀ {a : ℂ}, a ∈ Complex.slitPlane → Complex.log ((starRingEnd ℂ) a) = (starRingEnd ℂ) (Complex.log a)
  have c : dt (star Z) = conj (dt Z) := by simp [dt]
  simp [NN, nco, bs, eb, ite_apply, apply_ite conj, La, li, tau, sr, lx, ll, ww, c, h d.slit.1, h (.inl d.1), h (.inl d.two), Complex.conj_tsum, ← Complex.exp_conj, map_ofNat, -mul_ite, -ite_mul]
lemma N_sym (P) : J (rv P) (NN s) (sw Z) = J P (NN s) Z ∧ J (cj P) (NN s) (star Z) = conj (J P (NN s) Z) := by
  rw [J_rev (NN_an d.sw), ← J_star]; refine ⟨?_, J_D (D_star.2 d) fun _ d => (NN_star d).symm⟩
  --> ⊢ J P (fun z => NN s (sw z)) Z = J P (NN s) Z
  congr 1; ext z; /-> z : V  ⊢ NN s (sw z) = NN s z -/ simp only [NN, bs, eb, ite_apply, La, tau, sr, lx, ll, ww, dt, sw, Fin.reduceRev, mul_comm (z 2), add_comm (z 2).log]
end
lemma rt_eq {d F} {T : ℕ → ℂ} (h : T = rtab d F) (i) : T i = F (fun j => if j < i ∧ d j < d i then T j else 0) i := by rw [h, rtab]
def JZ (w : ℕ) : V := fun d => JC w d
lemma lker_eq [T : Th ℂ] (d : D (JZ w)) (h : ∀ g, T.θ g = eb g (JZ w)) : lker w = (jx w * JC w 1 * (jx w - jy w))^lN * Σ' j < lN, Σ' i < lN-j, Σ' k < lN-j-i, V10 w (loff (256*j+i)+k) * J (xm i j k) (NN 3) (JZ w) := by
  have e : jx w - jy w = dt (JZ w) := rfl
  have a k g r (l : k+g < lN+4 ∧ r < 4) : KW w (4*(256*k+g)+r) = dt (JZ w)^lN * TD (JZ w) 0 0 k (bs g r) := by
    generalize q : 4*(256*k+g)+r = m
    --> m : ℕ;  q : 4 * (256 * k + g) + r = m  ⊢ KW w m = dt (JZ w) ^ 223 * TD (JZ w) 0 0 k (bs g r)
    induction' k with k ih generalizing g m <;> rw [rt_eq (KW.eq_1 w)] <;> simp (disch := omega) only [if_pos, if_neg, (om : m%4 = r), (om : m/4%256 = g)]
    --> l : 0 + g < 223 + 4 ∧ r < 4;  q : 4 * (256 * 0 + g) + r = m
    --> ⊢ jx w ^ (r + (g - 3)) * jy w ^ (3 - r) * (jx w - jy w) ^ (223 - (g - 3)) * Th.θ (if g < 4 then g else 1) = dt (JZ w) ^ 223 * TD (JZ w) 0 0 0 (bs g r)
    · have : eb g (JZ w) = ww (JZ w)^(g-3) * eb (if g < 4 then g else 1) (JZ w) := by rcases g with _|_|_|_|g <;> simp [eb, add_assoc]
      rw [h, e, pow_sub₀ _ d.ne om]; simp [TD, mo, xm, bs, this, ww, jx, jy, JZ.eq_1]; /-> ⊢ (JC w 0 * JC w 2) ^ (r + (g - 3)) * (JC w 1 ^ 2) ^ (3 - r) * (dt (JZ w) ^ 223 * (dt (JZ w) ^ (g - 3))⁻¹) * eb (if g < 4 then g else 1) (JZ w) = dt (JZ w) ^ 223 * ((JC w 0 * JC w 2) ^ r * (JC w 1 ^ 2) ^ (3 - r) * ((JC w 0 * JC w 2 * (dt (JZ w))⁻¹) ^ (g - 3) * eb (if g < 4 then g else 1) (JZ w))) -/ ring
    --> ih : ∀ (g : ℕ), k + g < 223 + 4 ∧ r < 4 → ∀ (m : ℕ), 4 * (256 * k + g) + r = m → KW w m = dt (JZ w) ^ 223 * TD (JZ w) 0 0 k (bs g r)
    --> l : k + 1 + g < 223 + 4 ∧ r < 4;  q : 4 * (256 * (k + 1) + g) + r = m
    --> ⊢ ((↑(r + (g - 3) + 1) - ↑(m / 1024 % 256)) * KW w (m - 1024) + (if g = 1 then 0 else if g < 4 then 1 else -↑(g - 3)) * if m - 1020 < m ∧ (m - 1020) / 1024 % 256 < m / 1024 % 256 then KW w (m - 1020) else 0) = dt (JZ w) ^ 223 * TD (JZ w) 0 0 (k + 1) (bs g r)
    rw [(om : (m-1020)/1024 = k), if_pos (c := _ ∧ _) om, ih g om _ om, ih (g+1) om _ om, R1 d, (om : m/1024%256 = k+1), be]; push_cast; /-> ⊢ (↑r + ↑(g - 3) + 1 - (↑k + 1)) * (dt (JZ w) ^ 223 * TD (JZ w) 0 0 k (bs g r)) + … * (dt (JZ w) ^ 223 * TD (JZ w) 0 0 k (bs (g + 1) r)) = dt (JZ w) ^ 223 * ((↑r + ↑(g - 3) - ↑k) * TD (JZ w) 0 0 k (bs g r) + (if g = 1 then 0 else if g < 4 then 1 else -↑(g - 3)) * TD (JZ w) 0 0 k (bs (g + 1) r)) -/ ring
  have b j k s (l : j+k < lN ∧ s < 4) : KF w (4*(256*j+k)+s) = dt (JZ w)^lN * TD (JZ w) 0 j k (NN s) := by
    generalize q : 4*(256*j+k)+s = m
    --> m : ℕ;  q : 4 * (256 * j + k) + s = m  ⊢ KF w m = dt (JZ w) ^ 223 * TD (JZ w) 0 j k (NN s)
    have z j k : TD (JZ w) 0 j k (NN 0) = 0 := by rw [TD, J_D d (g := (0 * · 0)) (by simp [NN, nco]), J_fmul fp]; /-> ⊢ mo 0 j k (JZ w) * (0 * J (xm 0 j k) (fun x => x 0) (JZ w)) = 0 -/ simp
    induction' j with j ih generalizing k s m <;> rw [rt_eq (KF.eq_1 w)] <;> rcases s with _ | s <;> simp (disch := omega) only [if_pos, if_neg, z, mul_zero]
    --> l : 0 + k < 223 ∧ s + 1 < 4;  q : 4 * (256 * 0 + k) + (s + 1) = m
    --> ⊢ ∑ g_1271 ∈ range 4, ∑ r_1272 ∈ range 4, nco (m % 4) g_1271 r_1272 * KW w (4 * (256 * (m / 4) + g_1271) + r_1272) = dt (JZ w) ^ 223 * TD (JZ w) 0 0 k (NN (s + 1))
    · simp only [R0 d, mul_sum]; sc g x; sc r y; rw [a _ _ _ om, (om : m%4 = s+1), (om : m/4 = k)]; /-> g : ℕ;  x : g < 4;  r : ℕ;  y : r < 4  ⊢ nco (s + 1) g r * (dt (JZ w) ^ 223 * TD (JZ w) 0 0 k (bs g r)) = dt (JZ w) ^ 223 * (nco (s + 1) g r * TD (JZ w) 0 0 k (bs g r)) -/ ring
    --> ih : ∀ (k s : ℕ), j + k < 223 ∧ s < 4 → ∀ (m : ℕ), 4 * (256 * j + k) + s = m → KF w m = dt (JZ w) ^ 223 * TD (JZ w) 0 j k (NN s)
    --> l : j + 1 + k < 223 ∧ s + 1 < 4;  q : 4 * (256 * (j + 1) + k) + (s + 1) = m
    --> ⊢ ((7 - ↑(m / 1024 % 256 + 2 * (m / 4 % 256))) * KF w (m - 1024) - 2 * if m - 1020 < m ∧ (m - 1020) / 1024 % 256 < m / 1024 % 256 then KF w (m - 1020) else 0) + KF w (m - 1025) = dt (JZ w) ^ 223 * TD (JZ w) 0 (j + 1) k (NN (s + 1))
    rw [(om : (m-1020)/1024 = j), if_pos om, ih k (s+1) om _ om, ih (k+1) (s+1) om _ om, ih k s om _ om, R2 d om, (om : m/1024%256 = j+1), (om : m/4%256 = k)]; push_cast; /-> ⊢ (7 - (↑j + 1 + 2 * ↑k)) * (dt (JZ w) ^ 223 * TD (JZ w) 0 j k (NN (s + 1))) - 2 * (dt (JZ w) ^ 223 * TD (JZ w) 0 j (k + 1) (NN (s + 1))) + dt (JZ w) ^ 223 * TD (JZ w) 0 j k (NN s) = dt (JZ w) ^ 223 * ((6 - ↑j - 2 * ↑k) * TD (JZ w) 0 j k (NN (s + 1)) - 2 * TD (JZ w) 0 j (k + 1) (NN (s + 1)) + TD (JZ w) 0 j k (NN s)) -/ ring
  have c j i k (l : i+j+k < lN) : KD w j (lN*i+k) = dt (JZ w)^lN * TD (JZ w) i j k (NN 3) := by
    generalize q : lN*i+k = m
    --> m : ℕ;  q : 223 * i + k = m  ⊢ KD w j m = dt (JZ w) ^ 223 * TD (JZ w) i j k (NN 3)
    induction' i with i ih generalizing k m <;> rw [rt_eq (KD.eq_1 w j)] <;> simp (disch := omega) only [if_pos, if_neg]
    --> l : 0 + j + k < 223;  q : 223 * 0 + k = m
    --> ⊢ KF w (4 * (256 * j + m) + 3) = dt (JZ w) ^ 223 * TD (JZ w) 0 j k (NN 3)
    · rw [b _ _ _ om, (om : m = k)]
    --> ih : ∀ (k : ℕ), i + j + k < 223 → ∀ (m : ℕ), 223 * i + k = m → KD w j m = dt (JZ w) ^ 223 * TD (JZ w) i j k (NN 3)
    --> l : i + 1 + j + k < 223;  q : 223 * (i + 1) + k = m
    --> ⊢ (if m - 222 < m ∧ (m - 222) / 223 % 256 < m / 223 % 256 then KD w j (m - 222) else 0) + (↑(m % 223 + 1) - ↑(m / 223 % 256)) * KD w j (m - 223) = dt (JZ w) ^ 223 * TD (JZ w) (i + 1) j k (NN 3)
    rw [(om : (m-(lN-1))/lN = i), if_pos om, ih (k+1) om _ om, ih k om _ om, R3 d, (om : m/lN%256 = i+1), (om : m%lN = k)]; push_cast; /-> ⊢ dt (JZ w) ^ 223 * TD (JZ w) i j (k + 1) (NN 3) + (↑k + 1 - (↑i + 1)) * (dt (JZ w) ^ 223 * TD (JZ w) i j k (NN 3)) = dt (JZ w) ^ 223 * (TD (JZ w) i j (k + 1) (NN 3) + (↑k - ↑i) * TD (JZ w) i j k (NN 3)) -/ ring
  have p c i m (l : i < lN ∧ m = 256*c+i) : JC w c^lN = JP w m * JC w c^i := by rw [JP, (om : m/256 = c), ← pow_add]; congr 1; /-> ⊢ 223 = 223 - m % 256 + i -/ omega
  simp only [lker, cut, row, sum_mul, mul_sum]; sc j x; sc i y; sc k z
  --> j : ℕ;  x : j < 223;  i : ℕ;  y : i < 223 - j;  k : ℕ;  z : k < 223 - j - i
  --> ⊢ V10 w (loff (256 * j + i) + k) * JP w (512 + k) * KD w j (223 * i + k) * JP w i * JP w (256 + j) = … * (V10 w (loff (256 * j + i) + k) * J (xm i j k) (NN 3) (JZ w))
  rw [c _ _ _ om, e, jx, mul_pow, mul_pow, mul_pow, p 0 i i om, p 1 j (256+j) om, p 2 k (512+k) om]; simp [TD, mo, JZ.eq_1]; /-> ⊢ … * (dt (JZ w) ^ 223 * (JC w 0 ^ i * JC w 1 ^ j * JC w 2 ^ k * J (xm i j k) (NN 3) (JZ w))) * JP w i * JP w (256 + j) = JP w i * JC w 0 ^ i * (JP w (512 + k) * JC w 2 ^ k) * (JP w (256 + j) * JC w 1 ^ j) * dt (JZ w) ^ 223 * … -/ ring
def cx (f : ℕ → ℝ) : ℂ := ⟨f 0, f 1⟩
lemma real_side [F : Fact lgFacts] (l : w < lNJ) : D (JZ w) ∧ JC w 1 ≠ 0 ∧ big w 4 ≠ 0 ∧ |(Σ' g < 4, big w g / big w 4 * eb g (JZ w)).re - lval w| ≤ lerr w := by
  have M (f g) : cx (cmul · (f 0) (f 1) (g 0) (g 1)) = cx f * cx g := rfl
  have Q (a b c d) : cx (cdiv · a b c d) = ⟨a, b⟩ / ⟨c, d⟩ := by simp [cx, cdiv, cmul, Complex.ext_iff, Complex.div_re, Complex.div_im]; /-> ⊢ (a * c + b * d) / (c * c + d * d) = a * c / (c * c + d * d) + b * d / (c * c + d * d) ∧ (-(a * d) + b * c) / (c * c + d * d) = b * c / (c * c + d * d) - a * d / (c * c + d * d) -/ constructor <;> ring
  have A (f) : cabs (f 0) (f 1) = ‖cx f‖ := rfl
  have L (f) (p : 0 < (cx f).re) : cx (Numerics.clog · (f 0) (f 1)) = (cx f).log := by simp [Complex.ext_iff, Complex.log_re, Complex.log_im, Complex.arg_of_re_nonneg p.le]; /-> ⊢ (cx fun x => clog x (f 0) (f 1)).re = Real.log ‖cx f‖ ∧ (cx fun x => clog x (f 0) (f 1)).im = Real.arcsin ((cx f).im / ‖cx f‖) -/ exact ⟨rfl, rfl⟩
  have H (f : ℕ → ℝ) : cx (f · / 2) = cx f / 2 := by simp [cx, Complex.ext_iff]
  have c d : cx (lcen w d) = JC w d := by simp [cx, lcen, JC, sval_eq, Complex.ext_iff, ← div_eq_mul_inv]
  have b g : cx (lint w g) = big w g := by simp [cx, lint, big, sval_eq, Complex.ext_iff]; norm_cast; /-> ⊢ ∑ x ∈ range 640, sv (lbig w g 0 x % 4294967296) * ↑(2147483648 ^ x) = ∑ x ∈ range 640, sv (lbig w g 0 x % 4294967296) * ↑(2147483648 ^ x) - ∑ x ∈ range 640, sv (lbig w g 1 x % 4294967296) * 0 ∧ ∑ x ∈ range 640, sv (lbig w g 1 x % 4294967296) * ↑(2147483648 ^ x) = ∑ x ∈ range 640, (sv (lbig w g 0 x % 4294967296) * 0 + sv (lbig w g 1 x % 4294967296) * ↑(2147483648 ^ x)) -/ simp
  obtain ⟨p, q, r, s⟩ := F.1.2.2.1 w l
  --> p : 0 < lcen w 0 0;  q : lcen w 1 0 ^ 2 < lcen w 0 0 * lcen w 2 0
  --> r : 0 < cabs (lcen w 1 0) (lcen w 1 1);  s : 0 < cabs (lint w 4 0) (lint w 4 1)
  have d : D (JZ w) := by simp only [D, JZ, ← c]; /-> ⊢ 0 < (cx (lcen w ↑0)).re ∧ (cx (lcen w ↑1)).re ^ 2 < (cx (lcen w ↑0)).re * (cx (lcen w ↑2)).re -/ exact ⟨p, q⟩
  simp only [A, c, b, norm_pos_iff] at r s; use d, r, s
  --> r : JC w 1 ≠ 0;  s : big w 4 ≠ 0
  --> ⊢ |(∑ g ∈ range 4, big w g / big w 4 * eb g (JZ w)).re - lval w| ≤ lerr w
  have a : cx (lsc w) = JZ w 2 - JZ w 1 * (JZ w 1 / JZ w 0) := by simp only [JZ, ← c]; erw [← Q]; /-> ⊢ cx (lsc w) = cx (lcen w ↑2) - cx (lcen w ↑1) * cx fun x => cdiv x (lcen w (↑1) 0) (lcen w (↑1) 1) (lcen w (↑0) 0) (lcen w (↑0) 1) -/ rfl
  have L f {z} (e : cx f = z) (p : 0 < z.re) := (L f (e ▸ p)).trans congr(($e).log)
  --> L : ∀ (f : ℕ → ℝ) {z : ℂ} (e : cx f = z), 0 < z.re → (cx fun x => clog x (f 0) (f 1)) = Complex.log z
  have x : cx (llx w) = lx (JZ w) := congr($(L _ (c 0) d.1) + $(L _ (c 2) d.two))
  have y : cx (lld w) = ll (JZ w) := .trans congr($(L _ (c 0) d.1) + $(L _ a d.schur)) d.slit.2.symm
  have z : cx (lsq w) = sr (JZ w) := by simp [sr, ← x, ← y, cx, lsq, lhv, Complex.ext_iff, Complex.exp_re, Complex.exp_im]
  have t : cx (lta w) = tau (JZ w) := (Q ..).trans (by rw [tau, ← z]; /-> ⊢ { re := lsq w 0 - 1, im := lsq w 1 } / { re := lsq w 0 + 1, im := lsq w 1 } = (cx (lsq w) - 1) / (cx (lsq w) + 1) -/ congr 1 <;> simp [cx, Complex.ext_iff])
  have u k : cx (lpw w k) = tau (JZ w)^k := by
    induction' k with k ih <;> unfold cx lpw; simp [Complex.ext_iff]; rw [pow_succ, ← ih, ← t]; /-> ih : cx (lpw w k) = tau (JZ w) ^ k  ⊢ { re := if k + 1 = 0 then ↑(if 0 = 0 then 1 else 0) else cmul 0 (lpw w (k + 1 - 1) 0) (lpw w (k + 1 - 1) 1) (lta w 0) (lta w 1), im := if k + 1 = 0 then ↑(if 1 = 0 then 1 else 0) else cmul 1 (lpw w (k + 1 - 1) 0) (lpw w (k + 1 - 1) 1) (lta w 0) (lta w 1) } = cx (lpw w k) * cx (lta w) -/ rfl
  have v : La (JZ w) = cx (lth w 2) + ((Σ' k < lNT, lhar k * tau (JZ w)^k) - li (tau (JZ w))) := by
    rw [La, ← x, ← M, ← H]; /-> ⊢ (cx fun x => cmul x (llx w 0) (llx w 1) (llx w 0) (llx w 1) / 2) - li (tau (JZ w)) = … -/ simp [Complex.ext_iff, ← u, cx, lth]
  have q g : big w g / big w 4 = cx (lquo w g) := by rw [← b, ← b]; /-> ⊢ cx (lint w g) / cx (lint w 4) = cx (lquo w g) -/ exact (Q ..).symm
  have e : lval w = (Σ' g < 4, cx (lquo w g) * cx (lth w g)).re := by rw [Complex.re_sum]; /-> ⊢ lval w = ∑ i ∈ range 4, (cx (lquo w i) * cx (lth w i)).re -/ rfl
  simp only [lerr, A, t, q, e]; grw [← li_tail (tau_lt d), ← norm_mul, ← Complex.abs_re_le_norm, ← Complex.sub_re]
  --> ⊢ |(∑ x ∈ range 4, cx (lquo w x) * eb x (JZ w) - ∑ g ∈ range 4, cx (lquo w g) * cx (lth w g)).re| ≤ |(cx (lquo w 2) * (∑ k ∈ range 600, ↑(lhar k) * tau (JZ w) ^ k - li (tau (JZ w)))).re|
  apply le_of_eq; congr 2; simp [sum_range_succ _ 3, sum_range_succ _ 2, sum_range_succ _ 1, eb, v, show cx (lth w 0) = _ from x, show cx (lth w 3) = _ from y, show cx (lth w 1) = _ from u 0]; /-> ⊢ cx (lquo w 2) * (cx (lth w 2) + …) - cx (lquo w 2) * cx (lth w 2) = cx (lquo w 2) * (∑ k ∈ range 600, ↑(lhar k) * tau (JZ w) ^ k - li (tau (JZ w))) -/ ring

end LG
end
end

section -- L.Int


open Finset MvPolynomial ComplexConjugate Numerics
open Complex (I)
noncomputable section
namespace LG
open Re
variable {P : Pl}
lemma cube {n} {f : ℕ → ℕ → ℕ → ℂ} (h : ∀ i j k, n ≤ i+j+k → f i j k = 0) : (Σ' i < n, Σ' j < n-i, Σ' k < n-i-j, f i j k) = Σ' i < n, Σ' j < n, Σ' k < n, f i j k := by
  sc i _h; /-> i : ℕ;  _h : i < n  ⊢ ∑ j ∈ range (n - i), ∑ k ∈ range (n - i - j), f i j k = ∑ j ∈ range n, ∑ k ∈ range n, f i j k -/ exact sum_subset_zero_on_sdiff sp (fun j _ => sum_eq_zero fun _ _ => h _ _ _ gr) fun j _ => sum_subset (range_mono om) fun k _ _ => h _ _ _ gr
lemma Dg.zero (h : Dg n P) (l : n < i+j+k) : coeff (ix i j k) P = 0 := by_contra fun e => l.not_ge (Dg.iff.1 h _ e)
lemma Dg.expand (h : Dg n P) : P = Σ' i < n+1, Σ' j < n+1, Σ' k < n+1, .C (coeff (ix i j k) P) * xm i j k := by
  have e i j k c : .C c * xm i j k = monomial (ix i j k) c := by simp [monomial_eq, xm, ix, Fin.prod_univ_three]
  ext a; simp only [e, coeff_sum, coeff_monomial, ix_eq]; simp [ite_and, ix_eq (a := a) |>.2 ⟨rfl, rfl, rfl⟩]
  --> a : Fin 3 →₀ ℕ
  --> ⊢ coeff a P = if a 0 ≤ n then if a 1 ≤ n then if a 2 ≤ n then coeff a P else 0 else 0 else 0
  have := Dg.iff.1 h a; clear * - this; /-> this : coeff a P ≠ 0 → a 0 + a 1 + a 2 ≤ n -/ grind
lemma Dg.PB : Dg (lK-1) (PB b) := Dg.iff.2 fun a h => by
  --> ⊢ a 0 + a 1 + a 2 ≤ 108 - 1
  contrapose! h; /-> h : 108 - 1 < a 0 + a 1 + a 2  ⊢ coeff a (LG.PB b) = 0 -/ rw [← ix_eq (a := a) |>.2 ⟨rfl, rfl, rfl⟩, mm_coeff, mm_PB, mom_zero om, zero_mul]
def pt5 (d : ℕ) (P : Pl) := if d = 0 then P else if d = 1 then pderiv 0 P else if d = 2 then pderiv 1 P else if d = 3 then pderiv 2 P else pderiv 0 (pderiv 2 P) - pderiv 1 (pderiv 1 P)
def CC (c u : ℕ) : V := fun d => cen c u d
def PU (c u : ℕ) := if u/16 = 3 then 1 else PB (8*c+4*min (u/16) 1+u%4)
def PT (c u : ℕ) := (if u/16 = 2 then C (if u/4%2 = u/8%2 then -h4 else h4) else xx 0 * xx 2 * C (if u/16 = 1 then 1 else -1)) * PU c u
def ga (Z i P) := xx i * mz Z i P - P
def EE (Z P) := ![xx 0 * xx 2 * P, xx 2 * ga Z 0 P, xx 0 * xx 2 * mz Z 1 P, xx 0 * xx 2 * mz Z 1 P, xx 0 * ga Z 2 P, ga Z 0 (ga Z 2 P) - xx 0 * xx 2 * mz Z 1 (mz Z 1 P)]
def act (Z P) := C hf * xx 0 * xx 2 * (ga Z 0 P + ga Z 2 P - P - P)
def TP (k u v : ℕ) := if k = 0 then act (CC 0 u + CC k v) (PT 0 u * PT k v) else ∑ i, EE (CC 0 u) (PT 0 u) i * EE (CC k v) (PT k v) i
lemma Dg.ite {c} [Decidable c] {Q} (p : Dg n P) (q : Dg m Q) : Dg (max n m) (if c then P else Q) := by split; /-> h✝ : c  ⊢ Dg (max n m) P -/ exacts [p.mono om, q.mono om]
macro "dg" : tactic => `(tactic| (apply Dg.mono; (repeat with_reducible first | apply Dg.PB | apply Dg.C | apply Dg.X | apply Dg.pd | apply Dg.add | apply Dg.sub | apply Dg.mul | apply Dg.ite); decide))
lemma Dg.TP : Dg (lN-1) (TP k u v) := by simp only [LG.TP, act, Fin.sum_univ_six, EE, Matrix.cons_val, ga, mz, PT, PU, ← C_1]; dg
lemma part5_eq (b d i j k) : part5 b d i j k = mm (pt5 d (PB b)) i j k := by simp only [pt5, apply_ite (mm · i j k), mm.eq_1 (_-_), J_sub]; /-> ⊢ part5 b d i j k = if d = 0 then mm (PB b) i j k else if d = 1 then mm ((pderiv 0) (PB b)) i j k else if d = 2 then mm ((pderiv 1) (PB b)) i j k else if d = 3 then mm ((pderiv 2) (PB b)) i j k else J ((pderiv 0) ((pderiv 2) (PB b))) (mo i j k) 0 - J ((pderiv 1) ((pderiv 1) (PB b))) (mo i j k) 0 -/ simp only [← mm.eq_1, mm_pd, mm_PB, part5]
variable [F : Fact lgFacts]
lemma ldec_eq (l : x+y+z < lN) : loff (256*x+y)+z < lSZ ∧ ldec (loff (256*x+y)+z) = 256*(256*x+y)+z := F.1.1 x om y om z om
hide loff ldec
hide lblk lsrc lslot lpos
lemma E3_eq (l : x+y+z < lN) (m : lblk n / 5 = b ∧ lblk n % 5 = d) : E3 (lSZ*n + (loff (256*x+y)+z)) = eval ![(z:ℂ), y, x] (pt5 d (PB b)) := by
  have g : Dg (lK-1) (pt5 d (PB b)) := by rw [pt5]; /-> ⊢ Dg (108 - 1) (if d = 0 then PB b else if d = 1 then (pderiv 0) (PB b) else if d = 2 then (pderiv 1) (PB b) else if d = 3 then (pderiv 2) (PB b) else (pderiv 0) ((pderiv 2) (PB b)) - (pderiv 1) ((pderiv 1) (PB b))) -/ dg
  rw [g.expand]; simp -dsimp -implicitDefEqProofs only [map_sum, map_mul, eval_C]; rw [← cube fun _ _ _ h => by rw [g.zero h, zero_mul]]
  --> ⊢ … = ∑ i ∈ range (108 - 1 + 1), ∑ j ∈ range (108 - 1 + 1 - i), ∑ k ∈ range (108 - 1 + 1 - i - j), coeff (ix i j k) (pt5 d (PB b)) * (eval ![↑z, ↑y, ↑x]) (xm i j k)
  have ⟨p, q⟩ := ldec_eq l
  --> p : loff (256 * x + y) + z < 1873200;  q : ldec (loff (256 * x + y) + z) = 256 * (256 * x + y) + z
  have r := (@ldec_eq _ 0 x y om).2; rw [mul_zero, zero_add] at r
  --> r : ldec (loff x + y) = 256 * x + y
  have s := (by decide +kernel : ∀ x < lN, loff x + lN ≤ lLN + x) x om
  --> s : loff x + 223 ≤ 24976 + x
  so [E3, b3, q]
  --> ⊢ ∑ x_1 ∈ range 108, XF (256 * z + x_1) * E2 (108 * (24976 * n + (loff x + y)) + x_1) = …
  sc i a
  --> i : ℕ;  a : i < 108 - 1 + 1  ⊢ XF (256 * z + i) * E2 (108 * (24976 * n + (loff x + y)) + i) = …
  so [E2, b2, r, mul_sum]
  --> ⊢ ∑ i_1 ∈ range (108 - i), XF (256 * z + i) * (XF (256 * y + i_1) * E1 (108 * (108 * (223 * n + x) + i) + i_1)) = …
  sc j c
  --> j : ℕ;  c : j < 108 - 1 + 1 - i
  --> ⊢ XF (256 * z + i) * (XF (256 * y + j) * E1 (108 * (108 * (223 * n + x) + i) + j)) = …
  have U := F.1.2.2.2.1; have W := Eq.refl b1; have Y := Eq.refl E0; (conv_rhs at W => delta b1); (conv_rhs at Y => delta E0); generalize Z : (lS1:ℕ) = u at U W Y
  --> u : ℕ;  Z : 1657380 = u;  U : ∀ i < 108, ∀ j < 108, u ≤ loff (256 * (115 + i) + j)
  --> W : b1 = fun m_829 => 215820 * (m_829 / 108 / 108 / 223) + (loff (256 * (115 + m_829 / 108 % 108) + m_829 % 108) - u)
  --> Y : E0 = fun m_826 => part5 (lblk (m_826 / 215820) / 5) (lblk (m_826 / 215820) % 5) (ldec (u + m_826 % 215820) / 256 / 256 - 115) (ldec (u + m_826 % 215820) / 256 % 256) (ldec (u + m_826 % 215820) % 256)
  so [E1, W, mul_sum]
  --> ⊢ ∑ i_1 ∈ range (108 - i - j), XF (256 * z + i) * (XF (256 * y + j) * (XF (256 * x + i_1) * E0 (215820 * n + (loff (256 * (115 + i) + j) - u) + i_1))) = …
  sc k e
  --> k : ℕ;  e : k < 108 - 1 + 1 - i - j
  --> ⊢ XF (256 * z + i) * (XF (256 * y + j) * (XF (256 * x + k) * E0 (… + k))) = …
  have := U i om j om
  --> this : u ≤ loff (256 * (115 + i) + j)
  generalize t : _ + i = o at this ⊢
  --> o : ℕ;  t : 115 + i = o;  this : u ≤ loff (256 * o + j)
  --> ⊢ XF (256 * z + i) * (XF (256 * y + j) * (XF (256 * x + k) * E0 (215820 * n + (loff (256 * o + j) - u) + k))) = …
  have ⟨p, q⟩ := @ldec_eq _ o j k om
  --> p : loff (256 * o + j) + k < 1873200;  q : ldec (loff (256 * o + j) + k) = 256 * (256 * o + j) + k
  rw [add_assoc]; so [Y]; rw [show ldec _ = _ from .trans (congrArg _ (by omega)) q]; subst t
  --> this : u ≤ loff (256 * (115 + i) + j);  p : loff (256 * (115 + i) + j) + k < 1873200
  --> q : ldec (loff (256 * (115 + i) + j) + k) = 256 * (256 * (115 + i) + j) + k
  --> ⊢ XF (256 * z + i) * (XF (256 * y + j) * (XF (256 * x + k) * part5 (lblk n / 5) (lblk n % 5) ((256 * (256 * (115 + i) + j) + k) / 256 / 256 - 115) ((256 * (256 * (115 + i) + j) + k) / 256 % 256) ((256 * (256 * (115 + i) + j) + k) % 256))) = …
  so [XF, XP, IF, Nat.add_sub_cancel_left, Nat.mod_eq_of_lt, mm_coeff]
  --> ⊢ ↑z ^ i * (↑i.factorial)⁻¹ * (↑y ^ j * (↑j.factorial)⁻¹ * (↑x ^ k * (↑k.factorial)⁻¹ * part5 (lblk n / 5) (lblk n % 5) i j k)) = mm (pt5 d (PB b)) i j k * f3 i j k * (eval ![↑z, ↑y, ↑x]) (xm i j k)
  simp [xm, f3, m, part5_eq]; /-> ⊢ ↑z ^ i * (↑i.factorial)⁻¹ * (↑y ^ j * (↑j.factorial)⁻¹ * (↑x ^ k * (↑k.factorial)⁻¹ * mm (pt5 d (PB b)) i j k)) = mm (pt5 d (PB b)) i j k * ((↑i.factorial)⁻¹ * (↑j.factorial)⁻¹ * (↑k.factorial)⁻¹) * (↑z ^ i * ↑y ^ j * ↑x ^ k) -/ ring
lemma E4_eq (l : x+y+z < lN) (m : d < 5) : E4 (5*b+d) (loff (256*x+y)+z) = eval ![(z:ℂ), y, x] (pt5 d (PB b)) := by
  rw [E4]; split <;> rename_i n; /-> n : lblk (lsrc (5 * b + d)) = 5 * b + d  ⊢ E3 (1873200 * lsrc (5 * b + d) + (loff (256 * x + y) + z)) = (eval ![↑z, ↑y, ↑x]) (pt5 d (PB b)) -/ exact E3_eq l om
  --> n : ¬lblk (lsrc (5 * b + d)) = 5 * b + d
  --> ⊢ E3 (1873200 * lsrc (5 * b + d) + lrev (loff (256 * x + y) + z)) = (eval ![↑z, ↑y, ↑x]) (pt5 d (PB b))
  so [lrev, ldec_eq l]
  --> ⊢ E3 (1873200 * lsrc (5 * b + d) + (loff (256 * z + y) + x)) = (eval ![↑z, ↑y, ↑x]) (pt5 d (PB b))
  have s b : lblk (lsrc b) = b/20*20 + lblk (lsrc (b%20)) := by
    have := (by decide +kernel : ∀ b < 20, lsrc b < 13) (b%20) om
    --> this : lsrc (b % 20) < 13
    rw [show lsrc b = 13*(b/20) + lsrc (b%20) by simp [lsrc, mul_comm]]; generalize lsrc (b%20) = r at *
    --> r : ℕ;  this : r < 13  ⊢ lblk (13 * (b / 20) + r) = b / 20 * 20 + lblk r
    simp only [lblk, Nat.mul_add_mod]; generalize ite (r%13 < 3) (0:ℕ) _ = t; /-> t : ℕ  ⊢ (13 * (b / 20) + r) / 13 * 20 + r % 13 + t = b / 20 * 20 + (r / 13 * 20 + r % 13 + t) -/ omega
  have t := (by decide +kernel : ∀ b < 20, letI c := lblk (lsrc b); c = b ∨ (b/5 = 2 ∧ c/5 = 1 ∨ b/5%3 = 0 ∧ c/5 = b/5) ∧ c%5 = ![0,3,2,1,4] (.ofNat 5 (b%5))) ((5*b+d)%20) om
  --> t : lblk (lsrc ((5 * b + d) % 20)) = (5 * b + d) % 20 ∨ ((5 * b + d) % 20 / 5 = 2 ∧ lblk (lsrc ((5 * b + d) % 20)) / 5 = 1 ∨ (5 * b + d) % 20 / 5 % 3 = 0 ∧ lblk (lsrc ((5 * b + d) % 20)) / 5 = (5 * b + d) % 20 / 5) ∧ lblk (lsrc ((5 * b + d) % 20)) % 5 = ![0, 3, 2, 1, 4] (Fin.ofNat 5 ((5 * b + d) % 20 % 5))
  rw [s] at n; rw [(om : (5*b+d)%20%5 = d)] at t; obtain ⟨t, u⟩ := t.resolve_left om
  --> n : ¬(5 * b + d) / 20 * 20 + lblk (lsrc ((5 * b + d) % 20)) = 5 * b + d
  --> t✝ : lblk (lsrc ((5 * b + d) % 20)) = (5 * b + d) % 20 ∨ ((5 * b + d) % 20 / 5 = 2 ∧ lblk (lsrc ((5 * b + d) % 20)) / 5 = 1 ∨ (5 * b + d) % 20 / 5 % 3 = 0 ∧ lblk (lsrc ((5 * b + d) % 20)) / 5 = (5 * b + d) % 20 / 5) ∧ lblk (lsrc ((5 * b + d) % 20)) % 5 = ![0, 3, 2, 1, 4] (Fin.ofNat 5 d)
  --> t : (5 * b + d) % 20 / 5 = 2 ∧ lblk (lsrc ((5 * b + d) % 20)) / 5 = 1 ∨ (5 * b + d) % 20 / 5 % 3 = 0 ∧ lblk (lsrc ((5 * b + d) % 20)) / 5 = (5 * b + d) % 20 / 5
  --> u : lblk (lsrc ((5 * b + d) % 20)) % 5 = ![0, 3, 2, 1, 4] (Fin.ofNat 5 d)
  obtain ⟨c, e, f⟩ : ∃ c, lblk (lsrc (5*b+d)) / 5 = c ∧ c/8 = b/8 ∧ c/4 = b/4 ∧ c%2+c/2%2 = b%2+b/2%2 ∧ (c%4 ≠ 2 ↔ b%4 ≠ 1) ∧ (c%4 ≠ 1 ↔ b%4 ≠ 2) := by
    rw [s]; obtain t | t := t; /-> t : (5 * b + d) % 20 / 5 = 2 ∧ lblk (lsrc ((5 * b + d) % 20)) / 5 = 1  ⊢ ∃ c, ((5 * b + d) / 20 * 20 + lblk (lsrc ((5 * b + d) % 20))) / 5 = c ∧ … -/ exacts [⟨b-1, om⟩, ⟨b, om⟩]
  have r i j k : mom c i j k = mom b k j i := by simp only [mom, f]; /-> ⊢ ((if b % 4 ≠ 1 then raw (b / 8) (b / 4 % 2) (b % 2 + b / 2 % 2) i j k else 0) + if b % 4 ≠ 2 then raw (b / 8) (b / 4 % 2) (b % 2 + b / 2 % 2) k j i else 0) = (if b % 4 ≠ 2 then raw (b / 8) (b / 4 % 2) (b % 2 + b / 2 % 2) k j i else 0) + if b % 4 ≠ 1 then raw (b / 8) (b / 4 % 2) (b % 2 + b / 2 % 2) i j k else 0 -/ apply add_comm
  have g b d v : eval v (pt5 d (PB b)) = Σ' i < lK, Σ' j < lK, Σ' k < lK, part5 b d i j k * f3 i j k * eval v (xm i j k) := by
    rw [(by rw [pt5]; dg : Dg (lK-1) (pt5 d (PB b))).expand]; /-> ⊢ (eval v) (∑ i ∈ range (108 - 1 + 1), ∑ j ∈ range (108 - 1 + 1), ∑ k ∈ range (108 - 1 + 1), C (coeff (ix i j k) (pt5 d (PB b))) * xm i j k) = … -/ simp -dsimp -implicitDefEqProofs only [map_sum, map_mul, eval_C, mm_coeff, part5_eq]
  rw [E3_eq om ⟨e, .trans (by rw [s]; omega) u⟩, g, g, sum_comm, eq_comm, sum_comm]; sc j _h; rw [sum_comm]; sc i _h; sc k _h
  --> j : ℕ;  _h✝¹ : j < 108;  i : ℕ;  _h✝ : i < 108;  k : ℕ;  _h : k < 108
  --> ⊢ part5 b d k j i * f3 k j i * (eval ![↑z, ↑y, ↑x]) (xm k j i) = part5 c (![0, 3, 2, 1, 4] (Fin.ofNat 5 d)) i j k * f3 i j k * (eval ![↑x, ↑y, ↑z]) (xm i j k)
  clear * - m r; interval_cases d <;> simp [part5, r, xm, f3] <;> ring <;> rfl
def Ip (P : Pl) (T : ℕ → ℂ) (p q r) (f g h : ℕ → ℕ → ℂ) := ∀ x y z, x+y+z < lN → T (loff (256*x+y)+z) = ∑ a ∈ P.support, coeff a P * f x (a p) * g y (a q) * h z (a r)
hide V0 UU UM LM
lemma interp (H : ∀ i t, i < 256 → t < 256 → chk i t = 0) (g : Dg (lN-1) P) (h : ∀ x y z, x+y+z < lN → V0 w (loff (256*x+y)+z) = eval ![(z:ℂ), y, x] P) (l : j+i+k < lN) : V10 w (loff (256*j+i)+k) = coeff (ix i j k) P := by
  have g a (m : a ∈ P.support) := Dg.iff.1 g a (mem_support_iff.1 m)
  --> g : ∀ a ∈ support P, a 0 + a 1 + a 2 ≤ 223 - 1
  have r {T p q r f g h} (e : Ip P T p q r f g h) : Ip P (fun m => T (lrot m)) q r p g h f := fun x y z l => by so [lrot, ldec_eq l]; rw [e _ _ _ om]; /-> T : ℕ → ℂ;  p q r : Fin 3;  f g h : ℕ → ℕ → ℂ;  e : Ip P T p q r f g h;  x y z : ℕ;  l : x + y + z < 223  ⊢ ∑ a ∈ support P, coeff a P * f z (a p) * g x (a q) * h y (a r) = ∑ a ∈ support P, coeff a P * g x (a q) * h y (a r) * f z (a p) -/ cr
  have lo {T p q r f k} (e : Ip P T p q r f k (·^·)) : Ip P (lower T) p q r f k fun i t => UU (256*i+t) := fun x y z l => by
    --> l✝ : j + i + k✝ < 223;  T : ℕ → ℂ;  p q r : Fin 3;  f k : ℕ → ℕ → ℂ
    --> e : Ip P T p q r f k fun x1 x2 => ↑x1 ^ x2;  x y z : ℕ;  l : x + y + z < 223
    --> ⊢ lower T (loff (256 * x + y) + z) = ∑ a ∈ support P, coeff a P * f x (a p) * k y (a q) * (fun i t => UU (256 * i + t)) z (a r)
    so [lower, ldec_eq l, Nat.add_sub_cancel]; rw [sum_congr rfl fun k m => by rw [e _ _ _ (by simp at m; /-> l✝ : j + i + k✝¹ < 223;  e : Ip P T p q r f k✝ fun x1 x2 => ↑x1 ^ x2;  k : ℕ;  m : k ≤ z  ⊢ x + y + k < 223 -/ omega)]]
    --> ⊢ ∑ k_1 ∈ range (z + 1), LM (256 * z + k_1) * ∑ a ∈ support P, coeff a P * f x (a p) * k y (a q) * (fun x1 x2 => ↑x1 ^ x2) k_1 (a r) = ∑ x_1 ∈ support P, coeff x_1 P * f x (x_1 p) * k y (x_1 q) * UU (256 * z + x_1 r)
    simp only [mul_sum]; rw [sum_comm]; sc a m; have : a r < 256 := (by specialize g a m; fin_cases r <;> simp <;> omega); so [UU, XP, Nat.mod_eq_of_lt, mul_sum]; sc k m; so [Nat.mod_eq_of_lt]; /-> l✝ : j + i + k✝¹ < 223;  e : Ip P T p q r f k✝ fun x1 x2 => ↑x1 ^ x2;  a : Fin 3 →₀ ℕ;  m✝ : a ∈ support P;  k : ℕ;  m : k < z + 1  ⊢ LM (256 * z + k) * (coeff a P * f x (a p) * k✝ y (a q) * ↑k ^ a r) = coeff a P * f x (a p) * k✝ y (a q) * (LM (256 * z + k) * ↑k ^ a r) -/ ring
  have up {T p q r f k} (e : Ip P T p q r f k fun i t => UU (256*i+t)) (s : ∀ a : Fin 3 → ℕ, a p + a q + a r = a 0 + a 1 + a 2) (v : ∀ i t, i < 256 → t < i → f i t = 0 ∧ k i t = 0) : Ip P (upper T) p q r f k (if · = · then 1 else 0) := fun x y z l => by
    --> l✝ : j + i + k✝ < 223;  T : ℕ → ℂ;  p q r : Fin 3;  f k : ℕ → ℕ → ℂ
    --> e : Ip P T p q r f k fun i t => UU (256 * i + t)
    --> s : ∀ (a : Fin 3 → ℕ), a p + a q + a r = a 0 + a 1 + a 2
    --> v : ∀ (i t : ℕ), i < 256 → t < i → f i t = 0 ∧ k i t = 0;  x y z : ℕ;  l : x + y + z < 223
    --> ⊢ upper T (loff (256 * x + y) + z) = ∑ a ∈ support P, coeff a P * f x (a p) * k y (a q) * (fun x1 x2 => if x1 = x2 then 1 else 0) z (a r)
    so [upper, ldec_eq l]; rw [sum_congr rfl fun k m => by rw [add_assoc, e _ _ _ (by simp at m; /-> l✝ : j + i + k✝¹ < 223;  e : Ip P T p q r f k✝ fun i t => UU (256 * i + t);  v : ∀ (i t : ℕ), i < 256 → t < i → f i t = 0 ∧ k✝ i t = 0;  k : ℕ;  m : k < 223 - x - y - z  ⊢ x + y + (z + k) < 223 -/ omega)]]
    --> ⊢ ∑ k_1 ∈ range (223 - x - y - z), UM (257 * z + k_1) * ∑ a ∈ support P, coeff a P * f x (a p) * k y (a q) * (fun i t => UU (256 * i + t)) (z + k_1) (a r) = ∑ x_1 ∈ support P, coeff x_1 P * f x (x_1 p) * k y (x_1 q) * if z = x_1 r then 1 else 0
    simp only [mul_sum]; rw [sum_comm]; sc a m; specialize g a m; specialize s a
    --> a : Fin 3 →₀ ℕ;  s : a p + a q + a r = a 0 + a 1 + a 2;  g : a 0 + a 1 + a 2 ≤ 223 - 1
    --> m : a ∈ support P
    --> ⊢ ∑ x_1 ∈ range (223 - x - y - z), UM (257 * z + x_1) * (coeff a P * f x (a p) * k y (a q) * UU (256 * (z + x_1) + a r)) = coeff a P * f x (a p) * k y (a q) * if z = a r then 1 else 0
    by_cases! c : a p < x; /-> c : a p < x -/ simp [v x _ om c]
    --> c : x ≤ a p
    by_cases! d : a q < y; /-> d : a q < y -/ simp [v y _ om d]
    --> d : y ≤ a q
    simp only [mul_left_comm (UM _), ← mul_sum]; congr 1
    --> ⊢ ∑ i ∈ range (223 - x - y - z), UM (257 * z + i) * UU (256 * (z + i) + a r) = if z = a r then 1 else 0
    rw [← sum_subset (range_mono (om : a r+1-z ≤ lN-x-y-z)) fun k m n => by rw [mem_range] at m n; have := H (z+k) (a r) om om; so [chk] at this; /-> l✝ : j + i + k✝¹ < 223;  e : Ip P T p q r f k✝ fun i t => UU (256 * i + t);  v : ∀ (i t : ℕ), i < 256 → t < i → f i t = 0 ∧ k✝ i t = 0;  k : ℕ;  m : k < 223 - x - y - z;  n : ¬k < a r + 1 - z;  this : UU (256 * (z + k) + a r) = 0  ⊢ UM (257 * z + k) * UU (256 * (z + k) + a r) = 0 -/ simp [this]]
    --> ⊢ ∑ x ∈ range (a r + 1 - z), UM (257 * z + x) * UU (256 * (z + x) + a r) = if z = a r then 1 else 0
    by_cases! c : a r < z; /-> c : a r < z -/ so [Nat.sub_eq_zero_of_le c, sum_range_zero]
    --> c : z ≤ a r
    have := H z (a r) om om; so [chk, Nat.mod_eq_of_lt] at this; /-> this : ∑ x ∈ range (a r + 1 - z), UM (257 * z + x) * UU (256 * (z + x) + a r) - ↑(if z = a r then 1 else 0) = 0 -/ simpa [sub_eq_zero]
  have v i t (a : i < 256) (b : t < i) : UU (256*i+t) = 0 ∧ i ≠ t := by have := H i t a om; so [chk] at this; /-> this : UU (256 * i + t) = 0 -/ exact ⟨this, om⟩
  have : Ip P (V0 w) 2 1 0 (·^·) (·^·) (·^·) := fun x y z l => by rw [h _ _ _ l, eval_eq']; simp [Fin.prod_univ_three]; /-> x y z : ℕ;  l : x + y + z < 223  ⊢ ∑ x_1 ∈ support P, coeff x_1 P * (↑z ^ x_1 0 * ↑y ^ x_1 1 * ↑x ^ x_1 2) = ∑ x_1 ∈ support P, coeff x_1 P * ↑x ^ x_1 2 * ↑y ^ x_1 1 * ↑z ^ x_1 0 -/ cr
  have := lo this; have := r this; have := lo this; have := r this; have := lo this; delta V10 V9 V8 V7 V6 V5 V4 V3 V2 V1
  --> this✝³ : Ip P (lower (V0 w)) 2 1 0 (fun x1 x2 => ↑x1 ^ x2) (fun x1 x2 => ↑x1 ^ x2) fun i t => UU (256 * i + t)
  --> this✝² : Ip P (fun m => lower (V0 w) (lrot m)) 1 0 2 (fun x1 x2 => ↑x1 ^ x2) (fun i t => UU (256 * i + t)) fun x1 x2 => ↑x1 ^ x2
  --> this✝¹ : Ip P (lower fun m => lower (V0 w) (lrot m)) 1 0 2 (fun x1 x2 => ↑x1 ^ x2) (fun i t => UU (256 * i + t)) fun i t => UU (256 * i + t)
  --> this✝ : Ip P (fun m => lower (fun m => lower (V0 w) (lrot m)) (lrot m)) 0 2 1 (fun i t => UU (256 * i + t)) (fun i t => UU (256 * i + t)) fun x1 x2 => ↑x1 ^ x2
  --> this : Ip P (lower fun m => lower (fun m => lower (V0 w) (lrot m)) (lrot m)) 0 2 1 (fun i t => UU (256 * i + t)) (fun i t => UU (256 * i + t)) fun i t => UU (256 * i + t)
  --> ⊢ upper (fun m_1219 => upper (fun m_1187 => upper (fun m_1130 => lower (fun m_1126 => lower (fun m_1093 => lower (V0 w) (lrot m_1093)) (lrot m_1126)) m_1130) (lrot m_1187)) (lrot m_1219)) (loff (256 * j + i) + k) = coeff (ix i j k) P
  have := up this (fun _ => om) (by simp +contextual [v]); iterate 2 (have := r this; have := up this (fun _ => om) (by simp +contextual [v]))
  --> this✝³ : Ip P (upper (lower fun m => lower (fun m => lower (V0 w) (lrot m)) (lrot m))) 0 2 1 (fun i t => UU (256 * i + t)) (fun i t => UU (256 * i + t)) fun x1 x2 => if x1 = x2 then 1 else 0
  --> this✝² : Ip P (fun m => upper (lower fun m => lower (fun m => lower (V0 w) (lrot m)) (lrot m)) (lrot m)) 2 1 0 (fun i t => UU (256 * i + t)) (fun x1 x2 => if x1 = x2 then 1 else 0) fun i t => UU (256 * i + t)
  --> this✝¹ : Ip P (upper fun m => upper (lower fun m => lower (fun m => lower (V0 w) (lrot m)) (lrot m)) (lrot m)) 2 1 0 (fun i t => UU (256 * i + t)) (fun x1 x2 => if x1 = x2 then 1 else 0) fun x1 x2 => if x1 = x2 then 1 else 0
  --> this✝ : Ip P (fun m => upper (fun m => upper (lower fun m => …) (lrot m)) (lrot m)) 1 0 2 (fun x1 x2 => if x1 = x2 then 1 else 0) (fun x1 x2 => if x1 = x2 then 1 else 0) fun i t => UU (256 * i + t)
  --> this : Ip P (upper fun m => upper (fun m => upper … (lrot m)) (lrot m)) 1 0 2 (fun x1 x2 => if x1 = x2 then 1 else 0) (fun x1 x2 => if x1 = x2 then 1 else 0) fun x1 x2 => if x1 = x2 then 1 else 0
  refine (this j i k l).trans (.trans (?_ : _ = ∑ a ∈ P.support, if ix i j k = a then coeff a P else 0) (by simp +contextual))
  --> ⊢ ∑ a ∈ support P, coeff a P * (fun x1 x2 => if x1 = x2 then 1 else 0) j (a 1) * (fun x1 x2 => if x1 = x2 then 1 else 0) i (a 0) * (fun x1 x2 => if x1 = x2 then 1 else 0) k (a 2) = ∑ a ∈ support P, if ix i j k = a then coeff a P else 0
  sc a _h; simp only [ix_eq]; clear * -; /-> a : Fin 3 →₀ ℕ  ⊢ (((coeff a P * if j = a 1 then 1 else 0) * if i = a 0 then 1 else 0) * if k = a 2 then 1 else 0) = if i = a 0 ∧ j = a 1 ∧ k = a 2 then coeff a P else 0 -/ grind
lemma term_eq (l : x+y+z < lN) (_ : u < 64) (_ : v < 64) : term k u v (loff (256*x+y)+z) z x = eval ![(z:ℂ), y, x] (TP k u v) := by
  have e k v d (m : d < 5) : Re.ev k v (loff (256*x+y)+z) d = eval ![(z:ℂ), y, x] (pt5 d (PU k v)) := by
    rw [Re.ev, PU, E4_eq l m]; split; interval_cases d <;> simp [pt5]; /-> h✝ : ¬v / 16 = 3  ⊢ (eval ![↑z, ↑y, ↑x]) (pt5 d (PB (8 * k + 4 * min (v / 16) 1 + v % 4))) = (eval ![↑z, ↑y, ↑x]) (pt5 d (PB (8 * k + 4 * min (v / 16) 1 + v % 4))) -/ rfl
  have c k d (m : d < 4) v (l : v < 64) : CE (4*(64*k+v)+d) = cen k v d := by so [CE]
  have q k v t (_ : v < 64) (_ : t < 5) : letI m := loff (256*x+y)+z; (if lslot (lpos (64*k+v)) = 64*k+v then E5 (lSZ*(5*lpos (64*k+v)+t)+m) else leg5 k v t m z x) = leg5 k v t m z x := ite_eq_right_iff.2 fun h => by
    --> x✝² : v✝ < 64;  t : ℕ;  x✝ : t < 5;  h : lslot (lpos (64 * k + v)) = 64 * k + v
    --> ⊢ E5 (1873200 * (5 * lpos (64 * k + v) + t) + (loff (256 * x + y) + z)) = leg5 k v t (loff (256 * x + y) + z) z x
    have ⟨p, q⟩ := ldec_eq l
    --> p : loff (256 * x + y) + z < 1873200;  q : ldec (loff (256 * x + y) + z) = 256 * (256 * x + y) + z
    generalize lpos _ = s, loff _ + z = m at h p q ⊢; /-> s m : ℕ;  h : lslot s = 64 * k + v;  p : m < 1873200;  q : ldec m = 256 * (256 * x + y) + z  ⊢ E5 (1873200 * (5 * s + t) + m) = leg5 k v t m z x -/ so [E5, h, q]
  simp (disch := omega) only [term, qu0, qu1, qu2, qu3, qu4, qv0, qv1, qv2, qv3, qv4, faru, farv, q]
  so [leg5, gu, gb, Pu, Au, ce, e, c, Nat.mod_eq_of_lt (b := 256)]
  unfold TP PT; generalize ite (u/4%2 = _) _ h4 = a, ite (v/4%2 = _) _ h4 = b, ite (u/16 = 1) (1:ℂ) _ = c, ite (v/16 = 1) (1:ℂ) _ = d
  --> a b c d : ℂ  ⊢ (long)
  split_ifs <;> simp [act, Fin.sum_univ_six, EE, ga, mz, CC, pt5] <;> ring

end LG
end
end

section -- L.Job

open Finset MvPolynomial ComplexConjugate Numerics
open Complex (I)
noncomputable section
namespace LG
open Re Ms
variable {ι κ : Type} {σ τ : Ms X} {g w v : V → ℂ} {Z : V} {P Q R : Pl} {s : Finset ι} {t : Finset κ} {A : ι → V} {B : κ → V} {E : ι → Pl} {G : κ → Pl}
/-- `w σ` is a sum of jets, divided by `Q`. -/
def Rp (σ : Ms X) (w : V → ℂ) (Q) (s : Finset ι) (A : ι → V) (E : ι → Pl) := (∀ u ∈ s, D (A u)) ∧ ∀ g, An g → σ (fun x => w x * J Q g x) = ∑ u ∈ s, J (E u) g (A u)
lemma An.jet (a : An g) (P) : An (J P g) := fun z d => J_an (a z d)
lemma An.tr (a : An g) (d : ∀ z, D z → D (z+Z)) : An fun z => g (z+Z) := fun z e => (a _ (d z e)).fun_comp (f := (·+Z)) fp
lemma Rp.mul (h : Rp σ w Q s A E) (P) : Rp σ w (P*Q) s A (P * E ·) := ⟨h.1, fun g a => by
  --> ⊢ (ap σ fun x => w ↑x * J (P * Q) g ↑x) = ∑ u ∈ s, J ((fun x => P * E x) u) g (A u)
  simp only [mul_comm P, fun x : X => @J_mul g x Q P (a x x.2), h.2 _ (a.jet P)]; sc u m; /-> u : ι;  m : u ∈ s  ⊢ J (E u) (J P g) (A u) = J (E u * P) g (A u) -/ rw [J_mul (a _ (h.1 u m))]⟩
lemma Rp.co (h : Rp σ w Q s A E) (_ : Continuous w) (i P W) (e : P*Q = R ∧ pderiv i R = W*Q) : Rp σ (fun z => z i * w z) R s A fun u => mz (A u) i (P*E u) - W*E u := ⟨h.1, fun g a => by
  --> ⊢ (ap σ fun x => (fun z => z i * w z) ↑x * J R g ↑x) = ∑ u ∈ s, J ((fun u => mz (A u) i (P * E u) - W * E u) u) g (A u)
  simp only [J_sub, sum_sub_distrib, ← (h.mul W).2 g a]
  --> ⊢ (ap σ fun x => ↑x i * w ↑x * J R g ↑x) = ∑ x ∈ s, J (mz (A x) i (P * E x)) g (A x) - ap σ fun x => w ↑x * J (W * Q) g ↑x
  rw [← sum_congr rfl fun u m => J_co (a _ (h.1 u m)), ← (h.mul P).2 _ fun z d => .fun_mul fp (a z d), e.1, ← e.2, eq_sub_iff_add_eq, ← σ.add (.fun_mul (.comp' (g := fun z : V => z i * w z) fp fp) (a.jet _).cont) (.fun_mul fp (a.jet _).cont)]
  --> ⊢ (ap σ fun x => ↑x i * w ↑x * J R g ↑x + w ↑x * J ((pderiv i) R) g ↑x) = ap σ fun x => w ↑x * J R (fun i_1 => i_1 i * g i_1) ↑x
  congr! 2 with x; simp [J_co (a x x.2), mz]; /-> x : X  ⊢ ↑x i * w ↑x * J R g ↑x + w ↑x * J ((pderiv i) R) g ↑x = w ↑x * (↑x i * J R g ↑x + J ((pderiv i) R) g ↑x) -/ ring⟩
lemma Rp.ee (h : Rp σ 1 (xx 0*xx 2) s A E) (i) : Rp σ (pl i) (xm 2 0 2) s A fun u => EE (A u) (E u) i := by
  have k {w F} {G : _ → _} {v R S} (h : Rp σ w R s A F) (e : R = S ∧ (∀ z, w z = v z) ∧ ∀ u, F u = G u) : Rp σ v S s A G := by rwa [← e.1, ← funext e.2.1, ← funext e.2.2]
  have a i := h.co (R := xm 2 0 2) fp i (xx 0*xx 2) (2*pderiv i (xx 0*xx 2)) (by simp [xm]; /-> i : Fin 3  ⊢ MvPolynomial.X 0 * MvPolynomial.X 2 * (MvPolynomial.X 0 * MvPolynomial.X 2) = MvPolynomial.X 0 ^ 2 * MvPolynomial.X 2 ^ 2 ∧ MvPolynomial.X 0 ^ 2 * (2 * (MvPolynomial.X 2 * Pi.single i 1 2)) + MvPolynomial.X 2 ^ 2 * (2 * (MvPolynomial.X 0 * Pi.single i 1 0)) = 2 * (MvPolynomial.X 0 * Pi.single i 1 2 + MvPolynomial.X 2 * Pi.single i 1 0) * (MvPolynomial.X 0 * MvPolynomial.X 2) -/ constructor <;> ring)
  --> a : ∀ (i : Fin 3), Rp σ (fun z => z i * 1 z) (xm 2 0 2) s A fun u => mz (A u) i (MvPolynomial.X 0 * MvPolynomial.X 2 * E u) - 2 * (pderiv i) (MvPolynomial.X 0 * MvPolynomial.X 2) * E u
  have b := (a 1).co fp 1 1 0 ⟨one_mul _, by simp [xm]⟩
  --> b : Rp σ (fun z => z 1 * (z 1 * 1 z)) (xm 2 0 2) s A fun u => mz (A u) 1 (1 * (mz (A u) 1 (MvPolynomial.X 0 * MvPolynomial.X 2 * E u) - 2 * (pderiv 1) (MvPolynomial.X 0 * MvPolynomial.X 2) * E u)) - 0 * (mz (A u) 1 (MvPolynomial.X 0 * MvPolynomial.X 2 * E u) - 2 * (pderiv 1) (MvPolynomial.X 0 * MvPolynomial.X 2) * E u)
  have c := (h.co fp 2 (xx 2) 2 ⟨rfl, by simp; ring⟩).co (R := xm 2 0 2) fp 0 (xx 0) 2 (by simp [xm]; /-> ⊢ MvPolynomial.X 0 * (MvPolynomial.X 2 * (MvPolynomial.X 0 * MvPolynomial.X 2)) = MvPolynomial.X 0 ^ 2 * MvPolynomial.X 2 ^ 2 ∧ MvPolynomial.X 2 ^ 2 * (2 * MvPolynomial.X 0) = 2 * (MvPolynomial.X 2 * (MvPolynomial.X 0 * MvPolynomial.X 2)) -/ constructor <;> ring)
  --> c : Rp σ (fun z => z 0 * (z 2 * 1 z)) (xm 2 0 2) s A fun u => mz (A u) 0 (MvPolynomial.X 0 * (mz (A u) 2 (MvPolynomial.X 2 * E u) - 2 * E u)) - 2 * (mz (A u) 2 (MvPolynomial.X 2 * E u) - 2 * E u)
  have d {w v R F G} (p : Rp σ w R s A F) (q : Rp σ v R s A G) (_ : Continuous w) (_ : Continuous v) : Rp σ (w-v) R s A (F-G) := ⟨p.1, fun g a => by
    --> w v : V → ℂ;  R : Pl;  F G : ι → Pl;  p : Rp σ w R s A F;  q : Rp σ v R s A G;  x✝¹ : Continuous w
    --> x✝ : Continuous v;  g : V → ℂ;  a : An g
    --> ⊢ (ap σ fun x => (w - v) ↑x * J R g ↑x) = ∑ u ∈ s, J ((F - G) u) g (A u)
    simp [sub_mul, ← p.2 g a, ← q.2 g a]; /-> ⊢ (ap σ fun x => w ↑x * J R g ↑x - v ↑x * J R g ↑x) = (ap σ fun x => w ↑x * J R g ↑x) - ap σ fun x => v ↑x * J R g ↑x -/ exact σ.sub (.fun_mul fp (a.jet _).cont) (.fun_mul fp (a.jet _).cont)⟩
  fin_cases i <;> [apply k (h.mul (xx 0*xx 2)); apply k (a 0); apply k (a 1); apply k (a 1); apply k (a 2); apply k (d c b fp fp)] <;> simp [xm, pl, dt, EE, ga, mz, two_mul] <;> and_intros <;> intros <;> ring
lemma Rp.star (h : Rp σ w Q s A E) : Rp (σ.bar.map fun x => ⟨star x, x.2⟩) (star ∘ w ∘ star) (cj Q) s (fun u => star (A u)) fun u => cj (E u) := ⟨h.1, fun g a => by
  --> ⊢ (ap (σ.bar.map (fun x => ⟨Star.star ↑x, ⋯⟩) ⋯) fun x => (Star.star ∘ w ∘ Star.star) ↑x * J (cj Q) g ↑x) = ∑ u ∈ s, J ((fun u => cj (E u)) u) g ((fun u => Star.star (A u)) u)
  have e P z : J (cj P) g (Star.star z) = conj (J P (Star.star ∘ g ∘ Star.star) z) := by simp [← J_star, Function.comp_def]
  simp [e, bar_ap, ← map_sum]; /-> ⊢ (starRingEnd ℂ) (ap σ fun x => w ↑x * J Q (⇑(starRingEnd ℂ) ∘ g ∘ Star.star) ↑x) = (starRingEnd ℂ) (∑ x ∈ s, J (E x) (⇑(starRingEnd ℂ) ∘ g ∘ Star.star) (A x)) -/ exact congrArg _ (h.2 _ a.star)⟩
def cv (σ τ : Ms X) : Ms X := (σ.prod τ).map fun p => ⟨p.1+p.2, p.1.2.add p.2.2⟩
lemma Rp.two (h : Rp σ w Q s A E) (k : Rp τ v R t B G) (c : Continuous v) (a : An g) : (σ fun x => τ fun y => w x * (v y * J (Q*R) g (x+y))) = ∑ u ∈ s, ∑ r ∈ t, J (E u * G r) g (A u + B r) := by
  have b (r : t) := (a.jet (G r)).tr fun _ d => d.add (k.1 r r.2)
  --> b : ∀ (r : ↥t), An fun z => J (G ↑r) g (z + B ↑r)
  have e P z (d : D z) : ∑ r ∈ t, J (P * G r) g (z + B r) = J P (fun z => ∑ r : t, J (G r) g (z + B r)) z := by
    rw [J_fsum _ (b · z d), ← sum_coe_sort]; sc r _h; /-> r : ↥t;  _h : r ∈ univ  ⊢ J (P * G ↑r) g (z + B ↑r) = J P (fun z => J (G ↑r) g (z + B ↑r)) z -/ rw [J_tr, J_mul (a _ (d.add (k.1 r r.2)))]
  rw [sum_congr rfl fun u m => e _ _ (h.1 u m), ← h.2 _ fun z d => analyticAt_fun_sum _ fun r _ => b r z d]; congr! 2 with x
  --> x : X
  --> ⊢ (ap τ fun y => w ↑x * (v ↑y * J (Q * R) g (↑x + ↑y))) = w ↑x * J Q (fun a => ∑ c, J (G ↑c) g (a + B ↑c)) ↑x
  trans w x * τ fun y => v y * J R (fun z => J Q g (z+x)) y
  --> ⊢ … = w ↑x * ap τ fun y => v ↑y * J R (fun z => J Q g (z + ↑x)) ↑y
  · rw [← τ.cmul (.fun_mul fp (((a.jet Q).tr fun _ d => d.add x.2).jet R).cont)]; congr! 4 with y; /-> y : X  ⊢ J (Q * R) g (↑x + ↑y) = J R (fun z => J Q g (z + ↑x)) ↑y -/ rw [J_tr, mul_comm, add_comm, J_mul (a _ (y.2.add x.2))]
  --> ⊢ (w ↑x * ap τ fun y => v ↑y * J R (fun z => J Q g (z + ↑x)) ↑y) = …
  rw [k.2 _ ((a.jet Q).tr fun _ d => d.add x.2), ← e _ _ x.2]; congr! 2 with r m; /-> r : κ;  m : r ∈ t  ⊢ J (G r) (fun z => J Q g (z + ↑x)) (B r) = J (Q * G r) g (↑x + B r) -/ rw [J_tr, mul_comm, add_comm, J_mul (a _ (x.2.add (k.1 r m)))]
lemma N_an : An (NN 3) := fun _ => (NN_an ·)
def kn (σ τ : Ms X) := σ fun x => τ.bar fun y => ∑ i, pl i x * (conj (pl i y) * kd x y)
lemma EE_cj : cj (EE Z P i) = EE (star Z) (cj P) i := by fin_cases i <;> simp [EE, ga, mz, pderiv_map]
lemma Rp.norm (h : Rp σ 1 (xx 0*xx 2) s A E) (k : Rp τ 1 (xx 0*xx 2) t B G) : ∑ u ∈ s, ∑ r ∈ t, J (∑ i, EE (A u) (E u) i * EE (Star.star (B r)) (cj (G r)) i) (NN 3) (A u + Star.star (B r)) = 108 * kn σ τ := by
  sf [kn, Ms.sum, J_sum, sum_comm (t := univ), mul_sum, ← EE_cj]; sc i _h
  --> i : Fin (Nat.succ 0).succ.succ.succ.succ.succ;  _h : i ∈ univ
  --> ⊢ ∑ x ∈ s, ∑ x_1 ∈ t, J (EE (A x) (E x) i * cj (EE (B x_1) (G x_1) i)) (NN 3) (A x + Star.star (B x_1)) = 108 * ap σ fun x => ap τ.bar fun x_1 => pl i ↑x * ((starRingEnd ℂ) (pl i ↑x_1) * kd x x_1)
  rw [← (h.ee i).two (k.ee i).star fp N_an]; sf [← σ.cmul, ← τ.bar.cmul, map_ap]; congr! 4 with x y
  --> x y : X
  --> ⊢ pl i ↑x * ((Star.star ∘ pl i ∘ Star.star) (Star.star ↑y) * J (xm 2 0 2 * cj (xm 2 0 2)) (NN 3) (↑x + Star.star ↑y)) = 108 * (pl i ↑x * ((starRingEnd ℂ) (pl i ↑y) * kd x y))
  rw [show _ * cj _ = xm 4 0 4 by simp [xm]; ring, (master (x.2.add (D_star.2 y.2))).2.2]; simp [kd]; /-> ⊢ pl i ↑x * ((starRingEnd ℂ) (pl i ↑y) * (108 * (dt (↑x + Star.star ↑y))⁻¹)) = 108 * (pl i ↑x * ((starRingEnd ℂ) (pl i ↑y) * (dt (↑x + Star.star ↑y))⁻¹)) -/ ring
lemma Rp.act (h : Rp σ 1 (xx 0*xx 2*(xx 0*xx 2)) s A E) : ∑ u ∈ s, J (act (A u) (E u)) (NN 3) (A u) = 108 * σ el := by
  have a := (h.co (R := xm 4 0 3) fp 0 (xm 2 0 1) (4*xm 1 0 1) (by simp [xm]; constructor <;> ring)).2 _ N_an
  --> a : (ap σ fun x => (fun z => z 0 * 1 z) ↑x * J (xm 4 0 3) (NN 3) ↑x) = ∑ u ∈ s, J ((fun u => mz (A u) 0 (xm 2 0 1 * E u) - 4 * xm 1 0 1 * E u) u) (NN 3) (A u)
  have b := (h.co (R := xm 3 0 4) fp 2 (xm 1 0 2) (4*xm 1 0 1) (by simp [xm]; constructor <;> ring)).2 _ N_an
  --> b : (ap σ fun x => (fun z => z 2 * 1 z) ↑x * J (xm 3 0 4) (NN 3) ↑x) = ∑ u ∈ s, J ((fun u => mz (A u) 2 (xm 1 0 2 * E u) - 4 * xm 1 0 1 * E u) u) (NN 3) (A u)
  have m (x : X) := master x.2
  --> m : ∀ (x : X), ↑x 2 * J (xm 3 0 4) (NN 3) ↑x = 108 * ll ↑x ∧ ↑x 0 * J (xm 4 0 3) (NN 3) ↑x = 108 * ll ↑x ∧ J (xm 4 0 4) (NN 3) ↑x = 108 * (dt ↑x)⁻¹
  sf [Pi.one_apply, mul_one, m, ← el.eq_1, Ms.cmul] at a b
  --> a : 108 * ap σ el = ∑ x ∈ s, J (mz (A x) 0 (xm 2 0 1 * E x) - 4 * xm 1 0 1 * E x) (NN 3) (A x)
  --> b : 108 * ap σ el = ∑ x ∈ s, J (mz (A x) 2 (xm 1 0 2 * E x) - 4 * xm 1 0 1 * E x) (NN 3) (A x)
  refine .trans ?_ (congr(hf * ($a + $b)).symm.trans (by rw [hf]; /-> ⊢ 2⁻¹ * (108 * ap σ el + 108 * ap σ el) = 108 * ap σ el -/ ring))
  --> ⊢ … = hf * (∑ x ∈ s, J (mz (A x) 0 (xm 2 0 1 * E x) - 4 * xm 1 0 1 * E x) (NN 3) (A x) + ∑ x ∈ s, J (mz (A x) 2 (xm 1 0 2 * E x) - 4 * xm 1 0 1 * E x) (NN 3) (A x))
  rw [← sum_add_distrib, mul_sum]; sc u _h; rw [← congrFun J_add, ← J_Cmul]; congr 1; simp [LG.act, ga, mz, xm]; /-> u : ι;  _h : u ∈ s  ⊢ (long) -/ ring
lemma CC_cj : CC 1 u = star (CC 0 u) := by ext; /-> x✝ : Fin 3  ⊢ CC 1 u x✝ = star (CC 0 u) x✝ -/ simp [CC, cen, io, dp, dn, Re.al, hf, apply_ite conj, map_ofNat, -mul_ite, -ite_mul]
lemma PT_cj : PT 1 u = cj (PT 0 u) := by simp (disch := omega) [PT, PU, add_assoc, PB_cj, apply_ite cj, apply_ite conj, h4, hf, map_ofNat, -mul_ite, -ite_mul, -MonoidWithZeroHom.map_ite_one_zero]
lemma flip_eq (l : u < 64) : CC k (lflip u) = sw (CC k u) ∧ PT k (lflip u) = rv (PT k u) := by
  have := (by decide : ∀ u < 64, lflip u/16 = u/16 ∧ lflip u%2 = u/2%2 ∧ lflip u/2%2 = u%2 ∧ lflip u/4%2 = u/8%2 ∧ lflip u/8%2 = u/4%2) u l
  --> this : lflip u / 16 = u / 16 ∧ lflip u % 2 = u / 2 % 2 ∧ lflip u / 2 % 2 = u % 2 ∧ lflip u / 4 % 2 = u / 8 % 2 ∧ lflip u / 8 % 2 = u / 4 % 2
  constructor
  --> ⊢ CC k (lflip u) = sw (CC k u)
  · ext i; /-> i : Fin 3  ⊢ CC k (lflip u) i = sw (CC k u) i -/ fin_cases i <;> simp [CC, sw, cen, Re.al, this, add_comm (u%2)]
  --> ⊢ PT k (lflip u) = (rename Fin.rev) (PT k u)
  simp only [PT, PU, this, map_mul, apply_ite rv, rename_C, rename_X, map_one, show ∀ y, 8*k+4*y = 4*(2*k+y) from om, PB_rv, eq_comm (a := u/4%2), Fin.reduceRev, mul_comm (xx 2)]
def tv (k u v) := ind (D (CC 0 u + CC k v)) * (J (TP k u v) (NN 3) (CC 0 u + CC k v)).re
lemma tv_comm {u v} (l : k < 2) : tv k u v = tv k v u := by
  interval_cases k; /-> l : 0 < 2  ⊢ tv 0 u v = tv 0 v u -/ simp only [tv, TP, add_comm, mul_comm]
  --> l : 1 < 2  ⊢ tv 1 u v = tv 1 v u
  rw [tv, tv, show TP 1 u v = cj (TP 1 v u) by simp [TP, EE_cj, CC_cj, PT_cj, MvPolynomial.map_map, MvPolynomial.map_id, mul_comm], show CC 0 u + _ = star (CC 0 v + CC 1 u) by simp [CC_cj, add_comm], D_star, ind]
  --> ⊢ (if D (CC 0 v + CC 1 u) then 1 else 0) * (J (cj (TP 1 v u)) (NN 3) (star (CC 0 v + CC 1 u))).re = (if D (CC 0 v + CC 1 u) then 1 else 0) * (J (TP 1 v u) (NN 3) (CC 0 v + CC 1 u)).re
  split <;> simp [N_sym, -star_add, *]
lemma tv_flip {u v} (a : u < 64) (b : v < 64) : tv k (lflip u) (lflip v) = tv k u v := by
  have m Z i P : mz (sw Z) i (rv P) = rv (mz Z i.rev P) := by simp [mz, sw, ← pderiv_rename Fin.rev_injective]
  have g Z i P : ga (sw Z) i (rv P) = rv (ga Z i.rev P) := by simp [ga, m]
  have c Z P : ga Z 2 (ga Z 0 P) = ga Z 0 (ga Z 2 P) := by simp [ga, mz, @mm_ext (pderiv 2 (pderiv 0 P)) (pderiv 0 (pderiv 2 P)) (by simp [mm_pd])]; ring
  have s Z Y : sw Z + sw Y = sw (Z+Y) := rfl
  rw [tv, show TP .. = rv (TP k u v) by simp [TP, flip_eq, a, b, s, act, Fin.sum_univ_six, EE, m, g, c, apply_ite rv, show ∀ Z i P Q, ga (sw Z) i (rv P * rv Q) = rv (ga Z i.rev (P*Q)) by simp [← g]]; cr]
  --> ⊢ ind (D (CC 0 (lflip u) + CC k (lflip v))) * (J ((rename Fin.rev) (TP k u v)) (NN 3) (CC 0 (lflip u) + CC k (lflip v))).re = tv k u v
  rw [show CC 0 _ + _ = sw (CC 0 u + CC k v) by simp only [flip_eq, a, b, s], tv, (⟨fun d => by simpa using d.sw, D.sw⟩ : D (sw (CC 0 u + CC k v)) ↔ _), ind]
  --> ⊢ (if D (CC 0 u + CC k v) then 1 else 0) * (J ((rename Fin.rev) (TP k u v)) (NN 3) (sw (CC 0 u + CC k v))).re = (if D (CC 0 u + CC k v) then 1 else 0) * (J (TP k u v) (NN 3) (CC 0 u + CC k v)).re
  split <;> simp [N_sym, *]
lemma avg2 (a : An g) (x) : PP nu (J (xx 0*xx 2) g ·) x = Σ' e < 4, (if e%2 = e/2 then -h4 else h4) * g (si x + pot (I*Re.al e) (I*Re.al (e/2))) := by
  have k {g} (a : An g) i (z : ℂ → V) (e : ∀ t, z t = z 0 + t • (Pi.single i 1 : V)) (d : ∀ t : Hp, D (z t)) : nu (fun t => dd i g (z t)) = (g (z (5/2*I)) - g (z (-3/2*I))) * (4*I)⁻¹ := by
    have h t : HasDerivAt z (Pi.single i 1) t := by rw [funext e]; /-> ⊢ HasDerivAt (fun x => z 0 + x • Pi.single i 1) (Pi.single i 1) t -/ simpa using (hasDerivAt_id t).smul_const (Pi.single i 1 : V)
    exact (contour (f := fun t => dd i g (z t)) (continuous_iff_continuousAt.2 fun t => (dd_an (a _ (d t))).continuousAt.comp' (f := fun t : Hp => z t) ((h _).continuousAt.comp' fp)) fun t => ((a _ (d t)).differentiableAt.hasFDerivAt.comp_hasDerivAt _ (h _)).hasDerivWithinAt).1
  have d (a b : Hp) := (si x).2.sh a.2 b.2
  --> d : ∀ (a b : Hp), D (↑(si x) + pot ↑a ↑b)
  have p b := k (g := dd 2 g) (fun z d => dd_an (a z d)) 0 (si x + pot · b.1) (by intro; ext i; fin_cases i <;> simp [pot, -Matrix.add_cons]) (d · b)
  --> p : ∀ (b : Hp), (ap nu fun t => dd 0 (dd 2 g) (↑(si x) + pot ↑t ↑b)) = (dd 2 g (↑(si x) + pot (5 / 2 * I) ↑b) - dd 2 g (↑(si x) + pot (-3 / 2 * I) ↑b)) * (4 * I)⁻¹
  have q b := k a 2 (si x + pot b.1 ·) (by intro; ext i; fin_cases i <;> simp [pot, -Matrix.add_cons]) (d b)
  --> q : ∀ (b : Hp), (ap nu fun t => dd 2 g (↑(si x) + pot ↑b ↑t)) = (g (↑(si x) + pot (↑b) (5 / 2 * I)) - g (↑(si x) + pot (↑b) (-3 / 2 * I))) * (4 * I)⁻¹
  have c (b : Hp) : Continuous fun t : Hp => dd 2 g (si x + pot b.1 t) := (An.cont fun z d => dd_an (a z d)).comp' (f := (sh b · (si x))) fp
  have e (x : X) : J (1*xx 0*xx 2) g x = dd 0 (dd 2 g) x := by have := a x x.2; /-> this : AA g ↑x -/ sf [J_X, J_one]
  rw [one_mul] at e; simp only [PP, e]; simp only [st, sh, p]
  --> e : ∀ (x : X), J (MvPolynomial.X 0 * MvPolynomial.X 2) g ↑x = dd 0 (dd 2 g) ↑x
  --> ⊢ (ap nu fun b => (dd 2 g (↑(si x) + pot (5 / 2 * I) ↑b) - dd 2 g (↑(si x) + pot (-3 / 2 * I) ↑b)) * (4 * I)⁻¹) = …
  have u := c ⟨5/2*I, sp⟩; have v := c ⟨-3/2*I, sp⟩
  --> u : Continuous fun t => dd 2 g (↑(si x) + pot ↑⟨5 / 2 * I, ⋯⟩ ↑t)
  --> v : Continuous fun t => dd 2 g (↑(si x) + pot ↑⟨-3 / 2 * I, ⋯⟩ ↑t)
  rw [nu.mulc (u.fun_sub v), nu.sub u v, q ⟨5/2*I, sp⟩, q ⟨-3/2*I, sp⟩]; norm_num [sum_range_succ, Re.al, h4, hf]; ring_nf; simp; ring
lemma reps : ∃ ρ : Ms X, (ρ 1 = Σ' b < 4, mom b 0 0 0) ∧ Rp ((-1:ℂ) • ρ) 1 (xx 0*xx 2) (range 4) (CC 0) (PT 0) ∧ Rp (ρ.map si) 1 (xx 0*xx 2) (range 4) (fun u => CC 0 (16+u)) (fun u => PT 0 (16+u)) ∧ Rp (TM ρ) 1 (xx 0*xx 2) (range 16) (fun u => CC 0 (32+u)) fun u => PT 0 (32+u) := by
  obtain ⟨ρ, h⟩ : ∃ ρ : Ms X, ∀ g, An g → ρ (g ·) = Σ' b < 4, J (PB b) g (Zc b (b/2)) := by
    choose s h using fun b => jet_ms (PB b) (@Zc_D b (b/2))
    --> s : ℕ → Ms X;  h : ∀ (b : ℕ) (g : V → ℂ), An g → (ap (s b) fun x => g ↑x) = J (PB b) g (Zc b (b / 2))
    exact ⟨s 0 + s 1 + s 2 + s 3, fun g a => by simp [h _ g a, sum_range_succ]⟩
  have k g (a : An g) : ρ (fun x => g (si x)) = _ := (h _ fun z d => (a _ d.inv).fun_comp (iv_an d)).trans (sum_congr rfl fun b m => PB_push (mem_range.1 m) a)
  --> k : ∀ (g : V → ℂ), An g → (ap ρ fun x => g ↑(si x)) = ∑ b ∈ range 4, J (PB (4 + b)) g (iv (Zc b (b / 2)))
  have z b (l : b < 4) : CC 0 b = Zc b (b/2) := by ext i; so [CC, cen]; /-> i : Fin 3  ⊢ (if ↑i = 1 then -io 0 else hf + io 0 * Re.al (if ↑i = 0 then b else b / 2)) = Zc b (b / 2) i -/ fin_cases i <;> rfl
  have i b (l : b < 4) : iv (Zc b (b/2)) = fun i => ![Re.ap (b/2), I, Re.ap b] i * dp (b%2+b/2) := by
    rw [iv, (dp_eq om).1, show dt (Zc b _) = dt (Zc ((b%2+b/2+1)/2) ((b%2+b/2)/2)) by interval_cases b <;> first | rfl | exact congr($(mul_comm ..) - _)]
    --> ⊢ (dt (Zc ((b % 2 + b / 2 + 1) / 2) ((b % 2 + b / 2) / 2)))⁻¹ • ![Zc b (b / 2) 2, -Zc b (b / 2) 1, Zc b (b / 2) 0] = fun i => ![Re.ap (b / 2), I, Re.ap b] i * (dt (Zc ((b % 2 + b / 2 + 1) / 2) ((b % 2 + b / 2) / 2)))⁻¹
    ext i; /-> i : Fin (Nat.succ 0).succ.succ  ⊢ ((dt (Zc ((b % 2 + b / 2 + 1) / 2) ((b % 2 + b / 2) / 2)))⁻¹ • ![Zc b (b / 2) 2, -Zc b (b / 2) 1, Zc b (b / 2) 0]) i = ![Re.ap (b / 2), I, Re.ap b] i * (dt (Zc ((b % 2 + b / 2 + 1) / 2) ((b % 2 + b / 2) / 2)))⁻¹ -/ fin_cases i <;> simp [Zc, mul_comm]
  have y b (l : b < 4) : CC 0 (16+b) = iv (Zc b (b/2)) := by ext j; so [CC, cen, i, add_zero]; /-> j : Fin 3  ⊢ ((if ↑j = 1 then io 0 else hf + io 0 * Re.al (if ↑j = 0 then (16 + b) / 2 else 16 + b)) * if True then dp ((16 + b) % 2 + (16 + b) / 2 % 2) else dn ((16 + b) % 2 + (16 + b) / 2 % 2)) = ![Re.ap (b / 2), I, Re.ap b] j * dp (b % 2 + b / 2) -/ interval_cases b <;> fin_cases j <;> rfl
  have x b (l : b < 16) : CC 0 (32+b) = iv (Zc (b%4) (b%4/2)) + pot (I*Re.al (b/4)) (I*Re.al (b/8)) := by ext j; so [CC, cen, i]; /-> j : Fin 3  ⊢ (((if ↑j = 1 then io 0 else hf + io 0 * Re.al (if ↑j = 0 then (32 + b) / 2 else 32 + b)) * if True then dp ((32 + b) % 2 + (32 + b) / 2 % 2) else dn ((32 + b) % 2 + (32 + b) / 2 % 2)) + if ↑j = 1 then -io 0 else io 0 * Re.al (if ↑j = 0 then (32 + b) / 4 else (32 + b) / 8)) = ((fun i => ![Re.ap (b % 4 / 2), I, Re.ap (b % 4)] i * dp (b % 4 % 2 + b % 4 / 2)) + …) j -/ interval_cases b <;> fin_cases j <;> rfl
  refine ⟨ρ, (h (fun _ => 1) fun _ _ => fp).trans ?_, ⟨fun b m => z b gr ▸ Zc_D, fun g a => ?_⟩, ⟨fun b m => (congrArg D (y b gr)).mpr Zc_D.inv, fun g a => ?_⟩, fun b m => (congrArg D (x b gr)).mpr <| Zc_D.inv.sh (by simp [Re.al, hf]) (by simp [Re.al, hf]), fun g a => ?_⟩
  --> ⊢ ∑ b ∈ range 4, J (PB b) (fun x => 1) (Zc b (b / 2)) = ∑ b ∈ range 4, mom b 0 0 0
  · sc b m; rw [← mm_PB, ← zero_add (Zc _ _), ← J_tr]; unfold mm mo; /-> b : ℕ;  m : b < 4  ⊢ J (PB b) (fun z => 1) 0 = J (PB b) (fun z => z 0 ^ 0 * z 1 ^ 0 * z 2 ^ 0) 0 -/ simp
  --> g : V → ℂ;  a : An g  ⊢ (ap (-1 • ρ) fun x => 1 ↑x * J … g ↑x) = ∑ u ∈ range 4, J (PT 0 u) g (CC 0 u)
  all_goals simp only [Pi.one_apply, one_mul]
  --> ⊢ (ap (-1 • ρ) fun x => J (MvPolynomial.X 0 * MvPolynomial.X 2) g ↑x) = ∑ u ∈ range 4, J (PT 0 u) g (CC 0 u)
  · rw [smul_ap, ρ.cmul (a.jet _).cont, h _ (a.jet _), mul_sum]; sc b m
    --> b : ℕ;  m : b < 4
    --> ⊢ -1 * J (PB b) (J (MvPolynomial.X 0 * MvPolynomial.X 2) g) (Zc b (b / 2)) = J (PT 0 b) g (CC 0 b)
    so [z, PT, PU]; rw [← J_mul (a _ Zc_D), ← J_Cmul, (om : 8*0+4*min (b/16) 1+b%4 = b)]; /-> ⊢ J (C (-1) * (PB b * …)) g (Zc b (b / 2)) = J (MvPolynomial.X 0 * MvPolynomial.X 2 * C (-1) * PB b) g (Zc b (b / 2)) -/ cr
  --> ⊢ (ap (ρ.map si si_cont) fun x => …) = ∑ x ∈ range 4, J (PT 0 (16 + x)) g (CC 0 (16 + x))
  · rw [map_ap, k _ (a.jet _)]; sc b m
    --> b : ℕ;  m : b < 4  ⊢ J (PB (4 + b)) (J … g) (iv (Zc b (b / 2))) = J (PT 0 (16 + b)) g (CC 0 (16 + b))
    so [y, PT, PU, C_1]; rw [← J_mul (a _ Zc_D.inv), (om : 8*0+4*min ((16+b)/16) 1+(16+b)%4 = 4+b)]; /-> ⊢ J (PB (4 + b) * …) g (iv (Zc b (b / 2))) = J (MvPolynomial.X 0 * MvPolynomial.X 2 * 1 * PB (4 + b)) g (iv (Zc b (b / 2))) -/ cr
  --> ⊢ (ap (TM ρ) fun x => …) = ∑ x ∈ range 16, J (PT 0 (32 + x)) g (CC 0 (32 + x))
  have b e := a.tr fun _ d => d.sh (a := I*Re.al e) (b := I*Re.al (e/2)) (by simp [Re.al, hf]) (by simp [Re.al, hf])
  --> b : ∀ (e : ℕ), An fun z => g (z + pot (I * Re.al e) (I * Re.al (e / 2)))
  have c e := (b e).cont.comp' si_cont
  --> c : ∀ (e : ℕ), Continuous fun x => g (↑(si x) + pot (I * Re.al e) (I * Re.al (e / 2)))
  rw [TM_ap, funext (avg2 a), ρ.sum _ fun e => (c e).const_mul _]; simp only [ρ.cmul (c _), k _ (b _)]
  --> ⊢ ∑ x ∈ range 4, (if x % 2 = x / 2 then -h4 else h4) * ∑ b ∈ range 4, J (PB (4 + b)) (fun z => g (z + pot (I * Re.al x) (I * Re.al (x / 2)))) (iv (Zc b (b / 2))) = …
  simp +contextual only [fun b m => x b (mem_range.1 m)]
  --> ⊢ … = ∑ x ∈ range 16, J (PT 0 (32 + x)) g (iv (Zc (x % 4) (x % 4 / 2)) + pot (I * Re.al (x / 4)) (I * Re.al (x / 8)))
  simp [J_tr, sum_range_succ, PT, PU, -C_neg, -map_neg]; ring
def tot (k) := Σ' y < 4, Σ' z < 4, Σ' u < 16, Σ' v < 16, (lwant k y z * lok y u * lok z v : ℕ) * tv k (16*y+u) (16*z+v)
theorem tot_bound (m : (Σ' b < 4, mom b 0 0 0) = 1) : ∃ C, ∀ n : ℕ, |(QQ n one).re - n * (tot 0 / 108)| ≤ C + n * (1286 * (tot 1 / 108)) := by
  obtain ⟨ρ, e, a, b, c⟩ := reps; rw [m] at e
  --> ρ : Ms X;  e : ap ρ 1 = 1
  --> a : Rp (-1 • ρ) 1 (MvPolynomial.X 0 * MvPolynomial.X 2) (range 4) (CC 0) (PT 0)
  --> b : Rp (ρ.map si si_cont) 1 (MvPolynomial.X 0 * MvPolynomial.X 2) (range 4) (fun u => CC 0 (16 + u)) fun u => PT 0 (16 + u)
  --> c : Rp (TM ρ) 1 (MvPolynomial.X 0 * MvPolynomial.X 2) (range 16) (fun u => CC 0 (32 + u)) fun u => PT 0 (32 + u)
  have h g (_ : Continuous g) : (TM ρ + (-1:ℂ) • ρ) g = TM ρ g - ρ g := by sf [add_ap, smul_ap, Ms.cmul]; /-> ⊢ ap (TM ρ) g + -1 * ap ρ g = ap (TM ρ) g - ap ρ g -/ ring
  refine (growth e h).imp fun C h n => ?_
  --> C : ℝ
  --> h : ∀ (n : ℕ), ‖QQ n one - ↑n * (ap (TM ρ + -1 • ρ) (GG (ρ.map si si_cont)) + ap ρ el)‖ ≤ C + ↑n * (1286 * nm (TM ρ + -1 • ρ))
  --> n : ℕ
  have L y (f : ℕ → ℝ) : (Σ' u < 16, lok y u * f u) = Σ' u < (if y = 2 then 16 else if y = 3 then 1 else 4), f u := by simp [lok, ← sum_filter]; congr; ext; /-> ⊢ a✝ ∈ {a ∈ range 16 | a < if y = 2 then 16 else if y = 3 then 1 else 4} ↔ a✝ ∈ … -/ grind
  have T k (s t : Finset ℕ) (f g : ℕ → ℕ) (d : ∀ u ∈ s, ∀ v ∈ t, D (CC 0 (f u) + CC k (g v))) : ∑ u ∈ s, ∑ v ∈ t, tv k (f u) (g v) = (∑ u ∈ s, ∑ v ∈ t, J (TP k (f u) (g v)) (NN 3) (CC 0 (f u) + CC k (g v))).re := by simp +contextual [tv, d]
  have H {σ τ s t} (f g : ℕ → ℕ) (p : Rp σ 1 (xx 0*xx 2) s (fun u => CC 0 (f u)) fun u => PT 0 (f u)) (q : Rp τ 1 (xx 0*xx 2) t (fun u => CC 0 (g u)) fun u => PT 0 (g u)) :
      ∑ u ∈ s, ∑ v ∈ t, tv 0 (f u) (g v) = 108 * (σ (GG τ)).re ∧ ∑ u ∈ s, ∑ v ∈ t, tv 1 (f u) (g v) = 108 * (kn σ τ).re := by
    rw [T _ _ _ _ _ fun u m v n => (p.1 u m).add (q.1 v n), T _ _ _ _ _ fun u m v n => (p.1 u m).add (CC_cj ▸ D_star.2 (q.1 v n))]
    --> ⊢ (∑ u ∈ s, ∑ v ∈ t, J (TP 0 (f u) (g v)) (NN 3) (CC 0 (f u) + CC 0 (g v))).re = 108 * (ap σ (GG τ)).re ∧ (∑ u ∈ s, ∑ v ∈ t, J (TP 1 (f u) (g v)) (NN 3) (CC 0 (f u) + CC 1 (g v))).re = 108 * (kn σ τ).re
    have := Rp.act (σ := cv σ τ) (s := s ×ˢ t) (A := fun u => CC 0 (f u.1) + CC 0 (g u.2)) (E := fun u => PT 0 (f u.1) * PT 0 (g u.2)) ⟨fun u m => (p.1 _ gr).add (q.1 _ gr), fun g a => by simpa [cv, sum_product] using p.two q fp a⟩
    --> this : ∑ u ∈ s ×ˢ t, J (act (CC 0 (f u.1) + CC 0 (g u.2)) (PT 0 (f u.1) * PT 0 (g u.2))) (NN 3) (CC 0 (f u.1) + CC 0 (g u.2)) = 108 * ap (cv σ τ) el
    rw [sum_product] at this; simp only [TP, if_true, one_ne_zero, if_false, CC_cj, PT_cj, p.norm q, this]; simp [cv]; /-> this : ∑ x ∈ s, ∑ y ∈ t, J (act (CC 0 (f (x, y).1) + CC 0 (g (x, y).2)) (PT 0 (f (x, y).1) * PT 0 (g (x, y).2))) (NN 3) (CC 0 (f (x, y).1) + CC 0 (g (x, y).2)) = 108 * ap (cv σ τ) el  ⊢ (ap σ fun x => ap τ fun y => el ⟨↑x + ↑y, ⋯⟩).re = (ap σ (GG τ)).re -/ rfl
  have z : (Σ' u < 4, tv 0 u 48) = 108 * (ρ el).re := by
    have := congrArg Complex.re (a.mul _).act; sf [smul_ap, Ms.cmul] at this; simp [← neg_eq_iff_eq_neg] at this
    --> this : -∑ i ∈ range 4, (J (act (CC 0 i) (MvPolynomial.X 0 * MvPolynomial.X 2 * PT 0 i)) (NN 3) (CC 0 i)).re = 108 * (ap ρ el).re
    rw [← this, ← sum_neg_distrib]; sc u m
    --> u : ℕ;  m : u < 4
    --> ⊢ tv 0 u 48 = -(J (act (CC 0 u) (MvPolynomial.X 0 * MvPolynomial.X 2 * PT 0 u)) (NN 3) (CC 0 u)).re
    rw [tv, TP, show CC 0 48 = 0 from rfl, add_zero, ← Complex.neg_re, ← neg_one_mul (J ..), ← J_Cmul, PT.eq_1 0 48]; simp [a.1 u (mem_range.2 m), PU, act, ga, mz]; cr
  have cc := (H _ _ c c).2; have bb := (H _ _ b b).2; have ca := (H _ id c a).2; have ac := (H id _ a c).2; have cb := (H _ _ c b).1; have ab := (H id _ a b).1
  --> cc : ∑ u ∈ range 16, ∑ v ∈ range 16, tv 1 (32 + u) (32 + v) = 108 * (kn (TM ρ) (TM ρ)).re
  --> bb : ∑ u ∈ range 4, ∑ v ∈ range 4, tv 1 (16 + u) (16 + v) = 108 * (kn (ρ.map si si_cont) (ρ.map si si_cont)).re
  --> ca : ∑ u ∈ range 16, ∑ v ∈ range 4, tv 1 (32 + u) (id v) = 108 * (kn (TM ρ) (-1 • ρ)).re
  --> ac : ∑ u ∈ range 4, ∑ v ∈ range 16, tv 1 (id u) (32 + v) = 108 * (kn (-1 • ρ) (TM ρ)).re
  --> cb : ∑ u ∈ range 16, ∑ v ∈ range 4, tv 0 (32 + u) (16 + v) = 108 * (ap (TM ρ) (GG (ρ.map si si_cont))).re
  --> ab : ∑ u ∈ range 4, ∑ v ∈ range 4, tv 0 (id u) (16 + v) = 108 * (ap (-1 • ρ) (GG (ρ.map si si_cont))).re
  rw [sum_comm, sum_congr rfl fun _ _ => sum_congr rfl fun _ _ => tv_comm one_lt_two] at ac
  --> ac : ∑ x ∈ range 16, ∑ x_1 ∈ range 4, tv 1 (32 + x) (id x_1) = 108 * (kn (-1 • ρ) (TM ρ)).re
  have W k (F : ℕ → ℕ → ℝ) : (Σ' y < 4, Σ' z < 4, lwant k y z * F y z) = if k = 0 then F 0 1 + F 0 3 + F 2 1 else F 1 1 + 2 * F 2 0 + F 2 2 := by clear * -; split <;> simp [sum_range_succ, lwant, *]; /-> h✝ : ¬k = 0  ⊢ F 1 1 + (2 * F 2 0 + F 2 2) = F 1 1 + 2 * F 2 0 + F 2 2 -/ ring
  have N σ : nm σ = (kn σ σ).re := rfl
  have S : nm ((-1:ℂ) • ρ) = nm (ρ.map si) := by rw [nm_si, nm_pl, nm_pl]; sf [lap, smul_ap, ρ.cmul]; /-> ⊢ ∑ x, ∫ (v : Fin 2 → ℂ), ‖-1 * ap ρ fun x_1 => ex (mat ↑x_1) v * pl x ↑x_1‖ ^ 2 = ∑ i, ∫ (v : Fin 2 → ℂ), ‖ap ρ fun x => ex (mat ↑x) v * pl i ↑x‖ ^ 2 -/ simp
  have K σ τ : kn (σ+τ) (σ+τ) = kn σ σ + kn σ τ + (kn τ σ + kn τ τ) := by sf [kn, add_ap, show ∀ g, (σ+τ).bar g = σ.bar g + τ.bar g by simp [bar_ap], Ms.add]; apply add_add_add_comm
  refine le_trans (le_of_eq ?_) (((Complex.abs_re_le_norm _).trans (h n)).trans_eq ?_) <;> simp only [tot, Nat.cast_mul, mul_assoc, ← mul_sum, L, W, N, K, id] at S ca ac ab ⊢ <;> simp [cc, bb, ca, cb, ab, z, S, -TM_ap]
  --> S : (kn (-1 • ρ) (-1 • ρ)).re = (kn (ρ.map si si_cont) (ρ.map si si_cont)).re
  --> ca : ∑ x ∈ range 16, ∑ x_1 ∈ range 4, tv 1 (32 + x) x_1 = 108 * (kn (TM ρ) (-1 • ρ)).re
  --> ac : ∑ x ∈ range 16, ∑ x_1 ∈ range 4, tv 1 (32 + x) x_1 = 108 * (kn (-1 • ρ) (TM ρ)).re
  --> ab : ∑ x ∈ range 4, ∑ x_1 ∈ range 4, tv 0 x (16 + x_1) = 108 * (ap (-1 • ρ) (GG (ρ.map si si_cont))).re
  --> ⊢ |(QQ n one).re - ↑n * ((108 * (ap (-1 • ρ) (GG (ρ.map si si_cont))).re + 108 * (ap ρ el).re + 108 * (ap (TM ρ) (GG (ρ.map si si_cont))).re) / 108)| = |(QQ n one).re - ↑n * ((ap (TM ρ) (GG (ρ.map si si_cont))).re + (ap (-1 • ρ) (GG (ρ.map si si_cont))).re + (ap ρ el).re)|
  · sf [smul_ap, Ms.cmul]; simp; /-> ⊢ |(QQ n one).re - ↑n * ((-(108 * (ap ρ (GG (ρ.map si si_cont))).re) + 108 * (ap ρ el).re + 108 * (ap ρ (PP nu (GG (ρ.map si si_cont)))).re) / 108)| = |(QQ n one).re - ↑n * ((ap ρ (PP nu (GG (ρ.map si si_cont)))).re + -(ap ρ (GG (ρ.map si si_cont))).re + (ap ρ el).re)| -/ cr
  --> S : (kn (-1 • ρ) (-1 • ρ)).re = (kn (ρ.map si si_cont) (ρ.map si si_cont)).re
  --> ca : ∑ x ∈ range 16, ∑ x_1 ∈ range 4, tv 1 (32 + x) x_1 = 108 * (kn (TM ρ) (-1 • ρ)).re
  --> ac : ∑ x ∈ range 16, ∑ x_1 ∈ range 4, tv 1 (32 + x) x_1 = 108 * (kn (-1 • ρ) (TM ρ)).re
  --> ab : ∑ x ∈ range 4, ∑ x_1 ∈ range 4, tv 0 x (16 + x_1) = 108 * (ap (-1 • ρ) (GG (ρ.map si si_cont))).re
  --> ⊢ (kn (TM ρ) (TM ρ)).re + (kn (TM ρ) (-1 • ρ)).re + ((kn (-1 • ρ) (TM ρ)).re + (kn (ρ.map si si_cont) (ρ.map si si_cont)).re) = (108 * (kn (ρ.map si si_cont) (ρ.map si si_cont)).re + 2 * (108 * (kn (TM ρ) (-1 • ρ)).re) + 108 * (kn (TM ρ) (TM ρ)).re) / 108 ∨ n = 0
  left; /-> ⊢ (kn (TM ρ) (TM ρ)).re + (kn (TM ρ) (-1 • ρ)).re + ((kn (-1 • ρ) (TM ρ)).re + (kn (ρ.map si si_cont) (ρ.map si si_cont)).re) = (108 * (kn (ρ.map si si_cont) (ρ.map si si_cont)).re + 2 * (108 * (kn (TM ρ) (-1 • ρ)).re) + 108 * (kn (TM ρ) (TM ρ)).re) / 108 -/ linarith only [ca, ac]

end LG
end
end

section -- L.Main



open Finset Numerics MeasureTheory Problem Matrix
open Complex (I)
noncomputable section
namespace LG
open Re
def cl (Z : V) := !![-I*Z 0, -I*Z 1; -I*Z 1, -I*Z 2; 1, 0; 0, 1]
def fm (M : M4) (Z : X) := (!![I, 0, 1, 0; 0, I, 0, 1] * (M.map Complex.ofRealHom * cl Z)).det
lemma fm_mul (M a b Z) : fm (M * TT a b) Z = fm M (st (im a) (im b) Z) * -dt Z := by
  have : (TT a b).map Complex.ofRealHom * cl Z = cl (st (im a) (im b) Z) * (-I • mat Z) := by
    have := Z.2.ne; have := Complex.I_sq
    --> this✝ : dt ↑Z ≠ 0;  this : I ^ 2 = -1
    ext i j; simp only [mul_apply, Fin.sum_univ_four]; /-> i : Fin 4;  j : Fin 2  ⊢ Matrix.map (TT a b) (⇑Complex.ofRealHom) i 0 * cl (↑Z) 0 j + Matrix.map (TT a b) (⇑Complex.ofRealHom) i 1 * cl (↑Z) 1 j + Matrix.map (TT a b) (⇑Complex.ofRealHom) i 2 * cl (↑Z) 2 j + Matrix.map (TT a b) (⇑Complex.ofRealHom) i 3 * cl (↑Z) 3 j = ∑ j_1, cl (↑(st (im a) (im b) Z)) i j_1 * (-I • mat ↑Z) j_1 j -/ fin_cases i <;> fin_cases j <;> simp [TT, cl, st, sh, si, iv, pot, im, mat] <;> field_simp <;> grind [dt]
  rw [fm, Matrix.map_mul, Matrix.mul_assoc, this, ← Matrix.mul_assoc (M.map _), ← Matrix.mul_assoc, det_mul, ← fm, det_smul]; /-> ⊢ fm M (st (im a) (im b) Z) * ((-I) ^ Fintype.card (Fin 2) * det (mat ↑Z)) = fm M (st (im a) (im b) Z) * -dt ↑Z -/ simp
def JJ : M4 := !![0, 0, 1, 0; 0, 0, 0, 1; -1, 0, 0, 0; 0, -1, 0, 0]
lemma fm_ne (u : Fin n × _ → _) : letI M := product u; (∀ Z, fm M Z ≠ 0) ∧ Mᵀ * JJ * M = JJ ∧ M * JJ * Mᵀ = JJ := by
  rw [product_eq, List.ofFn_eq_map]; induction' List.finRange n using List.reverseRecOn with l a ih
  · refine ⟨fun Z e => (Z.2.add one.2).ne ?_, sp⟩
    --> Z : X;  e : fm (List.map (fun k => TT (5 / 2 - 4 * u (k, 0)) (5 / 2 - 4 * u (k, 1))) []).prod Z = 0
    --> ⊢ dt (↑Z + ↑one) = 0
    simp [fm, cl, ← mul_assoc] at e; simp [dt, one, -add_cons]; /-> e : (↑Z 0 + 1) * (↑Z 2 + 1) - ↑Z 1 * ↑Z 1 = 0  ⊢ (↑Z 0 + 1) * (↑Z 2 + 1) - ↑Z 1 ^ 2 = 0 -/ linear_combination e
  --> l : List (Fin n);  a : Fin n  ⊢ (long)
  have h a b : (TT a b)ᵀ * JJ * TT a b = JJ ∧ TT a b * JJ * (TT a b)ᵀ = JJ := by constructor <;> ext i j <;> simp only [mul_apply, Fin.sum_univ_four] <;> fin_cases i <;> fin_cases j <;> simp [TT, JJ]
  simp [fm_mul]; (simp_all [D.ne, mul_assoc] <;> grind [D.ne, mul_assoc])
lemma fm_cmp (u : Fin n × _ → _) : 0 < minorNorm (product u) ∧ |Real.log (minorNorm (product u)) - Real.log ‖fm (product u) one‖| ≤ Real.log 16 := by
  obtain ⟨z, a, b⟩ := fm_ne u; generalize product u = M at *
  have z := norm_pos_iff.2 (z one)
  have m i j k l : |M i k * M j l - M i l * M j k| ≤ minorNorm M := Real.abs_le_sqrt (by grw [← single_le_sum (fun _ _ => ps) (mem_univ i), ← single_le_sum (fun _ _ => ps) (mem_univ j), ← single_le_sum (fun _ _ => ps) (mem_univ k), ← single_le_sum (fun _ _ => ps) (mem_univ l)])
  have e := fm.eq_1 M one; simp only [det_fin_two, mul_apply, Fin.sum_univ_four] at e; simp [cl, show one.1 = ![1, 0, 1] from rfl, Complex.ext_iff] at e
  have p : ‖fm M one‖ ≤ 8 * minorNorm M + 8 * minorNorm M := by
    have m i j := And.intro (m i j 0 1) (And.intro (m i j 2 3) (And.intro (m i j 0 3) (m i j 1 2)))
    simp only [abs_le] at m
    grw [Complex.norm_le_abs_re_add_abs_im, e.1, e.2]; gcongr <;> refine abs_le.2 ⟨?_, ?_⟩ <;> linarith only [m 0 1, m 2 3, m 0 3, m 1 2]
  have q : minorNorm M ≤ 2 * ‖fm M one‖ := by
    simp only [← Matrix.ext_iff, mul_apply, Fin.sum_univ_four, transpose_apply] at a b
    rw [minorNorm, Real.sqrt_le_left ps, mul_pow, Complex.sq_norm, Complex.normSq_apply, e.1, e.2]
    linear_combination (norm := (simp [JJ, Fin.sum_univ_four]; linarith only)) (ps : 0 ≤ 8 + 8 * ∑ i, ∑ j, M i j^2) + (0 + 4*M 0 2*M 0 1 + -4*M 0 3*M 0 0 + 4*M 1 2*M 1 1 + -4*M 1 3*M 1 0 + -4*M 2 0*M 0 1 + 4*M 2 1*M 0 0 + -2*M 2 2*M 0 3 + 4*M 2 2*M 2 1 + 2*M 2 3*M 0 2 + -4*M 2 3*M 2 0 + -4*M 3 0*M 1 1 + 4*M 3 1*M 1 0 + -2*M 3 2*M 1 3 + 4*M 3 2*M 3 1 + 2*M 3 3*M 1 2 + -4*M 3 3*M 3 0) * a 0 1 + (0 + -2 + -4*M 0 1*M 0 1 + -4*M 0 3*M 0 3 + -4*M 1 1*M 1 1 + -4*M 1 3*M 1 3 + -2*M 2 0*M 0 2 + 4*M 2 1*M 0 3 + -4*M 2 1*M 2 1 + 2*M 2 2*M 0 0 + -4*M 2 3*M 0 1 + -4*M 2 3*M 2 3 + -2*M 3 0*M 1 2 + 4*M 3 1*M … (2872 more characters)
  have w : 0 < minorNorm M := la
  use w; rw [abs_sub_le_iff, ← Real.log_div ps ps, ← Real.log_div ps ps]; constructor <;> gcongr <;> field_simp <;> linarith
lemma fm_cont (Z) : Continuous fun u => Real.log ‖fm (@product n u) Z‖ := .log (by unfold fm; have := (@product_cont n).matrix_map (f := Complex.ofRealHom) Complex.continuous_ofReal; fun_prop) fun u => norm_ne_zero_iff.2 ((fm_ne u).1 Z)
lemma QQ_eq (n Z) : (QQ n Z).re = Ex n fun M => Real.log ‖fm M Z‖ := by
  induction' n with n ih generalizing Z
  --> ⊢ (QQ 0 Z).re = Ex 0 fun M => Real.log ‖fm M Z‖
  · simp [QQ, kk, l2, el, ll, fm, cl, Complex.log_re, dt, si, iv, one, ← mul_assoc, sq, -add_cons]
  --> ih : ∀ (Z : X), (QQ n Z).re = Ex n fun M => Real.log ‖fm M Z‖
  --> ⊢ (QQ (n + 1) Z).re = Ex (n + 1) fun M => Real.log ‖fm M Z‖
  have h a b : Ex n (fun M => Real.log ‖fm (M * TT a b) Z‖) = (QQ n (st (im a) (im b) Z) + el Z).re := by
    simp [ih, Ex, fm_mul, Real.log_mul, fm_ne, Z.2.ne]; rw [integral_add (fm_cont _).integrableOn_Icc sp, integral_const, probReal_univ]; /-> ⊢ ∫ (a_1 : Fin n × Fin 2 → ℝ) in Set.Icc 0 1, Real.log ‖fm (product a_1) (st (im a) (im b) Z)‖ ∂volume + 1 • Real.log ‖dt ↑Z‖ = (∫ (u : Fin n × Fin 2 → ℝ) in Set.Icc 0 1, Real.log ‖fm (product u) (st (im a) (im b) Z)‖) + (el Z).re -/ simp [el, ll, Complex.log_re]
  have r (g : Hp → ℂ) (_ : Continuous g) : ∫ a, (g (im a)).re ∂U = (nu g).re := nu_ap g ▸ integral_re (contU_int (f := fun a => g (im a)) fp)
  simp only [Ex_succ (f := fun M => Real.log ‖fm M Z‖) (fm_cont Z), h]
  --> ⊢ (QQ (n + 1) Z).re = ∫ (b : ℝ), ∫ (a : ℝ), (QQ n (st (im a) (im b) Z) + el Z).re ∂U ∂U
  trans (nu fun b => nu fun a => QQ n (st a b Z) + el Z).re; sf [Ms.add, nu_const, QQ, PP]; /-> ⊢ (ap nu fun b => ap nu fun a => QQ n (st a b Z) + el Z).re = … -/ sf [← r]
variable [F : Fact lgFacts] (P : 1/10^9 < Chance.law.real {d | lgPasses d})
include P
lemma lmain_zero (T : Th ℂ) (w) (l : w < 262144) : Re.lmain w = 0 := Rl.test (k := 79400) 1400000 (fun _ => Ok.lmain w) (P := Numerics.lmain) P (fun _ => id) (fun o h => sum_eq_zero_iff.1 ((lmain_eq o).symm.trans h) w (mem_range.2 l)) (by decide +kernel)
def tj (w r) := tv (lkind w) (ljt w r%64) (ljt w r/64%64)
lemma job_val (l : w < lNJ) : |(Σ' r < ljn w%16, (ljw w r%16 : ℕ) * tj w r) - lval w| ≤ lerr w := by
  let T : Th ℂ := ⟨(eb · (JZ w))⟩
  have z w r (l : w < 65536 ∧ r < 4) := lmain_zero P T (4*w+r) om
  --> z : ∀ (w r : ℕ), w < 65536 ∧ r < 4 → Re.lmain (4 * w + r) = 0
  have o : T.θ 1 = 1 := rfl
  obtain ⟨d, b, s, h⟩ := real_side l
  --> d : D (JZ w);  b : JC w 1 ≠ 0;  s : big w 4 ≠ 0
  --> h : |(∑ g ∈ range 4, big w g / big w 4 * eb g (JZ w)).re - lval w| ≤ lerr w
  have c r (m : r < ljn w%16) : CC 0 (ljt w r%64) + CC (lkind w) (ljt w r/64%64) = JZ w := by
    ext i; have := z (3*(16*w+r)+i) 2 om; so [Re.lmain, chc, o, if_true] at this; simp only [CC, JZ, Pi.add_apply]; /-> i : Fin 3;  this : 1 * (JC w ↑i - cen 0 (ljt w r % 64) ↑i - cen (lkind w) (ljt w r / 64 % 64) ↑i) = 0  ⊢ cen 0 (ljt w r % 64) ↑i + cen (lkind w) (ljt w r / 64 % 64) ↑i = JC w ↑i -/ linear_combination -this
  let Q := Σ' r < ljn w%16, .C (ljw w r%16 : ℕ) * TP (lkind w) (ljt w r%64) (ljt w r/64%64)
  have g : Dg (lN-1) Q := MvPolynomial.totalDegree_finsetSum_le fun _ _ => Dg.C.mul .TP
  have i j i k := @interp Q _ w j i k (fun i t _ _ => by have := z (256*i+t) 1 om; so [Re.lmain, o, one_mul] at this; exact this) g fun x y z l => by
    --> j i k x y z : ℕ;  l : x + y + z < 223
    --> ⊢ V0 w (loff (256 * x + y) + z) = (MvPolynomial.eval ![↑z, ↑y, ↑x]) Q
    so [V0, ldec_eq l, term_eq l, Q, map_sum, map_mul, MvPolynomial.eval_C]
  --> i : ∀ (j i k : ℕ), j + i + k < 223 → V10 w (loff (256 * j + i) + k) = MvPolynomial.coeff (ix i j k) Q
  have e := lker_eq d fun _ => rfl
  --> e : lker w = (jx w * JC w 1 * (jx w - jy w)) ^ 223 * ∑ j ∈ range 223, ∑ i ∈ range (223 - j), ∑ k ∈ range (223 - j - i), V10 w (loff (256 * j + i) + k) * J (xm i j k) (NN 3) (JZ w)
  rw [show Finset.sum _ _ = J Q (NN 3) (JZ w) by
    rw [g.expand]; simp only [J_sum, J_Cmul]; rw [sum_comm, ← cube fun _ _ _ _ => by rw [g.zero om, zero_mul]]
    --> ⊢ … = ∑ i ∈ range (223 - 1 + 1), ∑ j ∈ range (223 - 1 + 1 - i), ∑ k ∈ range (223 - 1 + 1 - i - j), MvPolynomial.coeff (ix j i k) Q * J (xm j i k) (NN 3) (JZ w)
    sc j a; sc k b; sc l c; rw [i _ _ _ om]] at e
  --> e : lker w = (jx w * JC w 1 * (jx w - jy w)) ^ 223 * J Q (NN 3) (JZ w)
  have := z w 0 om; so [Re.lmain, JV, ljob, e, if_true, sub_eq_zero, mul_assoc (_^_)] at this
  --> this : (jx w * JC w 1 * (jx w - jy w)) ^ 223 * (J Q (NN 3) (JZ w) * big w 4) = (jx w * JC w 1 * (jx w - jy w)) ^ 223 * ∑ x ∈ range 4, big w x * Th.θ x
  have := mul_left_cancel₀ (pow_ne_zero _ (mul_ne_zero (mul_ne_zero (mul_ne_zero (Complex.ne_zero_of_re_pos d.1) (Complex.ne_zero_of_re_pos d.two)) b) d.ne)) this
  --> this : J Q (NN 3) (JZ w) * big w 4 = ∑ x ∈ range 4, big w x * Th.θ x
  simp only [div_mul_eq_mul_div, ← sum_div] at h; erw [← this, mul_div_cancel_right₀ _ s, J_sum, Complex.re_sum] at h
  --> h : |∑ i ∈ range (ljn w % 16), (J (MvPolynomial.C ↑(ljw w i % 16) * TP (lkind w) (ljt w i % 64) (ljt w i / 64 % 64)) (NN 3) (JZ w)).re - lval w| ≤ lerr w
  convert h using 4 with r m; rw [J_Cmul, tj, tv, c r (mem_range.1 m)]; /-> r : ℕ;  m : r ∈ range (ljn w % 16)  ⊢ ↑(ljw w r % 16) * (ind (D (JZ w)) * (J (TP (lkind w) (ljt w r % 64) (ljt w r / 64 % 64)) (NN 3) (JZ w)).re) = (↑(ljw w r % 16) * J (TP (lkind w) (ljt w r % 64) (ljt w r / 64 % 64)) (NN 3) (JZ w)).re -/ simp [d]
lemma lbound_le (x y) : lbound x y ≤ (x * tot 0 + y * tot 1) / 108 := by
  let c (k : ℕ) := if k = 0 then x else y
  let f t := c (t/64/64) * tv (t/64/64) (t%64) (t/64%64)
  have e k u v (n : ℕ) (l : k < 2 ∧ u < 64 ∧ v < 64) : (Σ' t < 8192, (if lcan k u v = t then n else 0 : ℕ) * f t) = c k * (n * tv k u v) := by
    have h := (by decide : ∀ u < 64, lflip u < 64); have := h u om; have := h v om
    --> h : ∀ u < 64, lflip u < 64;  this✝ : lflip u < 64;  this : lflip v < 64
    have m {a b z} (p : f a = z) (q : f b = z) : f (min a b) = z := min_rec' (f · = z) p q
    rw [sum_eq_single_of_mem (lcan k u v) (by rw [mem_range, lcan]; omega) (by simp +contextual [eq_comm]), if_pos rfl, mul_left_comm (c k)]; apply congrArg
    --> ⊢ f (lcan k u v) = c k * tv k u v
    apply m <;> apply m <;> so [f, tv_flip, tv_comm l.1 (u := v)]
  have := sum_congr (s₁ := range 8192) rfl fun t m => congrArg (fun n : ℕ => n * f t) (F.1.2.1 t (mem_range.1 m))
  --> this : ∑ t ∈ range 8192, ↑(∑ w ∈ range 101, ∑ r ∈ range (ljn w % 16), if lcan (lkind w) (ljt w r % 64) (ljt w r / 64 % 64) = t then ljw w r % 16 else 0) * f t = ∑ t ∈ range 8192, ↑(∑ k ∈ range 2, ∑ y ∈ range 4, ∑ z ∈ range 4, ∑ u ∈ range 16, ∑ v ∈ range 16, if lcan k (16 * y + u) (16 * z + v) = t then lwant k y z * lok y u * lok z v else 0) * f t
  simp only [Nat.cast_sum, sum_mul, sum_comm (s := range 8192)] at this
  --> this : ∑ x ∈ range 101, ∑ y ∈ range (ljn x % 16), ∑ x_1 ∈ range 8192, ↑(if lcan (lkind x) (ljt x y % 64) (ljt x y / 64 % 64) = x_1 then ljw x y % 16 else 0) * f x_1 = ∑ x ∈ range 2, ∑ x_1 ∈ range 4, ∑ x_2 ∈ range 4, ∑ x_3 ∈ range 16, ∑ y ∈ range 16, ∑ x_4 ∈ range 8192, ↑(if lcan x (16 * x_1 + x_3) (16 * x_2 + y) = x_4 then lwant x x_1 x_2 * lok x_1 x_3 * lok x_2 y else 0) * f x_4
  rw [lbound]; gcongr; refine le_trans (sum_le_sum fun w m => ?_) (this.trans ?_).le
  --> w : ℕ;  m : w ∈ range 101
  --> ⊢ (if lkind w = 0 then x else y) * lval w - |if lkind w = 0 then x else y| * lerr w ≤ ∑ y ∈ range (ljn w % 16), ∑ x ∈ range 8192, ↑(if lcan (lkind w) (ljt w y % 64) (ljt w y / 64 % 64) = x then ljw w y % 16 else 0) * f x
  · so [e, (Nat.mod_lt _ nn : lkind w < 2), fun u v n => e (lkind w) (u%64) (v%64) n (by rw [lkind]; omega), ← mul_sum]
    --> ⊢ … ≤ c (lkind w) * ∑ i ∈ range (ljn w % 16), ↑(ljw w i % 16) * tv (lkind w) (ljt w i % 64) (ljt w i / 64 % 64)
    grw [← job_val P (mem_range.1 m), ← abs_mul, ← neg_le_abs]; simp only [c, tj]; /-> ⊢ … - -((if lkind w = 0 then x else y) * (∑ r ∈ range (ljn w % 16), ↑(ljw w r % 16) * tv (lkind w) (ljt w r % 64) (ljt w r / 64 % 64) - lval w)) ≤ (if lkind w = 0 then x else y) * ∑ r ∈ range (ljn w % 16), ↑(ljw w r % 16) * tv (lkind w) (ljt w r % 64) (ljt w r / 64 % 64) -/ linarith only
  --> ⊢ ∑ x ∈ range 2, ∑ x_1 ∈ range 4, ∑ x_2 ∈ range 4, ∑ x_3 ∈ range 16, ∑ y ∈ range 16, ∑ x_4 ∈ range 8192, ↑(if lcan x (16 * x_1 + x_3) (16 * x_2 + y) = x_4 then lwant x x_1 x_2 * lok x_1 x_3 * lok x_2 y else 0) * f x_4 = x * tot 0 + y * tot 1
  trans Σ' k < 2, c k * tot k; swap; /-> ⊢ ∑ k ∈ range 2, c k * tot k = x * tot 0 + y * tot 1 -/ simp [sum_range_succ, c]
  --> ⊢ … = ∑ k ∈ range 2, c k * tot k
  simp only [tot, mul_sum]; sc k _a; sc y _b; sc z _c; sc u _d; sc v _e; /-> k : ℕ;  _a : k < 2;  y : ℕ;  _b : y < 4;  z : ℕ;  _c : z < 4;  u : ℕ;  _d : u < 16;  v : ℕ;  _e : v < 16  ⊢ ∑ x ∈ range 8192, ↑(if lcan k (16 * y + u) (16 * z + v) = x then lwant k y z * lok y u * lok z v else 0) * f x = c k * (↑(lwant k y z * lok y u * lok z v) * tv k (16 * y + u) (16 * z + v)) -/ exact e _ _ _ _ om
theorem rate (s) (h : |s| = 1) : Rate minorNorm s (lbound s (-1286)) := by
  have m := lmain_zero P ⟨1⟩ 3 nn; so [Re.lmain, Pi.one_apply, one_mul, sub_eq_zero] at m
  --> m : ∑ b_1319 ∈ range 4, mom b_1319 0 0 0 = 1
  obtain ⟨C, b⟩ := tot_bound m
  --> C : ℝ;  b : ∀ (n : ℕ), |(QQ n one).re - ↑n * (tot 0 / 108)| ≤ C + ↑n * (1286 * (tot 1 / 108))
  refine ⟨C + Real.log 16, fun n => ?_⟩
  --> n : ℕ  ⊢ ↑n * lbound s (-1286) - (C + Real.log 16) ≤ s * Ex n fun M => Real.log (minorNorm M)
  have : |Ex n (fun M => Real.log (minorNorm M)) - (QQ n one).re| ≤ Real.log 16 := by
    rw [QQ_eq, Ex, Ex, ← integral_sub (Continuous.log (by unfold minorNorm; fun_prop) fun u => (fm_cmp u).1.ne').integrableOn_Icc (fm_cont _).integrableOn_Icc]
    --> ⊢ |∫ (a : Fin n × Fin 2 → ℝ) in Set.Icc 0 1, Real.log (minorNorm (product a)) - Real.log ‖fm (product a) one‖ ∂volume| ≤ Real.log 16
    exact (norm_integral_le_of_norm_le_const (.of_forall fun u => (fm_cmp u).2) (G := ℝ)).trans (by rw [probReal_univ, mul_one])
  have := (abs_sub_le ..).trans (add_le_add this (b n))
  --> this : |… - ↑n * (tot 0 / 108)| ≤ Real.log 16 + (C + ↑n * (1286 * (tot 1 / 108)))
  rw [← one_mul |_|, ← h, ← abs_mul, abs_le] at this; grw [lbound_le P]; /-> this : -(Real.log 16 + (C + ↑n * (1286 * (tot 1 / 108)))) ≤ s * (… - ↑n * (tot 0 / 108)) ∧ s * ((Ex n fun M => Real.log (minorNorm M)) - ↑n * (tot 0 / 108)) ≤ …  ⊢ ↑n * ((s * tot 0 + -1286 * tot 1) / 108) - (C + Real.log 16) ≤ s * Ex n fun M => Real.log (minorNorm M) -/ linarith

end LG
end
end

section -- C.Fin


open Numerics Problem Filter
namespace Fn
variable [Fact gridFacts] [Fact rpFacts] [Fact lgFacts] (P : 1/10^9 < Chance.law.real {d | rpPasses d}) (Q : 1/10^9 < Chance.law.real {d | lgPasses d})
lemma ev {s a b} (p : Rate minorNorm s a) (q : Rate entryNorm (-s) b) {c} (l : c < a+b) : ∀ᶠ n in atTop, c ≤ s * (meanLog n / n) := by
  obtain ⟨A, p⟩ := p; obtain ⟨B, q⟩ := q
  --> A : ℝ;  p : ∀ (n : ℕ), ↑n * a - A ≤ s * Ex n fun M => Real.log (minorNorm M);  B : ℝ
  --> q : ∀ (n : ℕ), ↑n * b - B ≤ -s * Ex n fun M => Real.log (entryNorm M)
  filter_upwards [eventually_gt_atTop 0, (tendsto_const_div_atTop_nhds_zero_nat (A+B)).eventually_le_const (sub_pos.2 l)] with n z h
  --> n : ℕ;  z : 0 < n;  h : (A + B) / ↑n ≤ a + b - c
  rw [meanLog, MeasureTheory.integral_sub (Continuous.log (by unfold minorNorm; fun_prop) fun u => (LG.fm_cmp u).1.ne').integrableOn_Icc logE_cont.integrableOn_Icc]
  --> ⊢ c ≤ s * ((∫ (a : Fin n × Fin 2 → ℝ) in Set.Icc 0 1, Real.log (minorNorm (product a)) ∂MeasureTheory.volume - ∫ (a : Fin n × Fin 2 → ℝ) in Set.Icc 0 1, Real.log (entryNorm (product a)) ∂MeasureTheory.volume) / ↑n)
  unfold Ex at p q; field_simp at h ⊢; /-> p : ∀ (n : ℕ), ↑n * a - A ≤ s * ∫ (u : Fin n × Fin 2 → ℝ) in Set.Icc 0 1, (fun M => Real.log (minorNorm M)) (product u);  q : ∀ (n : ℕ), ↑n * b - B ≤ -s * ∫ (u : Fin n × Fin 2 → ℝ) in Set.Icc 0 1, (fun M => Real.log (entryNorm M)) (product u);  h : A + B ≤ ↑n * (a + b - c)  ⊢ ↑n * c ≤ s * … -/ linarith [p n, q n]
include P Q
lemma upper {b : ℝ} (h : side = 0 ∧ 0 < b ∧ -b < lbound (-1) (-1286) + (rbound - 3e-15)) : Upper b := by
  have := ev (LG.rate Q (-1) sp) (by simpa [h.1] using RP.rate P) h.2.2
  --> this : ∀ᶠ (n : ℕ) in atTop, -b ≤ -1 * (meanLog n / ↑n)
  by_cases c : IsCoboundedUnder (· ≤ ·) atTop fun n => meanLog n / n
  --> c : IsCoboundedUnder (fun x1 x2 => x1 ≤ x2) atTop fun n => meanLog n / ↑n
  exacts [limsup_le_of_le c (by simpa using this), (Real.limsup_of_not_isCoboundedUnder c).trans_le h.2.1.le]
lemma lower {b : ℝ} (h : side = 1 ∧ b < lbound 1 (-1286) + (-rbound - 3e-15)) : Lower b := by
  have := ev (LG.rate Q 1 sp) (by simpa [h.1] using RP.rate P) h.2
  --> this : ∀ᶠ (n : ℕ) in atTop, b ≤ 1 * (meanLog n / ↑n)
  refine le_limsup_of_frequently_le (by simpa using this.frequently) ⟨1 - lbound (-1) (-1286), eventually_map.2 <| (ev (b := 0) (LG.rate Q (-1) sp) ⟨-Real.log (1/2), fun n => ?_⟩ (sub_one_lt _)).mono fun _ _ => la⟩
  --> n : ℕ  ⊢ ↑n * 0 - -Real.log (1 / 2) ≤ - -1 * Ex n fun M => Real.log (entryNorm M)
  simp only [mul_zero, zero_sub, neg_neg, one_mul]
  --> ⊢ Real.log (1 / 2) ≤ Ex n fun M => Real.log (entryNorm M)
  refine (@Ex_const n _).ge.trans (MeasureTheory.integral_mono (MeasureTheory.integrable_const _) logE_cont.integrableOn_Icc fun u => Real.log_le_log nn ?_)
  --> u : Fin n × Fin 2 → ℝ  ⊢ 1 / 2 ≤ entryNorm (product u)
  have e := congr($((LG.fm_ne u).2.1) 0 2); generalize product u = M at e ⊢
  --> M : Matrix (Fin 4) (Fin 4) ℝ;  e : (M.transpose * LG.JJ * M) 0 2 = LG.JJ 0 2  ⊢ 1 / 2 ≤ entryNorm M
  have p := (abs_nonneg _).trans (le_entryNorm M 0 0)
  --> p : 0 ≤ entryNorm M
  have m i j := abs_le.1 ((abs_mul ..).trans_le (mul_le_mul (le_entryNorm M i 0) (le_entryNorm M j 2) ps p))
  --> m : ∀ (i j : Fin 4), -(entryNorm M * entryNorm M) ≤ M i 0 * M j 2 ∧ M i 0 * M j 2 ≤ entryNorm M * entryNorm M
  simp [Matrix.mul_apply, Fin.sum_univ_four, LG.JJ] at e; /-> e : -(M 2 0 * M 0 2) + -(M 3 0 * M 1 2) + M 0 0 * M 2 2 + M 1 0 * M 3 2 = 1 -/ nlinarith only [e, p, m 0 2, m 2 0, m 1 3, m 3 1]

end Fn
end
theorem main : Facts → Upper (0.147680686587604409) := by
  intro h; unfold Facts at h
  (repeat obtain ⟨_, h⟩ : _ ∧ _ := h); clear h
  --> left✝¹¹ : ∀ i < 223, ∀ j < 223 - i, ∀ k < 223 - i - j, Numerics.loff (256 * i + j) + k < 1873200 ∧ Numerics.ldec (Numerics.loff (256 * i + j) + k) = 256 * (256 * i + j) + k
  --> left✝⁹ : ∀ w < 101, 0 < Numerics.lcen w 0 0 ∧ Numerics.lcen w 1 0 ^ 2 < Numerics.lcen w 0 0 * Numerics.lcen w 2 0 ∧ 0 < Numerics.cabs (Numerics.lcen w 1 0) (Numerics.lcen w 1 1) ∧ 0 < Numerics.cabs (Numerics.lint w 4 0) (Numerics.lint w 4 1)
  --> left✝⁸ : ∀ i < 108, ∀ j < 108, 1657380 ≤ Numerics.loff (256 * (115 + i) + j)
  --> left✝⁶ : ∀ c < Numerics.rpar 0, (c = Numerics.tn c 9 ∨ Numerics.tkid c (Numerics.tn c 8) = 1) ∧ (Numerics.tn c 9 ≠ 10 ∨ Numerics.live c = 0)
  --> left✝³ : ∀ a < 11, ∀ b < 11, (∑ l ∈ Finset.range (min a b + 1), ↑(Numerics.rhil (16 * a + l) % 9223372036854775808) * ↑(Numerics.rhil (16 * b + l) % 9223372036854775808) * ↑(2 * l + 1)) * ↑(a + b + 1) = 5342931457063200 ^ 2
  --> left✝² : Numerics.rbound ≤ 1 ∧ Numerics.side < 2 ∧ Numerics.njob < 4294967296 ∧ Numerics.rvalue 0 ≤ 0 ∧ 0 < Numerics.rvalue 1
  --> left✝¹ : Numerics.side = 0 ∧ 0 < 0.147680686587604409 ∧ -0.147680686587604409 < Numerics.lbound (-1) (-1286) + (Numerics.rbound - 3e-15)
  --> left✝ : 1 / 10 ^ 9 < Chance.law.real {d | Passes d}  ⊢ Upper 0.147680686587604409
  have : Fact gridFacts := ⟨by (repeat refine And.intro (by with_reducible assumption) ?_); /-> ⊢ True -/ trivial⟩
  have : Fact rpFacts := ⟨by (repeat refine And.intro (by with_reducible assumption) ?_); trivial⟩
  have : Fact lgFacts := ⟨by (repeat refine And.intro (by with_reducible assumption) ?_); trivial⟩
  rename _ < Chance.law.real _ => p; rename Numerics.side = _ ∧ _ => q
  --> q : Numerics.side = 0 ∧ 0 < 0.147680686587604409 ∧ -0.147680686587604409 < Numerics.lbound (-1) (-1286) + (Numerics.rbound - 3e-15)
  --> p : 1 / 10 ^ 9 < Chance.law.real {d | Passes d}
  refine Fn.upper ?_ ?_ (by norm_num at q ⊢; exact q) <;> refine p.trans_le (MeasureTheory.measureReal_mono fun _ h => ⟨?_, trivial⟩)
  --> x✝ : Chance.Draw;  h : x✝ ∈ {d | Passes d}
  --> ⊢ 199500 ≤ Numerics.draws x✝ 0 528000000 ∧ ∀ t < 1, Numerics.rtrial (Chance.part x✝ (2 * t)) (Chance.part x✝ (2 * t + 1)) = 0
  exacts [h.2.1, h.1]
```
